# Growth rate of two-dimensional alternating permutations: bounds proved in Lean

## Problem

The numbers from 0 to L² − 1 are put in the cells (i, j) of an L by L board, one in each, uniformly at random. Let p(L) be the probability that each cell with i + j even has a smaller number than every cell that shares a side with it. The number to bound is the limit of log p(L) / L², with the natural logarithm.

## Result

The exact value is between -0.539702993183939499164790209526859849766 and -0.539702993183939499164790209526859827131. The gap is 4.2e-35 of its size. This result is probabilistic: some of the numerical facts use random numbers, and the proof shows that the chance of a false bound passing is at most 10⁻⁹.

## The claim in Lean 4

```lean
import Mathlib

namespace Problem

noncomputable section

abbrev Site := ℤ × ℤ

def square (L : ℕ) : Finset Site := Finset.Ico (0 : ℤ) L ×ˢ Finset.Ico (0 : ℤ) L

def Adjacent (x y : Site) : Prop := |x.1 - y.1| + |x.2 - y.2| = 1

def count (L : ℕ) : ℕ :=
  Nat.card {f : square L ≃ Fin (L ^ 2) //
    ∀ x y : square L, Even (x.val.1 + x.val.2) → Adjacent x y → f x < f y}

def chance (L : ℕ) : ℝ := (count L : ℝ) / ((L ^ 2).factorial : ℝ)

end

end Problem

noncomputable def value : ℝ :=
  Filter.limsup (fun L : ℕ => Real.log (Problem.chance L) / (L : ℝ) ^ 2) Filter.atTop

def Lower (b : ℝ) : Prop := b ≤ value

def Upper (b : ℝ) : Prop := value ≤ b
```

## Numerical facts

The proof assumes some finite numerical facts, as the proposition `Facts`, with their definitions in the namespace `Numerics`. They were checked in ball arithmetic by a generated program, which isn't shown.

Some assertions are random. `Passes d` says that those hold for a draw `d` of independent uniform numbers, whose law is `Chance.law`. Of them, `Facts` says only that they hold with probability above 10⁻⁹.

## Proof

These are the proof's source modules, each compiled separately. Generated modules, and some other modules and declarations, are left out, often including the final theorem. Some of these lemmas weren't needed in the end, and some belong to baselines or tests with numerical facts of their own. Only the facts behind the result above were checked. Comments that start with `-->` or `/->` are Lean's own output: what is new in the first goal and its hypotheses before the next tactic, apart from very long entries. In them, … is a subterm that hasn't changed since that goal or hypothesis was last shown.

```lean
section -- Coll.Poly
/-! Vector-valued polynomials: Chebyshev coefficients from a bound on a Bernstein ellipse. -/

namespace Coll
open Finset Polynomial
open scoped Real
noncomputable section

variable {E F G : Type} [NormedAddCommGroup E] [NormedSpace ℂ E] [NormedAddCommGroup F]
  [NormedSpace ℂ F] [NormedAddCommGroup G] [NormedSpace ℂ G] {f P : ℂ → E} {g : ℂ → F}
  {M Y u v x : ℝ}

inductive IsPoly : (ℂ → E) → Prop
  | base (p : ℂ[X]) (a : E) : IsPoly fun z => p.eval z • a
  | add {f g : ℂ → E} : IsPoly f → IsPoly g → IsPoly fun z => f z + g z

def ch (n : ℕ) (z : ℂ) : ℂ := (Chebyshev.T ℂ n).eval z

def chR (n : ℕ) (x : ℝ) : ℝ := Real.cos (n * Real.arccos x)

/-- A primitive of `chR n`. -/
def chI (n : ℕ) (x : ℝ) : ℝ := Real.cos ((n + 1) * Real.arccos x) / (2 * (n + 1)) -
  if n = 1 then 0 else Real.cos ((n - 1) * Real.arccos x) / (2 * (n - 1))

/-- Elliptic coordinates. -/
def pt (a b : ℝ) : ℂ := Complex.cos (a + b * Complex.I)

def ell (y : ℝ) : Set ℂ := {z | ∃ a b, 0 ≤ b ∧ b ≤ y ∧ pt a b = z}

theorem ch_pt (n : ℕ) (a b : ℝ) : ch n (pt a b) = pt (n * a) (n * b) := by
  simp [ch, pt, mul_add, mul_assoc]

theorem pt_zero (a : ℝ) : pt a 0 = Real.cos a := by simp [pt]

theorem pt_arccos (h : |x| ≤ 1) : pt (Real.arccos x) 0 = x := by
  rw [pt_zero, Real.cos_arccos (abs_le.1 h).1 (abs_le.1 h).2]

theorem ch_real (n : ℕ) (h : |x| ≤ 1) : ch n x = chR n x := by
  rw [← pt_arccos h, ch_pt, mul_zero, pt_zero, chR]

theorem abs_chR (n : ℕ) (x : ℝ) : |chR n x| ≤ 1 := Real.abs_cos_le_one _

@[fun_prop] theorem continuous_chR (n : ℕ) : Continuous (chR n) := by unfold chR; /-> ⊢ Continuous fun x => Real.cos (↑n * Real.arccos x) -/ fun_prop

theorem real_mem_ell (h : |x| ≤ 1) (hY : 0 ≤ Y) : (x : ℂ) ∈ ell Y := ⟨_, 0, le_rfl, hY, pt_arccos h⟩

theorem neg_mem_ell {z : ℂ} (h : z ∈ ell Y) : -z ∈ ell Y := by
  obtain ⟨a, b, h0, h1, rfl⟩ := h
  --> a b : ℝ;  h0 : 0 ≤ b;  h1 : b ≤ Y  ⊢ -pt a b ∈ ell Y
  exact ⟨a + π, b, h0, h1, by simp [pt, add_right_comm _ (π : ℂ), Complex.cos_add_pi]⟩

theorem integral_chR (n : ℕ) (hu : |u| ≤ 1) (hv : |v| ≤ 1) :
    ∫ x in u..v, chR n x = chI n v - chI n u := by
  have d (k t : ℝ) : HasDerivAt (fun t => Real.cos (k * t) / (2 * k)) (-Real.sin (k * t) / 2) t := by
    refine (((hasDerivAt_id t).const_mul k).cos.div_const _).congr_deriv ?_
    --> ⊢ -Real.sin (k * id t) * (k * 1) / (2 * k) = -Real.sin (k * t) / 2
    by_cases k = 0 <;> simp [*, field]
  have := intervalIntegral.integral_comp_mul_deriv (a := Real.arccos u) (b := Real.arccos v)
    (fun t _ => Real.hasDerivAt_cos t) (by fun_prop) (continuous_chR n)
  --> this : ∫ (x : ℝ) in Real.arccos u..Real.arccos v, (chR n ∘ Real.cos) x * -Real.sin x = ∫ (x : ℝ) in Real.cos (Real.arccos u)..Real.cos (Real.arccos v), chR n x
  rw [abs_le] at hu hv
  --> hu : -1 ≤ u ∧ u ≤ 1;  hv : -1 ≤ v ∧ v ≤ 1
  rw [Real.cos_arccos hu.1 hu.2, Real.cos_arccos hv.1 hv.2] at this
  --> this : ∫ (x : ℝ) in Real.arccos u..Real.arccos v, (chR n ∘ Real.cos) x * -Real.sin x = ∫ (x : ℝ) in u..v, chR n x
  rw [← this, intervalIntegral.integral_eq_sub_of_hasDerivAt
    (fun t _ => ((d (n + 1) t).sub (d (n - 1) t)).congr_deriv ?_)
    (Continuous.intervalIntegrable (by fun_prop) _ _)]
  --> ⊢ ((fun t => Real.cos ((↑n + 1) * t) / (2 * (↑n + 1))) - fun t => Real.cos ((↑n - 1) * t) / (2 * (↑n - 1))) (Real.arccos v) - ((fun t => Real.cos ((↑n + 1) * t) / (2 * (↑n + 1))) - fun t => Real.cos ((↑n - 1) * t) / (2 * (↑n - 1))) (Real.arccos u) = chI n v - chI n u
  · by_cases n = 1 <;> simp [chI, *]
  --> t : ℝ;  x✝ : t ∈ Set.uIcc (Real.arccos u) (Real.arccos v)
  --> ⊢ -Real.sin ((↑n + 1) * t) / 2 - -Real.sin ((↑n - 1) * t) / 2 = (chR n ∘ Real.cos) t * -Real.sin t
  · have h := ch_real n (Real.abs_cos_le_one t)
    --> h : ch n ↑(Real.cos t) = ↑(chR n (Real.cos t))
    rw [← pt_zero, ch_pt, mul_zero, pt_zero, Complex.ofReal_inj] at h
    --> h : Real.cos (↑n * t) = chR n (Real.cos t)
    simp [← h, add_mul, sub_mul, Real.sin_add, Real.sin_sub]
    --> ⊢ (-(Real.cos (↑n * t) * Real.sin t) + -(Real.sin (↑n * t) * Real.cos t)) / 2 - (Real.cos (↑n * t) * Real.sin t - Real.sin (↑n * t) * Real.cos t) / 2 = -(Real.cos (↑n * t) * Real.sin t)
    ring

theorem norm_pt (a b : ℝ) : ‖pt a b‖ ≤ Real.cosh b := by
  rw [pt, Complex.cos, norm_div, Real.cosh_eq]
  --> ⊢ ‖Complex.exp ((↑a + ↑b * Complex.I) * Complex.I) + Complex.exp (-(↑a + ↑b * Complex.I) * Complex.I)‖ / ‖2‖ ≤ (rexp b + rexp (-b)) / 2
  grw [norm_add_le]
  --> ⊢ (‖…‖ + ‖…‖) / ‖2‖ ≤ (rexp b + rexp (-b)) / 2
  simp [Complex.norm_exp, add_comm]

/-- Going up from height `b` to height `c`. -/
theorem climb (d : ∀ z, HasDerivAt P (f z) z) (a : ℝ) {b c : ℝ} (hbc : b ≤ c)
    (h : ∀ y, b ≤ y → y ≤ c → ‖f (pt a y)‖ ≤ M) :
    ‖P (pt a c) - P (pt a b)‖ ≤ (Real.sinh c - Real.sinh b) * M := by
  have D (y : ℝ) : HasDerivAt (fun y => P (pt a y) - P (pt a b))
      ((pt (a + π / 2) y * Complex.I) • f (pt a y)) y := by
    refine ((d _).scomp (h := pt a) y ?_).sub_const _
    --> ⊢ HasDerivAt (pt a) (pt (a + π / 2) y * Complex.I) y
    refine (((hasDerivAt_id (y : ℂ)).mul_const Complex.I).const_add (a : ℂ)).ccos.comp_ofReal.congr_deriv ?_
    --> ⊢ -Complex.sin (↑a + id ↑y * Complex.I) * (1 * Complex.I) = pt (a + π / 2) y * Complex.I
    simp [pt, add_right_comm _ (π / 2 : ℂ), Complex.cos_add_pi_div_two]
  refine image_norm_le_of_norm_deriv_right_le_deriv_boundary
    (fun y _ => (D y).continuousAt.continuousWithinAt) (fun y _ => (D y).hasDerivWithinAt)
    (B := fun y => (Real.sinh y - Real.sinh b) * M) (by simp)
    (fun y => ((Real.hasDerivAt_sinh y).sub_const _).mul_const _) (fun y hy => ?_) ⟨hbc, le_rfl⟩
  --> y : ℝ;  hy : y ∈ Set.Ico b c  ⊢ ‖(pt (a + π / 2) y * Complex.I) • f (pt a y)‖ ≤ Real.cosh y * M
  rw [norm_smul, norm_mul, Complex.norm_I, mul_one]
  --> ⊢ ‖pt (a + π / 2) y‖ * ‖f (pt a y)‖ ≤ Real.cosh y * M
  grw [norm_pt, h y hy.1 hy.2.le]

theorem integral_exp_pt (n k : ℕ) (y : ℝ) :
    ∫ t in 0..2 * π, Complex.exp (n * Complex.I * t) * pt (k * t) (k * y) =
      if n = k then ((π * (Real.exp (n * y) + if n = 0 then 1 else 0) : ℝ) : ℂ) else 0 := by
  have o (j : ℤ) : ∫ t in 0..2 * π, Complex.exp (j * Complex.I * t) = if j = 0 then (2 * π : ℂ) else 0 := by
    split_ifs with h
    --> h : j = 0  ⊢ ∫ (t : ℝ) in 0..2 * π, Complex.exp (↑j * Complex.I * ↑t) = 2 * ↑π
    · simp [h]
    --> h : ¬j = 0  ⊢ ∫ (t : ℝ) in 0..2 * π, Complex.exp (↑j * Complex.I * ↑t) = 0
    rw [integral_exp_mul_complex (by simpa), show j * Complex.I * (2 * π : ℝ) = j * (2 * π * Complex.I) by
      push_cast; /-> ⊢ ↑j * Complex.I * (2 * ↑π) = ↑j * (2 * ↑π * Complex.I) -/ ring]
    --> ⊢ (Complex.exp (↑j * (2 * ↑π * Complex.I)) - Complex.exp (↑j * Complex.I * ↑0)) / (↑j * Complex.I) = 0
    simp
  have e (t : ℝ) : Complex.exp (n * Complex.I * t) * pt (k * t) (k * y) =
      Complex.exp (-(k * y)) * Complex.exp ((n + k : ℤ) * Complex.I * t) / 2 +
      Complex.exp (k * y) * Complex.exp ((n - k : ℤ) * Complex.I * t) / 2 := by
    simp only [pt, Complex.cos, ← mul_div_assoc, mul_add, add_div, ← Complex.exp_add]
    --> ⊢ Complex.exp (↑n * Complex.I * ↑t + (↑(↑k * t) + ↑(↑k * y) * Complex.I) * Complex.I) / 2 + Complex.exp (↑n * Complex.I * ↑t + -(↑(↑k * t) + ↑(↑k * y) * Complex.I) * Complex.I) / 2 = Complex.exp (-(↑k * ↑y) + ↑(↑n + ↑k) * Complex.I * ↑t) / 2 + Complex.exp (↑k * ↑y + ↑(↑n - ↑k) * Complex.I * ↑t) / 2
    congr 3 <;> push_cast <;> ring_nf <;> simp; /-> ⊢ ↑n * Complex.I * ↑t + Complex.I * ↑t * ↑k + -(↑k * ↑y) = ↑n * Complex.I * ↑t + Complex.I * ↑t * ↑k - ↑k * ↑y -/ ring
  simp only [e]
  --> ⊢ ∫ (t : ℝ) in 0..2 * π, Complex.exp (-(↑k * ↑y)) * Complex.exp (↑(↑n + ↑k) * Complex.I * ↑t) / 2 + Complex.exp (↑k * ↑y) * Complex.exp (↑(↑n - ↑k) * Complex.I * ↑t) / 2 = …
  rw [intervalIntegral.integral_add (Continuous.intervalIntegrable (by fun_prop) _ _)
    (Continuous.intervalIntegrable (by fun_prop) _ _)]
  --> ⊢ (∫ (x : ℝ) in 0..2 * π, Complex.exp (-(↑k * ↑y)) * Complex.exp (↑(↑n + ↑k) * Complex.I * ↑x) / 2) + ∫ (x : ℝ) in 0..2 * π, Complex.exp (↑k * ↑y) * Complex.exp (↑(↑n - ↑k) * Complex.I * ↑x) / 2 = …
  simp only [intervalIntegral.integral_div, intervalIntegral.integral_const_mul, o]
  --> ⊢ (Complex.exp (-(↑k * ↑y)) * if ↑n + ↑k = 0 then 2 * ↑π else 0) / 2 + (Complex.exp (↑k * ↑y) * if ↑n - ↑k = 0 then 2 * ↑π else 0) / 2 = …
  split_ifs <;> first | omega | (subst_vars; simp <;> ring)

/-- Cauchy's bound for the `n`-th coefficient. -/
def cw (Y : ℝ) (n : ℕ) : ℝ := 2 * Real.exp (-Y) ^ n

/-- The sum of `cw Y n` over `n ≥ m`. -/
def tail (Y : ℝ) (m : ℕ) : ℝ := cw Y m / (1 - Real.exp (-Y))

theorem cw_pos (Y : ℝ) (n : ℕ) : 0 < cw Y n := by unfold cw; /-> ⊢ 0 < 2 * rexp (-Y) ^ n -/ positivity

theorem tail_pos (hY : 0 < Y) (m : ℕ) : 0 < tail Y m := div_pos (cw_pos _ _) (by simpa)

namespace IsPoly

theorem const (a : E) : IsPoly fun _ => a := by simpa using base 1 a

theorem sum {ι : Type} (s : Finset ι) {f : ι → ℂ → E} (h : ∀ i, IsPoly (f i)) :
    IsPoly fun z => ∑ i ∈ s, f i z := by
  induction s using Finset.cons_induction with
  --> ⊢ IsPoly fun z => ∑ i ∈ ∅, f i z
  | empty => exact const 0
  --> i : ι;  hi : i ∉ s;  ih : IsPoly fun z => ∑ i ∈ s, f i z  ⊢ IsPoly fun z => ∑ i ∈ cons i s hi, f i z
  | cons i s hi ih => simpa using (h i).add ih

theorem bilin (L : E →L[ℂ] F →L[ℂ] G) (hf : IsPoly f) (hg : IsPoly g) :
    IsPoly fun z => L (f z) (g z) := by
  induction hf with
  --> a✝¹ : IsPoly f✝;  a✝ : IsPoly g✝;  a : IsPoly fun z => (L (f✝ z)) (g z)
  --> b : IsPoly fun z => (L (g✝ z)) (g z)  ⊢ IsPoly fun z => (L ((fun z => f✝ z + g✝ z) z)) (g z)
  | add _ _ a b => simpa using a.add b
  | base p a =>
    --> p : ℂ[X];  a : E  ⊢ IsPoly fun z => (L ((fun z => eval z p • a) z)) (g z)
    induction hg with
    --> a✝¹ : IsPoly f✝;  a✝ : IsPoly g✝;  a : IsPoly fun z => (L ((fun z => eval z p • a✝²) z)) (f✝ z)
    --> b : IsPoly fun z => (L ((fun z => eval z p • a✝²) z)) (g✝ z)
    --> ⊢ IsPoly fun z => (L ((fun z => eval z p • a✝²) z)) ((fun z => f✝ z + g✝ z) z)
    | add _ _ a b => simpa using a.add b
    --> q : ℂ[X];  b : F  ⊢ IsPoly fun z => (L ((fun z => eval z p • a) z)) ((fun z => eval z q • b) z)
    | base q b => simpa [mul_smul] using base (q * p) (L a b)

theorem map (L : E →L[ℂ] F) (hf : IsPoly f) : IsPoly fun z => L (f z) :=
  bilin (.id ℂ _) (const L) hf

theorem neg (hf : IsPoly f) : IsPoly fun z => -f z := hf.map (-.id ℂ E)

theorem flip (hf : IsPoly f) : IsPoly fun z => f (-z) := by
  induction hf with
  --> a✝¹ : IsPoly f✝;  a✝ : IsPoly g✝;  a : IsPoly fun z => f✝ (-z);  b : IsPoly fun z => g✝ (-z)
  --> ⊢ IsPoly fun z => (fun z => f✝ z + g✝ z) (-z)
  | add _ _ a b => exact a.add b
  --> p : ℂ[X];  a : E  ⊢ IsPoly fun z => (fun z => eval z p • a) (-z)
  | base p a => simpa using base (p.comp (-X)) a

theorem continuous (hf : IsPoly f) : Continuous f := by induction hf <;> fun_prop

theorem primitive (hf : IsPoly f) (c : ℂ) : ∃ P, IsPoly P ∧ P c = 0 ∧ ∀ z, HasDerivAt P (f z) z := by
  induction hf with
  | add _ _ a b =>
    --> a✝¹ : IsPoly f✝;  a✝ : IsPoly g✝;  a : ∃ P, IsPoly P ∧ P c = 0 ∧ ∀ (z : ℂ), HasDerivAt P (f✝ z) z
    --> b : ∃ P, IsPoly P ∧ P c = 0 ∧ ∀ (z : ℂ), HasDerivAt P (g✝ z) z
    --> ⊢ ∃ P, IsPoly P ∧ P c = 0 ∧ ∀ (z : ℂ), HasDerivAt P ((fun z => f✝ z + g✝ z) z) z
    obtain ⟨P, hP, P0, dP⟩ := a
    --> P : ℂ → E;  hP : IsPoly P;  P0 : P c = 0;  dP : ∀ (z : ℂ), HasDerivAt P (f✝ z) z
    obtain ⟨Q, hQ, Q0, dQ⟩ := b
    --> Q : ℂ → E;  hQ : IsPoly Q;  Q0 : Q c = 0;  dQ : ∀ (z : ℂ), HasDerivAt Q (g✝ z) z
    exact ⟨_, hP.add hQ, by simp [*], fun z => (dP z).add (dQ z)⟩
  | base p a =>
    --> p : ℂ[X];  a : E  ⊢ ∃ P, IsPoly P ∧ P c = 0 ∧ ∀ (z : ℂ), HasDerivAt P ((fun z => eval z p • a) z) z
    obtain ⟨q, rfl⟩ : ∃ q, derivative q = p := by
      refine ⟨p.sum fun n c => monomial (n + 1) (c / (n + 1)), ?_⟩
      --> ⊢ derivative (p.sum fun n c => (monomial (n + 1)) (c / (↑n + 1))) = p
      simpa [Polynomial.sum, Nat.cast_add_one_ne_zero] using p.sum_monomial_eq
    --> ⊢ ∃ P, IsPoly P ∧ P c = 0 ∧ ∀ (z : ℂ), HasDerivAt P ((fun z => eval z (derivative q) • a) z) z
    exact ⟨_, base (q - C (q.eval c)) a, by simp, fun z => by
      --> z : ℂ
      --> ⊢ HasDerivAt (fun z => eval z (q - C (eval c q)) • a) ((fun z => eval z (derivative q) • a) z) z
      simpa using ((q.hasDerivAt z).sub_const (q.eval c)).smul_const a⟩

theorem finsupp (hf : IsPoly f) : ∃ a : ℕ →₀ E, ∀ z, f z = a.sum fun n c => ch n z • c := by
  induction hf with
  | add _ _ a b =>
    --> a✝¹ : IsPoly f✝;  a✝ : IsPoly g✝;  a : ∃ a, ∀ (z : ℂ), f✝ z = a.sum fun n c => ch n z • c
    --> b : ∃ a, ∀ (z : ℂ), g✝ z = a.sum fun n c => ch n z • c
    --> ⊢ ∃ a, ∀ (z : ℂ), (fun z => f✝ z + g✝ z) z = a.sum fun n c => ch n z • c
    obtain ⟨a, ha⟩ := a
    --> a : ℕ →₀ E;  ha : ∀ (z : ℂ), f✝ z = a.sum fun n c => ch n z • c
    obtain ⟨b, hb⟩ := b
    --> b : ℕ →₀ E;  hb : ∀ (z : ℂ), g✝ z = b.sum fun n c => ch n z • c
    exact ⟨a + b, by simp [Finsupp.sum_add_index', *]⟩
  | base p a =>
    --> p : ℂ[X];  a : E  ⊢ ∃ a_1, ∀ (z : ℂ), (fun z => eval z p • a) z = a_1.sum fun n c => ch n z • c
    obtain ⟨c, rfl⟩ := Finsupp.mem_span_range_iff_exists_finsupp.1
      (((Chebyshev.chebyshevTsequence ℂ).span (by simp)).ge (Submodule.mem_top (x := p)))
    --> c : ℕ →₀ ℂ
    --> ⊢ ∃ a_1, ∀ (z : ℂ), (fun z => eval z (c.sum fun i a => a • ↑(Chebyshev.chebyshevTsequence ℂ) i) • a) z = a_1.sum fun n c => ch n z • c
    refine ⟨c.mapRange (· • a) (by simp), fun z => ?_⟩
    --> z : ℂ  ⊢ … = (Finsupp.mapRange (fun x => x • a) ⋯ c).sum fun n c => ch n z • c
    rw [Finsupp.sum_mapRange_index (by simp)]
    --> ⊢ … = c.sum fun a_1 b => ch a_1 z • b • a
    simp [Finsupp.sum, eval_finsetSum, sum_smul, smul_smul, mul_comm, ch, Chebyshev.chebyshevTsequence]

variable [CompleteSpace E]

theorem expand (hf : IsPoly f) (hY : 0 < Y) (h : ∀ z ∈ ell Y, ‖f z‖ ≤ M) :
    ∃ a : ℕ → E, (∀ n, ‖a n‖ ≤ cw Y n * M) ∧
      ∀ m x, |x| ≤ 1 → ‖f (x : ℝ) - ∑ n ∈ range m, chR n x • a n‖ ≤ tail Y m * M := by
  obtain ⟨a, ha⟩ := hf.finsupp
  --> a : ℕ →₀ E;  ha : ∀ (z : ℂ), f z = a.sum fun n c => ch n z • c
  have M0 := (norm_nonneg _).trans (h _ (real_mem_ell abs_one.le hY.le))
  --> M0 : 0 ≤ M
  have key (n : ℕ) : ‖a n‖ ≤ cw Y n * M := by
    by_cases a0 : a n = 0
    --> a0 : a n = 0
    · simpa [a0] using mul_nonneg (cw_pos Y n).le M0
    --> a0 : ¬a n = 0
    have := intervalIntegral.norm_integral_le_of_norm_le_const (a := 0) (b := 2 * π) (C := M)
      (f := fun t => Complex.exp (n * Complex.I * t) • f (pt t Y)) fun t _ => by
        --> t : ℝ;  x✝ : t ∈ Set.uIoc 0 (2 * π)  ⊢ ‖Complex.exp (↑n * Complex.I * ↑t) • f (pt t Y)‖ ≤ M
        simpa [norm_smul, Complex.norm_exp] using h _ ⟨t, Y, hY.le, le_rfl, rfl⟩
    --> this : ‖∫ (x : ℝ) in 0..2 * π, Complex.exp (↑n * Complex.I * ↑x) • f (pt x Y)‖ ≤ M * |2 * π - 0|
    simp only [ha, Finsupp.sum, Finset.smul_sum, smul_smul, ch_pt] at this
    --> this : ‖∫ (x : ℝ) in 0..2 * π, ∑ x_1 ∈ a.support, (Complex.exp (↑n * Complex.I * ↑x) * pt (↑x_1 * x) (↑x_1 * Y)) • a x_1‖ ≤ M * |2 * π - 0|
    rw [intervalIntegral.integral_finsetSum fun _ _ =>
      Continuous.intervalIntegrable (by unfold pt; fun_prop) _ _] at this
    --> this : ‖∑ i ∈ a.support, ∫ (x : ℝ) in 0..2 * π, (Complex.exp (↑n * Complex.I * ↑x) * pt (↑i * x) (↑i * Y)) • a i‖ ≤ M * |2 * π - 0|
    simp only [intervalIntegral.integral_smul_const, integral_exp_pt, ite_smul, zero_smul, sum_ite_eq] at this
    --> this : ‖if n ∈ a.support then ↑(π * (rexp (↑n * Y) + if n = 0 then 1 else 0)) • a n else 0‖ ≤ M * |2 * π - 0|
    rw [if_pos (by simpa), norm_smul, Complex.norm_of_nonneg (by positivity), sub_zero,
      abs_of_pos Real.two_pi_pos] at this
    --> this : π * (rexp (↑n * Y) + if n = 0 then 1 else 0) * ‖a n‖ ≤ M * (2 * π)
    have p : 0 ≤ π * (if n = 0 then 1 else 0) * ‖a n‖ := by positivity
    rw [cw, Real.exp_neg, inv_pow, ← Real.exp_nat_mul]
    --> ⊢ ‖a n‖ ≤ 2 * (rexp (↑n * Y))⁻¹ * M
    field_simp
    --> ⊢ ‖a n‖ * rexp (↑n * Y) ≤ 2 * M
    nlinarith [Real.pi_pos]
  refine ⟨a, key, fun m x hx => ?_⟩
  --> m : ℕ;  x : ℝ;  hx : |x| ≤ 1
  obtain ⟨k, hk⟩ := a.support.exists_nat_subset_range
  --> k : ℕ;  hk : a.support ⊆ range k
  rw [ha, Finsupp.sum_of_support_subset _ (hk.trans (range_mono (k.le_add_left m))) _ (by simp)]
  --> ⊢ ‖∑ x_1 ∈ range (m + k), ch x_1 ↑x • a x_1 - ∑ n ∈ range m, chR n x • a n‖ ≤ tail Y m * M
  simp only [ch_real _ hx, Complex.coe_smul]
  --> ⊢ ‖∑ x_1 ∈ range (m + k), chR x_1 x • a x_1 - ∑ n ∈ range m, chR n x • a n‖ ≤ tail Y m * M
  rw [← sum_Ico_eq_sub _ (by omega)]
  --> ⊢ ‖∑ k ∈ Ico m (m + k), chR k x • a k‖ ≤ tail Y m * M
  refine (norm_sum_le_of_le _ (n := fun n => cw Y n * M) fun n _ => ?_).trans ?_
  --> n : ℕ;  x✝ : n ∈ Ico m (m + k)  ⊢ ‖chR n x • a n‖ ≤ cw Y n * M
  · grw [norm_smul, Real.norm_eq_abs, abs_chR, one_mul, key]
  --> ⊢ ∑ b ∈ Ico m (m + k), cw Y b * M ≤ tail Y m * M
  · simp only [tail, cw, ← sum_mul, ← mul_sum]
    --> ⊢ (2 * ∑ i ∈ Ico m (m + k), rexp (-Y) ^ i) * M ≤ 2 * rexp (-Y) ^ m / (1 - rexp (-Y)) * M
    grw [geom_sum_Ico_le_of_lt_one (by positivity) (by simpa), mul_div_assoc]

end IsPoly

/-- The error of the rule with `N` nodes `x` and weights `α` for `∫ u..v`. -/
def dfc (N : ℕ) (x α : ℕ → ℝ) (u v : ℝ) (f : ℂ → E) : E :=
  ∑ j ∈ range N, α j • f (x j) - ∫ t in u..v, f t

/-- The same for a Chebyshev polynomial. -/
def dft (N : ℕ) (x α : ℕ → ℝ) (u v : ℝ) (n : ℕ) : ℝ :=
  ∑ j ∈ range N, α j * chR n (x j) - (chI n v - chI n u)

/-- A bound for `dfc` on functions that are at most 1 on `ell Y`. -/
def dsum (N : ℕ) (x α : ℕ → ℝ) (u v Y : ℝ) (m : ℕ) : ℝ :=
  ∑ n ∈ range m, |dft N x α u v n| * cw Y n + (∑ j ∈ range N, |α j| + 2) * tail Y m

variable [CompleteSpace E] {N m : ℕ} {x α : ℕ → ℝ} {a : ℕ → E}

theorem dfc_sub (hf : Continuous f) (hx : ∀ j < N, |x j| ≤ 1) (hu : |u| ≤ 1) (hv : |v| ≤ 1)
    (h : ∀ t, |t| ≤ 1 → ‖f (t : ℝ) - ∑ n ∈ range m, chR n t • a n‖ ≤ M) :
    ‖dfc N x α u v f - ∑ n ∈ range m, dft N x α u v n • a n‖ ≤ (∑ j ∈ range N, |α j| + 2) * M := by
  have M0 := (norm_nonneg _).trans (h u hu)
  --> M0 : 0 ≤ M
  have : dfc N x α u v f - ∑ n ∈ range m, dft N x α u v n • a n =
      ∑ j ∈ range N, α j • (f (x j) - ∑ n ∈ range m, chR n (x j) • a n) -
        ∫ t in u..v, f t - ∑ n ∈ range m, chR n t • a n := by
    rw [intervalIntegral.integral_sub, intervalIntegral.integral_finsetSum]
    --> ⊢ … = … - ((∫ (x : ℝ) in u..v, f ↑x) - ∑ i ∈ range m, ∫ (x : ℝ) in u..v, chR i x • a i)
    · simp only [dfc, dft, intervalIntegral.integral_smul_const, ← integral_chR _ hu hv, sub_smul, smul_sub,
        sum_sub_distrib, Finset.smul_sum, sum_smul, mul_smul, sum_comm (s := range m)]
      --> ⊢ (∑ j ∈ range N, α j • f ↑(x j) - ∫ (t : ℝ) in u..v, f ↑t) - (∑ y ∈ range N, ∑ x_1 ∈ range m, α y • chR x_1 (x y) • a x_1 - ∑ x ∈ range m, (∫ (x_1 : ℝ) in u..v, chR x x_1) • a x) = ∑ j ∈ range N, α j • f ↑(x j) - ∑ x_1 ∈ range N, ∑ x_2 ∈ range m, α x_1 • chR x_2 (x x_1) • a x_2 - ((∫ (t : ℝ) in u..v, f ↑t) - ∑ x ∈ range m, (∫ (x_1 : ℝ) in u..v, chR x x_1) • a x)
      abel
    --> ⊢ ∀ i ∈ range m, IntervalIntegrable (fun x => chR i x • a i) MeasureTheory.volume u v
    all_goals intros; exact Continuous.intervalIntegrable (by fun_prop) _ _
  rw [this, add_mul, sum_mul]
  --> ⊢ ‖∑ j ∈ range N, α j • (f ↑(x j) - ∑ n ∈ range m, chR n (x j) • a n) - ∫ (t : ℝ) in u..v, f ↑t - ∑ n ∈ range m, chR n t • a n‖ ≤ ∑ i ∈ range N, |α i| * M + 2 * M
  refine norm_sub_le_of_le (norm_sum_le_of_le _ fun j hj => ?_) ?_
  --> j : ℕ;  hj : j ∈ range N  ⊢ ‖α j • (f ↑(x j) - ∑ n ∈ range m, chR n (x j) • a n)‖ ≤ |α j| * M
  · grw [norm_smul, h _ (hx j (mem_range.1 hj))]; /-> ⊢ ‖α j‖ * M ≤ |α j| * M -/ rfl
  --> ⊢ ‖∫ (t : ℝ) in u..v, f ↑t - ∑ n ∈ range m, chR n t • a n‖ ≤ 2 * M
  · grw [intervalIntegral.norm_integral_le_of_norm_le_const fun t ht => h t (by grind [Set.mem_uIoc]),
      abs_sub, hu, hv]
    --> ⊢ M * (1 + 1) ≤ 2 * M
    linarith

omit [CompleteSpace E] in
theorem norm_comb (c : ℕ → ℝ) (h : ∀ n, ‖a n‖ ≤ cw Y n * M) :
    ‖∑ n ∈ range m, c n • a n‖ ≤ (∑ n ∈ range m, |c n| * cw Y n) * M := by
  rw [sum_mul]
  --> ⊢ ‖∑ n ∈ range m, c n • a n‖ ≤ ∑ i ∈ range m, |c i| * cw Y i * M
  exact norm_sum_le_of_le _ fun n _ => by grw [norm_smul, h, mul_assoc]; /-> n : ℕ;  x✝ : n ∈ range m  ⊢ ‖c n‖ * (cw Y n * M) ≤ |c n| * (cw Y n * M) -/ rfl

theorem IsPoly.dfc_le (hf : IsPoly f) (hY : 0 < Y) (h : ∀ z ∈ ell Y, ‖f z‖ ≤ M)
    (hx : ∀ j < N, |x j| ≤ 1) (hu : |u| ≤ 1) (hv : |v| ≤ 1) {c : ℝ} (hc : dsum N x α u v Y m ≤ c) :
    ‖dfc N x α u v f‖ ≤ c * M := by
  have M0 := (norm_nonneg _).trans (h _ (real_mem_ell hu hY.le))
  --> M0 : 0 ≤ M
  obtain ⟨a, h1, h2⟩ := hf.expand hY h
  --> a : ℕ → E;  h1 : ∀ (n : ℕ), ‖a n‖ ≤ cw Y n * M
  --> h2 : ∀ (m : ℕ) (x : ℝ), |x| ≤ 1 → ‖f ↑x - ∑ n ∈ range m, chR n x • a n‖ ≤ tail Y m * M
  grw [← hc, dsum, add_mul, ← norm_comb _ h1, mul_assoc, ← dfc_sub hf.continuous hx hu hv (h2 m)]
  --> ⊢ ‖dfc N x α u v f‖ ≤ ‖∑ n ∈ range m, dft N x α u v n • a n‖ + ‖dfc N x α u v f - ∑ n ∈ range m, dft N x α u v n • a n‖
  exact norm_le_insert' _ _

theorem integral_of_deriv (hf : Continuous f) (d : ∀ z, HasDerivAt P (f z) z) (u v : ℝ) :
    ∫ t in u..v, f t = P v - P u :=
  intervalIntegral.integral_eq_sub_of_hasDerivAt (f := fun t => P t)
    (fun t _ => ((d _).scomp t (hasDerivAt_id t).ofReal_comp).congr_deriv (by simp))
    (Continuous.intervalIntegrable (by fun_prop) _ _)

end
end Coll
end

section -- Exact.Circuit
/-! One-variable matrix circuits and their exact values. The interval `[0,1]` is cut into bins, and
every function takes a bin `k` and a local coordinate `x ∈ [-1,1]`. -/

namespace Exact
open Matrix Finset
noncomputable section

/-- The fields are the arrays of numerics.py. A reference is `4 * gate + 2 * flip + transpose`.
Gate `n` is a matrix between the spaces `row n` and `col n`; space `0` is the scalars. -/
structure Circuit where
  (size spaces coefs : ℕ)
  (kind a b row col term coef deg den : ℕ → ℕ)
  (pos neg : ℕ → ℕ → ℕ)
  (dual out : ℕ → ℕ)

/-- All matrices are padded with zeros to one size. -/
abbrev Mat (N : ℕ) := Matrix (Fin N) (Fin N) ℝ

/-- A function of the bin and the local coordinate. -/
abbrev Fn (N : ℕ) := ℕ → ℝ → Mat N

structure Data (N : ℕ) where
  bins : ℕ
  /-- Half the width of a bin. -/
  half : ℕ → ℝ
  /-- The value of a letter gate. -/
  M : ℕ → Fn N
  /-- `T s k` joins bin `k` (rows) to bin `k + 1` (columns) in the space `s`. -/
  T : ℕ → ℕ → Mat N

variable {N : ℕ} (C : Circuit) (D : Data N)

namespace Data

def time (k : ℕ) (x : ℝ) : ℝ := 2 * ∑ i ∈ range k, D.half i + D.half k * (1 + x)

def ref (G : ℕ → Fn N) (r : ℕ) : Fn N := fun k x =>
  let A := if r / 2 % 2 = 0 then G (r / 4) k x else G (r / 4) (D.bins - 1 - k) (-x)
  if r % 2 = 0 then A else Aᵀ

/-- The integral from the start of the bin. -/
def part (F : Fn N) : Fn N := fun k x => of fun i j => D.half k * ∫ y in -1..x, F k y i j

/-- The integral from `t = 0`. -/
def int (r c : ℕ) (F : Fn N) : Fn N
  | 0, x => D.part F 0 x
  | k + 1, x => (D.T r k)ᵀ * int r c F k 1 * D.T c k + D.part F (k + 1) x

theorem ref_congr {G H : ℕ → Fn N} {r : ℕ} (h : G (r / 4) = H (r / 4)) : D.ref G r = D.ref H r := by
  unfold ref; /-> ⊢ (fun k x => have A := if r / 2 % 2 = 0 then G (r / 4) k x else G (r / 4) (D.bins - 1 - k) (-x); if r % 2 = 0 then A else Aᵀ) = fun k x => have A := if r / 2 % 2 = 0 then H (r / 4) k x else H (r / 4) (D.bins - 1 - k) (-x); if r % 2 = 0 then A else Aᵀ -/ rw [h]

end Data

namespace Circuit

def poly (c : ℕ) (t : ℝ) : ℝ :=
  (∑ i ∈ range (C.deg c + 1), (C.pos c i - C.neg c i : ℝ) * t ^ i * (1 - t) ^ (C.deg c - i)) / C.den c

/-- The row space of a reference. -/
def rrow (r : ℕ) : ℕ :=
  let s := if r % 2 = 0 then C.row (r / 4) else C.col (r / 4)
  if r / 2 % 2 = 0 then s else C.dual s

/-- The column space of a reference. -/
def rcol (r : ℕ) : ℕ :=
  let s := if r % 2 = 0 then C.col (r / 4) else C.row (r / 4)
  if r / 2 % 2 = 0 then s else C.dual s

structure Wf : Prop where
  dual : ∀ s < C.spaces, C.dual s < C.spaces ∧ C.dual (C.dual s) = s
  dual_zero : C.dual 0 = 0
  den : ∀ c < C.coefs, 0 < C.den c
  gate : ∀ n < C.size, C.kind n < 5 ∧ C.row n < C.spaces ∧ C.col n < C.spaces ∧
    (C.row n = 0 ↔ C.col n = 0)
  letter : ∀ n < C.size, C.kind n = 0 → C.row n ≠ 0
  lin : ∀ n < C.size, C.kind n = 1 → ∀ i < C.b n, C.term (C.a n + i) / 4 < n ∧
    C.coef (C.a n + i) < C.coefs ∧ C.rrow (C.term (C.a n + i)) = C.row n ∧
    C.rcol (C.term (C.a n + i)) = C.col n
  mul : ∀ n < C.size, C.kind n = 2 → C.a n / 4 < n ∧ C.b n / 4 < n ∧
    C.rcol (C.a n) = C.rrow (C.b n) ∧ C.rrow (C.a n) = C.row n ∧ C.rcol (C.b n) = C.col n
  dot : ∀ n < C.size, C.kind n = 3 → C.a n / 4 < n ∧ C.b n / 4 < n ∧
    C.rcol (C.a n) = C.rrow (C.b n) ∧ C.rcol (C.b n) = C.rrow (C.a n) ∧ C.row n = 0
  int : ∀ n < C.size, C.kind n = 4 → C.a n / 4 < n ∧ C.rrow (C.a n) = C.row n ∧
    C.rcol (C.a n) = C.col n
  out : ∀ i < 18, C.out i / 4 < C.size ∧ C.row (C.out i / 4) = 0

variable [NeZero N]

/-- The kinds are 0 letter, 1 linear combination, 2 product, 3 trace of a product, 4 integral. -/
def step (G : ℕ → Fn N) (n : ℕ) : Fn N := fun k x =>
  if C.kind n = 0 then D.M n k x
  else if C.kind n = 1 then
    ∑ i ∈ range (C.b n), C.poly (C.coef (C.a n + i)) (D.time k x) • D.ref G (C.term (C.a n + i)) k x
  else if C.kind n = 2 then D.ref G (C.a n) k x * D.ref G (C.b n) k x
  else if C.kind n = 3 then single 0 0 (trace (D.ref G (C.a n) k x * D.ref G (C.b n) k x))
  else D.int (C.row n) (C.col n) (D.ref G (C.a n)) k x

def val (n : ℕ) : Fn N := C.step D (fun m => if _ : m < n then val m else 0) n

/-- The integral over `[0,1]` of an output gate. -/
def output (i : ℕ) : ℝ := ∑ k ∈ range D.bins, D.part (D.ref (C.val D) (C.out i)) k 1 0 0

/-- All that the exact layer assumes about the data. A letter with `a n = 1` is symmetric, and one with
`a n = 2` is positive semidefinite. -/
structure Valid : Prop where
  half_pos : ∀ k < D.bins, 0 < D.half k
  half_sum : 2 * ∑ k ∈ range D.bins, D.half k = 1
  half_rev : ∀ k < D.bins, D.half (D.bins - 1 - k) = D.half k
  cont : ∀ n k i j, Continuous fun x => D.M n k x i j
  symm : ∀ n < C.size, C.kind n = 0 → C.a n = 1 → ∀ k < D.bins, ∀ x, (D.M n k x)ᵀ = D.M n k x
  psd : ∀ n < C.size, C.kind n = 0 → C.a n = 2 → ∀ k < D.bins, ∀ x ∈ Set.Icc (-1) 1,
    (D.M n k x).PosSemidef
  dual : ∀ s < C.spaces, ∀ k < D.bins - 1, D.T (C.dual s) k = (D.T s (D.bins - 2 - k))ᵀ
  scalar : ∀ k < D.bins - 1, D.T 0 k = single 0 0 1

variable {C}

theorem Wf.step_congr (h : C.Wf) {n : ℕ} (hn : n < C.size) {G H : ℕ → Fn N}
    (e : ∀ m < n, G m = H m) : C.step D G n = C.step D H n := by
  have e := fun {r} (hr : r / 4 < n) => D.ref_congr (e _ hr)
  --> e : ∀ {r : ℕ}, r / 4 < n → D.ref G r = D.ref H r
  have := (h.gate n hn).1
  --> this : C.kind n < 5
  funext k x
  --> k : ℕ;  x : ℝ  ⊢ C.step D G n k x = C.step D H n k x
  unfold step
  split_ifs with h0 h1 h2 h3
  --> h0 : C.kind n = 0  ⊢ D.M n k x = D.M n k x
  · rfl
  --> h0 : ¬C.kind n = 0;  h1 : C.kind n = 1
  --> ⊢ ∑ i ∈ range (C.b n), C.poly (C.coef (C.a n + i)) (D.time k x) • D.ref G (C.term (C.a n + i)) k x = ∑ i ∈ range (C.b n), C.poly (C.coef (C.a n + i)) (D.time k x) • D.ref H (C.term (C.a n + i)) k x
  · exact sum_congr rfl fun i hi => by rw [e (h.lin n hn h1 i (mem_range.1 hi)).1]
  --> h0 : ¬C.kind n = 0;  h1 : ¬C.kind n = 1;  h2 : C.kind n = 2
  --> ⊢ D.ref G (C.a n) k x * D.ref G (C.b n) k x = D.ref H (C.a n) k x * D.ref H (C.b n) k x
  · rw [e (h.mul n hn h2).1, e (h.mul n hn h2).2.1]
  --> h0 : ¬C.kind n = 0;  h1 : ¬C.kind n = 1;  h2 : ¬C.kind n = 2;  h3 : C.kind n = 3
  --> ⊢ single 0 0 (D.ref G (C.a n) k x * D.ref G (C.b n) k x).trace = single 0 0 (D.ref H (C.a n) k x * D.ref H (C.b n) k x).trace
  · rw [e (h.dot n hn h3).1, e (h.dot n hn h3).2.1]
  --> h0 : ¬C.kind n = 0;  h1 : ¬C.kind n = 1;  h2 : ¬C.kind n = 2;  h3 : ¬C.kind n = 3
  --> ⊢ D.int (C.row n) (C.col n) (D.ref G (C.a n)) k x = D.int (C.row n) (C.col n) (D.ref H (C.a n)) k x
  · rw [e (h.int n hn (by omega)).1]

theorem Wf.val_eq (h : C.Wf) {n : ℕ} (hn : n < C.size) : C.val D n = C.step D (C.val D) n := by
  rw [val]
  --> ⊢ C.step D (fun m => if x : m < n then C.val D m else 0) n = C.step D (C.val D) n
  exact h.step_congr D hn fun m hm => dif_pos hm

/-- The gate equations have only one solution. -/
theorem Wf.eq_val (h : C.Wf) {G : ℕ → Fn N} (e : ∀ n < C.size, G n = C.step D G n) (n : ℕ)
    (hn : n < C.size) : G n = C.val D n := by
  rw [e n hn, h.val_eq D hn]
  --> ⊢ C.step D G n = C.step D (C.val D) n
  exact h.step_congr D hn fun m hm => h.eq_val e m (hm.trans hn)

end Circuit
end
end Exact
end

section -- Coll.Disc
/-! The numerical inputs, and the circuit with each integral replaced by a collocation rule. -/

namespace Coll
open Finset Exact
open scoped Matrix
noncomputable section

/-- The `r × c` matrix with entries `A`, padded with zeros. -/
def pad (N r c : ℕ) (A : ℕ → ℕ → ℝ) : Mat N := .of fun i j => if i < r then if j < c then A i j else 0 else 0

structure Input where
  bins : ℕ
  half : ℕ → ℝ
  /-- Space, bin. -/
  dim : ℕ → ℕ → ℕ
  /-- Space, bin, row, column. -/
  T : ℕ → ℕ → ℕ → ℕ → ℝ
  /-- Letter, bin: the number of Chebyshev coefficients. -/
  len : ℕ → ℕ → ℕ
  /-- Letter, bin, degree, row, column. -/
  A : ℕ → ℕ → ℕ → ℕ → ℕ → ℝ
  /-- The rule on `[-1,1]` that a bin uses. It is the first index of the remaining fields. -/
  grid : ℕ → ℕ
  nodes : ℕ → ℕ
  (x w : ℕ → ℕ → ℝ)
  /-- `J g i` integrates from `-1` to `x g i`, and `tau g i d` is close to `T_d (x g i)`. -/
  (J tau : ℕ → ℕ → ℕ → ℝ)

/-- A function of the bin and the node. -/
abbrev Tab (N : ℕ) := ℕ → ℕ → Mat N

namespace Input
variable (I : Input) (C : Circuit) (N : ℕ)

def coef (n k d : ℕ) : Mat N := pad N (I.dim (C.row n) k) (I.dim (C.col n) k) (I.A n k d)

def trans (s k : ℕ) : Mat N := pad N (I.dim s k) (I.dim s (k + 1)) (I.T s k)

def data : Data N where
  bins := I.bins
  half := I.half
  M n k x := ∑ d ∈ range (I.len n k), (Polynomial.Chebyshev.T ℝ d).eval x • I.coef C N n k d
  T := I.trans N

def time (k : ℕ) (x : ℝ) : ℝ := 2 * ∑ i ∈ range k, I.half i + I.half k * (1 + x)

variable {N}

def ref (G : ℕ → Tab N) (r : ℕ) : Tab N := fun k i =>
  let A := if r / 2 % 2 = 0 then G (r / 4) k i else G (r / 4) (I.bins - 1 - k) (I.nodes (I.grid k) - 1 - i)
  if r % 2 = 0 then A else Aᵀ

/-- The sum over bin `k` with the weights `α`. -/
def quad (α : ℕ → ℝ) (F : Tab N) (k : ℕ) : Mat N := I.half k • ∑ j ∈ range (I.nodes (I.grid k)), α j • F k j

/-- The integral at the start of a bin. -/
def start (r c : ℕ) (F : Tab N) : ℕ → Mat N
  | 0 => 0
  | k + 1 => (I.trans N r k)ᵀ * (start r c F k + I.quad (I.w (I.grid k)) F k) * I.trans N c k

variable [NeZero N]

def step (G : ℕ → Tab N) (n : ℕ) : Tab N := fun k i =>
  if C.kind n = 0 then ∑ d ∈ range (I.len n k), I.tau (I.grid k) i d • I.coef C N n k d
  else if C.kind n = 1 then ∑ j ∈ range (C.b n),
    C.poly (C.coef (C.a n + j)) (I.time k (I.x (I.grid k) i)) • I.ref G (C.term (C.a n + j)) k i
  else if C.kind n = 2 then I.ref G (C.a n) k i * I.ref G (C.b n) k i
  else if C.kind n = 3 then .single 0 0 (I.ref G (C.a n) k i * I.ref G (C.b n) k i).trace
  else I.start (C.row n) (C.col n) (I.ref G (C.a n)) k + I.quad (I.J (I.grid k) i) (I.ref G (C.a n)) k

variable (N)

def val (n : ℕ) : Tab N := I.step C (fun m => if _ : m < n then val m else 0) n

def output (i : ℕ) : ℝ := ∑ k ∈ range I.bins, I.quad (I.w (I.grid k)) (I.ref (I.val C N) (C.out i)) k 0 0

variable {C}

theorem val_eq (h : C.Wf) {n : ℕ} (hn : n < C.size) : I.val C N n = I.step C (I.val C N) n := by
  have e {r} (hr : r / 4 < n) : I.ref (fun m => if _ : m < n then I.val C N m else 0) r = I.ref (I.val C N) r := by
    unfold ref; /-> ⊢ (fun k i => have A := if r / 2 % 2 = 0 then … (r / 4) k i else (fun m => if x : m < n then I.val C N m else 0) (r / 4) (I.bins - 1 - k) (I.nodes (I.grid k) - 1 - i); if r % 2 = 0 then A else Aᵀ) = fun k i => have A := if r / 2 % 2 = 0 then I.val C N (r / 4) k i else I.val C N (r / 4) (I.bins - 1 - k) (I.nodes (I.grid k) - 1 - i); if r % 2 = 0 then A else Aᵀ -/ simp [hr]
  --> e : ∀ {r : ℕ}, r / 4 < n → I.ref (fun m => if x : m < n then I.val C N m else 0) r = I.ref (I.val C N) r
  have := (h.gate n hn).1
  --> this : C.kind n < 5
  rw [val]
  --> ⊢ I.step C (fun m => if x : m < n then I.val C N m else 0) n = I.step C (I.val C N) n
  funext k x
  --> k x : ℕ
  --> ⊢ I.step C (fun m => if x : m < n then I.val C N m else 0) n k x = I.step C (I.val C N) n k x
  unfold step
  split_ifs with h0 h1 h2 h3
  --> h0 : C.kind n = 0
  --> ⊢ ∑ d ∈ range (I.len n k), I.tau (I.grid k) x d • I.coef C N n k d = ∑ d ∈ range (I.len n k), I.tau (I.grid k) x d • I.coef C N n k d
  · rfl
  --> h0 : ¬C.kind n = 0;  h1 : C.kind n = 1
  --> ⊢ ∑ j ∈ range (C.b n), C.poly (C.coef (C.a n + j)) (I.time k (I.x (I.grid k) x)) • I.ref … (C.term (C.a n + j)) k x = ∑ j ∈ range (C.b n), C.poly (C.coef (C.a n + j)) (I.time k (I.x (I.grid k) x)) • I.ref (I.val C N) (C.term (C.a n + j)) k x
  · exact sum_congr rfl fun i hi => by rw [e (h.lin n hn h1 i (mem_range.1 hi)).1]
  --> h0 : ¬C.kind n = 0;  h1 : ¬C.kind n = 1;  h2 : C.kind n = 2
  --> ⊢ I.ref … (C.a n) k x * I.ref (fun m => if x : m < n then I.val C N m else 0) (C.b n) k x = I.ref (I.val C N) (C.a n) k x * I.ref (I.val C N) (C.b n) k x
  · rw [e (h.mul n hn h2).1, e (h.mul n hn h2).2.1]
  --> h0 : ¬C.kind n = 0;  h1 : ¬C.kind n = 1;  h2 : ¬C.kind n = 2;  h3 : C.kind n = 3
  --> ⊢ Matrix.single 0 0 (I.ref … (C.a n) k x * I.ref (fun m => if x : m < n then I.val C N m else 0) (C.b n) k x).trace = Matrix.single 0 0 (I.ref (I.val C N) (C.a n) k x * I.ref (I.val C N) (C.b n) k x).trace
  · rw [e (h.dot n hn h3).1, e (h.dot n hn h3).2.1]
  --> h0 : ¬C.kind n = 0;  h1 : ¬C.kind n = 1;  h2 : ¬C.kind n = 2;  h3 : ¬C.kind n = 3
  --> ⊢ I.start (C.row n) (C.col n) (I.ref … (C.a n)) k + I.quad (I.J (I.grid k) x) (I.ref (fun m => if x : m < n then I.val C N m else 0) (C.a n)) k = I.start (C.row n) (C.col n) (I.ref (I.val C N) (C.a n)) k + I.quad (I.J (I.grid k) x) (I.ref (I.val C N) (C.a n)) k
  · rw [e (h.int n hn (by omega)).1]

end Input
end
end Coll
end

section -- Band.Norms
/-! The interface between the measurement of the letters (helper4) and the table of majorants (helper1).
A majorant is a 3 × 3 matrix over the channels head, far, near. Each index of a gate has a sort: 0 scalar,
1, 2, 3 the low end of a bond in the spaces T, dual T, TB, and `7 - σ` the mirror image of `σ`, a high end. -/

/-- The trial function is written in slightly bent Chebyshev polynomials (grid, degree), whose values at the nodes are short. -/
class Bend where
  T : ℕ → ℕ → Polynomial ℝ

noncomputable def Coll.Input.bent [Bend] (I : Coll.Input) (C : Exact.Circuit) (N : ℕ) : Exact.Data N :=
  ⟨I.bins, I.half, fun n k x => ∑ d ∈ .range (I.len n k), (Bend.T (I.grid k) d).eval x • I.coef C N n k d, I.trans N⟩

namespace Band
open Exact Coll
open scoped Real Matrix
noncomputable section

abbrev CMat (N : ℕ) := Matrix (Fin N) (Fin N) ℂ

variable {N : ℕ}

def cx : Mat N →ₐ[ℝ] CMat N := Complex.ofRealAm.mapMatrix

@[simp] theorem cx_apply (A : Mat N) (i j) : cx A i j = A i j := rfl

theorem cx_transpose (A : Mat N) : cx Aᵀ = (cx A)ᵀ := rfl

section
open scoped Matrix.Norms.L2Operator

abbrev Entire (f : ℂ → CMat N) := IsPoly f

theorem Entire.series (L : ℕ) (p : ℕ → Polynomial ℝ) (a : ℕ → CMat N) : Entire fun z => ∑ d ∈ .range L, (p d).aeval z • a d :=
  .sum _ fun d => by simpa only [Polynomial.eval_map_algebraMap] using Coll.IsPoly.base ((p d).map (algebraMap ℝ ℂ)) (a d)

theorem Entire.square {f : ℂ → CMat N} (h : Entire f) : Entire fun z => (f z)ᵀ * f z :=
  h.bilin (LinearMap.mul ℂ (CMat N) ∘ₗ (Matrix.transposeLinearEquiv _ _ ℂ ℂ).toLinearMap).toContinuousBilinearMap h

end

def xi (C c : ℕ) : ℝ := -Real.cos (c * (π / C))

abbrev In (C c : ℕ) (t : ℝ) : Prop := c < C ∧ xi C c ≤ t ∧ t ≤ xi C (c + 1)

/-- The sort that contracts with `σ`. -/
def opp (σ : ℕ) : ℕ := if σ = 0 then 0 else if σ < 3 then σ + 4 else if σ < 5 then 7 - σ else if σ < 7 then σ - 4 else 0

def dual (σ : ℕ) : ℕ := if σ = 0 then 0 else 7 - σ

def Polar (S : CMat N → Mat 3 → Prop) (Q : CMat N) (κ : Mat 3) : Prop :=
  (∀ a b, 0 ≤ κ a b) ∧ ∀ G g, S G g → ‖(Q * G).trace‖ ≤ (κ * g).trace

def Below (g g' : Mat 3) : Prop := ∀ a b, g a b ≤ g' a b

structure Advice where
  /-- The numbers of sectors and bands. -/
  (C S : ℕ)
  /-- Band `j` of grid `g` lies between the heights `y g j` and `y g (j + 1)`. -/
  y : ℕ → ℕ → ℝ
  /-- The space of a sort; the sort of the rows of a reference; 1 if a gate is measured, 2 if it is ignored. -/
  (space sort leaf : ℕ → ℕ)
  /-- Sort, bin. -/
  t : ℕ → ℕ → Mat 3
  /-- Gate, bin, sector, band. -/
  μ : ℕ → ℕ → ℕ → ℕ → Mat 3
  η : ℕ → ℕ → ℝ

/-- `M k σ τ G g`: in bin `k`, the matrix `G` with rows of sort `σ` and columns of sort `τ` has the majorant `g`. -/
structure Norms [Bend] [NeZero N] (I : Input) (C : Circuit) (A : Advice) (M : ℕ → ℕ → ℕ → CMat N → Mat 3 → Prop) : Prop where
  closed : ∀ k σ τ, Polar (Polar (M k σ τ)) = M k σ τ
  transpose : ∀ {k σ τ G g}, M k σ τ G g → M k τ σ Gᵀ gᵀ
  mul : ∀ {k σ τ ρ G g G' g'}, M k σ τ G g → M k (opp τ) ρ G' g' → M k σ ρ (G * G') (g * g')
  trace : ∀ {k σ τ G g G' g'}, M k σ τ G g → M k (opp τ) (opp σ) G' g' → ‖(G * G').trace‖ ≤ (g * g').trace
  scalar : ∀ k, M k 0 0 (.single 0 0 1) (.single 0 0 1)
  entry : ∀ {k G g}, M k 0 0 G g → ‖G 0 0‖ ≤ g 0 0 ∧ M k 0 0 G (.single 0 0 (g 0 0))
  mirror : ∀ k < I.bins, ∀ σ τ, M k (dual σ) (dual τ) = M (I.bins - 1 - k) σ τ
  step : ∀ k < I.bins - 1, ∀ σ < 4, ∀ τ < 4, ∀ {G g}, M k σ τ G g →
    M (k + 1) σ τ ((cx (I.trans N (A.space σ) k))ᵀ * G * cx (I.trans N (A.space τ) k)) ((A.t σ k)ᵀ * g * A.t τ k)
  leaf : ∀ n < C.size, A.leaf n = 1 → ∀ k < I.bins, ∃ f, Entire f ∧ (∀ x : ℝ, cx (C.val (I.bent C N) n k x) = f x) ∧
    ∀ c, ∀ j < A.S, ∀ u, In A.C c (Real.cos u) → letI μ := A.μ n k c; letI y := A.y (I.grid k);
      Below 0 (μ (j - 1)) ∧ Below (μ (j - 1)) (μ j) ∧ ∀ t ∈ unitInterval,
        M k (A.sort (4 * n)) (A.sort (4 * n + 1)) (f (pt u (y j + t * (y (j + 1) - y j)))) (μ (j - 1) + t • (μ j - μ (j - 1)))
  node : ∀ n < C.size, A.leaf n = 1 → ∀ k < I.bins, ∀ i < I.nodes (I.grid k), M k (A.sort (4 * n)) (A.sort (4 * n + 1))
    (cx (I.val C N n k i - C.val (I.bent C N) n k (I.x (I.grid k) i))) (.of fun _ _ => A.η n k)

end
end Band
end

section -- Band.Mat
/-! Padded matrices, the Frobenius norm, contractions. -/

namespace Band
open Exact Coll Finset
open scoped Matrix Matrix.Norms.Frobenius
noncomputable section

variable {N r c m : ℕ} {A B : ℕ → ℕ → ℝ} {X Y C : CMat N} {a b : ℝ}

def mat (N r c : ℕ) : (ℕ → ℕ → ℝ) →ₗ[ℝ] CMat N where
  toFun A := cx (pad N r c A)
  map_add' A B := by ext; simp [pad, cx]; /-> i✝ j✝ : Fin N  ⊢ ↑(if ↑i✝ < r then if ↑j✝ < c then A ↑i✝ ↑j✝ + B ↑i✝ ↑j✝ else 0 else 0) = ↑(if ↑i✝ < r then if ↑j✝ < c then A ↑i✝ ↑j✝ else 0 else 0) + ↑(if ↑i✝ < r then if ↑j✝ < c then B ↑i✝ ↑j✝ else 0 else 0) -/ split_ifs <;> simp
  map_smul' a A := by ext; simp [pad, cx]; /-> i✝ j✝ : Fin N  ⊢ ↑(if ↑i✝ < r then if ↑j✝ < c then a * A ↑i✝ ↑j✝ else 0 else 0) = ↑a * ↑(if ↑i✝ < r then if ↑j✝ < c then A ↑i✝ ↑j✝ else 0 else 0) -/ split_ifs <;> simp

theorem mat_apply (i j) : mat N r c A i j = (if i < r then if j < c then A i j else 0 else 0 : ℝ) := rfl

theorem sum_lt (h : r ≤ N) (f : ℕ → ℝ) : ∑ i : Fin N, (if i < r then f i else 0) = ∑ i ∈ range r, f i := by
  rw [← sum_range fun i => if i < r then f i else 0, ← sum_filter]
  --> ⊢ ∑ a ∈ range N with a < r, f a = ∑ i ∈ range r, f i
  congr; /-> ⊢ {a ∈ range N | a < r} = range r -/ grind

theorem mat_congr (h : ∀ i < r, ∀ j < c, A i j = B i j) : mat N r c A = mat N r c B := by
  ext; /-> i✝ j✝ : Fin N  ⊢ (mat N r c) A i✝ j✝ = (mat N r c) B i✝ j✝ -/ simp +contextual [mat_apply, h]

theorem mat_transpose : (mat N r c A)ᵀ = mat N c r fun i j => A j i := by
  ext; /-> i✝ j✝ : Fin N  ⊢ ((mat N r c) A)ᵀ i✝ j✝ = (mat N c r) (fun i j => A j i) i✝ j✝ -/ simp [mat_apply, ← ite_and, and_comm]

theorem mat_mul (h : m ≤ N) : mat N r m A * mat N m c B = mat N r c fun i j => ∑ t ∈ range m, A i t * B t j := by
  refine (map_mul cx _ _).symm.trans (congrArg cx ?_)
  --> ⊢ pad N r m A * pad N m c B = pad N r c fun i j => ∑ t ∈ range m, A i t * B t j
  ext i j
  --> i j : Fin N
  --> ⊢ (pad N r m A * pad N m c B) i j = pad N r c (fun i j => ∑ t ∈ range m, A i t * B t j) i j
  by_cases i < r <;> by_cases j < c <;> simp +contextual [Matrix.mul_apply, pad, ← sum_lt h, *]

def diag (N r : ℕ) (d : ℕ → ℝ) : CMat N := mat N r r fun i j => if i = j then d i else 0

abbrev eye (N r : ℕ) : CMat N := diag N r fun _ => 1

theorem diag_eq (d) : diag N r d = .diagonal fun i => (if i < r then d i else 0 : ℝ) := by
  ext i j; /-> i j : Fin N  ⊢ diag N r d i j = Matrix.diagonal (fun i => ↑(if ↑i < r then d ↑i else 0)) i j -/ by_cases i = j <;> simp +contextual [diag, mat_apply, Fin.val_inj, *]

@[simp] theorem diag_transpose (d) : (diag N r d)ᵀ = diag N r d := by simp [diag_eq]

@[simp] theorem diag_mat (d) : diag N m d * mat N r c A = mat N (min m r) c fun i j => d i * A i j := by
  ext; simp only [diag_eq, Matrix.diagonal_mul, mat_apply]; norm_cast; /-> i✝ j✝ : Fin N  ⊢ ((if ↑i✝ < m then d ↑i✝ else 0) * if ↑i✝ < r then if ↑j✝ < c then A ↑i✝ ↑j✝ else 0 else 0) = if ↑i✝ < min m r then if ↑j✝ < c then d ↑i✝ * A ↑i✝ ↑j✝ else 0 else 0 -/ grind

@[simp] theorem mat_eye : mat N r c A * eye N c = mat N r c A := Matrix.transpose_injective (by simp [mat_transpose])

theorem frob (X : CMat N) : ‖X‖ = √(∑ i, ∑ j, ‖X i j‖ ^ 2) := by
  simp [Matrix.frobenius_norm_def, Real.sqrt_eq_rpow]

theorem sum_mat (hr : r ≤ N) (hc : c ≤ N) (A : ℕ → ℕ → ℝ) :
    ∑ i : Fin N, ∑ j : Fin N, (if i < r then if j < c then A i j else 0 else 0) = ∑ i ∈ range r, ∑ j ∈ range c, A i j := by
  simp [← sum_lt hr, ← sum_lt hc]

theorem norm_mat (hr : r ≤ N) (hc : c ≤ N) : ‖mat N r c A‖ = √(∑ i ∈ range r, ∑ j ∈ range c, A i j ^ 2) := by
  simp [frob, mat_apply, ← sum_mat hr hc]

theorem norm_mat_le (a0 : 0 ≤ a) (h : ∀ i < r, ∀ j < c, |A i j| ≤ a) : ‖mat N r c A‖ ≤ a * N := by
  have this (i j) : ‖mat N r c A i j‖ ≤ a := by rw [mat_apply]; /-> ⊢ ‖↑(if ↑i < r then if ↑j < c then A ↑i ↑j else 0 else 0)‖ ≤ a -/ split_ifs <;> simp [*]
  grw [frob, this, Real.sqrt_le_left (by positivity)]
  --> ⊢ ∑ i, ∑ j, a ^ 2 ≤ (a * ↑N) ^ 2
  simp; /-> ⊢ ↑N * (↑N * a ^ 2) ≤ (a * ↑N) ^ 2 -/ linarith

theorem trace_le (X Y : CMat N) : ‖(X * Y).trace‖ ≤ ‖X‖ * ‖Y‖ := by
  grw [← Y.frobenius_norm_transpose, frob, frob, ← Fintype.sum_prod_type', ← Fintype.sum_prod_type',
    ← Real.sum_mul_le_sqrt_mul_sqrt, Fintype.sum_prod_type]
  --> ⊢ ‖(X * Y).trace‖ ≤ ∑ x, ∑ y, ‖X (x, y).1 (x, y).2‖ * ‖Yᵀ (x, y).1 (x, y).2‖
  exact norm_sum_le_of_le _ fun i _ => norm_sum_le_of_le univ fun j _ => norm_mul_le (X i j) (Y j i)

/-- The operator norm is at most `a`. -/
def Op (C : CMat N) (a : ℝ) : Prop := ∀ Y : CMat N, ‖C * Y‖ ≤ a * ‖Y‖

theorem Op.transpose (h : Op C a) (a0 : 0 ≤ a) : Op Cᵀ a := fun Y => by
  --> ⊢ ‖Cᵀ * Y‖ ≤ a * ‖Y‖
  have e (Z : CMat N) : (Z * Zᴴ).trace = (‖Z‖ ^ 2 : ℝ) := by
    rw [frob, Real.sq_sqrt (by positivity)]; /-> ⊢ (Z * Zᴴ).trace = ↑(∑ i, ∑ j, ‖Z i j‖ ^ 2) -/ simp [Matrix.trace, Matrix.mul_apply, Complex.mul_conj']
  have := trace_le Yᵀ (C * (Cᵀ * Y)ᴴᵀ)
  --> this : ‖(Yᵀ * (C * (Cᵀ * Y)ᴴᵀ)).trace‖ ≤ ‖Yᵀ‖ * ‖C * (Cᵀ * Y)ᴴᵀ‖
  grw [h _, Matrix.frobenius_norm_transpose, Matrix.frobenius_norm_transpose, Matrix.frobenius_norm_conjTranspose,
    ← mul_assoc, ← Matrix.trace_transpose_mul, Matrix.transpose_mul] at this
  --> this : ‖(Cᵀ * Yᵀᵀ * (Cᵀ * Y)ᴴᵀᵀ).trace‖ ≤ ‖Y‖ * (a * ‖Cᵀ * Y‖)
  simp only [Matrix.transpose_transpose, e, Complex.norm_real, norm_pow, norm_norm] at this
  --> this : ‖Cᵀ * Y‖ ^ 2 ≤ ‖Y‖ * (a * ‖Cᵀ * Y‖)
  nlinarith [mul_nonneg a0 (norm_nonneg Y)]

theorem Op.right (h : Op C 1) (Y : CMat N) : ‖Y * C‖ ≤ ‖Y‖ := by
  simpa only [← Matrix.transpose_mul, Matrix.frobenius_norm_transpose, one_mul] using h.transpose zero_le_one Yᵀ

theorem Op.smul (h : Op C 1) (ha : |a| ≤ b) : Op (a • C) b := fun Y => by
  --> ⊢ ‖a • C * Y‖ ≤ b * ‖Y‖
  grw [smul_mul_assoc, norm_smul, h _, ← ha]; /-> ⊢ ‖a‖ * (1 * ‖Y‖) ≤ |a| * ‖Y‖ -/ simp

theorem Op.one : Op (1 : CMat N) 1 := by simp [Op]

theorem Op.diag {d : ℕ → ℝ} (h : ∀ i, |d i| ≤ 1) : Op (diag N r d) 1 := fun Y => by
  --> ⊢ ‖Band.diag N r d * Y‖ ≤ 1 * ‖Y‖
  simp only [frob, one_mul, diag_eq, Matrix.diagonal_mul]
  --> ⊢ √(∑ x, ∑ x_1, ‖↑(if ↑x < r then d ↑x else 0) * Y x x_1‖ ^ 2) ≤ √(∑ i, ∑ j, ‖Y i j‖ ^ 2)
  gcongr
  --> x✝ : Fin N;  a✝¹ : x✝ ∈ univ;  x : Fin N;  a✝ : x ∈ univ
  --> ⊢ ‖↑(if ↑x✝ < r then d ↑x✝ else 0) * Y x✝ x‖ ≤ ‖Y x✝ x‖
  split_ifs <;> simp
  --> h✝ : ↑x✝ < r  ⊢ |d ↑x✝| * ‖Y x✝ x‖ ≤ ‖Y x✝ x‖
  grw [h, one_mul]

def Form (r c : ℕ) (A : ℕ → ℕ → ℝ) : Prop := ∀ x : ℕ → ℝ, 0 ≤ ∑ i ∈ range (r + c), ∑ j ∈ range (r + c),
  x i * (if i = j then 1 else if i < r ∧ r ≤ j then 2 * A i (j - r) else 0) * x j

theorem Form.op (h : Form r c A) (hr : r ≤ N) (hc : c ≤ N) : Op (mat N r c A) 1 := fun Y => by
  --> ⊢ ‖(mat N r c) A * Y‖ ≤ 1 * ‖Y‖
  have H (v : Fin N → ℝ) : ∑ i, (∑ j, pad N r c A i j * v j) ^ 2 ≤ ∑ j, v j ^ 2 := by
    obtain ⟨v, rfl⟩ := Fin.val_injective.surjective_comp_right v
    --> v : ℕ → ℝ
    --> ⊢ ∑ i, (∑ j, pad N r c A i j * (fun g => g ∘ Fin.val) v j) ^ 2 ≤ ∑ j, (fun g => g ∘ Fin.val) v j ^ 2
    have e (x : ℕ → ℝ) (i j) : x i * (if i = j then 1 else if i < r ∧ r ≤ j then 2 * A i (j - r) else 0) * x j =
      (if i = j then x i ^ 2 else 0) +
        if i < r then if j < r then 0 else 2 * x i * (A i (j - r) * x j) else 0 := by grind
    have e' (r) (f g : ℕ → ℝ) : ∑ i ∈ range r, (if i < r then f i else g i) = ∑ i ∈ range r, f i :=
      sum_ite_of_true (by simp) _ _
    simp only [Form, e] at h
    --> h : ∀ (x : ℕ → ℝ), 0 ≤ ∑ x_1 ∈ range (r + c), ∑ x_2 ∈ range (r + c), ((if x_1 = x_2 then x x_1 ^ 2 else 0) + if x_1 < r then if x_2 < r then 0 else 2 * x x_1 * (A x_1 (x_2 - r) * x x_2) else 0)
    have := h fun i => if i < r then ∑ j ∈ range c, A i j * v j else -v (i - r)
    --> this : 0 ≤ ∑ x ∈ range (r + c), ∑ x_1 ∈ range (r + c), ((if x = x_1 then (if x < r then ∑ j ∈ range c, A x j * v j else -v (x - r)) ^ 2 else 0) + if x < r then if x_1 < r then 0 else (2 * if x < r then ∑ j ∈ range c, A x j * v j else -v (x - r)) * (A x (x_1 - r) * if x_1 < r then ∑ j ∈ range c, A x_1 j * v j else -v (x_1 - r)) else 0)
    simp [sum_add_distrib, sum_range_add, e', ← mul_sum, mul_assoc (2 : ℝ), ← sq] at this
    --> this : 2 * ∑ i ∈ range r, (∑ j ∈ range c, A i j * v j) ^ 2 ≤ ∑ i ∈ range r, (∑ j ∈ range c, A i j * v j) ^ 2 + ∑ x ∈ range c, v x ^ 2
    have l : ∑ j ∈ range c, v j ^ 2 ≤ ∑ j : Fin N, v j ^ 2 := by rw [← sum_range (v · ^ 2)]; /-> ⊢ ∑ j ∈ range c, v j ^ 2 ≤ ∑ i ∈ range N, v i ^ 2 -/ gcongr
    simp [pad, fun i => sum_lt hc fun j => A i j * v j, sum_lt hr fun i => (∑ j ∈ range c, A i j * v j) ^ 2]
    --> ⊢ ∑ i ∈ range r, (∑ j ∈ range c, A i j * v j) ^ 2 ≤ ∑ x, v ↑x ^ 2
    linarith
  rw [one_mul, frob, frob]
  --> ⊢ √(∑ i, ∑ j, ‖((mat N r c) A * Y) i j‖ ^ 2) ≤ √(∑ i, ∑ j, ‖Y i j‖ ^ 2)
  refine Real.sqrt_le_sqrt (sum_comm.trans_le ((sum_le_sum fun k _ => ?_).trans_eq sum_comm))
  --> k : Fin N;  x✝ : k ∈ univ  ⊢ ∑ x, ‖((mat N r c) A * Y) x k‖ ^ 2 ≤ ∑ y, ‖Y y k‖ ^ 2
  simpa [mat, Matrix.mul_apply, Complex.sq_norm, Complex.normSq_apply, ← sq, sum_add_distrib] using
    add_le_add (H fun j => (Y j k).re) (H fun j => (Y j k).im)

end
end Band
end

section -- Band.Cone
/-! The cone of majorants. An open end of a bond is new if its letter is in the present bin, and otherwise old.
An old end lies in the image of the opposite slot's far frame, and has no near channel. -/

namespace Band
open Exact Coll Finset
open scoped Matrix Matrix.Norms.Frobenius
noncomputable section

variable {N : ℕ} {S S' : CMat N → Mat 3 → Prop} {G G' A B : CMat N} {g g' a b : Mat 3}

abbrev Pos (g : Mat 3) : Prop := ∀ a b, 0 ≤ g a b

theorem Pos.mul (p : Pos a) (q : Pos b) : Pos (a * b) := fun i j => sum_nonneg (s := univ) fun k _ => mul_nonneg (p i k) (q k j)

theorem Pos.one : Pos 1 := fun _ _ => Matrix.zero_le_one_elem _ _

def Hull (S : CMat N → Mat 3 → Prop) := Polar (Polar S)

theorem Hull.of (h : S G g) (p : Pos g) : Hull S G g :=
  ⟨p, fun Q κ q => by rw [Matrix.trace_mul_comm, g.trace_mul_comm]; /-> ⊢ ‖(Q * G).trace‖ ≤ (κ * g).trace -/ exact q.2 _ _ h⟩

theorem Hull.test (h : Hull S G g) (q : Polar S A a) : ‖(A * G).trace‖ ≤ (a * g).trace := (Hull.of q q.1).2 _ _ h

theorem Hull.idem : Hull (Hull S) = Hull S :=
  funext₂ fun _ _ => propext ⟨fun h => ⟨h.1, fun _ _ q => h.2 _ _ (Hull.of q q.1)⟩, fun h => .of h h.1⟩

theorem Hull.add (h : Hull S G g) (h' : Hull S G' g') : Hull S (G + G') (g + g') :=
  ⟨fun _ _ => add_nonneg (h.1 _ _) (h'.1 _ _), fun _ _ q => by
    --> ⊢ ‖((G + G') * x✝¹).trace‖ ≤ ((g + g') * x✝).trace
    simpa [add_mul] using norm_add_le_of_le (h.2 _ _ q) (h'.2 _ _ q)⟩

theorem Hull.map (h : Hull S G g) (p : Pos a) (q : Pos b) (H : ∀ G g, S G g → Hull S' (A * G * B) (a * g * b)) :
    Hull S' (A * G * B) (a * g * b) := by
  have e {n R} [CommRing R] (A G B Q : Matrix (Fin n) (Fin n) (R : Type)) : (B * Q * A * G).trace = (A * G * B * Q).trace := by
    simpa [mul_assoc] using (B * Q).trace_mul_comm (A * G)
  refine ⟨(p.mul h.1).mul q, fun Q κ t => ?_⟩
  --> Q : CMat N;  κ : Mat 3;  t : Polar S' Q κ  ⊢ ‖(A * G * B * Q).trace‖ ≤ (a * g * b * κ).trace
  rw [← e, ← e a]
  --> ⊢ ‖(B * Q * A * G).trace‖ ≤ (b * κ * a * g).trace
  exact h.test ⟨(q.mul t.1).mul p, fun G g s => by rw [e, e a]; /-> h : Hull S G✝ g✝;  s : S G g  ⊢ ‖(A * G * B * Q).trace‖ ≤ (a * g * b * κ).trace -/ exact (H G g s).2 _ _ t⟩

theorem Hull.left (h : Hull S G g) (p : Pos a) (H : ∀ G g, S G g → Hull S' (A * G) (a * g)) : Hull S' (A * G) (a * g) := by
  simpa using h.map (A := A) (B := 1) p .one (by simpa using H)

theorem Hull.right (h : Hull S G g) (p : Pos a) (H : ∀ G g, S G g → Hull S' (G * A) (g * a)) : Hull S' (G * A) (g * a) := by
  simpa using h.map (A := 1) (B := A) .one p (by simpa using H)

/-- `S` changes to coordinates in which the head is coordinate 0, and `X` is the far frame in those. -/
structure Slot (N : ℕ) where
  d : ℕ
  (S X : CMat N)
  (φ D : ℝ)

variable {z z' w w' v v' : Slot N}

structure Slot.Ok (z w : Slot N) : Prop where
  pos : 0 < z.d
  d : w.d = z.d
  inv : z.S * w.Sᵀ = 1
  φ : 1 ≤ z.φ
  D : 1 ≤ z.D
  head : z.X * eye N 1 = 0
  pad : z.X * eye N z.d = z.X
  X : Op z.X z.φ
  cross : Op (z.D⁻¹ • (z.X * w.Xᵀ)) 1

abbrev tails (N d : ℕ) : CMat N := diag N d fun i => if i = 0 then 0 else 1

theorem split_eye {d} (h : 0 < d) : eye N 1 * eye N 1 + tails N d * tails N d = eye N d * eye N d := by
  simp only [diag_eq, Matrix.diagonal_mul_diagonal, Matrix.diagonal_add]
  --> ⊢ (Matrix.diagonal fun i => ↑(if ↑i < 1 then 1 else 0) * ↑(if ↑i < 1 then 1 else 0) + ↑(if ↑i < d then if ↑i = 0 then 0 else 1 else 0) * ↑(if ↑i < d then if ↑i = 0 then 0 else 1 else 0)) = Matrix.diagonal fun i => ↑(if ↑i < d then 1 else 0) * ↑(if ↑i < d then 1 else 0)
  congr 1; ext; norm_cast; /-> x✝ : Fin N  ⊢ (((if ↑x✝ < 1 then 1 else 0) * if ↑x✝ < 1 then 1 else 0) + (if ↑x✝ < d then if ↑x✝ = 0 then 0 else 1 else 0) * if ↑x✝ < d then if ↑x✝ = 0 then 0 else 1 else 0) = (if ↑x✝ < d then 1 else 0) * if ↑x✝ < d then 1 else 0 -/ grind

theorem add_tails {d} (h : 0 < d) : eye N 1 + tails N d = eye N d := by
  simp only [diag_eq, Matrix.diagonal_add]
  --> ⊢ (Matrix.diagonal fun i => ↑(if ↑i < 1 then 1 else 0) + ↑(if ↑i < d then if ↑i = 0 then 0 else 1 else 0)) = Matrix.diagonal fun i => ↑(if ↑i < d then 1 else 0)
  congr 1; ext; norm_cast; /-> x✝ : Fin N  ⊢ ((if ↑x✝ < 1 then 1 else 0) + if ↑x✝ < d then if ↑x✝ = 0 then 0 else 1 else 0) = if ↑x✝ < d then 1 else 0 -/ grind

def Slot.E (z w : Slot N) : Bool → CMat N
  | false => eye N z.d
  | true => w.Xᵀ

def Slot.P (z : Slot N) : Bool → Fin 3 → CMat N
  | false => ![eye N 1, z.X, tails N z.d]
  | true => ![0, z.D • 1, 0]

theorem Slot.Ok.pair (h : z.Ok w) (k : w.Ok z) (e f : Bool) : ∃ C : Fin 3 → CMat N, (∀ a, Op (C a) 1) ∧
    (w.Sᵀ * z.E w e)ᵀ * (z.Sᵀ * w.E z f) = ∑ a, (z.P e a)ᵀ * C a * w.P f a := by
  rw [Matrix.transpose_mul, mul_assoc, ← mul_assoc _ z.Sᵀ, w.S.transpose_transpose, k.inv, one_mul]
  --> ⊢ ∃ C, (∀ (a : Fin 3), Op (C a) 1) ∧ (z.E w e)ᵀ * w.E z f = ∑ a, (z.P e a)ᵀ * C a * w.P f a
  have l {x : ℝ} (h : 1 ≤ x) : |x⁻¹| ≤ 1 := by rw [abs_inv]; /-> ⊢ |x|⁻¹ ≤ 1 -/ exact inv_le_one_of_one_le₀ (h.trans (le_abs_self _))
  have p : z.D ≠ 0 := by linarith [h.D]
  have q : w.D ≠ 0 := by linarith [k.D]
  have r : eye N z.d * z.Xᵀ = z.Xᵀ := by simpa using congr($(h.pad)ᵀ)
  cases e <;> cases f <;> [refine ⟨![1, 0, 1], by simp [Fin.forall_fin_succ, Op], ?_⟩;
    refine ⟨_, fun _ => Op.one.smul (l k.D), ?_⟩; refine ⟨_, fun _ => Op.one.smul (l h.D), ?_⟩;
    refine ⟨_, fun _ => k.cross.smul (l h.D), ?_⟩] <;> simp [Fin.sum_univ_three, E, P, h.d, split_eye h.pos, p, q, r, h.d ▸ k.pad]

def Gen (z z' w w' : Slot N) (G : CMat N) (g : Mat 3) : Prop :=
  ∃ e f Y, G = z'.Sᵀ * z.E z' e * Y * (w'.Sᵀ * w.E w' f)ᵀ ∧ ∀ a b, ‖z.P e a * Y * (w.P f b)ᵀ‖ ≤ g a b

theorem Gen.pos : Gen z z' w w' G g → Pos g
  | ⟨_, _, _, _, h⟩, a, b => (norm_nonneg _).trans (h a b)

theorem Gen.hull (h : Gen z z' w w' G g) : Hull (Gen z z' w w') G g := .of h h.pos

theorem Hull.transpose (h : Hull (Gen z z' w w') G g) : Hull (Gen w w' z z') Gᵀ gᵀ := by
  refine ⟨fun _ _ => h.1 _ _, fun Q κ q => ?_⟩
  --> Q : CMat N;  κ : Mat 3;  q : Polar (Gen w w' z z') Q κ  ⊢ ‖(Gᵀ * Q).trace‖ ≤ (gᵀ * κ).trace
  rw [← Matrix.trace_transpose_mul, ← gᵀ.trace_transpose_mul]
  --> ⊢ ‖(Gᵀᵀ * Qᵀ).trace‖ ≤ (gᵀᵀ * κᵀ).trace
  refine h.2 _ _ ⟨fun _ _ => q.1 _ _, ?_⟩
  --> ⊢ ∀ (G : CMat N) (g : Mat 3), Gen z z' w w' G g → ‖(Qᵀ * G).trace‖ ≤ (κᵀ * g).trace
  rintro _ g ⟨e, f, Y, rfl, H⟩
  --> h : Hull (Gen z z' w w') G g✝;  e f : Bool;  Y : CMat N
  --> H : ∀ (a b : Fin 3), ‖z.P e a * Y * (w.P f b)ᵀ‖ ≤ g a b
  --> ⊢ ‖(Qᵀ * (z'.Sᵀ * z.E z' e * Y * (w'.Sᵀ * w.E w' f)ᵀ)).trace‖ ≤ (κᵀ * g).trace
  rw [← Matrix.trace_transpose_mul, ← κᵀ.trace_transpose_mul]
  --> ⊢ ‖(Qᵀᵀ * (z'.Sᵀ * z.E z' e * Y * (w'.Sᵀ * w.E w' f)ᵀ)ᵀ).trace‖ ≤ (κᵀᵀ * gᵀ).trace
  refine q.2 _ _ ⟨f, e, Yᵀ, by simp [mul_assoc], fun a b => ?_⟩
  --> a b : Fin 3  ⊢ ‖w.P f a * Yᵀ * (z.P e b)ᵀ‖ ≤ gᵀ a b
  rw [← Matrix.frobenius_norm_transpose]
  --> ⊢ ‖(w.P f a * Yᵀ * (z.P e b)ᵀ)ᵀ‖ ≤ gᵀ a b
  simpa [mul_assoc] using H b a

theorem Hull.mul (k : w.Ok w') (k' : w'.Ok w) (h : Hull (Gen z z' w w') G g) (h' : Hull (Gen w' w v v') G' g') :
    Hull (Gen z z' v v') (G * G') (g * g') := by
  refine h.right h'.1 fun G g s => h'.left s.pos fun G' g' ⟨e', f', Y', E', H'⟩ => ?_
  --> h : Hull (Gen z z' w w') G✝ g✝;  h' : Hull (Gen w' w v v') G'✝ g'✝;  s : Gen z z' w w' G g
  --> x✝ : Gen w' w v v' G' g';  e' f' : Bool;  Y' : CMat N
  --> E' : G' = w.Sᵀ * w'.E w e' * Y' * (v'.Sᵀ * v.E v' f')ᵀ
  --> H' : ∀ (a b : Fin 3), ‖w'.P e' a * Y' * (v.P f' b)ᵀ‖ ≤ g' a b
  have p := s.pos
  --> p : Pos g
  obtain ⟨e, f, Y, rfl, H⟩ := s
  --> h : Hull (Gen z z' w w') G g✝;  e f : Bool;  Y : CMat N
  --> H : ∀ (a b : Fin 3), ‖z.P e a * Y * (w.P f b)ᵀ‖ ≤ g a b
  --> ⊢ Hull (Gen z z' v v') (z'.Sᵀ * z.E z' e * Y * (w'.Sᵀ * w.E w' f)ᵀ * G') (g * g')
  obtain ⟨C, c, E⟩ := k.pair k' f e'
  --> C : Fin 3 → CMat N;  c : ∀ (a : Fin 3), Op (C a) 1
  --> E : (w'.Sᵀ * w.E w' f)ᵀ * (w.Sᵀ * w'.E w e') = ∑ a, (w.P f a)ᵀ * C a * w'.P e' a
  refine Gen.hull ⟨e, f', Y * (∑ a, (w.P f a)ᵀ * C a * w'.P e' a) * Y', by rw [← E, E']; simp only [mul_assoc], fun a b => ?_⟩
  --> a b : Fin 3
  --> ⊢ ‖z.P e a * ((Y * ∑ a, (w.P f a)ᵀ * C a * w'.P e' a) * Y') * (v.P f' b)ᵀ‖ ≤ (g * g') a b
  simp only [mul_sum, sum_mul]
  --> ⊢ ‖∑ i, z.P e a * (Y * ((w.P f i)ᵀ * C i * w'.P e' i) * Y') * (v.P f' b)ᵀ‖ ≤ (g * g') a b
  refine norm_sum_le_of_le univ (n := fun i => g a i * g' i b) fun i _ => ?_
  --> i : Fin 3;  x✝ : i ∈ univ
  --> ⊢ ‖z.P e a * (Y * ((w.P f i)ᵀ * C i * w'.P e' i) * Y') * (v.P f' b)ᵀ‖ ≤ g a i * g' i b
  simpa only [mul_assoc] using norm_mul_le_of_le (((c i).right _).trans (H a i)) (H' i b)

theorem Hull.trace (j : z.Ok z') (j' : z'.Ok z) (k : w.Ok w') (k' : w'.Ok w) (h : Hull (Gen z z' w w') G g)
    (h' : Hull (Gen w' w z' z) G' g') : ‖(G * G').trace‖ ≤ (g * g').trace := by
  refine h.2 _ _ ⟨h'.1, fun G g s => h'.2 _ _ ⟨s.pos, ?_⟩⟩
  --> h : Hull (Gen z z' w w') G✝ g✝;  s : Gen z z' w w' G g
  --> ⊢ ∀ (G_1 : CMat N) (g_1 : Mat 3), Gen w' w z' z G_1 g_1 → ‖(G * G_1).trace‖ ≤ (g * g_1).trace
  obtain ⟨e, f, Y, rfl, H⟩ := s
  --> h : Hull (Gen z z' w w') G g✝;  e f : Bool;  Y : CMat N
  --> H : ∀ (a b : Fin 3), ‖z.P e a * Y * (w.P f b)ᵀ‖ ≤ g a b
  --> ⊢ ∀ (G : CMat N) (g_1 : Mat 3), Gen w' w z' z G g_1 → ‖(z'.Sᵀ * z.E z' e * Y * (w'.Sᵀ * w.E w' f)ᵀ * G).trace‖ ≤ (g * g_1).trace
  rintro _ g' ⟨e', f', Y', rfl, H'⟩
  --> h' : Hull (Gen w' w z' z) G' g'✝;  e' f' : Bool;  Y' : CMat N
  --> H' : ∀ (a b : Fin 3), ‖w'.P e' a * Y' * (z'.P f' b)ᵀ‖ ≤ g' a b
  --> ⊢ ‖(… * (w.Sᵀ * w'.E w e' * Y' * (z.Sᵀ * z'.E z f')ᵀ)).trace‖ ≤ (g * g').trace
  obtain ⟨C, c, E⟩ := k.pair k' f e'
  --> C : Fin 3 → CMat N;  c : ∀ (a : Fin 3), Op (C a) 1
  --> E : (w'.Sᵀ * w.E w' f)ᵀ * (w.Sᵀ * w'.E w e') = ∑ a, (w.P f a)ᵀ * C a * w'.P e' a
  obtain ⟨D, d, F⟩ := j'.pair j f' e
  --> D : Fin 3 → CMat N;  d : ∀ (a : Fin 3), Op (D a) 1
  --> F : (z.Sᵀ * z'.E z f')ᵀ * (z'.Sᵀ * z.E z' e) = ∑ a, (z'.P f' a)ᵀ * D a * z.P e a
  have t (A B C D : CMat N) : (A * Y * B * (C * Y' * D)).trace = (D * A * (Y * (B * C) * Y')).trace := by
    rw [← mul_assoc, Matrix.trace_mul_comm]; /-> ⊢ (D * (A * Y * B * (C * Y'))).trace = (D * A * (Y * (B * C) * Y')).trace -/ simp only [mul_assoc]
  rw [t, E, F, sum_mul]
  --> ⊢ ‖(∑ i, (z'.P f' i)ᵀ * D i * z.P e i * ((Y * ∑ a, (w.P f a)ᵀ * C a * w'.P e' a) * Y')).trace‖ ≤ (g * g').trace
  simp only [mul_sum, sum_mul, Matrix.trace_sum]
  --> ⊢ ‖∑ x, ∑ i, ((z'.P f' x)ᵀ * D x * z.P e x * (Y * ((w.P f i)ᵀ * C i * w'.P e' i) * Y')).trace‖ ≤ (g * g').trace
  refine norm_sum_le_of_le _ fun a _ => norm_sum_le_of_le _ fun b _ => le_trans ?_ (mul_le_mul_of_nonneg'
    (((c b).right _).trans (H a b)) (((d a).right _).trans (H' b a)) (norm_nonneg _) ((norm_nonneg _).trans (H a b)))
  --> a : Fin 3;  x✝¹ : a ∈ univ;  b : Fin 3;  x✝ : b ∈ univ
  --> ⊢ ‖((z'.P f' a)ᵀ * D a * z.P e a * (Y * ((w.P f b)ᵀ * C b * w'.P e' b) * Y')).trace‖ ≤ ‖z.P e a * Y * (w.P f b)ᵀ * C b‖ * ‖w'.P e' b * Y' * (z'.P f' a)ᵀ * D a‖
  grw [← trace_le, mul_assoc (_ * D a), Matrix.trace_mul_comm]
  --> ⊢ ‖(z.P e a * … * ((z'.P f' a)ᵀ * D a)).trace‖ ≤ ‖(z.P e a * Y * (w.P f b)ᵀ * C b * (w'.P e' b * Y' * (z'.P f' a)ᵀ * D a)).trace‖
  simp only [mul_assoc, le_rfl]

/-- `T` takes the slot `z` to the slot `w`: the head to the head, and the far channel to an old end, up to `R`. -/
def Wall (z z' w w' : Slot N) (T : CMat N) (t : Mat 3) : Prop := ∃ (l : ℝ) (J R : CMat N), Op J 1 ∧ eye N w.d * R = R ∧
  w.S * Tᵀ * z'.Sᵀ = l • eye N 1 + R + w'.Xᵀ * J * z.X ∧
  ∀ a b, (if a = b then ![|l|, w.D, 0] a else 0) + w.φ * ‖R‖ * z'.φ ≤ t a b

theorem Op.eye {d} : Op (eye N d) 1 := .diag (by simp)

theorem Op.tails {d} : Op (tails N d) 1 := .diag fun _ => by split_ifs <;> simp

theorem diag_head {d} (h : 0 < d) (f) : diag N d f * eye N 1 = f 0 • eye N 1 ∧ eye N 1 * diag N d f = f 0 • eye N 1 := by
  simp only [diag_eq, Matrix.diagonal_mul_diagonal, ← Matrix.diagonal_smul]
  --> ⊢ (Matrix.diagonal fun i => ↑(if ↑i < d then f ↑i else 0) * ↑(if ↑i < 1 then 1 else 0)) = Matrix.diagonal (f 0 • fun i => ↑(if ↑i < 1 then 1 else 0)) ∧ (Matrix.diagonal fun i => ↑(if ↑i < 1 then 1 else 0) * ↑(if ↑i < d then f ↑i else 0)) = Matrix.diagonal (f 0 • fun i => ↑(if ↑i < 1 then 1 else 0))
  constructor <;> congr 1 <;> ext i <;> by_cases i.1 = 0 <;> simp [*]

theorem Slot.Ok.le (h : z.Ok w) (a) : Op (z.P false a) z.φ := by
  have l {A : CMat N} (k : Op A 1) : Op A z.φ := fun Y => by grw [k Y, ← h.φ]
  fin_cases a; /-> ⊢ Op (z.P false ((fun i => i) ⟨0, ⋯⟩)) z.φ -/ exacts [l .eye, h.X, l .tails]

theorem Slot.Ok.both (h : z.Ok z') (k : w.Ok w') (a b Y) : ‖z.P false a * Y * (w.P false b)ᵀ‖ ≤ z.φ * w.φ * ‖Y‖ := by
  have := h.φ
  --> this : 1 ≤ z.φ
  grw [mul_assoc, h.le a _, ← Matrix.frobenius_norm_transpose, Matrix.transpose_mul, Matrix.transpose_transpose, k.le b _,
    Matrix.frobenius_norm_transpose, mul_assoc]

theorem Hull.step {T t} (W : Wall z z' w w' T t) (j : z.Ok z') (j' : z'.Ok z) (k : w.Ok w')
    (h : Hull (Gen z z' v v') G g) : Hull (Gen w w' v v') (Tᵀ * G) (tᵀ * g) := by
  obtain ⟨l, J, R, c, eR, E, H⟩ := W
  --> l : ℝ;  J R : CMat N;  c : Op J 1;  eR : eye N w.d * R = R
  --> E : w.S * Tᵀ * z'.Sᵀ = l • eye N 1 + R + w'.Xᵀ * J * z.X
  --> H : ∀ (a b : Fin (Nat.succ 0).succ.succ), (if a = b then ![|l|, w.D, 0] a else 0) + w.φ * ‖R‖ * z'.φ ≤ t a b
  have := k.D; have := k.φ; have := j'.φ; have := j.D
  --> this✝² : 1 ≤ w.D;  this✝¹ : 1 ≤ w.φ;  this✝ : 1 ≤ z'.φ;  this : 1 ≤ z.D
  refine h.left (fun a b => le_trans (add_nonneg ?_ (by positivity)) (H b a)) fun G g s => ?_
  --> a b : Fin 3  ⊢ 0 ≤ if b = a then ![|l|, w.D, 0] b else 0
  · split_ifs <;> fin_cases b <;> simp; /-> h✝ : (fun i => i) ⟨1, ⋯⟩ = a  ⊢ 0 ≤ w.D -/ linarith
  --> h : Hull (Gen z z' v v') G✝ g✝;  s : Gen z z' v v' G g
  have p := s.pos
  --> p : Pos g
  obtain ⟨e, f, Y, rfl, s⟩ := s
  --> h : Hull (Gen z z' v v') G g✝;  e f : Bool;  Y : CMat N
  --> s : ∀ (a b : Fin 3), ‖z.P e a * Y * (v.P f b)ᵀ‖ ≤ g a b
  --> ⊢ Hull (Gen w w' v v') (Tᵀ * (z'.Sᵀ * z.E z' e * Y * (v'.Sᵀ * v.E v' f)ᵀ)) (tᵀ * g)
  have key (Y : CMat N) : ‖eye N 1 * (z.E z' e * Y)‖ ≤ ‖z.P e 0 * Y‖ ∧ ‖z.X * (z.E z' e * Y)‖ ≤ ‖z.P e 1 * Y‖ ∧
      ‖z.E z' e * Y‖ ≤ z'.φ * ∑ a, ‖z.P e a * Y‖ := by
    cases e <;> simp [Slot.E, Slot.P, Fin.sum_univ_three, ← mul_assoc]
    --> s : ∀ (a b : Fin 3), ‖z.P false a * Y✝ * (v.P f b)ᵀ‖ ≤ g a b
    --> ⊢ ‖eye N 1 * eye N z.d * Y‖ ≤ ‖eye N 1 * Y‖ ∧ ‖z.X * eye N z.d * Y‖ ≤ ‖z.X * Y‖ ∧ ‖eye N z.d * Y‖ ≤ z'.φ * (‖eye N 1 * Y‖ + ‖z.X * Y‖ + ‖tails N z.d * Y‖)
    · refine ⟨by simp [diag_head j.pos], by rw [j.pad], ?_⟩
      --> ⊢ ‖eye N z.d * Y‖ ≤ z'.φ * (‖eye N 1 * Y‖ + ‖z.X * Y‖ + ‖tails N z.d * Y‖)
      grw [← j'.φ, ← add_tails j.pos, add_mul, norm_add_le]; /-> ⊢ ‖eye N 1 * Y‖ + ‖tails N z.d * Y‖ ≤ 1 * (‖eye N 1 * Y‖ + ‖z.X * Y‖ + ‖tails N z.d * Y‖) -/ simp
    --> s : ∀ (a b : Fin 3), ‖z.P true a * Y✝ * (v.P f b)ᵀ‖ ≤ g a b
    --> ⊢ eye N 1 * z'.Xᵀ * Y = 0 ∧ ‖z.X * z'.Xᵀ * Y‖ ≤ ‖z.D • Y‖ ∧ ‖z'.Xᵀ * Y‖ ≤ z'.φ * ‖z.D • Y‖
    · refine ⟨by simp [show eye N 1 * z'.Xᵀ = 0 by simpa using congr($(j'.head)ᵀ)], ?_, ?_⟩
      --> ⊢ ‖z.X * z'.Xᵀ * Y‖ ≤ ‖z.D • Y‖
      · simpa [show z.D ≠ 0 by positivity] using j.cross (z.D • Y)
      --> ⊢ ‖z'.Xᵀ * Y‖ ≤ z'.φ * ‖z.D • Y‖
      · grw [j'.X.transpose (by positivity) _, norm_smul_of_nonneg (by positivity), ← j.D, one_mul]
  let o : Mat 3 := .of fun a b => if a = 1 then w.D * g 1 b else 0
  convert (Gen.hull (z := w) (z' := w') (w := v) (w' := v') (g := tᵀ * g - o) ⟨false, f, (l • eye N 1 + R) * z.E z' e * Y, rfl, ?_⟩).add
    (Gen.hull (g := o) ⟨true, f, J * z.X * z.E z' e * Y, rfl, ?_⟩) using 1
  --> ⊢ Tᵀ * … = w'.Sᵀ * w.E w' false * ((l • eye N 1 + R) * z.E z' e * Y) * (v'.Sᵀ * v.E v' f)ᵀ + w'.Sᵀ * w.E w' true * (J * z.X * z.E z' e * Y) * (v'.Sᵀ * v.E v' f)ᵀ
  · convert congr(w'.Sᵀ * $E * z.E z' e * Y * (v'.Sᵀ * v.E v' f)ᵀ) using 1
    --> ⊢ … = w'.Sᵀ * (w.S * Tᵀ * z'.Sᵀ) * z.E z' e * Y * (v'.Sᵀ * v.E v' f)ᵀ
    · simp only [← mul_assoc, mul_eq_one_comm.1 k.inv, one_mul]
    --> ⊢ … = w'.Sᵀ * (l • eye N 1 + R + w'.Xᵀ * J * z.X) * z.E z' e * Y * (v'.Sᵀ * v.E v' f)ᵀ
    · simp [show w.E w' false = eye N w.d from rfl, show w.E w' true = w'.Xᵀ from rfl, mul_add, add_mul, ← mul_assoc,
        show w'.Sᵀ * eye N w.d * R = w'.Sᵀ * R by rw [mul_assoc, eR],
        show w'.Sᵀ * eye N w.d * eye N 1 = w'.Sᵀ * eye N 1 by simp [mul_assoc, diag_head k.pos]]
  --> ⊢ tᵀ * g = tᵀ * g - o + o
  · simp
  --> ⊢ ∀ (a b : Fin 3), ‖w.P false a * ((l • eye N 1 + R) * z.E z' e * Y) * (v.P f b)ᵀ‖ ≤ (tᵀ * g - o) a b
  all_goals intro a b; simp only [mul_assoc] at s ⊢; obtain ⟨k0, k1, k2⟩ := key (Y * (v.P f b)ᵀ); grw [s] at k0 k1 k2
  --> a b : Fin 3;  s : ∀ (a b : Fin 3), ‖z.P e a * (Y * (v.P f b)ᵀ)‖ ≤ g a b
  --> k0 : ‖eye N 1 * (z.E z' e * (Y * (v.P f b)ᵀ))‖ ≤ g 0 b
  --> k1 : ‖z.X * (z.E z' e * (Y * (v.P f b)ᵀ))‖ ≤ g 1 b
  --> k2 : ‖z.E z' e * (Y * (v.P f b)ᵀ)‖ ≤ z'.φ * ∑ a, g a b
  --> ⊢ ‖w.P false a * ((l • eye N 1 + R) * (z.E z' e * (Y * (v.P f b)ᵀ)))‖ ≤ (tᵀ * g - o) a b
  all_goals generalize z.E z' e * (Y * _) = Z at k0 k1 k2
  --> Z : Matrix (Fin N) (Fin N) ℂ;  k0 : ‖eye N 1 * Z‖ ≤ g 0 b;  k1 : ‖z.X * Z‖ ≤ g 1 b
  --> k2 : ‖Z‖ ≤ z'.φ * ∑ a, g a b  ⊢ ‖w.P false a * ((l • eye N 1 + R) * Z)‖ ≤ (tᵀ * g - o) a b
  · have q := k.le a
    --> q : Op (w.P false a) w.φ
    have r := sum_le_sum (s := univ) fun i _ => mul_le_mul_of_nonneg_right (H i a) (p i b)
    --> r : ∑ i, ((if i = a then ![|l|, w.D, 0] i else 0) + w.φ * ‖R‖ * z'.φ) * g i b ≤ ∑ i, t i a * g i b
    grw [add_mul, mul_add, norm_add_le, q (R * Z), norm_mul_le R, k2]
    --> ⊢ ‖w.P false a * (l • eye N 1 * Z)‖ + w.φ * (‖R‖ * (z'.φ * ∑ a, g a b)) ≤ (tᵀ * g - o) a b
    refine le_sub_iff_add_le.2 (le_trans ?_ r)
    --> ⊢ … + o a b ≤ ∑ i, ((if i = a then ![|l|, w.D, 0] i else 0) + w.φ * ‖R‖ * z'.φ) * g i b
    simp only [add_mul, sum_add_distrib, ← mul_sum, mul_assoc w.φ, mul_assoc ‖R‖, ← mul_assoc _ _ Z]
    --> ⊢ ‖w.P false a * l • eye N 1 * Z‖ + w.φ * (‖R‖ * (z'.φ * ∑ a, g a b)) + o a b ≤ ∑ x, (if x = a then ![|l|, w.D, 0] x else 0) * g x b + w.φ * (‖R‖ * (z'.φ * ∑ i, g i b))
    fin_cases a <;> simp [o, Slot.P, k.head, diag_head k.pos, diag_head one_pos, norm_smul, add_comm]
    --> q : Op (w.P false ((fun i => i) ⟨0, ⋯⟩)) w.φ
    --> r : ∑ i, ((if i = (fun i => i) ⟨0, ⋯⟩ then ![|l|, w.D, 0] i else 0) + w.φ * ‖R‖ * z'.φ) * g i b ≤ ∑ i, t i ((fun i => i) ⟨0, ⋯⟩) * g i b
    --> ⊢ |l| * ‖eye N 1 * Z‖ ≤ |l| * g 0 b
    gcongr
  --> Z : Matrix (Fin N) (Fin N) ℂ;  k0 : ‖eye N 1 * Z‖ ≤ g 0 b;  k1 : ‖z.X * Z‖ ≤ g 1 b
  --> k2 : ‖Z‖ ≤ z'.φ * ∑ a, g a b  ⊢ ‖w.P true a * (J * (z.X * Z))‖ ≤ o a b
  · fin_cases a <;> simp [o, Slot.P]
    --> ⊢ ‖w.D • (J * (z.X * Z))‖ ≤ w.D * g 1 b
    grw [norm_smul_of_nonneg (by positivity), c _, k1, one_mul]

end
end Band
end

section -- Band.Fix
/-! Fixed-point matrix arithmetic. -/

namespace Band
open Coll Finset Numerics
open scoped Matrix Matrix.Norms.Frobenius
noncomputable section
set_option maxHeartbeats 400000

variable {r c n z w : ℕ} {A B Q : ℕ → ℕ → ℕ} {G H : CMat iN} {δ ε e : ℝ}

theorem check {p : Prop} {_ : Decidable p} : (if p then 0 else 1) = 0 ↔ p := by simp

def val (q : ℕ) : ℝ := q - mO

def fix (r c : ℕ) (Q : ℕ → ℕ → ℕ) : CMat iN := mat iN r c fun i j => val (Q i j)

abbrev Fits (r c : ℕ) (Q : ℕ → ℕ → ℕ) : Prop := ∀ i < r, ∀ j < c, 0 < Q i j ∧ Q i j < 2 * mO

def pack (n : ℕ) (a : ℕ → ℕ) (r : ℕ) : ℕ := if r = 0 then ∑ t ∈ range n, a t else
  mPair (if 2 * (r - 1) < n then a (2 * (r - 1)) else 0) (if 2 * (r - 1) + 1 < n then a (2 * (r - 1) + 1) else 0)

def plus (n : ℕ) (a b : ℕ → ℕ) : ℕ := ∑ r ∈ range ((n + 1) / 2), mMul (pack n a (r + 1)) (pack n b (r + 1)) + n * mO * mO

def minus (n : ℕ) (a b : ℕ → ℕ) : ℕ := mO * (pack n a 0 + pack n b 0)

def exact (n : ℕ) (a b : ℕ → ℕ) : ℝ := plus n a b - minus n a b

def dot (n : ℕ) (A B : ℕ → ℕ → ℕ) (i j : ℕ) : ℕ := mDiv mO (plus n (A i) (B j)) (minus n (A i) (B j))

def Row (n : ℕ) (a F : ℕ → ℕ) (x : ℕ) : Prop := ∀ r < (n + 3) / 2, F (x + r) = pack n a r

theorem row {m N i : ℕ} (n : ℕ → ℕ) (A : ℕ → ℕ → ℕ → ℕ) (d) (a : i < m) (b : n d ≤ N) : letI w := (N + 3) / 2;
    Row (n d) (A d i) (fun x => pack (n (x / w / m)) (A (x / w / m) (x / w % m)) (x % w)) (mRow m N d i) := fun r l => by
  --> ⊢ (fun x => pack (n (x / ((N + 3) / 2) / m)) (A (x / ((N + 3) / 2) / m) (x / ((N + 3) / 2) % m)) (x % ((N + 3) / 2))) (mRow m N d i + r) = pack (n d) (A d i) r
  have l : r < (N + 3) / 2 := by omega
  simp only [mRow, Nat.mul_add_div l.pos, Nat.mul_add_div a.pos, Nat.mul_add_mod, Nat.div_eq_of_lt, Nat.mod_eq_of_lt, a, l, add_zero]

theorem Row.both {α : Type} {a b F G x o} (p : Row n a F x) (q : Row n b G o) (f : ℕ → ℕ → α) :
    f (∑ r ∈ range ((n + 1) / 2), mMul (F (x + (r + 1))) (G (o + (r + 1))) + n * mO * mO) (mO * (F x + G o)) = f (plus n a b) (minus n a b) :=
  congrArg₂ f (congrArg (· + _) (sum_congr rfl fun r l => by rw [mem_range] at l; /-> l : r < (n + 1) / 2  ⊢ mMul (F (x + (r + 1))) (G (o + (r + 1))) = mMul (pack n a (r + 1)) (pack n b (r + 1)) -/ rw [p _ (by omega), q _ (by omega)]))
    congr(mO * ($(p 0 (by omega)) + $(q 0 (by omega))))

def diff (x y : ℕ) : ℝ := x - y

def shear (z n k : ℕ) : CMat iN := 1 + mat iN n n fun i j => ∑ t ∈ range k, mU z i t * mV z t j

def turn (z n k : ℕ) (A : ℕ → ℕ → ℝ) (j i : ℕ) : ℝ := A i j + ∑ t ∈ range k, mU z j t * ∑ j ∈ range n, mV z t j * A i j

def slot (z : ℕ) : Slot iN := ⟨mDim z, shear z (mDim z) 2, (mPhi z / mO) • fix (mRows z) (mDim z) (mX z), mPhi z, mGain z⟩

def side (a : ℕ) (Q A : ℕ → ℕ → ℕ) (i j : ℕ) : ℕ :=
  if a = 1 then Q i j else if a = 2 ∧ i = 0 then mO else A j i

theorem turn_eq (hr : r ≤ iN) (hc : c ≤ iN) {k l A} :
    mat iN r c (turn z r k (turn w c l A)) = shear z r k * mat iN r c A * (shear w c l)ᵀ := by
  have H {z n k m A} (h : n ≤ iN) : mat iN n m (turn z n k A) = shear z n k * (mat iN m n A)ᵀ := by
    rw [shear, add_mul, one_mul, mat_transpose, mat_mul h, ← map_add]
    --> ⊢ (mat iN n m) (turn z n k A) = (mat iN n m) ((fun i j => A j i) + fun i j => ∑ t ∈ range n, (∑ t_1 ∈ range k, mU z i t_1 * mV z t_1 t) * A j t)
    exact mat_congr (by simp [turn, mul_sum, sum_mul, mul_assoc, sum_comm (s := range k)])
  simp [H, hr, hc, mul_assoc]

theorem div_le {d p q : ℕ} (h : 0 < mDiv d p q) : |p - q - d * val (mDiv d p q)| ≤ d / 2 := by
  obtain ⟨a, b⟩ := Nat.div_pos_iff.1 h
  --> a : 0 < 2 * d;  b : 2 * d ≤ 2 * (p + d * mO - q) + d
  have e := Nat.div_add_mod (2 * (p + d * mO - q) + d) (2 * d)
  --> e : 2 * d * ((2 * (p + d * mO - q) + d) / (2 * d)) + (2 * (p + d * mO - q) + d) % (2 * d) = 2 * (p + d * mO - q) + d
  have l := Nat.mod_lt (2 * (p + d * mO - q) + d) a
  --> l : (2 * (p + d * mO - q) + d) % (2 * d) < 2 * d
  rw [← mDiv] at e
  --> e : 2 * d * mDiv d p q + (2 * (p + d * mO - q) + d) % (2 * d) = 2 * (p + d * mO - q) + d
  generalize (_ : ℕ) % (2 * d) = x at e l
  --> x : ℕ;  e : 2 * d * mDiv d p q + x = 2 * (p + d * mO - q) + d;  l : x < 2 * d
  rify [show q ≤ p + d * mO by omega] at e l
  --> e : 2 * ↑d * ↑(mDiv d p q) + ↑x = 2 * (↑p + ↑d * ↑mO - ↑q) + ↑d;  l : ↑x < 2 * ↑d
  rw [abs_le, val]
  --> ⊢ -(↑d / 2) ≤ ↑p - ↑q - ↑d * (↑(mDiv d p q) - ↑mO) ∧ ↑p - ↑q - ↑d * (↑(mDiv d p q) - ↑mO) ≤ ↑d / 2
  constructor <;> linarith

structure Fx (r c : ℕ) (Q : ℕ → ℕ → ℕ) (G : CMat iN) (δ e : ℝ) : Prop where
  fits : Fits r c Q
  pos : 0 ≤ δ
  le : ‖G - δ • fix r c Q‖ ≤ δ * (e * iN)

structure Small (z : ℕ) : Prop where
  pos : 0 < mDim z
  dim : mDim z ≤ iN
  rows : mRows z ≤ iN
  φ : 1 ≤ mPhi z
  fits : Fits (mRows z) (mDim z) (mX z)

structure Base : Prop where
  pos : 0 < mO
  size : iN ≤ mO
  angles : 0 < mAngles
  word : mO ≤ 2147483648

theorem Fx.round {A : ℕ → ℕ → ℝ} (f : Fits r c Q) (p : 0 < δ) (h : ‖mat iN r c fun i j => δ * A i j - val (Q i j)‖ ≤ 0.5 * iN) :
    Fx r c Q (mat iN r c A) (1 / δ) 0.5 := by
  refine ⟨f, by positivity, ?_⟩
  --> ⊢ ‖(mat iN r c) A - (1 / δ) • fix r c Q‖ ≤ 1 / δ * (0.5 * ↑iN)
  grw [← h, ← norm_smul_of_nonneg (by positivity), fix]
  --> ⊢ ‖(mat iN r c) A - (1 / δ) • (mat iN r c) fun i j => val (Q i j)‖ ≤ ‖(1 / δ) • (mat iN r c) fun i j => δ * A i j - val (Q i j)‖
  simp only [← map_smul, ← map_sub]
  --> ⊢ ‖(mat iN r c) (A - (1 / δ) • fun i j => val (Q i j))‖ ≤ ‖(mat iN r c) ((1 / δ) • fun i j => δ * A i j - val (Q i j))‖
  exact (congrArg _ (mat_congr (by simp [mul_sub, p.ne']))).le

theorem norm_fix (hr : r ≤ iN) (hc : c ≤ iN) (h : ∑ i ∈ range r, ∑ j ∈ range c, (Q i j - mO + (mO - Q i j)) ^ 2 ≤ mO ^ 2) :
    ‖fix r c Q‖ ≤ mO := by
  have e (q) : val q ^ 2 = (q - mO + (mO - q) : ℕ) ^ 2 := by obtain l | l := le_total q mO <;> simp [val, l, sub_sq_comm]
  simp only [fix, norm_mat hr hc, Real.sqrt_le_left mO.cast_nonneg, e]
  --> ⊢ ∑ x ∈ range r, ∑ x_1 ∈ range c, ↑(Q x x_1 - mO + (mO - Q x x_1)) ^ 2 ≤ ↑mO ^ 2
  exact mod_cast h

namespace Base
variable (h : Base)
include h

theorem exact {a b : ℕ → ℕ} (ha : ∀ i < n, 0 < a i ∧ a i < 2 * mO) (hb : ∀ i < n, 0 < b i ∧ b i < 2 * mO) :
    exact n a b = ∑ i ∈ range n, val (a i) * val (b i) := by
  have e {x y u v} (p : x < 2 * mO) (q : u < 2 * mO) : mMul (mPair x y) (mPair u v) = x * u + y * v := by
    have := h.word
    --> this : mO ≤ 2147483648
    unfold mMul mPair; /-> ⊢ (x + 4294967296 * y) % 4294967296 * ((u + 4294967296 * v) % 4294967296) + (x + 4294967296 * y) / 4294967296 * ((u + 4294967296 * v) / 4294967296) = x * u + y * v -/ congr 2 <;> omega
  have two (f : ℕ → ℕ) (m) : ∑ r ∈ range m, (f (2 * r) + f (2 * r + 1)) = ∑ r ∈ range (2 * m), f r := by
    induction m <;> simp [mul_add, sum_range_succ, add_assoc, *]
  have : plus n a b = ∑ i ∈ range n, a i * b i + n * mO * mO := by
    rw [plus, show range n = (range (2 * ((n + 1) / 2))).filter (· < n) by grind, sum_filter, ← two]
    --> ⊢ ∑ r ∈ range ((n + 1) / 2), mMul (pack n a (r + 1)) (pack n b (r + 1)) + n * mO * mO = ∑ r ∈ range ((n + 1) / 2), ((if 2 * r < n then a (2 * r) * b (2 * r) else 0) + if 2 * r + 1 < n then a (2 * r + 1) * b (2 * r + 1) else 0) + n * mO * mO
    congr! 2
    --> a✝ : x✝ ∈ range ((n + 1) / 2)
    --> ⊢ mMul (pack n a (x✝ + 1)) (pack n b (x✝ + 1)) = (if 2 * x✝ < n then a (2 * x✝) * b (2 * x✝) else 0) + if 2 * x✝ + 1 < n then a (2 * x✝ + 1) * b (2 * x✝ + 1) else 0
    exact (e (by grind) (by grind)).trans (by simp +contextual)
  simp [Band.exact, this, minus, pack, val, sub_mul, mul_sub, ← mul_sum, ← sum_mul]
  --> ⊢ ∑ x ∈ range n, ↑(a x) * ↑(b x) + ↑n * ↑mO * ↑mO - ↑mO * (∑ x ∈ range n, ↑(a x) + ∑ x ∈ range n, ↑(b x)) = ∑ x ∈ range n, ↑(a x) * ↑(b x) - ↑mO * ∑ i ∈ range n, ↑(b i) - ((∑ i ∈ range n, ↑(a i)) * ↑mO - ↑n * (↑mO * ↑mO))
  ring

theorem dot (hn : n ≤ iN) (a : Fits r n A) (b : Fits c n B) (f : Fits r c Q) (E : ∀ i < r, ∀ j < c, Q i j = dot n A B i j) :
    ‖fix r n A * (fix c n B)ᵀ - (mO : ℝ) • fix r c Q‖ ≤ mO / 2 * iN := by
  simp only [fix, mat_transpose, mat_mul hn, ← map_smul, ← map_sub]
  --> ⊢ ‖(mat iN r c) ((fun i j => ∑ t ∈ range n, val (A i t) * val (B j t)) - ↑mO • fun i j => val (Q i j))‖ ≤ ↑mO / 2 * ↑iN
  refine norm_mat_le (by positivity) fun i hi j hj => ?_
  --> i : ℕ;  hi : i < r;  j : ℕ;  hj : j < c
  --> ⊢ |((fun i j => ∑ t ∈ range n, val (A i t) * val (B j t)) - ↑mO • fun i j => val (Q i j)) i j| ≤ ↑mO / 2
  simp only [Pi.sub_apply, Pi.smul_apply, ← h.exact (a i hi) (b j hj), E i hi j hj]
  --> ⊢ |Band.exact n (A i) (B j) - ↑mO • val (Band.dot n A B i j)| ≤ ↑mO / 2
  exact div_le (E i hi j hj ▸ f i hi j hj).1

theorem side (s : Small z) (o : Op (slot z).X (mPhi z)) (x : Fx r (mDim z) A G δ e) (a : Fin 3)
    (f : Fits (mLen z a) r (side a Q A)) (E : ∀ i < iN, ∀ j < r, Q i j = Band.dot (mDim z) (mX z) A i j) :
    Fx (mLen z a) r (side a Q A) ((slot z).P false a * Gᵀ) ((if a.1 = 1 then mPhi z else 1) * δ) (e + 0.5) := by
  have := s.φ; have := x.pos; have := h.pos
  --> this✝¹ : 1 ≤ mPhi z;  this✝ : 0 ≤ δ;  this : 0 < mO
  have key {P Z : CMat iN} {φ} (p : 0 ≤ φ) (o : Op P φ) (l : ‖P * (fix r (mDim z) A)ᵀ - φ • Z‖ ≤ φ / 2 * iN) :
      ‖P * Gᵀ - (φ * δ) • Z‖ ≤ φ * δ * ((e + 0.5) * iN) := by
    grw [show P * Gᵀ - (φ * δ) • Z = P * (G - δ • fix r (mDim z) A)ᵀ + δ • (P * (fix r (mDim z) A)ᵀ - φ • Z) by
      simp [mul_sub]; module, norm_add_le, o _, Matrix.frobenius_norm_transpose, x.le, norm_smul_of_nonneg x.pos, l]
    --> ⊢ φ * (δ * (e * ↑iN)) + δ * (φ / 2 * ↑iN) ≤ φ * δ * ((e + 0.5) * ↑iN)
    linarith
  refine ⟨f, by positivity, key (by positivity) ?_ ?_⟩ <;> fin_cases a
  --> f : Fits (mLen z ↑((fun i => i) ⟨0, ⋯⟩)) r (Band.side (↑((fun i => i) ⟨0, ⋯⟩)) Q A)
  --> ⊢ Op ((slot z).P false ((fun i => i) ⟨0, ⋯⟩)) (if ↑((fun i => i) ⟨0, ⋯⟩) = 1 then mPhi z else 1)
  exact .eye; exact o; /-> f : Fits (mLen z ↑((fun i => i) ⟨2, ⋯⟩)) r (Band.side (↑((fun i => i) ⟨2, ⋯⟩)) Q A)  ⊢ Op ((slot z).P false ((fun i => i) ⟨2, ⋯⟩)) (if ↑((fun i => i) ⟨2, ⋯⟩) = 1 then mPhi z else 1) -/ exact .tails
  pick_goal 2
  --> f : Fits (mLen z ↑((fun i => i) ⟨1, ⋯⟩)) r (Band.side (↑((fun i => i) ⟨1, ⋯⟩)) Q A)
  --> ⊢ ‖(slot z).P false ((fun i => i) ⟨1, ⋯⟩) * (fix r (mDim z) A)ᵀ - (if ↑((fun i => i) ⟨1, ⋯⟩) = 1 then mPhi z else 1) • fix (mLen z ↑((fun i => i) ⟨1, ⋯⟩)) r (Band.side (↑((fun i => i) ⟨1, ⋯⟩)) Q A)‖ ≤ (if ↑((fun i => i) ⟨1, ⋯⟩) = 1 then mPhi z else 1) / 2 * ↑iN
  · refine le_of_eq_of_le ?_ ((mul_le_mul_of_nonneg_left (h.dot s.dim s.fits x.fits f fun i l => E i (l.trans_le s.rows)) (by positivity : 0 ≤ mPhi z / mO)).trans_eq ?_)
    --> ⊢ … = mPhi z / ↑mO * ‖fix (mRows z) (mDim z) (mX z) * (fix r (mDim z) A)ᵀ - ↑mO • fix (mRows z) r (Band.side (↑((fun i => i) ⟨1, ⋯⟩)) Q A)‖
    · rw [← norm_smul_of_nonneg (by positivity), smul_sub, smul_smul, div_mul_cancel₀ _ (by positivity), ← smul_mul_assoc]
      --> ⊢ … = ‖(mPhi z / ↑mO) • fix (mRows z) (mDim z) (mX z) * (fix r (mDim z) A)ᵀ - mPhi z • …‖
      rfl
    --> ⊢ mPhi z / ↑mO * (↑mO / 2 * ↑iN) = (if ↑((fun i => i) ⟨1, ⋯⟩) = 1 then mPhi z else 1) / 2 * ↑iN
    · simp [field]
  --> f : Fits (mLen z ↑((fun i => i) ⟨0, ⋯⟩)) r (Band.side (↑((fun i => i) ⟨0, ⋯⟩)) Q A)
  --> ⊢ ‖(slot z).P false ((fun i => i) ⟨0, ⋯⟩) * (fix r (mDim z) A)ᵀ - (if ↑((fun i => i) ⟨0, ⋯⟩) = 1 then mPhi z else 1) • fix (mLen z ↑((fun i => i) ⟨0, ⋯⟩)) r (Band.side (↑((fun i => i) ⟨0, ⋯⟩)) Q A)‖ ≤ (if ↑((fun i => i) ⟨0, ⋯⟩) = 1 then mPhi z else 1) / 2 * ↑iN
  all_goals
    refine (norm_sub_eq_zero_iff.2 ?_).trans_le (by positivity)
    simp [Slot.P, fix, mat_transpose, mLen, slot, Nat.one_le_of_lt s.pos, Band.side, apply_ite val, show val mO = 0 from sub_self _]

theorem zero : Fx r c (fun _ _ => mO) 0 0 e := ⟨by simp [Fits, h.pos], le_rfl, by simp⟩

theorem size_le (x : Fx r c Q G δ 0.5) (l : ‖fix r c Q‖ ≤ mO) : ‖G‖ ≤ δ * (2 * mO) := by
  have := x.pos
  --> this : 0 ≤ δ
  grw [norm_le_insert' G (δ • fix r c Q), x.le, norm_smul_of_nonneg x.pos, l, h.size]
  --> ⊢ δ * ↑mO + δ * (0.5 * ↑mO) ≤ δ * (2 * ↑mO)
  nlinarith

theorem square (hr : r ≤ iN) (x : Fx r c A G δ 0.5) (y : Fx r c B H ε 0.5) (a : ‖fix r c A‖ ≤ mO) (b : ‖fix r c B‖ ≤ mO)
    (f : Fits c c Q) (E : ∀ i < c, ∀ j < c, Q i j = Band.dot r (fun i t => A t i) (fun i t => B t i) i j) :
    Fx c c Q (Gᵀ * H) (δ * ε * mO) 2 := by
  have := x.pos; have := y.pos
  --> this✝ : 0 ≤ δ;  this : 0 ≤ ε
  have d := h.dot hr (fun i a j b => x.fits j b i a) (fun i a j b => y.fits j b i a) f E
  --> d : ‖(fix c r fun i j => A j i) * (fix c r fun i j => B j i)ᵀ - ↑mO • fix c c Q‖ ≤ ↑mO / 2 * ↑iN
  refine ⟨f, by positivity, ?_⟩
  --> ⊢ ‖Gᵀ * H - (δ * ε * ↑mO) • fix c c Q‖ ≤ δ * ε * ↑mO * (2 * ↑iN)
  have e (A) : fix c r (fun i t => A t i) = (fix r c A)ᵀ := mat_transpose.symm
  rw [e, e, Matrix.transpose_transpose] at d
  --> d : ‖(fix r c A)ᵀ * fix r c B - ↑mO • fix c c Q‖ ≤ ↑mO / 2 * ↑iN
  have e (A B Z : CMat iN) : Gᵀ * H - (δ * ε * mO) • Z =
      (G - δ • A)ᵀ * H + δ • (Aᵀ * (H - ε • B)) + (δ * ε) • (Aᵀ * B - (mO : ℝ) • Z) := by simp [sub_mul, mul_sub]; /-> ⊢ Gᵀ * H - (δ * ε * ↑mO) • Z = Gᵀ * H - δ • (Aᵀ * H) + δ • (Aᵀ * H - ε • (Aᵀ * B)) + (δ * ε) • (Aᵀ * B - ↑mO • Z) -/ module
  grw [e (fix r c A) (fix r c B), norm_add₃_le, norm_smul_of_nonneg x.pos, norm_smul_of_nonneg (by positivity), norm_mul_le, norm_mul_le,
    Matrix.frobenius_norm_transpose, Matrix.frobenius_norm_transpose, d, x.le, y.le, a, h.size_le y b]
  --> ⊢ δ * (0.5 * ↑iN) * (ε * (2 * ↑mO)) + δ * (↑mO * (ε * (0.5 * ↑iN))) + δ * ε * (↑mO / 2 * ↑iN) ≤ δ * ε * ↑mO * (2 * ↑iN)
  linarith

theorem mean {G : ℕ → CMat iN} {Q : ℕ → ℕ → ℕ → ℕ} {s : ℕ → ℝ} {w : ℕ → ℕ} (hn : n ≤ 300)
    (x : ∀ t < n, Fx r c (Q t) (G t) (s t) 2) (e : δ = ∑ t ∈ range n, s t) (hw : ∀ t < n, |(128 * mO : ℕ) * s t - δ * w t| ≤ δ)
    (f : Fits r c A) (E : ∀ i j, A i j = mDiv (128 * mO) (∑ t ∈ range n, if w t = 0 then 0 else w t * Q t i j)
      (mO * ∑ t ∈ range n, w t)) : Fx r c A (∑ t ∈ range n, G t) δ 5 := by
  have p : 0 ≤ δ := e ▸ sum_nonneg fun t l => (x t (mem_range.1 l)).pos
  have := h.pos
  --> this : 0 < mO
  have : ‖∑ t ∈ range n, s t • fix r c (Q t) - δ • fix r c A‖ ≤ 3 * δ * iN := by
    simp only [fix, ← map_smul, ← map_sum, ← map_sub]
    --> ⊢ ‖(mat iN r c) ((∑ x ∈ range n, s x • fun i j => val (Q x i j)) - δ • fun i j => val (A i j))‖ ≤ 3 * δ * ↑iN
    refine norm_mat_le (by positivity) fun i hi j hj => le_of_mul_le_mul_left (a := 128 * (mO : ℝ)) ?_ (by positivity)
    --> i : ℕ;  hi : i < r;  j : ℕ;  hj : j < c  ⊢ 128 * ↑mO * |… i j| ≤ 128 * ↑mO * (3 * δ)
    have a := div_le (E i j ▸ f i hi j hj).1
    --> a : |↑(∑ t ∈ range n, if w t = 0 then 0 else w t * Q t i j) - ↑(mO * ∑ t ∈ range n, w t) - ↑(128 * mO) * val (mDiv (128 * mO) (∑ t ∈ range n, if w t = 0 then 0 else w t * Q t i j) (mO * ∑ t ∈ range n, w t))| ≤ ↑(128 * mO) / 2
    have b := norm_sum_le_of_le (range n) fun t l => norm_mul_le_of_le (α := ℝ) (hw t (mem_range.1 l))
      (show |val (Q t i j)| ≤ mO by have := (x t (mem_range.1 l)).fits i hi j hj; rify at this; /-> this : 0 < ↑(Q t i j) ∧ ↑(Q t i j) < 2 * ↑mO -/ grind [val])
    --> b : ‖∑ b ∈ range n, (↑(128 * mO) * s b - δ * ↑(w b)) * val (Q b i j)‖ ≤ ∑ b ∈ range n, δ * ↑mO
    rw [← E, ← mul_le_mul_iff_right₀ one_pos] at a
    --> a : 1 * |… - ↑(128 * mO) * val (A i j)| ≤ 1 * (↑(128 * mO) / 2)
    simp only [Nat.cast_sum, mul_sum, ← sum_sub_distrib,
      show ∀ w q, ((if w = 0 then 0 else w * q : ℕ) - (mO * w : ℕ) : ℝ) = w * val q by intros; split_ifs <;> simp [val, *]; ring] at a
    --> a : 1 * |∑ x ∈ range n, ↑(w x) * val (Q x i j) - ↑(128 * mO) * val (A i j)| ≤ 1 * (↑(128 * mO) / 2)
    simp [sub_mul, mul_assoc, ← mul_sum, abs_le] at a b ⊢
    --> a : 128 * (↑mO * val (A i j)) ≤ … + 128 * ↑mO / 2 ∧ ∑ x ∈ range n, ↑(w x) * val (Q x i j) ≤ 128 * ↑mO / 2 + 128 * (↑mO * val (A i j))
    --> b : δ * ∑ i_1 ∈ range n, ↑(w i_1) * val (Q i_1 i j) ≤ 128 * (↑mO * ∑ i_1 ∈ range n, s i_1 * val (Q i_1 i j)) + ↑n * (δ * ↑mO) ∧ 128 * (↑mO * ∑ i_1 ∈ range n, s i_1 * val (Q i_1 i j)) ≤ ↑n * (δ * ↑mO) + δ * ∑ i_1 ∈ range n, ↑(w i_1) * val (Q i_1 i j)
    --> ⊢ ↑mO * |∑ x ∈ range n, s x * val (Q x i j) - δ * val (A i j)| ≤ ↑mO * (3 * δ)
    have : n * (δ * mO) ≤ 300 * (δ * mO) := by gcongr; /-> ⊢ ↑n ≤ 300 -/ exact mod_cast hn
    obtain q | q := abs_choice (∑ t ∈ range n, s t * val (Q t i j) - δ * val (A i j)) <;> rw [q] <;> nlinarith only [a, b, this, p]
  refine ⟨f, p, ?_⟩
  --> ⊢ ‖∑ t ∈ range n, G t - δ • fix r c A‖ ≤ δ * (5 * ↑iN)
  grw [norm_sub_le_norm_sub_add_norm_sub, this, ← sum_sub_distrib, norm_sum_le_of_le _ fun t l => (x t (mem_range.1 l)).le,
    ← sum_mul, ← e]
  --> ⊢ δ * (2 * ↑iN) + 3 * δ * ↑iN ≤ δ * (5 * ↑iN)
  linarith

end Base

theorem Fx.half (x : Fx r c Q G δ e) : Fx r c Q ((1 / 2 : ℝ) • G) (δ / 2) e := by
  refine ⟨x.fits, by linarith [x.pos], ?_⟩
  --> ⊢ ‖(1 / 2) • G - (δ / 2) • fix r c Q‖ ≤ δ / 2 * (e * ↑iN)
  grw [← one_div_mul_eq_div 2 δ, mul_smul, ← smul_sub, norm_smul_of_nonneg (by simp), x.le, mul_assoc]

theorem Fx.transpose (x : Fx r c Q G δ e) : Fx c r (fun i j => Q j i) Gᵀ δ e :=
  ⟨fun i a j b => x.fits j b i a, x.pos, by rw [← Matrix.frobenius_norm_transpose]; /-> ⊢ ‖(Gᵀ - δ • fix c r fun i j => Q j i)ᵀ‖ ≤ δ * (e * ↑iN) -/ simpa [fix, mat_transpose] using x.le⟩

end
end Band
end

section -- Band.Trig
/-! Chebyshev series: products, norms, and interpolation between samples. -/

namespace Band
open Coll Finset Numerics
open scoped Real Matrix Matrix.Norms.Frobenius
noncomputable section
set_option maxHeartbeats 400000

variable {E : Type} [NormedAddCommGroup E] [NormedSpace ℂ E] {N L r c : ℕ} {G : ℕ → CMat N} {m : ℝ}

theorem sum_mate {E : Type} [AddCommMonoid E] (f g : ℕ → ℕ → ℕ → E) :
    ∑ d ∈ range L, ∑ e ∈ range L, (f (d + e) d e + g (d - e + (e - d)) d e) = ∑ n ∈ range (2 * L), ∑ t ∈ range (3 * L),
      if mMate L n t < L then if t % 3 = 0 then f n (t / 3) (mMate L n t) else g n (t / 3) (mMate L n t) else 0 := by
  have three (f : ℕ → E) (L) : ∑ t ∈ range (3 * L), f t = ∑ d ∈ range L, (f (3 * d) + (f (3 * d + 1) + f (3 * d + 2))) := by
    induction L <;> simp [mul_add, sum_range_succ, add_assoc, *]
  trans ∑ t ∈ range (3 * L), ∑ e ∈ range L, ∑ n ∈ range (2 * L),
    if mMate L n t = e then if t % 3 = 0 then f n (t / 3) e else g n (t / 3) e else 0
  --> ⊢ … = ∑ t ∈ range (3 * L), ∑ e ∈ range L, ∑ n ∈ range (2 * L), if mMate L n t = e then if t % 3 = 0 then f n (t / 3) e else g n (t / 3) e else 0
  · rw [three]
    refine sum_congr rfl fun d hd => ?_
    --> d : ℕ;  hd : d ∈ range L  ⊢ (long)
    rw [← sum_add_distrib, ← sum_add_distrib]
    refine sum_congr rfl fun e he => ?_
    --> e : ℕ;  he : e ∈ range L  ⊢ (long)
    rw [mem_range] at hd he
    --> hd : d < L;  he : e < L  ⊢ (long)
    trans ∑ n ∈ range (2 * L), ((if d + e = n then f n d e else 0) + if d - e + (e - d) = n then g n d e else 0)
    --> ⊢ f (d + e) d e + g (d - e + (e - d)) d e = ∑ n ∈ range (2 * L), ((if d + e = n then f n d e else 0) + if d - e + (e - d) = n then g n d e else 0)
    · simp (disch := omega) [sum_add_distrib, if_pos]
    simp only [← sum_add_distrib]
    congr! 2 with n <;> simp [mMate, Nat.mul_add_div] <;> split_ifs <;> first | omega | simp
  --> ⊢ (∑ t ∈ range (3 * L), ∑ e ∈ range L, ∑ n ∈ range (2 * L), if mMate L n t = e then if t % 3 = 0 then f n (t / 3) e else g n (t / 3) e else 0) = …
  · simp only [sum_comm (t := range (2 * L))]
    --> ⊢ (∑ y ∈ range (2 * L), ∑ x ∈ range (3 * L), ∑ x_1 ∈ range L, if mMate L y x = x_1 then if x % 3 = 0 then f y (x / 3) x_1 else g y (x / 3) x_1 else 0) = …
    simp

def ser (L : ℕ) (G : ℕ → E) (z : ℂ) : E := ∑ d ∈ range L, ch d z • G d

theorem mul_ser (A B : CMat N) (z) : A * ser L G z * B = ser L (fun d => A * G d * B) z := by simp [ser, mul_sum, sum_mul]

theorem norm_ch (d : ℕ) {u v y : ℝ} (a : 0 ≤ v) (b : v ≤ y) : ‖ch d (pt u v)‖ ≤ Real.cosh (d * y) := by
  grw [ch_pt, norm_pt]
  --> ⊢ Real.cosh (↑d * v) ≤ Real.cosh (↑d * y)
  exact Real.cosh_le_cosh.2 (abs_le_abs_of_nonneg (by positivity) (by gcongr))

theorem ser_near {G F : ℕ → E} {e : ℕ → ℝ} {u v y : ℝ} (h : ∀ d < L, ‖G d - F d‖ ≤ e d) (a : 0 ≤ v) (b : v ≤ y) :
    ‖ser L G (pt u v)‖ ≤ ‖ser L F (pt u v)‖ + ∑ d ∈ range L, Real.cosh (d * y) * e d := by
  refine (norm_le_insert' _ _).trans (add_le_add le_rfl ?_)
  --> ⊢ ‖ser L G (pt u v) - ser L F (pt u v)‖ ≤ ∑ d ∈ range L, Real.cosh (↑d * y) * e d
  rw [ser, ser, ← sum_sub_distrib]
  --> ⊢ ‖∑ x ∈ range L, (ch x (pt u v) • G x - ch x (pt u v) • F x)‖ ≤ ∑ d ∈ range L, Real.cosh (↑d * y) * e d
  refine norm_sum_le_of_le _ fun d l => ?_
  --> d : ℕ;  l : d ∈ range L  ⊢ ‖ch d (pt u v) • G d - ch d (pt u v) • F d‖ ≤ Real.cosh (↑d * y) * e d
  grw [← smul_sub, norm_smul, ← h d (mem_range.1 l), norm_ch d a b]

def conv (L : ℕ) (G : ℕ → CMat N) (n : ℕ) : CMat N :=
  ∑ t ∈ range (3 * L), if mMate L n t < L then (1 / 2 : ℝ) • ((G (t / 3))ᵀ * G (mMate L n t)) else 0

theorem ser_conv (z) : (ser L G z)ᵀ * ser L G z = ser (2 * L) (conv L G) z := by
  let f (n d e) := ch n z • (1 / 2 : ℝ) • ((G d)ᵀ * G e)
  convert sum_mate (L := L) f f using 1
  --> ⊢ (ser L G z)ᵀ * ser L G z = ∑ d ∈ range L, ∑ e ∈ range L, (f (d + e) d e + f (d - e + (e - d)) d e)
  · simp only [ser, Matrix.transpose_sum, sum_mul_sum]
    --> ⊢ ∑ i ∈ range L, ∑ j ∈ range L, (ch i z • G i)ᵀ * ch j z • G j = …
    congr! 2 with d _ e
    --> d : ℕ;  a✝¹ : d ∈ range L;  e : ℕ;  a✝ : e ∈ range L
    --> ⊢ (ch d z • G d)ᵀ * ch e z • G e = f (d + e) d e + f (d - e + (e - d)) d e
    have := congr($(Polynomial.Chebyshev.T_mul_T ℂ d e).eval z)
    --> this : Polynomial.eval z (2 * Polynomial.Chebyshev.T ℂ ↑d * Polynomial.Chebyshev.T ℂ ↑e) = Polynomial.eval z (Polynomial.Chebyshev.T ℂ (↑d + ↑e) + Polynomial.Chebyshev.T ℂ (↑d - ↑e))
    rw [← Polynomial.Chebyshev.T_natAbs ℂ (d - e), show (d - e : ℤ).natAbs = d - e + (e - d) by omega] at this
    --> this : … = Polynomial.eval z (Polynomial.Chebyshev.T ℂ (↑d + ↑e) + Polynomial.Chebyshev.T ℂ ↑(d - e + (e - d)))
    simp [f, ← add_smul, ch] at this ⊢
    --> this : 2 * Polynomial.eval z (Polynomial.Chebyshev.T ℂ ↑d) * Polynomial.eval z (Polynomial.Chebyshev.T ℂ ↑e) = Polynomial.eval z (Polynomial.Chebyshev.T ℂ (↑d + ↑e)) + Polynomial.eval z (Polynomial.Chebyshev.T ℂ (↑(d - e) + ↑(e - d)))
    --> ⊢ Polynomial.eval z (Polynomial.Chebyshev.T ℂ ↑e) • Polynomial.eval z (Polynomial.Chebyshev.T ℂ ↑d) • ((G d)ᵀ * G e) = (Polynomial.eval z (Polynomial.Chebyshev.T ℂ (↑d + ↑e)) + Polynomial.eval z (Polynomial.Chebyshev.T ℂ (↑(d - e) + ↑(e - d)))) • 2⁻¹ • ((G d)ᵀ * G e)
    rw [← this]
    --> ⊢ … = (2 * Polynomial.eval z (Polynomial.Chebyshev.T ℂ ↑d) * Polynomial.eval z (Polynomial.Chebyshev.T ℂ ↑e)) • 2⁻¹ • ((G d)ᵀ * G e)
    module
  --> ⊢ ser (2 * L) (conv L G) z = ∑ n ∈ range (2 * L), ∑ t ∈ range (3 * L), if mMate L n t < L then if t % 3 = 0 then f n (t / 3) (mMate L n t) else f n (t / 3) (mMate L n t) else 0
  · simp [ser, conv, f, smul_sum]

theorem inner_pt (a b a' b') : inner ℝ (pt a b) (pt a' b') =
    (Real.cos (a + a') * Real.cosh (b - b') + Real.cos (a - a') * Real.cosh (b + b')) / 2 := by
  simp [pt, Complex.cos_add_mul_I, ← Complex.ofReal_cos, ← Complex.ofReal_sin, Real.cos_add, Real.cos_sub, Real.cosh_add,
    Real.cosh_sub, Complex.sinh_ofReal_re]
  --> ⊢ Real.cos a' * Real.cosh b' * (Real.cos a * Real.cosh b) + Real.sin a' * Real.sinh b' * (Real.sin a * Real.sinh b) = ((Real.cos a * Real.cos a' - Real.sin a * Real.sin a') * (Real.cosh b * Real.cosh b' - Real.sinh b * Real.sinh b') + (Real.cos a * Real.cos a' + Real.sin a * Real.sin a') * (Real.cosh b * Real.cosh b' + Real.sinh b * Real.sinh b')) / 2
  ring

theorem norm_ser {A : ℕ → ℕ → ℕ → ℝ} {g : ℕ → ℕ → ℝ} (hr : r ≤ N) (hc : c ≤ N)
    (h : ∀ e < L, ∀ d ≤ e, g d e = ∑ i ∈ range r, ∑ j ∈ range c, A d i j * A e i j) (u y) :
    ‖ser L (fun d => mat N r c (A d)) (pt u y)‖ = √((∑ n ∈ range (2 * L), Real.cos (n * u) * ∑ t ∈ range (3 * L),
      letI e := mMate L n t
      if e < L then g (min (t / 3) e) (max (t / 3) e) *
        Real.cosh ((if t % 3 = 0 then t / 3 - e + (e - t / 3) else t / 3 + e : ℕ) * y) else 0) / 2) := by
  rw [frob]
  --> ⊢ √(∑ i, ∑ j, ‖ser L (fun d => (mat N r c) (A d)) (pt u y) i j‖ ^ 2) = …
  refine congrArg _ (eq_div_of_mul_eq two_ne_zero ?_)
  --> ⊢ … * 2 = ∑ n ∈ range (2 * L), …
  convert sum_mate (L := L) (fun n d e => Real.cos (n * u) * (g (min d e) (max d e) * Real.cosh ((d - e + (e - d) : ℕ) * y)))
    fun n d e => Real.cos (n * u) * (g (min d e) (max d e) * Real.cosh ((d + e : ℕ) * y)) using 1
  --> ⊢ … = ∑ d ∈ range L, ∑ e ∈ range L, (Real.cos (↑(d + e) * u) * (g (min d e) (max d e) * Real.cosh (↑(d - e + (e - d)) * y)) + Real.cos (↑(d - e + (e - d)) * u) * (g (min d e) (max d e) * Real.cosh (↑(d + e) * y)))
  · simp only [ser, Matrix.sum_apply, Matrix.smul_apply, mat_apply, smul_eq_mul, mul_comm (ch _ _), ← Complex.real_smul,
      ← real_inner_self_eq_norm_sq, sum_inner]
    --> ⊢ (∑ x, ∑ x_1, ∑ i ∈ range L, inner ℝ ((if ↑x < r then if ↑x_1 < c then A i ↑x ↑x_1 else 0 else 0) • ch i (pt u y)) (∑ c_1 ∈ range L, (if ↑x < r then if ↑x_1 < c then A c_1 ↑x ↑x_1 else 0 else 0) • ch c_1 (pt u y))) * 2 = …
    simp only [inner_sum, real_inner_smul_left, sum_comm (s := univ) (t := range L), sum_mul (range L)]
    --> ⊢ ∑ x ∈ range L, ∑ i ∈ range L, (∑ x_1, ∑ x_2, (if ↑x_1 < r then if ↑x_2 < c then A x ↑x_1 ↑x_2 else 0 else 0) * inner ℝ (ch x (pt u y)) ((if ↑x_1 < r then if ↑x_2 < c then A i ↑x_1 ↑x_2 else 0 else 0) • ch i (pt u y))) * 2 = …
    congr! 2 with d hd e he
    --> d : ℕ;  hd : d ∈ range L;  e : ℕ;  he : e ∈ range L
    --> ⊢ (∑ x, ∑ x_1, (if ↑x < r then if ↑x_1 < c then A d ↑x ↑x_1 else 0 else 0) * inner ℝ (ch d (pt u y)) ((if ↑x < r then if ↑x_1 < c then A e ↑x ↑x_1 else 0 else 0) • ch e (pt u y))) * 2 = … + …
    simp +contextual only [real_inner_smul_right, ← mul_assoc, ← sum_mul, ch_pt, inner_pt, ite_zero_mul_ite_zero, and_self,
      sum_mat hr hc fun i j => A d i j * A e i j]
    --> ⊢ (∑ i ∈ range r, ∑ j ∈ range c, A d i j * A e i j) * ((Real.cos (↑d * u + ↑e * u) * Real.cosh (↑d * y - ↑e * y) + Real.cos (↑d * u - ↑e * u) * Real.cosh (↑d * y + ↑e * y)) / 2) * 2 = Real.cos (↑(d + e) * u) * g (min d e) (max d e) * Real.cosh (↑(d - e + (e - d)) * y) + Real.cos (↑(d - e + (e - d)) * u) * g (min d e) (max d e) * Real.cosh (↑(d + e) * y)
    obtain l | l := le_total d e
    --> l : d ≤ e
    · rw [← Real.cos_neg (_ - _), ← Real.cosh_neg (_ - _)]
      --> ⊢ … * ((Real.cos (↑d * u + ↑e * u) * Real.cosh (-(↑d * y - ↑e * y)) + Real.cos (-(↑d * u - ↑e * u)) * Real.cosh (↑d * y + ↑e * y)) / 2) * 2 = …
      simp [l, h e (mem_range.1 he), sub_mul, add_mul]; /-> ⊢ … * ((Real.cos (↑d * u + ↑e * u) * Real.cosh (↑e * y - ↑d * y) + Real.cos (↑e * u - ↑d * u) * Real.cosh (↑d * y + ↑e * y)) / 2) * 2 = (Real.cos (↑d * u + ↑e * u) * ∑ i ∈ range r, ∑ j ∈ range c, A d i j * A e i j) * Real.cosh (↑e * y - ↑d * y) + (Real.cos (↑e * u - ↑d * u) * ∑ i ∈ range r, ∑ j ∈ range c, A d i j * A e i j) * Real.cosh (↑d * y + ↑e * y) -/ ring
    --> l : e ≤ d
    · simp [l, h d (mem_range.1 hd), sub_mul, add_mul, mul_comm (A e _ _)]; /-> ⊢ … = (Real.cos (↑d * u + ↑e * u) * ∑ x ∈ range r, ∑ x_1 ∈ range c, A d x x_1 * A e x x_1) * Real.cosh (↑d * y - ↑e * y) + (Real.cos (↑d * u - ↑e * u) * ∑ x ∈ range r, ∑ x_1 ∈ range c, A d x x_1 * A e x x_1) * Real.cosh (↑d * y + ↑e * y) -/ ring
  --> ⊢ (∑ n ∈ range (2 * L), …) = ∑ n ∈ range (2 * L), ∑ t ∈ range (3 * L), if mMate L n t < L then if t % 3 = 0 then Real.cos (↑n * u) * (g (min (t / 3) (mMate L n t)) (max (t / 3) (mMate L n t)) * Real.cosh (↑(t / 3 - mMate L n t + (mMate L n t - t / 3)) * y)) else Real.cos (↑n * u) * (g (min (t / 3) (mMate L n t)) (max (t / 3) (mMate L n t)) * Real.cosh (↑(t / 3 + mMate L n t) * y)) else 0
  · simp only [mul_sum]
    --> ⊢ (∑ x ∈ range (2 * L), ∑ i ∈ range (3 * L), Real.cos (↑x * u) * if mMate L x i < L then g (min (i / 3) (mMate L x i)) (max (i / 3) (mMate L x i)) * Real.cosh (↑(if i % 3 = 0 then i / 3 - mMate L x i + (mMate L x i - i / 3) else i / 3 + mMate L x i) * y) else 0) = …
    congr! 2
    --> a✝¹ : x✝¹ ∈ range (2 * L);  a✝ : x✝ ∈ range (3 * L)  ⊢ (long)
    split_ifs <;> simp

theorem cos_le {z : ℂ} (h : |z.im| ≤ m) : ‖Complex.cos z‖ ≤ Real.cosh m := by
  simpa [pt] using (norm_pt z.re z.im).trans (Real.cosh_le_cosh.2 (h.trans (le_abs_self _)))

theorem chord {G : ℕ → E} {a b z : ℂ} {y l m' : ℝ} (hl : l ∈ unitInterval) (hz : z = a + l • (b - a)) (ya : |a.im| ≤ y) (yb : |b.im| ≤ y)
    (ha : ‖ser L G a.cos‖ ≤ m) (hb : ‖ser L G b.cos‖ ≤ m') :
    ‖ser L G z.cos‖ ≤ m + l * (m' - m) + ‖b - a‖ ^ 2 / 8 * ∑ d ∈ range L, Real.cosh (d * y) * (d ^ 2 * ‖G d‖) := by
  obtain ⟨φ, φ1, e⟩ := exists_dual_vector'' ℝ (ser L G z.cos)
  --> φ : StrongDual ℝ E;  φ1 : ‖φ‖ ≤ 1;  e : φ (ser L G (Complex.cos z)) = ↑‖ser L G (Complex.cos z)‖
  subst hz
  --> e : φ (ser L G (Complex.cos (a + l • (b - a)))) = ↑‖ser L G (Complex.cos (a + l • (b - a)))‖
  --> ⊢ ‖ser L G (Complex.cos (a + l • (b - a)))‖ ≤ …
  have le {X m} (h : ‖X‖ ≤ m) : φ X ≤ m := (le_abs_self _).trans (by simpa using φ.le_of_opNorm_le_of_le φ1 h)
  set K := ‖b - a‖ ^ 2 / 8 * _ with hK
  --> ⊢ ‖ser L G (Complex.cos (a + l • (b - a)))‖ ≤ m + l * (m' - m) + K
  have D (d : ℕ) (t : ℝ) := (((hasDerivAt_id' t).smul_const (b - a)).const_add a).const_mul (d : ℂ)
  --> D : ∀ (d : ℕ) (t : ℝ), HasDerivAt (fun y => ↑d * (a + y • (b - a))) (↑d * 1 • (b - a)) t
  have S {f : ℕ → ℝ → ℂ} {f' : ℕ → ℂ} {t} (h : ∀ d, HasDerivAt (f d) (f' d) t) :=
    φ.hasFDerivAt.comp_hasDerivAt t (HasDerivAt.fun_sum (u := range L) fun d _ => (h d).smul_const (G d))
  --> S : ∀ {f : ℕ → ℝ → ℂ} {f' : ℕ → ℂ} {t : ℝ}, (∀ (d : ℕ), HasDerivAt (f d) (f' d) t) → HasDerivAt (⇑φ ∘ fun y => ∑ i ∈ range L, f i y • G i) (φ (∑ i ∈ range L, f' i • G i)) t
  have d1 (t) := (S fun d => (Complex.hasDerivAt_cos _).comp t (D d t)).add ((hasDerivAt_pow 2 t).const_mul (4 * K))
  --> d1 : ∀ (t : ℝ), HasDerivAt ((⇑φ ∘ fun y => ∑ i ∈ range L, (Complex.cos ∘ fun y => ↑i * (a + y • (b - a))) y • G i) + fun y => 4 * K * y ^ 2) (φ (∑ i ∈ range L, (-Complex.sin (↑i * (a + t • (b - a))) * (↑i * 1 • (b - a))) • G i) + 4 * K * (↑2 * t ^ (2 - 1))) t
  have d2 (t) := (S fun d => ((Complex.hasDerivAt_sin _).comp t (D d t)).neg.mul_const (d * (1 : ℝ) • (b - a))).add
    (((hasDerivAt_pow 1 t).const_mul 2).const_mul (4 * K))
  --> d2 : ∀ (t : ℝ), HasDerivAt ((⇑φ ∘ fun y => ∑ i ∈ range L, ((-Complex.sin ∘ fun y => ↑i * (a + y • (b - a))) y * (↑i * 1 • (b - a))) • G i) + fun y => 4 * K * (2 * y ^ 1)) (φ (∑ i ∈ range L, (-(Complex.cos (↑i * (a + t • (b - a))) * (↑i * 1 • (b - a))) * (↑i * 1 • (b - a))) • G i) + 4 * K * (2 * (↑1 * t ^ (1 - 1)))) t
  have := (convexOn_of_hasDerivWithinAt2_nonneg (convex_Icc 0 1) (fun t _ => (d1 t).continuousAt.continuousWithinAt)
    (fun t _ => (d1 t).hasDerivWithinAt) (fun t _ => (d2 t).hasDerivWithinAt) fun t ht => ?_).2
    unitInterval.zero_mem unitInterval.one_mem (sub_nonneg.2 hl.2) hl.1 (by simp)
  --> this : ((⇑φ ∘ fun y => ∑ i ∈ range L, (Complex.cos ∘ fun y => ↑i * (a + y • (b - a))) y • G i) + fun y => 4 * K * y ^ 2) ((1 - l) • 0 + l • 1) ≤ (1 - l) • ((⇑φ ∘ fun y => ∑ i ∈ range L, (Complex.cos ∘ fun y => ↑i * (a + y • (b - a))) y • G i) + fun y => 4 * K * y ^ 2) 0 + l • ((⇑φ ∘ fun y => ∑ i ∈ range L, (Complex.cos ∘ fun y => ↑i * (a + y • (b - a))) y • G i) + fun y => 4 * K * y ^ 2) 1
  · have E (z : ℂ) : ∑ d ∈ range L, (d * z).cos • G d = ser L G z.cos := by simp [ser, ch]
    simp [E] at this e ⊢
    --> this : φ (ser L G (Complex.cos (a + ↑l * (b - a)))) + 4 * K * l ^ 2 ≤ (1 - l) * φ (ser L G (Complex.cos a)) + l * (φ (ser L G (Complex.cos b)) + 4 * K)
    --> e : φ (ser L G (Complex.cos (a + ↑l * (b - a)))) = ‖ser L G (Complex.cos (a + ↑l * (b - a)))‖
    --> ⊢ ‖ser L G (Complex.cos (a + ↑l * (b - a)))‖ ≤ m + l * (m' - m) + K
    have l0 := hl.1; have l1 := sub_nonneg.2 hl.2
    --> l0 : 0 ≤ l;  l1 : 0 ≤ 1 - l
    grw [e, le ha, le hb] at this
    --> this : ‖ser L G (Complex.cos (a + ↑l * (b - a)))‖ + 4 * K * l ^ 2 ≤ (1 - l) * m + l * (m' + 4 * K)
    linarith [show 0 ≤ K * (2 * l - 1) ^ 2 by positivity]
  --> t : ℝ;  ht : t ∈ interior (Set.Icc 0 1)
  --> ⊢ 0 ≤ φ (∑ i ∈ range L, (-(Complex.cos (↑i * (a + t • (b - a))) * (↑i * 1 • (b - a))) * (↑i * 1 • (b - a))) • G i) + 4 * K * (2 * (↑1 * t ^ (1 - 1)))
  obtain ⟨t0, t1⟩ := interior_subset ht
  --> t0 : 0 ≤ t;  t1 : t ≤ 1
  rw [← neg_le_iff_add_nonneg', ← map_neg]
  --> ⊢ φ (-∑ i ∈ range L, …) ≤ 4 * K * (2 * (↑1 * t ^ (1 - 1)))
  refine (le ((norm_neg _).trans_le (norm_sum_le_of_le _
    (n := fun d : ℕ => ‖b - a‖ ^ 2 * (Real.cosh (d * y) * (d ^ 2 * ‖G d‖))) fun d _ => ?_))).trans_eq (by simp [hK, ← mul_sum]; /-> ⊢ ‖b - a‖ ^ 2 * ∑ i ∈ range L, Real.cosh (↑i * y) * (↑i ^ 2 * ‖G i‖) = 4 * (‖b - a‖ ^ 2 / 8 * ∑ i ∈ range L, Real.cosh (↑i * y) * (↑i ^ 2 * ‖G i‖)) * 2 -/ ring)
  --> d : ℕ;  x✝ : d ∈ range L
  --> ⊢ ‖(-(Complex.cos (↑d * (a + t • (b - a))) * (↑d * 1 • (b - a))) * (↑d * 1 • (b - a))) • G d‖ ≤ ‖b - a‖ ^ 2 * (Real.cosh (↑d * y) * (↑d ^ 2 * ‖G d‖))
  simp [norm_smul]
  --> ⊢ ‖Complex.cos (↑d * (a + ↑t * (b - a)))‖ * (↑d * ‖b - a‖) * (↑d * ‖b - a‖) * ‖G d‖ ≤ …
  grw [cos_le (m := d * y)]
  --> ⊢ Real.cosh (↑d * y) * (↑d * ‖b - a‖) * (↑d * ‖b - a‖) * ‖G d‖ ≤ …
  · linarith
  --> ⊢ |(↑d * (a + ↑t * (b - a))).im| ≤ ↑d * y
  simp
  --> ⊢ ↑d * |a.im + t * (b.im - a.im)| ≤ ↑d * y
  gcongr
  --> ⊢ |a.im + t * (b.im - a.im)| ≤ y
  rw [abs_le] at *
  --> ya : -y ≤ a.im ∧ a.im ≤ y;  yb : -y ≤ b.im ∧ b.im ≤ y
  --> ⊢ -y ≤ a.im + t * (b.im - a.im) ∧ a.im + t * (b.im - a.im) ≤ y
  constructor <;> nlinarith only [ya, yb, t0, t1]

theorem rect {G : ℕ → E} {a b y z u l m' : ℝ} (hu : u ∈ Set.Icc a b) (hl : l ∈ unitInterval) (y0 : 0 ≤ y) (y1 : y ≤ z)
    (h : ∀ u ∈ [a, b], ‖ser L G (pt u y)‖ ≤ m) (h' : ∀ u ∈ [a, b], ‖ser L G (pt u z)‖ ≤ m') :
    ‖ser L G (pt u (y + l * (z - y)))‖ ≤ m + l * (m' - m) + ((b - a) ^ 2 + (z - y) ^ 2) / 8 * ∑ d ∈ range L, Real.cosh (d * z) * (d ^ 2 * ‖G d‖) := by
  obtain ⟨p, q⟩ : |y| ≤ z ∧ |z| ≤ z := by clear * - y0 y1; grind
  obtain ⟨s, hs, rfl⟩ := segment_eq_image' ℝ a b ▸ Icc_subset_segment hu
  --> s : ℝ;  hs : s ∈ Set.Icc 0 1;  hu : (fun θ => a + θ • (b - a)) s ∈ Set.Icc a b
  --> ⊢ ‖ser L G (pt ((fun θ => a + θ • (b - a)) s) (y + l * (z - y)))‖ ≤ …
  have H {v m} (l : |v| ≤ z) (h : ∀ u ∈ [a, b], ‖ser L G (pt u v)‖ ≤ m) := chord (z := (a + s • (b - a) : ℝ) + v * .I) (y := z) hs
    (by simp; ring) (by simpa) (by simpa) (h a (by simp)) (h b (by simp))
  --> H : ∀ {v m : ℝ}, |v| ≤ z → (∀ u ∈ [a, b], ‖ser L G (pt u v)‖ ≤ m) → ‖ser L G (Complex.cos (↑(a + s • (b - a)) + ↑v * Complex.I))‖ ≤ m + s * (m - m) + ‖↑b + ↑v * Complex.I - (↑a + ↑v * Complex.I)‖ ^ 2 / 8 * ∑ d ∈ range L, Real.cosh (↑d * z) * (↑d ^ 2 * ‖G d‖)
  simp only [add_sub_add_right_eq_sub] at H
  --> H : ∀ {v m : ℝ}, |v| ≤ z → … → … ≤ m + s * (m - m) + ‖↑b - ↑a‖ ^ 2 / 8 * …
  refine (chord (y := z) hl (by simp; ring) (by simpa) (by simpa) (H p h) (H q h')).trans_eq ?_
  simp [← sub_mul, ← Complex.ofReal_sub]
  --> ⊢ m + (b - a) ^ 2 / 8 * … + l * (m' - m) + (z - y) ^ 2 / 8 * ∑ d ∈ range L, Real.cosh (↑d * z) * (↑d ^ 2 * ‖G d‖) = m + l * (m' - m) + ((b - a) ^ 2 + (z - y) ^ 2) / 8 * ∑ d ∈ range L, Real.cosh (↑d * z) * (↑d ^ 2 * ‖G d‖)
  ring

theorem exists_step (f : ℕ → ℝ) {n : ℕ} (h : 0 < n) (a : f 0 ≤ m) (b : m ≤ f n) : ∃ i < n, m ∈ Set.Icc (f i) (f (i + 1)) := by
  induction n <;> grind

theorem In.angle {C p : ℕ} {u : ℝ} (h : In C c u.cos) (p0 : 0 < p) : ∃ v : ℝ, (∀ n : ℕ, Real.cos (n * u) = Real.cos (n * v)) ∧
    ∃ i < p, v ∈ Set.Icc (((C - 1 - c) * p + i : ℕ) * (π / (C * p))) (((C - 1 - c) * p + (i + 1) : ℕ) * (π / (C * p))) := by
  obtain ⟨k, rfl⟩ := Nat.exists_eq_add_of_lt h.1
  --> k : ℕ;  h : In (c + k + 1) c (Real.cos u)
  --> ⊢ ∃ v, … ∧ ∃ i < p, v ∈ Set.Icc (↑((c + k + 1 - 1 - c) * p + i) * (π / (↑(c + k + 1) * ↑p))) (↑((c + k + 1 - 1 - c) * p + (i + 1)) * (π / (↑(c + k + 1) * ↑p)))
  have e (a b : ℕ) (h : a + b = c + k + 1) : xi (c + k + 1) a = Real.cos (b * (π / (c + k + 1))) := by
    rify at h
    --> h : ↑a + ↑b = ↑c + ↑k + 1
    simp only [xi, ← Real.cos_pi_sub]; congr 1; simp [field]; /-> ⊢ ↑c + ↑k + 1 - ↑a = ↑b -/ linarith
  obtain ⟨v, ⟨a, b⟩, E⟩ := intermediate_value_Icc' (by gcongr; omega) Real.continuousOn_cos
    ⟨(e c (k + 1) rfl).ge.trans h.2.1, h.2.2.trans_eq (e _ k (by omega))⟩
  --> v : ℝ;  E : Real.cos v = Real.cos u;  a : ↑k * (π / (↑c + ↑k + 1)) ≤ v
  --> b : v ≤ ↑(k + 1) * (π / (↑c + ↑k + 1))
  refine ⟨v, fun n => by simpa using congr((Polynomial.Chebyshev.T ℝ n).eval $E.symm),
    exists_step (fun i => ((c + k + 1 - 1 - c) * p + i : ℕ) * _) p0 (le_of_eq_of_le ?_ a) (b.trans_eq ?_)⟩ <;> simp [field]

end
end Band
end

section -- Band.Letter
/-! What `mLetter` checks. -/

namespace Band
open Coll Finset Numerics
open scoped Real Matrix Matrix.Norms.Frobenius
noncomputable section
set_option maxHeartbeats 400000

variable {n k g z w r c : ℕ}

def turned (n k g z w d : ℕ) : CMat iN :=
  shear z (iDim (xRow g) k) (if xKind n = 0 then 2 else 0) * mat iN (iDim (xRow g) k) (mDim w) (iA g k d) * (slot w).Sᵀ

def gate (n : ℕ) (X : CMat iN) : CMat iN := if xKind n = 0 then X else Xᵀ * X

theorem gate_sub {F : ℕ → CMat iN} {a b : ℕ → ℂ} {m : ℕ → ℝ} {L : ℕ} {s δ : ℝ} (δ0 : 0 ≤ δ) (δ1 : δ ≤ 1) (hs : ∑ d ∈ range L, m d * ‖F d‖ ≤ s)
    (ha : ∀ d < L, ‖a d - b d‖ ≤ δ) (hb : ∀ d < L, ‖b d‖ ≤ m d) (hm : ∀ d, 1 ≤ m d) :
    ‖gate n (∑ d ∈ range L, a d • F d) - gate n (∑ d ∈ range L, b d • F d)‖ ≤ δ * mGate n s := by
  have s0 : 0 ≤ s := le_trans (sum_nonneg fun d _ => by have := hm d; positivity) hs
  have H {a : ℕ → ℂ} {δ} (δ0 : 0 ≤ δ) (h : ∀ d < L, ‖a d‖ ≤ δ * m d) : ‖∑ d ∈ range L, a d • F d‖ ≤ δ * s := by
    grw [← hs, mul_sum]
    --> ⊢ ‖∑ d ∈ range L, a d • F d‖ ≤ ∑ i ∈ range L, δ * (m i * ‖F i‖)
    exact norm_sum_le_of_le _ fun d l => by grw [norm_smul, h d (mem_range.1 l), mul_assoc]
  have p := H δ0 fun d l => (ha d l).trans (le_mul_of_one_le_right δ0 (hm d))
  --> p : ‖∑ d ∈ range L, (a d - b d) • F d‖ ≤ δ * s
  have q := H zero_le_one fun d l => (hb d l).trans (one_mul _).ge
  --> q : ‖∑ d ∈ range L, b d • F d‖ ≤ 1 * s
  simp only [sub_smul, sum_sub_distrib] at p
  --> p : ‖∑ x ∈ range L, a x • F x - ∑ x ∈ range L, b x • F x‖ ≤ δ * s
  unfold gate mGate; split_ifs
  --> h✝ : xKind n = 0  ⊢ ‖∑ d ∈ range L, a d • F d - ∑ d ∈ range L, b d • F d‖ ≤ δ * s
  · exact p
  --> h✝ : ¬xKind n = 0
  --> ⊢ ‖(∑ d ∈ range L, a d • F d)ᵀ * ∑ d ∈ range L, a d • F d - (∑ d ∈ range L, b d • F d)ᵀ * ∑ d ∈ range L, b d • F d‖ ≤ δ * (3 * s ^ 2)
  have e (X Y : CMat iN) : Xᵀ * X - Yᵀ * Y = (X - Y)ᵀ * Y + Yᵀ * (X - Y) + (X - Y)ᵀ * (X - Y) := by
    rw [Matrix.transpose_sub]; /-> ⊢ Xᵀ * X - Yᵀ * Y = (Xᵀ - Yᵀ) * Y + Yᵀ * (X - Y) + (Xᵀ - Yᵀ) * (X - Y) -/ noncomm_ring
  grw [e, norm_add₃_le, norm_mul_le, norm_mul_le, norm_mul_le]
  --> ⊢ ‖(∑ d ∈ range L, a d • F d - ∑ d ∈ range L, b d • F d)ᵀ‖ * ‖∑ d ∈ range L, b d • F d‖ + ‖(∑ d ∈ range L, b d • F d)ᵀ‖ * ‖∑ d ∈ range L, a d • F d - ∑ d ∈ range L, b d • F d‖ + ‖(∑ d ∈ range L, a d • F d - ∑ d ∈ range L, b d • F d)ᵀ‖ * ‖∑ d ∈ range L, a d • F d - ∑ d ∈ range L, b d • F d‖ ≤ δ * (3 * s ^ 2)
  simp only [Matrix.frobenius_norm_transpose]
  --> ⊢ … * ‖∑ d ∈ range L, b d • F d‖ + ‖∑ d ∈ range L, b d • F d‖ * … + ‖∑ d ∈ range L, a d • F d - ∑ d ∈ range L, b d • F d‖ * ‖∑ d ∈ range L, a d • F d - ∑ d ∈ range L, b d • F d‖ ≤ δ * (3 * s ^ 2)
  grw [q]
  --> ⊢ … * (1 * s) + 1 * s * … + … ≤ δ * (3 * s ^ 2)
  generalize hx : ‖(_ : CMat iN) - _‖ = x at p
  --> x : ℝ;  hx : ‖∑ x ∈ range L, a x • F x - ∑ x ∈ range L, b x • F x‖ = x;  p : x ≤ δ * s
  --> ⊢ x * (1 * s) + 1 * s * x + x * x ≤ δ * (3 * s ^ 2)
  have : 0 ≤ x := hx ▸ norm_nonneg _
  grw [← sq, p]
  --> ⊢ δ * s * (1 * s) + 1 * s * (δ * s) + (δ * s) ^ 2 ≤ δ * (3 * s ^ 2)
  linarith only [mul_le_of_le_one_left (by positivity : 0 ≤ δ * s ^ 2) δ1]

instance : Bend := ⟨fun g d => Polynomial.Chebyshev.T ℝ d + ∑ e ∈ range (mEven g d), mEps g d e • Polynomial.Chebyshev.T ℝ (2 * e + d % 2 : ℕ)⟩

theorem bent_le {d : ℕ} {u v : ℝ} (h : mBent g d = 0) (a : 0 ≤ v) (b : v ≤ cY g cS) : ‖(Bend.T g d).aeval (pt u v) - ch d (pt u v)‖ ≤ mBeta := by
  simp only [Bend.T, map_add, map_sum, map_smul, Polynomial.Chebyshev.aeval_T, ch, add_sub_cancel_left]
  --> ⊢ ‖∑ x ∈ range (mEven g d), mEps g d x • Polynomial.eval (pt u v) (Polynomial.Chebyshev.T ℂ ↑(2 * x + d % 2))‖ ≤ mBeta
  refine (norm_sum_le_of_le _ fun e _ => (norm_smul ..).trans_le ?_).trans (check.1 h).1
  --> e : ℕ;  x✝ : e ∈ range (mEven g d)
  --> ⊢ ‖mEps g d e‖ * ‖Polynomial.eval (pt u v) (Polynomial.Chebyshev.T ℂ ↑(2 * e + d % 2))‖ ≤ |mEps g d e| * cCosh (↑(2 * e + d % 2) * cY g cS)
  exact mul_le_mul_of_nonneg_left ((norm_ch _ a b).trans_eq (Real.cosh_eq _)) (abs_nonneg _)

theorem bent_node {d i : ℕ} (h : mBent g d = 0) (a : i < iNodes g) (b : mBeta ≤ 1) :
    ‖iTau g i d - (Bend.T g d).aeval (iX g i : ℂ)‖ ≤ mDelta ∧ ‖(Bend.T g d).aeval (iX g i : ℂ)‖ ≤ 2 := by
  have l := bent_le (u := (iX g i).arccos) h le_rfl (check.1 h).2.1
  --> l : ‖(Polynomial.aeval (pt (Real.arccos (iX g i)) 0)) (Bend.T g d) - ch d (pt (Real.arccos (iX g i)) 0)‖ ≤ mBeta
  obtain ⟨x, h⟩ := (check.1 h).2.2 i a
  --> x : |iX g i| ≤ 1
  --> h : |iTau g i d - (cCh g d i + ∑ e ∈ range (mEven g d), mEps g d e * cCh g (2 * e + d % 2) i)| ≤ mDelta
  refine ⟨?_, by grw [← pt_arccos x, norm_le_insert' _ (ch d (pt (iX g i).arccos 0)), l, b, norm_ch d le_rfl le_rfl]; /-> ⊢ Real.cosh (↑d * 0) + 1 ≤ 2 -/ norm_num⟩
  --> ⊢ ‖↑(iTau g i d) - (Polynomial.aeval ↑(iX g i)) (Bend.T g d)‖ ≤ mDelta
  simp only [Bend.T, map_add, map_sum, map_smul, Polynomial.Chebyshev.aeval_T, ← ch.eq_1, ch_real _ x, Complex.real_smul]
  --> ⊢ ‖↑(iTau g i d) - (↑(chR d (iX g i)) + ∑ x ∈ range (mEven g d), ↑(mEps g d x) * ↑(chR (2 * x + d % 2) (iX g i)))‖ ≤ mDelta
  simp only [show ∀ n, cCh g n i = chR n (iX g i) from fun _ => if_pos a] at h
  --> h : |iTau g i d - (chR d (iX g i) + ∑ x ∈ range (mEven g d), mEps g d x * chR (2 * x + d % 2) (iX g i))| ≤ mDelta
  exact mod_cast h

theorem mA_eq : mA = iA := by
  ext
  --> x✝⁴ x✝³ x✝² x✝¹ x✝ : ℕ  ⊢ mA x✝⁴ x✝³ x✝² x✝¹ x✝ = iA x✝⁴ x✝³ x✝² x✝¹ x✝
  simp only [mA, iA, dNum, mUnit]
  have a (x) : dBig x 0 = 0 := by rw [dBig, if_pos rfl]
  have b (x) : dBig x 1 = dLimb x 0 := by rw [dBig, if_neg one_ne_zero, Nat.sub_self, a, mul_zero, zero_add]
  split_ifs <;> simp [*, div_eq_mul_inv]

theorem level {q m j l : ℕ} (a : q ≠ 0) (b : m ≠ 0) (e : q * m = mLevels) (h : l ≤ q) : mY g ((j * q + l) * m) = cY g j + l / q * (cY g (j + 1) - cY g j) := by
  simp only [mY, ← e, Nat.mul_div_mul_right _ _ b.pos, Nat.mul_mod_mul_right, mul_comm j, Nat.mul_add_div a.pos, Nat.mul_add_mod]
  --> ⊢ (cY g (j + l / q) + if l % q * m = 0 then 0 else ↑(l % q * m) / ↑(q * m) * (cY g (j + l / q + 1) - cY g (j + l / q))) = …
  obtain rfl | h := h.eq_or_lt
  --> a : l ≠ 0;  e : l * m = mLevels;  h : l ≤ l
  --> ⊢ (cY g (j + l / l) + if l % l * m = 0 then 0 else ↑(l % l * m) / ↑(l * m) * (cY g (j + l / l + 1) - cY g (j + l / l))) = cY g j + ↑l / ↑l * (cY g (j + 1) - cY g j)
  · simp [a, a.pos]
  --> h : l < q
  · simp +contextual [Nat.div_eq_of_lt h, Nat.mod_eq_of_lt h, b, mul_div_mul_right]

def Block (n k z w c j : ℕ) (X : ℝ → CMat iN) (a b : Fin 3) : Prop := letI μ (j) := cExp (cMu n k c j a b);
  μ (j - 1) ≤ μ j ∧ ∀ s ∈ unitInterval, ‖(slot z).P false a * gate n (X s) * ((slot w).P false b)ᵀ‖ ≤ μ (j - 1) + s * (μ j - μ (j - 1))

theorem Block.all {j X} (e : xKind n ≠ 0 → z = w) (hc : c < cC) (hj : j < cS)
    (H : ∀ a b : Fin 3, if xKind n ≠ 0 ∧ a.1 < b.1 then ∀ c < cC, ∀ j < cS, cMu n k c j a.1 b.1 = cMu n k c j b.1 a.1 else Block n k z w c j X a b) (a b) :
    Block n k z w c j X a b := by
  have p := H a b
  --> p : if xKind n ≠ 0 ∧ ↑a < ↑b then ∀ c < cC, ∀ j < cS, cMu n k c j ↑a ↑b = cMu n k c j ↑b ↑a else Block n k z w c j X a b
  split_ifs at p with l
  swap; /-> l : ¬(xKind n ≠ 0 ∧ ↑a < ↑b);  p : Block n k z w c j X a b -/ exact p
  --> l : xKind n ≠ 0 ∧ ↑a < ↑b;  p : ∀ c < cC, ∀ j < cS, cMu n k c j ↑a ↑b = cMu n k c j ↑b ↑a
  have q := H b a
  --> q : if xKind n ≠ 0 ∧ ↑b < ↑a then ∀ c < cC, ∀ j < cS, cMu n k c j ↑b ↑a = cMu n k c j ↑a ↑b else Block n k z w c j X b a
  rw [if_neg (by omega)] at q
  --> q : Block n k z w c j X b a
  simp only [Block, p c hc j hj, p c hc (j - 1) (by omega)]
  --> ⊢ cExp (cMu n k c (j - 1) ↑b ↑a) ≤ cExp (cMu n k c j ↑b ↑a) ∧ ∀ s ∈ unitInterval, ‖(slot z).P false a * gate n (X s) * ((slot w).P false b)ᵀ‖ ≤ cExp (cMu n k c (j - 1) ↑b ↑a) + s * (cExp (cMu n k c j ↑b ↑a) - cExp (cMu n k c (j - 1) ↑b ↑a))
  refine q.imp_right fun q s m => le_of_eq_of_le ?_ (q s m)
  --> q : ∀ s ∈ unitInterval, ‖(slot z).P false b * gate n (X s) * ((slot w).P false a)ᵀ‖ ≤ (fun j => cExp (cMu n k c j ↑b ↑a)) (j - 1) + s * ((fun j => cExp (cMu n k c j ↑b ↑a)) j - (fun j => cExp (cMu n k c j ↑b ↑a)) (j - 1))
  --> s : ℝ;  m : s ∈ unitInterval  ⊢ … = ‖(slot z).P false b * gate n (X s) * ((slot w).P false a)ᵀ‖
  rw [← Matrix.frobenius_norm_transpose]
  --> ⊢ ‖((slot z).P false a * gate n (X s) * ((slot w).P false b)ᵀ)ᵀ‖ = …
  simp [gate, l.1, e l.1, mul_assoc]

theorem Base.letter (h : Base) (sz : Small z) (sw : Small w) (oz : Op (slot z).X (mPhi z)) (ow : Op (slot w).X (mPhi w))
    (hk : if xKind n = 0 then iDim (xRow g) k = mDim z else z = w) (β0 : 0 ≤ mBeta) (β1 : mBeta ≤ 1) (β : ∀ d < iLen g k, mBent (iGrid k) d = 0) (H : mLetter n k g z w = 0) :
    (∃ s, ∑ d ∈ range (iLen g k), 2 * ‖turned n k g z w d‖ ≤ s ∧
      mPhi z * mPhi w * (mDelta * mGate n s) ≤ cExp (cEta n k)) ∧
    ∀ c, ∀ j < cS, ∀ u, In cC c (Real.cos u) → letI y := cY (iGrid k); ∀ a b, Block n k z w c j
      (fun s => ∑ d ∈ range (iLen g k), (Bend.T (iGrid k) d).aeval (pt u (y j + s * (y (j + 1) - y j))) • turned n k g z w d) a b := by
  delta mLetter at H
  rw [mA_eq] at H
  extract_lets -underBinder -merge L M R C _ _ _ _ G _ _ _ _ _ Q unit _ _ S term share scale weight _ P cosh warp column size at H
  --> L M R C : ℕ;  A✝ B0✝ B✝ G0✝ G : ℕ → ℕ → ℕ → ℝ;  AA✝ BB0✝ BB✝ GG0✝ GG✝ Q : ℕ → ℕ → ℕ → ℕ;  unit : ℕ → ℝ
  --> QQ✝ : ℕ → ℕ;  SS✝ : ℕ → ℕ → ℕ;  S term : ℕ → ℕ → ℕ → ℕ → ℕ;  share : ℕ → ℕ → ℝ;  scale : ℕ → ℝ
  --> weight : ℕ → ℕ → ℕ;  total✝ : ℕ → ℕ;  P : ℕ → ℕ → ℕ → ℕ;  cosh : ℕ → ℕ → ℝ;  warp : ℕ → ℝ
  --> column : ℕ → ℕ;  size : ℝ
  clear_value Q
  simp only [Nat.add_eq_zero_iff, check, and_assoc] at H
  obtain ⟨hL, hR, eta, h1, h2, h3, h4, h5, h6, H⟩ := H
  --> hL : L ≤ 100;  hR : R ≤ iN;  eta : mPhi z * mPhi w * (mDelta * mGate n size) ≤ cExp (cEta n k)
  --> h1 : ∀ d < L, 0 < mScale (cSlot n) k d ∧ ∑ i ∈ range R, ∑ j ∈ range C, (Q d i j - mO + (mO - Q d i j)) ^ 2 ≤ mO ^ 2
  --> h2 : ∀ d < L, √(∑ i ∈ range R, ∑ j ∈ range C, (mScale (cSlot n) k d * G d i j - (↑(Q d i j) - ↑mO)) ^ 2) ≤ 0.5 * ↑iN
  --> h3 : ∀ d < L, ∀ i < R, ∀ j < C, 0 < Q d i j ∧ Q d i j < 2 * mO
  --> h4 : xKind n = 0 ∨ ∀ e < L, ∀ d < e + 1, ∀ i < C, ∀ j < C, 0 < S d e i j ∧ S d e i j < 2 * mO
  --> h5 : xKind n = 0 ∨ ∀ d < M, ∀ t < 3 * L, |↑(128 * mO) * share d t - scale d * ↑(weight d t)| ≤ scale d
  --> h6 : ∀ d < M, ∀ i < mDim z, ∀ j < C, 0 < P d i j ∧ P d i j < 2 * mO;  H : ∀ b < 3, column b = 0
  have xQ (d) (l : d < L) : Fx R C (Q d) (turned n k g z w d) (unit d) 0.5 := by
    rw [turned, slot, ← turn_eq hR sw.dim]
    --> ⊢ Fx R C (Q d) ((mat iN R (mDim w)) (turn z R (if xKind n = 0 then 2 else 0) (turn w (mDim w) 2 (iA g k d)))) (unit d) 0.5
    exact .round (h3 d l) (h1 d l).1 ((norm_mat hR sw.dim).trans_le (h2 d l))
  have nQ (d l) := norm_fix hR sw.dim (h1 d l).2
  --> nQ : ∀ d < L, ‖fix R (mDim w) (Q d)‖ ≤ ↑mO
  generalize turned n k g z w = A at xQ
  --> A : ℕ → CMat iN;  xQ : ∀ d < L, Fx R C (Q d) (A d) (unit d) 0.5
  --> ⊢ (∃ s, ∑ d ∈ range (iLen g k), 2 * ‖A d‖ ≤ s ∧ …) ∧ ∀ (c j : ℕ), j < cS → ∀ (u : ℝ), In cC c (Real.cos u) → ∀ (a b : Fin 3), Block n k z w c j (fun s => ∑ d ∈ range (iLen g k), … • A d) a b
  refine ⟨⟨size, sum_le_sum fun d l => by grw [h.size_le (xQ d (mem_range.1 l)) (nQ d (mem_range.1 l))]; simp, eta⟩, fun c j hj u hu => Block.all (fun e => (if_neg e).mp hk) hu.1 hj fun a b => ?_⟩
  --> c j : ℕ;  hj : j < cS;  u : ℝ;  hu : In cC c (Real.cos u);  a b : Fin 3
  --> ⊢ if xKind n ≠ 0 ∧ ↑a < ↑b then ∀ c < cC, ∀ j < cS, cMu n k c j ↑a ↑b = cMu n k c j ↑b ↑a else …
  obtain ⟨B, eB, xP⟩ : ∃ B, (∀ t, gate n (ser L A t) = ser M B t) ∧ ∀ d < M, Fx (mDim z) C (P d) (B d) (scale d) 5 := by
    split_ifs at hk with e
    --> e : xKind n = 0;  hk : iDim (xRow g) k = mDim z
    · refine ⟨A, by simp [gate, M, e], ?_⟩
      --> ⊢ ∀ d < M, Fx (mDim z) C (P d) (A d) (scale d) 5
      simp only [M, P, scale, e, if_true, ← hk]
      --> ⊢ ∀ d < L, Fx (iDim (xRow g) k) C (fun i j => Q d i j) (A d) (unit d) 5
      intro d l
      --> d : ℕ;  l : d < L
      obtain ⟨a, b, c⟩ := xQ d l
      --> hu : In cC c✝ (Real.cos u);  a : Fits R C (Q d);  b : 0 ≤ unit d
      --> c : ‖A d - unit d • fix R C (Q d)‖ ≤ unit d * (0.5 * ↑iN)
      exact ⟨a, b, c.trans (by gcongr; /-> ⊢ 0.5 ≤ 5 -/ norm_num)⟩
    --> e : ¬xKind n = 0;  hk : z = w
    subst hk
    --> sw : Small z;  ow : Op (slot z).X (mPhi z)
    --> eta : mPhi z * mPhi z * (mDelta * mGate n size) ≤ cExp (cEta n k)
    --> nQ : ∀ d < L, ‖fix R (mDim z) (Q d)‖ ≤ ↑mO
    have xS (d) (a : d < L) (f) (b : f < L) (l : d ≤ f) : Fx C C (S d f) ((A d)ᵀ * A f) (unit d * unit f * mO) 2 := by
      have r (d) {i} (a : i < C) := row (fun _ => R) (fun d i t => Q d t i) d a le_rfl
      --> r : ∀ (d : ℕ) {i : ℕ}, i < C → Row R (fun t => Q d t i) (fun x => pack R (fun t => Q (x / ((R + 3) / 2) / C) t (x / ((R + 3) / 2) % C)) (x % ((R + 3) / 2))) (mRow C R d i)
      exact h.square hR (xQ d a) (xQ f b) (nQ d a) (nQ f b) (h4.resolve_left e f b d (by omega)) fun i a j b => (if_pos l).trans ((r d a).both (r f b) (mDiv mO))
    refine ⟨conv L A, by simp [gate, M, e, ser_conv], fun d l => h.mean (Q := fun t => term (t / 3) (mMate L d t)) (by omega)
      (fun t ht => ?_) (if_neg e) (h5.resolve_left e d l) (h6 d l) fun _ _ => if_neg e⟩
    --> d : ℕ;  l : d < M;  t : ℕ;  ht : t < 3 * L
    --> ⊢ Fx (mDim z) C (term (t / 3) (mMate L d t)) (if mMate L d t < L then (1 / 2) • ((A (t / 3))ᵀ * A (mMate L d t)) else 0) (share d t) 2
    simp only [term, share, ← not_lt (b := L), ite_not]
    --> ⊢ Fx (mDim z) C (fun i j => if mMate L d t < L then if t / 3 ≤ mMate L d t then S (t / 3) (mMate L d t) i j else S (mMate L d t) (t / 3) j i else mO) … (if mMate L d t < L then unit (t / 3) * unit (mMate L d t) * ↑mO / 2 else 0) 2
    split_ifs with p q
    --> p : mMate L d t < L;  q : t / 3 ≤ mMate L d t
    --> ⊢ Fx (mDim z) C (fun i j => S (t / 3) (mMate L d t) i j) ((1 / 2) • ((A (t / 3))ᵀ * A (mMate L d t))) (… / 2) 2
    · exact (xS _ (by omega) _ p q).half
    --> p : mMate L d t < L;  q : ¬t / 3 ≤ mMate L d t
    --> ⊢ Fx (mDim z) C (fun i j => S (mMate L d t) (t / 3) j i) ((1 / 2) • ((A (t / 3))ᵀ * A (mMate L d t))) (… / 2) 2
    · simpa only [Matrix.transpose_mul, Matrix.transpose_transpose, mul_comm (unit (t / 3))] using
        (xS _ p (t / 3) (by omega) (by omega)).transpose.half
    --> p : ¬mMate L d t < L  ⊢ Fx (mDim z) C (fun i j => mO) 0 0 2
    · exact h.zero
  have ec (i d) : cosh i d = Real.cosh (d * mY (iGrid k) i) := (Real.cosh_eq _).symm
  specialize H b b.2
  --> H : column ↑b = 0
  unfold column at H
  have W {i v} (a : 0 ≤ v) (b : v ≤ mY (iGrid k) i) (c) : _ ≤ warp i := gate_sub (F := A) β0 β1 (sum_le_sum fun d l => by
    --> hu : In cC c✝ (Real.cos u);  i : ℕ;  v : ℝ;  a : 0 ≤ v;  b : v ≤ mY (iGrid k) i
    --> c : mY (iGrid k) i ≤ cY (iGrid k) cS;  d : ℕ;  l : d ∈ range L
    --> ⊢ Real.cosh (↑d * mY (iGrid k) i) * ‖A d‖ ≤ cosh i d * (unit d * ↑(2 * mO))
    grw [ec, h.size_le (xQ d (mem_range.1 l)) (nQ d (mem_range.1 l))]; simp) (fun d l => bent_le (u := u) (β d l) a (b.trans c)) (fun d _ => norm_ch d a b) fun _ => Real.one_le_cosh _
  --> W : ∀ {i : ℕ} {v : ℝ}, 0 ≤ v → v ≤ mY (iGrid k) i → mY (iGrid k) i ≤ cY (iGrid k) cS → ‖gate n (∑ d ∈ range L, (Polynomial.aeval (pt u v)) (Bend.T (iGrid k) d) • A d) - gate n (∑ d ∈ range L, ch d (pt u v) • A d)‖ ≤ warp i
  simp only [← ser.eq_1, eB] at W
  --> W : ∀ {i : ℕ} {v : ℝ}, 0 ≤ v → v ≤ mY (iGrid k) i → mY (iGrid k) i ≤ cY (iGrid k) cS → ‖… - ser M B (pt u v)‖ ≤ warp i
  clear column h1 h2 h3 h4 h5 h6 eta xQ nQ eB
  clear_value warp P scale cosh M
  extract_lets -underBinder -merge _ _ Z block at H
  --> Z : ℕ → ℕ → ℕ → ℕ;  block : ℕ → ℕ
  --> H : (if (∀ d < M, ∀ i < mLen w ↑b, ∀ j < mDim z, 0 < Z d i j ∧ Z d i j < 2 * mO) ∧ ∀ a < 3, if xKind n ≠ 0 ∧ a < ↑b then ∀ c < cC, ∀ j < cS, cMu n k c j a ↑b = cMu n k c j (↑b) a else block a = 0 then 0 else 1) = 0
  obtain ⟨fZ, H⟩ := check.1 H
  --> fZ : ∀ d < M, ∀ i < mLen w ↑b, ∀ j < mDim z, 0 < Z d i j ∧ Z d i j < 2 * mO
  --> H : ∀ a < 3, if xKind n ≠ 0 ∧ a < ↑b then ∀ c < cC, ∀ j < cS, cMu n k c j a ↑b = cMu n k c j (↑b) a else block a = 0
  have xZ (d l) : Fx _ _ (Z d) _ _ _ := h.side sw ow (xP d l) b (fZ d l) fun i a j b => (row mDim mX w a sw.dim).both (row (fun _ => mDim w) P d b le_rfl) (mDiv mO)
  --> xZ : ∀ d < M, Fx (mLen w ↑b) (mDim z) (Z d) ((slot w).P false b * (B d)ᵀ) ((if ↑b = 1 then mPhi w else 1) * scale d) (5 + 0.5)
  specialize H a a.2
  --> H : if xKind n ≠ 0 ∧ ↑a < ↑b then ∀ c < cC, ∀ j < cS, cMu n k c j ↑a ↑b = cMu n k c j ↑b ↑a else block ↑a = 0
  by_cases e : xKind n ≠ 0 ∧ a.1 < b.1
  --> e : xKind n ≠ 0 ∧ ↑a < ↑b
  · exact (if_pos e).mpr ((if_pos e).mp H)
  --> e : ¬(xKind n ≠ 0 ∧ ↑a < ↑b)
  rw [if_neg e] at H ⊢
  --> H : block ↑a = 0
  --> ⊢ Block n k z w c j (fun s => ∑ d ∈ range (iLen g k), (Polynomial.aeval (pt u (cY (iGrid k) j + s * (cY (iGrid k) (j + 1) - cY (iGrid k) j)))) (Bend.T (iGrid k) d) • A d) a b
  clear e
  unfold block at H
  extract_lets -underBinder -merge _ _ Y _ _ phi f gram p q part wave sample y bend rest mu line cell at H
  --> Y : ℕ → ℕ → ℕ → ℕ;  phi : ℝ → ℝ;  f : ℕ → ℝ;  gram : ℕ → ℕ → ℝ;  p q : ℕ;  part : ℕ → ℕ → ℕ → ℝ
  --> wave sample : ℕ → ℕ → ℝ;  y bend rest : ℕ → ℝ;  mu : ℕ → ℕ → ℝ;  line : ℕ → ℕ → ℕ → ℝ
  --> cell : ℕ → ℕ → ℕ
  --> H : ((((if ∀ d < M, ∀ i < mLen z ↑a, ∀ j < mLen w ↑b, 0 < Y d i j ∧ Y d i j < 2 * mO then 0 else 1) + if 0 < mLevels ∧ q * (mLevels / q) = mLevels ∧ p * (mAngles / p) = mAngles then 0 else 1) + if ∀ c < cC, ∀ j < cS, cMu n k c (j - 1) ↑a ↑b ≤ cMu n k c j ↑a ↑b then 0 else 1) + if ∀ j < cS, ∀ h < q, cell j h = 0 then 0 else 1) = 0
  simp only [Nat.add_eq_zero_iff, check, and_assoc] at H
  --> H : (∀ d < M, …) ∧ 0 < mLevels ∧ q * (mLevels / q) = mLevels ∧ p * (mAngles / p) = mAngles ∧ (∀ c < cC, …) ∧ ∀ j < cS, ∀ h < q, cell j h = 0
  obtain ⟨fY, q0, eq, ep, mono, H⟩ := H
  --> fY : ∀ d < M, ∀ i < mLen z ↑a, ∀ j < mLen w ↑b, 0 < Y d i j ∧ Y d i j < 2 * mO;  q0 : 0 < mLevels
  --> eq : q * (mLevels / q) = mLevels;  ep : p * (mAngles / p) = mAngles
  --> mono : ∀ c < cC, ∀ j < cS, cMu n k c (j - 1) ↑a ↑b ≤ cMu n k c j ↑a ↑b
  --> H : ∀ j < cS, ∀ h < q, cell j h = 0
  refine ⟨Real.exp_le_exp.2 (by grw [mono c hu.1 j hj]), fun s hs => ?_⟩
  --> s : ℝ;  hs : s ∈ unitInterval
  --> ⊢ ‖(slot z).P false a * gate n (… s) * ((slot w).P false b)ᵀ‖ ≤ (fun j => cExp (cMu n k c j ↑a ↑b)) (j - 1) + s * ((fun j => cExp (cMu n k c j ↑a ↑b)) j - (fun j => cExp (cMu n k c j ↑a ↑b)) (j - 1))
  have xY (d l) : Fx _ _ (Y d) _ (f d) _ := h.side sz oz (xZ d l) a (fY d l) fun i a j b => (row mDim mX z a sz.dim).both (row (fun _ => mDim z) Z d b le_rfl) (mDiv mO)
  --> xY : ∀ d < M, Fx (mLen z ↑a) (mLen w ↑b) (Y d) ((slot z).P false a * ((slot w).P false b * (B d)ᵀ)ᵀ) (f d) (5 + 0.5 + 0.5)
  have eg : ∀ e < M, ∀ d ≤ e, gram d e = ∑ i ∈ range (mLen z a), ∑ j ∈ range (mLen w b), f d * val (Y d i j) * (f e * val (Y e i j)) := by
    intro e l d le
    --> e : ℕ;  l : e < M;  d : ℕ;  le : d ≤ e
    simp only [mul_mul_mul_comm (f d) _ (f e), ← mul_sum]
    --> ⊢ gram d e = f d * f e * ∑ i ∈ range (mLen z ↑a), ∑ i_1 ∈ range (mLen w ↑b), val (Y d i i_1) * val (Y e i i_1)
    have r (d) {i} (hi : i ∈ range (mLen z a)) := row (fun _ => mLen w b) Y d (mem_range.1 hi) le_rfl
    --> r : ∀ (d : ℕ) {i : ℕ}, i ∈ range (mLen z ↑a) → Row (mLen w ↑b) (Y d i) (fun x => pack (mLen w ↑b) (Y (x / ((mLen w ↑b + 3) / 2) / mLen z ↑a) (x / ((mLen w ↑b + 3) / 2) % mLen z ↑a)) (x % ((mLen w ↑b + 3) / 2))) (mRow (mLen z ↑a) (mLen w ↑b) d i)
    exact (if_pos le).trans (congrArg _ (sum_congr rfl fun i hi => ((r d hi).both (r e hi) diff).trans <| h.exact (fY d (le.trans_lt l) i (mem_range.1 hi)) (fY e l i (mem_range.1 hi))))
  clear_value gram f Y
  have len {z} (s : Small z) (a) : mLen z a ≤ iN := by unfold mLen; split_ifs; /-> h✝ : a = 0  ⊢ 1 ≤ iN -/ exacts [s.pos.trans_le s.dim, s.rows, s.dim]
  let F (d) := f d • fix (mLen z a) (mLen w b) (Y d)
  have eF : F = fun d => mat iN _ _ fun i j => f d * val (Y d i j) := funext fun _ => (map_smul _ _ _).symm
  --> eF : F = fun d => (mat iN (mLen z ↑a) (mLen w ↑b)) fun i j => f d * val (Y d i j)
  have nF := eF ▸ norm_ser (len sz a) (len sw b) eg
  --> nF : ∀ (u y : ℝ), ‖ser M F (pt u y)‖ = √((∑ n ∈ range (2 * M), Real.cos (↑n * u) * ∑ t ∈ range (3 * M), if mMate M n t < M then gram (min (t / 3) (mMate M n t)) (max (t / 3) (mMate M n t)) * Real.cosh (↑(if t % 3 = 0 then t / 3 - mMate M n t + (mMate M n t - t / 3) else t / 3 + mMate M n t) * y) else 0) / 2)
  obtain ⟨p0, p1⟩ := Nat.mul_ne_zero_iff.1 (ep.trans_ne h.angles.ne')
  --> p0 : p ≠ 0;  p1 : mAngles / p ≠ 0
  have es (l i : ℕ) : sample l i = ‖ser M F (pt (i * (π / (cC * p))) (y l))‖ := by
    simp only [nF, sample, wave, part, ec, mCos]
    generalize mAngles / p = m at ep p1
    --> m : ℕ;  ep : p * m = mAngles;  p1 : m ≠ 0  ⊢ (long)
    congr! 5
    --> a✝ : x✝ ∈ range (2 * M)  ⊢ ↑(x✝ * (i * m)) * (π / ↑(cC * mAngles)) = ↑x✝ * (↑i * (π / (↑cC * ↑p)))
    simp [← ep, field]
  obtain ⟨t, et, i, hi, ht⟩ := hu.angle p0.pos
  --> t : ℝ;  et : ∀ (n : ℕ), Real.cos (↑n * u) = Real.cos (↑n * t);  i : ℕ;  hi : i < p
  --> ht : t ∈ Set.Icc (↑((cC - 1 - c) * p + i) * (π / (↑cC * ↑p))) (↑((cC - 1 - c) * p + (i + 1)) * (π / (↑cC * ↑p)))
  obtain ⟨q0, q1⟩ := Nat.mul_ne_zero_iff.1 (eq.trans_ne q0.ne')
  --> q0 : q ≠ 0;  q1 : mLevels / q ≠ 0
  obtain ⟨l, hl, hs⟩ := exists_step (fun l => l / q) q0.pos (by simpa using hs.1) (by simpa [q0] using hs.2)
  --> l : ℕ;  hl : l < q;  hs : s ∈ Set.Icc (↑l / ↑q) (↑(l + 1) / ↑q)
  obtain ⟨r, hr, er⟩ := (segment_eq_image' ℝ ..).le (Icc_subset_segment hs)
  --> r : ℝ;  hr : r ∈ Set.Icc 0 1;  er : (fun θ => ↑l / ↑q + θ • (↑(l + 1) / ↑q - ↑l / ↑q)) r = s
  obtain ⟨y0, y1, y2, H⟩ := check.1 (H j hj l hl)
  --> y0 : 0 ≤ y (j * q + l);  y1 : y (j * q + l) ≤ y (j * q + l + 1)
  --> y2 : y (j * q + l + 1) ≤ cY (iGrid k) cS
  --> H : ∀ c < cC, ∀ i < p + 1, ∀ e < 2, sample (j * q + l + e) ((cC - 1 - c) * p + i) + rest (j * q + l) ≤ line c j (l + e)
  have mix (a b : ℝ) : a + l / q * b + r * (a + (l + 1 : ℕ) / q * b - (a + l / q * b)) = a + s * b := by simp only [← er, smul_eq_mul]; /-> ⊢ … = a + (↑l / ↑q + r * (↑(l + 1) / ↑q - ↑l / ↑q)) * b -/ ring
  replace H (e b) : ∀ t ∈ [i, i + 1].map fun i => ((cC - 1 - c) * p + i : ℕ) * (π / (cC * p)),
      ‖ser M F (pt t (y (j * q + l + e)))‖ ≤ line c j (l + e) - rest (j * q + l) :=
    List.forall_mem_map.2 fun i m => (es ..).ge.trans (le_sub_iff_add_le.2 (H c hu.1 i (by simp at m; omega) e b))
  have key := rect ht hr y0 y1 (H 0 two_pos) (H 1 one_lt_two)
  --> key : ‖ser M F (pt t (y (j * q + l) + r * (y (j * q + l + 1) - y (j * q + l))))‖ ≤ line c j (l + 0) - rest (j * q + l) + r * (line c j (l + 1) - rest (j * q + l) - (line c j (l + 0) - rest (j * q + l))) + ((↑((cC - 1 - c) * p + (i + 1)) * (π / (↑cC * ↑p)) - ↑((cC - 1 - c) * p + i) * (π / (↑cC * ↑p))) ^ 2 + (y (j * q + l + 1) - y (j * q + l)) ^ 2) / 8 * ∑ d ∈ range M, Real.cosh (↑d * y (j * q + l + 1)) * (↑d ^ 2 * ‖F d‖)
  have hv := (convex_Icc _ _).add_smul_sub_mem ⟨y0, y1⟩ ⟨y0.trans y1, le_rfl⟩ hr
  --> hv : y (j * q + l) + r • (y (j * q + l + 1) - y (j * q + l)) ∈ Set.Icc 0 (y (j * q + l + 1))
  have ev := mix (cY (iGrid k) j) (cY (iGrid k) (j + 1) - cY (iGrid k) j)
  --> ev : cY (iGrid k) j + ↑l / ↑q * (cY (iGrid k) (j + 1) - cY (iGrid k) j) + r * (cY (iGrid k) j + ↑(l + 1) / ↑q * (cY (iGrid k) (j + 1) - cY (iGrid k) j) - (cY (iGrid k) j + ↑l / ↑q * (cY (iGrid k) (j + 1) - cY (iGrid k) j))) = cY (iGrid k) j + s * (cY (iGrid k) (j + 1) - cY (iGrid k) j)
  rw [← level q0 q1 eq hl.le, ← level q0 q1 eq hl] at ev
  --> ev : mY (iGrid k) ((j * q + l) * (mLevels / q)) + r * (mY (iGrid k) ((j * q + l.succ) * (mLevels / q)) - mY (iGrid k) ((j * q + l) * (mLevels / q))) = …
  beta_reduce
  --> ⊢ ‖(slot z).P false a * gate n (∑ d ∈ range (iLen g k), …) * ((slot w).P false b)ᵀ‖ ≤ cExp (cMu n k c (j - 1) ↑a ↑b) + s * (cExp (cMu n k c j ↑a ↑b) - cExp (cMu n k c (j - 1) ↑a ↑b))
  rw [← ev, ← mix]
  change ‖_ * gate n (∑ d ∈ range L, (Bend.T _ d).aeval (pt u (y (j * q + l) + r * (y (j * q + l + 1) - y (j * q + l)))) • A d) * _‖ ≤ line c j l + r * (line c j (l + 1) - line c j l)
  --> ⊢ ‖(slot z).P false a * gate n (∑ d ∈ range L, (Polynomial.aeval (pt u (y (j * q + l) + r * (y (j * q + l + 1) - y (j * q + l))))) (Bend.T (iGrid k) d) • A d) * ((slot w).P false b)ᵀ‖ ≤ line c j l + r * (line c j (l + 1) - line c j l)
  rw [smul_eq_mul] at hv
  --> hv : y (j * q + l) + r * (y (j * q + l + 1) - y (j * q + l)) ∈ Set.Icc 0 (y (j * q + l + 1))
  generalize y _ + _ = v at key hv
  --> v : ℝ;  key : ‖ser M F (pt t v)‖ ≤ …;  hv : v ∈ Set.Icc 0 (y (j * q + l + 1))
  --> ⊢ ‖(slot z).P false a * gate n (∑ d ∈ range L, (Polynomial.aeval (pt u v)) (Bend.T (iGrid k) d) • A d) * ((slot w).P false b)ᵀ‖ ≤ …
  rw [show ‖ser M F (pt t v)‖ = ‖ser M F (pt u v)‖ by simp only [nF, et], sub_sub_sub_cancel_right, sub_add_eq_add_sub, l.add_zero] at key
  --> key : ‖ser M F (pt u v)‖ ≤ line c j l + r * (line c j (l + 1) - line c j l) - rest (j * q + l) + …
  have o {z} (o : Op (slot z).X (mPhi z)) (a) : Op ((slot z).P false a) (if a.1 = 1 then mPhi z else 1) := by fin_cases a; exacts [.eye, o, .tails]
  replace o {X x} (l : ‖X‖ ≤ x) : ‖(slot z).P false a * X * ((slot w).P false b)ᵀ‖ ≤ phi x := by
    have := sz.φ; have := sw.φ
    --> this✝ : 1 ≤ mPhi z;  this : 1 ≤ mPhi w
    grw [mul_assoc, o oz a _, ← Matrix.frobenius_norm_transpose, Matrix.transpose_mul, Matrix.transpose_transpose, o ow b _, Matrix.frobenius_norm_transpose, l]
  replace W := o (W hv.1 hv.2 y2)
  --> W : ‖(slot z).P false a * (… - ser M B (pt u v)) * ((slot w).P false b)ᵀ‖ ≤ phi (warp ((j * q + l + 1) * (mLevels / q)))
  rw [Matrix.mul_sub, Matrix.sub_mul] at W
  --> W : ‖(slot z).P false a * … * ((slot w).P false b)ᵀ - (slot z).P false a * ser M B (pt u v) * ((slot w).P false b)ᵀ‖ ≤ …
  refine (norm_le_norm_add_const_of_dist_le ((dist_eq_norm ..).trans_le W)).trans ?_
  --> ⊢ ‖(slot z).P false a * ser M B (pt u v) * ((slot w).P false b)ᵀ‖ + phi (warp ((j * q + l + 1) * (mLevels / q))) ≤ …
  simp only [Matrix.transpose_mul, Matrix.transpose_transpose, ← mul_assoc] at xY
  --> xY : ∀ d < M, Fx (mLen z ↑a) (mLen w ↑b) (Y d) ((slot z).P false a * B d * ((slot w).P false b)ᵀ) (f d) (5 + 0.5 + 0.5)
  grw [mul_ser, ser_near (fun d l => (xY d l).le) hv.1 hv.2, key, add_assoc (_ - _), add_assoc (_ - _), sub_add, sub_le_self_iff, sub_nonneg,
    mul_sum, ← sum_add_distrib]
  --> ⊢ ∑ x ∈ range M, (((↑((cC - 1 - c) * p + (i + 1)) * (π / (↑cC * ↑p)) - ↑((cC - 1 - c) * p + i) * (π / (↑cC * ↑p))) ^ 2 + (y (j * q + l + 1) - y (j * q + l)) ^ 2) / 8 * (Real.cosh (↑x * y (j * q + l + 1)) * (↑x ^ 2 * ‖F x‖)) + Real.cosh (↑x * y (j * q + l + 1)) * (f x * ((5 + 0.5 + 0.5) * ↑iN))) + … ≤ rest (j * q + l)
  refine add_le_add (sum_congr rfl fun d hd => ?_).le le_rfl
  --> d : ℕ;  hd : d ∈ range M
  --> ⊢ … * (Real.cosh (↑d * y (j * q + l + 1)) * (↑d ^ 2 * ‖F d‖)) + Real.cosh (↑d * y (j * q + l + 1)) * (f d * ((5 + 0.5 + 0.5) * ↑iN)) = cosh ((j * q + l + 1) * (mLevels / q)) d * (((π / ↑(cC * p)) ^ 2 + (y (j * q + l + 1) - y (j * q + l)) ^ 2) / 8 * bend d + f d * ↑(6 * iN))
  simp only [eF, norm_mat (len sz a) (len sw b), bend, eg d (mem_range.1 hd) d le_rfl, ← sq, ec, y]
  push_cast
  ring_nf

end
end Band
end

section -- Coll.Facts
open Lean Elab Meta in
/-- `facts% h c` is the conjunction `h`, from its first member that mentions the constant `c`. -/
elab "facts% " h:term:max c:ident : term => do
  let c ← realizeGlobalConstNoOverloadWithInfo c
  let mut p ← Term.elabTerm h none
  let mut t ← whnfD (← inferType p)
  repeat
    let some (a, b) := t.and? | throwError "no fact mentions {c}"
    if a.containsConst (· == c) then break
    (p, t) := (mkApp3 (.const ``And.right []) a b p, b)
  mkExpectedTypeHint p t
end

section -- Band.Run
/-! The assertions of h4/band/band.txt give `Norms`. -/

namespace Band.Run
open Coll Finset Numerics
open scoped Real Matrix Matrix.Norms.Frobenius
noncomputable section
set_option maxHeartbeats 400000

abbrev C : Exact.Circuit :=
  ⟨xSize, xSpaces, xCoefs, xKind, xA, xB, xRow, xCol, xTerm, xCoef, xDeg, xDen, xPos, xNeg, xDual, xOut⟩
abbrev I : Input := ⟨iBins, iHalf, iDim, iT, iLen, iA, iGrid, iNodes, iX, iW, iJ, iTau⟩
abbrev A : Advice := ⟨cC, cS, cY, cSpace, cSort, cLeaf, fun s k => .of fun a b => cExp (cT s k a b),
  fun n k c j => .of fun a b => cExp (cMu n k c j a b), fun n k => cExp (cEta n k)⟩

variable {n k z w σ τ r c L : ℕ} {G : CMat iN} {g : Exact.Mat 3}

theorem at_opp : mAt (opp (opp σ)) k = mAt σ k := by
  obtain _ | _ | _ | _ | _ | _ | _ | _ := σ <;> rfl

theorem opp_dual : opp (dual σ) = dual (opp σ) := by grind [opp, dual]

theorem at_dual (hk : k < iBins) : mAt (dual σ) k = mAt σ (iBins - 1 - k) := by
  obtain _ | _ | _ | _ | _ | _ | _ | _ := σ <;> simp [dual, mAt] <;> omega

theorem shear_eye : shear z n k * eye iN n = eye iN n * shear z n k := by simp [shear, mul_add, add_mul]

theorem shear_zero : shear z n 0 = 1 := add_eq_left.2 (map_zero _)

theorem small (h : mSlot z w = 0) : Small z :=
  have ⟨a, b, c, _, d, _, _, _, e⟩ := check.1 h
  ⟨a, b, c, d, e⟩

theorem cross (h : Base) {A B a b} (hn : n ≤ iN) (p : Fits r n A) (q : Fits c n B) :
    a • fix r n A * (b • fix c n B)ᵀ = mat iN r c fun i j => a * b * exact n (A i) (B j) := by
  rw [Matrix.transpose_smul, smul_mul_smul_comm, fix, fix, mat_transpose, mat_mul hn, ← map_smul]
  --> ⊢ (mat iN r c) ((a * b) • fun i j => ∑ t ∈ range n, val (A i t) * val (B j t)) = …
  exact mat_congr fun i a j b => congrArg _ (h.exact (p i a) (q j b)).symm

def Raw (z w : ℕ) : Prop := mSlot z w = 0 ∧ ∀ t < 2, Form (mRows z) (mSize z w t) (mCross z w t)

theorem Raw.ok (H : Raw z w) (h : Base) (sw : Small w) : (slot z).Ok (slot w) := by
  obtain ⟨d0, d, r, e, φ, D, inv, head, f⟩ := check.1 H.1
  --> d0 : 0 < mDim z;  d : mDim z ≤ iN;  r : mRows z ≤ iN;  e : mDim w = mDim z;  φ : 1 ≤ mPhi z
  --> D : 1 ≤ mGain z;  inv : mInverse z w = 0;  head : ∀ i < mRows z, mX z i 0 = mO
  --> f : ∀ i < mRows z, ∀ j < mDim z, 0 < mX z i j ∧ mX z i j < 2 * mO
  refine ⟨d0, e, ?_, φ, D, ?_, by simp [slot, fix], ?_, ?_⟩
  --> ⊢ (slot z).S * (slot w).Sᵀ = 1
  · have : mat iN _ _ (turn z (mDim z) 2 (turn w (mDim z) 2 _)) = eye iN (mDim z) := mat_congr (check.1 inv)
    --> this : (mat iN (mDim z) (mDim z)) (turn z (mDim z) 2 (turn w (mDim z) 2 ((fun d i j => if i = j then 1 else 0) 0))) = eye iN (mDim z)
    rw [turn_eq d d] at this
    --> this : shear z (mDim z) 2 * (mat iN (mDim z) (mDim z)) … * (shear w (mDim z) 2)ᵀ = eye iN (mDim z)
    change _ * eye iN _ * _ = _ at this
    --> this : shear z (mDim z) 2 * eye iN (mDim z) * (shear w (mDim z) 2)ᵀ = eye iN (mDim z)
    simpa [slot, e, shear, mul_add, add_mul, mat_transpose, add_assoc] using this
  --> ⊢ (slot z).X * eye iN 1 = 0
  · refine Matrix.transpose_injective ?_
    --> ⊢ ((slot z).X * eye iN 1)ᵀ = 0ᵀ
    simp [slot, fix, mat_transpose]
    --> ⊢ (mPhi z = 0 ∨ mO = 0) ∨ ((mat iN (min 1 (mDim z)) (mRows z)) fun i j => val (mX z j i)) = 0
    exact .inr ((mat_congr (by simp +contextual [head, val])).trans (map_zero _))
  --> ⊢ Op (slot z).X (slot z).φ
  · change Op _ (mPhi z)
    --> ⊢ Op (slot z).X (mPhi z)
    convert ((H.2 0 two_pos).op r d).smul (abs_of_nonneg (zero_le_one.trans φ)).le
    --> ⊢ (slot z).X = mPhi z • (mat iN (mRows z) (mSize z w 0)) (mCross z w 0)
    simp only [slot, fix, ← map_smul]
    --> ⊢ (mat iN (mRows z) (mDim z)) ((mPhi z / ↑mO) • fun i j => val (mX z i j)) = (mat iN (mRows z) (mSize z w 0)) (mPhi z • mCross z w 0)
    exact mat_congr fun _ _ _ _ => mul_comm_div _ _ _
  --> ⊢ Op ((slot z).D⁻¹ • ((slot z).X * (slot w).Xᵀ)) 1
  · convert (H.2 1 one_lt_two).op r sw.rows
    --> ⊢ (slot z).D⁻¹ • ((slot z).X * (slot w).Xᵀ) = (mat iN (mRows z) (mSize z w 1)) (mCross z w 1)
    simp only [slot, e, cross h d f (e ▸ sw.fits)]
    --> ⊢ ((mGain z)⁻¹ • (mat iN (mRows z) (mRows w)) fun i j => mPhi z / ↑mO * (mPhi w / ↑mO) * exact (mDim z) (mX z i) (mX w j)) = …
    rw [← map_smul]
    --> ⊢ (mat iN (mRows z) (mRows w)) ((mGain z)⁻¹ • …) = …
    refine mat_congr fun i a j b => (inv_mul_eq_div ..).trans ((mul_div_right_comm ..).trans (congrArg _ ?_))
    --> i : ℕ;  a : i < mRows z;  j : ℕ;  b : j < mRows w
    --> ⊢ exact (mDim z) (mX z i) (mX w j) = (fun x o => ↑(∑ r ∈ range ((mDim z + 1) / 2), mMul (mXX (x + (r + 1))) (mXX (o + (r + 1))) + mDim z * mO * mO) - ↑(mO * (mXX x + mXX o))) (mRow iN iN z i) (mRow iN iN w j)
    exact ((row mDim mX z (a.trans_le r) d).both (by rw [← e]; exact row mDim mX w (b.trans_le sw.rows) sw.dim) diff).symm

theorem wall (h : Base) (s : ∀ σ, ∀ l ≤ k + 1, Small (mAt σ l) ∧ (slot (mAt σ l)).Ok (slot (mAt (opp σ) l))) (H : mWall σ k = 0) :
    Wall (slot (mAt σ k)) (slot (mAt (opp σ) k)) (slot (mAt σ (k + 1))) (slot (mAt (opp σ) (k + 1)))
      (cx (I.trans iN (cSpace σ) k)) (A.t σ k) := by
  delta mWall at H
  extract_lets -underBinder -merge z w u v m n _ _ _ _ G _ _ XY e at H
  --> z w u v m n : ℕ;  A✝ B0✝ B✝ G0✝ G : ℕ → ℕ → ℕ → ℝ;  X✝ Y✝ : ℕ → ℕ;  XY : ℕ → ℕ → ℝ;  e : ℝ
  --> H : (if iDim (cSpace σ) k = m ∧ iDim (cSpace σ) (k + 1) = n ∧ mRows w = mRows z ∧ ∀ a < 3, ∀ b < 3, (if a ≠ b then 0 else if a = 0 then |G 0 0 0| else if a = 1 then mGain v else 0) + mPhi v * e * mPhi u ≤ cExp (cT σ k a b) then 0 else 1) = 0
  obtain ⟨em, en, er, H⟩ := check.1 H
  --> em : iDim (cSpace σ) k = m;  en : iDim (cSpace σ) (k + 1) = n;  er : mRows w = mRows z
  --> H : ∀ a < 3, ∀ b < 3, (if a ≠ b then 0 else if a = 0 then |G 0 0 0| else if a = 1 then mGain v else 0) + mPhi v * e * mPhi u ≤ cExp (cT σ k a b)
  obtain ⟨sz : Small z, -, eu : mDim u = m, -⟩ := s σ k k.le_succ
  --> sz : Small z;  eu : mDim u = m;  φ✝ : 1 ≤ (slot (mAt σ k)).φ;  D✝ : 1 ≤ (slot (mAt σ k)).D
  --> head✝ : (slot (mAt σ k)).X * eye iN 1 = 0
  --> pad✝ : (slot (mAt σ k)).X * eye iN (slot (mAt σ k)).d = (slot (mAt σ k)).X
  --> X✝ : Op (slot (mAt σ k)).X (slot (mAt σ k)).φ
  --> cross✝ : Op ((slot (mAt σ k)).D⁻¹ • ((slot (mAt σ k)).X * (slot (mAt (opp σ) k)).Xᵀ)) 1
  have sw : Small w := (s _ _ le_rfl).1
  have ev : n = mDim v := (s σ _ le_rfl).2.d
  change Wall (slot z) (slot u) (slot v) (slot w) (mat iN (iDim _ _) (iDim _ _) (iT _ _)) _
  --> ⊢ Wall (slot z) (slot u) (slot v) (slot w) ((mat iN (iDim (cSpace σ) k) (iDim (cSpace σ) (k + 1))) (iT (cSpace σ) k)) (A.t σ k)
  let X (i t) := if mSign z t = 0 then mX z t i else 2 * mO - mX z t i
  let J := diag iN (mRows z) fun t => if mSign z t = 0 then 1 else -1
  have eJ : J * (slot z).X = ((mPhi z / mO) • fix m (mRows z) X)ᵀ := by
    simp [J, slot, fix, mat_transpose]
    --> ⊢ ((mPhi z / ↑mO) • (mat iN (mRows z) (mDim z)) fun i j => if mSign z i = 0 then val (mX z i j) else -val (mX z i j)) = (mPhi z / ↑mO) • (mat iN (mRows z) m) fun i j => val (X j i)
    refine congrArg _ (mat_congr fun i a j b => ?_)
    --> i : ℕ;  a : i < mRows z;  j : ℕ;  b : j < mDim z
    --> ⊢ (if mSign z i = 0 then val (mX z i j) else -val (mX z i j)) = val (X j i)
    split_ifs with p <;> simp [X, val, p, (sz.fits i a j b).2.le]; /-> p : ¬mSign z i = 0  ⊢ ↑mO - ↑(mX z i j) = 2 * ↑mO - ↑(mX z i j) - ↑mO -/ ring
  have E (i a j b) : XY (mRow m (mRows z) 0 i) (mRow n (mRows z) 0 j) = exact (mRows z) (X i) (mX w · j) :=
    (row (m := m) (fun _ => mRows z) (fun _ => X) 0 a le_rfl).both (row (m := n) (fun _ => mRows z) (fun _ i t => mX w t i) 0 b le_rfl) diff
  unfold e at H
  --> H : ∀ a < 3, ∀ b < 3, … + mPhi v * √(∑ i ∈ range m, ∑ j ∈ range n, ((G 0 i j - if i + j = 0 then G 0 0 0 else 0) - mPhi z / ↑mO * (mPhi w / ↑mO) * XY (mRow m (mRows z) 0 i) (mRow n (mRows z) 0 j)) ^ 2) * mPhi u ≤ cExp (cT σ k a b)
  rw [← norm_mat sz.dim sw.dim, mat_congr fun i a j b => by rw [E i a j b], ← Matrix.frobenius_norm_transpose] at H
  --> H : ∀ a < 3, ∀ b < 3, … + mPhi v * ‖((mat iN (mDim z) (mDim w)) fun i j => … - mPhi z / ↑mO * (mPhi w / ↑mO) * exact (mRows z) (X i) fun x => mX w x j)ᵀ‖ * mPhi u ≤ cExp (cT σ k a b)
  refine ⟨G 0 0 0, J, _, .diag fun _ => by split_ifs <;> simp, ?_, ?_,
    fun a b => (add_le_add (by fin_cases a <;> fin_cases b <;> rfl) le_rfl).trans (H a a.2 b b.2)⟩
  --> ⊢ eye iN (slot v).d * ((mat iN (mDim z) (mDim w)) fun i j => (G 0 i j - if i + j = 0 then G 0 0 0 else 0) - mPhi z / ↑mO * (mPhi w / ↑mO) * exact (mRows z) (X i) fun x => mX w x j)ᵀ = ((mat iN (mDim z) (mDim w)) fun i j => (G 0 i j - if i + j = 0 then G 0 0 0 else 0) - mPhi z / ↑mO * (mPhi w / ↑mO) * exact (mRows z) (X i) fun x => mX w x j)ᵀ
  · simp [mat_transpose, slot, ← ev, n]
  --> ⊢ (slot v).S * …ᵀ * (slot u).Sᵀ = G 0 0 0 • eye iN 1 + ((mat iN (mDim z) (mDim w)) fun i j => (G 0 i j - if i + j = 0 then G 0 0 0 else 0) - mPhi z / ↑mO * (mPhi w / ↑mO) * exact (mRows z) (X i) fun x => mX w x j)ᵀ + (slot w).Xᵀ * J * (slot z).X
  have eG : mat iN m n (G 0) = _ := turn_eq (z := u) (w := v) (k := 2) (l := 2) (A := iT (cSpace σ) k) sz.dim sw.dim
  --> eG : (mat iN m n) (G 0) = shear u (mDim z) 2 * (mat iN (mDim z) (mDim w)) (iT (cSpace σ) k) * (shear v (mDim w) 2)ᵀ
  apply Matrix.transpose_injective
  --> ⊢ (… * (slot u).Sᵀ)ᵀ = (… + (slot w).Xᵀ * J * (slot z).X)ᵀ
  rw [mul_assoc _ J, eJ, em, en]
  --> ⊢ ((slot v).S * ((mat iN m n) (iT (cSpace σ) k))ᵀ * (slot u).Sᵀ)ᵀ = (… + (slot w).Xᵀ * ((mPhi z / ↑mO) • fix m (mRows z) X)ᵀ)ᵀ
  simp only [Matrix.transpose_add, Matrix.transpose_mul, Matrix.transpose_transpose, ← mul_assoc]
  --> ⊢ (slot u).S * (mat iN m n) (iT (cSpace σ) k) * (slot v).Sᵀ = ((G 0 0 0 • eye iN 1)ᵀ + (mat iN (mDim z) (mDim w)) …) + (mPhi z / ↑mO) • fix m (mRows z) X * (slot w).X
  rw [show (slot w).X = ((mPhi w / mO) • fix n (mRows z) fun i t => mX w t i)ᵀ by simp [slot, fix, mat_transpose, er, n],
    cross h sz.rows (fun i a j b => by have := sz.fits j b i a; unfold X; split_ifs <;> omega) fun i a j b => sw.fits j (er ▸ b) i a]
  --> ⊢ … = … + (mat iN m (mDim w)) fun i j => mPhi z / ↑mO * (mPhi w / ↑mO) * exact (mRows z) (X i) fun j_1 => mX w j_1 j
  simp only [slot, eu, ← ev]
  --> ⊢ shear u m 2 * (mat iN m n) (iT (cSpace σ) k) * (shear v n 2)ᵀ = …
  refine eG.symm.trans (Matrix.ext fun i j => ?_)
  --> i j : Fin iN  ⊢ (mat iN m n) (G 0) i j = (… + …) i j
  have := sz.pos; have := sw.pos
  --> this✝ : 0 < mDim z;  this : 0 < mDim w
  simp only [Matrix.add_apply, Matrix.transpose_apply, eye, diag, ← map_smul, mat_apply, ← Complex.ofReal_add, m, n]
  refine congrArg _ ?_
  split_ifs <;> first | omega | exact (add_eq_of_eq_sub (by rw [add_sub]; congr 1; simp <;> split_ifs <;> first | omega | simp [show (i : ℕ) = 0 by omega, show (j : ℕ) = 0 by omega])).symm | simp

def Cone (k σ τ : ℕ) := Hull (Gen (slot (mAt σ k)) (slot (mAt (opp σ) k)) (slot (mAt τ k)) (slot (mAt (opp τ) k)))

variable (h : Facts)
include h

theorem raw (σ) (hk : k < iBins) : Raw (mAt σ k) (mAt (opp σ) k) := by
  obtain ⟨-, -, -, -, -, -, -, -, -, H⟩ := (facts% h mSlot).1
  --> H : ∀ k < iBins, ∀ s < 4, mSlot (mAt s k) (mAt (cOpp s) k) = 0 ∧ (∀ t < 2, psd (mRows (mAt s k) + mSize (mAt s k) (mAt (cOpp s) k) t) fun i j => mForm (mAt s k) (mAt (cOpp s) k) t i j) ∧ (iBins ≤ k + 1 ∨ mWall s k = 0)
  have H (k a σ b) : Raw (mAt σ k) (mAt (opp σ) k) := (H k a σ b).imp_right (·.1)
  by_cases l : σ < 4
  --> l : σ < 4
  · exact H k hk σ l
  --> l : ¬σ < 4
  have p : iBins - 1 - k < iBins := by omega
  simpa only [opp_dual, at_dual p, show iBins - 1 - (iBins - 1 - k) = k by omega] using H _ p (dual σ) (by unfold dual; /-> ⊢ (if σ = 0 then 0 else 7 - σ) < 4 -/ split_ifs <;> omega)

theorem base : Base :=
  have ⟨a, b, c, d, _⟩ := (facts% h mSlot).1
  have s := small (raw h 0 a).1
  ⟨s.pos.trans_le (s.dim.trans b), b, d, c⟩

theorem ok (σ) (hk : k < iBins) : (slot (mAt σ k)).Ok (slot (mAt (opp σ) k)) :=
  (raw h σ hk).ok (base h) (small (raw h _ hk).1)

theorem ok' (σ) (hk : k < iBins) : (slot (mAt (opp σ) k)).Ok (slot (mAt σ k)) := at_opp (σ := σ) ▸ ok h _ hk

theorem new (hk : k < iBins) (l : eye iN (mDim (mAt σ k)) * G * eye iN (mDim (mAt τ k)) = G)
    (H : ∀ a b, ‖(slot (mAt σ k)).P false a * ((slot (mAt σ k)).S * G * (slot (mAt τ k)).Sᵀ) * ((slot (mAt τ k)).P false b)ᵀ‖ ≤ g a b) :
    Cone k σ τ G g := by
  refine Gen.hull ⟨false, false, _, l.symm.trans ?_, H⟩
  --> ⊢ eye iN (mDim (mAt σ k)) * G * eye iN (mDim (mAt τ k)) = (slot (mAt (opp σ) k)).Sᵀ * (slot (mAt σ k)).E (slot (mAt (opp σ) k)) false * ((slot (mAt σ k)).S * G * (slot (mAt τ k)).Sᵀ) * ((slot (mAt (opp τ) k)).Sᵀ * (slot (mAt τ k)).E (slot (mAt (opp τ) k)) false)ᵀ
  have e (σ) : eye iN (mDim (mAt σ k)) = (slot (mAt (opp σ) k)).Sᵀ * (eye iN (mDim (mAt σ k)) * (slot (mAt σ k)).S) := by
    refine .trans ?_ (congrArg _ shear_eye)
    --> ⊢ eye iN (mDim (mAt σ k)) = (slot (mAt (opp σ) k)).Sᵀ * (shear (mAt σ k) (mDim (mAt σ k)) 2 * eye iN (mDim (mAt σ k)))
    exact (mul_assoc ..).symm.trans (congr($(mul_eq_one_comm.1 (ok h σ hk).inv) * _).trans (one_mul _)) |>.symm
  simpa [mul_assoc, Slot.E, slot] using congr($(e σ) * G * $(e τ)ᵀ)

variable [NeZero iN]

theorem leaf (wf : C.Wf) (hk : k < iBins) (hn : n < xSize) (l : cLeaf n = 1) (H : mBin k = 0) :
    (∃ f, Entire f ∧ (∀ x : ℝ, cx (C.val (I.bent C iN) n k x) = f x) ∧ ∀ c, ∀ j < cS, ∀ u, In cC c (Real.cos u) → letI μ := A.μ n k c; letI y := cY (iGrid k);
      Below 0 (μ (j - 1)) ∧ Below (μ (j - 1)) (μ j) ∧ ∀ t ∈ unitInterval,
        Cone k (cSort (4 * n)) (cSort (4 * n + 1)) (f (pt u (y j + t * (y (j + 1) - y j)))) (μ (j - 1) + t • (μ j - μ (j - 1)))) ∧
    ∀ i < iNodes (iGrid k), Cone k (cSort (4 * n)) (cSort (4 * n + 1))
      (cx (I.val C iN n k i - C.val (I.bent C iN) n k (iX (iGrid k) i))) (.of fun _ _ => cExp (cEta n k)) := by
  replace H := (check.1 H n hn).neg_resolve_left l
  --> H : mLeaf n k (if xKind n = 0 then n else xB n / 4) (mAt (cSort (4 * n)) k) (mAt (cSort (4 * n + 1)) k) = 0
  have new {G g} := @new k (cSort (4 * n)) (cSort (4 * n + 1)) G g h hk
  --> new : ∀ {G : CMat iN} {g : Exact.Mat 3}, eye iN (mDim (mAt (cSort (4 * n)) k)) * G * eye iN (mDim (mAt (cSort (4 * n + 1)) k)) = G → (∀ (a b : Fin 3), ‖(slot (mAt (cSort (4 * n)) k)).P false a * ((slot (mAt (cSort (4 * n)) k)).S * G * (slot (mAt (cSort (4 * n + 1)) k)).Sᵀ) * ((slot (mAt (cSort (4 * n + 1)) k)).P false b)ᵀ‖ ≤ g a b) → Cone k (cSort (4 * n)) (cSort (4 * n + 1)) G g
  have oz := ok h (cSort (4 * n)) hk
  --> oz : (slot (mAt (cSort (4 * n)) k)).Ok (slot (mAt (opp (cSort (4 * n))) k))
  have ow := ok h (cSort (4 * n + 1)) hk
  --> ow : (slot (mAt (cSort (4 * n + 1)) k)).Ok (slot (mAt (opp (cSort (4 * n + 1))) k))
  have sz := small (raw h (cSort (4 * n)) hk).1
  --> sz : Small (mAt (cSort (4 * n)) k)
  have sw := small (raw h (cSort (4 * n + 1)) hk).1
  --> sw : Small (mAt (cSort (4 * n + 1)) k)
  generalize mAt (cSort (4 * n)) k = z, mAt (cSort (4 * n + 1)) k = w, eg : (if xKind n = 0 then n else _) = g at H new oz ow sz sw
  --> z w g : ℕ;  eg : (if xKind n = 0 then n else xB n / 4) = g;  H : mLeaf n k g z w = 0
  --> new : ∀ {G : CMat iN} {g : Exact.Mat 3}, eye iN (mDim z) * G * eye iN (mDim w) = G → (∀ (a b : Fin 3), ‖(slot z).P false a * ((slot z).S * G * (slot w).Sᵀ) * ((slot w).P false b)ᵀ‖ ≤ g a b) → …
  --> oz : (slot z).Ok (slot (mAt (opp (cSort (4 * n))) k))
  --> ow : (slot w).Ok (slot (mAt (opp (cSort (4 * n + 1))) k));  sz : Small z;  sw : Small w
  simp only [mLeaf, Nat.add_eq_zero_iff, check, and_assoc] at H
  --> H : (if xKind n = 0 then iDim (xRow g) k = mDim z else xKind n = 2 ∧ xKind g = 0 ∧ xA n = 4 * g + 1 ∧ xB n = 4 * g ∧ z = w) ∧ iGrid k < iGrids ∧ iLen g k ≤ mDeg (iGrid k) ∧ iDim (xCol g) k = mDim w ∧ mLetter n k g z w = 0
  obtain ⟨kind, grid, len, ec, H⟩ := H
  --> kind : if xKind n = 0 then iDim (xRow g) k = mDim z else xKind n = 2 ∧ xKind g = 0 ∧ xA n = 4 * g + 1 ∧ xB n = 4 * g ∧ z = w
  --> grid : iGrid k < iGrids;  len : iLen g k ≤ mDeg (iGrid k);  ec : iDim (xCol g) k = mDim w
  --> H : mLetter n k g z w = 0
  obtain ⟨β0, β1, β⟩ := (facts% h mBent).1
  --> β0 : 0 ≤ mBeta;  β1 : mBeta ≤ 1;  β : ∀ g < iGrids, ∀ d < mDeg g, mBent g d = 0
  replace β (d l) := β _ grid d (len.trans_lt' l)
  --> β : ∀ d < iLen g k, mBent (iGrid k) d = 0
  obtain ⟨⟨s, hs, eta⟩, H⟩ := (base h).letter sz sw oz.X ow.X (by split_ifs at kind ⊢ <;> omega) β0 β1 β H
  --> H : ∀ (c j : ℕ), j < cS → ∀ (u : ℝ), In cC c (Real.cos u) → ∀ (a b : Fin 3), Block n k z w c j (fun s => ∑ d ∈ range (iLen g k), (Polynomial.aeval (pt u (cY (iGrid k) j + s * (cY (iGrid k) (j + 1) - cY (iGrid k) j)))) (Bend.T (iGrid k) d) • turned n k g z w d) a b
  --> s : ℝ;  hs : ∑ d ∈ range (iLen g k), 2 * ‖turned n k g z w d‖ ≤ s
  --> eta : mPhi z * mPhi w * (mDelta * mGate n s) ≤ cExp (cEta n k)
  let F (d) := mat iN (iDim (xRow g) k) (mDim w) (iA g k d)
  have letter (a : g < xSize) (b : xKind g = 0) : (∀ x : ℝ, cx (C.val (I.bent C iN) g k x) = ∑ d ∈ range (iLen g k), (Bend.T (iGrid k) d).aeval (x : ℂ) • F d) ∧
      ∀ i, cx (I.val C iN g k i) = ∑ d ∈ range (iLen g k), (iTau (iGrid k) i d : ℂ) • F d := by
    rw [wf.val_eq _ a, I.val_eq iN wf a]
    --> ⊢ (∀ (x : ℝ), cx (C.step (I.bent C iN) (C.val (I.bent C iN)) g k x) = …) ∧ ∀ (i : ℕ), cx (I.step C (I.val C iN) g k i) = …
    simp [Exact.Circuit.step, Input.step, b, Input.bent, Input.coef, F, mat, ec, ← Complex.coe_smul,
      show ∀ (x : ℝ) (p : Polynomial ℝ), p.aeval (x : ℂ) = p.eval x from Polynomial.aeval_algebraMap_apply_eq_algebraMap_eval]
  obtain ⟨e1, e2, e3⟩ : (∀ x : ℝ, cx (C.val (I.bent C iN) n k x) = gate n (∑ d ∈ range (iLen g k), (Bend.T (iGrid k) d).aeval (x : ℂ) • F d)) ∧
      (∀ i, cx (I.val C iN n k i) = gate n (∑ d ∈ range (iLen g k), (iTau (iGrid k) i d : ℂ) • F d)) ∧
      ∀ t : ℕ → ℂ, letI G := gate n (∑ d ∈ range (iLen g k), t d • F d)
      eye iN (mDim z) * G * eye iN (mDim w) = G ∧
        (slot z).S * G * (slot w).Sᵀ = gate n (∑ d ∈ range (iLen g k), t d • turned n k g z w d) := by
    unfold gate turned
    split_ifs at kind eg ⊢ with e
    --> e : xKind n = 0;  kind : iDim (xRow g) k = mDim z;  eg : n = g  ⊢ (long)
    · subst eg
      --> len : iLen n k ≤ mDeg (iGrid k);  ec : iDim (xCol n) k = mDim w;  H✝ : mLetter n k n z w = 0
      --> β : ∀ d < iLen n k, mBent (iGrid k) d = 0
      --> H : ∀ (c j : ℕ), j < cS → ∀ (u : ℝ), In cC c (Real.cos u) → ∀ (a b : Fin 3), Block n k z w c j (fun s => ∑ d ∈ range (iLen n k), … • turned n k n z w d) a b
      --> hs : ∑ d ∈ range (iLen n k), 2 * ‖turned n k n z w d‖ ≤ s
      --> letter : n < xSize → xKind n = 0 → (∀ (x : ℝ), cx (C.val (I.bent C iN) n k x) = ∑ d ∈ range (iLen n k), …) ∧ ∀ (i : ℕ), cx (I.val C iN n k i) = ∑ d ∈ range (iLen n k), ↑(iTau (iGrid k) i d) • F d
      --> kind : iDim (xRow n) k = mDim z  ⊢ (long)
      exact ⟨(letter hn e).1, (letter hn e).2, by simp [mul_sum, sum_mul, F, kind, slot]⟩
    --> e : ¬xKind n = 0;  kind : xKind n = 2 ∧ xKind g = 0 ∧ xA n = 4 * g + 1 ∧ xB n = 4 * g ∧ z = w
    --> eg : xB n / 4 = g  ⊢ (long)
    obtain ⟨e2, e0, ea, eb, rfl⟩ := kind
    --> e2 : xKind n = 2;  e0 : xKind g = 0;  ea : xA n = 4 * g + 1;  eb : xB n = 4 * g
    --> new : ∀ {G : CMat iN} {g : Exact.Mat 3}, eye iN (mDim z) * G * eye iN (mDim z) = G → (∀ (a b : Fin 3), ‖(slot z).P false a * ((slot z).S * G * (slot z).Sᵀ) * ((slot z).P false b)ᵀ‖ ≤ g a b) → …
    --> ow : (slot z).Ok (slot (mAt (opp (cSort (4 * n + 1))) k));  sw : Small z
    --> ec : iDim (xCol g) k = mDim z;  H✝ : mLetter n k g z z = 0
    --> H : ∀ (c j : ℕ), j < cS → ∀ (u : ℝ), In cC c (Real.cos u) → ∀ (a b : Fin 3), Block n k z z c j (fun s => ∑ d ∈ range (iLen g k), … • turned n k g z z d) a b
    --> hs : ∑ d ∈ range (iLen g k), 2 * ‖turned n k g z z d‖ ≤ s
    --> eta : mPhi z * mPhi z * (mDelta * mGate n s) ≤ cExp (cEta n k)  ⊢ (long)
    obtain ⟨a, b⟩ := letter (eg ▸ (wf.mul n hn e2).2.1.trans hn) e0
    --> a : ∀ (x : ℝ), cx (C.val (I.bent C iN) g k x) = ∑ d ∈ range (iLen g k), (Polynomial.aeval ↑x) (Bend.T (iGrid k) d) • F d
    --> b : ∀ (i : ℕ), cx (I.val C iN g k i) = ∑ d ∈ range (iLen g k), ↑(iTau (iGrid k) i d) • F d  ⊢ (long)
    rw [wf.val_eq _ hn, I.val_eq iN wf hn, ← and_assoc]
    refine ⟨by simp [Exact.Circuit.step, Input.step, Exact.Data.ref, Input.ref, e2, ea, eb, Nat.mul_add_div, cx_transpose, a, b,
      show (4 * g + 1) / 2 % 2 = 0 ∧ 4 * g / 2 % 2 = 0 ∧ (4 * g + 1) % 2 = 1 ∧ 4 * g % 2 = 0 by omega], fun t => ?_⟩
    --> t : ℕ → ℂ  ⊢ (long)
    have e (S X : CMat iN) : S * (Xᵀ * X) * Sᵀ = (X * Sᵀ)ᵀ * (X * Sᵀ) := by simp [mul_assoc]
    nth_rw 2 [show eye iN (mDim z) = (eye iN (mDim z))ᵀ by simp]
    rw [e, e, sum_mul, sum_mul]
    simp [F, shear_zero]
  refine ⟨⟨fun x => gate n (∑ d ∈ range (iLen g k), (Bend.T (iGrid k) d).aeval x • F d), ?_, e1, fun c j hj u p => ⟨fun _ _ => Real.exp_nonneg _,
    fun a b => (H c j hj u p a b).1, fun t m => new (e3 _).1 fun a b => by rw [(e3 _).2]; exact (H c j hj u p a b).2 t m⟩⟩, fun i hi => ?_⟩
  --> ⊢ Entire fun x => gate n (∑ d ∈ range (iLen g k), (Polynomial.aeval x) (Bend.T (iGrid k) d) • F d)
  · unfold gate; split_ifs
    --> h✝ : xKind n = 0
    --> ⊢ Entire fun x => ∑ d ∈ range (iLen g k), (Polynomial.aeval x) (Bend.T (iGrid k) d) • F d
    exacts [.series .., .square (.series ..)]
  --> i : ℕ;  hi : i < iNodes (iGrid k)
  simp only [map_sub, e1, e2]
  --> ⊢ Cone k (cSort (4 * n)) (cSort (4 * n + 1)) (gate n (∑ d ∈ range (iLen g k), ↑(iTau (iGrid k) i d) • F d) - gate n (∑ d ∈ range (iLen g k), (Polynomial.aeval ↑(iX (iGrid k) i)) (Bend.T (iGrid k) d) • F d)) …
  refine new (by rw [mul_sub, sub_mul, (e3 _).1, (e3 _).1]) fun a b => le_trans ?_ eta
  --> a b : Fin 3
  --> ⊢ ‖(slot z).P false a * ((slot z).S * … * (slot w).Sᵀ) * ((slot w).P false b)ᵀ‖ ≤ mPhi z * mPhi w * (mDelta * mGate n s)
  obtain ⟨-, -, -, -, δ0, δ1, -⟩ := (facts% h mSlot).1
  --> δ0 : 0 ≤ mDelta;  δ1 : mDelta ≤ 1
  have := sz.φ; have := sw.φ
  --> this✝ : 1 ≤ mPhi z;  this : 1 ≤ mPhi w
  rw [mul_sub, sub_mul, (e3 _).2, (e3 _).2]
  --> ⊢ ‖(slot z).P false a * (gate n (∑ d ∈ range (iLen g k), ↑(iTau (iGrid k) i d) • turned n k g z w d) - gate n (∑ d ∈ range (iLen g k), … • turned n k g z w d)) * ((slot w).P false b)ᵀ‖ ≤ …
  grw [← gate_sub δ0 δ1 (m := fun _ => 2) hs (fun d l => (bent_node (β d l) hi β1).1) (fun d l => (bent_node (β d l) hi β1).2) fun _ => one_le_two]
  --> ⊢ … ≤ mPhi z * mPhi w * ‖gate n (∑ d ∈ range (iLen g k), ↑(iTau (iGrid k) i d) • turned n k g z w d) - gate n (∑ d ∈ range (iLen g k), (Polynomial.aeval ↑(iX (iGrid k) i)) (Bend.T (iGrid k) d) • turned n k g z w d)‖
  exact oz.both ow a b _

theorem scalar (hk : k < iBins) : Cone k 0 0 (.single 0 0 1) (.single 0 0 1) ∧ (Cone k 0 0 G g → Cone k 0 0 G (.single 0 0 (g 0 0))) := by
  obtain ⟨-, -, -, -, -, -, d, r, u, -⟩ := (facts% h mSlot).1
  --> d : mDim 0 = 1;  r : mRows 0 = 0;  u : ∀ t < 2, mU 0 0 t = 0
  have e : slot 0 = ⟨1, 1, 0, mPhi 0, mGain 0⟩ := by
    rw [slot, d, r]
    --> ⊢ { d := 1, S := shear 0 1 2, X := (mPhi 0 / ↑mO) • fix 0 1 (mX 0), φ := mPhi 0, D := mGain 0 } = …
    congr <;> ext <;> simp +contextual [shear, fix, mat_apply, sum_range_succ, u]
  have E : eye iN 1 = .single 0 0 1 := by ext; /-> i✝ j✝ : Fin iN  ⊢ eye iN 1 i✝ j✝ = Matrix.single 0 0 1 i✝ j✝ -/ simp +contextual [diag, mat_apply, Matrix.single, ite_and, eq_comm, apply_ite Complex.ofReal]
  have T : tails iN 1 = 0 := by ext; /-> i✝ j✝ : Fin iN  ⊢ tails iN 1 i✝ j✝ = 0 i✝ j✝ -/ simp +contextual [diag, mat_apply]
  rw [show Cone k 0 0 = Hull (Gen (slot 0) (slot 0) (slot 0) (slot 0)) from rfl]
  --> ⊢ Hull (Gen (slot 0) (slot 0) (slot 0) (slot 0)) (Matrix.single 0 0 1) (Matrix.single 0 0 1) ∧ (Hull (Gen (slot 0) (slot 0) (slot 0) (slot 0)) G g → Hull (Gen (slot 0) (slot 0) (slot 0) (slot 0)) G (Matrix.single 0 0 (g 0 0)))
  have H (Y : CMat iN) {x} (l : ‖eye iN 1 * Y * eye iN 1‖ ≤ x) :
      Hull (Gen (slot 0) (slot 0) (slot 0) (slot 0)) (eye iN 1 * Y * eye iN 1) (.single 0 0 x) :=
    Gen.hull ⟨false, false, Y, by simpa [e, Slot.E, Slot.P, T, Fin.forall_fin_succ] using l⟩
  refine ⟨by simpa [E] using H 1 (x := 1) (by simp [diag_head]; simp [diag, norm_mat NeZero.one_le NeZero.one_le]), fun m => ?_⟩
  --> m : Hull (Gen (slot 0) (slot 0) (slot 0) (slot 0)) G g
  --> ⊢ Hull (Gen (slot 0) (slot 0) (slot 0) (slot 0)) G (Matrix.single 0 0 (g 0 0))
  have p : Pos (.single 0 0 1) := by simp [Pos, Fin.forall_fin_succ]
  simpa using m.map (S' := Gen (slot 0) (slot 0) (slot 0) (slot 0)) (A := 1) (B := 1) p p fun G g ⟨a, b, Y, eG, l⟩ => by
    --> m : Hull (Gen (slot 0) (slot 0) (slot 0) (slot 0)) G✝ g✝
    --> x✝ : Gen (slot 0) (slot 0) (slot 0) (slot 0) G g;  a b : Bool;  Y : CMat iN
    --> eG : G = (slot 0).Sᵀ * (slot 0).E (slot 0) a * Y * ((slot 0).Sᵀ * (slot 0).E (slot 0) b)ᵀ
    --> l : ∀ (a_1 b_1 : Fin 3), ‖(slot 0).P a a_1 * Y * ((slot 0).P b b_1)ᵀ‖ ≤ g a_1 b_1
    --> ⊢ Hull (Gen (slot 0) (slot 0) (slot 0) (slot 0)) (1 * G * 1) (Matrix.single 0 0 1 * g * Matrix.single 0 0 1)
    have z := H 0 (x := g 0 0) (by simpa using (norm_nonneg _).trans (l 0 0))
    --> z : Hull (Gen (slot 0) (slot 0) (slot 0) (slot 0)) (eye iN 1 * 0 * eye iN 1) (Matrix.single 0 0 (g 0 0))
    cases a <;> cases b
    --> eG : G = (slot 0).Sᵀ * (slot 0).E (slot 0) false * Y * ((slot 0).Sᵀ * (slot 0).E (slot 0) false)ᵀ
    --> l : ∀ (a b : Fin 3), ‖(slot 0).P false a * Y * ((slot 0).P false b)ᵀ‖ ≤ g a b
    · simpa [eG, e, Slot.E] using H Y (x := g 0 0) (by simpa [Slot.P] using l 0 0)
    --> eG : G = (slot 0).Sᵀ * (slot 0).E (slot 0) false * Y * ((slot 0).Sᵀ * (slot 0).E (slot 0) true)ᵀ
    --> l : ∀ (a b : Fin 3), ‖(slot 0).P false a * Y * ((slot 0).P true b)ᵀ‖ ≤ g a b
    all_goals simpa [eG, e, Slot.E] using z

theorem norms (wf : C.Wf) (H : ∀ k < iBins, mBin k = 0) : ∃ M, Norms (N := iN) I C A M := by
  have l (k) : min k (iBins - 1) < iBins := by have := (facts% h mSlot).1.1; /-> this : 0 < iBins -/ omega
  have e {k} (hk : k < iBins) : min k (iBins - 1) = k := by omega
  have tr {k σ τ G g G' g'} (hk : k < iBins) (a : Cone k σ τ G g) (b : Cone k (opp τ) (opp σ) G' g') : ‖(G * G').trace‖ ≤ (g * g').trace :=
    a.trace (ok h σ hk) (ok' h σ hk) (ok h τ hk) (ok' h τ hk) (by rwa [Cone, at_opp, at_opp] at b)
  refine ⟨fun k => Cone (min k (iBins - 1)), fun _ _ _ => Hull.idem, Hull.transpose,
    fun a b => a.mul (ok h _ (l _)) (ok' h _ (l _)) (by rwa [Cone, at_opp] at b), tr (l _), fun k => (scalar h (G := 0) (g := 0) (l k)).1,
    fun a => ⟨by simpa [Matrix.trace_mul_single] using tr (l _) a (scalar h (G := 0) (g := 0) (l _)).1, (scalar h (l _)).2 a⟩,
    fun k (hk : k < iBins) σ τ => ?_, fun k (hk : k < iBins - 1) σ a τ b G g => ?_,
    fun n a b k c => (e c).symm ▸ (leaf h wf c a b (H k c)).1, fun n a b k c => (e c).symm ▸ (leaf h wf c a b (H k c)).2⟩
  --> k : ℕ;  hk : k < iBins;  σ τ : ℕ
  --> ⊢ Cone (min k (iBins - 1)) (dual σ) (dual τ) = Cone (min (I.bins - 1 - k) (iBins - 1)) σ τ
  · simp [Cone, e hk, opp_dual, at_dual hk]
  --> k : ℕ;  hk : k < iBins - 1;  σ : ℕ;  a : σ < 4;  τ : ℕ;  b : τ < 4;  G : CMat iN;  g : Exact.Mat 3
  --> ⊢ Cone (min k (iBins - 1)) σ τ G g → Cone (min (k + 1) (iBins - 1)) σ τ ((cx (I.trans iN (A.space σ) k))ᵀ * G * cx (I.trans iN (A.space τ) k)) ((A.t σ k)ᵀ * g * A.t τ k)
  have p : k < iBins := by omega
  have q : k + 1 < iBins := by omega
  obtain ⟨-, -, -, -, -, -, -, -, -, W⟩ := (facts% h mSlot).1
  --> W : ∀ k < iBins, ∀ s < 4, mSlot (mAt s k) (mAt (cOpp s) k) = 0 ∧ (∀ t < 2, psd (mRows (mAt s k) + mSize (mAt s k) (mAt (cOpp s) k) t) fun i j => mForm (mAt s k) (mAt (cOpp s) k) t i j) ∧ (iBins ≤ k + 1 ∨ mWall s k = 0)
  have S {σ v v' G g} (a : σ < 4) (m : Hull (Gen (slot (mAt σ k)) (slot (mAt (opp σ) k)) v v') G g) := m.step (wall (base h) (fun σ l c => ⟨small (raw h σ (c.trans_lt q)).1, ok h σ (c.trans_lt q)⟩)
    ((W k p σ a).2.2.resolve_left q.not_ge)) (ok h σ p) (ok' h σ p) (ok h σ q)
  --> S : ∀ {σ : ℕ} {v v' : Slot iN} {G : CMat iN} {g : Exact.Mat 3}, σ < 4 → Hull (Gen (slot (mAt σ k)) (slot (mAt (opp σ) k)) v v') G g → Hull (Gen (slot (mAt σ (k + 1))) (slot (mAt (opp σ) (k + 1))) v v') ((cx (I.trans iN (cSpace σ) k))ᵀ * G) ((A.t σ k)ᵀ * g)
  rw [e p, e q]
  --> ⊢ Cone k σ τ G g → Cone (k + 1) σ τ … ((A.t σ k)ᵀ * g * A.t τ k)
  intro m
  --> m : Cone k σ τ G g
  simpa only [Matrix.transpose_mul, Matrix.transpose_transpose, mul_assoc, Cone] using S a (S b m.transpose).transpose

end
end Band.Run
end

section -- Coll.Rule
/-! A collocation rule on `[-1, 1]`, and majorants on a family of sets: `s < C` is a real cell,
`C ≤ s < n` the ellipse of height `y (s + 1)`. -/

namespace Coll
open Finset
open scoped Real
noncomputable section

def xi (C s : ℕ) : ℝ := -Real.cos (s * (π / C))

abbrev In (C s : ℕ) (t : ℝ) : Prop := s < C ∧ xi C s ≤ t ∧ t ≤ xi C (s + 1)

/-- The mirror image of a set. -/
def mir (C s : ℕ) : ℕ := if s < C then C - 1 - s else s

section
variable {C s n : ℕ} {t : ℝ}

@[simp] theorem xi_zero : xi C 0 = -1 := by simp [xi]

theorem xi_sub (hC : 0 < C) (h : s ≤ C) : xi C (C - s) = -xi C s := by
  simp [xi, h, sub_mul, mul_div_cancel₀, hC.ne']

theorem xi_top (hC : 0 < C) : xi C C = 1 := by simpa using xi_sub hC hC.le

theorem xi_le (h : s < C) : xi C s ≤ xi C (s + 1) := by
  refine neg_le_neg (Real.cos_le_cos_of_nonneg_of_le_pi (by positivity) ?_ (by gcongr; /-> ⊢ s ≤ s + 1 -/ omega))
  --> ⊢ ↑(s + 1) * (π / ↑C) ≤ π
  grw [Nat.add_one_le_of_lt h, mul_div_cancel₀ _ (by simp; /-> ⊢ ¬C = 0 -/ omega)]

theorem In.abs (h : In C s t) : |t| ≤ 1 :=
  abs_le.2 ⟨le_trans (neg_le_neg (Real.cos_le_one _)) h.2.1, h.2.2.trans (neg_le.2 (Real.neg_one_le_cos _))⟩

theorem In.neg (h : In C s t) : In C (mir C s) (-t) := by
  have a := xi_sub (by omega) h.1.le
  --> a : xi C (C - s) = -xi C s
  have b := xi_sub (s := s + 1) (by omega) h.1
  --> b : xi C (C - (s + 1)) = -xi C (s + 1)
  rw [mir, if_pos h.1, In, show C - 1 - s + 1 = C - s by omega, show C - 1 - s = C - (s + 1) by omega]
  --> ⊢ C - (s + 1) < C ∧ xi C (C - (s + 1)) ≤ -t ∧ -t ≤ xi C (C - s)
  grind

theorem exists_in_le (hs : s < C) (a : -1 ≤ t) (b : t ≤ xi C (s + 1)) : ∃ r ≤ s, In C r t := by
  induction s with
  --> hs : 0 < C;  b : t ≤ xi C (0 + 1)  ⊢ ∃ r ≤ 0, In C r t
  | zero => exact ⟨0, le_rfl, hs, by simpa, b⟩
  | succ s ih =>
    --> ih : s < C → t ≤ xi C (s + 1) → ∃ r ≤ s, In C r t;  hs : s + 1 < C;  b : t ≤ xi C (s + 1 + 1)
    --> ⊢ ∃ r ≤ s + 1, In C r t
    obtain c | c := le_total t (xi C (s + 1))
    --> c : t ≤ xi C (s + 1)
    · exact (ih (by omega) c).imp fun r h => ⟨by omega, h.2⟩
    --> c : xi C (s + 1) ≤ t
    · exact ⟨_, le_rfl, hs, c, b⟩

theorem exists_in (hC : 0 < C) (h : |t| ≤ 1) : ∃ s, In C s t :=
  (exists_in_le (s := C - 1) (by omega) (abs_le.1 h).1
    (by rw [Nat.sub_add_cancel hC, xi_top hC]; grind)).imp fun _ => And.right

@[simp] theorem mir_mir : mir C (mir C s) = s := by grind [mir]

theorem sum_mir (h : C ≤ n) (f : ℕ → ℝ) : ∑ s ∈ range n, f (mir C s) = ∑ s ∈ range n, f s :=
  sum_nbij' (mir C) (mir C) (by grind [mir]) (by grind [mir]) (by simp) (by simp) (by simp)

end

structure Rule where
  (N C n : ℕ)
  (x w y : ℕ → ℝ)
  J : ℕ → ℕ → ℝ
  (m k : ℕ)
  c1 : ℝ

namespace Rule
variable (R : Rule)

def len (s : ℕ) : ℝ :=
  if s < R.C then xi R.C (s + 1) - xi R.C s else Real.sinh (R.y (s + 1)) - Real.sinh (R.y s)

def W (s : ℕ) : ℝ := ∑ i ∈ range R.N, if In R.C s (R.x i) then R.w i else 0

def c0 : ℝ := dsum R.N R.x R.w (-1) 1 (R.y R.n) R.m

def c2 : ℝ :=
  ∑ k ∈ range R.k, (∑ n ∈ range R.m,
    |∑ i ∈ range R.N, R.w i * chR k (R.x i) * dft R.N R.x (R.J i) (-1) (R.x i) n| * cw (R.y R.n) n) *
      cw (R.y R.n) k +
  ∑ i ∈ range R.N, R.w i * ((∑ j ∈ range R.N, |R.J i j| + 2) * tail (R.y R.n) R.m + tail (R.y R.n) R.k * R.c1)

structure Ok : Prop where
  C_pos : 0 < R.C
  C_lt : R.C < R.n
  y_C : R.y R.C = 0
  y_lt : ∀ s < R.n, R.C ≤ s → R.y s < R.y (s + 1)
  x_le : ∀ i < R.N, |R.x i| ≤ 1
  w_pos : ∀ i < R.N, 0 < R.w i
  J_le : ∀ i < R.N, ∀ j < R.N, |R.J i j| ≤ R.w j * (0.1 + if i = j ∨ R.x j ≤ R.x i then 1 else 0)
  up : ∀ i < R.N, dsum R.N R.x (R.J i) (-1) (R.x i) (R.y R.n) R.m ≤ R.c1
  dn : ∀ j < R.N, dsum R.N R.x (fun i => R.w i * R.J i j / R.w j) (R.x j) 1 (R.y R.n) R.k ≤ R.c1

/-- `S` is the mirror image of `R`. -/
structure Mirror (S : Rule) : Prop where
  N : S.N = R.N
  C : S.C = R.C
  n : S.n = R.n
  y : S.y = R.y
  x : ∀ i < R.N, S.x i = -R.x (R.N - 1 - i)
  w : ∀ i < R.N, S.w i = R.w (R.N - 1 - i)

variable {R} (h : R.Ok) {s : ℕ}
include h

theorem Ok.y_nonneg (a : R.C ≤ s) (b : s ≤ R.n) : 0 ≤ R.y s := by
  induction s, a using Nat.le_induction with
  --> b : R.C ≤ R.n  ⊢ 0 ≤ R.y R.C
  | base => exact h.y_C.ge
  --> ih : s ≤ R.n → 0 ≤ R.y s;  b : s + 1 ≤ R.n  ⊢ 0 ≤ R.y (s + 1)
  | succ s a ih => exact (ih (by omega)).trans (h.y_lt s b a).le

theorem Ok.Y_pos : 0 < R.y R.n := by
  have := h.C_lt
  --> this : R.C < R.n
  simpa [show R.n - 1 + 1 = R.n by omega] using
    (h.y_nonneg (by omega) (by omega)).trans_lt (h.y_lt (R.n - 1) (by omega) (by omega))

theorem Ok.len_nonneg (a : s < R.n) : 0 ≤ R.len s := by
  unfold len; split_ifs with b
  --> b : s < R.C  ⊢ 0 ≤ xi R.C (s + 1) - xi R.C s
  · exact sub_nonneg.2 (xi_le b)
  --> b : ¬s < R.C  ⊢ 0 ≤ Real.sinh (R.y (s + 1)) - Real.sinh (R.y s)
  · simpa using (h.y_lt s a (by omega)).le

theorem Ok.sum_le {u v : ℕ → ℝ} (h0 : ∀ s, ∀ i < R.N, In R.C s (R.x i) → 0 ≤ v s)
    (h1 : ∀ i < R.N, ∃ s, In R.C s (R.x i) ∧ u i ≤ R.w i * v s) :
    ∑ i ∈ range R.N, u i ≤ ∑ s ∈ range R.n, R.W s * v s := by
  simp only [W, sum_mul]
  --> ⊢ ∑ i ∈ range R.N, u i ≤ ∑ s ∈ range R.n, ∑ i ∈ range R.N, (if In R.C s (R.x i) then R.w i else 0) * v s
  rw [sum_comm]
  --> ⊢ ∑ i ∈ range R.N, u i ≤ ∑ y ∈ range R.N, ∑ x ∈ range R.n, (if In R.C x (R.x y) then R.w y else 0) * v x
  gcongr with i hi
  --> i : ℕ;  hi : i ∈ range R.N  ⊢ u i ≤ ∑ x ∈ range R.n, (if In R.C x (R.x i) then R.w i else 0) * v x
  rw [mem_range] at hi
  --> hi : i < R.N
  obtain ⟨s, a, b⟩ := h1 i hi
  --> s : ℕ;  a : In R.C s (R.x i);  b : u i ≤ R.w i * v s
  refine le_trans (by rwa [if_pos a]) (single_le_sum (fun s _ => ?_) (mem_range.2 (a.1.trans h.C_lt)))
  --> a : In R.C s✝ (R.x i);  b : u i ≤ R.w i * v s✝;  x✝ : s ∈ range R.n
  --> ⊢ 0 ≤ (if In R.C s (R.x i) then R.w i else 0) * v s
  split_ifs with a
  --> a : In R.C s (R.x i)  ⊢ 0 ≤ R.w i * v s
  exacts [mul_nonneg (h.w_pos i hi).le (h0 s i hi a), by simp]

theorem Ok.norm_sum_le {E : Type} [NormedAddCommGroup E] [NormedSpace ℂ E] {u : ℕ → E} {v : ℕ → ℝ}
    (H : ∀ s, ∀ i < R.N, In R.C s (R.x i) → ‖u i‖ ≤ v s) :
    ‖∑ i ∈ range R.N, R.w i • u i‖ ≤ ∑ s ∈ range R.n, R.W s * v s := by
  refine (_root_.norm_sum_le _ _).trans (h.sum_le (fun s i a b => (norm_nonneg _).trans (H s i a b)) fun i hi => ?_)
  --> i : ℕ;  hi : i < R.N  ⊢ ∃ s, In R.C s (R.x i) ∧ ‖R.w i • u i‖ ≤ R.w i * v s
  obtain ⟨s, a⟩ := exists_in h.C_pos (h.x_le i hi)
  --> s : ℕ;  a : In R.C s (R.x i)
  have := (h.w_pos i hi).le
  --> this : 0 ≤ R.w i
  exact ⟨s, a, by grw [norm_smul_of_nonneg this, H s i hi a]⟩

end Rule

variable {E F G : Type} [NormedAddCommGroup E] [NormedSpace ℂ E] [NormedAddCommGroup F]
  [NormedSpace ℂ F] [NormedAddCommGroup G] [NormedSpace ℂ G] {f P : ℂ → E} {g : ℂ → F}
  {R S : Rule} {μ κ : ℕ → ℝ} {s : ℕ}

structure Sup (R : Rule) (f : ℂ → E) (μ : ℕ → ℝ) : Prop where
  poly : IsPoly f
  cell : ∀ s t, In R.C s t → ‖f t‖ ≤ μ s
  strip : ∀ s < R.n, R.C ≤ s → ∀ z ∈ ell (R.y (s + 1)), ‖f z‖ ≤ μ s

namespace Sup

theorem top (hf : Sup R f μ) (h : R.Ok) : ∀ z ∈ ell (R.y R.n), ‖f z‖ ≤ μ (R.n - 1) := by
  have := h.C_lt
  --> this : R.C < R.n
  simpa [show R.n - 1 + 1 = R.n by omega] using hf.strip (R.n - 1) (by omega) (by omega)

theorem nonneg (hf : Sup R f μ) (h : R.Ok) (a : s < R.n) : 0 ≤ μ s := by
  obtain b | b := lt_or_ge s R.C
  --> b : s < R.C
  · exact (norm_nonneg _).trans (hf.cell s _ ⟨b, le_rfl, xi_le b⟩)
  --> b : R.C ≤ s
  · exact (norm_nonneg _).trans (hf.strip s a b _ (real_mem_ell abs_one.le (h.y_nonneg (by omega) a)))

theorem const {a : E} {c : ℝ} (h : ‖a‖ ≤ c) : Sup R (fun _ => a) fun _ => c :=
  ⟨.const a, fun _ _ _ => h, fun _ _ _ _ _ => h⟩

theorem mono (hf : Sup R f μ) (h : R.Ok) (c : ∀ s < R.n, μ s ≤ κ s) : Sup R f κ :=
  ⟨hf.poly, fun s t d => (hf.cell s t d).trans (c s (d.1.trans h.C_lt)),
    fun s d e z f => (hf.strip s d e z f).trans (c s d)⟩

theorem pointwise (hf : Sup R f μ) (hg : Sup R g κ) {k : ℂ → G} (hk : IsPoly k) {ν : ℕ → ℝ}
    (H : ∀ s z, ‖f z‖ ≤ μ s → ‖g z‖ ≤ κ s → ‖k z‖ ≤ ν s) : Sup R k ν :=
  ⟨hk, fun s t a => H _ _ (hf.cell s t a) (hg.cell s t a),
    fun s a b z c => H _ _ (hf.strip s a b z c) (hg.strip s a b z c)⟩

theorem bilin (L : E →L[ℂ] F →L[ℂ] G) (hL : ∀ a b, ‖L a b‖ ≤ ‖a‖ * ‖b‖) (hf : Sup R f μ) (hg : Sup R g κ) :
    Sup R (fun z => L (f z) (g z)) fun s => μ s * κ s :=
  hf.pointwise hg (hf.poly.bilin L hg.poly) fun _ _ a b =>
    (hL _ _).trans (mul_le_mul a b (norm_nonneg _) ((norm_nonneg _).trans a))

theorem flip (hf : Sup R f μ) (hC : S.C = R.C) (hn : S.n = R.n) (hy : S.y = R.y) :
    Sup S (fun z => f (-z)) fun s => μ (mir R.C s) := by
  refine ⟨hf.poly.flip, ?_, ?_⟩ <;> simp only [hC, hn, hy]
  --> ⊢ ∀ (s : ℕ) (t : ℝ), In R.C s t → ‖f (-↑t)‖ ≤ μ (mir R.C s)
  · exact fun s t a => by simpa using hf.cell _ _ a.neg
  --> ⊢ ∀ s < R.n, R.C ≤ s → ∀ z ∈ ell (R.y (s + 1)), ‖f (-z)‖ ≤ μ (mir R.C s)
  · exact fun s a b z c => by simpa [mir, b.not_gt] using hf.strip s a b _ (neg_mem_ell c)

theorem up (hf : Sup R f μ) (h : R.Ok) : ∃ P, P (-1) = 0 ∧ (∀ z, HasDerivAt P (f z) z) ∧
    Sup R P fun s => ∑ r ∈ range (s + 1), R.len r * μ r := by
  obtain ⟨P, hP, P0, d⟩ := hf.poly.primitive (-1)
  --> P : ℂ → E;  hP : IsPoly P;  P0 : P (-1) = 0;  d : ∀ (z : ℂ), HasDerivAt P (f z) z
  have cn := h.C_lt
  --> cn : R.C < R.n
  have p {s} (a : s < R.n) := mul_nonneg (h.len_nonneg a) (hf.nonneg h a)
  --> p : ∀ {s : ℕ}, s < R.n → 0 ≤ R.len s * μ s
  have step (s t) (a : In R.C s t) : ‖P t‖ ≤ ‖P (xi R.C s)‖ + R.len s * μ s := by
    have := hf.nonneg h (a.1.trans cn)
    --> this : 0 ≤ μ s
    grw [norm_le_insert' (P t) (P (xi R.C s)), norm_image_sub_le_of_norm_deriv_le_segment' (f := fun t => P t)
      (fun t _ => ((d _).scomp t (hasDerivAt_id t).ofReal_comp).hasDerivWithinAt)
      (fun t b => by simpa using hf.cell s t ⟨a.1, b.1, b.2.le⟩) t a.2, Rule.len, if_pos a.1, a.2.2, mul_comm]
  have cell (s t) (a : In R.C s t) : ‖P t‖ ≤ ∑ r ∈ range (s + 1), R.len r * μ r := by
    induction s generalizing t with
    --> a : In R.C 0 t  ⊢ ‖P ↑t‖ ≤ ∑ r ∈ range (0 + 1), R.len r * μ r
    | zero => simpa [P0] using step 0 t a
    --> ih : ∀ (t : ℝ), In R.C s t → ‖P ↑t‖ ≤ ∑ r ∈ range (s + 1), R.len r * μ r;  a : In R.C (s + 1) t
    --> ⊢ ‖P ↑t‖ ≤ ∑ r ∈ range (s + 1 + 1), R.len r * μ r
    | succ s ih => grw [step _ t a, ih _ ⟨by omega, xi_le (by omega), le_rfl⟩, ← sum_range_succ]
  have strip (s) (a : R.C ≤ s) (b : s ≤ R.n) (u y) (y0 : 0 ≤ y) (y1 : y ≤ R.y s) :
      ‖P (pt u y)‖ ≤ ∑ r ∈ range s, R.len r * μ r := by
    induction s, a using Nat.le_induction generalizing y with
    | base =>
      --> b : R.C ≤ R.n;  y1 : y ≤ R.y R.C  ⊢ ‖P (pt u y)‖ ≤ ∑ r ∈ range R.C, R.len r * μ r
      obtain ⟨s, a⟩ := exists_in h.C_pos (Real.abs_cos_le_one u)
      --> a : In R.C s (Real.cos u)
      rw [le_antisymm (y1.trans_eq h.y_C) y0, pt_zero]
      --> ⊢ ‖P ↑(Real.cos u)‖ ≤ ∑ r ∈ range R.C, R.len r * μ r
      exact (cell _ _ a).trans (sum_le_sum_of_subset_of_nonneg (range_mono a.1) fun s _ _ => p (by grind))
    | succ s a ih =>
      --> ih : s ≤ R.n → ∀ (y : ℝ), 0 ≤ y → y ≤ R.y s → ‖P (pt u y)‖ ≤ ∑ r ∈ range s, R.len r * μ r
      --> b : s + 1 ≤ R.n;  y1 : y ≤ R.y (s + 1)  ⊢ ‖P (pt u y)‖ ≤ ∑ r ∈ range (s + 1), R.len r * μ r
      rw [sum_range_succ]
      --> ⊢ ‖P (pt u y)‖ ≤ ∑ x ∈ range s, R.len x * μ x + R.len s * μ s
      obtain c | c := le_total y (R.y s)
      --> c : y ≤ R.y s
      · exact le_add_of_le_of_nonneg (ih (by omega) y y0 c) (p b)
      --> c : R.y s ≤ y
      have s0 := h.y_nonneg a (by omega)
      --> s0 : 0 ≤ R.y s
      have := hf.nonneg h b
      --> this : 0 ≤ μ s
      grw [norm_le_insert' _ (P (pt u (R.y s))), ih (by omega) _ s0 le_rfl,
        climb d u c fun x x0 x1 => hf.strip s b a _ ⟨u, x, s0.trans x0, x1.trans y1, rfl⟩,
        Rule.len, if_neg a.not_gt, Real.sinh_le_sinh.2 y1]
  exact ⟨P, P0, d, hP, cell, fun s a b z ⟨u, y, y0, y1, e⟩ => e ▸ strip _ (by omega) a u y y0 y1⟩

variable [CompleteSpace E]

theorem dn (hf : Sup R f μ) (h : R.Ok) : ∃ P : ℂ → E, (∀ u : ℝ, P u = ∫ t in u..1, f t) ∧
    Sup R P fun s => ∑ r ∈ range (mir R.C s + 1), R.len r * μ (mir R.C r) := by
  obtain ⟨P, P0, d, hP⟩ := (hf.flip rfl rfl rfl).up h
  --> P : ℂ → E;  P0 : P (-1) = 0;  d : ∀ (z : ℂ), HasDerivAt P (f (-z)) z
  --> hP : Sup R P fun s => ∑ r ∈ range (s + 1), R.len r * μ (mir R.C r)
  refine ⟨_, fun u => ?_, hP.flip rfl rfl rfl⟩
  --> u : ℝ  ⊢ P (-↑u) = ∫ (t : ℝ) in u..1, f ↑t
  simpa [P0, ← intervalIntegral.integral_comp_neg] using
    (integral_of_deriv hf.poly.flip.continuous d (-1) (-u)).symm

/-- The error of `J` is of second order against a smooth test function. -/
theorem second {q : ℂ → E →L[ℂ] E} (hf : Sup R f μ) (hq : Sup R q κ) (h : R.Ok) :
    ‖∑ i ∈ range R.N, R.w i • q (R.x i) (dfc R.N R.x (R.J i) (-1) (R.x i) f)‖ ≤
      R.c2 * μ (R.n - 1) * κ (R.n - 1) := by
  obtain ⟨a, a1, a2⟩ := hf.poly.expand h.Y_pos (hf.top h)
  --> a : ℕ → E;  a1 : ∀ (n : ℕ), ‖a n‖ ≤ cw (R.y R.n) n * μ (R.n - 1)
  --> a2 : ∀ (m : ℕ) (x : ℝ), |x| ≤ 1 → ‖f ↑x - ∑ n ∈ range m, chR n x • a n‖ ≤ tail (R.y R.n) m * μ (R.n - 1)
  obtain ⟨b, b1, b2⟩ := hq.poly.expand h.Y_pos (hq.top h)
  --> b : ℕ → E →L[ℂ] E;  b1 : ∀ (n : ℕ), ‖b n‖ ≤ cw (R.y R.n) n * κ (R.n - 1)
  --> b2 : ∀ (m : ℕ) (x : ℝ), |x| ≤ 1 → ‖q ↑x - ∑ n ∈ range m, chR n x • b n‖ ≤ tail (R.y R.n) m * κ (R.n - 1)
  have cn := h.C_lt
  --> cn : R.C < R.n
  have M0 := hf.nonneg h (s := R.n - 1) (by omega)
  --> M0 : 0 ≤ μ (R.n - 1)
  have K0 := hq.nonneg h (s := R.n - 1) (by omega)
  --> K0 : 0 ≤ κ (R.n - 1)
  have t0 := tail_pos h.Y_pos R.m
  --> t0 : 0 < tail (R.y R.n) R.m
  have t1 := tail_pos h.Y_pos R.k
  --> t1 : 0 < tail (R.y R.n) R.k
  refine (norm_le_insert' _ (∑ i ∈ range R.N, R.w i • (∑ k ∈ range R.k, chR k (R.x i) • b k)
    (∑ n ∈ range R.m, dft R.N R.x (R.J i) (-1) (R.x i) n • a n))).trans ?_
  --> ⊢ ‖∑ i ∈ range R.N, R.w i • (∑ k ∈ range R.k, chR k (R.x i) • b k) (∑ n ∈ range R.m, dft R.N R.x (R.J i) (-1) (R.x i) n • a n)‖ + ‖… - ∑ i ∈ range R.N, R.w i • (∑ k ∈ range R.k, chR k (R.x i) • b k) (∑ n ∈ range R.m, dft R.N R.x (R.J i) (-1) (R.x i) n • a n)‖ ≤ R.c2 * μ (R.n - 1) * κ (R.n - 1)
  rw [Rule.c2, mul_assoc, add_mul, sum_mul, sum_mul, ← sum_sub_distrib]
  refine add_le_add ?_ (norm_sum_le_of_le _ fun i hi => ?_)
  --> ⊢ … ≤ ∑ i ∈ range R.k, (∑ n ∈ range R.m, |∑ i_1 ∈ range R.N, R.w i_1 * chR i (R.x i_1) * dft R.N R.x (R.J i_1) (-1) (R.x i_1) n| * cw (R.y R.n) n) * cw (R.y R.n) i * (μ (R.n - 1) * κ (R.n - 1))
  · simp only [_root_.sum_apply, smul_sum]
    --> ⊢ ‖∑ x ∈ range R.N, ∑ x_1 ∈ range R.k, R.w x • (chR x_1 (R.x x) • b x_1) (∑ n ∈ range R.m, dft R.N R.x (R.J x) (-1) (R.x x) n • a n)‖ ≤ …
    rw [sum_comm]
    --> ⊢ ‖∑ y ∈ range R.k, ∑ x ∈ range R.N, R.w x • (chR y (R.x x) • b y) …‖ ≤ …
    refine norm_sum_le_of_le _ fun k _ => ?_
    --> k : ℕ;  x✝ : k ∈ range R.k
    --> ⊢ ‖∑ x ∈ range R.N, R.w x • (chR k (R.x x) • b k) …‖ ≤ (∑ n ∈ range R.m, |∑ i ∈ range R.N, R.w i * chR k (R.x i) * dft R.N R.x (R.J i) (-1) (R.x i) n| * cw (R.y R.n) n) * cw (R.y R.n) k * (μ (R.n - 1) * κ (R.n - 1))
    convert (b k).le_of_opNorm_le_of_le (b1 k) (norm_comb (m := R.m) (fun n => ∑ i ∈ range R.N,
      R.w i * chR k (R.x i) * dft R.N R.x (R.J i) (-1) (R.x i) n) a1) using 1
    --> ⊢ … = ‖(b k) (∑ n ∈ range R.m, (∑ i ∈ range R.N, …) • a n)‖
    · simp [sum_smul, smul_sum, mul_smul, sum_comm (s := range R.m)]
    --> ⊢ … = cw (R.y R.n) k * κ (R.n - 1) * ((∑ n ∈ range R.m, |∑ i ∈ range R.N, R.w i * chR k (R.x i) * dft R.N R.x (R.J i) (-1) (R.x i) n| * cw (R.y R.n) n) * μ (R.n - 1))
    · ring
  --> i : ℕ;  hi : i ∈ range R.N
  --> ⊢ ‖… - …‖ ≤ R.w i * ((∑ j ∈ range R.N, |R.J i j| + 2) * tail (R.y R.n) R.m + tail (R.y R.n) R.k * R.c1) * (μ (R.n - 1) * κ (R.n - 1))
  · rw [mem_range] at hi
    --> hi : i < R.N
    have w0 := (h.w_pos i hi).le
    --> w0 : 0 ≤ R.w i
    have e (p p' : E →L[ℂ] E) (d d') : p d - p' d' = p (d - d') + (p - p') d' := by simp
    have c := (le_add_of_nonneg_right (by positivity)).trans (h.up i hi)
    --> c : ∑ n ∈ range R.m, |dft R.N R.x (R.J i) (-1) (R.x i) n| * cw (R.y R.n) n ≤ R.c1
    grw [← smul_sub, norm_smul_of_nonneg w0, e, norm_add_le,
      (q _).le_of_opNorm_le_of_le (hq.top h _ (real_mem_ell (h.x_le i hi) h.Y_pos.le))
        (dfc_sub hf.poly.continuous h.x_le (by simp) (h.x_le i hi) (a2 R.m)),
      ContinuousLinearMap.le_of_opNorm_le_of_le _ (b2 R.k _ (h.x_le i hi)) (norm_comb _ a1), c]
    --> ⊢ R.w i * (κ (R.n - 1) * ((∑ j ∈ range R.N, |R.J i j| + 2) * (tail (R.y R.n) R.m * μ (R.n - 1))) + tail (R.y R.n) R.k * κ (R.n - 1) * (R.c1 * μ (R.n - 1))) ≤ …
    exact le_of_eq (by ring)

end Sup
end
end Coll
end

section -- Coll.Rel
/-! Node values that approximate a polynomial: `η` bounds the error at the nodes (first order), and
`ν` the error against smooth test functions (second order). -/

namespace Coll
open Finset
noncomputable section

variable {E : Type} [NormedRing E] [NormedAlgebra ℂ E] {f f' : ℂ → E} {e e' g g' : ℕ → E}
  {R S : Rule} {μ η ν μ' η' ν' : ℕ → ℝ}

def Nod (R : Rule) (e : ℕ → E) (η : ℕ → ℝ) : Prop := ∀ s, ∀ i < R.N, In R.C s (R.x i) → ‖e i‖ ≤ η s

def Weak (R : Rule) (e : ℕ → E) (ν : ℕ → ℝ) : Prop :=
  ∀ (q : ℂ → E →L[ℂ] E) κ, Sup R q κ →
    ‖∑ i ∈ range R.N, R.w i • q (R.x i) (e i)‖ ≤ ∑ s ∈ range R.n, ν s * κ s

theorem Nod.weak (a : Nod R e η) (h : R.Ok) : Weak R e fun s => R.W s * η s := fun q κ hq =>
  (h.norm_sum_le fun s i hi c => (q _).le_of_opNorm_le_of_le (hq.cell _ _ c) (a s i hi c)).trans_eq
    (sum_congr rfl fun _ _ => by ring)

theorem Weak.mono (a : Weak R e ν) (b : ∀ i < R.N, e' i = e i) (c : ∀ s < R.n, ν s ≤ ν' s) (h : R.Ok) :
    Weak R e' ν' := fun q κ hq => by
  --> ⊢ ‖∑ i ∈ range R.N, R.w i • (q ↑(R.x i)) (e' i)‖ ≤ ∑ s ∈ range R.n, ν' s * κ s
  rw [sum_congr rfl fun i hi => by rw [b i (mem_range.1 hi)]]
  --> ⊢ ‖∑ i ∈ range R.N, R.w i • (q ↑(R.x i)) (e i)‖ ≤ ∑ s ∈ range R.n, ν' s * κ s
  exact (a q κ hq).trans (sum_le_sum fun s hs =>
    mul_le_mul_of_nonneg_right (c s (mem_range.1 hs)) (hq.nonneg h (mem_range.1 hs)))

theorem Weak.add (a : Weak R e ν) (b : Weak R e' ν') : Weak R (fun i => e i + e' i) fun s => ν s + ν' s :=
  fun q κ hq => by simpa [add_mul, sum_add_distrib] using norm_add_le_of_le (a q κ hq) (b q κ hq)

theorem Weak.act (a : Weak R e ν) {L : ℂ → E →L[ℂ] E} (hL : Sup R L μ) :
    Weak R (fun i => L (R.x i) (e i)) fun s => μ s * ν s := fun q κ hq =>
  (a _ _ (hq.bilin (.compL ℂ E E E) (fun a b => a.opNorm_comp_le b) hL)).trans_eq
    (sum_congr rfl fun _ _ => by ring)

structure Rel (R : Rule) (f : ℂ → E) (g : ℕ → E) (μ η ν : ℕ → ℝ) : Prop where
  sup : Sup R f μ
  nod : Nod R (fun i => g i - f (R.x i)) η
  weak : Weak R (fun i => g i - f (R.x i)) ν

def Rule.intμ (R : Rule) (μ : ℕ → ℝ) (s : ℕ) : ℝ := ∑ r ∈ range s, R.len r * μ r

def Rule.intη (R : Rule) (μ η : ℕ → ℝ) (s : ℕ) : ℝ :=
  ∑ r ∈ range R.n, R.W r * ((0.1 + if r ≤ s then 1 else 0) * η r) + R.c1 * μ (R.n - 1)

def Rule.intν (R : Rule) (μ η ν : ℕ → ℝ) (s : ℕ) : ℝ :=
  R.len (mir R.C s) * ∑ r ∈ range R.n, (if mir R.C s ≤ mir R.C r then ν r else 0) +
    if s = R.n - 1 then R.c1 * ∑ r ∈ range R.n, R.W r * η r + R.c2 * μ (R.n - 1) else 0

def Rule.err (R : Rule) (μ ν : ℕ → ℝ) : ℝ := ∑ s ∈ range R.n, ν s + R.c0 * μ (R.n - 1)

namespace Rel

theorem of_nod (a : Sup R f μ) (b : Nod R (fun i => g i - f (R.x i)) η) (h : R.Ok) :
    Rel R f g μ η fun s => R.W s * η s := ⟨a, b, b.weak h⟩

theorem exact (a : Sup R f μ) : Rel R f (fun i => f (R.x i)) μ (fun _ => 0) fun _ => 0 :=
  ⟨a, by simp [Nod], by simp [Weak]⟩

theorem mono (a : Rel R f g μ η ν) (h : R.Ok) (b : ∀ i < R.N, g' i = g i)
    (c : ∀ s < R.n, μ s ≤ μ' s ∧ (s < R.C → η s ≤ η' s) ∧ ν s ≤ ν' s) : Rel R f g' μ' η' ν' :=
  ⟨a.sup.mono h fun s d => (c s d).1,
    fun s i hi d => by simpa [b i hi] using (a.nod s i hi d).trans ((c s (d.1.trans h.C_lt)).2.1 d.1),
    a.weak.mono (by simpa) (fun s d => (c s d).2.2) h⟩

theorem add (a : Rel R f g μ η ν) (b : Rel R f' g' μ' η' ν') :
    Rel R (fun z => f z + f' z) (fun i => g i + g' i) (fun s => μ s + μ' s) (fun s => η s + η' s)
      fun s => ν s + ν' s := by
  refine ⟨a.sup.pointwise b.sup (a.sup.poly.add b.sup.poly) fun _ _ => norm_add_le_of_le, ?_, ?_⟩ <;>
    simp only [add_sub_add_comm]
  --> ⊢ Nod R (fun i => g i - f ↑(R.x i) + (g' i - f' ↑(R.x i))) fun s => η s + η' s
  exacts [fun s i hi c => norm_add_le_of_le (a.nod s i hi c) (b.nod s i hi c), a.weak.add b.weak]

theorem map (a : Rel R f g μ η ν) (L : E →ₗ[ℂ] E) {c : ℝ} (c0 : 0 ≤ c) (hL : ∀ x, ‖L x‖ ≤ c * ‖x‖) :
    Rel R (fun z => L (f z)) (fun i => L (g i)) (c * μ ·) (c * η ·) (c * ν ·) := by
  have H {x M} (h : ‖x‖ ≤ M) : ‖L x‖ ≤ c * M := by grw [hL, h]
  refine ⟨a.sup.pointwise a.sup (a.sup.poly.map (L.mkContinuous c hL)) fun _ _ _ => H, fun s i hi c => ?_, ?_⟩
  --> c0 : 0 ≤ c✝;  hL : ∀ (x : E), ‖L x‖ ≤ c✝ * ‖x‖;  H : ∀ {x : E} {M : ℝ}, ‖x‖ ≤ M → ‖L x‖ ≤ c✝ * M
  --> s i : ℕ;  hi : i < R.N;  c : In R.C s (R.x i)  ⊢ ‖(fun i => L (g i) - L (f ↑(R.x i))) i‖ ≤ c✝ * η s
  · simpa using H (a.nod s i hi c)
  --> ⊢ Weak R (fun i => L (g i) - L (f ↑(R.x i))) fun x => c * ν x
  · simpa using a.weak.act (.const (L.mkContinuous_norm_le c0 hL))

theorem mul (a : Rel R f g μ η ν) (b : Rel R f' g' μ' η' ν') (h : R.Ok) :
    Rel R (fun z => f z * f' z) (fun i => g i * g' i) (fun s => μ s * μ' s)
      (fun s => μ s * η' s + μ' s * η s + η s * η' s)
      fun s => μ s * ν' s + μ' s * ν s + R.W s * (η s * η' s) := by
  have e (f g f' g' : E) : g * g' - f * f' = f * (g' - f') + (g - f) * f' + (g - f) * (g' - f') := by
    noncomm_ring
  have n : Nod R _ _ := fun s i hi c => norm_mul_le_of_le (a.nod s i hi c) (b.nod s i hi c)
  --> n : Nod R (fun i => (fun i => g i - f ↑(R.x i)) i * (g' i - f' ↑(R.x i))) fun s => η s * η' s
  have op (L : E →L[ℂ] E →L[ℂ] E) (hL : ‖L‖ ≤ 1) {f μ} (a : Sup R f μ) : Sup R (fun z => L (f z)) μ :=
    a.pointwise a (a.poly.map L) fun _ _ _ c => by simpa using L.le_of_opNorm_le_of_le hL c
  have m := ContinuousLinearMap.opNorm_mul_le ℂ E
  --> m : ‖ContinuousLinearMap.mul ℂ E‖ ≤ 1
  refine ⟨a.sup.bilin (.mul ℂ E) norm_mul_le b.sup, fun s i hi c => ?_, ?_⟩
  --> s i : ℕ;  hi : i < R.N;  c : In R.C s (R.x i)
  --> ⊢ ‖(fun i => g i * g' i - f ↑(R.x i) * f' ↑(R.x i)) i‖ ≤ μ s * η' s + μ' s * η s + η s * η' s
  · dsimp only
    --> ⊢ ‖g i * g' i - f ↑(R.x i) * f' ↑(R.x i)‖ ≤ μ s * η' s + μ' s * η s + η s * η' s
    rw [e, mul_comm (μ' s)]
    --> ⊢ ‖f ↑(R.x i) * (g' i - f' ↑(R.x i)) + (g i - f ↑(R.x i)) * f' ↑(R.x i) + (g i - f ↑(R.x i)) * (g' i - f' ↑(R.x i))‖ ≤ μ s * η' s + η s * μ' s + η s * η' s
    exact norm_add_le_of_le (norm_add_le_of_le (norm_mul_le_of_le (a.sup.cell _ _ c) (b.nod s i hi c))
      (norm_mul_le_of_le (a.nod s i hi c) (b.sup.cell _ _ c))) (n s i hi c)
  --> ⊢ Weak R (fun i => g i * g' i - f ↑(R.x i) * f' ↑(R.x i)) …
  · exact (((b.weak.act (op _ m a.sup)).add (a.weak.act (op (ContinuousLinearMap.mul ℂ E).flip (by simpa) b.sup))).add
      (n.weak h)).mono (fun i _ => e _ _ _ _) (fun _ _ => le_rfl) h

theorem flip (a : Rel R f g μ η ν) (h : R.Ok) (m : R.Mirror S) :
    Rel S (fun z => f (-z)) (fun i => g (R.N - 1 - i)) (fun s => μ (mir R.C s)) (fun s => η (mir R.C s))
      fun s => ν (mir R.C s) := by
  refine ⟨a.sup.flip m.C m.n m.y, fun s i hi c => ?_, fun q κ hq => ?_⟩
  --> s i : ℕ;  hi : i < S.N;  c : In S.C s (S.x i)
  --> ⊢ ‖(fun i => g (R.N - 1 - i) - f (-↑(S.x i))) i‖ ≤ η (mir R.C s)
  · rw [m.N] at hi
    --> hi : i < R.N
    simpa [m.x i hi] using a.nod (mir R.C s) (R.N - 1 - i) (by omega)
      (by simpa only [m.C, m.x i hi, neg_neg] using c.neg)
  --> q : ℂ → E →L[ℂ] E;  κ : ℕ → ℝ;  hq : Sup S q κ
  --> ⊢ ‖∑ i ∈ range S.N, S.w i • (q ↑(S.x i)) ((fun i => g (R.N - 1 - i) - f (-↑(S.x i))) i)‖ ≤ ∑ s ∈ range S.n, ν (mir R.C s) * κ s
  · convert a.weak _ _ (hq.flip m.C.symm m.n.symm m.y.symm) using 1
    --> ⊢ … = ‖∑ i ∈ range R.N, R.w i • (q (-↑(R.x i))) ((fun i => g i - f ↑(R.x i)) i)‖
    · symm
      --> ⊢ … = ‖∑ i ∈ range S.N, S.w i • (q ↑(S.x i)) ((fun i => g (R.N - 1 - i) - f (-↑(S.x i))) i)‖
      rw [m.N, ← sum_range_reflect]
      --> ⊢ ‖∑ j ∈ range R.N, R.w (R.N - 1 - j) • (q (-↑(R.x (R.N - 1 - j)))) ((fun i => g i - f ↑(R.x i)) (R.N - 1 - j))‖ = ‖∑ i ∈ range R.N, …‖
      congr! 2 with i hi
      --> i : ℕ;  hi : i ∈ range R.N
      --> ⊢ R.w (R.N - 1 - i) • (q (-↑(R.x (R.N - 1 - i)))) ((fun i => g i - f ↑(R.x i)) (R.N - 1 - i)) = …
      simp [m.x i (mem_range.1 hi), m.w i (mem_range.1 hi)]
    --> ⊢ ∑ s ∈ range S.n, ν (mir R.C s) * κ s = ∑ s ∈ range R.n, ν s * κ (mir S.C s)
    · rw [m.n, m.C, ← sum_mir h.C_lt.le]
      --> ⊢ ∑ s ∈ range R.n, ν (mir R.C (mir R.C s)) * κ (mir R.C s) = ∑ s ∈ range R.n, ν s * κ (mir R.C s)
      simp

variable [CompleteSpace E]

theorem total (a : Rel R f g μ η ν) (h : R.Ok) :
    ‖∫ t in -1..1, f (t : ℝ)‖ ≤ R.intμ μ R.C ∧
      ‖∑ i ∈ range R.N, R.w i • g i - ∫ t in -1..1, f (t : ℝ)‖ ≤ R.err μ ν := by
  constructor
  --> ⊢ ‖∫ (t : ℝ) in -1..1, f ↑t‖ ≤ R.intμ μ R.C
  · obtain ⟨P, P0, d, hP⟩ := a.sup.up h
    --> P : ℂ → E;  P0 : P (-1) = 0;  d : ∀ (z : ℂ), HasDerivAt P (f z) z
    --> hP : Sup R P fun s => ∑ r ∈ range (s + 1), R.len r * μ r
    have c : R.C - 1 < R.C := by simpa using h.C_pos
    simpa [integral_of_deriv a.sup.poly.continuous d, P0, Nat.sub_add_cancel h.C_pos, xi_top h.C_pos, Rule.intμ]
      using hP.cell _ _ ⟨c, xi_le c, le_rfl⟩
  --> ⊢ ‖∑ i ∈ range R.N, R.w i • g i - ∫ (t : ℝ) in -1..1, f ↑t‖ ≤ R.err μ ν
  · simpa [dfc, smul_sub, Rule.err, Rule.c0] using
      norm_add_le_of_le (a.weak _ _ (.const ContinuousLinearMap.norm_id_le))
        (a.sup.poly.dfc_le h.Y_pos (a.sup.top h) h.x_le (by simp) (by simp) (le_refl R.c0))

theorem integ (a : Rel R f g μ η ν) (h : R.Ok) : ∃ P : ℂ → E, (∀ u : ℝ, P u = ∫ t in -1..u, f t) ∧
    Rel R P (fun i => ∑ j ∈ range R.N, R.J i j • g j) (fun s => R.intμ μ (s + 1)) (R.intη μ η)
      (R.intν μ η ν) := by
  obtain ⟨P, P0, d, hP⟩ := a.sup.up h
  --> P : ℂ → E;  P0 : P (-1) = 0;  d : ∀ (z : ℂ), HasDerivAt P (f z) z
  --> hP : Sup R P fun s => ∑ r ∈ range (s + 1), R.len r * μ r
  have I (u : ℝ) : P u = ∫ t in -1..u, f t := by simp [integral_of_deriv a.sup.poly.continuous d, P0]
  have e (i) : ∑ j ∈ range R.N, R.J i j • g j - P (R.x i) =
      ∑ j ∈ range R.N, R.J i j • (g j - f (R.x j)) + dfc R.N R.x (R.J i) (-1) (R.x i) f := by
    simp [dfc, smul_sub, I]
  refine ⟨P, I, hP, fun s i hi c => ?_, fun q κ hq => ?_⟩ <;> simp only [e]
  --> s i : ℕ;  hi : i < R.N;  c : In R.C s (R.x i)
  --> ⊢ ‖∑ j ∈ range R.N, R.J i j • (g j - f ↑(R.x j)) + dfc R.N R.x (R.J i) (-1) (R.x i) f‖ ≤ R.intη μ η s
  · refine norm_add_le_of_le ((norm_sum_le _ _).trans (h.sum_le (fun r j hj c => ?_) fun j hj => ?_))
      (a.sup.poly.dfc_le h.Y_pos (a.sup.top h) h.x_le (by simp) c.abs (h.up i hi))
    --> r j : ℕ;  hj : j < R.N;  c : In R.C r (R.x j)  ⊢ 0 ≤ (0.1 + if r ≤ s then 1 else 0) * η r
    · exact mul_nonneg (by positivity) ((norm_nonneg _).trans (a.nod r j hj c))
    --> j : ℕ;  hj : j < R.N
    --> ⊢ ∃ s_1, In R.C s_1 (R.x j) ∧ ‖R.J i j • (g j - f ↑(R.x j))‖ ≤ R.w j * ((0.1 + if s_1 ≤ s then 1 else 0) * η s_1)
    obtain ⟨r, r1, r2⟩ : ∃ r, In R.C r (R.x j) ∧ (i = j ∨ R.x j ≤ R.x i → r ≤ s) := by
      by_cases l : R.x j ≤ R.x i
      --> l : R.x j ≤ R.x i
      · exact (exists_in_le c.1 (abs_le.1 (h.x_le j hj)).1 (l.trans c.2.2)).imp fun r h => ⟨h.2, fun _ => h.1⟩
      --> l : ¬R.x j ≤ R.x i
      · exact (exists_in h.C_pos (h.x_le j hj)).imp fun r h => ⟨h, by grind⟩
    have := (h.w_pos j hj).le
    --> this : 0 ≤ R.w j
    refine ⟨r, r1, ?_⟩
    --> ⊢ ‖R.J i j • (g j - f ↑(R.x j))‖ ≤ R.w j * ((0.1 + if r ≤ s then 1 else 0) * η r)
    rw [norm_smul, ← mul_assoc]
    --> ⊢ ‖R.J i j‖ * ‖g j - f ↑(R.x j)‖ ≤ R.w j * (0.1 + if r ≤ s then 1 else 0) * η r
    refine mul_le_mul ((h.J_le i hi j hj).trans ?_) (a.nod r j hj r1) (norm_nonneg _) (by positivity)
    --> ⊢ R.w j * (0.1 + if i = j ∨ R.x j ≤ R.x i then 1 else 0) ≤ R.w j * (0.1 + if r ≤ s then 1 else 0)
    gcongr _ * (_ + ?_)
    --> ⊢ (if i = j ∨ R.x j ≤ R.x i then 1 else 0) ≤ if r ≤ s then 1 else 0
    grind
  --> q : ℂ → E →L[ℂ] E;  κ : ℕ → ℝ;  hq : Sup R q κ
  --> ⊢ ‖∑ x ∈ range R.N, R.w x • (q ↑(R.x x)) (∑ j ∈ range R.N, R.J x j • (g j - f ↑(R.x j)) + dfc R.N R.x (R.J x) (-1) (R.x x) f)‖ ≤ ∑ s ∈ range R.n, R.intν μ η ν s * κ s
  obtain ⟨Q, eQ, hQ⟩ := hq.dn h
  --> Q : ℂ → E →L[ℂ] E;  eQ : ∀ (u : ℝ), Q ↑u = ∫ (t : ℝ) in u..1, q ↑t
  --> hQ : Sup R Q fun s => ∑ r ∈ range (mir R.C s + 1), R.len r * κ (mir R.C r)
  have cn := h.C_lt
  --> cn : R.C < R.n
  convert norm_add_le_of_le (norm_add_le_of_le (a.weak _ _ hQ) (h.norm_sum_le fun s j hj c =>
    ContinuousLinearMap.le_of_opNorm_le_of_le _
      (hq.poly.dfc_le h.Y_pos (hq.top h) h.x_le c.abs (by simp) (h.dn j hj)) (a.nod s j hj c)))
    (a.sup.second hq h) using 1
  --> ⊢ … = ‖∑ i ∈ range R.N, R.w i • (Q ↑(R.x i)) ((fun i => g i - f ↑(R.x i)) i) + ∑ i ∈ range R.N, R.w i • (dfc R.N R.x (fun i_1 => R.w i_1 * R.J i_1 i / R.w i) (R.x i) 1 q) (g i - f ↑(R.x i)) + ∑ i ∈ range R.N, R.w i • (q ↑(R.x i)) (dfc R.N R.x (R.J i) (-1) (R.x i) f)‖
  · simp only [map_add, smul_add, sum_add_distrib]
    --> ⊢ ‖∑ x ∈ range R.N, R.w x • (q ↑(R.x x)) (∑ j ∈ range R.N, R.J x j • (g j - f ↑(R.x j))) + ∑ x ∈ range R.N, R.w x • (q ↑(R.x x)) (dfc R.N R.x (R.J x) (-1) (R.x x) f)‖ = ‖∑ x ∈ range R.N, R.w x • (Q ↑(R.x x)) (g x - f ↑(R.x x)) + … + …‖
    congr 2
    --> ⊢ ∑ x ∈ range R.N, R.w x • (q ↑(R.x x)) (∑ j ∈ range R.N, R.J x j • (g j - f ↑(R.x j))) = ∑ x ∈ range R.N, R.w x • (Q ↑(R.x x)) (g x - f ↑(R.x x)) + ∑ i ∈ range R.N, R.w i • (dfc R.N R.x (fun i_1 => R.w i_1 * R.J i_1 i / R.w i) (R.x i) 1 q) (g i - f ↑(R.x i))
    simp only [map_sum, smul_sum, ← sum_add_distrib]
    --> ⊢ ∑ x ∈ range R.N, ∑ x_1 ∈ range R.N, R.w x • (q ↑(R.x x)) (R.J x x_1 • (g x_1 - f ↑(R.x x_1))) = ∑ x ∈ range R.N, (… + R.w x • (dfc R.N R.x (fun i => R.w i * R.J i x / R.w x) (R.x x) 1 q) (g x - f ↑(R.x x)))
    rw [sum_comm]
    --> ⊢ ∑ y ∈ range R.N, ∑ x ∈ range R.N, R.w x • (q ↑(R.x x)) (R.J x y • (g y - f ↑(R.x y))) = …
    refine sum_congr rfl fun j hj => ?_
    --> j : ℕ;  hj : j ∈ range R.N
    --> ⊢ ∑ x ∈ range R.N, R.w x • (q ↑(R.x x)) (R.J x j • (g j - f ↑(R.x j))) = R.w j • (Q ↑(R.x j)) (g j - f ↑(R.x j)) + R.w j • (dfc R.N R.x (fun i => R.w i * R.J i j / R.w j) (R.x j) 1 q) (g j - f ↑(R.x j))
    generalize g j - f (R.x j) = e
    --> e : E  ⊢ ∑ x ∈ range R.N, R.w x • (q ↑(R.x x)) (R.J x j • e) = R.w j • (Q ↑(R.x j)) e + R.w j • … e
    simp [← smul_add, dfc, eQ, smul_sum, smul_smul, mul_div_cancel₀ _ (h.w_pos j (mem_range.1 hj)).ne']
  --> ⊢ … = ∑ s ∈ range R.n, ν s * ∑ r ∈ range (mir R.C s + 1), R.len r * κ (mir R.C r) + ∑ s ∈ range R.n, R.W s * (R.c1 * κ (R.n - 1) * η s) + R.c2 * μ (R.n - 1) * κ (R.n - 1)
  · simp only [Rule.intν, add_mul, sum_add_distrib, ite_mul, zero_mul, sum_ite_eq', add_assoc]
    --> ⊢ (∑ x ∈ range R.n, (R.len (mir R.C x) * ∑ r ∈ range R.n, if mir R.C x ≤ mir R.C r then ν r else 0) * κ x + if R.n - 1 ∈ range R.n then (R.c1 * ∑ r ∈ range R.n, R.W r * η r) * κ (R.n - 1) + R.c2 * μ (R.n - 1) * κ (R.n - 1) else 0) = … + (… + R.c2 * μ (R.n - 1) * κ (R.n - 1))
    rw [if_pos (by simp; omega), ← sum_mir cn.le]
    --> ⊢ ∑ s ∈ range R.n, (R.len (mir R.C (mir R.C s)) * ∑ r ∈ range R.n, if mir R.C (mir R.C s) ≤ mir R.C r then ν r else 0) * κ (mir R.C s) + (… + R.c2 * μ (R.n - 1) * κ (R.n - 1)) = …
    simp only [mul_sum, sum_mul, mir_mir]
    --> ⊢ ∑ x ∈ range R.n, ∑ i ∈ range R.n, (R.len x * if x ≤ mir R.C i then ν i else 0) * κ (mir R.C x) + (∑ i ∈ range R.n, R.c1 * (R.W i * η i) * κ (R.n - 1) + R.c2 * μ (R.n - 1) * κ (R.n - 1)) = ∑ x ∈ range R.n, ∑ i ∈ range (mir R.C x + 1), ν x * (R.len i * κ (mir R.C i)) + …
    rw [sum_comm]
    --> ⊢ ∑ y ∈ range R.n, ∑ x ∈ range R.n, (R.len x * if x ≤ mir R.C y then ν y else 0) * κ (mir R.C x) + … = …
    congr! 2 with s hs
    --> s : ℕ;  hs : s ∈ range R.n
    --> ⊢ ∑ x ∈ range R.n, (R.len x * if x ≤ mir R.C s then ν s else 0) * κ (mir R.C x) = ∑ i ∈ range (mir R.C s + 1), ν s * (R.len i * κ (mir R.C i))
    · rw [show range (mir R.C s + 1) = (range R.n).filter (· ≤ mir R.C s) by grind [mir], sum_filter]
      --> ⊢ … = ∑ a ∈ range R.n, if a ≤ mir R.C s then ν s * (R.len a * κ (mir R.C a)) else 0
      exact sum_congr rfl fun _ _ => by split_ifs <;> ring
    --> ⊢ ∑ i ∈ range R.n, R.c1 * (R.W i * η i) * κ (R.n - 1) = ∑ s ∈ range R.n, R.W s * (R.c1 * κ (R.n - 1) * η s)
    · exact sum_congr rfl fun _ _ => by ring

end Rel
end
end Coll
end

section -- Coll.Letter
/-! Majorants for the inputs: scalar polynomials and matrix Chebyshev series. -/

namespace Coll
open Finset Exact
open scoped Real Matrix
noncomputable section
set_option maxHeartbeats 200000

/-- A bound for a coefficient on the disc with centre `u` and radius `r`. -/
def polyB (C : Circuit) (c : ℕ) (u r : ℝ) : ℝ :=
  (∑ i ∈ range (C.deg c + 1), |(C.pos c i - C.neg c i : ℝ)| * (|u| + r) ^ i * (|1 - u| + r) ^ (C.deg c - i)) / C.den c

def Rule.mid (R : Rule) (s : ℕ) : ℝ := if s < R.C then (xi R.C s + xi R.C (s + 1)) / 2 else 0

def Rule.rad (R : Rule) (s : ℕ) : ℝ := if s < R.C then R.len s / 2 else Real.cosh (R.y (s + 1))

theorem Sup.id (R : Rule) {f : ℂ → ℂ} {μ} (p : IsPoly f) (H : ∀ s (z : ℂ), ‖z - R.mid s‖ ≤ R.rad s → ‖f z‖ ≤ μ s) :
    Sup R f μ := by
  refine ⟨p, fun s t a => H s t ?_, fun s a b z e => H s z ?_⟩
  --> s : ℕ;  t : ℝ;  a : In R.C s t  ⊢ ‖↑t - ↑(R.mid s)‖ ≤ R.rad s
  · simp only [Rule.mid, Rule.rad, Rule.len, a.1, if_true, ← Complex.ofReal_sub, Complex.norm_real, Real.norm_eq_abs]
    --> ⊢ |t - (xi R.C s + xi R.C (s + 1)) / 2| ≤ (xi R.C (s + 1) - xi R.C s) / 2
    grind
  --> s : ℕ;  a : s < R.n;  b : R.C ≤ s;  z : ℂ;  e : z ∈ ell (R.y (s + 1))  ⊢ ‖z - ↑(R.mid s)‖ ≤ R.rad s
  · obtain ⟨x, y, y0, y1, e⟩ := e
    --> x y : ℝ;  y0 : 0 ≤ y;  y1 : y ≤ R.y (s + 1);  e : pt x y = z
    simpa [Rule.mid, Rule.rad, b.not_gt, e] using
      (norm_pt x y).trans (Real.cosh_le_cosh.2 (abs_le_abs_of_nonneg y0 y1))

theorem Sup.scalar (R : Rule) (C : Circuit) (c : ℕ) (u : ℝ) {h : ℝ} (h0 : 0 ≤ h) :
    ∃ f : ℂ → ℂ, (∀ x : ℝ, f x = C.poly c (u + h * (1 + x))) ∧
      Sup R f fun s => polyB C c (u + h * (1 + R.mid s)) (h * R.rad s) := by
  let t : Polynomial ℂ := .C ↑u + .C ↑h * (1 + .X)
  refine ⟨_, ?_, .id R (.base (∑ i ∈ range (C.deg c + 1),
    (C.pos c i - C.neg c i) * t ^ i * (1 - t) ^ (C.deg c - i)) (C.den c : ℂ)⁻¹) fun s z a => ?_⟩
  --> ⊢ ∀ (x : ℝ), Polynomial.eval (↑x) (∑ i ∈ range (C.deg c + 1), (↑(C.pos c i) - ↑(C.neg c i)) * t ^ i * (1 - t) ^ (C.deg c - i)) • (↑(C.den c))⁻¹ = ↑(C.poly c (u + h * (1 + x)))
  · simp [t, Polynomial.eval_finsetSum, Circuit.poly, div_eq_mul_inv]
  --> s : ℕ;  z : ℂ;  a : ‖z - ↑(R.mid s)‖ ≤ R.rad s
  --> ⊢ ‖Polynomial.eval z (∑ i ∈ range (C.deg c + 1), (↑(C.pos c i) - ↑(C.neg c i)) * t ^ i * (1 - t) ^ (C.deg c - i)) • (↑(C.den c))⁻¹‖ ≤ …
  replace a : ‖t.eval z - (u + h * (1 + R.mid s) : ℝ)‖ ≤ h * R.rad s := by
    simpa [t, ← mul_sub, abs_of_nonneg h0] using mul_le_mul_of_nonneg_left a h0
  generalize u + h * (1 + R.mid s) = v, h * R.rad s = r at a ⊢
  --> v r : ℝ;  a : ‖Polynomial.eval z t - ↑v‖ ≤ r  ⊢ … ≤ polyB C c v r
  have r0 := (norm_nonneg _).trans a
  --> r0 : 0 ≤ r
  rw [smul_eq_mul, ← div_eq_mul_inv, norm_div, Polynomial.eval_finsetSum, polyB, Complex.norm_natCast]
  --> ⊢ ‖∑ i ∈ range (C.deg c + 1), Polynomial.eval z (… * (1 - t) ^ (C.deg c - i))‖ / ↑(C.den c) ≤ (∑ i ∈ range (C.deg c + 1), |↑(C.pos c i) - ↑(C.neg c i)| * (|v| + r) ^ i * (|1 - v| + r) ^ (C.deg c - i)) / ↑(C.den c)
  gcongr
  --> ⊢ … ≤ ∑ i ∈ range (C.deg c + 1), …
  refine norm_sum_le_of_le _ fun i _ => ?_
  --> i : ℕ;  x✝ : i ∈ range (C.deg c + 1)
  --> ⊢ ‖Polynomial.eval z ((↑(C.pos c i) - ↑(C.neg c i)) * t ^ i * (1 - t) ^ (C.deg c - i))‖ ≤ |↑(C.pos c i) - ↑(C.neg c i)| * (|v| + r) ^ i * (|1 - v| + r) ^ (C.deg c - i)
  simp only [Polynomial.eval_mul, Polynomial.eval_pow, norm_mul, norm_pow]
  --> ⊢ ‖Polynomial.eval z (↑(C.pos c i) - ↑(C.neg c i))‖ * ‖Polynomial.eval z t‖ ^ i * ‖Polynomial.eval z (1 - t)‖ ^ (C.deg c - i) ≤ …
  gcongr
  --> ⊢ ‖Polynomial.eval z (↑(C.pos c i) - ↑(C.neg c i))‖ ≤ |↑(C.pos c i) - ↑(C.neg c i)|
  · simpa using (Complex.norm_real (C.pos c i - C.neg c i)).le
  --> ⊢ ‖Polynomial.eval z t‖ ≤ |v| + r
  · simpa using norm_add_le_of_le (Complex.norm_real v).le a
  --> ⊢ ‖Polynomial.eval z (1 - t)‖ ≤ |1 - v| + r
  · simpa using norm_sub_le_of_le (Complex.norm_real (1 - v)).le a

theorem cos_chord (a b : ℝ) {l : ℝ} (l0 : 0 ≤ l) (l1 : l ≤ 1) :
    |Real.cos ((1 - l) * a + l * b) - ((1 - l) * Real.cos a + l * Real.cos b)| ≤ min 2 ((a - b) ^ 2 / 8) := by
  have l2 := sub_nonneg.2 l1
  --> l2 : 0 ≤ 1 - l
  have H (σ : ℝ) (h : |σ| = 1) : ConvexOn ℝ .univ fun x => x ^ 2 / 2 + σ * Real.cos x := by
    refine Monotone.convexOn_univ_of_deriv (by fun_prop) fun x y hxy => ?_
    --> x y : ℝ;  hxy : x ≤ y
    --> ⊢ deriv (fun x => x ^ 2 / 2 + σ * Real.cos x) x ≤ deriv (fun x => x ^ 2 / 2 + σ * Real.cos x) y
    have := Real.abs_sin_sub_sin_le y x
    --> this : |Real.sin y - Real.sin x| ≤ |y - x|
    simp (disch := fun_prop)
    --> ⊢ 2 * x / 2 + -(σ * Real.sin x) + σ * Real.sin y ≤ 2 * y / 2
    obtain rfl | rfl := eq_or_eq_neg_of_abs_eq h <;> grind
  refine le_min ?_ ?_
  --> ⊢ |Real.cos ((1 - l) * a + l * b) - ((1 - l) * Real.cos a + l * Real.cos b)| ≤ 2
  · grw [abs_sub, abs_add_le, abs_mul, abs_mul, Real.abs_cos_le_one, Real.abs_cos_le_one, Real.abs_cos_le_one]
    --> ⊢ 1 + (|1 - l| * 1 + |l| * 1) ≤ 2
    grind
  --> ⊢ |Real.cos ((1 - l) * a + l * b) - ((1 - l) * Real.cos a + l * Real.cos b)| ≤ (a - b) ^ 2 / 8
  have p := (H 1 (by simp)).2 (x := a) trivial (y := b) trivial l2 l0 (by simp)
  --> p : (fun x => x ^ 2 / 2 + 1 * Real.cos x) ((1 - l) • a + l • b) ≤ (1 - l) • (fun x => x ^ 2 / 2 + 1 * Real.cos x) a + l • (fun x => x ^ 2 / 2 + 1 * Real.cos x) b
  have q := (H (-1) (by simp)).2 (x := a) trivial (y := b) trivial l2 l0 (by simp)
  --> q : (fun x => x ^ 2 / 2 + -1 * Real.cos x) ((1 - l) • a + l • b) ≤ (1 - l) • (fun x => x ^ 2 / 2 + -1 * Real.cos x) a + l • (fun x => x ^ 2 / 2 + -1 * Real.cos x) b
  simp only [smul_eq_mul] at p q
  --> p : ((1 - l) * a + l * b) ^ 2 / 2 + 1 * Real.cos ((1 - l) * a + l * b) ≤ (1 - l) * (a ^ 2 / 2 + 1 * Real.cos a) + l * (b ^ 2 / 2 + 1 * Real.cos b)
  --> q : ((1 - l) * a + l * b) ^ 2 / 2 + -1 * Real.cos ((1 - l) * a + l * b) ≤ (1 - l) * (a ^ 2 / 2 + -1 * Real.cos a) + l * (b ^ 2 / 2 + -1 * Real.cos b)
  rw [abs_le]
  --> ⊢ -((a - b) ^ 2 / 8) ≤ … ∧ Real.cos ((1 - l) * a + l * b) - ((1 - l) * Real.cos a + l * Real.cos b) ≤ (a - b) ^ 2 / 8
  constructor <;> linarith [sq_nonneg ((2 * l - 1) * (a - b))]

section
variable {E : Type} [NormedRing E] [NormedAlgebra ℂ E] {R : Rule} {d : ℕ}

theorem Rel.smul {f : ℂ → E} {g μ η ν κ} {c : ℂ → ℂ} (a : Rel R f g μ η ν) (b : Sup R c κ) :
    Rel R (fun z => c z • f z) (fun i => c (R.x i) • g i) (fun s => κ s * μ s) (fun s => κ s * η s)
      fun s => κ s * ν s := by
  refine ⟨b.bilin (.lsmul ℂ ℂ) norm_smul_le a.sup, ?_, ?_⟩ <;> simp only [← smul_sub]
  --> ⊢ Nod R (fun i => c ↑(R.x i) • (g i - f ↑(R.x i))) fun s => κ s * η s
  · exact fun s i hi h => (norm_smul_le _ _).trans
      (mul_le_mul (b.cell _ _ h) (a.nod s i hi h) (norm_nonneg _) ((norm_nonneg _).trans (b.cell _ _ h)))
  --> ⊢ Weak R (fun i => c ↑(R.x i) • (g i - f ↑(R.x i))) fun s => κ s * ν s
  · exact a.weak.act (L := fun z => ContinuousLinearMap.lsmul ℂ ℂ (c z)) (b.pointwise b (b.poly.map _)
      fun _ z _ h => le_trans (ContinuousLinearMap.opNorm_le_bound _ (norm_nonneg _) (norm_smul_le (c z))) h)

def Rule.letμ (R : Rule) (Q : (ℕ → ℝ) → ℝ) (v : ℕ → ℝ) (V : ℝ) (s : ℕ) : ℝ :=
  if s < R.C then max (v s) (v (s + 1)) + Q fun n => if n < R.C then (n * (π / R.C)) ^ 2 / 8 else 2
  else min (Q fun n => Real.cosh (n * R.y (s + 1))) (V + Q fun n => Real.sinh (n * R.y (s + 1)))

theorem Sup.letter (h : R.Ok) {a : ℕ → E} {Q : (ℕ → ℝ) → ℝ} {v : ℕ → ℝ} {V : ℝ}
    (hQ : ∀ (c : ℕ → ℂ) r, (∀ n < d, ‖c n‖ ≤ r n) → ‖∑ n ∈ range d, c n • a n‖ ≤ Q r)
    (hv : ∀ s < R.C + 1, ‖∑ n ∈ range d, Real.cos (n * (π - s * (π / R.C))) • a n‖ ≤ v s)
    (hV : ∀ s < R.C, R.letμ Q v V s ≤ V) :
    Sup R (fun z => ∑ n ∈ range d, ch n z • a n) (R.letμ Q v V) := by
  have near {c c' : ℕ → ℂ} {r M} (h1 : ‖∑ n ∈ range d, c' n • a n‖ ≤ M) (h2 : ∀ n, ‖c n - c' n‖ ≤ r n) :
      ‖∑ n ∈ range d, c n • a n‖ ≤ M + Q r := by
    simpa [sub_smul] using norm_add_le_of_le h1 (hQ _ _ fun n _ => h2 n)
  have cell (s t) (c : In R.C s t) : ‖∑ n ∈ range d, ch n t • a n‖ ≤ R.letμ Q v V s := by
    obtain ⟨l, ⟨l0, l1⟩, rfl⟩ := intermediate_value_Icc zero_le_one
      (f := fun l => Real.cos (π - (s + l) * (π / R.C))) (by fun_prop) (show t ∈ _ by simpa [xi] using c.2)
    --> l : ℝ;  l0 : 0 ≤ l;  l1 : l ≤ 1;  c : In R.C s ((fun l => Real.cos (π - (↑s + l) * (π / ↑R.C))) l)
    --> ⊢ ‖∑ n ∈ range d, ch n ↑((fun l => Real.cos (π - (↑s + l) * (π / ↑R.C))) l) • a n‖ ≤ R.letμ Q v V s
    have l2 := sub_nonneg.2 l1
    --> l2 : 0 ≤ 1 - l
    rw [Rule.letμ, if_pos c.1]
    --> ⊢ … ≤ max (v s) (v (s + 1)) + Q fun n => if n < R.C then (↑n * (π / ↑R.C)) ^ 2 / 8 else 2
    refine near (c' := fun n => ((1 - l) * Real.cos (n * (π - s * (π / R.C))) +
      l * Real.cos (n * (π - (s + 1 : ℕ) * (π / R.C))) : ℝ)) ?_ fun n => ?_
    --> ⊢ ‖∑ n ∈ range d, ↑((1 - l) * Real.cos (↑n * (π - ↑s * (π / ↑R.C))) + l * Real.cos (↑n * (π - ↑(s + 1) * (π / ↑R.C)))) • a n‖ ≤ max (v s) (v (s + 1))
    · simp only [Complex.coe_smul, add_smul, sum_add_distrib, mul_smul, ← smul_sum]
      --> ⊢ ‖(1 - l) • ∑ x ∈ range d, Real.cos (↑x * (π - ↑s * (π / ↑R.C))) • a x + l • ∑ x ∈ range d, Real.cos (↑x * (π - ↑(s + 1) * (π / ↑R.C))) • a x‖ ≤ max (v s) (v (s + 1))
      grw [norm_add_le, norm_smul_of_nonneg l0, norm_smul_of_nonneg l2, hv s (by omega), hv _ (by omega)]
      --> ⊢ (1 - l) * v s + l * v (s + 1) ≤ max (v s) (v (s + 1))
      exact Convex.combo_le_max _ _ l2 l0 (by simp)
    --> n : ℕ
    --> ⊢ ‖… - ↑((1 - l) * Real.cos (↑n * (π - ↑s * (π / ↑R.C))) + l * Real.cos (↑n * (π - ↑(s + 1) * (π / ↑R.C))))‖ ≤ …
    · dsimp only
      --> ⊢ ‖ch n ↑(Real.cos (π - (↑s + l) * (π / ↑R.C))) - …‖ ≤ …
      rw [← pt_zero, ch_pt, mul_zero, pt_zero, ← Complex.ofReal_sub, Complex.norm_real, Real.norm_eq_abs]
      --> ⊢ |Real.cos (↑n * (π - (↑s + l) * (π / ↑R.C))) - …| ≤ …
      refine le_trans (le_of_eq_of_le (by congr 3; push_cast; ring) (cos_chord _ _ l0 l1)) ?_
      --> ⊢ min 2 ((↑n * (π - ↑s * (π / ↑R.C)) - ↑n * (π - ↑(s + 1) * (π / ↑R.C))) ^ 2 / 8) ≤ …
      split_ifs
      --> h✝ : n < R.C
      --> ⊢ min 2 ((↑n * (π - ↑s * (π / ↑R.C)) - ↑n * (π - ↑(s + 1) * (π / ↑R.C))) ^ 2 / 8) ≤ (↑n * (π / ↑R.C)) ^ 2 / 8
      exacts [(min_le_right _ _).trans_eq (by push_cast; ring), min_le_left _ _]
  refine ⟨.sum _ fun _ => .base _ _, cell, ?_⟩
  --> ⊢ ∀ s < R.n, R.C ≤ s → ∀ z ∈ ell (R.y (s + 1)), ‖∑ n ∈ range d, ch n z • a n‖ ≤ R.letμ Q v V s
  rintro s - hs _ ⟨x, y, y0, y1, rfl⟩
  --> s : ℕ;  hs : R.C ≤ s;  x y : ℝ;  y0 : 0 ≤ y;  y1 : y ≤ R.y (s + 1)
  --> ⊢ ‖∑ n ∈ range d, ch n (pt x y) • a n‖ ≤ R.letμ Q v V s
  rw [Rule.letμ, if_neg hs.not_gt]
  --> ⊢ … ≤ min (Q fun n => Real.cosh (↑n * R.y (s + 1))) (V + Q fun n => Real.sinh (↑n * R.y (s + 1)))
  obtain ⟨r, hr⟩ := exists_in h.C_pos (Real.abs_cos_le_one x)
  --> r : ℕ;  hr : In R.C r (Real.cos x)
  refine le_min (hQ _ _ fun n _ => ?_) (near ((cell _ _ hr).trans (hV r hr.1)) fun n => ?_)
  --> n : ℕ;  x✝ : n < d  ⊢ ‖ch n (pt x y)‖ ≤ Real.cosh (↑n * R.y (s + 1))
  · rw [ch_pt]
    --> ⊢ ‖pt (↑n * x) (↑n * y)‖ ≤ Real.cosh (↑n * R.y (s + 1))
    exact (norm_pt _ _).trans (Real.cosh_le_cosh.2 (abs_le_abs_of_nonneg (by positivity) (by gcongr)))
  --> n : ℕ  ⊢ ‖ch n (pt x y) - ch n ↑(Real.cos x)‖ ≤ Real.sinh (↑n * R.y (s + 1))
  · rw [← pt_zero, ch_pt, ch_pt]
    --> ⊢ ‖pt (↑n * x) (↑n * y) - pt (↑n * x) (↑n * 0)‖ ≤ Real.sinh (↑n * R.y (s + 1))
    refine le_trans ?_ (Real.sinh_le_sinh.2 (mul_le_mul_of_nonneg_left y1 n.cast_nonneg))
    --> ⊢ ‖pt (↑n * x) (↑n * y) - pt (↑n * x) (↑n * 0)‖ ≤ Real.sinh (↑n * y)
    simpa using climb (M := 1) hasDerivAt_id (n * x) (by positivity : 0 ≤ n * y) (by simp)

end

open scoped Matrix.Norms.L2Operator
variable {D r c : ℕ}

abbrev CMat (D : ℕ) := Matrix (Fin D) (Fin D) ℂ

def cx : Mat D →ₐ[ℝ] CMat D := Complex.ofRealAm.mapMatrix

@[simp] theorem cx_apply (A : Mat D) (i j) : cx A i j = A i j := rfl

theorem norm_le_iff (A : CMat D) {M : ℝ} (h : 0 ≤ M) :
    ‖A‖ ≤ M ↔ ∀ v : Fin D → ℂ, ∑ i, ‖∑ j, A i j * v j‖ ^ 2 ≤ M ^ 2 * ∑ j, ‖v j‖ ^ 2 := by
  rw [Matrix.cstar_norm_def, ContinuousLinearMap.opNorm_le_iff h, (WithLp.toLp_surjective 2).forall]
  --> ⊢ (∀ (x : (i : Fin D) → (fun x => ℂ) i), ‖(Matrix.toEuclideanCLM A) (WithLp.toLp 2 x)‖ ≤ M * ‖WithLp.toLp 2 x‖) ↔ …
  refine forall_congr' fun v => ?_
  --> v : (i : Fin D) → (fun x => ℂ) i
  --> ⊢ ‖(Matrix.toEuclideanCLM A) (WithLp.toLp 2 v)‖ ≤ M * ‖WithLp.toLp 2 v‖ ↔ …
  rw [← sq_le_sq₀ (by positivity) (by positivity), mul_pow, EuclideanSpace.norm_sq_eq, EuclideanSpace.norm_sq_eq]
  --> ⊢ ∑ i, ‖((Matrix.toEuclideanCLM A) (WithLp.toLp 2 v)).ofLp i‖ ^ 2 ≤ M ^ 2 * ∑ i, ‖(WithLp.toLp 2 v).ofLp i‖ ^ 2 ↔ …
  rfl

theorem norm_transpose_le (A : CMat D) : ‖Aᵀ‖ ≤ ‖A‖ := by
  refine (norm_le_iff _ (norm_nonneg _)).2 fun v => ?_
  --> v : Fin D → ℂ  ⊢ ∑ i, ‖∑ j, Aᵀ i j * v j‖ ^ 2 ≤ ‖A‖ ^ 2 * ∑ j, ‖v j‖ ^ 2
  simpa [← map_mul, ← map_sum] using (norm_le_iff _ (norm_nonneg _)).1 A.l2_opNorm_conjTranspose.le (star v)

theorem norm_diag_le (A : CMat D) (i) : ‖A i i‖ ≤ ‖A‖ := by
  refine le_of_sq_le_sq ?_ (norm_nonneg _)
  --> ⊢ ‖A i i‖ ^ 2 ≤ ‖A‖ ^ 2
  simpa [apply_ite] using (single_le_sum (fun _ _ => sq_nonneg _) (mem_univ i)).trans
    ((norm_le_iff A (norm_nonneg _)).1 le_rfl fun j => if j = i then 1 else 0)

theorem norm_le_frob (A : CMat D) : ‖A‖ ≤ √(∑ i, ∑ j, ‖A i j‖ ^ 2) := by
  refine (norm_le_iff _ (by positivity)).2 fun v => ?_
  --> v : Fin D → ℂ  ⊢ ∑ i, ‖∑ j, A i j * v j‖ ^ 2 ≤ √(∑ i, ∑ j, ‖A i j‖ ^ 2) ^ 2 * ∑ j, ‖v j‖ ^ 2
  rw [Real.sq_sqrt (by positivity), sum_mul]
  --> ⊢ ∑ i, ‖∑ j, A i j * v j‖ ^ 2 ≤ ∑ i, (∑ j, ‖A i j‖ ^ 2) * ∑ j, ‖v j‖ ^ 2
  refine sum_le_sum fun i _ => le_trans ?_ (sum_mul_sq_le_sq_mul_sq _ _ _)
  --> i : Fin D;  x✝ : i ∈ univ  ⊢ ‖∑ j, A i j * v j‖ ^ 2 ≤ (∑ i_1, ‖A i i_1‖ * ‖v i_1‖) ^ 2
  gcongr
  --> ⊢ ‖∑ j, A i j * v j‖ ≤ ∑ i_1, ‖A i i_1‖ * ‖v i_1‖
  exact norm_sum_le_of_le _ fun _ _ => norm_mul_le _ _

theorem norm_trace_le (A : CMat D) (i : Fin D) : ‖Matrix.single i i A.trace‖ ≤ D * ‖A‖ := by
  rw [← Matrix.diagonal_single, Matrix.l2_opNorm_diagonal, Pi.norm_single]
  --> ⊢ ‖Matrix.trace A‖ ≤ ↑D * ‖A‖
  exact (norm_sum_le_of_le univ fun i _ => norm_diag_le A i).trans_eq (by simp)

/-- The bound that a Gram matrix `G` gives for combinations with coefficients at most `r`. -/
def gramQ (d : ℕ) (G : ℕ → ℕ → ℝ) (r : ℕ → ℝ) : ℝ := √(∑ n ∈ range d, r n * ∑ k ∈ range d, G n k * r k)

theorem norm_le_gramQ {d : ℕ} {A : ℕ → Mat D} {G : ℕ → ℕ → ℝ}
    (hG : ∀ n < d, ∀ k < d, |∑ i, ∑ j, A n i j * A k i j| ≤ G n k) (c : ℕ → ℂ) (r : ℕ → ℝ)
    (h : ∀ n < d, ‖c n‖ ≤ r n) : ‖∑ n ∈ range d, c n • cx (A n)‖ ≤ gramQ d G r := by
  refine (norm_le_frob _).trans (Real.sqrt_le_sqrt ?_)
  --> ⊢ ∑ i, ∑ j, ‖(∑ n ∈ range d, c n • cx (A n)) i j‖ ^ 2 ≤ ∑ n ∈ range d, r n * ∑ k ∈ range d, G n k * r k
  trans ∑ n ∈ range d, ∑ k ∈ range d, (∑ i, ∑ j, A n i j * A k i j) * inner ℝ (c n) (c k)
  --> ⊢ … ≤ ∑ n ∈ range d, ∑ k ∈ range d, (∑ i, ∑ j, A n i j * A k i j) * inner ℝ (c n) (c k)
  · simp only [Matrix.sum_apply, Matrix.smul_apply, cx_apply, smul_eq_mul, mul_comm (c _), ← Complex.real_smul,
      ← real_inner_self_eq_norm_sq, sum_inner]
    --> ⊢ ∑ x, ∑ x_1, ∑ i ∈ range d, inner ℝ (A i x x_1 • c i) (∑ c_1 ∈ range d, A c_1 x x_1 • c c_1) ≤ …
    simp only [inner_sum, real_inner_smul_left, sum_mul, sum_comm (s := univ) (t := range d), mul_assoc]
    --> ⊢ ∑ x ∈ range d, ∑ y ∈ range d, ∑ x_1, ∑ x_2, A x x_1 x_2 * inner ℝ (c x) (A y x_1 x_2 • c y) ≤ ∑ x ∈ range d, ∑ x_1 ∈ range d, ∑ x_2, ∑ x_3, A x x_2 x_3 * (A x_1 x_2 x_3 * inner ℝ (c x) (c x_1))
    simp only [real_inner_smul_right, le_rfl]
  --> ⊢ ∑ n ∈ range d, ∑ k ∈ range d, (∑ i, ∑ j, A n i j * A k i j) * inner ℝ (c n) (c k) ≤ …
  simp only [mul_sum]
  --> ⊢ … ≤ ∑ x ∈ range d, ∑ i ∈ range d, r x * (G x i * r i)
  gcongr 2 with n hn k hk
  --> n : ℕ;  hn : n ∈ range d;  k : ℕ;  hk : k ∈ range d
  --> ⊢ (∑ i, ∑ j, A n i j * A k i j) * inner ℝ (c n) (c k) ≤ r n * (G n k * r k)
  rw [mem_range] at hn hk
  --> hn : n < d;  hk : k < d
  have := (abs_nonneg _).trans (hG n hn k hk)
  --> this : 0 ≤ G n k
  have := (norm_nonneg _).trans (h n hn)
  --> this : 0 ≤ r n
  refine (le_abs_self _).trans ?_
  --> ⊢ |(∑ i, ∑ j, A n i j * A k i j) * inner ℝ (c n) (c k)| ≤ r n * (G n k * r k)
  grw [abs_mul, hG n hn k hk, abs_real_inner_le_norm, h n hn, h k hk, mul_left_comm]

theorem sum_pad (h : r ≤ D) (f : ℕ → ℝ) : ∑ i : Fin D, (if i < r then f i else 0) = ∑ i ∈ range r, f i := by
  rw [← sum_range fun i => if i < r then f i else 0, ← sum_filter]
  congr; grind

theorem gram_pad (hr : r ≤ D) (hc : c ≤ D) (A B : ℕ → ℕ → ℝ) :
    ∑ i, ∑ j, pad D r c A i j * pad D r c B i j = ∑ i ∈ range r, ∑ j ∈ range c, A i j * B i j := by
  simp +contextual [pad, ← sum_pad hr, ← sum_pad hc]

theorem norm_le_of_psd (hr : r ≤ D) (hc : c ≤ D) {A : ℕ → ℕ → ℝ} {M : ℝ} (h0 : 0 < M)
    (h : ∀ x : ℕ → ℝ, 0 ≤ ∑ i ∈ range (r + c), ∑ j ∈ range (r + c),
      x i * (if i = j then M else if i < r ∧ r ≤ j then 2 * A i (j - r) else 0) * x j) :
    ‖cx (pad D r c A)‖ ≤ M := by
  have H (v : Fin D → ℝ) : ∑ i, (∑ j, pad D r c A i j * v j) ^ 2 ≤ M ^ 2 * ∑ j, v j ^ 2 := by
    obtain ⟨v, rfl⟩ := Fin.val_injective.surjective_comp_right v
    --> v : ℕ → ℝ
    --> ⊢ ∑ i, (∑ j, pad D r c A i j * (fun g => g ∘ Fin.val) v j) ^ 2 ≤ M ^ 2 * ∑ j, (fun g => g ∘ Fin.val) v j ^ 2
    have e (x : ℕ → ℝ) (i j) : x i * (if i = j then M else if i < r ∧ r ≤ j then 2 * A i (j - r) else 0) * x j =
      (if i = j then M * x i ^ 2 else 0) +
        if i < r then if j < r then 0 else 2 * x i * (A i (j - r) * x j) else 0 := by grind
    have e' (r) (f g : ℕ → ℝ) : ∑ i ∈ range r, (if i < r then f i else g i) = ∑ i ∈ range r, f i :=
      sum_ite_of_true (by simp) _ _
    have := h fun i => if i < r then ∑ j ∈ range c, A i j * v j else v (i - r) * -M
    --> this : 0 ≤ ∑ i ∈ range (r + c), ∑ j ∈ range (r + c), ((if i < r then ∑ j ∈ range c, A i j * v j else v (i - r) * -M) * if i = j then M else if i < r ∧ r ≤ j then 2 * A i (j - r) else 0) * if j < r then ∑ j_1 ∈ range c, A j j_1 * v j_1 else v (j - r) * -M
    rw [sum_congr rfl fun i _ => sum_congr rfl fun j _ =>
      e (fun i => if i < r then ∑ j ∈ range c, A i j * v j else v (i - r) * -M) i j] at this
    --> this : 0 ≤ ∑ i ∈ range (r + c), ∑ j ∈ range (r + c), ((if i = j then M * … ^ 2 else 0) + if i < r then if j < r then 0 else (2 * if i < r then ∑ j ∈ range c, A i j * v j else v (i - r) * -M) * (A i (j - r) * …) else 0)
    simp [sum_add_distrib, sum_range_add, e', ← mul_sum, ← mul_assoc (A _ _), ← sum_mul, mul_pow,
      mul_assoc (2 : ℝ)] at this
    --> this : 2 * ∑ i ∈ range r, (∑ j ∈ range c, A i j * v j) * ((∑ i_1 ∈ range c, A i i_1 * v i_1) * M) ≤ M * ∑ i ∈ range r, (∑ j ∈ range c, A i j * v j) ^ 2 + M * ((∑ i ∈ range c, v i ^ 2) * M ^ 2)
    simp only [← mul_assoc _ _ M, ← sum_mul, ← sq] at this
    --> this : (2 * …) * M ≤ M * ∑ i ∈ range r, (∑ j ∈ range c, A i j * v j) ^ 2 + …
    have l : ∑ j ∈ range c, v j ^ 2 ≤ ∑ j : Fin D, v j ^ 2 := by
      rw [← sum_range (v · ^ 2)]; /-> ⊢ ∑ j ∈ range c, v j ^ 2 ≤ ∑ i ∈ range D, v i ^ 2 -/ gcongr
    have p (i) := sum_pad hc fun j => A i j * v j
    --> p : ∀ (i : ℕ), (∑ i_1, if ↑i_1 < c then A i ↑i_1 * v ↑i_1 else 0) = ∑ i_1 ∈ range c, A i i_1 * v i_1
    have q := sum_pad hr fun i => (∑ j ∈ range c, A i j * v j) ^ 2
    --> q : (∑ i, if ↑i < r then (∑ j ∈ range c, A (↑i) j * v j) ^ 2 else 0) = ∑ i ∈ range r, (∑ j ∈ range c, A i j * v j) ^ 2
    simp [pad, p, q]
    --> ⊢ ∑ i ∈ range r, (∑ j ∈ range c, A i j * v j) ^ 2 ≤ M ^ 2 * ∑ x, v ↑x ^ 2
    grw [← l]
    --> ⊢ ∑ i ∈ range r, (∑ j ∈ range c, A i j * v j) ^ 2 ≤ M ^ 2 * ∑ j ∈ range c, v j ^ 2
    nlinarith
  refine (norm_le_iff _ h0.le).2 fun v => ?_
  --> v : Fin D → ℂ  ⊢ ∑ i, ‖∑ j, cx (pad D r c A) i j * v j‖ ^ 2 ≤ M ^ 2 * ∑ j, ‖v j‖ ^ 2
  simpa [Complex.sq_norm, Complex.normSq_apply, ← sq, sum_add_distrib, mul_add] using
    add_le_add (H fun j => (v j).re) (H fun j => (v j).im)

end
end Coll
end

section -- Coll.Main
/-! The distance between a circuit and its discretisation, from a table of majorants. -/

namespace Coll
open Finset Exact
open scoped Real Matrix Matrix.Norms.L2Operator
noncomputable section
set_option maxHeartbeats 200000

variable {N : ℕ}

/-- `Rel` for real matrices, with the three majorants in one table. -/
def Near (R : Rule) (F : ℝ → Mat N) (G : ℕ → Mat N) (B : ℕ → ℕ → ℝ) : Prop :=
  ∃ f : ℂ → CMat N, (∀ x : ℝ, f x = cx (F x)) ∧ Rel R f (fun i => cx (G i)) (B 0) (B 1) (B 2)

def Rule.nodB (R : Rule) (μ η : ℝ) (c s : ℕ) : ℝ := if c = 0 then μ else if c = 1 then η else R.W s * η

def Rule.mulB (R : Rule) (A B : ℕ → ℕ → ℝ) (c s : ℕ) : ℝ :=
  if c = 0 then A 0 s * B 0 s else A 0 s * B c s + B 0 s * A c s + R.nodB 0 (A 1 s * B 1 s) c s

/-- The entry `1, C` holds the error of the integral over the whole bin. -/
def Rule.intB (R : Rule) (B : ℕ → ℕ → ℝ) (c s : ℕ) : ℝ :=
  if c = 0 then R.intμ (B 0) (s + 1) else if c = 2 then R.intν (B 0) (B 1) (B 2) s
  else if s < R.C then R.intη (B 0) (B 1) s else if s = R.C then R.err (B 0) (B 2) else 0

theorem cx_transpose (A : Mat N) : cx Aᵀ = (cx A)ᵀ := rfl

theorem abs_diag_le (A : Mat N) (i) : |A i i| ≤ ‖cx A‖ := by simpa using norm_diag_le (cx A) i

namespace Near
variable {R S : Rule} {F F' : ℝ → Mat N} {G G' : ℕ → Mat N} {B B' : ℕ → ℕ → ℝ}

theorem const (h : R.Ok) {F G : Mat N} {μ η : ℝ} (a : ‖cx F‖ ≤ μ) (b : ‖cx (G - F)‖ ≤ η) :
    Near R (fun _ => F) (fun _ => G) (R.nodB μ η) :=
  ⟨_, fun _ => rfl, .of_nod (η := fun _ => η) (.const a) (fun _ _ _ _ => by simpa using b) h⟩

theorem add : Near R F G B → Near R F' G' B' →
    Near R (fun x => F x + F' x) (fun i => G i + G' i) fun c s => B c s + B' c s
  | ⟨f, e, a⟩, ⟨f', e', b⟩ => ⟨fun z => f z + f' z, by simp [e, e'], by simpa using a.add b⟩

theorem sum {n : ℕ} {F : ℕ → ℝ → Mat N} {G : ℕ → ℕ → Mat N} {B : ℕ → ℕ → ℕ → ℝ}
    (a : ∀ j < n, Near R (F j) (G j) (B j)) :
    Near R (fun x => ∑ j ∈ range n, F j x) (fun i => ∑ j ∈ range n, G j i) fun c s => ∑ j ∈ range n, B j c s := by
  induction n with
  --> a : ∀ j < 0, Near R (F j) (G j) (B j)
  --> ⊢ Near R (fun x => ∑ j ∈ range 0, F j x) (fun i => ∑ j ∈ range 0, G j i) fun c s => ∑ j ∈ range 0, B j c s
  | zero => exact ⟨fun _ => 0, by simp, by simpa using Rel.exact (R := R) (.const (le_refl ‖(0 : CMat N)‖))⟩
  --> ih : (∀ j < n, Near R (F j) (G j) (B j)) → Near R (fun x => ∑ j ∈ range n, F j x) (fun i => ∑ j ∈ range n, G j i) fun c s => ∑ j ∈ range n, B j c s
  --> a : ∀ j < n + 1, Near R (F j) (G j) (B j)
  --> ⊢ Near R (fun x => ∑ j ∈ range (n + 1), F j x) (fun i => ∑ j ∈ range (n + 1), G j i) fun c s => ∑ j ∈ range (n + 1), B j c s
  | succ n ih => simpa only [sum_range_succ] using (ih fun j _ => a j (by omega)).add (a n (by omega))

theorem smul {c : ℝ → ℝ} {κ : ℕ → ℝ} : Near R F G B → (∃ f : ℂ → ℂ, (∀ x : ℝ, f x = c x) ∧ Sup R f κ) →
    Near R (fun x => c x • F x) (fun i => c (R.x i) • G i) fun c s => κ s * B c s
  | ⟨f, e, a⟩, ⟨f', e', b⟩ => ⟨fun z => f' z • f z, by simp [e, e'], by simpa [e'] using a.smul b⟩

theorem mul (h : R.Ok) : Near R F G B → Near R F' G' B' →
    Near R (fun x => F x * F' x) (fun i => G i * G' i) (R.mulB B B')
  | ⟨f, e, a⟩, ⟨f', e', b⟩ => ⟨fun z => f z * f' z, by simp [e, e'], by simp only [map_mul]; /-> ⊢ Rel R (fun z => f z * f' z) (fun i => cx (G i) * cx (G' i)) (R.mulB B B' 0) (R.mulB B B' 1) (R.mulB B B' 2) -/ exact a.mul b h⟩

theorem transpose : Near R F G B → Near R (fun x => (F x)ᵀ) (fun i => (G i)ᵀ) B
  | ⟨f, e, a⟩ => ⟨fun z => (f z)ᵀ, by simp [e, cx_transpose], by
    --> ⊢ Rel R (fun z => (f z)ᵀ) (fun i => cx ((fun i => (G i)ᵀ) i)) (B 0) (B 1) (B 2)
    simpa [cx_transpose] using a.map (Matrix.transposeLinearEquiv _ _ ℂ ℂ).toLinearMap zero_le_one
      (by simp [norm_transpose_le])⟩

theorem trace [NeZero N] : Near R F G B →
    Near R (N := N) (fun x => .single 0 0 (F x).trace) (fun i => .single 0 0 (G i).trace) fun c s => N * B c s
  | ⟨f, e, a⟩ => by
    --> ⊢ Near R (fun x => Matrix.single 0 0 (Matrix.trace (F x))) (fun i => Matrix.single 0 0 (Matrix.trace (G i))) fun c s => ↑N * B c s
    have (A : Mat N) : cx (.single 0 0 A.trace : Mat N) = .single 0 0 (cx A).trace := by
      ext; /-> i✝ j✝ : Fin N  ⊢ cx (Matrix.single 0 0 (Matrix.trace A)) i✝ j✝ = Matrix.single 0 0 (Matrix.trace (cx A)) i✝ j✝ -/ simp [Matrix.single, Matrix.trace, apply_ite Complex.ofReal]
    refine ⟨fun z => .single 0 0 (f z).trace, by simp [e, this], ?_⟩
    --> ⊢ Rel R (fun z => Matrix.single 0 0 (Matrix.trace (f z))) (fun i => cx (… i)) ((fun c s => ↑N * B c s) 0) ((fun c s => ↑N * B c s) 1) ((fun c s => ↑N * B c s) 2)
    simp only [this]
    --> ⊢ Rel R … (fun i => Matrix.single 0 0 (Matrix.trace (cx (G i)))) (fun s => ↑N * B 0 s) (fun s => ↑N * B 1 s) fun s => ↑N * B 2 s
    exact a.map (Matrix.singleLinearMap ℂ 0 0 ∘ₗ Matrix.traceLinearMap _ ℂ ℂ) N.cast_nonneg (norm_trace_le · 0)

theorem flip (h : R.Ok) (m : R.Mirror S) : Near R F G B →
    Near S (fun x => F (-x)) (fun i => G (R.N - 1 - i)) fun c s => B c (mir R.C s)
  | ⟨f, e, a⟩ => ⟨_, by simp [← e], a.flip h m⟩

theorem cx_integral {f : ℂ → CMat N} (p : IsPoly f) (e : ∀ x : ℝ, f x = cx (F x)) (u v : ℝ) :
    ∫ t in u..v, f t = cx (.of fun i j => ∫ y in u..v, F y i j) := by
  ext i j
  --> i j : Fin N
  --> ⊢ (∫ (t : ℝ) in u..v, f ↑t) i j = cx (Matrix.of fun i j => ∫ (y : ℝ) in u..v, F y i j) i j
  have := p.continuous
  --> this : Continuous f
  simpa [e, intervalIntegral.integral_ofReal] using
    ((Matrix.entryLinearMap ℂ ℂ i j).toContinuousLinearMap.intervalIntegral_comp_comm (f := fun t => f t)
      (μ := MeasureTheory.volume) (Continuous.intervalIntegrable (by fun_prop) u v)).symm

theorem integ (h : R.Ok) : Near R F G B →
    Near R (fun x => .of fun i j => ∫ y in -1..x, F y i j) (fun i => ∑ j ∈ range R.N, R.J i j • G j) (R.intB B) ∧
      ‖cx (∑ j ∈ range R.N, R.w j • G j - .of fun i j => ∫ y in -1..1, F y i j)‖ ≤ R.err (B 0) (B 2)
  | ⟨f, e, a⟩ => by
    --> ⊢ Near R (fun x => Matrix.of fun i j => ∫ (y : ℝ) in -1..x, F y i j) (fun i => ∑ j ∈ range R.N, R.J i j • G j) (R.intB B) ∧ ‖cx (∑ j ∈ range R.N, R.w j • G j - Matrix.of fun i j => ∫ (y : ℝ) in -1..1, F y i j)‖ ≤ R.err (B 0) (B 2)
    obtain ⟨P, eP, b⟩ := a.integ h
    --> P : ℂ → CMat N;  eP : ∀ (u : ℝ), P ↑u = ∫ (t : ℝ) in -1..u, f ↑t
    --> b : Rel R P (fun i => ∑ j ∈ range R.N, R.J i j • cx (G j)) (fun s => R.intμ (B 0) (s + 1)) (R.intη (B 0) (B 1)) (R.intν (B 0) (B 1) (B 2))
    have c := cx_integral a.sup.poly e
    --> c : ∀ (u v : ℝ), ∫ (t : ℝ) in u..v, f ↑t = cx (Matrix.of fun i j => ∫ (y : ℝ) in u..v, F y i j)
    exact ⟨⟨P, by simp [eP, c], b.mono h (by simp) (by simp +contextual [Rule.intB])⟩,
      by simpa [c] using (a.total h).2⟩

theorem one (h : R.Ok) : Near R F G B → ‖cx (F 1)‖ ≤ B 0 (R.C - 1)
  | ⟨f, e, a⟩ => by
    --> ⊢ ‖cx (F 1)‖ ≤ B 0 (R.C - 1)
    have c : R.C - 1 < R.C := by simpa using h.C_pos
    simpa only [e, Nat.sub_add_cancel h.C_pos, xi_top h.C_pos] using a.sup.cell _ _ ⟨c, xi_le c, le_rfl⟩

end Near

structure Cert where
  (grids C n : ℕ)
  y : ℕ → ℕ → ℝ
  (m k : ℕ → ℕ)
  c1 : ℕ → ℝ
  /-- Norms of the transitions. -/
  tn : ℕ → ℕ → ℝ
  /-- Norms of the letters at the ends of the cells, followed by a bound on the whole bin. -/
  v : ℕ → ℕ → ℕ → ℝ
  /-- Majorants of the letters, followed by their error at the nodes. -/
  μ : ℕ → ℕ → ℕ → ℝ
  /-- The error of `tau`. -/
  δ : ℝ
  /-- Gate, bin, which majorant, set. -/
  B : ℕ → ℕ → ℕ → ℕ → ℝ

def NormLe (r c : ℕ) (A : ℕ → ℕ → ℝ) (M : ℝ) : Prop :=
  0 < M ∧ ∀ x : ℕ → ℝ, 0 ≤ ∑ i ∈ range (r + c), ∑ j ∈ range (r + c),
    x i * (if i = j then M else if i < r ∧ r ≤ j then 2 * A i (j - r) else 0) * x j

theorem NormLe.norm {r c A M} (h : NormLe r c A M) (hr : r ≤ N) (hc : c ≤ N) : ‖cx (pad N r c A)‖ ≤ M :=
  norm_le_of_psd (A := A) hr hc h.1 h.2

namespace Cert
variable (Z : Cert) (I : Input) (C : Circuit) (N : ℕ)

def rule (g : ℕ) : Rule := ⟨I.nodes g, Z.C, Z.n, I.x g, I.w g, Z.y g, I.J g, Z.m g, Z.k g, Z.c1 g⟩

def gram (n k d e : ℕ) : ℝ :=
  |∑ i ∈ range (I.dim (C.row n) k), ∑ j ∈ range (I.dim (C.col n) k), I.A n k d i j * I.A n k e i j|

def letμ (n k : ℕ) : ℕ → ℝ :=
  (Z.rule I (I.grid k)).letμ (gramQ (I.len n k) (gram I C n k)) (Z.v n k) (Z.v n k (Z.C + 1))

def Letter (n k : ℕ) : Prop := gramQ (I.len n k) (gram I C n k) (fun _ => Z.δ) ≤ Z.μ n k Z.n ∧
  (∀ s < Z.C, Z.letμ I C n k s ≤ Z.v n k (Z.C + 1)) ∧ ∀ s < Z.n, Z.letμ I C n k s ≤ Z.μ n k s

def pol (c k s : ℕ) : ℝ :=
  polyB C c (I.time k ((Z.rule I (I.grid k)).mid s)) (I.half k * (Z.rule I (I.grid k)).rad s)

def ref (n k r c s : ℕ) : ℝ :=
  if r / 4 < n then if r / 2 % 2 = 0 then Z.B (r / 4) k c s else Z.B (r / 4) (I.bins - 1 - k) c (mir Z.C s) else 0

def start (n k c s : ℕ) : ℝ :=
  if k = 0 then 0 else Z.tn (C.row n) (k - 1) * Z.B n (k - 1) c s * Z.tn (C.col n) (k - 1)

def step (n k c s : ℕ) : ℝ :=
  let R := Z.rule I (I.grid k)
  if C.kind n = 0 then R.nodB (Z.μ n k s) (Z.μ n k Z.n) c s
  else if C.kind n = 1 then
    ∑ j ∈ range (C.b n), Z.pol I C (C.coef (C.a n + j)) k s * Z.ref I n k (C.term (C.a n + j)) c s
  else if C.kind n = 2 then R.mulB (Z.ref I n k (C.a n)) (Z.ref I n k (C.b n)) c s
  else if C.kind n = 3 then N * R.mulB (Z.ref I n k (C.a n)) (Z.ref I n k (C.b n)) c s
  else R.nodB (Z.start C n k 0 (Z.C - 1)) (Z.start C n k 1 Z.C) c s + I.half k * R.intB (Z.ref I n k (C.a n)) c s

def err (i : ℕ) : ℝ := ∑ k ∈ range I.bins,
  I.half k * (Z.rule I (I.grid k)).err (Z.ref I C.size k (C.out i) 0) (Z.ref I C.size k (C.out i) 2)

structure Ok : Prop where
  rules : ∀ g < Z.grids, (Z.rule I g).Ok
  mirror : ∀ g < Z.grids, ∀ i < I.nodes g,
    I.x g i = -I.x g (I.nodes g - 1 - i) ∧ I.w g i = I.w g (I.nodes g - 1 - i)
  half : 2 * ∑ k ∈ range I.bins, I.half k = 1
  bin : ∀ k < I.bins, 0 < I.half k ∧ I.half (I.bins - 1 - k) = I.half k ∧ I.grid k < Z.grids ∧
    I.grid (I.bins - 1 - k) = I.grid k ∧ I.dim 0 k = 1
  dim : ∀ s < C.spaces, ∀ k < I.bins, I.dim s k ≤ N ∧ I.dim (C.dual s) k = I.dim s (I.bins - 1 - k)
  scalar : ∀ k < I.bins - 1, I.T 0 k 0 0 = 1
  trans : ∀ s < C.spaces, ∀ k < I.bins - 1, NormLe (I.dim s k) (I.dim s (k + 1)) (I.T s k) (Z.tn s k) ∧
    ∀ i < I.dim (C.dual s) k, ∀ j < I.dim (C.dual s) (k + 1), I.T (C.dual s) k i j = I.T s (I.bins - 2 - k) j i
  sample : ∀ k < I.bins, ∀ n < C.size, C.kind n ≠ 0 ∨ (∀ s < Z.C + 1, NormLe (I.dim (C.row n) k) (I.dim (C.col n) k)
    (fun i j => ∑ d ∈ range (I.len n k), Real.cos (d * (π - s * (π / Z.C))) * I.A n k d i j) (Z.v n k s)) ∧
    ∀ i < I.nodes (I.grid k), ∀ d < I.len n k, |I.tau (I.grid k) i d - chR d (I.x (I.grid k) i)| ≤ Z.δ
  max : ∀ k < I.bins, ∀ n < C.size, C.kind n ≠ 0 ∨ Z.Letter I C n k
  symm : ∀ k < I.bins, ∀ n < C.size, C.kind n ≠ 0 ∨ C.a n = 0 ∨ C.a n = 1 ∧ C.col n = C.row n ∧
    ∀ d < I.len n k, ∀ i < I.dim (C.row n) k, ∀ j < i, I.A n k d i j = I.A n k d j i
  table : ∀ n k c s, Z.B n k c s = Z.step I C N n k c s

variable {Z I C N} [NeZero N] (h : Z.Ok I C N)
include h

theorem Ok.valid : C.Valid (I.data C N) where
  half_pos k hk := (h.bin k hk).1
  half_sum := h.half
  half_rev k hk := (h.bin k hk).2.1
  cont n k i j := by simp only [Input.data, Matrix.sum_apply, Matrix.smul_apply]; /-> ⊢ Continuous fun x => ∑ x_1 ∈ range (I.len n k), Polynomial.eval x (Polynomial.Chebyshev.T ℝ ↑x_1) • I.coef C N n k x_1 i j -/ fun_prop
  symm n hn a b k hk x := by
    --> ⊢ ((I.data C N).M n k x)ᵀ = (I.data C N).M n k x
    obtain _ | _ | ⟨-, e, H⟩ := h.symm k hk n hn <;> try omega
    --> e : C.col n = C.row n
    --> H : ∀ d < I.len n k, ∀ i < I.dim (C.row n) k, ∀ j < i, I.A n k d i j = I.A n k d j i
    simp only [Input.data, Matrix.transpose_sum, Matrix.transpose_smul]
    --> ⊢ ∑ i ∈ range (I.len n k), Polynomial.eval x (Polynomial.Chebyshev.T ℝ ↑i) • (I.coef C N n k i)ᵀ = ∑ d ∈ range (I.len n k), Polynomial.eval x (Polynomial.Chebyshev.T ℝ ↑d) • I.coef C N n k d
    congr! 2 with d hd
    --> d : ℕ;  hd : d ∈ range (I.len n k)  ⊢ (I.coef C N n k d)ᵀ = I.coef C N n k d
    ext i j
    --> i j : Fin N  ⊢ (I.coef C N n k d)ᵀ i j = I.coef C N n k d i j
    have := H d (mem_range.1 hd)
    --> this : ∀ i < I.dim (C.row n) k, ∀ j < i, I.A n k d i j = I.A n k d j i
    simp only [Input.coef, pad, e, Matrix.transpose_apply, Matrix.of_apply]
    --> ⊢ (if ↑j < I.dim (C.row n) k then if ↑i < I.dim (C.row n) k then I.A n k d ↑j ↑i else 0 else 0) = if ↑i < I.dim (C.row n) k then if ↑j < I.dim (C.row n) k then I.A n k d ↑i ↑j else 0 else 0
    grind
  psd n hn a b k hk := by obtain _ | _ | ⟨_, -⟩ := h.symm k hk n hn <;> omega
  dual s hs k (hk : k < I.bins - 1) := by
    --> ⊢ (I.data C N).T (C.dual s) k = ((I.data C N).T s ((I.data C N).bins - 2 - k))ᵀ
    have H := (h.trans s hs k hk).2
    --> H : ∀ i < I.dim (C.dual s) k, ∀ j < I.dim (C.dual s) (k + 1), I.T (C.dual s) k i j = I.T s (I.bins - 2 - k) j i
    ext i j
    --> i j : Fin N  ⊢ (I.data C N).T (C.dual s) k i j = ((I.data C N).T s ((I.data C N).bins - 2 - k))ᵀ i j
    simp only [Input.data, Input.trans, pad, Matrix.transpose_apply, Matrix.of_apply, (h.dim s hs k (by omega)).2,
      (h.dim s hs (k + 1) (by omega)).2, show I.bins - 1 - (k + 1) = I.bins - 2 - k by omega,
      show I.bins - 2 - k + 1 = I.bins - 1 - k by omega] at H ⊢
    --> H : ∀ i < I.dim s (I.bins - 1 - k), ∀ j < I.dim s (I.bins - 2 - k), …
    --> ⊢ (if ↑i < I.dim s (I.bins - 1 - k) then if ↑j < I.dim s (I.bins - 2 - k) then I.T (C.dual s) k ↑i ↑j else 0 else 0) = if ↑j < I.dim s (I.bins - 2 - k) then if ↑i < I.dim s (I.bins - 1 - k) then I.T s (I.bins - 2 - k) ↑j ↑i else 0 else 0
    grind
  scalar k (hk : k < I.bins - 1) := by
    --> ⊢ (I.data C N).T 0 k = Matrix.single 0 0 1
    ext i j
    --> i j : Fin N  ⊢ (I.data C N).T 0 k i j = Matrix.single 0 0 1 i j
    simp +contextual [Input.data, Input.trans, pad, (h.bin k (by omega)).2.2.2.2, (h.bin (k + 1) (by omega)).2.2.2.2,
      h.scalar k hk, Matrix.single, ite_and, eq_comm]

omit h in
variable (Z I) in
def All (F : Fn N) (G : Tab N) (B : ℕ → ℕ → ℕ → ℝ) : Prop := ∀ k < I.bins, Near (Z.rule I (I.grid k)) (F k) (G k) (B k)

omit [NeZero N] in
theorem Ok.ok {k : ℕ} (hk : k < I.bins) : (Z.rule I (I.grid k)).Ok := h.rules _ (h.bin k hk).2.2.1

omit [NeZero N] in
theorem Ok.ref {F : ℕ → Fn N} {G : ℕ → Tab N} {n r : ℕ} (H : ∀ m < n, Z.All I (F m) (G m) (Z.B m)) (hr : r / 4 < n) :
    Z.All I ((I.data C N).ref F r) (I.ref G r) (Z.ref I n · r) := fun k hk => by
  --> ⊢ Near (Z.rule I (I.grid k)) ((I.data C N).ref F r k) (I.ref G r k) ((fun x => Z.ref I n x r) k)
  obtain ⟨-, -, g, e, -⟩ := h.bin k hk
  --> g : I.grid k < Z.grids;  e : I.grid (I.bins - 1 - k) = I.grid k
  have a := H _ hr k hk
  --> a : Near (Z.rule I (I.grid k)) (F (r / 4) k) (G (r / 4) k) (Z.B (r / 4) k)
  have b := (e ▸ H _ hr (I.bins - 1 - k) (by omega)).flip (h.ok hk)
    ⟨rfl, rfl, rfl, rfl, fun i hi => (h.mirror _ g i hi).1, fun i hi => (h.mirror _ g i hi).2⟩
  --> b : Near (Z.rule I (I.grid k)) (fun x => F (r / 4) (I.bins - 1 - k) (-x)) (fun i => G (r / 4) (I.bins - 1 - k) ((Z.rule I (I.grid k)).N - 1 - i)) fun c s => Z.B (r / 4) (I.bins - 1 - k) c (mir (Z.rule I (I.grid k)).C s)
  unfold Data.ref Input.ref Cert.ref
  split_ifs
  --> h✝¹ : r / 2 % 2 = 0;  h✝ : r % 2 = 0
  --> ⊢ Near (Z.rule I (I.grid k)) (fun x => have A := F (r / 4) k x; A) (fun i => have A := G (r / 4) k i; A) ((fun x c s => Z.B (r / 4) x c s) k)
  exacts [a, a.transpose, b, b.transpose]

omit [NeZero N] in
theorem Ok.part {F : Fn N} {G B k} (H : Z.All I F G B) (hk : k < I.bins) :
    Near (Z.rule I (I.grid k)) ((I.data C N).part F k) (fun i => I.quad (I.J (I.grid k) i) G k)
      (fun c s => I.half k * (Z.rule I (I.grid k)).intB (B k) c s) ∧
    ‖cx (I.quad (I.w (I.grid k)) G k - (I.data C N).part F k 1)‖ ≤
      I.half k * (Z.rule I (I.grid k)).err (B k 0) (B k 2) := by
  obtain ⟨a, b⟩ := (H k hk).integ (h.ok hk)
  --> a : Near (Z.rule I (I.grid k)) (fun x => Matrix.of fun i j => ∫ (y : ℝ) in -1..x, F k y i j) (fun i => ∑ j ∈ range (Z.rule I (I.grid k)).N, (Z.rule I (I.grid k)).J i j • G k j) ((Z.rule I (I.grid k)).intB (B k))
  --> b : ‖cx (∑ j ∈ range (Z.rule I (I.grid k)).N, (Z.rule I (I.grid k)).w j • G k j - Matrix.of fun i j => ∫ (y : ℝ) in -1..1, F k y i j)‖ ≤ (Z.rule I (I.grid k)).err (B k 0) (B k 2)
  have p := (h.bin k hk).1.le
  --> p : 0 ≤ I.half k
  refine ⟨a.smul (c := fun _ => I.half k) ⟨fun _ => I.half k, by simp, .const (by simp [abs_of_nonneg p])⟩, ?_⟩
  --> ⊢ ‖cx (I.quad (I.w (I.grid k)) G k - (I.data C N).part F k 1)‖ ≤ I.half k * (Z.rule I (I.grid k)).err (B k 0) (B k 2)
  grw [← b, ← norm_smul_of_nonneg p, ← map_smul, smul_sub]
  --> ⊢ … ≤ ‖cx (I.half k • ∑ j ∈ range (Z.rule I (I.grid k)).N, (Z.rule I (I.grid k)).w j • G k j - I.half k • Matrix.of fun i j => ∫ (y : ℝ) in -1..1, F k y i j)‖
  rfl

omit [NeZero N] in
theorem Ok.letter (w : C.Wf) {n k : ℕ} (hn : n < C.size) (h0 : C.kind n = 0) (hk : k < I.bins) :
    Near (Z.rule I (I.grid k)) ((I.data C N).M n k)
      (fun i => ∑ d ∈ range (I.len n k), I.tau (I.grid k) i d • I.coef C N n k d)
      fun c s => (Z.rule I (I.grid k)).nodB (Z.μ n k s) (Z.μ n k Z.n) c s := by
  have hr := (h.dim _ (w.gate n hn).2.1 k hk).1
  --> hr : I.dim (C.row n) k ≤ N
  have hc := (h.dim _ (w.gate n hn).2.2.1 k hk).1
  --> hc : I.dim (C.col n) k ≤ N
  have Q := norm_le_gramQ (d := I.len n k) (A := I.coef C N n k) (G := gram I C n k) fun _ _ _ _ =>
    (congrArg _ (gram_pad hr hc _ _)).le
  --> Q : ∀ (c : ℕ → ℂ) (r : ℕ → ℝ), (∀ n_1 < I.len n k, ‖c n_1‖ ≤ r n_1) → ‖∑ n_1 ∈ range (I.len n k), c n_1 • cx (I.coef C N n k n_1)‖ ≤ gramQ (I.len n k) (gram I C n k) r
  obtain ⟨s1, s2⟩ := (h.sample k hk n hn).neg_resolve_left h0
  --> s1 : ∀ s < Z.C + 1, NormLe (I.dim (C.row n) k) (I.dim (C.col n) k) (fun i j => ∑ d ∈ range (I.len n k), Real.cos (↑d * (π - ↑s * (π / ↑Z.C))) * I.A n k d i j) (Z.v n k s)
  --> s2 : ∀ i < I.nodes (I.grid k), ∀ d < I.len n k, |I.tau (I.grid k) i d - chR d (I.x (I.grid k) i)| ≤ Z.δ
  obtain ⟨m1, m2, m3⟩ := (h.max k hk n hn).neg_resolve_left h0
  --> m1 : (gramQ (I.len n k) (gram I C n k) fun x => Z.δ) ≤ Z.μ n k Z.n
  --> m2 : ∀ s < Z.C, Z.letμ I C n k s ≤ Z.v n k (Z.C + 1);  m3 : ∀ s < Z.n, Z.letμ I C n k s ≤ Z.μ n k s
  refine ⟨_, ?_, .of_nod (η := fun _ => Z.μ n k Z.n) (.mono (.letter (h.ok hk) Q (fun s hs => ?_) m2) (h.ok hk) m3)
    (fun s i hi c => le_trans ?_ m1) (h.ok hk)⟩
  --> ⊢ ∀ (x : ℝ), ∑ n_1 ∈ range (I.len n k), ch n_1 ↑x • cx (I.coef C N n k n_1) = cx ((I.data C N).M n k x)
  · simp only [Input.data, ch, ← Polynomial.Chebyshev.complex_ofReal_eval_T, Complex.coe_smul, map_sum, map_smul,
      implies_true]
  --> s : ℕ;  hs : s < (Z.rule I (I.grid k)).C + 1
  --> ⊢ ‖∑ n_1 ∈ range (I.len n k), Real.cos (↑n_1 * (π - ↑s * (π / ↑(Z.rule I (I.grid k)).C))) • cx (I.coef C N n k n_1)‖ ≤ Z.v n k s
  · refine le_of_eq_of_le ?_ ((s1 s hs).norm hr hc)
    --> ⊢ … = ‖cx (pad N (I.dim (C.row n) k) (I.dim (C.col n) k) fun i j => ∑ d ∈ range (I.len n k), Real.cos (↑d * (π - ↑s * (π / ↑Z.C))) * I.A n k d i j)‖
    simp only [← map_smul, ← map_sum]
    --> ⊢ ‖cx (∑ x ∈ range (I.len n k), Real.cos (↑x * …) • I.coef C N n k x)‖ = …
    congr 2
    --> ⊢ ∑ x ∈ range (I.len n k), … = pad N (I.dim (C.row n) k) (I.dim (C.col n) k) …
    ext
    --> i✝ j✝ : Fin N
    --> ⊢ (∑ x ∈ range (I.len n k), …) i✝ j✝ = pad N (I.dim (C.row n) k) (I.dim (C.col n) k) (fun i j => …) i✝ j✝
    simp [Matrix.sum_apply, Input.coef, pad, rule]
  --> s i : ℕ;  hi : i < (Z.rule I (I.grid k)).N
  --> c : In (Z.rule I (I.grid k)).C s ((Z.rule I (I.grid k)).x i)
  --> ⊢ ‖(fun i => cx (… i) - ∑ n_1 ∈ range (I.len n k), ch n_1 ↑((Z.rule I (I.grid k)).x i) • cx (I.coef C N n k n_1)) i‖ ≤ gramQ (I.len n k) (gram I C n k) fun x => Z.δ
  · refine le_of_eq_of_le ?_ (Q (fun d => (I.tau (I.grid k) i d - chR d (I.x (I.grid k) i) : ℝ)) _ fun d hd =>
      le_trans (Complex.norm_real _).le (s2 i hi d hd))
    --> ⊢ … = ‖∑ n_1 ∈ range (I.len n k), ↑(I.tau (I.grid k) i n_1 - chR n_1 (I.x (I.grid k) i)) • cx (I.coef C N n k n_1)‖
    simp [sub_smul, ch_real _ c.abs]
    --> ⊢ ‖∑ x ∈ range (I.len n k), I.tau (I.grid k) i x • cx (I.coef C N n k x) - ∑ x ∈ range (I.len n k), chR x ((Z.rule I (I.grid k)).x i) • cx (I.coef C N n k x)‖ = ‖∑ x ∈ range (I.len n k), I.tau (I.grid k) i x • cx (I.coef C N n k x) - ∑ x ∈ range (I.len n k), chR x (I.x (I.grid k) i) • cx (I.coef C N n k x)‖
    rfl

theorem Ok.all (w : C.Wf) (n : ℕ) (hn : n < C.size) : Z.All I (C.val (I.data C N) n) (I.val C N n) (Z.B n) := by
  induction n using Nat.strong_induction_on with | _ n ih
  --> ih : ∀ m < n, m < C.size → Z.All I (C.val (I.data C N) m) (I.val C N m) (Z.B m)
  have R {r} := h.ref (r := r) fun m hm => ih m hm (hm.trans hn)
  --> R : ∀ {r : ℕ}, r / 4 < n → Z.All I ((I.data C N).ref (C.val (I.data C N)) r) (I.ref (I.val C N) r) fun x => Z.ref I n x r
  have e k : Z.B n k = _ := funext₂ (h.table n k)
  --> e : ∀ (k : ℕ), Z.B n k = Z.step I C N n k
  obtain ⟨h5, hr, hc, -⟩ := w.gate n hn
  --> h5 : C.kind n < 5;  hr : C.row n < C.spaces;  hc : C.col n < C.spaces
  rw [w.val_eq _ hn, I.val_eq N w hn]
  --> ⊢ Z.All I (C.step (I.data C N) (C.val (I.data C N)) n) (I.step C (I.val C N) n) (Z.B n)
  unfold Circuit.step Input.step
  unfold step at e
  intro k hk
  --> k : ℕ;  hk : k < I.bins  ⊢ (long)
  split_ifs at e ⊢ with h0 h1 h2 h3
  --> h0 : C.kind n = 0
  --> e : ∀ (k : ℕ), Z.B n k = fun c s => have R := Z.rule I (I.grid k); R.nodB (Z.μ n k s) (Z.μ n k Z.n) c s
  --> ⊢ Near (Z.rule I (I.grid k)) ((fun k x => (I.data C N).M n k x) k) ((fun k i => ∑ d ∈ range (I.len n k), I.tau (I.grid k) i d • I.coef C N n k d) k) (Z.B n k)
  · exact e k ▸ h.letter w hn h0 hk
  --> h0 : ¬C.kind n = 0;  h1 : C.kind n = 1
  --> e : ∀ (k : ℕ), Z.B n k = fun c s => have R := Z.rule I (I.grid k); ∑ j ∈ range (C.b n), Z.pol I C (C.coef (C.a n + j)) k s * Z.ref I n k (C.term (C.a n + j)) c s
  --> ⊢ Near (Z.rule I (I.grid k)) ((fun k x => ∑ i ∈ range (C.b n), C.poly (C.coef (C.a n + i)) ((I.data C N).time k x) • (I.data C N).ref (C.val (I.data C N)) (C.term (C.a n + i)) k x) k) ((fun k i => ∑ j ∈ range (C.b n), C.poly (C.coef (C.a n + j)) (I.time k (I.x (I.grid k) i)) • I.ref (I.val C N) (C.term (C.a n + j)) k i) k) (Z.B n k)
  · exact e k ▸ .sum fun j hj => (R (w.lin n hn h1 j hj).1 k hk).smul (Sup.scalar _ C _ _ (h.bin k hk).1.le)
  --> h0 : ¬C.kind n = 0;  h1 : ¬C.kind n = 1;  h2 : C.kind n = 2
  --> e : ∀ (k : ℕ), Z.B n k = fun c s => have R := Z.rule I (I.grid k); R.mulB (Z.ref I n k (C.a n)) (Z.ref I n k (C.b n)) c s
  --> ⊢ Near (Z.rule I (I.grid k)) ((fun k x => (I.data C N).ref (C.val (I.data C N)) (C.a n) k x * (I.data C N).ref (C.val (I.data C N)) (C.b n) k x) k) ((fun k i => I.ref (I.val C N) (C.a n) k i * I.ref (I.val C N) (C.b n) k i) k) (Z.B n k)
  · exact e k ▸ (R (w.mul n hn h2).1 k hk).mul (h.ok hk) (R (w.mul n hn h2).2.1 k hk)
  --> h0 : ¬C.kind n = 0;  h1 : ¬C.kind n = 1;  h2 : ¬C.kind n = 2;  h3 : C.kind n = 3
  --> e : ∀ (k : ℕ), Z.B n k = fun c s => have R := Z.rule I (I.grid k); ↑N * R.mulB (Z.ref I n k (C.a n)) (Z.ref I n k (C.b n)) c s
  --> ⊢ Near (Z.rule I (I.grid k)) ((fun k x => Matrix.single 0 0 ((I.data C N).ref (C.val (I.data C N)) (C.a n) k x * (I.data C N).ref (C.val (I.data C N)) (C.b n) k x).trace) k) ((fun k i => Matrix.single 0 0 (I.ref (I.val C N) (C.a n) k i * I.ref (I.val C N) (C.b n) k i).trace) k) (Z.B n k)
  · exact e k ▸ ((R (w.dot n hn h3).1 k hk).mul (h.ok hk) (R (w.dot n hn h3).2.1 k hk)).trace
  --> h0 : ¬C.kind n = 0;  h1 : ¬C.kind n = 1;  h2 : ¬C.kind n = 2;  h3 : ¬C.kind n = 3
  --> e : ∀ (k : ℕ), Z.B n k = fun c s => have R := Z.rule I (I.grid k); R.nodB (Z.start C n k 0 (Z.C - 1)) (Z.start C n k 1 Z.C) c s + I.half k * R.intB (Z.ref I n k (C.a n)) c s
  --> ⊢ Near (Z.rule I (I.grid k)) ((fun k x => (I.data C N).int (C.row n) (C.col n) ((I.data C N).ref (C.val (I.data C N)) (C.a n)) k x) k) ((fun k i => I.start (C.row n) (C.col n) (I.ref (I.val C N) (C.a n)) k + I.quad (I.J (I.grid k) i) (I.ref (I.val C N) (C.a n)) k) k) (Z.B n k)
  replace R := R (w.int n hn (by omega)).1
  --> R : Z.All I ((I.data C N).ref (C.val (I.data C N)) (C.a n)) (I.ref (I.val C N) (C.a n)) fun x => Z.ref I n x (C.a n)
  generalize (I.data C N).ref _ _ = F, I.ref (I.val C N) _ = G at R
  --> F : Fn N;  G : Tab N;  R : Z.All I F G fun x => Z.ref I n x (C.a n)
  --> ⊢ Near (Z.rule I (I.grid k)) ((fun k x => (I.data C N).int (C.row n) (C.col n) F k x) k) ((fun k i => I.start (C.row n) (C.col n) G k + I.quad (I.J (I.grid k) i) G k) k) (Z.B n k)
  have key {k} (hk : k < I.bins) {F0} (a : ‖cx F0‖ ≤ Z.start C n k 0 (Z.C - 1))
      (b : ‖cx (I.start (C.row n) (C.col n) G k - F0)‖ ≤ Z.start C n k 1 Z.C) :
      Near (Z.rule I (I.grid k)) (fun x => F0 + (I.data C N).part F k x)
        (fun i => I.start (C.row n) (C.col n) G k + I.quad (I.J (I.grid k) i) G k) (Z.B n k) ∧
      ‖cx (I.start (C.row n) (C.col n) G k + I.quad (I.w (I.grid k)) G k - (F0 + (I.data C N).part F k 1))‖ ≤
        Z.B n k 1 Z.C := by
    rw [e, add_sub_add_comm, map_add]
    exact ⟨(Near.const (h.ok hk) a b).add (h.part R hk).1,
      (norm_add_le_of_le b (h.part R hk).2).trans_eq (by simp [Rule.nodB, Rule.intB, rule])⟩
  refine And.left (b := ‖cx (I.start (C.row n) (C.col n) G k + I.quad (I.w (I.grid k)) G k -
    (I.data C N).int (C.row n) (C.col n) F k 1)‖ ≤ Z.B n k 1 Z.C) ?_
  --> ⊢ … ∧ ‖cx (I.start (C.row n) (C.col n) G k + I.quad (I.w (I.grid k)) G k - (I.data C N).int (C.row n) (C.col n) F k 1)‖ ≤ Z.B n k 1 Z.C
  induction k with
  --> hk : 0 < I.bins
  --> ⊢ Near (Z.rule I (I.grid 0)) (… 0) (… 0) (Z.B n 0) ∧ ‖cx (I.start (C.row n) (C.col n) G 0 + I.quad (I.w (I.grid 0)) G 0 - (I.data C N).int (C.row n) (C.col n) F 0 1)‖ ≤ Z.B n 0 1 Z.C
  | zero => simpa only [Data.int, zero_add] using key hk (F0 := 0) (by simp [start]) (by simp [start, Input.start])
  | succ k ih =>
    --> ih : k < I.bins → Near (Z.rule I (I.grid k)) ((fun k x => (I.data C N).int (C.row n) (C.col n) F k x) k) ((fun k i => I.start (C.row n) (C.col n) G k + I.quad (I.J (I.grid k) i) G k) k) (Z.B n k) ∧ ‖cx (I.start (C.row n) (C.col n) G k + I.quad (I.w (I.grid k)) G k - (I.data C N).int (C.row n) (C.col n) F k 1)‖ ≤ Z.B n k 1 Z.C
    --> hk : k + 1 < I.bins
    --> ⊢ Near (Z.rule I (I.grid (k + 1))) (… (k + 1)) (… (k + 1)) (Z.B n (k + 1)) ∧ ‖cx (I.start (C.row n) (C.col n) G (k + 1) + I.quad (I.w (I.grid (k + 1))) G (k + 1) - (I.data C N).int (C.row n) (C.col n) F (k + 1) 1)‖ ≤ Z.B n (k + 1) 1 Z.C
    obtain ⟨a, b⟩ := ih (by omega)
    --> a : Near (Z.rule I (I.grid k)) ((fun k x => (I.data C N).int (C.row n) (C.col n) F k x) k) ((fun k i => I.start (C.row n) (C.col n) G k + I.quad (I.J (I.grid k) i) G k) k) (Z.B n k)
    --> b : ‖cx (I.start (C.row n) (C.col n) G k + I.quad (I.w (I.grid k)) G k - (I.data C N).int (C.row n) (C.col n) F k 1)‖ ≤ Z.B n k 1 Z.C
    have t {s} (hs : s < C.spaces) : ‖cx (I.trans N s k)‖ ≤ Z.tn s k :=
      (h.trans s hs k (by omega)).1.norm (h.dim s hs k (by omega)).1 (h.dim s hs _ hk).1
    have T {A : Mat N} {c s} (a : ‖cx A‖ ≤ Z.B n k c s) :
        ‖cx ((I.trans N (C.row n) k)ᵀ * A * I.trans N (C.col n) k)‖ ≤ Z.start C n (k + 1) c s := by
      simpa [start, cx_transpose] using norm_mul_le_of_le (norm_mul_le_of_le ((norm_transpose_le _).trans (t hr)) a) (t hc)
    exact key hk (T (a.one (h.ok (by omega)))) (le_of_eq_of_le (by rw [mul_sub, sub_mul]; rfl) (T b))

theorem Ok.output (w : C.Wf) {i : ℕ} (hi : C.out i / 4 < C.size) :
    |I.output C N i - C.output (I.data C N) i| ≤ Z.err I C i := by
  rw [Input.output, Circuit.output, show (I.data C N).bins = I.bins from rfl, ← sum_sub_distrib]
  --> ⊢ |∑ x ∈ range I.bins, (I.quad (I.w (I.grid x)) (I.ref (I.val C N) (C.out i)) x 0 0 - (I.data C N).part ((I.data C N).ref (C.val (I.data C N)) (C.out i)) x 1 0 0)| ≤ Z.err I C i
  refine (abs_sum_le_sum_abs _ _).trans (sum_le_sum fun k hk => ?_)
  --> k : ℕ;  hk : k ∈ range I.bins
  --> ⊢ |I.quad (I.w (I.grid k)) (I.ref (I.val C N) (C.out i)) k 0 0 - (I.data C N).part … k 1 0 0| ≤ I.half k * (Z.rule I (I.grid k)).err (Z.ref I C.size k (C.out i) 0) (Z.ref I C.size k (C.out i) 2)
  have := (h.part (h.ref (h.all w) hi) (mem_range.1 hk)).2
  --> this : ‖cx (I.quad (I.w (I.grid k)) (I.ref (I.val C N) (C.out i)) k - (I.data C N).part ((I.data C N).ref (C.val (I.data C N)) (C.out i)) k 1)‖ ≤ I.half k * (Z.rule I (I.grid k)).err (Z.ref I C.size k (C.out i) 0) (Z.ref I C.size k (C.out i) 2)
  rw [← Matrix.sub_apply]
  --> ⊢ |(I.quad (I.w (I.grid k)) (I.ref (I.val C N) (C.out i)) k - (I.data C N).part … k 1) 0 0| ≤ …
  exact (abs_diag_le _ 0).trans this

theorem Ok.bound (w : C.Wf) {n k i : ℕ} (hn : n < C.size) (hk : k < I.bins) (hi : i < I.nodes (I.grid k)) {M : ℝ}
    (H : ∀ s < Z.C, Z.B n k 0 s + Z.B n k 1 s ≤ M) : |I.val C N n k i 0 0| ≤ M := by
  obtain ⟨f, e, a⟩ := h.all w n hn k hk
  --> f : ℂ → CMat N;  e : ∀ (x : ℝ), f ↑x = cx (C.val (I.data C N) n k x)
  --> a : Rel (Z.rule I (I.grid k)) f (fun i => cx (I.val C N n k i)) (Z.B n k 0) (Z.B n k 1) (Z.B n k 2)
  obtain ⟨s, c⟩ := exists_in (h.ok hk).C_pos ((h.ok hk).x_le i hi)
  --> s : ℕ;  c : In (Z.rule I (I.grid k)).C s ((Z.rule I (I.grid k)).x i)
  grw [abs_diag_le, ← H s c.1, ← norm_add_le_of_le (a.sup.cell _ _ c) (a.nod s i hi c)]
  --> ⊢ ‖cx (I.val C N n k i)‖ ≤ ‖f ↑((Z.rule I (I.grid k)).x i) + (fun i => cx (I.val C N n k i) - f ↑((Z.rule I (I.grid k)).x i)) i‖
  simp

end Cert
end
end Coll
end

section -- Coll.Glue
/-! The assertions of h1/frag.txt say `Cert.Ok`. -/

namespace Coll.Run
open Numerics Numerics.cAll Finset
noncomputable section
set_option maxHeartbeats 400000

abbrev C : Exact.Circuit :=
  ⟨xSize, xSpaces, xCoefs, xKind, xA, xB, xRow, xCol, xTerm, xCoef, xDeg, xDen, xPos, xNeg, xDual, xOut⟩
abbrev I : Input := ⟨iBins, iHalf, iDim, iT, iLen, iA, iGrid, iNodes, iX, iW, iJ, iTau⟩
abbrev Z : Cert := ⟨iGrids, cC, cS, cY, cM, cK, cC1, cTn, cV, cMu, cDelta, cB⟩

theorem sinh_eq (x) : cSinh x = Real.sinh x := (Real.sinh_eq x).symm
theorem cosh_eq (x) : cCosh x = Real.cosh x := (Real.cosh_eq x).symm
theorem len_eq (g s) : cLen g s = (Z.rule I g).len s := by simp only [cLen, sinh_eq]; /-> ⊢ (if s < cC then cXi (s + 1) - cXi s else Real.sinh (cY g (s + 1)) - Real.sinh (cY g s)) = (Z.rule I g).len s -/ rfl
theorem W_eq (g s) : cW g s = (Z.rule I g).W s := rfl
theorem ch_eq {g n i} (h : i ∈ range (iNodes g)) : cCh g n i = chR n (iX g i) := if_pos (mem_range.1 h)

theorem sum_eq (g c i u v m) : cSum g c i u v m = dsum (iNodes g) (iX g)
    (fun j => if c = 0 then iW g j else if c = 1 then iJ g i j else iW g j * iJ g j i / iW g i) u v (cY g cS) m := by
  simp +contextual only [cSum, ch_eq]; /-> ⊢ ∑ x ∈ range m, |∑ x_1 ∈ range (iNodes g), (if c = 0 then iW g x_1 else if c = 1 then iJ g i x_1 else iW g x_1 * iJ g x_1 i / iW g i) * chR x (iX g x_1) - (cChI x v - cChI x u)| * cCw g x + (∑ x ∈ range (iNodes g), |if c = 0 then iW g x else if c = 1 then iJ g i x else iW g x * iJ g x i / iW g i| + 2) * cTail g m = … -/ rfl

theorem c0_eq (g) : cC0 g = (Z.rule I g).c0 := sum_eq ..
theorem c2_eq (g) : cC2 g = (Z.rule I g).c2 := by simp +contextual only [cC2, ch_eq]; /-> ⊢ ∑ x ∈ range (cK g), (∑ x_1 ∈ range (cM g), |∑ x_2 ∈ range (iNodes g), iW g x_2 * chR x (iX g x_2) * (∑ x ∈ range (iNodes g), iJ g x_2 x * chR x_1 (iX g x) - (cChI x_1 (iX g x_2) - cChI x_1 (-1)))| * cCw g x_1) * cCw g x + ∑ x ∈ range (iNodes g), iW g x * ((∑ x_1 ∈ range (iNodes g), |iJ g x x_1| + 2) * cTail g (cM g) + cTail g (cK g) * cC1 g) = (Z.rule I g).c2 -/ rfl
theorem pol_eq (c k s) : cPol c k s = Z.pol I C c k s := by simp only [cPol, cRad, len_eq, cosh_eq]; /-> ⊢ (∑ x ∈ range (xDeg c + 1), |↑(xPos c x) - ↑(xNeg c x)| * (|cMid k s| + iHalf k * if s < cC then (Z.rule I (iGrid k)).len s / 2 else Real.cosh (cY (iGrid k) (s + 1))) ^ x * (|1 - cMid k s| + iHalf k * if s < cC then (Z.rule I (iGrid k)).len s / 2 else Real.cosh (cY (iGrid k) (s + 1))) ^ (xDeg c - x)) / ↑(xDen c) = Z.pol I C c k s -/ rfl

theorem table (n k c s) : cB n k c s = Z.step I C iN n k c s := by
  have e (r c s) : (if r / 4 < n then cB (r / 4) (if r / 2 % 2 = 0 then k else iBins - 1 - k) c
      (if r / 2 % 2 = 0 then s else cMir s) else 0) = Z.ref I n k r c s := by
    unfold Cert.ref; /-> ⊢ … = if r / 4 < n then if r / 2 % 2 = 0 then Z.B (r / 4) k c s else Z.B (r / 4) (I.bins - 1 - k) c (mir Z.C s) else 0 -/ split_ifs <;> rfl
  rw [cB]
  simp only [e, cUp, mul_assoc (cW _ _), len_eq, c0_eq, c2_eq, pol_eq]
  rfl

theorem letter {n k} (h : cFaults n k = 0) : Z.Letter I C n k := by
  have e (d e) : |∑ i ∈ range (iDim (xRow n) k), ∑ j ∈ range (iDim (xCol n) k),
      iA n k (min d e) i j * iA n k (max d e) i j| = Cert.gram I C n k d e := by
    obtain h | h := le_total d e <;> simp [h, Cert.gram, mul_comm]
  simp only [cFaults, min_le_max, if_true, e, ite_eq_left_iff, one_ne_zero, imp_false, not_not, sinh_eq, cosh_eq] at h
  exact h

theorem ok (h : Facts) : Z.Ok I C iN := by
  obtain ⟨r, h1, h2, h3, h4, h5, h6, h7, h8, -⟩ := facts% h cC
  --> r : ∀ g < iGrids, 0 < cC ∧ cC < cS ∧ cY g cC = 0 ∧ (∀ s < cS, s < cC ∨ cY g s < cY g (s + 1)) ∧ ∀ i < iNodes g, |iX g i| ≤ 1 ∧ 0 < iW g i ∧ iX g i = -iX g (iNodes g - 1 - i) ∧ iW g i = iW g (iNodes g - 1 - i) ∧ (∀ j < iNodes g, |iJ g i j| ≤ iW g j * (0.1 + if i = j ∨ iX g j ≤ iX g i then 1 else 0)) ∧ cSum g 1 i (-1) (iX g i) (cM g) ≤ cC1 g ∧ cSum g 2 i (iX g i) 1 (cK g) ≤ cC1 g
  --> h1 : 2 * ∑ k ∈ range iBins, iHalf k = 1
  --> h2 : ∀ k < iBins, 0 < iHalf k ∧ iHalf (iBins - 1 - k) = iHalf k ∧ iGrid k < iGrids ∧ iGrid (iBins - 1 - k) = iGrid k ∧ iDim 0 k = 1
  --> h3 : ∀ s < xSpaces, ∀ k < iBins, iDim s k ≤ iN ∧ iDim (xDual s) k = iDim s (iBins - 1 - k)
  --> h4 : ∀ k < iBins - 1, iT 0 k 0 0 = 1
  --> h5 : ∀ k < iBins - 1, ∀ s < xSpaces, (0 < cTn s k ∧ psd (iDim s k + iDim s (k + 1)) fun i j => if i = j then cTn s k else if i < iDim s k ∧ iDim s k ≤ j then 2 * iT s k i (j - iDim s k) else 0) ∧ ∀ i < iDim (xDual s) k, ∀ j < iDim (xDual s) (k + 1), iT (xDual s) k i j = iT s (iBins - 2 - k) j i
  --> h6 : ∀ k < iBins, ∀ n < xSize, xKind n ≠ 0 ∨ (∀ s < cC + 1, 0 < cV n k s ∧ psd (iDim (xRow n) k + iDim (xCol n) k) fun i j => if i = j then cV n k s else if i < iDim (xRow n) k ∧ iDim (xRow n) k ≤ j then 2 * ∑ d ∈ range (iLen n k), cCos s d * iA n k d i (j - iDim (xRow n) k) else 0) ∧ ∀ i < iNodes (iGrid k), ∀ d < iLen n k, |iTau (iGrid k) i d - cCh (iGrid k) d i| ≤ cDelta
  --> h7 : ∀ k < iBins, ∀ n < xSize, xKind n ≠ 0 ∨ cFaults n k = 0
  --> h8 : ∀ k < iBins, ∀ n < xSize, xKind n ≠ 0 ∨ xA n = 0 ∨ xA n = 1 ∧ xCol n = xRow n ∧ ∀ d < iLen n k, ∀ i < iDim (xRow n) k, ∀ j < i, iA n k d i j = iA n k d j i
  refine ⟨fun g hg => ?_, fun g hg i hi => ((r g hg).2.2.2.2 i hi).2.2.imp_right (·.1), h1, h2, h3, h4,
    fun s hs k hk => h5 k hk s hs, ?_, fun k hk n hn => (h7 k hk n hn).imp_right letter, h8, table⟩
  --> g : ℕ;  hg : g < Z.grids  ⊢ (Z.rule I g).Ok
  · obtain ⟨a, b, c, d, e⟩ := r g hg
    --> a : 0 < cC;  b : cC < cS;  c : cY g cC = 0;  d : ∀ s < cS, s < cC ∨ cY g s < cY g (s + 1)
    --> e : ∀ i < iNodes g, |iX g i| ≤ 1 ∧ 0 < iW g i ∧ iX g i = -iX g (iNodes g - 1 - i) ∧ iW g i = iW g (iNodes g - 1 - i) ∧ (∀ j < iNodes g, |iJ g i j| ≤ iW g j * (0.1 + if i = j ∨ iX g j ≤ iX g i then 1 else 0)) ∧ cSum g 1 i (-1) (iX g i) (cM g) ≤ cC1 g ∧ cSum g 2 i (iX g i) 1 (cK g) ≤ cC1 g
    simp only [forall_and, sum_eq] at e
    obtain ⟨e1, e2, -, -, e3, e4, e5⟩ := e
    --> e1 : ∀ x < iNodes g, |iX g x| ≤ 1;  e2 : ∀ x < iNodes g, 0 < iW g x
    --> e3 : ∀ x < iNodes g, ∀ j < iNodes g, |iJ g x j| ≤ iW g j * (0.1 + if x = j ∨ iX g j ≤ iX g x then 1 else 0)
    --> e4 : ∀ x < iNodes g, dsum (iNodes g) (iX g) (fun j => if 1 = 0 then iW g j else if True then iJ g x j else iW g j * iJ g j x / iW g x) (-1) (iX g x) (cY g cS) (cM g) ≤ cC1 g
    --> e5 : ∀ x < iNodes g, dsum (iNodes g) (iX g) (fun j => if 2 = 0 then iW g j else if 2 = 1 then iJ g x j else iW g j * iJ g j x / iW g x) (iX g x) 1 (cY g cS) (cK g) ≤ cC1 g
    exact ⟨a, b, c, fun s hs l => (d s hs).resolve_left l.not_gt, e1, e2, e3, e4, e5⟩
  --> ⊢ ∀ k < I.bins, ∀ n < C.size, C.kind n ≠ 0 ∨ (∀ s < Z.C + 1, NormLe (I.dim (C.row n) k) (I.dim (C.col n) k) (fun i j => ∑ d ∈ range (I.len n k), Real.cos (↑d * (Real.pi - ↑s * (Real.pi / ↑Z.C))) * I.A n k d i j) (Z.v n k s)) ∧ ∀ i < I.nodes (I.grid k), ∀ d < I.len n k, |I.tau (I.grid k) i d - chR d (I.x (I.grid k) i)| ≤ Z.δ
  · exact fun k hk n hn => (h6 k hk n hn).imp_right (.imp_right fun a i hi d => ch_eq (mem_range.2 hi) ▸ a i hi d)

theorem valid [NeZero iN] (h : Facts) : C.Valid (I.data C iN) := (ok h).valid

theorem all (h : Facts) : (∀ n < xSize, ∀ k < iBins, ∀ s < cC, cB n k 0 s + cB n k 1 s ≤ 2 ^ 200) ∧
    ∀ i < 18, Z.err I C i ≤ cErr i := by
  have := ((facts% h cAll).1 0 (by decide)).neg_resolve_left rfl
  --> this : cAll = 0
  simp only [cAll, c0_eq, ite_eq_left_iff, one_ne_zero, imp_false, not_not] at this
  exact this

theorem output [NeZero iN] (h : Facts) (w : C.Wf) (i) (hi : i < 18) :
    |I.output C iN i - C.output (I.data C iN) i| ≤ cErr i :=
  ((ok h).output w (w.out i hi).1).trans ((all h).2 i hi)

theorem bound [NeZero iN] (h : Facts) (w : C.Wf) :
    ∀ n < xSize, ∀ k < iBins, ∀ i < iNodes (iGrid k), |I.val C iN n k i 0 0| ≤ 2 ^ 200 := fun n hn k hk i hi =>
  (ok h).bound w hn hk hi ((all h).1 n hn k hk)

end
end Coll.Run
end

section -- Engine.Basic
/-! Winograd's inner product, and two residues in one word. -/

namespace Engine
open Finset

section
variable {R : Type} [CommRing R]

def hat (x : R × R) : R × R := (x.1 + x.2, x.1 - x.2)

def post (c : ℕ) : R × R →+ R × R :=
  .mk' (fun x => if c = 0 then x else if c = 1 then hat x else if c = 2 then hat x.swap else (if c = 3 then x.1 else x.1 + x.2, x.1 + x.2)) fun a b => by
    --> ⊢ (if c = 0 then a + b else if c = 1 then hat (a + b) else if c = 2 then hat (a + b).swap else (if c = 3 then (a + b).1 else (a + b).1 + (a + b).2, (a + b).1 + (a + b).2)) = (if c = 0 then a else if c = 1 then hat a else if c = 2 then hat a.swap else (if c = 3 then a.1 else a.1 + a.2, a.1 + a.2)) + if c = 0 then b else if c = 1 then hat b else if c = 2 then hat b.swap else (if c = 3 then b.1 else b.1 + b.2, b.1 + b.2)
    split_ifs <;> ext <;> simp [hat] <;> ring

@[simp] theorem post_zero (x : R × R) : post 0 x = x := rfl
@[simp] theorem post_one (x : R × R) : post 1 x = hat x := rfl
@[simp] theorem post_two (x : R × R) : post 2 x = hat x.swap := rfl
@[simp] theorem post_three (x : R × R) : post 3 x = (x.1, x.1 + x.2) := rfl

theorem post_smul (c) (a : R) (x : R × R) : post c (a • x) = a • post c x := by
  simp only [post, AddMonoidHom.mk'_apply]; /-> ⊢ (if c = 0 then a • x else if c = 1 then hat (a • x) else if c = 2 then hat (a • x).swap else (if c = 3 then (a • x).1 else (a • x).1 + (a • x).2, (a • x).1 + (a • x).2)) = a • if c = 0 then x else if c = 1 then hat x else if c = 2 then hat x.swap else (if c = 3 then x.1 else x.1 + x.2, x.1 + x.2) -/ split_ifs <;> simp [hat, mul_add, mul_sub]

def wino (X Y : ℕ → R) : ℕ → R
  | 0 => 0
  | 1 => X 0 * Y 0
  | n + 2 => (Y (n + 1) + X n) * (X (n + 1) + Y n) + wino X Y n

/-- A vector followed by its correction. -/
def line (X : ℕ → R) (n k : ℕ) : R := if k = n then -wino 0 X n else X k

theorem wino_eq {X Y X' Y' : ℕ → R} : ∀ {n}, (∀ k < n, X' k = X k ∧ Y' k = Y k) →
    wino X' Y' n = ∑ k ∈ range n, X k * Y k + wino 0 X n + wino 0 Y n
  | 0, _ => by simp [wino]
  | 1, h => by simp [wino, h]
  | n + 2, h => by
    --> ⊢ wino X' Y' (n + 2) = ∑ k ∈ range (n + 2), X k * Y k + wino 0 X (n + 2) + wino 0 Y (n + 2)
    simp [wino, sum_range_succ, h, wino_eq (n := n) fun k hk => h k (by omega)]
    --> ⊢ (Y (n + 1) + X n) * (X (n + 1) + Y n) + (∑ k ∈ range n, X k * Y k + wino 0 X n + wino 0 Y n) = ∑ k ∈ range n, X k * Y k + X n * Y n + X (n + 1) * Y (n + 1) + (X (n + 1) * X n + wino 0 X n) + (Y (n + 1) * Y n + wino 0 Y n)
    ring

theorem wino_line (X Y : ℕ → R) (n) :
    wino (line X n) (line Y n) n + (line X n n + line Y n n) = ∑ k ∈ range n, X k * Y k := by
  rw [wino_eq (X := X) (Y := Y) fun k hk => by simp [line, hk.ne]]
  --> ⊢ ∑ k ∈ range n, X k * Y k + wino 0 X n + wino 0 Y n + (line X n n + line Y n n) = ∑ k ∈ range n, X k * Y k
  simp [line]
  --> ⊢ ∑ k ∈ range n, X k * Y k + wino 0 X n + wino 0 Y n + (-wino 0 X n + -wino 0 Y n) = ∑ k ∈ range n, X k * Y k
  ring

end

theorem recip {a b d e : ℕ} (hb : b < d) (he : e = a * d + b) (h : e * d < 2147483648) :
    e * ((2147483647 + d) / d) / 2147483648 = a ∧ e * ((2147483647 + d) / d) % 2147483648 * d / 2147483648 = b := by
  have c := Nat.div_add_mod (2147483647 + d) d
  --> c : d * ((2147483647 + d) / d) + (2147483647 + d) % d = 2147483647 + d
  have f := Nat.mod_lt (2147483647 + d) hb.pos
  --> f : (2147483647 + d) % d < d
  generalize (2147483647 + d) / d = m at *
  --> m : ℕ;  c : d * m + (2147483647 + d) % d = 2147483647 + d
  --> ⊢ e * m / 2147483648 = a ∧ e * m % 2147483648 * d / 2147483648 = b
  obtain ⟨k, hk, c⟩ : ∃ k < d, d * m = 2147483648 + k := ⟨d * m - 2147483648, by omega⟩
  have l := Nat.mul_le_mul_left e hk.le
  --> l : e * k ≤ e * d
  have u : e * m = 2147483648 * a + (a * k + b * m) := by subst he; /-> h : (a * d + b) * d < 2147483648;  l : (a * d + b) * k ≤ (a * d + b) * d  ⊢ (a * d + b) * m = 2147483648 * a + (a * k + b * m) -/ linear_combination a * c
  have v : (a * k + b * m) * d = 2147483648 * b + e * k := by subst he; /-> h : (a * d + b) * d < 2147483648;  l : (a * d + b) * k ≤ (a * d + b) * d;  u : (a * d + b) * m = 2147483648 * a + (a * k + b * m)  ⊢ (a * k + b * m) * d = 2147483648 * b + (a * d + b) * k -/ linear_combination b * c
  have : a * k + b * m < 2147483648 := Nat.lt_of_mul_lt_mul_right (a := d) (by omega)
  rw [show e * m % 2147483648 = a * k + b * m by omega]
  --> ⊢ e * m / 2147483648 = a ∧ (a * k + b * m) * d / 2147483648 = b
  omega

class Small (p : ℕ) : Prop where
  prime : p.Prime
  le : 1024 ≤ p
  lt : p < 2147483648

variable {p : ℕ} [hp : Small p]

instance Small.fact : Fact p.Prime := ⟨hp.prime⟩

abbrev Pair (p : ℕ) := ZMod p × ZMod p

def enc (x : Pair p) : ℕ := x.1.val + 4294967296 * x.2.val

/-- The scale of the stored values. -/
def unit : ZMod p := 4294967296 * 4294967296

theorem unit_ne : (unit : ZMod p) ≠ 0 := by
  rw [show (unit : ZMod p) = (2 : ℕ) ^ 64 by unfold unit; /-> ⊢ 4294967296 * 4294967296 = ↑2 ^ 64 -/ norm_num]
  --> ⊢ ↑2 ^ 64 ≠ 0
  exact pow_ne_zero _ fun e => absurd (hp.le.trans (Nat.le_of_dvd two_pos ((ZMod.natCast_eq_zero_iff ..).1 e))) (by decide)

theorem val_lt (x : ZMod p) : x.val < p ∧ p < 2147483648 := ⟨x.val_lt, hp.lt⟩

@[simp] theorem enc_mod (x : Pair p) : enc x % 4294967296 = x.1.val := by have := val_lt x.1; unfold enc; /-> this : x.1.val < p ∧ p < 2147483648  ⊢ (x.1.val + 4294967296 * x.2.val) % 4294967296 = x.1.val -/ omega
@[simp] theorem enc_div (x : Pair p) : enc x / 4294967296 = x.2.val := by have := val_lt x.1; unfold enc; /-> this : x.1.val < p ∧ p < 2147483648  ⊢ (x.1.val + 4294967296 * x.2.val) / 4294967296 = x.2.val -/ omega
@[simp] theorem enc_zero : enc (0 : Pair p) = 0 := by simp [enc]

def Below (k a : ℕ) (x : ZMod p) : Prop := a < k ∧ a = x

def Near (k w : ℕ) (x : Pair p) : Prop := Below k (w % 4294967296) x.1 ∧ Below k (w / 4294967296) x.2

theorem enc_add (x y : Pair p) :
    (enc x + enc y) % 4294967296 = x.1.val + y.1.val ∧ (enc x + enc y) / 4294967296 = x.2.val + y.2.val := by
  have := val_lt x.1; have := val_lt y.1; unfold enc; /-> this✝ : x.1.val < p ∧ p < 2147483648;  this : y.1.val < p ∧ p < 2147483648  ⊢ (x.1.val + 4294967296 * x.2.val + (y.1.val + 4294967296 * y.2.val)) % 4294967296 = x.1.val + y.1.val ∧ (x.1.val + 4294967296 * x.2.val + (y.1.val + 4294967296 * y.2.val)) / 4294967296 = x.2.val + y.2.val -/ omega

theorem Near.mono {j k w} {x : Pair p} (h : Near j w x) (l : j ≤ k := by decide) : Near k w x :=
  ⟨⟨h.1.1.trans_le l, h.1.2⟩, h.2.1.trans_le l, h.2.2⟩

theorem Near.sum {g : ℕ → ℕ} {f : ℕ → Pair p} {n} (l : n ≤ 4) (h : ∀ t < n, Near 1073741824 (g t) (f t)) :
    Near 4294967296 (∑ t ∈ range n, g t) (∑ t ∈ range n, f t) := by
  refine .mono (j := 1073741823 * n + 1) ?_ (by omega)
  --> ⊢ Near (1073741823 * n + 1) (∑ t ∈ range n, g t) (∑ t ∈ range n, f t)
  induction n with
  --> l : 0 ≤ 4;  h : ∀ t < 0, Near 1073741824 (g t) (f t)
  --> ⊢ Near (1073741823 * 0 + 1) (∑ t ∈ range 0, g t) (∑ t ∈ range 0, f t)
  | zero => simp [Near, Below]
  | succ n ih =>
    --> ih : n ≤ 4 → (∀ t < n, Near 1073741824 (g t) (f t)) → Near (1073741823 * n + 1) (∑ t ∈ range n, g t) (∑ t ∈ range n, f t)
    --> l : n + 1 ≤ 4;  h : ∀ t < n + 1, Near 1073741824 (g t) (f t)
    --> ⊢ Near (1073741823 * (n + 1) + 1) (∑ t ∈ range (n + 1), g t) (∑ t ∈ range (n + 1), f t)
    obtain ⟨⟨_, a⟩, _, b⟩ := ih (by omega) fun t ht => h t (by omega)
    --> left✝¹ : (∑ t ∈ range n, g t) % 4294967296 < 1073741823 * n + 1
    --> a : ↑((∑ t ∈ range n, g t) % 4294967296) = (∑ t ∈ range n, f t).1
    --> left✝ : (∑ t ∈ range n, g t) / 4294967296 < 1073741823 * n + 1
    --> b : ↑((∑ t ∈ range n, g t) / 4294967296) = (∑ t ∈ range n, f t).2
    obtain ⟨⟨_, c⟩, _, d⟩ := h n (by omega)
    --> left✝¹ : g n % 4294967296 < 1073741824;  c : ↑(g n % 4294967296) = (f n).1
    --> left✝ : g n / 4294967296 < 1073741824;  d : ↑(g n / 4294967296) = (f n).2
    simp only [Near, Below, sum_range_succ, Prod.fst_add, Prod.snd_add, ← a, ← b, ← c, ← d, ← Nat.cast_add]
    --> ⊢ ((∑ t ∈ range n, g t + g n) % 4294967296 < 1073741823 * (n + 1) + 1 ∧ ↑((∑ t ∈ range n, g t + g n) % 4294967296) = ↑((∑ t ∈ range n, g t) % 4294967296 + g n % 4294967296)) ∧ (∑ t ∈ range n, g t + g n) / 4294967296 < 1073741823 * (n + 1) + 1 ∧ ↑((∑ t ∈ range n, g t + g n) / 4294967296) = ↑((∑ t ∈ range n, g t) / 4294967296 + g n / 4294967296)
    exact ⟨⟨by omega, congrArg _ (by omega)⟩, by omega, congrArg _ (by omega)⟩

end Engine
end

section -- Engine.Sem
/-! The meaning of the tensor program, over any ring. -/

namespace Engine
open Finset Numerics
noncomputable section

open Lean Elab Meta in
/-- The first member of the conjunction `h` that mentions the constant `c`. -/
elab "fact% " h:term:max c:ident : term => do
  let c ← realizeGlobalConstNoOverloadWithInfo c
  let mut p ← Term.elabTermAndSynthesize h none
  let mut t ← whnfD (← instantiateMVars (← inferType p))
  repeat
    let some (a, b) := t.and? | break
    if a.containsConst (· == c) then
      (p, t) := (.proj ``And 0 p, a)
      break
    (p, t) := (.proj ``And 1 p, b)
  mkExpectedTypeHint p t

/-- A pair for each tensor, slice, row and column. -/
abbrev Sem (R : Type) := ℕ → ℕ → ℕ → ℕ → R × R

def pick (j r c k a : ℕ) : ℕ := if a = 1 then j else if a = 2 then r else if a = 3 then c else if a = 4 then k else 0

variable {R : Type} [CommRing R] (S : Sem R)

def view (w j r c k : ℕ) : R × R :=
  post (if w / 64 % 8 = 4 then 1 else 0)
    (S (w / 512) (pick j r c k (w / 64 % 8)) (pick j r c k (w / 8 % 8)) (pick j r c k (w % 8)))

def scale (x j : ℕ) : R × R := if x = 0 then 1 else S x j 0 0

def raw (T : ℕ → ℕ) (j r c : ℕ) : R × R :=
  if T 2 = 0 then view S (T 1) j r c 0 else ∑ k ∈ range (T 3), view S (T 1) j r c k * view S (T 2) j r c k

def term (T : ℕ → ℕ) (j r c : ℕ) : R × R := raw S T j r c * scale S (T 0) j

def Solves : Prop :=
  ∀ x < eLabels, eLive x ≠ 0 → 8 ≤ x % 16 → ∀ j r c, S x j r c = post (ePost x) (∑ t ∈ range (eCount x), term S (eTerm x t) j r c)

theorem view_mk {a b d : ℕ} (x j r c k) (h : a < 8 ∧ b < 8 ∧ d < 8) : view S (eView x a b d) j r c k =
    post (if a = 4 then 1 else 0) (S x (pick j r c k a) (pick j r c k b) (pick j r c k d)) := by
  have : eView x a b d / 512 = x ∧ eView x a b d / 64 % 8 = a ∧ eView x a b d / 8 % 8 = b ∧ eView x a b d % 8 = d := by
    unfold eView; /-> ⊢ (512 * x + 64 * a + 8 * b + d) / 512 = x ∧ (512 * x + 64 * a + 8 * b + d) / 64 % 8 = a ∧ (512 * x + 64 * a + 8 * b + d) / 8 % 8 = b ∧ (512 * x + 64 * a + 8 * b + d) % 8 = d -/ omega
  simp only [view, this]

variable {p : ℕ} [hp : Small p]

@[push_cast] theorem minus_cast (a) : (eMinus a p : ZMod p) = -a := by
  simp [eMinus, (Nat.mod_lt a hp.prime.pos).le]

theorem one_cast : (eOne p : ZMod p) = unit := by rw [eOne, ← Nat.mul_mod, ZMod.natCast_mod, Nat.cast_mul]; /-> ⊢ ↑4294967296 * ↑4294967296 = unit -/ rfl

theorem minus_eq {j ρ} : eCo 1 j ρ p = enc (4294967296 * (unit : ZMod p) • -1 : Pair p) := by
  have (a : ℕ) : eMinus a p = (eMinus a p : ZMod p).val := by rw [ZMod.val_natCast, eMinus, Nat.mod_mod]
  rw [eCo, this, minus_cast]
  --> ⊢ (if 1 < 2 then 4294967297 * (-↑(4294967296 * eOne p)).val else if j < eCoSize (eCoLab 1) then eLoad (eCoLab 1) j 0 0 4294967296 ρ p else 0) = enc (4294967296 * unit • -1)
  simp [enc, one_cast, mul_comm unit]; /-> ⊢ 4294967297 * (-(4294967296 * unit)).val = (-(4294967296 * unit)).val + 4294967296 * (-(4294967296 * unit)).val -/ omega

/-- The parameters of the probes. -/
class Seed where (ρ p : ℕ)

structure Model [Seed] (S : Sem (ZMod p)) : Prop where
  facts : Facts
  solves : Solves S
  input : ∀ x j r c, x % 16 < 8 → S x j r c = (↑(eInput x j r c 0 Seed.ρ p), ↑(eInput x j r c 1 Seed.ρ p))

end
end Engine
end

section -- Probe.Wide
/-! The longer circuit of h1/probe/wide.txt. -/

namespace Probe
open Numerics Finset Exact
open scoped Matrix
noncomputable section

abbrev X : Circuit := ⟨xSize, xSpaces, xCoefs, xKind, xA, xB, xRow, xCol, xTerm, xCoef, xDeg, xDen, xPos, xNeg, xDual, xOut⟩
abbrev Y : Circuit := ⟨ySize, ySpaces, xCoefs, yKind, yA, yB, yRow, yCol, yTerm, yCoef, xDeg, xDen, xPos, xNeg, yDual, xOut⟩
abbrev I : Coll.Input := ⟨iBins, iHalf, iDim, iT, iLen, iA, iGrid, iNodes, iX, iW, iJ, iTau⟩
abbrev J (ρ p : ℕ) : Coll.Input :=
  ⟨iBins, iHalf, iDim, iT, iLen, fun n k d r c => if n < xSize then iA n k d r c else yProbe n r c ρ p, iGrid, iNodes, iX, iW, iJ, iTau⟩

theorem flag {p} {_ : Decidable p} : (if p then 0 else 1) = 0 ↔ p := by simp

theorem wf (h : Facts) (w : X.Wf) : Y.Wf := by
  obtain ⟨h1, h2, h4, h5, h6, h7, h8, h9⟩ := (facts% h yLeft).1
  --> h1 : ∀ s < ySpaces, yDual s < ySpaces ∧ yDual (yDual s) = s;  h2 : yDual 0 = 0
  --> h4 : ∀ n < ySize, yKind n < 5 ∧ yRow n < ySpaces ∧ yCol n < ySpaces ∧ min (yRow n) 1 = min (yCol n) 1
  --> h5 : ∀ n < ySize, yKind n ≠ 0 ∨ yRow n ≠ 0
  --> h6 : ∀ n < ySize, yKind n ≠ 1 ∨ ∀ i < yB n, yTerm (yA n + i) / 4 < n ∧ yCoef (yA n + i) < xCoefs ∧ yLeft (yTerm (yA n + i)) = yRow n ∧ yRight (yTerm (yA n + i)) = yCol n
  --> h7 : ∀ n < ySize, yKind n ≠ 2 ∨ yA n / 4 < n ∧ yB n / 4 < n ∧ yRight (yA n) = yLeft (yB n) ∧ yLeft (yA n) = yRow n ∧ yRight (yB n) = yCol n
  --> h8 : ∀ n < ySize, yKind n ≠ 3 ∨ yA n / 4 < n ∧ yB n / 4 < n ∧ yRight (yA n) = yLeft (yB n) ∧ yRight (yB n) = yLeft (yA n) ∧ yRow n = 0
  --> h9 : ∀ n < ySize, yKind n ≠ 4 ∨ yA n / 4 < n ∧ yLeft (yA n) = yRow n ∧ yRight (yA n) = yCol n
  have e {k} {P : ℕ → Prop} (h : ∀ n < ySize, yKind n ≠ k ∨ P n) (n hn) := (h n hn).neg_resolve_left
  --> e : ∀ {k : ℕ} {P : ℕ → Prop}, (∀ n < ySize, yKind n ≠ k ∨ P n) → ∀ n < ySize, yKind n = k → P n
  have k : ∀ {a b : ℕ}, min a 1 = min b 1 → (a = 0 ↔ b = 0) := by clear * -; omega
  exact ⟨h1, h2, w.den, fun n hn => (h4 n hn).imp_right (.imp_right (.imp_right k)), e h5, e h6, e h7, e h8, e h9,
    fun i hi => let ⟨a, b⟩ := w.out i hi; ⟨Nat.lt_add_right _ a, (if_pos a).trans b⟩⟩

theorem dim (h : Facts) : ∀ s < ySpaces, ∀ k < iBins, iDim s k ≤ iN ∧ iDim (yDual s) k = iDim s (iBins - 1 - k) := (facts% h yLeft).2.1

variable [NeZero iN] (ρ p : ℕ)

def arg : ℕ → Coll.Tab iN := I.ref ((J ρ p).val Y iN)

def old : ℕ → Coll.Tab iN := I.ref (I.val X iN)

def mirror (r n k : ℕ) := if r / 2 % 2 = 0 then k else n - 1 - k

def factor (c k i : ℕ) : ℝ := X.poly (c / 2) (I.time (mirror (2 * c) iBins k) (iX (iGrid k) (mirror (2 * c) (iNodes (iGrid k)) i)))

variable {ρ p} {n r x k i : ℕ}

theorem val_old (h : Facts) (hn : n < xSize) : (J ρ p).val Y iN n = I.val X iN n := by
  induction n using Nat.strong_induction_on with | _ n ih
  --> ih : ∀ m < n, m < xSize → (J ρ p).val Y iN m = I.val X iN m
  rw [Coll.Input.val, Coll.Input.val, funext fun m => dite_congr rfl (fun l => ih m l (l.trans hn)) fun _ => rfl]
  --> ⊢ (J ρ p).step Y (fun m => if l : m < n then I.val X iN m else 0) n = I.step X (fun m => if x : m < n then I.val X iN m else 0) n
  funext k i
  --> k i : ℕ  ⊢ (J ρ p).step Y … n k i = I.step X … n k i
  simp only [Coll.Input.step, Coll.Input.coef, yKind, yA, yB, yRow, yCol, if_pos hn]
  refine if_congr .rfl rfl (ite_congr rfl (fun e => sum_congr rfl fun t ht => ?_) fun _ => ?_)
  --> e : xKind n = 1;  t : ℕ;  ht : t ∈ range (xB n)
  --> ⊢ Y.poly (yCoef (xA n + t)) ((J ρ p).time k (iX (iGrid k) i)) • (J ρ p).ref … (yTerm (xA n + t)) k i = X.poly (xCoef (xA n + t)) (I.time k (iX (iGrid k) i)) • I.ref (fun m => if l : m < n then I.val X iN m else 0) (xTerm (xA n + t)) k i
  · have : xA n + t < yPar 4 := (Nat.add_lt_add_left (mem_range.1 ht) _).trans_le (((facts% h yPar).1 n hn).neg_resolve_left e)
    simp only [yTerm, yCoef, if_pos this]; /-> ⊢ Y.poly (xCoef (xA n + t)) ((J ρ p).time k (iX (iGrid k) i)) • (J ρ p).ref … (xTerm (xA n + t)) k i = … -/ rfl
  --> x✝ : ¬xKind n = 1  ⊢ (long)
  · have (a b) (F : Coll.Tab iN) (k) : (J ρ p).start a b F k = I.start a b F k := by
      induction k <;> simp only [Coll.Input.start, *]; /-> a✝ : (J ρ p).start a b F n✝ = I.start a b F n✝  ⊢ ((J ρ p).trans iN a n✝)ᵀ * (I.start a b F n✝ + (J ρ p).quad (iW (iGrid n✝)) F n✝) * (J ρ p).trans iN b n✝ = (I.trans iN a n✝)ᵀ * (I.start a b F n✝ + I.quad (iW (iGrid n✝)) F n✝) * I.trans iN b n✝ -/ rfl
    rw [this]; rfl

theorem arg_old (h : Facts) (hr : r / 4 < xSize) : arg ρ p r = old r := by
  unfold arg old Coll.Input.ref; /-> ⊢ (fun k i => have A := if r / 2 % 2 = 0 then (J ρ p).val Y iN (r / 4) k i else (J ρ p).val Y iN (r / 4) (I.bins - 1 - k) (I.nodes (I.grid k) - 1 - i); if r % 2 = 0 then A else Aᵀ) = fun k i => have A := if r / 2 % 2 = 0 then I.val X iN (r / 4) k i else I.val X iN (r / 4) (I.bins - 1 - k) (I.nodes (I.grid k) - 1 - i); if r % 2 = 0 then A else Aᵀ -/ rw [val_old h hr]

structure Node (k i : ℕ) : Prop where
  h : Facts
  wf : Y.Wf
  bin : k < iBins
  node : i < iNodes (iGrid k)

namespace Node
variable (H : Node k i)
include H

omit [NeZero iN] in
theorem grid (r) : iGrid (mirror r iBins k) = iGrid k := by
  unfold mirror; split
  --> h✝ : r / 2 % 2 = 0  ⊢ iGrid k = iGrid k
  exacts [rfl, ((facts% H.h yG).2.1 k H.bin).1]

omit H in
theorem arg_eq : arg ρ p r k i = (if r % 2 = 0 then id else Matrix.transpose) ((J ρ p).val Y iN (r / 4) (mirror r iBins k) (mirror r (iNodes (iGrid k)) i)) := by
  simp only [arg, Coll.Input.ref, mirror]; /-> ⊢ (if r % 2 = 0 then if r / 2 % 2 = 0 then (J ρ p).val Y iN (r / 4) k i else (J ρ p).val Y iN (r / 4) (iBins - 1 - k) (iNodes (iGrid k) - 1 - i) else (if r / 2 % 2 = 0 then (J ρ p).val Y iN (r / 4) k i else (J ρ p).val Y iN (r / 4) (iBins - 1 - k) (iNodes (iGrid k) - 1 - i))ᵀ) = … ((J ρ p).val Y iN (r / 4) (if r / 2 % 2 = 0 then k else iBins - 1 - k) (if r / 2 % 2 = 0 then i else iNodes (iGrid k) - 1 - i)) -/ split_ifs <;> rfl

theorem turn (r x) : (J ρ p).ref ((J ρ p).val Y iN) x (mirror r iBins k) (mirror r (iNodes (iGrid k)) i) =
    (if r % 2 = 0 then id else Matrix.transpose) (arg ρ p (yTurn r x) k i) := by
  have e : yTurn r x / 4 = x / 4 ∧ yTurn r x % 2 = (r + x) % 2 ∧ yTurn r x / 2 % 2 = (r / 2 + x / 2) % 2 := by unfold yTurn; /-> ⊢ (x / 4 * 4 + (r / 2 + x / 2) % 2 * 2 + (r + x) % 2) / 4 = x / 4 ∧ (x / 4 * 4 + (r / 2 + x / 2) % 2 * 2 + (r + x) % 2) % 2 = (r + x) % 2 ∧ (x / 4 * 4 + (r / 2 + x / 2) % 2 * 2 + (r + x) % 2) / 2 % 2 = (r / 2 + x / 2) % 2 -/ omega
  have m {n k} (l : k < n) : mirror (yTurn r x) n k = mirror x n (mirror r n k) := by simp only [mirror, e]; clear e; /-> ⊢ (if (r / 2 + x / 2) % 2 = 0 then k else n - 1 - k) = if x / 2 % 2 = 0 then if r / 2 % 2 = 0 then k else n - 1 - k else n - 1 - if r / 2 % 2 = 0 then k else n - 1 - k -/ split_ifs <;> omega
  refine arg_eq.trans ?_
  --> ⊢ (if x % 2 = 0 then id else Matrix.transpose) ((J ρ p).val Y iN (x / 4) (mirror x iBins (mirror r iBins k)) (mirror x (iNodes (iGrid (mirror r iBins k))) (mirror r (iNodes (iGrid k)) i))) = …
  rw [arg_eq, H.grid, m H.bin, m H.node, e.1, e.2.1]
  --> ⊢ … ((J ρ p).val Y iN (x / 4) (mirror x iBins (mirror r iBins k)) (mirror x (iNodes (iGrid k)) (mirror r (iNodes (iGrid k)) i))) = … ((if (r + x) % 2 = 0 then id else Matrix.transpose) ((J ρ p).val Y iN (x / 4) (mirror x iBins (mirror r iBins k)) (mirror x (iNodes (iGrid k)) (mirror r (iNodes (iGrid k)) i))))
  clear e m
  split_ifs <;> first | rfl | omega

theorem lin (hr : r / 4 < ySize) (e : yKind (r / 4) = 1) : arg ρ p r k i = ∑ t ∈ range (yParts r), factor (yHead r t) k i • arg ρ p (yTail r t) k i := by
  have m (c n k) : mirror (2 * (2 * c + r / 2 % 2)) n k = mirror r n k := if_congr (by omega) rfl rfl
  have d (c) : (2 * c + r / 2 % 2) / 2 = c := by omega
  rw [arg_eq, Coll.Input.val_eq _ _ H.wf hr]
  --> ⊢ (if r % 2 = 0 then id else Matrix.transpose) ((J ρ p).step Y ((J ρ p).val Y iN) (r / 4) (mirror r iBins k) (mirror r (iNodes (iGrid k)) i)) = …
  simp only [Coll.Input.step, e, yParts, yHead, yTail, if_true, one_ne_zero, if_false, H.turn, factor, m, d, H.grid]
  split <;> simp [Matrix.transpose_sum] <;> rfl

theorem mul (hr : r / 4 < ySize) (e : yKind (r / 4) / 2 = 1) : let M := arg ρ p (yHalf r 0) k i * arg ρ p (yHalf r 1) k i
    arg ρ p r k i = if yKind (r / 4) = 2 then M else .single 0 0 M.trace := by
  rw [arg_eq (r := r), Coll.Input.val_eq _ _ H.wf hr]
  --> ⊢ let M := …; (if r % 2 = 0 then id else Matrix.transpose) ((J ρ p).step Y ((J ρ p).val Y iN) (r / 4) (mirror r iBins k) (mirror r (iNodes (iGrid k)) i)) = …
  obtain e | e : yKind (r / 4) = 2 ∨ yKind (r / 4) = 3 := by omega
  all_goals obtain t | t := r.mod_two_eq_zero_or_one <;> simp [Coll.Input.step, e, yHalf, H.turn, t, ← Matrix.transpose_mul]

theorem letter (hr : r / 4 < ySize) (l : xSize ≤ r / 4) (e : yKind (r / 4) = 0) (o : ∀ k < iBins, iLen (r / 4) k = 1) :
    arg ρ p r k i = Coll.pad iN (iDim (yLeft r) k) (iDim (yRight r) k) fun a b =>
      if r % 2 = 0 then yEntry (yB (r / 4)) a b ρ p else yEntry (yB (r / 4)) b a ρ p := by
  have m {n k} (l : k < n) : mirror r n k < n := by unfold mirror; /-> ⊢ (if r / 2 % 2 = 0 then k else n - 1 - k) < n -/ split <;> omega
  obtain ⟨-, a, b, -⟩ := H.wf.gate _ hr
  --> a : Y.row (r / 4) < Y.spaces;  b : Y.col (r / 4) < Y.spaces
  have d {s} (hs : s < ySpaces) : iDim (if r / 2 % 2 = 0 then s else yDual s) k = iDim s (mirror r iBins k) := by
    unfold mirror; split
    --> h✝ : r / 2 % 2 = 0  ⊢ iDim s k = iDim s k
    exacts [rfl, (dim H.h s hs k H.bin).2]
  rw [arg_eq, Coll.Input.val_eq _ _ H.wf hr]
  --> ⊢ (if r % 2 = 0 then id else Matrix.transpose) ((J ρ p).step Y ((J ρ p).val Y iN) (r / 4) (mirror r iBins k) (mirror r (iNodes (iGrid k)) i)) = …
  simp only [Coll.Input.step, e, if_true, o _ (m H.bin), sum_range_one, H.grid, ((facts% H.h yG).2.1 k H.bin).2.2.1 _ (m H.node), one_smul,
    Coll.Input.coef, if_neg l.not_gt, yLeft, yRight, ySide]
  by_cases t : r % 2 = 0 <;> simp only [t, if_true, if_false, d a, d b]
  --> t : r % 2 = 0
  --> ⊢ id (Coll.pad iN (iDim (yRow (r / 4)) (mirror r iBins k)) (iDim (yCol (r / 4)) (mirror r iBins k)) fun r_1 c => ↑(yProbe (r / 4) r_1 c ρ p)) = Coll.pad iN (iDim (yRow (r / 4)) (mirror r iBins k)) (iDim (yCol (r / 4)) (mirror r iBins k)) fun a b => ↑(yEntry (yB (r / 4)) a b ρ p)
  · rfl
  --> t : ¬r % 2 = 0
  --> ⊢ (Coll.pad iN (iDim (yRow (r / 4)) (mirror r iBins k)) (iDim (yCol (r / 4)) (mirror r iBins k)) fun r_1 c => ↑(yProbe (r / 4) r_1 c ρ p))ᵀ = Coll.pad iN (iDim (yCol (r / 4)) (mirror r iBins k)) (iDim (yRow (r / 4)) (mirror r iBins k)) fun a b => ↑(yEntry (yB (r / 4)) b a ρ p)
  · ext; /-> i✝ j✝ : Fin iN  ⊢ … i✝ j✝ = Coll.pad iN … … (fun a b => ↑(yEntry (yB (r / 4)) b a ρ p)) i✝ j✝ -/ simp [Coll.pad, yProbe, ← ite_and, and_comm]

end Node
end
end Probe
end

section -- Probe.Words
/-! The checked gates add up to a trilinear form in the probes, whose partial traces are the outputs. -/

namespace Probe
open Numerics Finset Exact
noncomputable section
set_option maxHeartbeats 400000

theorem sum_blocks {M} [AddCommMonoid M] (f : ℕ → M) (c : ℕ → ℕ) (n) :
    ∑ j ∈ range (∑ t ∈ range n, c t), f j = ∑ t ∈ range n, ∑ j ∈ range (c t), f (∑ u ∈ range t, c u + j) := by
  induction n <;> simp [sum_range_add, *]

theorem sum_tally (f : ℕ → ℝ) {c : ℕ → ℕ} {φ : ℕ → ℕ → ℕ} {n M} (h : ∀ t < n, ∀ j < c t, φ t j < M) :
    ∑ t ∈ range n, ∑ j ∈ range (c t), f (φ t j) = ∑ m ∈ range M, (∑ t ∈ range n, ∑ j ∈ range (c t), if φ t j = m then 1 else 0) • f m := by
  simp +contextual only [sum_smul, sum_comm (s := range M), ite_smul, one_smul, zero_smul, sum_ite_eq]
  --> ⊢ … = ∑ x ∈ range n, ∑ x_1 ∈ range (c x), if φ x x_1 ∈ range M then f (φ x x_1) else 0
  exact sum_congr rfl fun t ht => sum_congr rfl fun j hj => by simp_all

def unit (q : ℕ × ℕ × ℕ) := yR * yR + (q.2.1 + 256 * q.2.2 + 65536 * q.1)

def weight (ρ p : ℕ) (q : ℕ × ℕ × ℕ) := yVector 2 q.1 ρ p * (yVector 0 q.2.1 ρ p * yVector 1 q.2.2 ρ p)

def box := range yOuts ×ˢ range yG ×ˢ range yG

structure Tri (p : ℕ) (F τ : ℕ → ℝ) : Prop where
  form (ρ) : F ρ = ∑ q ∈ box, weight ρ p q * F (unit q)
  trace : ∀ o < yOuts, τ o = ∑ a ∈ range yG, F (unit (o, a, a))

variable {ρ p k i m a b r o s : ℕ}

namespace Tri
variable {F τ F' τ' : ℕ → ℝ}

theorem congr (h : Tri p F τ) (e : ∀ ρ, F' ρ = F ρ) (t : ∀ o < yOuts, τ' o = τ o) : Tri p F' τ' :=
  funext e ▸ ⟨h.1, fun o l => (t o l).trans (h.2 o l)⟩

theorem mul (h : Tri p F τ) (c : ℝ) : Tri p (c * F ·) (c * τ ·) :=
  ⟨fun ρ => by simp only [h.1 ρ, mul_sum, mul_left_comm], fun o l => by rw [h.2 o l, mul_sum]⟩

theorem sum {ι} {S : Finset ι} {F τ : ι → ℕ → ℝ} (h : ∀ t ∈ S, Tri p (F t) (τ t)) : Tri p (∑ t ∈ S, F t ·) (∑ t ∈ S, τ t ·) :=
  ⟨fun ρ => by simp only [mul_sum]; /-> ⊢ ∑ t ∈ S, F t ρ = ∑ x ∈ box, ∑ i ∈ S, ↑(weight ρ p x) * F i (unit x) -/ exact (sum_congr rfl fun t m => (h t m).1 ρ).trans sum_comm,
    fun o l => (sum_congr rfl fun t m => (h t m).2 o l).trans sum_comm⟩

theorem basic (h : Facts) (ho : o < yOuts) (ha : a < yG) (hb : b < yG) : Tri p (weight · p (o, a, b)) fun u => if o = u ∧ a = b then 1 else 0 := by
  obtain ⟨-, l, l', -⟩ := (facts% h yG).1
  --> l : yG ≤ 256;  l' : yOuts ≤ 256
  have e {q} (m : q ∈ box) : weight (unit q) p (o, a, b) = if (o, a, b) = q then 1 else 0 := by
    simp only [box, mem_product, mem_range] at m
    --> m : q.1 < yOuts ∧ q.2.1 < yG ∧ q.2.2 < yG
    simp only [weight, yVector, unit, if_neg (Nat.le_add_right ..).not_gt, Nat.add_sub_cancel_left, ite_zero_mul_ite_zero, Prod.ext_iff]
    --> ⊢ (if o = (q.2.1 + 256 * q.2.2 + 65536 * q.1) / 256 ^ 2 % 256 ∧ a = (q.2.1 + 256 * q.2.2 + 65536 * q.1) / 256 ^ 0 % 256 ∧ b = (q.2.1 + 256 * q.2.2 + 65536 * q.1) / 256 ^ 1 % 256 then 1 * (1 * 1) else 0) = if o = q.1 ∧ a = q.2.1 ∧ b = q.2.2 then 1 else 0
    exact if_congr (by omega) rfl rfl
  refine ⟨fun ρ => ?_, fun u hu => ?_⟩
  --> ρ : ℕ  ⊢ ↑(weight ρ p (o, a, b)) = ∑ q ∈ box, ↑(weight ρ p q) * ↑(weight (unit q) p (o, a, b))
  · simp +contextual only [e]; /-> ⊢ ↑(weight ρ p (o, a, b)) = ∑ x ∈ box, ↑(weight ρ p x) * ↑(if (o, a, b) = x then 1 else 0) -/ simp [box, *]
  --> u : ℕ;  hu : u < yOuts
  --> ⊢ (if o = u ∧ a = b then 1 else 0) = ∑ a_1 ∈ range yG, ↑(weight (unit (u, a_1, a_1)) p (o, a, b))
  · rw [sum_congr rfl fun c m => by rw [e (by simp_all [box])]]; /-> ⊢ (if o = u ∧ a = b then 1 else 0) = ∑ c ∈ range yG, ↑(if (o, a, b) = (u, c, c) then 1 else 0) -/ simp [ite_and, ha, eq_comm (a := b)]

end Tri

theorem sandwich {d e} (W : Mat iN) (l : d ≤ yG * e) :
    (Coll.pad iN e e (yEntry (o + 2) · · ρ p) * (Coll.pad iN e d (yEntry 0 · · ρ p) * (W * Coll.pad iN d e fun a b => yEntry 1 b a ρ p))).trace =
    ∑ a : Fin iN, ∑ b : Fin iN, (if a < d ∧ b < d ∧ a / yG = b / yG then W a b else 0) * weight ρ p (o, a % yG, b % yG) := by
  simp only [Matrix.trace, Matrix.diag, Matrix.mul_apply (M := Coll.pad iN e e _)]
  --> ⊢ ∑ i, ∑ j, Coll.pad iN e e (fun x1 x2 => ↑(yEntry (o + 2) x1 x2 ρ p)) i j * … j i = …
  rw [sum_congr rfl fun u _ => Fintype.sum_eq_single u fun v n => by simp [Coll.pad, yEntry, Fin.val_inj, n.symm]]
  --> ⊢ ∑ u, Coll.pad iN e e … u u * … u u = …
  simp only [Matrix.mul_apply, mul_sum]
  --> ⊢ ∑ x, ∑ x_1, ∑ i, Coll.pad iN e e … x x * (Coll.pad iN e d (fun x1 x2 => ↑(yEntry 0 x1 x2 ρ p)) x x_1 * (W x_1 i * Coll.pad iN d e (fun a b => ↑(yEntry 1 b a ρ p)) i x)) = …
  refine sum_comm.trans (sum_congr rfl fun a _ => sum_comm.trans (sum_congr rfl fun b _ => ?_))
  --> a : Fin iN;  x✝¹ : a ∈ univ;  b : Fin iN;  x✝ : b ∈ univ
  --> ⊢ ∑ x, … * (Coll.pad iN e d … x a * (W a b * Coll.pad iN d e (fun a b => ↑(yEntry 1 b a ρ p)) b x)) = …
  rw [Fintype.sum_eq_single ⟨a / yG, (Nat.div_le_self ..).trans_lt a.2⟩ fun v n => by simp [Coll.pad, yEntry, Fin.val_ne_of_ne n]]
  --> ⊢ Coll.pad iN e e … ⟨↑a / yG, ⋯⟩ ⟨↑a / yG, ⋯⟩ * (Coll.pad iN e d … ⟨↑a / yG, ⋯⟩ a * (W a b * Coll.pad iN d e (fun a b => ↑(yEntry 1 b a ρ p)) b ⟨↑a / yG, ⋯⟩)) = …
  by_cases c : a < d
  --> c : ↑a < d
  · simp [Coll.pad, yEntry, weight, c, Nat.div_lt_of_lt_mul (c.trans_le l), ite_and]
    --> ⊢ (if ↑b < d then if ↑a / yG = ↑b / yG then ↑(yVector 2 o ρ p) * (↑(yVector 0 (↑a % yG) ρ p) * (W a b * ↑(yVector 1 (↑b % yG) ρ p))) else 0 else 0) = if ↑b < d then if ↑a / yG = ↑b / yG then W a b * (↑(yVector 2 o ρ p) * (↑(yVector 0 (↑a % yG) ρ p) * ↑(yVector 1 (↑b % yG) ρ p))) else 0 else 0
    split_ifs <;> ring
  --> c : ¬↑a < d
  · simp [Coll.pad, c]

variable [NeZero iN]

def mono (G : ℕ → Coll.Tab iN) (k i m : ℕ) : Mat iN :=
  (∏ c ∈ range (2 * xCoefs), factor (c + 2) k i ^ yExp m c) • ((List.range (yLen m)).map fun q => G (yAt m q) k i).prod

def expansion (G : ℕ → Coll.Tab iN) (k i r : ℕ) := ∑ j ∈ range (yCount r), mono G k i (yFirst r + j)

theorem join {G} (h : yJoin m a b = 0) : mono G k i m = mono G k i a * mono G k i b := by
  obtain ⟨l, u, v, e⟩ := flag.1 h
  --> l : yLen m = yLen a + yLen b;  u : ∀ q < yLen a, yAt m q = yAt a q
  --> v : ∀ q < yLen b, yAt m (yLen a + q) = yAt b q;  e : ∀ c < 2 * xCoefs, yExp m c = yExp a c + yExp b c
  simp only [mono, smul_mul_smul_comm, ← prod_mul_distrib, ← pow_add, l, List.range_add, List.map_append, List.prod_append, List.map_map]
  refine congrArg₂ _ (prod_congr rfl fun c m => by rw [e c (mem_range.1 m)]) ?_
  --> ⊢ (List.map (fun q => G (yAt m q) k i) (List.range (yLen a))).prod * (List.map ((fun q => G (yAt m q) k i) ∘ fun x => yLen a + x) (List.range (yLen b))).prod = (List.map (fun q => G (yAt a q) k i) (List.range (yLen a))).prod * (List.map (fun q => G (yAt b q) k i) (List.range (yLen b))).prod
  congr 2 <;> simp +contextual [u, v]

def Supported (p : ℕ) := ∀ ρ r, r / 4 < ySize → ∀ k < iBins, ∀ i (a b : Fin iN), iDim (yLeft r) k ≤ a → arg ρ p r k i a b = 0

namespace Node
variable (H : Node k i)
include H

theorem coef {G} (l : m < 2 * xCoefs) : mono G k i m = factor m k i • 1 := by
  obtain ⟨a, b⟩ := (facts% H.h yExp).1 m l
  --> a : yLen m = 0;  b : ∀ c < 2 * xCoefs, yExp m c = if m = c + 2 then 1 else 0
  rw [mono, a, prod_congr rfl fun c m => by rw [b c (mem_range.1 m)]]
  --> ⊢ (∏ c ∈ range (2 * xCoefs), factor (c + 2) k i ^ if m = c + 2 then 1 else 0) • (List.map (fun q => G (yAt m q) k i) (List.range 0)).prod = factor m k i • 1
  obtain _ | _ | m := m
  --> l : 0 < 2 * xCoefs;  a : yLen 0 = 0;  b : ∀ c < 2 * xCoefs, yExp 0 c = if 0 = c + 2 then 1 else 0
  --> ⊢ (∏ c ∈ range (2 * xCoefs), factor (c + 2) k i ^ if 0 = c + 2 then 1 else 0) • (List.map (fun q => G (yAt 0 q) k i) (List.range 0)).prod = factor 0 k i • 1
  iterate 2 simp [factor, Circuit.poly, (facts% H.h yG).1]
  --> l : m + 1 + 1 < 2 * xCoefs;  a : yLen (m + 1 + 1) = 0
  --> b : ∀ c < 2 * xCoefs, yExp (m + 1 + 1) c = if m + 1 + 1 = c + 2 then 1 else 0
  --> ⊢ (∏ c ∈ range (2 * xCoefs), factor (c + 2) k i ^ if m + 1 + 1 = c + 2 then 1 else 0) • (List.map (fun q => G (yAt (m + 1 + 1) q) k i) (List.range 0)).prod = factor (m + 1 + 1) k i • 1
  simp [show m < 2 * xCoefs by omega]

theorem atom {G} (z : yAtom r = 0) : expansion G k i r = G r k i := by
  obtain ⟨c, l, a, e⟩ := flag.1 z
  --> c : yCount r = 1;  l : yLen (yFirst r) = 1;  a : yAt (yFirst r) 0 = r
  --> e : ∑ c ∈ range (2 * xCoefs), yExp (yFirst r) c = 0
  simp [expansion, c, mono, l, a, prod_eq_one fun c m => show factor (c + 2) k i ^ yExp (yFirst r) c = 1 by rw [sum_eq_zero_iff.1 e c m]; /-> m : c ∈ range (2 * xCoefs)  ⊢ factor (c + 2) k i ^ 0 = 1 -/ rfl]

theorem expand (hr : r < 4 * ySize) (c : yCount r ≠ 0) :
    (arg ρ p r k i).trace = (expansion (arg ρ p) k i r).trace ∧ (yRow (r / 4) ≠ 0 → arg ρ p r k i = expansion (arg ρ p) k i r) := by
  induction r using Nat.strong_induction_on with | _ r ih
  --> ih : ∀ m < r, m < 4 * ySize → yCount m ≠ 0 → Matrix.trace (arg ρ p m k i) = Matrix.trace (expansion (arg ρ p) k i m) ∧ (yRow (m / 4) ≠ 0 → arg ρ p m k i = expansion (arg ρ p) k i m)
  obtain a | ⟨n, a, c, b⟩ := ((facts% H.h yBefore).1 r hr).resolve_left c
  --> a : yAtom r = 0
  · simp [H.atom a]
  --> n : yKind (r / 4) % 4 ≠ 0;  a : yKind (r / 4) = 1 ∨ yBelow r (yHalf r 0) = 0
  --> c : yCount r = yBefore r (yParts r)
  --> b : ∀ t < yParts r, yBelow r (yTail r t) = 0 ∧ ∀ i < yCount (yTail r t), yJoin (yFirst r + (yBefore r t + i)) (yHead r t) (yFirst (yTail r t) + i) = 0
  have S : expansion (arg ρ p) k i r = ∑ t ∈ range (yParts r), mono (arg ρ p) k i (yHead r t) * expansion (arg ρ p) k i (yTail r t) := by
    simp only [expansion, c, yBefore, sum_blocks, mul_sum]
    --> ⊢ ∑ t ∈ range (yParts r), ∑ j ∈ range (yCount (yTail r t)), mono (arg ρ p) k i (yFirst r + (∑ u ∈ range t, yCount (yTail r u) + j)) = ∑ t ∈ range (yParts r), ∑ i_1 ∈ range (yCount (yTail r t)), mono (arg ρ p) k i (yHead r t) * mono (arg ρ p) k i (yFirst (yTail r t) + i_1)
    exact sum_congr rfl fun t m => sum_congr rfl fun j l => join ((b t (mem_range.1 m)).2 j (mem_range.1 l))
  replace ih {x} (e : yBelow r x = 0) := ih x (flag.1 e).1 ((flag.1 e).1.trans hr) (flag.1 e).2.1
  --> ih : ∀ {x : ℕ}, yBelow r x = 0 → Matrix.trace (arg ρ p x k i) = Matrix.trace (expansion (arg ρ p) k i x) ∧ (yRow (x / 4) ≠ 0 → arg ρ p x k i = expansion (arg ρ p) k i x)
  replace b (t) (m : t ∈ range (yParts r)) := (b t (mem_range.1 m)).1
  --> b : ∀ t ∈ range (yParts r), yBelow r (yTail r t) = 0
  replace hr := Nat.div_lt_of_lt_mul hr
  --> hr : r / 4 < ySize
  rw [S]
  --> ⊢ Matrix.trace (arg ρ p r k i) = (∑ t ∈ range (yParts r), mono (arg ρ p) k i (yHead r t) * expansion (arg ρ p) k i (yTail r t)).trace ∧ (yRow (r / 4) ≠ 0 → arg ρ p r k i = ∑ t ∈ range (yParts r), mono (arg ρ p) k i (yHead r t) * expansion (arg ρ p) k i (yTail r t))
  by_cases e : yKind (r / 4) = 1
  --> e : yKind (r / 4) = 1
  · have l (t) (m : t ∈ range (yParts r)) : mono (arg ρ p) k i (yHead r t) = _ := H.coef (by
      --> t : ℕ;  m : t ∈ range (yParts r)  ⊢ yHead r t < 2 * xCoefs
      have : yCoef (yA (r / 4) + t) < xCoefs := (H.wf.lin _ hr e t (by simpa [yParts, e] using m)).2.1
      rw [yHead, if_pos e]; /-> ⊢ 2 * yCoef (yA (r / 4) + t) + r / 2 % 2 < 2 * xCoefs -/ omega)
    --> l : ∀ t ∈ range (yParts r), mono (arg ρ p) k i (yHead r t) = factor (yHead r t) k i • 1
    simp only [H.lin hr e, Matrix.trace_sum]
    --> ⊢ ∑ i_1 ∈ range (yParts r), Matrix.trace (factor (yHead r i_1) k i • arg ρ p (yTail r i_1) k i) = ∑ i_1 ∈ range (yParts r), (mono (arg ρ p) k i (yHead r i_1) * expansion (arg ρ p) k i (yTail r i_1)).trace ∧ (yRow (r / 4) ≠ 0 → ∑ t ∈ range (yParts r), factor (yHead r t) k i • arg ρ p (yTail r t) k i = …)
    exact ⟨sum_congr rfl fun t m => by simp [l t m, (ih (b t m)).1],
      fun z => sum_congr rfl fun t m => by simp [l t m, (ih (b t m)).2 ((flag.1 (b t m)).2.2.resolve_right (z ·.1))]⟩
  --> e : ¬yKind (r / 4) = 1
  replace ih {x} (l : yBelow r x = 0) := Or.elim (c := arg ρ p x k i = expansion (arg ρ p) k i x) (flag.1 l).2.2 (ih l).2
    fun a => (H.atom (a.2.resolve_left e)).symm
  --> ih : ∀ {x : ℕ}, yBelow r x = 0 → arg ρ p x k i = expansion (arg ρ p) k i x
  replace a := a.resolve_left e
  --> a : yBelow r (yHalf r 0) = 0
  simp only [yParts, yHead, yTail, if_neg e] at b ⊢
  --> b : ∀ t ∈ range (yCount (yHalf r 0)), yBelow r (yHalf r 1) = 0
  --> ⊢ Matrix.trace (arg ρ p r k i) = (∑ x ∈ range (yCount (yHalf r 0)), mono (arg ρ p) k i (yFirst (yHalf r 0) + x) * expansion (arg ρ p) k i (yHalf r 1)).trace ∧ (yRow (r / 4) ≠ 0 → arg ρ p r k i = ∑ x ∈ range (yCount (yHalf r 0)), mono (arg ρ p) k i (yFirst (yHalf r 0) + x) * expansion (arg ρ p) k i (yHalf r 1))
  rw [← sum_mul, ← expansion, ← ih a, ← ih (b 0 (mem_range.2 (Nat.pos_of_ne_zero (flag.1 a).2.1)))]
  --> ⊢ Matrix.trace (arg ρ p r k i) = (arg ρ p (yHalf r 0) k i * arg ρ p (yHalf r 1) k i).trace ∧ (yRow (r / 4) ≠ 0 → arg ρ p r k i = arg ρ p (yHalf r 0) k i * arg ρ p (yHalf r 1) k i)
  have l : yKind (r / 4) < 5 := (H.wf.gate _ hr).1
  rw [H.mul hr (by omega)]
  --> ⊢ (if yKind (r / 4) = 2 then … else Matrix.single 0 0 (arg ρ p (yHalf r 0) k i * arg ρ p (yHalf r 1) k i).trace).trace = (arg ρ p (yHalf r 0) k i * arg ρ p (yHalf r 1) k i).trace ∧ (yRow (r / 4) ≠ 0 → (if yKind (r / 4) = 2 then arg ρ p (yHalf r 0) k i * arg ρ p (yHalf r 1) k i else Matrix.single 0 0 (arg ρ p (yHalf r 0) k i * arg ρ p (yHalf r 1) k i).trace) = arg ρ p (yHalf r 0) k i * arg ρ p (yHalf r 1) k i)
  split
  --> h✝ : yKind (r / 4) = 2  ⊢ … = … ∧ (yRow (r / 4) ≠ 0 → … = …)
  · simp
  --> h✝ : ¬yKind (r / 4) = 2  ⊢ (Matrix.single 0 0 …).trace = … ∧ (yRow (r / 4) ≠ 0 → … = …)
  · simp [show yRow (r / 4) = 0 from (H.wf.dot _ hr (show yKind _ = 3 by omega)).2.2.2.2]

theorem probe {f} (z : yIsProbe r f a b = 0) : mono (arg ρ p) k i (yFirst r) = arg ρ p r k i ∧ arg ρ p r k i =
    Coll.pad iN (iDim a k) (iDim b k) fun a b => if f = 1 then yEntry f b a ρ p else yEntry f a b ρ p := by
  obtain ⟨hr, c, l, e, rfl, t, rfl, rfl, o⟩ := flag.1 z
  --> hr : r < 4 * ySize;  c : yCount r = 1;  l : xSize ≤ r / 4;  e : yKind (r / 4) = 0
  --> t : r % 2 = if yB (r / 4) = 1 then 1 else 0;  o : ∀ k < iBins, iLen (r / 4) k = 1
  --> z : yIsProbe r (yB (r / 4)) (yLeft r) (yRight r) = 0
  --> ⊢ … ∧ arg ρ p r k i = Coll.pad iN (iDim (yLeft r) k) (iDim (yRight r) k) fun a b => if yB (r / 4) = 1 then ↑(yEntry (yB (r / 4)) b a ρ p) else ↑(yEntry (yB (r / 4)) a b ρ p)
  have hn := Nat.div_lt_of_lt_mul hr
  --> hn : r / 4 < ySize
  simpa [expansion, c, t] using And.intro ((H.expand hr (by omega)).2 (H.wf.letter _ hn e)).symm (H.letter hn l e o)

theorem scaled (z : yScaled m o r a = 0) : (mono (arg ρ p) k i (yMate 5 m)).trace = weight ρ p (o, 0, 0) * mono (arg ρ p) k i m 0 0 := by
  obtain ⟨hr, ha, t, x, y, e, s, u, d, j⟩ := flag.1 z
  --> hr : r / 4 < ySize;  ha : a / 4 < ySize;  t : yAtom r = 0;  x : yKind (r / 4) = 3
  --> y : yKind (a / 4) = 2;  e : yHalf r 1 = a;  s : yIsProbe (yHalf r 0) (o + 2) xSpaces xSpaces = 0
  --> u : ∀ f < 2, yIsProbe (yHalf a f) f xSpaces xSpaces = 0;  d : ∀ k < iBins, iDim xSpaces k = 1
  --> j : yJoin (yMate 5 m) (yFirst r) m = 0
  have one (f) : Coll.pad iN 1 1 f = .single 0 0 (f 0 0) := by
    ext a b; /-> z : yScaled m o r a✝ = 0;  ha : a✝ / 4 < ySize;  y : yKind (a✝ / 4) = 2;  e : yHalf r 1 = a✝;  u : ∀ f < 2, yIsProbe (yHalf a✝ f) f xSpaces xSpaces = 0;  a b : Fin iN  ⊢ Coll.pad iN 1 1 f a b = Matrix.single 0 0 (f 0 0) a b -/ by_cases a = 0 <;> by_cases b = 0 <;> simp [Coll.pad, Matrix.single, eq_comm (a := (0 : Fin iN)), *]
  have := H.atom (G := arg ρ p) t
  --> this : expansion (arg ρ p) k i r = arg ρ p r k i
  rw [expansion, (flag.1 t).1, sum_range_one, add_zero] at this
  --> this : mono (arg ρ p) k i (yFirst r) = arg ρ p r k i
  rw [join j, this, H.mul hr (by rw [x]), e, H.mul ha (by rw [y])]
  simp [x, y, H.probe s, H.probe (u 0 two_pos), H.probe (u 1 one_lt_two), d k H.bin, one, Matrix.trace_single_mul, weight, yEntry]

variable (S : Supported p)
include S

theorem scalar (hr : r / 4 < ySize) (c : yCount r ≠ 0) (z : yLeft r = 0) :
    arg ρ p r k i 0 0 = ∑ j ∈ range (yCount r), (mono (arg ρ p) k i (yFirst r + j)).trace := by
  rw [← Matrix.trace_sum, ← expansion, ← (H.expand (by omega) c).1]
  --> ⊢ arg ρ p r k i 0 0 = Matrix.trace (arg ρ p r k i)
  refine (Fintype.sum_eq_single 0 fun a n => S ρ r hr k H.bin i a a ?_).symm
  --> a : Fin iN;  n : a ≠ 0  ⊢ iDim (yLeft r) k ≤ ↑a
  rw [z, ((facts% H.h yG).2.1 k H.bin).2.1]
  --> ⊢ 1 ≤ ↑a
  exact Fin.pos_iff_ne_zero.2 n

theorem wrapped (ho : o < yOuts) (e : yWrapped m o (yLeft (yAt m 0)) = 0) :
    Tri p (fun ρ => (mono (arg ρ p) k i (yMate 5 m)).trace) fun u => if o = u then (mono old k i m).trace else 0 := by
  obtain ⟨l, x, c⟩ := flag.1 e
  --> l : 0 < yLen m;  x : ∀ q < yLen m, yAt m q / 4 < xSize
  have e (ρ) : mono (arg ρ p) k i m = mono old k i m := by
    rw [mono, mono, List.map_congr_left fun q m => by rw [arg_old H.h (x q (List.mem_range.1 m))]]
  have z (a : Fin iN) (c : iDim (yLeft (yAt m 0)) k ≤ a) : mono old k i m a a = 0 := by
    obtain ⟨n, t⟩ := Nat.exists_eq_add_one.2 l
    --> n : ℕ;  t : yLen m = n + 1
    rw [← e 0]
    --> ⊢ mono (arg 0 p) k i m a a = 0
    simp [mono, t, List.range_succ_eq_map, Matrix.mul_apply, S 0 _ (Nat.lt_add_right _ (x 0 l)) k H.bin i a _ c]
  have g := (facts% H.h yG).1.1
  --> g : 0 < yG
  obtain ⟨s, c⟩ | ⟨s, u, v, w, j1, j2, j3⟩ := c
  --> s : yLeft (yAt m 0) = 0;  c : yScaled m o (yMate 0 m) (yMate 1 m) = 0
  · refine .congr (.mul (.basic H.h ho g g) (mono old k i m 0 0)) (fun _ => by rw [H.scaled c, e, mul_comm]) fun u _ => ?_
    --> u : ℕ;  x✝ : u < yOuts
    --> ⊢ (if o = u then Matrix.trace (mono old k i m) else 0) = mono old k i m 0 0 * if o = u ∧ 0 = 0 then 1 else 0
    rw [s, ((facts% H.h yG).2.1 k H.bin).2.1] at z
    --> z : ∀ (a : Fin iN), 1 ≤ ↑a → mono old k i m a a = 0
    simp [show (mono old k i m).trace = _ from Fintype.sum_eq_single 0 fun a n => z a (Fin.pos_iff_ne_zero.2 n)]
  --> s : yLeft (yAt m 0) < xSpaces
  --> u : yIsProbe (yMate 0 m) 0 (xSpaces + yLeft (yAt m 0)) (yLeft (yAt m 0)) = 0
  --> v : yIsProbe (yMate 1 m) 1 (yLeft (yAt m 0)) (xSpaces + yLeft (yAt m 0)) = 0
  --> w : yIsProbe (yMate 2 m) (o + 2) (xSpaces + yLeft (yAt m 0)) (xSpaces + yLeft (yAt m 0)) = 0
  --> j1 : yJoin (yMate 3 m) m (yFirst (yMate 1 m)) = 0
  --> j2 : yJoin (yMate 4 m) (yFirst (yMate 0 m)) (yMate 3 m) = 0
  --> j3 : yJoin (yMate 5 m) (yFirst (yMate 2 m)) (yMate 4 m) = 0
  simp only [join j3, join j2, join j1, H.probe u, H.probe v, H.probe w, e, zero_ne_one, if_true, if_false, show o + 2 ≠ 1 by omega,
    sandwich _ (((facts% H.h yG).2.1 k H.bin).2.2.2 _ s)]
  --> ⊢ Tri p (fun ρ => ∑ a, ∑ b, (if ↑a < iDim (yLeft (yAt m 0)) k ∧ ↑b < iDim (yLeft (yAt m 0)) k ∧ ↑a / yG = ↑b / yG then mono old k i m a b else 0) * ↑(weight ρ p (o, ↑a % yG, ↑b % yG))) …
  replace g (a) := Nat.mod_lt a g
  --> g : ∀ (a : ℕ), a % yG < yG
  refine .congr (.sum fun a _ => .sum fun b _ => .mul (.basic H.h ho (g (Fin.val a)) (g (Fin.val b))) _) (fun _ => rfl) fun u _ => ?_
  --> u : ℕ;  x✝ : u < yOuts
  --> ⊢ (if o = u then Matrix.trace (mono old k i m) else 0) = ∑ t, ∑ t_1, (if ↑t < iDim (yLeft (yAt m 0)) k ∧ ↑t_1 < iDim (yLeft (yAt m 0)) k ∧ ↑t / yG = ↑t_1 / yG then mono old k i m t t_1 else 0) * if o = u ∧ ↑t % yG = ↑t_1 % yG then 1 else 0
  by_cases c : o = u <;> simp only [c, if_true, if_false, true_and, false_and, mul_zero, sum_const_zero]
  --> c : o = u
  --> ⊢ Matrix.trace (mono old k i m) = ∑ x, ∑ x_1, (if ↑x < iDim (yLeft (yAt m 0)) k ∧ ↑x_1 < iDim (yLeft (yAt m 0)) k ∧ ↑x / yG = ↑x_1 / yG then mono old k i m x x_1 else 0) * if ↑x % yG = ↑x_1 % yG then 1 else 0
  refine sum_congr rfl fun a _ => ?_
  --> a : Fin iN;  x✝ : a ∈ univ
  --> ⊢ Matrix.diag (mono old k i m) a = ∑ x, (if ↑a < iDim (yLeft (yAt m 0)) k ∧ ↑x < iDim (yLeft (yAt m 0)) k ∧ ↑a / yG = ↑x / yG then mono old k i m a x else 0) * if ↑a % yG = ↑x % yG then 1 else 0
  rw [Fintype.sum_eq_single a fun b n => by
    --> b : Fin iN;  n : b ≠ a
    --> ⊢ ((if ↑a < iDim (yLeft (yAt m 0)) k ∧ ↑b < iDim (yLeft (yAt m 0)) k ∧ ↑a / yG = ↑b / yG then mono old k i m a b else 0) * if ↑a % yG = ↑b % yG then 1 else 0) = 0
    split_ifs with x y
    --> x : ↑a < iDim (yLeft (yAt m 0)) k ∧ ↑b < iDim (yLeft (yAt m 0)) k ∧ ↑a / yG = ↑b / yG
    --> y : ↑a % yG = ↑b % yG  ⊢ mono old k i m a b * 1 = 0
    exacts [(n (Fin.ext (Nat.ext_div_mod x.2.2 y)).symm).elim, mul_zero _, zero_mul _, zero_mul _]]
  --> ⊢ Matrix.diag (mono old k i m) a = (if ↑a < iDim (yLeft (yAt m 0)) k ∧ ↑a < iDim (yLeft (yAt m 0)) k ∧ ↑a / yG = ↑a / yG then mono old k i m a a else 0) * if ↑a % yG = ↑a % yG then 1 else 0
  simpa using z a

theorem tri : Tri p (fun ρ => ∑ g ∈ range eChecks, arg ρ p (4 * eChkGate g) k i 0 0) fun o => old (yOut o) k i 0 0 := by
  obtain ⟨x, y, e, l, -⟩ := facts% H.h yWrapped
  --> x : ∀ i < yOuts, yOut i / 4 < xSize ∧ yCount (yOut i) ≠ 0 ∧ yLeft (yOut i) = 0 ∧ ∀ j < yCount (yOut i), yWrapped (yWord i j) i (yLeft (yAt (yWord i j) 0)) = 0
  --> y : ∀ g < eChecks, eChkGate g < ySize ∧ yCount (4 * eChkGate g) ≠ 0 ∧ yLeft (4 * eChkGate g) = 0
  --> e : ∀ m < yMonos + 1, (∑ g ∈ range eChecks, ∑ j ∈ range (yCount (4 * eChkGate g)), if min (yFirst (4 * eChkGate g) + j) yMonos = m then 1 else 0) = ∑ i ∈ range yOuts, ∑ j ∈ range (yCount (yOut i)), if yMate 5 (yWord i j) = m then 1 else 0
  --> l : ∀ i < yOuts, ∀ j < yCount (yOut i), yMate 5 (yWord i j) < yMonos
  refine .congr (.sum fun o m => .sum fun j n => H.wrapped S (mem_range.1 m) ((x o (mem_range.1 m)).2.2.2 j (mem_range.1 n))) (fun ρ => ?_) fun o ho => ?_
  --> ρ : ℕ
  --> ⊢ … = ∑ t ∈ range yOuts, ∑ t_1 ∈ range (yCount (yOut t)), Matrix.trace (mono (arg ρ p) k i (yMate 5 (yWord t t_1)))
  · have b : ∀ g < eChecks, ∀ j < yCount (4 * eChkGate g), yFirst (4 * eChkGate g) + j < yMonos := by
      simpa using (e yMonos (by simp)).trans (sum_eq_zero fun o m => sum_eq_zero fun j n => if_neg (l o (mem_range.1 m) j (mem_range.1 n)).ne)
    have t := @sum_tally fun m => (mono (arg ρ p) k i m).trace
    --> t : ∀ {c : ℕ → ℕ} {φ : ℕ → ℕ → ℕ} {n M : ℕ}, (∀ t < n, ∀ j < c t, φ t j < M) → ∑ t ∈ range n, ∑ j ∈ range (c t), Matrix.trace (mono (arg ρ p) k i (φ t j)) = ∑ m ∈ range M, (∑ t ∈ range n, ∑ j ∈ range (c t), if φ t j = m then 1 else 0) • Matrix.trace (mono (arg ρ p) k i m)
    rw [sum_congr rfl fun g m => have y := y g (mem_range.1 m); H.scalar S (by omega) y.2.1 y.2.2, t b, t l]
    --> ⊢ ∑ m ∈ range yMonos, (∑ t ∈ range eChecks, ∑ j ∈ range (yCount (4 * eChkGate t)), if yFirst (4 * eChkGate t) + j = m then 1 else 0) • Matrix.trace (mono (arg ρ p) k i m) = ∑ m ∈ range yMonos, (∑ t ∈ range yOuts, ∑ j ∈ range (yCount (yOut t)), if yMate 5 (yWord t j) = m then 1 else 0) • Matrix.trace (mono (arg ρ p) k i m)
    refine sum_congr rfl fun m n => ?_
    --> m : ℕ;  n : m ∈ range yMonos
    --> ⊢ (∑ t ∈ range eChecks, ∑ j ∈ range (yCount (4 * eChkGate t)), if yFirst (4 * eChkGate t) + j = m then 1 else 0) • Matrix.trace (mono (arg ρ p) k i m) = (∑ t ∈ range yOuts, ∑ j ∈ range (yCount (yOut t)), if yMate 5 (yWord t j) = m then 1 else 0) • Matrix.trace (mono (arg ρ p) k i m)
    rw [← e m (Nat.lt_succ_of_lt (mem_range.1 n))]
    --> ⊢ … = (∑ g ∈ range eChecks, ∑ j ∈ range (yCount (4 * eChkGate g)), if min (yFirst (4 * eChkGate g) + j) yMonos = m then 1 else 0) • Matrix.trace (mono (arg ρ p) k i m)
    congr! 5 with g m j n
    --> n✝ : m✝ ∈ range yMonos;  g : ℕ;  m : g ∈ range eChecks;  j : ℕ
    --> n : j ∈ range (yCount (4 * eChkGate g))
    --> ⊢ yFirst (4 * eChkGate g) + j = min (yFirst (4 * eChkGate g) + j) yMonos
    exact (min_eq_left (b g (mem_range.1 m) j (mem_range.1 n)).le).symm
  --> o : ℕ;  ho : o < yOuts
  --> ⊢ old (yOut o) k i 0 0 = ∑ t ∈ range yOuts, ∑ t_1 ∈ range (yCount (yOut t)), if t = o then Matrix.trace (mono old k i (yWord t t_1)) else 0
  · obtain ⟨a, b, c, d⟩ := x o ho
    --> a : yOut o / 4 < xSize;  b : yCount (yOut o) ≠ 0;  c : yLeft (yOut o) = 0
    --> d : ∀ j < yCount (yOut o), yWrapped (yWord o j) o (yLeft (yAt (yWord o j) 0)) = 0
    simp only [sum_ite_irrel, sum_const_zero, sum_ite_eq', mem_range, ho, if_true]
    --> ⊢ old (yOut o) k i 0 0 = ∑ x ∈ range (yCount (yOut o)), Matrix.trace (mono old k i (yWord o x))
    rw [← arg_old (ρ := 0) H.h a, H.scalar S (Nat.lt_add_right _ a) b c]
    --> ⊢ ∑ j ∈ range (yCount (yOut o)), Matrix.trace (mono (arg 0 p) k i (yFirst (yOut o) + j)) = …
    refine sum_congr rfl fun j n => ?_
    --> j : ℕ;  n : j ∈ range (yCount (yOut o))
    --> ⊢ Matrix.trace (mono (arg 0 p) k i (yFirst (yOut o) + j)) = Matrix.trace (mono old k i (yWord o j))
    rw [mono, List.map_congr_left fun q m => by rw [← yWord, arg_old H.h ((flag.1 (d j (mem_range.1 n))).2.1 q (List.mem_range.1 m))]]
    --> ⊢ Matrix.trace ((∏ c ∈ range (2 * xCoefs), factor (c + 2) k i ^ yExp (yFirst (yOut o) + j) c) • (List.map (fun q => old (yAt (yWord o j) q) k i) (List.range (yLen (yFirst (yOut o) + j)))).prod) = …
    rfl

end Node

def total (F : Coll.Tab iN) := ∑ k ∈ range iBins, I.quad (iW (iGrid k)) F k 0 0

theorem tri (h : Facts) (w : Y.Wf) (S : Supported p) :
    Tri p (fun ρ => ∑ g ∈ range eChecks, total (arg ρ p (4 * eChkGate g))) fun o => total (old (yOut o)) := by
  refine .congr (.sum fun k m => .mul (.sum fun i n => (Node.tri ⟨h, w, mem_range.1 m, mem_range.1 n⟩ S).mul (iW (iGrid k) i)) (iHalf k)) ?_ ?_ <;>
    simp [total, Coll.Input.quad, Matrix.sum_apply, sum_comm (s := range eChecks), mul_sum]

end
end Probe
end

section -- Probe.Count
/-! How often a wrong polynomial passes a test at a random point, modulo a random prime. -/

namespace Probe
open Finset Polynomial MeasureTheory Chance

theorem roots {p n j R m : ℕ} [Fact p.Prime] {c : ℕ → ZMod p} (hj : j < n) (z : c j ≠ 0) (l : R ≤ p * m) :
    #{r ∈ range R | ∑ k ∈ range n, ((r : ℕ) : ZMod p) ^ k * c k = 0} ≤ n * m := by
  let P := ∑ k ∈ range n, monomial k (c k)
  have : P ≠ 0 := fun e => z (by simpa [P, coeff_monomial, hj] using congr(coeff $e j))
  refine (card_le_card_of_injOn (t := P.roots.toFinset ×ˢ range m) (fun r : ℕ => (r, r / p)) (fun r h => ?_) fun a _ b _ e => ?_).trans ?_
  --> r : ℕ;  h : r ∈ ↑({r ∈ range R | ∑ k ∈ range n, ↑r ^ k * c k = 0})
  --> ⊢ (fun r => (↑r, r / p)) r ∈ ↑(P.roots.toFinset ×ˢ range m)
  · simp only [coe_filter, mem_range] at h
    --> h : r ∈ {x | x < R ∧ ∑ k ∈ range n, ↑x ^ k * c k = 0}
    refine mem_product.2 ⟨Multiset.mem_toFinset.2 ((mem_roots this).2 ?_), mem_range.2 (Nat.div_lt_of_lt_mul (h.1.trans_le l))⟩
    --> ⊢ P.IsRoot ((fun r => (↑r, r / p)) r).1
    simpa [P, eval_finsetSum, mul_comm] using h.2
  --> a : ℕ;  x✝¹ : a ∈ ↑({r ∈ range R | ∑ k ∈ range n, ↑r ^ k * c k = 0});  b : ℕ
  --> x✝ : b ∈ ↑({r ∈ range R | ∑ k ∈ range n, ↑r ^ k * c k = 0})
  --> e : (fun r => (↑r, r / p)) a = (fun r => (↑r, r / p)) b  ⊢ a = b
  · exact Nat.ext_div_mod congr($(e).2) ((ZMod.natCast_eq_natCast_iff' ..).1 congr($(e).1))
  --> ⊢ #(P.roots.toFinset ×ˢ range m) ≤ n * m
  · grw [card_product, card_range, Multiset.toFinset_card_le, card_roots',
      natDegree_sum_le_of_forall_le _ _ fun k h => (natDegree_monomial_le _).trans (mem_range.1 h).le]

theorem sum_grid (f : ℕ → ℕ → ℕ) (n R) : ∑ x ∈ range (n * R), f (x / R) (x % R) = ∑ a ∈ range n, ∑ b ∈ range R, f a b := by
  simp only [sum_range, ← Fintype.sum_prod_type', ← finProdFinEquiv.symm.sum_comp]; /-> ⊢ ∑ i, f (↑i / R) (↑i % R) = ∑ i, f ↑(finProdFinEquiv.symm i).1 ↑(finProdFinEquiv.symm i).2 -/ rfl

theorem roots₂ {p n j O o R m : ℕ} [Fact p.Prime] {c : ℕ → ℕ → ZMod p} (ho : o < O) (hj : j < n) (z : c o j ≠ 0) (l : R ≤ p * m) :
    #{ρ ∈ range (R * R) | ∑ i ∈ range O, (ρ / R : ℕ) ^ i * ∑ k ∈ range n, (ρ % R : ℕ) ^ k * c i k = 0} ≤ R * ((O + n) * m) := by
  rw [card_filter, sum_grid fun s r => if ∑ i ∈ range O, s ^ i * ∑ k ∈ range n, r ^ k * c i k = 0 then 1 else 0, sum_comm]
  --> ⊢ (∑ y ∈ range R, ∑ x ∈ range R, if ∑ i ∈ range O, ↑x ^ i * ∑ k ∈ range n, ↑y ^ k * c i k = 0 then 1 else 0) ≤ R * ((O + n) * m)
  trans ∑ r ∈ range R, (O * m + R * if ∑ k ∈ range n, r ^ k * c o k = 0 then 1 else 0)
  --> ⊢ … ≤ ∑ r ∈ range R, (O * m + R * if ∑ k ∈ range n, ↑r ^ k * c o k = 0 then 1 else 0)
  · gcongr with r
    --> r : ℕ;  a✝ : r ∈ range R
    --> ⊢ (∑ x ∈ range R, if ∑ i ∈ range O, ↑x ^ i * ∑ k ∈ range n, ↑r ^ k * c i k = 0 then 1 else 0) ≤ O * m + …
    rw [← card_filter]
    --> ⊢ #({i ∈ range R | ∑ i_1 ∈ range O, ↑i ^ i_1 * ∑ k ∈ range n, ↑r ^ k * c i_1 k = 0}) ≤ …
    split_ifs with e
    --> e : ∑ k ∈ range n, ↑r ^ k * c o k = 0
    --> ⊢ #({i ∈ range R | ∑ i_1 ∈ range O, ↑i ^ i_1 * ∑ k ∈ range n, ↑r ^ k * c i_1 k = 0}) ≤ O * m + R * 1
    exacts [(card_filter_le ..).trans (by simp), roots ho e l]
  --> ⊢ ∑ r ∈ range R, (O * m + R * if ∑ k ∈ range n, ↑r ^ k * c o k = 0 then 1 else 0) ≤ R * ((O + n) * m)
  · grw [sum_add_distrib, sum_const, ← mul_sum, ← card_filter, roots hj z l]
    --> ⊢ #(range R) • (O * m) + R * (n * m) ≤ R * ((O + n) * m)
    simp [mul_add, add_mul]

theorem divisors {T : Finset ℕ} {P x l : ℕ → ℕ} {z} (pos : 0 < z)
    (h : ∀ k ∈ T, (P k).Prime ∧ P k ∣ z ∧ x (P k) ≤ k ∧ k < x (P k) + l (P k) ∧ 2 ^ l (P k) ≤ P k) : 2 ^ #T ≤ z := by
  have s : T ⊆ (T.image P).biUnion fun p => Ico (x p) (x p + l p) := fun k m =>
    mem_biUnion.2 ⟨_, mem_image_of_mem P m, by simp [h k m]⟩
  grw [card_le_card s, card_biUnion_le, ← prod_pow_eq_pow_sum, ← Nat.le_of_dvd pos (prod_primes_dvd (s := T.image P) z
    (forall_mem_image.2 fun k m => (h k m).1.prime) (forall_mem_image.2 fun k m => (h k m).2.1))]
  --> ⊢ ∏ i ∈ image P T, 2 ^ #(Ico (x i) (x i + l i)) ≤ ∏ p ∈ image P T, p
  · exact prod_le_prod' (forall_mem_image.2 fun k m => by simp [h k m])
  --> ⊢ 1 ≤ 2
  all_goals decide

theorem twice {K M B : ℕ} {Q : ℕ → ℕ → Prop} [DecidableRel Q] {P : Draw → Prop} (hK : 0 < K) (hM : 0 < M)
    (c : ∑ k ∈ range K, #{ρ ∈ range M | Q k ρ} ≤ B) (h : ∀ d, P d → ∀ t < 2, Q (randint d t K) (randint d (t + 2) M)) :
    law.real {d | P d} ≤ (B / (K * M)) ^ 2 := by
  grw [← c]
  --> ⊢ law.real {d | P d} ≤ (↑(∑ k ∈ range K, #({ρ ∈ range M | Q k ρ})) / (↑K * ↑M)) ^ 2
  let S := {x ∈ range K ×ˢ range M | Q x.1 x.2}
  let E (x : (ℕ × ℕ) × ℕ × ℕ) (t) := {d | randint d t (if t < 2 then K else M) = [x.1.1, x.2.1, x.1.2, x.2.2].getD t 0}
  trans law.real (⋃ x ∈ S ×ˢ S, ⋂ t ∈ range 4, E x t)
  --> ⊢ law.real {d | P d} ≤ law.real (⋃ x ∈ S ×ˢ S, ⋂ t ∈ range 4, E x t)
  · refine measureReal_mono (fun d m => Set.mem_biUnion (x := ((randint d 0 K, randint d 2 M), randint d 1 K, randint d 3 M)) ?_ ?_) (measure_ne_top _ _)
    --> d : Draw;  m : d ∈ {d | P d}
    --> ⊢ ((randint d 0 K, randint d 2 M), randint d 1 K, randint d 3 M) ∈ ↑(S ×ˢ S)
    · exact mem_product.2 (by simp [S, randint_lt, h d m, hK, hM])
    --> d : Draw;  m : d ∈ {d | P d}
    --> ⊢ d ∈ ⋂ t ∈ range 4, E ((randint d 0 K, randint d 2 M), randint d 1 K, randint d 3 M) t
    · simp [E, range_add_one]
  --> ⊢ law.real (⋃ x ∈ S ×ˢ S, ⋂ t ∈ range 4, E x t) ≤ (↑(∑ k ∈ range K, #({ρ ∈ range M | Q k ρ})) / (↑K * ↑M)) ^ 2
  grw [measureReal_biUnion_finset_le, sum_eq_card_nsmul (b := 1 / (K * M : ℝ) ^ 2) fun x m => ?_]
  --> ⊢ #(S ×ˢ S) • (1 / (↑K * ↑M) ^ 2) ≤ (↑(∑ k ∈ range K, #({ρ ∈ range M | Q k ρ})) / (↑K * ↑M)) ^ 2
  · simp only [S, card_product, card_filter, sum_product, nsmul_eq_mul, Nat.cast_mul]
    --> ⊢ ↑(∑ x ∈ range K, ∑ x_1 ∈ range M, if Q x x_1 then 1 else 0) * ↑(∑ x ∈ range K, ∑ x_1 ∈ range M, if Q x x_1 then 1 else 0) * (1 / (↑K * ↑M) ^ 2) ≤ (↑(∑ x ∈ range K, ∑ i ∈ range M, if Q x i then 1 else 0) / (↑K * ↑M)) ^ 2
    exact le_of_eq (by ring)
  --> x : (ℕ × ℕ) × ℕ × ℕ;  m : x ∈ S ×ˢ S  ⊢ law.real (⋂ t ∈ range 4, E x t) = 1 / (↑K * ↑M) ^ 2
  rw [Measure.real, indep_uniform.meas_biInter (s := E x) fun t _ =>
    ⟨_, (measurable_const_mul _).nat_floor (MeasurableSet.of_discrete (s := {k | k % _ = _})), rfl⟩, ENNReal.toReal_prod]
  --> ⊢ ∏ i ∈ range 4, (law (E x i)).toReal = 1 / (↑K * ↑M) ^ 2
  simp only [S, mem_product, mem_filter, mem_range] at m
  --> m : ((x.1.1 < K ∧ x.1.2 < M) ∧ Q x.1.1 x.1.2) ∧ (x.2.1 < K ∧ x.2.2 < M) ∧ Q x.2.1 x.2.2
  simp [prod_range_succ, E, ← measureReal_def, law_randint, m]
  --> ⊢ (↑K)⁻¹ * (↑K)⁻¹ * (↑M)⁻¹ * (↑M)⁻¹ = ((↑K * ↑M) ^ 2)⁻¹
  ring

end Probe
end

section -- Probe.Test
/-! If the test of h1/probe/trial.txt passes often, the advice gives the exact outputs. -/

namespace Probe
open Numerics Finset MeasureTheory Chance
noncomputable section
set_option maxHeartbeats 400000

def D := ∏ w ∈ range eBases, eBase w ^ yTop w

theorem passes {d} (h : Passes d) : ∀ t < 2, (if t = 0 then cAll else ∑ k ∈ range iBins, mBin k) = 0 ∧
    let k := randint d t ePrimes
    yTrial k (ePrime k) (yRho d t) (∑ q ∈ range eJobs, eRun (ePrime k) (yRho d t) q) = 0 := by
  unfold Passes yBoth yRun at h
  generalize eRun = R, cAll = A, mBin = B, yTrial = T at *
  --> R : ℕ → ℕ → ℕ → ℕ;  A : ℕ;  B : ℕ → ℕ;  T : ℕ → ℕ → ℕ → ℕ → ℕ
  --> ⊢ ∀ t < 2, (if t = 0 then A else ∑ k ∈ range iBins, B k) = 0 ∧ let k := randint d t ePrimes; T k (ePrime k) (yRho d t) (∑ q ∈ range eJobs, R (ePrime k) (yRho d t) q) = 0
  have e (c x : ℕ) : (if c % 2 = 0 then x else 0) + (if c % 2 = 1 then x else 0) = x := by clear h; split_ifs <;> omega
  have (f : ℕ → ℕ) : ∑ q ∈ range eJobs, f q = _ := sum_range f
  --> this : ∀ (f : ℕ → ℕ), ∑ q ∈ range eJobs, f q = ∑ i, f ↑i
  simp only [yMine, flag, this, Fin.is_le', le_rfl, true_and, e, Fin.is_lt] at h ⊢
  --> h : ∑ x ∈ range 2, ((if eJobs < eJobs then R (ePrime (randint d x ePrimes)) (yRho d x) eJobs else if x = 0 then A else ∑ k ∈ range iBins, B k) + T (randint d x ePrimes) (ePrime (randint d x ePrimes)) (yRho d x) (∑ x_1, if True then R (ePrime (randint d x ePrimes)) (yRho d x) ↑x_1 else if x = 0 then A else ∑ k ∈ range iBins, B k)) = 0 ∧ True
  --> ⊢ ∀ t < 2, … ∧ T (randint d t ePrimes) (ePrime (randint d t ePrimes)) (yRho d t) (∑ i, R (ePrime (randint d t ePrimes)) (yRho d t) ↑i) = 0
  simpa using h

theorem steps (h : Facts) (k) (hk : k < iBins + 1) : (if k = 0 then cAll else mBin (k - 1)) = 0 := by
  obtain ⟨d, m⟩ := nonempty_of_measureReal_ne_zero ((facts% h Passes).1.trans' (by positivity)).ne'
  --> d : Draw;  m : d ∈ {d | Passes d}
  split
  --> h✝ : k = 0  ⊢ cAll = 0
  exacts [(if_pos rfl).symm.trans (passes m 0 two_pos).1,
    sum_eq_zero_iff.1 ((if_neg one_ne_zero).symm.trans (passes m 1 one_lt_two).1) _ (mem_range.2 (by omega))]

variable {p m o i : ℕ}

theorem pow_cast (a e) : (yPow a e p : ZMod p) = a ^ e := by
  fun_induction yPow a e p
  --> ⊢ ↑1 = ↑a✝ ^ 0
  · simp
  --> h✝ : ¬e✝ = 0;  ih1✝ : ↑(yPow (a✝ * a✝ % p) (e✝ / 2) p) = ↑(a✝ * a✝ % p) ^ (e✝ / 2)
  --> ⊢ ↑((yPow (a✝ * a✝ % p) (e✝ / 2) p * if e✝ % 2 = 0 then 1 else a✝) % p) = ↑a✝ ^ e✝
  · rename_i a e _ ih
    --> h✝ : ¬e = 0;  ih : ↑(yPow (a * a % p) (e / 2) p) = ↑(a * a % p) ^ (e / 2)
    --> ⊢ ↑((yPow (a * a % p) (e / 2) p * if e % 2 = 0 then 1 else a) % p) = ↑a ^ e
    conv_rhs => rw [← e.div_add_mod 2, pow_add, pow_mul, sq]
    --> ⊢ ↑((yPow (a * a % p) (e / 2) p * if e % 2 = 0 then 1 else a) % p) = (↑a * ↑a) ^ (e / 2) * ↑a ^ (e % 2)
    obtain h | h := e.mod_two_eq_zero_or_one <;> simp [ih, h]

theorem den_cast : (yDen eBases p : ZMod p) = D := by
  unfold D; /-> ⊢ ↑(yDen eBases p) = ↑(∏ w ∈ range eBases, eBase w ^ yTop w) -/ induction eBases <;> rw [yDen] <;> simp [*, prod_range_succ, pow_cast]

theorem sizes : 0 < yR ∧ 0 < yBlock := by decide

attribute [local irreducible] yR yBlock yBad yRepeat eRun ePrime eIndex

variable [NeZero iN]

structure Machine (p : ℕ) : Prop where
  prime : p.Prime
  supp : Supported p
  one : (eOne p : ZMod p) ≠ 0
  num (a) : ∃ z : ℤ, dNum a 0 = z ∧ (eNum a 0 p : ZMod p) = z
  run (ρ) : ∃ z : ℤ, D / 2 * ∑ g ∈ range eChecks, total (arg ρ p (4 * eChkGate g)) = z ∧
    (∑ q ∈ range eJobs, (eRun p ρ q : ZMod p)) * D = eOne p * z

variable (h : Facts) (w : Y.Wf)
include h w

theorem Machine.few (M : Machine p) (ho : o < yOuts) (l : yR ≤ p * m) :
    ∃ z : ℤ, D / 2 * total (old (yOut o)) - dNum (yLong o (yG - 1)) 0 = z ∧ (¬↑p ∣ z →
      #{ρ ∈ range (yR * yR) | (∑ q ∈ range eJobs, eRun p ρ q) % p * yDen eBases p % p = eOne p * yTarget ρ p % p} ≤ yR * ((yOuts + yWidth) * m)) := by
  have := Fact.mk M.prime
  --> this : Fact (Nat.Prime p)
  choose n hn kn using M.num
  --> n : ℕ → ℤ;  hn : ∀ (a : ℕ), dNum a 0 = ↑(n a);  kn : ∀ (a : ℕ), ↑(eNum a 0 p) = ↑(n a)
  choose f hf kf using M.run
  --> f : ℕ → ℤ;  hf : ∀ (ρ : ℕ), ↑D / 2 * ∑ g ∈ range eChecks, total (arg ρ p (4 * eChkGate g)) = ↑(f ρ)
  --> kf : ∀ (ρ : ℕ), (∑ q ∈ range eJobs, ↑(eRun p ρ q)) * ↑D = ↑(eOne p) * ↑(f ρ)
  obtain ⟨u, v⟩ := (tri h w M.supp).mul (D / 2)
  --> u : ∀ (ρ : ℕ), ↑D / 2 * ∑ g ∈ range eChecks, total (arg ρ p (4 * eChkGate g)) = ∑ q ∈ box, ↑(weight ρ p q) * (↑D / 2 * ∑ g ∈ range eChecks, total (arg (unit q) p (4 * eChkGate g)))
  --> v : ∀ o < yOuts, ↑D / 2 * total (old (yOut o)) = ∑ a ∈ range yG, ↑D / 2 * ∑ g ∈ range eChecks, total (arg (unit (o, a, a)) p (4 * eChkGate g))
  simp only [hf] at u v
  --> u : ∀ (ρ : ℕ), ↑(f ρ) = ∑ x ∈ box, ↑(weight ρ p x) * ↑(f (unit x))
  --> v : ∀ o < yOuts, ↑D / 2 * total (old (yOut o)) = ∑ x ∈ range yG, ↑(f (unit (o, x, x)))
  replace u (ρ) : f ρ = ∑ q ∈ box, weight ρ p q * f (unit q) := mod_cast u ρ
  have g := (facts% h yG).1.1
  --> g : 0 < yG
  let c (i j) := (∑ a ∈ range yG, ∑ b ∈ range yG, if yG - 1 - a + b = j then f (unit (i, a, b)) else 0) - n (yLong i j)
  refine ⟨c o (yG - 1), ?_, fun z => le_trans (card_le_card (monotone_filter_right _ fun ρ l e => ?_))
    (roots₂ (c := (c · ·)) ho (by unfold yWidth; omega) (mt (ZMod.intCast_zmod_eq_zero_iff_dvd ..).1 z) l)⟩
  --> ⊢ ↑D / 2 * total (old (yOut o)) - dNum (yLong o (yG - 1)) 0 = ↑(c o (yG - 1))
  · push_cast [c, v o ho, hn]
    --> ⊢ ∑ x ∈ range yG, ↑(f (unit (o, x, x))) - ↑(n (yLong o (yG - 1))) = (∑ x ∈ range yG, ∑ x_1 ∈ range yG, if yG - 1 - x + x_1 = yG - 1 then ↑(f (unit (o, x, x_1))) else 0) - ↑(n (yLong o (yG - 1)))
    congr! 2 with a m
    --> l : yR ≤ p * m✝;  a : ℕ;  m : a ∈ range yG
    --> ⊢ ↑(f (unit (o, a, a))) = ∑ x ∈ range yG, if yG - 1 - a + x = yG - 1 then ↑(f (unit (o, a, x))) else 0
    rw [sum_eq_single_of_mem a m fun b _ _ => if_neg ?_, if_pos] <;> rw [mem_range] at m <;> omega
  --> z : ¬↑p ∣ c o (yG - 1);  ρ : ℕ;  l : ρ ∈ range (yR * yR)
  --> e : (∑ q ∈ range eJobs, eRun p ρ q) % p * yDen eBases p % p = eOne p * yTarget ρ p % p
  --> ⊢ ∑ i ∈ range yOuts, ↑(ρ / yR) ^ i * ∑ k ∈ range yWidth, ↑(ρ % yR) ^ k * ↑(c i k) = 0
  rw [← ZMod.natCast_eq_natCast_iff'] at e
  --> e : ↑((∑ q ∈ range eJobs, eRun p ρ q) % p * yDen eBases p) = ↑(eOne p * yTarget ρ p)
  push_cast [ZMod.natCast_mod, den_cast, kf, mul_right_inj' M.one, yTarget, kn, u ρ, weight, yVector, mem_range.1 l, pow_cast, box, sum_product] at e
  --> e : ∑ x ∈ range yOuts, ∑ x_1 ∈ range yG, ∑ x_2 ∈ range yG, ↑(ρ / yR) ^ x * (↑(ρ % yR) ^ (yG - 1 - x_1) * ↑(ρ % yR) ^ x_2) * ↑(f (unit (x, x_1, x_2))) = ∑ x ∈ range yOuts, ∑ x_1 ∈ range yWidth, ↑(ρ / yR) ^ x * (↑(ρ % yR) ^ x_1 * ↑(n (yLong x x_1)))
  push_cast [c, mul_sub, sum_sub_distrib, mul_sum, sub_eq_zero, ← e]
  --> ⊢ ∑ x ∈ range yOuts, ∑ x_1 ∈ range yWidth, ∑ x_2 ∈ range yG, ∑ i ∈ range yG, ↑(ρ / yR) ^ x * (↑(ρ % yR) ^ x_1 * if yG - 1 - x_2 + i = x_1 then ↑(f (unit (x, x_2, i))) else 0) = ∑ x ∈ range yOuts, ∑ x_1 ∈ range yG, ∑ x_2 ∈ range yG, ↑(ρ / yR) ^ x * (↑(ρ % yR) ^ (yG - 1 - x_1) * ↑(ρ % yR) ^ x_2) * ↑(f (unit (x, x_1, x_2)))
  refine sum_congr rfl fun i _ => sum_comm.trans (sum_congr rfl fun a x => sum_comm.trans (sum_congr rfl fun b y => ?_))
  --> i : ℕ;  x✝ : i ∈ range yOuts;  a : ℕ;  x : a ∈ range yG;  b : ℕ;  y : b ∈ range yG
  --> ⊢ ∑ x ∈ range yWidth, ↑(ρ / yR) ^ i * (↑(ρ % yR) ^ x * if yG - 1 - a + b = x then ↑(f (unit (i, a, b))) else 0) = ↑(ρ / yR) ^ i * (↑(ρ % yR) ^ (yG - 1 - a) * ↑(ρ % yR) ^ b) * ↑(f (unit (i, a, b)))
  rw [mem_range] at x y
  --> x : a < yG;  y : b < yG
  simp [show yG - 1 - a + b < yWidth by unfold yWidth; omega, pow_add, mul_assoc]

theorem total_le {r} (b : ∀ k < iBins, ∀ i < iNodes (iGrid k), |I.val X iN (r / 4) k i 0 0| ≤ 2 ^ 200) : |total (old r)| ≤ 100 * 2 ^ 200 := by
  grw [← (facts% h yWhich).2.2.1, total, abs_sum_le_sum_abs, sum_mul]
  --> ⊢ ∑ i ∈ range iBins, |I.quad (iW (iGrid i)) (old r) i 0 0| ≤ ∑ i ∈ range iBins, (|iHalf i| * ∑ j ∈ range (iNodes (iGrid i)), |iW (iGrid i) j|) * 2 ^ 200
  gcongr with k m
  --> k : ℕ;  m : k ∈ range iBins
  --> ⊢ |I.quad (iW (iGrid k)) (old r) k 0 0| ≤ (|iHalf k| * ∑ j ∈ range (iNodes (iGrid k)), |iW (iGrid k) j|) * 2 ^ 200
  simp only [Coll.Input.quad, Matrix.smul_apply, Matrix.sum_apply, smul_eq_mul]
  --> ⊢ |iHalf k * ∑ x ∈ range (iNodes (iGrid k)), iW (iGrid k) x * old r k x 0 0| ≤ …
  grw [abs_mul, abs_sum_le_sum_abs, mul_assoc, sum_mul]
  --> ⊢ |iHalf k| * ∑ i ∈ range (iNodes (iGrid k)), |iW (iGrid k) i * old r k i 0 0| ≤ |iHalf k| * ∑ i ∈ range (iNodes (iGrid k)), |iW (iGrid k) i| * 2 ^ 200
  simp only [abs_mul]
  --> ⊢ |iHalf k| * ∑ x ∈ range (iNodes (iGrid k)), |iW (iGrid k) x| * |old r k x 0 0| ≤ …
  gcongr 3 with i n
  --> i : ℕ;  n : i ∈ range (iNodes (iGrid k))  ⊢ |old r k i 0 0| ≤ 2 ^ 200
  rw [mem_range] at m n
  --> m : k < iBins;  n : i < iNodes (iGrid k)
  have l {n k} (l : k < n) : mirror r n k < n := by unfold mirror; split <;> omega
  refine le_of_eq_of_le ?_ (b _ (l m) _ ((l n).trans_eq (by rw [Node.grid ⟨h, w, m, n⟩])))
  --> ⊢ |old r k i 0 0| = |I.val X iN (r / 4) (mirror r iBins k) (mirror r (iNodes (iGrid k)) i) 0 0|
  simp only [old, Coll.Input.ref, mirror]; /-> ⊢ |(if r % 2 = 0 then if r / 2 % 2 = 0 then I.val X iN (r / 4) k i else I.val X iN (r / 4) (iBins - 1 - k) (iNodes (iGrid k) - 1 - i) else Matrix.transpose (if r / 2 % 2 = 0 then I.val X iN (r / 4) k i else I.val X iN (r / 4) (iBins - 1 - k) (iNodes (iGrid k) - 1 - i))) 0 0| = |I.val X iN (r / 4) (if r / 2 % 2 = 0 then k else iBins - 1 - k) (if r / 2 % 2 = 0 then i else iNodes (iGrid k) - 1 - i) 0 0| -/ split_ifs <;> rfl

theorem output (M : ∀ p, yUsable p = 0 → Machine p) (hi : i < 18) (b : |total (old (xOut i))| ≤ 100 * 2 ^ 200) : total (old (xOut i)) = iOut i := by
  obtain ⟨a, B, -, ⟨K, small⟩, -⟩ := facts% h yWhich
  --> a : ∀ i < 18, yWhich i < yOuts ∧ yOut (yWhich i) = xOut i ∧ |iOut i| ≤ 2 ^ 200
  --> B : ∀ w < eBases, 0 < eBase w ∧ eBase w ≤ 2 ^ eBaseBits w ∧ ∀ g < eChecks, eExp w (eTotalOf g) ≤ yTop w
  --> K : 0 < ePrimes
  --> small : 1000000000 * ((↑yBad * ↑yR + ↑(yOuts + yWidth) * ↑yBlock * ↑(∑ b ∈ range (ePrimes / yBlock + 1), yRepeat b)) / (↑ePrimes * ↑yR)) ^ 2 ≤ 1
  obtain ⟨ho, e, a⟩ := a i hi
  --> ho : yWhich i < yOuts;  e : yOut (yWhich i) = xOut i;  a : |iOut i| ≤ 2 ^ 200
  replace B (w m) := B w (mem_range.1 m)
  --> B : ∀ w ∈ range eBases, 0 < eBase w ∧ eBase w ≤ 2 ^ eBaseBits w ∧ ∀ g < eChecks, eExp w (eTotalOf g) ≤ yTop w
  have pos : 0 < D := prod_pos fun w m => pow_pos (B w m).1 _
  have le : D ≤ 2 ^ ∑ w ∈ range eBases, yTop w * eBaseBits w := by
    simp only [← prod_pow_eq_pow_sum, pow_mul']
    --> ⊢ D ≤ ∏ x ∈ range eBases, (2 ^ eBaseBits x) ^ yTop x
    exact prod_le_prod' fun w m => Nat.pow_le_pow_left (B w m).2.1 _
  by_contra ne
  --> ne : ¬total (old (xOut i)) = iOut i  ⊢ False
  let z := ⌈|D / 2 * (total (old (xOut i)) - iOut i)|⌉₊
  let S (k) := let p := ePrime k; p.Prime ∧ p ∣ z ∧ eIndex p ≤ k ∧ k < eIndex p + eLog p ∧ 2 ^ eLog p ≤ p
  let Q (k ρ) := yTrial k (ePrime k) ρ (∑ q ∈ range eJobs, eRun (ePrime k) ρ q) = 0
  classical
  have s : #{k ∈ range ePrimes | S k} ≤ yBad := by
    refine (Nat.pow_le_pow_iff_right one_lt_two).1 ((divisors (z := z) ?_ fun k m => (mem_filter.1 m).2).trans (Nat.ceil_le.2 ?_))
    --> ⊢ 0 < z
    · simp [z, -abs_mul, pos.ne', sub_eq_zero, ne]
    --> ⊢ |↑D / 2 * (total (old (xOut i)) - iOut i)| ≤ ↑(2 ^ yBad)
    · grw [yBad, pow_add, ← le, abs_mul, abs_sub, a, b, abs_of_pos (by positivity)]
      --> ⊢ ↑D / 2 * (100 * 2 ^ 200 + 2 ^ 200) ≤ ↑(2 ^ 210 * D)
      push_cast; linarith only [D.cast_nonneg (α := ℝ)]
  have c (k) : #{ρ ∈ range (yR * yR) | Q k ρ} ≤ yR * (yR * (if S k then 1 else 0) + (yOuts + yWidth) * yRepeat (k / yBlock)) := by
    split_ifs with n
    --> n : S k  ⊢ #({ρ ∈ range (yR * yR) | Q k ρ}) ≤ yR * (yR * 1 + (yOuts + yWidth) * yRepeat (k / yBlock))
    · grw [card_filter_le]; /-> ⊢ #(range (yR * yR)) ≤ yR * (yR * 1 + (yOuts + yWidth) * yRepeat (k / yBlock)) -/ simp [mul_add]
    --> n : ¬S k
    --> ⊢ #({ρ ∈ range (yR * yR) | Q k ρ}) ≤ yR * (yR * 0 + (yOuts + yWidth) * yRepeat (k / yBlock))
    refine not_lt.1 fun c => ?_
    --> c : yR * (yR * 0 + (yOuts + yWidth) * yRepeat (k / yBlock)) < #({ρ ∈ range (yR * yR) | Q k ρ})
    --> ⊢ False
    obtain ⟨ρ, m⟩ := card_pos.1 c.pos
    --> ρ : ℕ;  m : ρ ∈ {ρ ∈ range (yR * yR) | Q k ρ}
    obtain ⟨x, u, l, -⟩ := flag.1 (mem_filter.1 m).2
    --> x : eIndex (ePrime k) ≤ k ∧ k < eIndex (ePrime k) + eLog (ePrime k) ∧ 2 ^ eLog (ePrime k) ≤ ePrime k
    --> u : yUsable (ePrime k) = 0;  l : yR ≤ ePrime k * yRepeat (k / yBlock)
    obtain ⟨y, f, d⟩ := (M _ u).few h w ho l
    --> y : ℤ;  f : ↑D / 2 * total (old (yOut (yWhich i))) - dNum (yLong (yWhich i) (yG - 1)) 0 = ↑y
    --> d : ¬↑(ePrime k) ∣ y → #({ρ ∈ range (yR * yR) | (∑ q ∈ range eJobs, eRun (ePrime k) ρ q) % ePrime k * yDen eBases (ePrime k) % ePrime k = eOne (ePrime k) * yTarget ρ (ePrime k) % ePrime k}) ≤ yR * ((yOuts + yWidth) * yRepeat (k / yBlock))
    have : z = y.natAbs := by
      rw [← Nat.ceil_natCast (R := ℝ) y.natAbs, Nat.cast_natAbs, Int.cast_abs, ← f, e]
      --> ⊢ z = ⌈|↑D / 2 * total (old (xOut i)) - dNum (yLong (yWhich i) (yG - 1)) 0|⌉₊
      simp only [z, iOut, ← Nat.cast_pow, ← Nat.cast_prod]
      --> ⊢ ⌈|↑D / 2 * (total (old (xOut i)) - 2 * dNum (yLong (yWhich i) (yG - 1)) 0 / ↑(∏ i ∈ range eBases, eBase i ^ yTop i))|⌉₊ = …
      rw [← D]; congr 2; /-> ⊢ ↑D / 2 * (total (old (xOut i)) - … / ↑D) = … -/ field_simp
    rw [mul_zero, zero_add] at c
    --> c : yR * ((yOuts + yWidth) * yRepeat (k / yBlock)) < #({ρ ∈ range (yR * yR) | Q k ρ})
    exact c.not_ge (le_trans (card_le_card (monotone_filter_right _ fun _ _ e => (flag.1 e).2.2.2))
      (d fun d => n ⟨(M _ u).prime, this ▸ Int.natCast_dvd.1 d, x⟩))
  have t : ∑ k ∈ range ePrimes, yRepeat (k / yBlock) ≤ ∑ b ∈ range (ePrimes / yBlock + 1), ∑ _ ∈ range yBlock, yRepeat b :=
    sum_grid (fun b _ => yRepeat b) .. ▸ sum_le_sum_of_subset (range_subset_range.2 (Nat.lt_mul_of_div_lt (lt_add_one _) sizes.2).le)
  --> t : ∑ k ∈ range ePrimes, yRepeat (k / yBlock) ≤ ∑ b ∈ range (ePrimes / yBlock + 1), ∑ x ∈ range yBlock, yRepeat b
  replace c := sum_le_sum (s := range ePrimes) fun k _ => c k
  --> c : ∑ i ∈ range ePrimes, #({ρ ∈ range (yR * yR) | Q i ρ}) ≤ ∑ i ∈ range ePrimes, yR * ((yR * if S i then 1 else 0) + (yOuts + yWidth) * yRepeat (i / yBlock))
  rw [← mul_sum, sum_add_distrib, ← mul_sum, ← mul_sum, ← card_filter] at c
  --> c : … ≤ yR * (yR * #({i ∈ range ePrimes | S i}) + (yOuts + yWidth) * ∑ i ∈ range ePrimes, yRepeat (i / yBlock))
  replace c := c.trans (Nat.mul_le_mul_left _ (add_le_add (Nat.mul_le_mul_left _ s) (Nat.mul_le_mul_left _ t)))
  --> c : … ≤ yR * (yR * yBad + (yOuts + yWidth) * ∑ b ∈ range (ePrimes / yBlock + 1), ∑ x ∈ range yBlock, yRepeat b)
  refine (facts% h Passes).1.not_ge ((twice (P := Passes) K (mul_pos sizes.1 sizes.1) c fun d m t l => (passes m t l).2).trans
    (le_of_eq_of_le ?_ (div_le_div_of_nonneg_right small (by positivity))))
  --> ⊢ (↑(yR * (yR * yBad + (yOuts + yWidth) * ∑ b ∈ range (ePrimes / yBlock + 1), ∑ x ∈ range yBlock, yRepeat b)) / (↑ePrimes * ↑(yR * yR))) ^ 2 = 1000000000 * ((↑yBad * ↑yR + ↑(yOuts + yWidth) * ↑yBlock * ↑(∑ b ∈ range (ePrimes / yBlock + 1), yRepeat b)) / (↑ePrimes * ↑yR)) ^ 2 / 10 ^ 9
  have := sizes.1
  --> this : 0 < yR
  simp [← mul_sum]; /-> ⊢ (↑yR * (↑yR * ↑yBad + (↑yOuts + ↑yWidth) * (↑yBlock * ∑ x ∈ range (ePrimes / yBlock + 1), ↑(yRepeat x))) / (↑ePrimes * (↑yR * ↑yR))) ^ 2 = 1000000000 * ((↑yBad * ↑yR + (↑yOuts + ↑yWidth) * ↑yBlock * ∑ x ∈ range (ePrimes / yBlock + 1), ↑(yRepeat x)) / (↑ePrimes * ↑yR)) ^ 2 / 10 ^ 9 -/ field

end
end Probe
end

section -- Exact.Check
/-! The certificate checker, written with raw `Nat` operations for evaluation by the kernel.
A variable `c` is always an untrusted hint. -/

namespace Exact
noncomputable section

/-- If `B &&& pre = req`, then `B` splits into `B` without `x₁` and `B` without `x₂`. -/
structure Rule where
  (pre req x₁ x₂ : ℕ)
  sites : List ℕ

/-- Sites `g < n`, of which `g < len` form the ring. A site has a time and a mark `m < marks g`, which
selects its node `base g + 2 * m`. Seen from a time `t`, its value is that node, plus one if it is later
than `t`. A box is a bit mask of sites and allowed values. `kill i` has the site of the node `i` and the
values it forbids, as seen from its own time. `lab i` is its matrix, and `bond g` is the space of the ring
edge that enters `g`. -/
structure World where
  (n len touch rules : ℕ)
  (marks base bond kill lab : ℕ → ℕ)
  rule : ℕ → Rule

/-- A partial isomorphism between worlds; `act` is `2 * flip + transpose`. -/
structure Iso where
  (src dst act dom cod rel : ℕ)
  (fwd inv : ℕ → ℕ)

/-- A sum of products of coefficient polynomials that vanishes. -/
structure Ident where
  size : ℕ
  (mult scal : ℕ → ℕ)

/-- Terms that cancel, in classes. A class has an `Ident`, the number of its first term, and a key. -/
structure Tally where
  size : ℕ
  cls : ℕ → ℕ

/-- The box, whose ring sites are the `n` from `a` on, has the value of the reference `val`, which is to
a polynomial or to a gate. -/
structure Claim where
  (w box a n val mult self code : ℕ)
  closed : Bool
  tally : Tally

/-- The world has the value of the integral of the reference `out`. -/
structure Root where
  (out box mult parts : ℕ)
  (code tok : ℕ → ℕ)
  tally : Tally

/-- `role j` is 0 for a gate that is expanded, 1 for one that is not, 2 for a plainly symmetric gate, 3 for a
symmetric integral, 4 for a claim whose value is a polynomial, and 5 for one whose value is a gate. -/
structure Book where
  C : Circuit
  (width r₁ r₂ md worlds isos idents claims : ℕ)
  world : ℕ → World
  iso : ℕ → Iso
  ident : ℕ → Ident
  claim : ℕ → Claim
  role : ℕ → ℕ

/-- Claims below `bound` may be used. Equations hold exactly (`level = 0`), after a trace (`1`), or after
a trace and an integral (`2`). -/
structure Ctx where
  K : Book
  (bound level : ℕ)
  tally : Tally

inductive Tab (α : Type) | leaf (a : α) | node (k : ℕ) (l r : Tab α)

namespace Raw
scoped macro:25 a:term:26 " ⟹ " b:term:25 : term => `(bif $a then $b else true)
scoped macro_rules | `($n:num) => `(nat_lit $n)
scoped macro_rules | `($a + $b) => `(Nat.add $a $b)
scoped macro_rules | `($a - $b) => `(Nat.sub $a $b)
scoped macro_rules | `($a * $b) => `(Nat.mul $a $b)
scoped macro_rules | `($a / $b) => `(Nat.div $a $b)
scoped macro_rules | `($a % $b) => `(Nat.mod $a $b)
scoped macro_rules | `($a ^ $b) => `(Nat.pow $a $b)
scoped macro_rules | `($a &&& $b) => `(Nat.land $a $b)
scoped macro_rules | `($a ||| $b) => `(Nat.lor $a $b)
scoped macro_rules | `($a ^^^ $b) => `(Nat.xor $a $b)
scoped macro_rules | `($a <<< $b) => `(Nat.shiftLeft $a $b)
scoped macro_rules | `($a >>> $b) => `(Nat.shiftRight $a $b)
scoped macro_rules | `($a == $b) => `(Nat.beq $a $b)
scoped macro_rules | `($a ≤ $b) => `(Nat.ble $a $b)
scoped macro_rules | `($a < $b) => `(Nat.ble (Nat.succ $a) $b)
scoped macro_rules | `(if $c then $a else $b) => `(@Bool.rec (fun _ => ℕ) $b $a $c)
scoped macro_rules | `(bif $c then $a else $b) => `(@Bool.rec (fun _ => Bool) $b $a $c)
scoped macro_rules | `($a && $b) => `(bif $a then $b else false)
scoped macro_rules | `($a || $b) => `(bif $a then true else $b)
scoped macro_rules | `(!$a) => `(bif $a then false else true)
scoped macro_rules | `($a ↔ $b) => `(bif $a then $b else !$b)
end Raw

section
open Raw

def Tab.find {α : Type} (t : Tab α) (i : ℕ) : α :=
  t.rec (fun a => a) fun k _ _ l r => (k ≤ i).rec l r

/-- Makes `i` a literal, so that the kernel's cache applies. -/
def force {α : Type} (f : ℕ → α) (i : ℕ) : α := (i + 1).rec (f 0) fun i _ => f i

def field (w x i : ℕ) : ℕ := x >>> (w * i) &&& (1 <<< w - 1)

def chunks (w k : ℕ) (t : Tab ℕ) (i : ℕ) : ℕ := force t.find (i / k) >>> (w * (i % k)) &&& (1 <<< w - 1)

def tb (B i : ℕ) : Bool := B >>> i &&& 1 == 1

def both (a b : Bool) : Bool := a && b

def every (n : ℕ) (f : ℕ → Bool) : Bool := n.rec true fun i r => both (f i) r

def total (n : ℕ) (f : ℕ → ℕ) : ℕ := n.rec 0 fun i r => r + f i

/-- A token is `2 * (a set of terms) + 1`; even numbers mean failure. -/
def join (r s : ℕ) : ℕ := if r &&& s == 1 then r ||| s else 0

def fstc (c : ℕ) : ℕ := (c &&& (1 <<< (c &&& 0xffffff) - 1)) >>> 24

def sndc (c : ℕ) : ℕ := c >>> (c &&& 0xffffff)

def eachAux (f : ℕ → ℕ → ℕ) (fuel : ℕ) : ℕ → ℕ → ℕ → ℕ :=
  fuel.rec (fun _ _ _ => 0) fun _ go i n c =>
    if n == 1 then f i c else join (go i (n / 2) (fstc c)) (go (i + n / 2) (n - n / 2) (sndc c))

def each (n : ℕ) (f : ℕ → ℕ → ℕ) (c : ℕ) : ℕ := if n == 0 then 1 else eachAux f 32 0 n c

def spells (l : List ℕ) : ℕ → Bool :=
  l.rec (fun e => e == 0) fun d _ go e => e % 0x100000 == d + 1 && go (e / 0x100000)

def turn (g : ℕ) (l : List ℕ) : List ℕ → List ℕ :=
  l.rec (fun r => r) fun d _ go r => go ((d ^^^ g) :: r)

def flips (l : List ℕ) : List ℕ := l.rec [] fun d _ r => (d ^^^ 2) :: r

def spin (l : List ℕ) : ℕ → List ℕ → List ℕ :=
  l.rec (fun _ r => turn 0 r []) fun d l go k r =>
    (k == 0).rec (go (k - 1) (d :: r)) (d :: l.rec (turn 0 r []) fun d _ r => d :: r)

namespace Circuit
variable (C : Circuit)

def isPsd (n : ℕ) : Bool :=
  n < C.size && bif C.kind n == 0 then C.a n == 2 else C.kind n == 2 && C.a n == C.b n ^^^ 1

def isSym (n : ℕ) : Bool :=
  C.isPsd n || n < C.size && bif C.kind n == 0 then C.a n == 1 else C.kind n == 1 && C.b n == 2 &&
    C.coef (C.a n + 1) == C.coef (C.a n) && C.term (C.a n + 1) == C.term (C.a n) ^^^ 1

/-- Polynomial `p + 1` is the derivative of polynomial `p`. -/
def isInt (p : ℕ) : Bool :=
  C.deg p == C.deg (p + 1) + 1 && C.den p == C.den (p + 1) &&
    every (C.deg p) fun i =>
      C.pos p (i + 1) * (i + 1) + C.neg p i * (C.deg p - i) + C.neg (p + 1) i ==
        C.neg p (i + 1) * (i + 1) + C.pos p i * (C.deg p - i) + C.pos (p + 1) i

/-- The factors of a product, from the right. -/
def factors (fuel : ℕ) : ℕ → List ℕ := fuel.rec (fun r => [r]) fun _ go r =>
  (r / 4 < C.size && C.kind (r / 4) == 2 && !tb r 0).rec [r]
    ((C.b (r / 4) ^^^ r % 4) :: force go (C.a (r / 4) ^^^ r % 4))

/-- Integrals in alternating directions, from the direction `e` and the space `b` on the right to `d` and `a`. -/
def chain (d : Bool) (a : ℕ) (l : List ℕ) : Bool → ℕ → Bool :=
  l.rec (fun e b => (d ↔ !e) && a == b) fun r _ go e b =>
    r / 4 < C.size && C.kind (r / 4) == 4 && (tb r 1 ↔ e) && force C.rcol r == b && go (!e) (force C.rrow r)

end Circuit

/-- The fraction `(p - n) / d`. -/
structure Frac where (p n d : ℕ)

def Frac.mul (x y : Frac) : Frac := ⟨x.p * y.p + x.n * y.n, x.p * y.n + x.n * y.p, x.d * y.d⟩

def Frac.add (x y : Frac) : Frac := ⟨x.p * y.d + y.p * x.d, x.n * y.d + y.n * x.d, x.d * y.d⟩

namespace Circuit
variable (C : Circuit)

/-- Polynomial `p` at `u / (u + v)`. -/
def frac (p u v : ℕ) : Frac :=
  ⟨total (C.deg p + 1) fun i => C.pos p i * u ^ i * v ^ (C.deg p - i),
    total (C.deg p + 1) fun i => C.neg p i * u ^ i * v ^ (C.deg p - i), C.den p * (u + v) ^ C.deg p⟩

def fracRef (T d : ℕ) : Frac :=
  (C.den (d / 4) == 0).rec ((tb d 1).rec (C.frac (d / 4) T 1) (C.frac (d / 4) 1 T)) ⟨0, 0, 0⟩

def fracProd (T m fuel : ℕ) : ℕ → Frac :=
  fuel.rec (fun _ => ⟨0, 0, 0⟩) fun _ go e =>
    (e == 0).rec ((go (e / 0x100000)).mul (force (C.fracRef T) (e % 0x100000 - 1)))
      ((tb m 0).rec ⟨m / 2, 0, 1⟩ ⟨0, m / 2, 1⟩)

def fracSum (I : Ident) (T n : ℕ) : Frac :=
  n.rec ⟨0, 0, 1⟩ fun j r => r.add (C.fracProd T (I.mult j) 99 (I.scal j))

def identOk (I : Ident) : Bool := zeta%
  let x := C.fracSum I 1 I.size
  let y := C.fracSum I (1 <<< 400) I.size
  0 < x.d && x.p + x.n < 1 <<< 400 && y.p == y.n

end Circuit

namespace World
variable (W : World)

/-- No value of `g` on the side `s` is allowed. -/
def never (B g s : ℕ) : Bool := every (W.marks g) fun m => !tb B (W.base g + 2 * m + s)

def clash (g v h u : ℕ) : Bool := zeta%
  let k := W.kill (W.base g + 2 * (v / 2))
  bif g == h then !(v == u) else
    (u % 2 ≤ v % 2 ⟹ tb k (W.base h + 2 * (u / 2))) && (v % 2 ≤ u % 2 ⟹ tb k (W.base h + 2 * (u / 2) + 1))

def avoids (X : ℕ) (no : ℕ → ℕ → Bool) : Bool :=
  every W.n fun h => every (2 * W.marks h) fun u => tb X (W.base h + u) ⟹ no h u

/-- No site of `S` constrains a site of `T`. -/
def free (S T : ℕ) : Bool :=
  every W.n fun g => tb S g ⟹ every W.n fun h => tb T h ⟹ every (W.marks g) fun m =>
    W.never (W.kill (W.base g + 2 * m)) h 0 && W.never (W.kill (W.base g + 2 * m)) h 1

def ruleAux (R : Rule) (l : List ℕ) : (ℕ → ℕ → Bool) → Bool → Bool → Bool :=
  l.rec (fun no h₁ h₂ => h₁ && W.avoids R.x₂ no || h₂ && W.avoids R.x₁ no) fun g _ go no h₁ h₂ =>
    g < W.n && tb R.req g && every (2 * W.marks g) fun v => no g v ||
      go (fun h u => W.clash g v h u || no h u) (h₁ || tb R.x₁ (W.base g + v))
        (h₂ || tb R.x₂ (W.base g + v))

def ruleOk (R : Rule) : Bool :=
  (R.x₁ ||| R.x₂) % 2 ^ W.n == 0 &&
    W.ruleAux R R.sites (fun h u => tb (R.pre ^^^ R.req) (W.base h + u)) false false

end World

namespace Book
variable (K : Book)

/-- The position of the entry `(i, j)` of a bit matrix. -/
def cell (i j : ℕ) : ℕ := (i * (K.width + 1) + j * (K.width * K.width)) % (K.width * (K.width + 1))

def apart (M B B' : ℕ) : Bool := B * K.r₁ &&& M &&& B' * K.r₂ == 0

def pairOk (W : World) (near : Bool) (i j : ℕ) : Bool := zeta%
  let up := tb (W.kill i) j
  let dn := tb (W.kill i) (j + 1)
  (up ↔ tb (W.kill j) (i + 1)) && (up || dn || near ⟹
    tb W.touch (K.cell i j) && tb W.touch (K.cell (i + 1) (j + 1)) &&
      (up ⟹ tb W.touch (K.cell (i + 1) j)) && (dn ⟹ tb W.touch (K.cell i (j + 1))))

def worldOk (W : World) : Bool :=
  0 < W.len && W.len ≤ W.n && W.n ≤ K.width && (every W.rules fun k => W.ruleOk (W.rule k)) &&
    every W.n fun g => W.bond g < K.C.spaces && W.base g + 2 * W.marks g ≤ K.width &&
      (every (2 * W.marks g) fun v =>
        tb W.touch (K.cell g (W.base g + v)) && tb W.touch (K.cell (W.base g + v) g)) &&
      every (W.marks g) fun m => W.kill (W.base g + 2 * m) % 2 ^ W.n == 2 ^ g &&
        every W.n fun h => every (W.marks h) fun k =>
          K.pairOk W (g < W.len && (g + 1) % W.len == h) (W.base g + 2 * m) (W.base h + 2 * k)

def maps (σ : Iso) (B B' : ℕ) : Bool :=
  B &&& σ.dom == B && B' &&& σ.cod == B' && B * K.r₁ &&& σ.rel == B' * K.r₂ &&& σ.rel

def image (σ : Iso) (B : ℕ) : ℕ := (B * K.r₁ &&& σ.rel) % K.md

def nodeOk (σ : Iso) (W W' : World) (ring : Bool) (i j : ℕ) : Bool :=
  tb σ.rel (K.cell i (j + σ.act / 2)) && tb σ.rel (K.cell (i + 1) (j + (1 - σ.act / 2))) &&
    tb σ.dom i && tb σ.dom (i + 1) && tb σ.cod j && tb σ.cod (j + 1) &&
    K.maps σ (W.kill i &&& σ.dom) (W'.kill j &&& σ.cod) &&
    (ring ⟹ W'.lab j == W.lab i ^^^ σ.act ||
      W'.lab j ^^^ 1 == W.lab i ^^^ σ.act && force K.C.isSym (W'.lab j / 4))

def siteOk (σ : Iso) (W W' : World) (g h : ℕ) : Bool := zeta%
  let g' := (g + 1) % W.len
  let h' := (h + 1) % W'.len
  let l := if tb σ.act 1 then K.C.dual (W.bond g) else W.bond g
  let r := if tb σ.act 1 then K.C.dual (W.bond g') else W.bond g'
  h < W'.n && tb σ.cod h && σ.inv h == g && tb σ.rel (K.cell g h) && W'.marks h == W.marks g &&
    (g < W.len ↔ h < W'.len) &&
    (g < W.len ⟹ bif tb σ.act 0
      then W'.bond h == r && W'.bond h' == l && (tb σ.dom g' ⟹ (σ.fwd g' + 1) % W'.len == h)
      else W'.bond h == l && W'.bond h' == r && (tb σ.dom g' ⟹ h' == σ.fwd g')) &&
    every (W.marks g) fun m => K.nodeOk σ W W' (g < W.len) (W.base g + 2 * m) (W'.base h + 2 * m)

def isoOk (σ : Iso) : Bool :=
  σ.src < K.worlds && σ.dst < K.worlds && σ.act < 4 && σ.dom < 2 ^ K.width && σ.cod < 2 ^ K.width &&
    force (fun w => force (fun w' =>
      (every (K.world w).n fun g => tb σ.dom g ⟹ force (K.siteOk σ (K.world w) (K.world w') g) (σ.fwd g)) &&
      every (K.world w').n fun h =>
        tb σ.cod h ⟹ σ.inv h < (K.world w).n && tb σ.dom (σ.inv h) && σ.fwd (σ.inv h) == h) σ.dst) σ.src

def baseOk : Bool :=
  0 < K.width && K.r₁ == total (K.width + 1) (fun i => 2 ^ (K.width * i)) &&
    K.r₂ == total K.width (fun i => 2 ^ ((K.width + 1) * i)) &&
    K.C.deg 0 == 0 && K.C.den 0 == 1 && K.C.pos 0 0 == 1 && K.C.neg 0 0 == 0

/-- Where the image of the arc of `F` starts. -/
def start (σ : Iso) (F : Claim) : ℕ :=
  σ.fwd (if tb σ.act 0 then (F.a + (F.n - 1)) % (K.world F.w).len else F.a)

/-- Isomorphism `s` puts claim `j` into world `w`. -/
def fits (w s j : ℕ) : Bool := zeta%
  let σ := K.iso s
  let B := (K.claim j).box
  s < K.isos && σ.src == (K.claim j).w && σ.dst == w && K.maps σ B (K.image σ B)

end Book

namespace Ctx
variable (E : Ctx) (mult : ℕ)

def emitAt (scal : List ℕ) (k e j : ℕ) (I : Ident) : ℕ :=
  if k < E.tally.size && j < I.size && I.mult j == mult && spells scal (I.scal j) then
    2 <<< ((e >>> 16 &&& 0xffffff) + j) + 1 else 0

def emit (scal : List ℕ) (key : ℕ → Bool) (c : ℕ) : ℕ :=
  force (fun k => zeta%
    let e := E.tally.cls k
    if key (e >>> 40) then E.emitAt mult scal k e (c &&& 0xff) (E.K.ident (e &&& 0xffff)) else 0) (c >>> 8)

def norm (r : ℕ) : ℕ :=
  if tb r 0 && r / 4 < E.bound && (E.K.role (r / 4) == 2 || E.K.role (r / 4) == 3) then r ^^^ 1 else r

def norms (l : List ℕ) : List ℕ := l.rec [] fun d _ r => force E.norm d :: r

def emitWord (word scal : List ℕ) : ℕ → ℕ :=
  E.emit mult scal fun e => e % 2 == 0 && spells (E.norms word) (e / 2)

abbrev Go := List ℕ → List ℕ → ℕ → ℕ

def expandTerm (go : ℕ → Go → Go) (r : ℕ) (k : Go) (word scal : List ℕ) (c i : ℕ) : ℕ :=
  (E.K.C.coef i).rec (force go (E.K.C.term i ^^^ r % 4) k word scal c) fun p _ =>
    force go (E.K.C.term i ^^^ r % 4) k word ((4 * (p + 1) ^^^ r % 4 &&& 2) :: scal) c

def expandGate (go : ℕ → Go → Go) (r : ℕ) (k : Go) (word scal : List ℕ) (c : ℕ) : ℕ := zeta%
  let n := r / 4
  let C := E.K.C
  if n < C.size then
    if C.kind n == 1 then each (C.b n) (fun i c => force (E.expandTerm go r k word scal c) (C.a n + i)) c
    else if C.kind n == 2 then
      force go ((if tb r 0 then C.b n else C.a n) ^^^ r % 4)
        (force go ((if tb r 0 then C.a n else C.b n) ^^^ r % 4) k) word scal c
    else 0
  else 0

/-- Expands the reference `r`, appends each of its words to `word`, and goes on with `k`. -/
def expand (fuel : ℕ) : ℕ → Go → Go :=
  fuel.rec (fun _ _ _ _ _ => 0) fun _ go r k word scal c =>
    if E.K.role (r / 4) == 0 then E.expandGate go r k word scal c else k (r :: word) scal c

/-- The same under a trace. -/
def expandTr (fuel : ℕ) : ℕ → Go → Go :=
  fuel.rec (fun _ _ _ _ _ => 0) fun _ go r k _ scal c => zeta%
    let n := r / 4
    let C := E.K.C
    if n < C.size then
      if C.kind n == 1 then each (C.b n) (fun i c => force (E.expandTerm go r k [] scal c) (C.a n + i)) c
      else if C.kind n == 3 then
        force (E.expand 99) (C.a n ^^^ r % 4 &&& 2) (force (E.expand 99) (C.b n ^^^ r % 4 &&& 2) k) [] scal c
      else k [r] scal c
    else 0

def finish₁ (word scal : List ℕ) (c : ℕ) : ℕ :=
  E.emitWord mult (spin ((tb c 0).rec word (turn 1 word [])) ((c &&& 63) >>> 1) []) scal (c >>> 6)

def finish (word scal : List ℕ) (c : ℕ) : ℕ :=
  if E.level == 0 then E.emitWord mult word scal c
  else if c &&& 3 == 0 || E.level == 1 then E.finish₁ mult word scal (c >>> 2)
  else if c &&& 3 == 1 || 2 ≤ mult % 4 then E.finish₁ mult (flips word) (flips scal) (c >>> 2)
  else join (E.finish₁ (mult / 2 + mult % 2) word scal (fstc (c >>> 2)))
    (E.finish₁ (mult / 2 + mult % 2) (flips word) (flips scal) (sndc (c >>> 2)))

/-- The derivative of the polynomial `d` times the word `l`. -/
def leibniz (d : ℕ) (l : List ℕ) : (ℕ → Go) → ℕ → ℕ :=
  l.rec (fun k c => if E.K.C.deg (d / 4) == 0 then 1 else k (if tb d 1 then mult ^^^ 1 else mult) [] [d + 4] c)
    fun r l go k c => join
      (force (E.expand 99) (E.K.C.a (r / 4) ^^^ r % 4) (k (if tb r 1 then mult ^^^ 1 else mult)) l [d] (fstc c))
      (go (fun m u => k m (r :: u)) (sndc c))

def smooth (C : Circuit) (d : ℕ) : Bool := C.deg (d / 4) == 0 || force C.isInt (d / 4)

variable (w g m : ℕ)

/-- Splits off the image of claim `h % 2 ^ 18` under the isomorphism `h / 2 ^ 18`. -/
def factor (B : ℕ) (k : ℕ → Iso → ℕ → ℕ) (h : ℕ) : ℕ := zeta%
  let j := h &&& 0x3ffff
  let σ := E.K.iso (h >>> 18)
  let C := E.K.image σ (E.K.claim j).box
  if (j < E.bound && E.K.fits w (h >>> 18) j) && C &&& B == C && E.K.apart (E.K.world w).touch C (B ^^^ C)
  then k j σ (B ^^^ C) else 0

def peelClaim (go : ℕ → ℕ → ℕ → Go) (a n : ℕ) (word scal : List ℕ) (c j : ℕ) (σ : Iso) (B : ℕ) : ℕ := zeta%
  let F := E.K.claim j
  if (E.K.role j == 5 && !F.closed) && E.K.start σ F == a && F.n ≤ n then
    force (E.expand 99) (F.val ^^^ σ.act) (go B ((E.K.start σ F + F.n) % (E.K.world w).len) (n - F.n)) word scal c
  else 0

/-- Factorises the box `B`, with the `n` ring sites from `a` on, from the left. -/
def peel (fuel : ℕ) : ℕ → ℕ → ℕ → Go :=
  fuel.rec (fun _ _ _ _ _ _ => 0) fun _ go B a n word scal c => zeta%
    let W := E.K.world w
    if n == 0 then if B == 0 then E.finish mult word scal c else 0
    else if a == g then go B ((g + 1) % W.len) (n - 1) (W.lab (W.base g + 2 * m) :: word) scal c
    else force (E.factor w B (E.peelClaim w go a n word scal (c >>> 30))) (c &&& 0x3fffffff)

/-- Opens a closed ring in front of the site `a`. -/
def unroll (B : ℕ) (scal : List ℕ) (c a : ℕ) : ℕ := zeta%
  let W := E.K.world w
  let b := (a + (W.len - 1)) % W.len
  if a < W.len && (a == g || b == g || W.never B a 0 && W.never B b 1 || W.never B a 1 && W.never B b 0)
  then E.peel mult w g m 99 B a W.len [] scal c else 0

def whole (B : ℕ) (scal : List ℕ) (c s j : ℕ) : ℕ := zeta%
  let F := E.K.claim j
  if j < E.bound && E.K.role j == 5 && F.closed && F.n == (E.K.world w).len && E.K.fits w s j &&
    E.K.image (E.K.iso s) F.box == B
  then E.finish mult [F.val ^^^ (E.K.iso s).act] scal c else 0

def isBox (B s e : ℕ) : Bool := zeta%
  let σ := E.K.iso s
  (2 ≤ E.level && s < E.K.isos && σ.src == w && σ.dst == w && tb σ.dom g) &&
    (e % 2 == 1 && e >>> 1 &&& 0x7f == w && e >>> 8 &&& 0xf == m) && e >>> 12 &&& 0xff == σ.fwd g &&
    E.K.maps σ B (e >>> 20)

/-- A leaf with a closed ring. -/
def leaf (B : ℕ) (scal : List ℕ) (c : ℕ) : ℕ :=
  if c &&& 3 == 0 then
    scal.rec (E.emit mult [] (force (E.isBox w g m B) (c >>> 2 &&& 0xfff)) (c >>> 14)) fun _ _ _ => 0
  else if c &&& 3 == 1 then force (E.unroll mult w g m B scal (c >>> 10)) (c >>> 2 &&& 0xff)
  else E.whole mult w B scal (c >>> 32) (c >>> 20 &&& 0xfff) (c >>> 2 &&& 0x3ffff)

abbrev Walk := ℕ → List ℕ → ℕ → ℕ

def split (go : Walk) (B : ℕ) (scal : List ℕ) (c k : ℕ) : ℕ := zeta%
  let R := (E.K.world w).rule k
  if k < (E.K.world w).rules && B &&& R.pre == R.req then
    join (go (B ^^^ B &&& R.x₁) scal (fstc c)) (go (B ^^^ B &&& R.x₂) scal (sndc c)) else 0

def island (go : Walk) (B : ℕ) (scal : List ℕ) (c : ℕ) : ℕ :=
  force (E.factor w B fun j σ B =>
    if E.K.role j == 4 then go B (((E.K.claim j).val ^^^ σ.act &&& 2) :: scal) (c >>> 30) else 0)
    (c &&& 0x3fffffff)

def dead (W : World) (B h : ℕ) : ℕ := if h < W.n && tb B h && W.never B h 0 && W.never B h 1 then 1 else 0

def tree (last : Walk) (fuel : ℕ) : Walk :=
  fuel.rec (fun _ _ _ => 0) fun _ go B scal c =>
    if c &&& 3 == 0 then force (E.split w go B scal (c >>> 14)) ((c &&& 0x3fff) >>> 2)
    else if c &&& 3 == 1 then last B scal (c >>> 2)
    else if c &&& 3 == 2 then E.island w go B scal (c >>> 2)
    else dead (E.K.world w) B (c >>> 2)

/-- The ring is closed unless `E.level = 0`. -/
def pinned (a n B c : ℕ) : ℕ :=
  E.tree w ((E.level == 0).rec (E.leaf mult w g m) fun B => E.peel mult w g m 99 B a n []) 999 B [] c

def pin (a n B c : ℕ) : ℕ := zeta%
  let i := (E.K.world w).base g + 2 * m
  let B' := B ^^^ B &&& (E.K.world w).kill i
  if tb B i then if tb B (i + 1) then 1 else E.pinned mult w g m a n B' c
  else if tb B (i + 1) then E.pinned (mult ^^^ 1) w g m a n B' c else 1

/-- The derivative of a box. -/
def pins (a n B : ℕ) : ℕ → ℕ :=
  each (E.K.world w).n (force fun g c =>
    if tb B g then each ((E.K.world w).marks g) (fun m => E.pin mult w g m a n B) c else 1)

/-- The token has all terms of all classes. -/
def complete (r : ℕ) : Bool :=
  E.tally.cls 0 >>> 16 &&& 0xffffff == 0 && r + 1 == 2 <<< (E.tally.cls E.tally.size >>> 16 &&& 0xffffff) &&
    every E.tally.size fun k => zeta%
      let e := E.tally.cls k
      e &&& 0xffff < E.K.idents &&
        E.tally.cls (k + 1) >>> 16 &&& 0xffffff == (e >>> 16 &&& 0xffffff) + (E.K.ident (e &&& 0xffff)).size

/-- A sum with integral zero: the derivative of a box that vanishes at both ends, the difference of two
expansions of one box, or the derivative of a closed word. -/
def null (B c : ℕ) : ℕ := zeta%
  let W := E.K.world w
  if B < 2 ^ E.K.width && g < W.n then
    if tb c 0 then
      if B % 2 ^ W.n == 2 ^ W.n - 1 && m < W.n && W.never B g 1 && W.never B m 0 then
        E.pins mult w 0 W.len B (c >>> 1) else 0
    else if B % 2 ^ W.n == 2 ^ W.n - 1 ^^^ 2 ^ g && m < W.marks g then
      join (E.pinned mult w g m 0 W.len B (fstc (c >>> 1)))
        (E.pinned (mult ^^^ 1) w g m 0 W.len B (sndc (c >>> 1))) else 0
  else
    let r := B >>> 20 &&& 0xfffff
    let l := r :: E.K.C.factors 99 (B >>> 40)
    if smooth E.K.C (B &&& 0xfffff) && E.K.C.chain (!tb r 1) (E.K.C.rcol r) l (tb r 1) (E.K.C.rcol r)
    then E.leibniz mult (B &&& 0xfffff) l E.finish c else 0

def nulls (c : ℕ) : ℕ :=
  each (c &&& 0xffff) (fun _ c => force (fun g => force (fun m =>
    E.null (c &&& 0xffff) w g m (fstc (c >>> 32)) (sndc (c >>> 32))) ((c &&& 0xffffffff) >>> 24))
      ((c &&& 0xffffff) >>> 16)) (c >>> 16)

end Ctx

namespace Book
variable (K : Book)

def shapeOk (F : Claim) (W : World) : Bool :=
  F.w < K.worlds && F.box < 2 ^ K.width && F.a < W.len && F.n ≤ W.len && 2 ≤ F.mult &&
    every W.len fun i => tb F.box ((F.a + i) % W.len) ↔ i < F.n

def scalarOk (j : ℕ) (F : Claim) (w : ℕ) : Bool := zeta%
  let E : Ctx := ⟨K, j, 0, F.tally⟩
  let W := K.world w
  let s := if tb F.val 1 then 0 else 1
  K.shapeOk F W && F.n == 0 && F.self < W.n && tb F.box F.self && W.never F.box F.self s &&
    K.C.isInt (F.val / 4) && K.C.pos (F.val / 4) 0 == K.C.neg (F.val / 4) 0 &&
    E.complete (join (E.pins F.mult w F.a F.n F.box (fstc F.code))
      (E.finish (F.mult ^^^ s) [] [F.val + 4] (sndc F.code)))

def closedOk (j : ℕ) (F : Claim) (w : ℕ) : Bool := zeta%
  let E : Ctx := ⟨K, j, 1, F.tally⟩
  let W := K.world w
  let s := if tb F.val 1 then 0 else 1
  let n := F.val / 4
  K.shapeOk F W && n < K.C.size && K.C.kind n == 4 && F.n == W.len && K.C.row n == 0 && F.self < W.n &&
    tb F.box F.self && W.never F.box F.self s && E.complete (join (E.pins F.mult w F.a F.n F.box (fstc F.code))
      (force (E.expandTr 99) (K.C.a n ^^^ F.val % 4) (E.finish (F.mult ^^^ s)) [] [] (sndc F.code)))

def openOk (j : ℕ) (F : Claim) (w : ℕ) : Bool := zeta%
  let E : Ctx := ⟨K, j, 0, F.tally⟩
  let W := K.world w
  let s := if tb F.val 1 then 0 else 1
  let n := F.val / 4
  let d i := 4 * K.C.coef (K.C.a n + i) ^^^ F.val % 4 &&& 2
  let l i := force (K.C.factors 99) (K.C.term (K.C.a n + i) ^^^ F.val % 4)
  K.shapeOk F W && 0 < F.n && n < K.C.size && K.C.kind n == 1 && W.never F.box F.a s &&
    W.never F.box ((F.a + (F.n - 1)) % W.len) s && (every (K.C.b n) fun i => Ctx.smooth K.C (d i) &&
      K.C.chain (tb F.val 1) (W.bond F.a) (l i) (tb F.val 1) (W.bond ((F.a + F.n) % W.len))) &&
    E.complete (join (E.pins F.mult w F.a F.n F.box (fstc F.code))
      (each (K.C.b n) (force fun i => force (E.leibniz (F.mult ^^^ 1)) (d i) (l i) E.finish) (sndc F.code)))

def symOk (n : ℕ) (F : Claim) : Bool := zeta%
  let E : Ctx := ⟨K, n, 0, F.tally⟩
  n < K.C.size && K.C.kind n == 4 && K.C.row n == K.C.col n &&
    E.complete (join (force (E.expand 99) (K.C.a n) (E.finish 2) [] [] (fstc F.code))
      (force (E.expand 99) (K.C.a n ^^^ 1) (E.finish 3) [] [] (sndc F.code)))

def claimOk (j : ℕ) : Bool := zeta%
  let F := K.claim j
  K.role j ≤ 1 || (K.role j == 2 ⟹ K.C.isSym j) && (K.role j == 3 ⟹ K.symOk j F) &&
    (K.role j == 4 ⟹ force (K.scalarOk j F) F.w) &&
    (K.role j == 5 ⟹ bif F.closed then force (K.closedOk j F) F.w else force (K.openOk j F) F.w)

def top (R : Root) : Ctx := ⟨K, K.claims, 2, R.tally⟩

def partOk (w : ℕ) (R : Root) (i : ℕ) : Bool := (K.top R).nulls w (R.code i) == R.tok i

def rootOk (w : ℕ) (R : Root) : Bool := zeta%
  let E := K.top R
  let W := K.world w
  R.box < 2 ^ K.width && R.box % 2 ^ W.n == 2 ^ W.n - 1 && 2 ≤ R.mult && W.never R.box 0 1 &&
    (every W.n fun g => every (W.marks g) fun m => tb R.box (W.base g + 2 * m)) &&
    E.complete (join (each R.parts (fun i _ => R.tok i) 0)
      (join (E.pins R.mult w 0 W.len R.box (fstc (R.code R.parts)))
        (force (E.expandTr 99) R.out (E.finish (R.mult ^^^ 1)) [] [] (sndc (R.code R.parts)))))

end Book

/-- One word for each gate, term, and entry of the small arrays. -/
def Circuit.ofCode (size spaces coefs term poly step small : ℕ) (f : ℕ → ℕ) : Circuit where
  size := size
  spaces := spaces
  coefs := coefs
  kind n := f n % 8
  row n := f n / 8 % 64
  col n := f n / 512 % 64
  a n := f n / 32768 % 16777216
  b n := f n / 549755813888
  term i := f (term + i) % 16777216
  coef i := f (term + i) / 16777216
  deg p := f (poly + step * p)
  den p := f (poly + step * p + 1)
  pos p i := f (poly + step * p + 2 * i + 2)
  neg p i := f (poly + step * p + 2 * i + 3)
  out i := f (small + i)
  dual s := f (small + 18 + s)

def Tally.of (n w k : ℕ) (t : Tab ℕ) : Tally := ⟨n, force (chunks w k t)⟩

def Ident.of (n v m w s : ℕ) : Ident := ⟨n, field v m, field w s⟩

def Iso.of (src dst act dom cod rel fwd inv : ℕ) : Iso :=
  ⟨src, dst, act, dom, cod, rel, fun g => fwd >>> (8 * g) &&& 255, fun g => inv >>> (8 * g) &&& 255⟩

def between (f : ℕ → Bool) (a n : ℕ) : Bool := every n fun i => force f (a + i)

end
end
end Exact
end

section -- Exact.Bits
/-! What the static checks mean. -/

namespace Exact
open Finset

@[scoped simp] theorem rec_bool (a b c : Bool) :
    @Bool.rec (fun _ => Bool) b a c = true ↔ (c = true → a = true) ∧ (¬c = true → b = true) := by
  cases c <;> simp

@[scoped simp high] theorem rec_and (a c : Bool) : @Bool.rec (fun _ => Bool) false a c = (c && a) := by
  cases c <;> rfl

@[scoped simp high] theorem rec_or (b c : Bool) : @Bool.rec (fun _ => Bool) b true c = (c || b) := by
  cases c <;> rfl

@[scoped simp high] theorem rec_not (c : Bool) : @Bool.rec (fun _ => Bool) true false c = !c := by
  cases c <;> rfl

@[scoped simp high] theorem rec_iff (a c : Bool) : @Bool.rec (fun _ => Bool) (!a) a c = true ↔ (c ↔ a) := by
  cases c <;> simp

theorem rec_ite {α : Type} (a b : α) (c : Bool) : @Bool.rec (fun _ => α) b a c = if c then a else b := by
  cases c <;> rfl

@[scoped simp] theorem rec_nat (a b : ℕ) (c : Bool) : @Bool.rec (fun _ => ℕ) b a c = if c then a else b :=
  rec_ite a b c

@[scoped simp] theorem div_eq (a b : ℕ) : Nat.div a b = a / b := rfl

@[scoped simp] theorem mod_eq (a b : ℕ) : Nat.mod a b = a % b := rfl

@[scoped simp] theorem beq_eq (a b : ℕ) : Nat.beq a b = decide (a = b) := by rw [Bool.eq_iff_iff]; /-> ⊢ a.beq b = true ↔ decide (a = b) = true -/ simp

@[scoped simp] theorem ble_eq (a b : ℕ) : Nat.ble a b = decide (a ≤ b) := by rw [Bool.eq_iff_iff]; /-> ⊢ a.ble b = true ↔ decide (a ≤ b) = true -/ simp

@[simp] theorem force_eq {α : Type} (f : ℕ → α) : force f = f := rfl

@[simp] theorem tb_eq (B i : ℕ) : tb B i = B.testBit i := by
  simp [tb, Nat.testBit_eq_decide_div_mod_eq, Nat.shiftRight_eq_div_pow]

@[simp] theorem every_eq (n : ℕ) (f : ℕ → Bool) : every n f ↔ ∀ i < n, f i := by
  induction n with
  --> ⊢ every 0 f = true ↔ ∀ i < 0, f i = true
  | zero => simp [every]
  --> ih : every n f = true ↔ ∀ i < n, f i = true  ⊢ every (n + 1) f = true ↔ ∀ i < n + 1, f i = true
  | succ n ih => rw [Nat.forall_lt_succ_right, ← ih, and_comm]; /-> ⊢ every (n + 1) f = true ↔ f n = true ∧ every n f = true -/ simp [every, both]

@[simp] theorem total_eq (n : ℕ) (f : ℕ → ℕ) : total n f = ∑ i ∈ range n, f i := by
  induction n with
  --> ⊢ total 0 f = ∑ i ∈ range 0, f i
  | zero => rfl
  --> ih : total n f = ∑ i ∈ range n, f i  ⊢ total (n + 1) f = ∑ i ∈ range (n + 1), f i
  | succ n ih => rw [sum_range_succ, ← ih]; /-> ⊢ total (n + 1) f = total n f + f n -/ rfl

set_option hygiene false in
macro "unraw" "[" ls:Lean.Parser.Tactic.simpLemma,* "]" loc:(Lean.Parser.Tactic.location)? : tactic =>
  `(tactic| simp only [rec_bool, rec_and, rec_or, rec_not, rec_nat, div_eq, mod_eq, beq_eq, ble_eq,
    force_eq, tb_eq, every_eq, total_eq, Nat.add_eq, Nat.sub_eq, Nat.mul_eq, Nat.pow_eq, Nat.land_eq,
    Nat.lor_eq, Nat.xor_eq, Nat.shiftLeft_eq', Nat.shiftRight_eq, Nat.succ_le_iff, Bool.and_eq_true,
    Bool.or_eq_true, decide_eq_true_eq, Bool.not_eq_true', and_assoc, implies_true, and_true,
    decide_eq_false_iff_not, $ls,*] $[$loc]?)

theorem testBit_minus (B X i : ℕ) : (B ^^^ B &&& X).testBit i = (B.testBit i && !X.testBit i) := by
  grind

theorem minus_lt {B w : ℕ} (X : ℕ) (h : B < 2 ^ w) : B ^^^ B &&& X < 2 ^ w :=
  Nat.xor_lt_two_pow h (Nat.and_le_left.trans_lt h)

theorem lt_of_testBit {B w i : ℕ} (h : B < 2 ^ w) (hi : B.testBit i) : i < w :=
  (Nat.pow_lt_pow_iff_right one_lt_two).1 ((Nat.ge_two_pow_of_testBit hi).trans_lt h)

theorem testBit_copies {B w : ℕ} (h : B < 2 ^ w) {n k : ℕ} (hk : k < w * n) :
    (B * ∑ i ∈ range n, 2 ^ (w * i)).testBit k = B.testBit (k % w) := by
  induction n generalizing k with
  --> hk : k < w * 0  ⊢ (B * ∑ i ∈ range 0, 2 ^ (w * i)).testBit k = B.testBit (k % w)
  | zero => cases hk
  | succ n ih =>
    --> ih : ∀ {k : ℕ}, k < w * n → (B * ∑ i ∈ range n, 2 ^ (w * i)).testBit k = B.testBit (k % w)
    --> hk : k < w * (n + 1)  ⊢ (B * ∑ i ∈ range (n + 1), 2 ^ (w * i)).testBit k = B.testBit (k % w)
    have : B * ∑ i ∈ range (n + 1), 2 ^ (w * i) = 2 ^ w * (B * ∑ i ∈ range n, 2 ^ (w * i)) + B := by
      simp only [sum_range_succ', mul_add, pow_add, ← sum_mul]; /-> ⊢ B * ((∑ i ∈ range n, 2 ^ (w * i)) * 2 ^ (w * 1)) + B * 2 ^ (w * 0) = … -/ ring
    rw [this, Nat.testBit_two_pow_mul_add _ h]
    --> ⊢ (if k < w then B.testBit k else (B * ∑ i ∈ range n, 2 ^ (w * i)).testBit (k - w)) = B.testBit (k % w)
    split_ifs with e
    --> e : k < w  ⊢ B.testBit k = B.testBit (k % w)
    · rw [Nat.mod_eq_of_lt e]
    --> e : ¬k < w  ⊢ (B * ∑ i ∈ range n, 2 ^ (w * i)).testBit (k - w) = B.testBit (k % w)
    · rw [ih (by rw [mul_add] at hk; omega), ← Nat.mod_eq_sub_mod (by omega)]

namespace World
variable (W : World)

def sites (B : ℕ) : Finset ℕ := {g ∈ range W.n | B.testBit g}

theorem mem_sites {B g : ℕ} : g ∈ W.sites B ↔ g < W.n ∧ B.testBit g := by simp [sites]

def node (g m : ℕ) : ℕ := W.base g + 2 * m

def Never (B g : ℕ) (s : Bool) : Prop := ∀ m < W.marks g, B.testBit (W.node g m + s.toNat) = false

theorem never_eq (B g : ℕ) (s : Bool) : W.never B g s.toNat ↔ W.Never B g s := by
  unraw [never, Never, node]

end World

namespace Book
variable (K : Book)

theorem testBit_cell (h : K.baseOk) {B i j : ℕ} (hB : B < 2 ^ K.width) (hi : i < K.width)
    (hj : j < K.width) :
    (B * K.r₁).testBit (K.cell i j) = B.testBit i ∧ (B * K.r₂).testBit (K.cell i j) = B.testBit j := by
  unraw [baseOk, cell] at h ⊢
  --> h : 0 < K.width ∧ K.r₁ = ∑ i ∈ range (K.width + 1), 2 ^ (K.width * i) ∧ K.r₂ = ∑ i ∈ range K.width, 2 ^ ((K.width + 1) * i) ∧ K.C.deg 0 = 0 ∧ K.C.den 0 = 1 ∧ K.C.pos 0 0 = 1 ∧ K.C.neg 0 0 = 0
  --> ⊢ (B * K.r₁).testBit ((i * (K.width + 1) + j * (K.width * K.width)) % (K.width * (K.width + 1))) = B.testBit i ∧ (B * K.r₂).testBit ((i * (K.width + 1) + j * (K.width * K.width)) % (K.width * (K.width + 1))) = B.testBit j
  obtain ⟨h0, h1, h2, -⟩ := h
  --> h0 : 0 < K.width;  h1 : K.r₁ = ∑ i ∈ range (K.width + 1), 2 ^ (K.width * i)
  --> h2 : K.r₂ = ∑ i ∈ range K.width, 2 ^ ((K.width + 1) * i)
  generalize K.width = w at *
  --> w : ℕ;  hB : B < 2 ^ w;  hi : i < w;  hj : j < w;  h0 : 0 < w
  --> h1 : K.r₁ = ∑ i ∈ range (w + 1), 2 ^ (w * i);  h2 : K.r₂ = ∑ i ∈ range w, 2 ^ ((w + 1) * i)
  --> ⊢ (B * K.r₁).testBit ((i * (w + 1) + j * (w * w)) % (w * (w + 1))) = B.testBit i ∧ (B * K.r₂).testBit ((i * (w + 1) + j * (w * w)) % (w * (w + 1))) = B.testBit j
  rw [h1, h2, testBit_copies hB (Nat.mod_lt _ (by positivity)), testBit_copies (by omega)
    ((Nat.mod_lt _ (by positivity)).trans_eq (mul_comm _ _))]
  --> ⊢ B.testBit ((i * (w + 1) + j * (w * w)) % (w * (w + 1)) % w) = B.testBit i ∧ B.testBit ((i * (w + 1) + j * (w * w)) % (w * (w + 1)) % (w + 1)) = B.testBit j
  constructor <;> congr 1
  --> ⊢ (i * (w + 1) + j * (w * w)) % (w * (w + 1)) % w = i
  · simp [← mul_assoc, mul_add i, Nat.mod_eq_of_lt hi]
  --> ⊢ (i * (w + 1) + j * (w * w)) % (w * (w + 1)) % (w + 1) = j
  · obtain ⟨w, rfl⟩ := Nat.exists_eq_add_one.2 h0
    --> hB : B < 2 ^ (w + 1);  hi : i < w + 1;  hj : j < w + 1;  h0 : 0 < w + 1
    --> h1 : K.r₁ = ∑ i ∈ range (w + 1 + 1), 2 ^ ((w + 1) * i)
    --> h2 : K.r₂ = ∑ i ∈ range (w + 1), 2 ^ ((w + 1 + 1) * i)
    --> ⊢ (i * (w + 1 + 1) + j * ((w + 1) * (w + 1))) % ((w + 1) * (w + 1 + 1)) % (w + 1 + 1) = j
    rw [show j * ((w + 1) * (w + 1)) = j + j * w * (w + 1 + 1) by ring]
    --> ⊢ (i * (w + 1 + 1) + (j + j * w * (w + 1 + 1))) % ((w + 1) * (w + 1 + 1)) % (w + 1 + 1) = j
    simp [hj.le]

def Apart (M B B' : ℕ) : Prop := ∀ i j, B.testBit i → B'.testBit j → ¬M.testBit (K.cell i j)

theorem apart_sound (h : K.baseOk) {M B B' : ℕ} (hB : B < 2 ^ K.width) (hB' : B' < 2 ^ K.width)
    (e : K.apart M B B') : K.Apart M B B' := fun i j hi hj => by
  --> ⊢ ¬M.testBit (K.cell i j) = true
  unraw [apart] at e
  --> e : B * K.r₁ &&& M &&& B' * K.r₂ = 0
  have k := fun {B} h' => K.testBit_cell (B := B) h h' (lt_of_testBit hB hi) (lt_of_testBit hB' hj)
  --> k : ∀ {B : ℕ}, B < 2 ^ K.width → (B * K.r₁).testBit (K.cell i j) = B.testBit i ∧ (B * K.r₂).testBit (K.cell i j) = B.testBit j
  simpa [k hB, k hB', hi, hj] using congrArg (·.testBit (K.cell i j)) e

structure WorldOk (W : World) : Prop where
  pos : 0 < W.len
  le : W.len ≤ W.n
  rule : ∀ k < W.rules, W.ruleOk (W.rule k)
  bond : ∀ g < W.n, W.bond g < K.C.spaces
  own : ∀ g < W.n, ∀ m < W.marks g, ∀ s : Bool,
    W.touch.testBit (K.cell g (W.node g m + s.toNat)) ∧ W.touch.testBit (K.cell (W.node g m + s.toNat) g)
  site : ∀ g < W.n, ∀ m < W.marks g, ∀ h < W.n, (W.kill (W.node g m)).testBit h = decide (g = h)
  symm : ∀ g < W.n, ∀ m < W.marks g, ∀ h < W.n, ∀ k < W.marks h, ∀ s : Bool,
    (W.kill (W.node g m)).testBit (W.node h k + s.toNat) =
      (W.kill (W.node h k)).testBit (W.node g m + (!s).toNat)
  touch : ∀ g < W.n, ∀ m < W.marks g, ∀ h < W.n, ∀ k < W.marks h, ∀ s u : Bool,
    ¬W.touch.testBit (K.cell (W.node g m + s.toNat) (W.node h k + u.toNat)) →
      ¬(W.kill (W.node g m)).testBit (W.node h k + u.toNat) ∧
      ¬(W.kill (W.node g m)).testBit (W.node h k + (!s).toNat) ∧ (g < W.len → (g + 1) % W.len = h → u = !s)

theorem worldOk_sound {W : World} (h : K.worldOk W) : K.WorldOk W := by
  unraw [worldOk, pairOk] at h
  obtain ⟨h1, h2, -, h3, h⟩ := h
  --> h1 : 0 < W.len;  h2 : W.len ≤ W.n;  h3 : ∀ i < W.rules, W.ruleOk (W.rule i) = true
  choose h4 _ h5 h6 h7 using h
  --> h4 : ∀ i < W.n, W.bond i < K.C.spaces;  h✝ : ∀ i < W.n, W.base i + 2 * W.marks i ≤ K.width
  --> h5 : ∀ i < W.n, ∀ i_1 < 2 * W.marks i, W.touch.testBit (K.cell i (W.base i + i_1)) = true ∧ W.touch.testBit (K.cell (W.base i + i_1) i) = true
  --> h6 : ∀ i < W.n, ∀ i_1 < W.marks i, W.kill (W.base i + 2 * i_1) % 2 ^ W.n = 2 ^ i
  refine ⟨h1, h2, h3, h4, fun g hg m hm s => ?_, fun g hg m hm h hh => ?_,
    fun g hg m hm h hh k hk s => ?_, fun g hg m hm h hh k hk s u => ?_⟩ <;> unfold World.node
  --> g : ℕ;  hg : g < W.n;  m : ℕ;  hm : m < W.marks g;  s : Bool
  --> ⊢ W.touch.testBit (K.cell g (W.base g + 2 * m + s.toNat)) = true ∧ W.touch.testBit (K.cell (W.base g + 2 * m + s.toNat) g) = true
  · rw [add_assoc]; /-> ⊢ W.touch.testBit (K.cell g (W.base g + (2 * m + s.toNat))) = true ∧ W.touch.testBit (K.cell (W.base g + (2 * m + s.toNat)) g) = true -/ exact h5 g hg _ (by have := s.toNat_le; /-> this : s.toNat ≤ 1  ⊢ 2 * m + s.toNat < 2 * W.marks g -/ omega)
  --> g : ℕ;  hg : g < W.n;  m : ℕ;  hm : m < W.marks g;  h : ℕ;  hh : h < W.n
  --> ⊢ (W.kill (W.base g + 2 * m)).testBit h = decide (g = h)
  · simpa [hh, Nat.testBit_two_pow] using congrArg (·.testBit h) (h6 g hg m hm)
  --> g : ℕ;  hg : g < W.n;  m : ℕ;  hm : m < W.marks g;  h : ℕ;  hh : h < W.n;  k : ℕ;  hk : k < W.marks h
  --> s : Bool
  --> ⊢ (W.kill (W.base g + 2 * m)).testBit (W.base h + 2 * k + s.toNat) = (W.kill (W.base h + 2 * k)).testBit (W.base g + 2 * m + (!s).toNat)
  · obtain ⟨a, b, -⟩ := h7 g hg m hm h hh k hk
    --> a : (W.kill (W.base g + 2 * m)).testBit (W.base h + 2 * k) = true → (W.kill (W.base h + 2 * k)).testBit (W.base g + 2 * m + 1) = true
    --> b : ¬(W.kill (W.base g + 2 * m)).testBit (W.base h + 2 * k) = true → (W.kill (W.base h + 2 * k)).testBit (W.base g + 2 * m + 1) = false
    obtain ⟨c, d, -⟩ := h7 h hh k hk g hg m hm
    --> c : (W.kill (W.base h + 2 * k)).testBit (W.base g + 2 * m) = true → (W.kill (W.base g + 2 * m)).testBit (W.base h + 2 * k + 1) = true
    --> d : ¬(W.kill (W.base h + 2 * k)).testBit (W.base g + 2 * m) = true → (W.kill (W.base g + 2 * m)).testBit (W.base h + 2 * k + 1) = false
    clear * - a b c d
    cases s <;> simp <;> grind
  --> g : ℕ;  hg : g < W.n;  m : ℕ;  hm : m < W.marks g;  h : ℕ;  hh : h < W.n;  k : ℕ;  hk : k < W.marks h
  --> s u : Bool
  --> ⊢ ¬W.touch.testBit (K.cell (W.base g + 2 * m + s.toNat) (W.base h + 2 * k + u.toNat)) = true → ¬(W.kill (W.base g + 2 * m)).testBit (W.base h + 2 * k + u.toNat) = true ∧ ¬(W.kill (W.base g + 2 * m)).testBit (W.base h + 2 * k + (!s).toNat) = true ∧ (g < W.len → (g + 1) % W.len = h → u = !s)
  · have := (h7 g hg m hm h hh k hk).2.2
    clear * - this
    cases s <;> cases u <;> simp <;> grind

structure Maps (σ : Iso) (B B' : ℕ) : Prop where
  dom : ∀ i, B.testBit i → σ.dom.testBit i
  cod : ∀ i, B'.testBit i → σ.cod.testBit i
  rel : ∀ i j, σ.dom.testBit i ∧ σ.cod.testBit j ∧ σ.rel.testBit (K.cell i j) → B'.testBit j = B.testBit i

theorem maps_sound (h : K.baseOk) {σ : Iso} (hd : σ.dom < 2 ^ K.width) (hc : σ.cod < 2 ^ K.width)
    {B B' : ℕ} (e : K.maps σ B B') : K.Maps σ B B' := by
  unraw [maps] at e
  --> e : B &&& σ.dom = B ∧ B' &&& σ.cod = B' ∧ B * K.r₁ &&& σ.rel = B' * K.r₂ &&& σ.rel
  obtain ⟨h1, h2, e⟩ := e
  --> h1 : B &&& σ.dom = B;  h2 : B' &&& σ.cod = B';  e : B * K.r₁ &&& σ.rel = B' * K.r₂ &&& σ.rel
  refine ⟨by rw [← h1]; simp, by rw [← h2]; simp, fun i j ⟨hi, hj, hr⟩ => ?_⟩
  --> i j : ℕ;  x✝ : σ.dom.testBit i = true ∧ σ.cod.testBit j = true ∧ σ.rel.testBit (K.cell i j) = true
  --> hi : σ.dom.testBit i = true;  hj : σ.cod.testBit j = true;  hr : σ.rel.testBit (K.cell i j) = true
  --> ⊢ B'.testBit j = B.testBit i
  have k := fun {B} h' => K.testBit_cell (B := B) h h' (lt_of_testBit hd hi) (lt_of_testBit hc hj)
  --> k : ∀ {B : ℕ}, B < 2 ^ K.width → (B * K.r₁).testBit (K.cell i j) = B.testBit i ∧ (B * K.r₂).testBit (K.cell i j) = B.testBit j
  simpa [k (h1 ▸ Nat.and_lt_two_pow B hd), k (h2 ▸ Nat.and_lt_two_pow B' hc), hr]
    using congrArg (·.testBit (K.cell i j)) e.symm

def du (r s : ℕ) : ℕ := if r.testBit 1 then K.C.dual s else s

structure SiteOk (σ : Iso) (W W' : World) (g h : ℕ) : Prop where
  lt : h < W'.n
  cod : σ.cod.testBit h
  inv : σ.inv h = g
  rel : σ.rel.testBit (K.cell g h)
  marks : W'.marks h = W.marks g
  ring : h < W'.len ↔ g < W.len
  rev : g < W.len → σ.act.testBit 0 → W'.bond h = K.du σ.act (W.bond ((g + 1) % W.len)) ∧
    W'.bond ((h + 1) % W'.len) = K.du σ.act (W.bond g) ∧
    (σ.dom.testBit ((g + 1) % W.len) → (σ.fwd ((g + 1) % W.len) + 1) % W'.len = h)
  fwd : g < W.len → ¬σ.act.testBit 0 → W'.bond h = K.du σ.act (W.bond g) ∧
    W'.bond ((h + 1) % W'.len) = K.du σ.act (W.bond ((g + 1) % W.len)) ∧
    (σ.dom.testBit ((g + 1) % W.len) → (h + 1) % W'.len = σ.fwd ((g + 1) % W.len))
  val : ∀ m < W.marks g, ∀ s : Bool, σ.dom.testBit (W.node g m + s.toNat) ∧
    σ.cod.testBit (W'.node h m + (s ^^ σ.act.testBit 1).toNat) ∧
    σ.rel.testBit (K.cell (W.node g m + s.toNat) (W'.node h m + (s ^^ σ.act.testBit 1).toNat))
  kill : ∀ m < W.marks g, K.Maps σ (W.kill (W.node g m) &&& σ.dom) (W'.kill (W'.node h m) &&& σ.cod)
  lab : ∀ m < W.marks g, g < W.len → W'.lab (W'.node h m) = W.lab (W.node g m) ^^^ σ.act ∨
    W'.lab (W'.node h m) ^^^ 1 = W.lab (W.node g m) ^^^ σ.act ∧ K.C.isSym (W'.lab (W'.node h m) / 4)

structure IsoOk (σ : Iso) (W W' : World) : Prop where
  src : K.WorldOk W
  dst : K.WorldOk W'
  act : σ.act < 4
  maps : ∀ {B B'}, K.maps σ B B' → K.Maps σ B B'
  site : ∀ g ∈ W.sites σ.dom, K.SiteOk σ W W' g (σ.fwd g)
  onto : ∀ h ∈ W'.sites σ.cod, ∃ g ∈ W.sites σ.dom, σ.fwd g = h

/-- The checks that do not depend on each other. -/
structure Static : Prop where
  base : K.baseOk
  world : ∀ w < K.worlds, K.worldOk (K.world w)
  iso : ∀ s < K.isos, K.isoOk (K.iso s)
  ident : ∀ i < K.idents, K.C.identOk (K.ident i)

variable {K}

theorem Static.worldOk (hK : K.Static) {w : ℕ} (hw : w < K.worlds) : K.WorldOk (K.world w) :=
  K.worldOk_sound (hK.world w hw)

theorem Static.isoOk (hK : K.Static) {s : ℕ} (hs : s < K.isos) :
    K.IsoOk (K.iso s) (K.world (K.iso s).src) (K.world (K.iso s).dst) := by
  have h := hK.iso s hs
  --> h : K.isoOk (K.iso s) = true
  generalize K.iso s = σ at *
  --> σ : Iso;  h : K.isoOk σ = true  ⊢ K.IsoOk σ (K.world σ.src) (K.world σ.dst)
  unraw [Book.isoOk] at h
  --> h : σ.src < K.worlds ∧ σ.dst < K.worlds ∧ σ.act < 4 ∧ σ.dom < 2 ^ K.width ∧ σ.cod < 2 ^ K.width ∧ (∀ i < (K.world σ.src).n, σ.dom.testBit i = true → K.siteOk σ (K.world σ.src) (K.world σ.dst) i (σ.fwd i) = true) ∧ ∀ i < (K.world σ.dst).n, σ.cod.testBit i = true → σ.inv i < (K.world σ.src).n ∧ σ.dom.testBit (σ.inv i) = true ∧ σ.fwd (σ.inv i) = i
  obtain ⟨h1, h2, h3, h4, h5, h6, h7⟩ := h
  --> h1 : σ.src < K.worlds;  h2 : σ.dst < K.worlds;  h3 : σ.act < 4;  h4 : σ.dom < 2 ^ K.width
  --> h5 : σ.cod < 2 ^ K.width
  --> h6 : ∀ i < (K.world σ.src).n, σ.dom.testBit i = true → K.siteOk σ (K.world σ.src) (K.world σ.dst) i (σ.fwd i) = true
  --> h7 : ∀ i < (K.world σ.dst).n, σ.cod.testBit i = true → σ.inv i < (K.world σ.src).n ∧ σ.dom.testBit (σ.inv i) = true ∧ σ.fwd (σ.inv i) = i
  have hm := @K.maps_sound hK.base σ h4 h5
  --> hm : ∀ {B B' : ℕ}, K.maps σ B B' = true → K.Maps σ B B'
  refine ⟨hK.worldOk h1, hK.worldOk h2, h3, hm, fun g hg => ?_, fun h hh => ⟨σ.inv h, ?_⟩⟩
  swap
  --> h : ℕ;  hh : h ∈ (K.world σ.dst).sites σ.cod
  --> ⊢ σ.inv h ∈ (K.world σ.src).sites σ.dom ∧ σ.fwd (σ.inv h) = h
  · rw [World.mem_sites] at *
    --> hh : h < (K.world σ.dst).n ∧ σ.cod.testBit h = true
    --> ⊢ (σ.inv h < (K.world σ.src).n ∧ σ.dom.testBit (σ.inv h) = true) ∧ σ.fwd (σ.inv h) = h
    exact and_assoc.2 (h7 h hh.1 hh.2)
  --> g : ℕ;  hg : g ∈ (K.world σ.src).sites σ.dom
  --> ⊢ K.SiteOk σ (K.world σ.src) (K.world σ.dst) g (σ.fwd g)
  rw [World.mem_sites] at hg
  --> hg : g < (K.world σ.src).n ∧ σ.dom.testBit g = true
  have h := h6 g hg.1 hg.2
  --> h : K.siteOk σ (K.world σ.src) (K.world σ.dst) g (σ.fwd g) = true
  unraw [siteOk, nodeOk] at h
  obtain ⟨a1, a0, a2, a3, a4, a5, a6, a7, h⟩ := h
  --> a1 : σ.fwd g < (K.world σ.dst).n;  a0 : σ.cod.testBit (σ.fwd g) = true;  a2 : σ.inv (σ.fwd g) = g
  --> a3 : σ.rel.testBit (K.cell g (σ.fwd g)) = true
  --> a4 : (K.world σ.dst).marks (σ.fwd g) = (K.world σ.src).marks g
  --> a5 : g < (K.world σ.src).len → σ.fwd g < (K.world σ.dst).len
  --> a6 : ¬g < (K.world σ.src).len → ¬σ.fwd g < (K.world σ.dst).len
  choose b1 b2 b3 b4 b5 b6 b7 b8 using h
  --> b1 : ∀ i < (K.world σ.src).marks g, σ.rel.testBit (K.cell ((K.world σ.src).base g + 2 * i) ((K.world σ.dst).base (σ.fwd g) + 2 * i + σ.act / 2)) = true
  --> b2 : ∀ i < (K.world σ.src).marks g, σ.rel.testBit (K.cell ((K.world σ.src).base g + 2 * i + 1) ((K.world σ.dst).base (σ.fwd g) + 2 * i + (1 - σ.act / 2))) = true
  --> b3 : ∀ i < (K.world σ.src).marks g, σ.dom.testBit ((K.world σ.src).base g + 2 * i) = true
  --> b4 : ∀ i < (K.world σ.src).marks g, σ.dom.testBit ((K.world σ.src).base g + 2 * i + 1) = true
  --> b5 : ∀ i < (K.world σ.src).marks g, σ.cod.testBit ((K.world σ.dst).base (σ.fwd g) + 2 * i) = true
  --> b6 : ∀ i < (K.world σ.src).marks g, σ.cod.testBit ((K.world σ.dst).base (σ.fwd g) + 2 * i + 1) = true
  --> b7 : ∀ i < (K.world σ.src).marks g, K.maps σ ((K.world σ.src).kill ((K.world σ.src).base g + 2 * i) &&& σ.dom) ((K.world σ.dst).kill ((K.world σ.dst).base (σ.fwd g) + 2 * i) &&& σ.cod) = true
  --> b8 : ∀ i < (K.world σ.src).marks g, g < (K.world σ.src).len → (K.world σ.dst).lab ((K.world σ.dst).base (σ.fwd g) + 2 * i) = (K.world σ.src).lab ((K.world σ.src).base g + 2 * i) ^^^ σ.act ∨ (K.world σ.dst).lab ((K.world σ.dst).base (σ.fwd g) + 2 * i) ^^^ 1 = (K.world σ.src).lab ((K.world σ.src).base g + 2 * i) ^^^ σ.act ∧ K.C.isSym ((K.world σ.dst).lab ((K.world σ.dst).base (σ.fwd g) + 2 * i) / 4) = true
  refine ⟨a1, a0, a2, a3, a4, ⟨not_imp_not.1 a6, a5⟩, fun h => (a7 h).1, fun h => (a7 h).2,
    fun m hm s => ?_, fun m h => hm (b7 m h), b8⟩
  --> hs : s✝ < K.isos;  m : ℕ;  hm : m < (K.world σ.src).marks g;  s : Bool
  --> ⊢ σ.dom.testBit ((K.world σ.src).node g m + s.toNat) = true ∧ σ.cod.testBit ((K.world σ.dst).node (σ.fwd g) m + (s ^^ σ.act.testBit 1).toNat) = true ∧ σ.rel.testBit (K.cell ((K.world σ.src).node g m + s.toNat) ((K.world σ.dst).node (σ.fwd g) m + (s ^^ σ.act.testBit 1).toNat)) = true
  have e : σ.act / 2 = (σ.act.testBit 1).toNat := by rw [Nat.toNat_testBit]; /-> ⊢ σ.act / 2 = σ.act / 2 ^ 1 % 2 -/ omega
  rw [e] at b1 b2
  --> b1 : ∀ i < (K.world σ.src).marks g, σ.rel.testBit (K.cell ((K.world σ.src).base g + 2 * i) (… + (σ.act.testBit 1).toNat)) = true
  --> b2 : ∀ i < (K.world σ.src).marks g, σ.rel.testBit (K.cell … (… + (1 - (σ.act.testBit 1).toNat))) = true
  generalize σ.act.testBit 1 = d at *
  --> d : Bool
  --> b1 : ∀ i < (K.world σ.src).marks g, σ.rel.testBit (K.cell ((K.world σ.src).base g + 2 * i) (… + d.toNat)) = true
  --> b2 : ∀ i < (K.world σ.src).marks g, σ.rel.testBit (K.cell … (… + (1 - d.toNat))) = true
  --> e : σ.act / 2 = d.toNat
  --> ⊢ … ∧ σ.cod.testBit ((K.world σ.dst).node (σ.fwd g) m + (s ^^ d).toNat) = true ∧ σ.rel.testBit (K.cell … ((K.world σ.dst).node (σ.fwd g) m + (s ^^ d).toNat)) = true
  cases s <;> cases d
  --> s : ℕ;  hs : s < K.isos
  --> b1 : ∀ i < (K.world σ.src).marks g, σ.rel.testBit (K.cell ((K.world σ.src).base g + 2 * i) (… + false.toNat)) = true
  --> b2 : ∀ i < (K.world σ.src).marks g, σ.rel.testBit (K.cell … (… + (1 - false.toNat))) = true
  --> e : σ.act / 2 = false.toNat
  --> ⊢ σ.dom.testBit ((K.world σ.src).node g m + false.toNat) = true ∧ σ.cod.testBit ((K.world σ.dst).node (σ.fwd g) m + (false ^^ false).toNat) = true ∧ σ.rel.testBit (K.cell ((K.world σ.src).node g m + false.toNat) ((K.world σ.dst).node (σ.fwd g) m + (false ^^ false).toNat)) = true
  exacts [⟨b3 m hm, b5 m hm, b1 m hm⟩, ⟨b3 m hm, b6 m hm, b1 m hm⟩, ⟨b4 m hm, b6 m hm, b2 m hm⟩,
    ⟨b4 m hm, b5 m hm, b2 m hm⟩]

end Book
end Exact
end

section -- Temple.Bdd
/-! Bounded measurable functions and kernels on finite measure spaces.
`fun_prop` proves `Bdd`, and `ip_expand` expands inner products bilinearly. -/

namespace Temple
open MeasureTheory Function Filter Topology
noncomputable section

variable {X Y : Type} [MeasurableSpace X] [MeasurableSpace Y]

/-- Bounded and measurable. -/
@[fun_prop] def Bdd (f : X → ℝ) : Prop := Measurable f ∧ ∃ C, ∀ x, |f x| ≤ C

variable {μ : Measure X} {ν : Measure Y} [IsFiniteMeasure μ] [IsFiniteMeasure ν] {f g h : X → ℝ}

namespace Bdd

@[fun_prop] theorem measurable (hf : Bdd f) : Measurable f := hf.1

@[fun_prop] theorem const (c : ℝ) : Bdd fun _ : X => c := ⟨measurable_const, _, fun _ => le_rfl⟩

@[fun_prop] theorem comp {g : Y → X} (hf : Bdd f) (hg : Measurable g) : Bdd fun y => f (g y) :=
  ⟨hf.1.comp hg, hf.2.imp fun _ h _ => h _⟩

theorem comp₂ {F : X → X → ℝ} {a b : Y → X} (hF : Bdd fun p : X × X => F p.1 p.2)
    (ha : Measurable a) (hb : Measurable b) : Bdd fun y => F (a y) (b y) := hF.comp (ha.prodMk hb)

theorem map {F : ℝ → ℝ} (hf : Bdd f) (hF : Continuous F) : Bdd fun x => F (f x) := by
  obtain ⟨hf, C, hC⟩ := hf
  --> hf : Measurable f;  C : ℝ;  hC : ∀ (x : X), |f x| ≤ C
  obtain ⟨D, hD⟩ := (isCompact_Icc (a := -C) (b := C)).exists_bound_of_continuousOn hF.continuousOn
  --> D : ℝ;  hD : ∀ x ∈ Set.Icc (-C) C, ‖F x‖ ≤ D
  exact ⟨by fun_prop, D, fun x => hD _ (abs_le.1 (hC x))⟩

@[fun_prop] theorem add (hf : Bdd f) (hg : Bdd g) : Bdd fun x => f x + g x :=
  let ⟨a, C, hC⟩ := hf; let ⟨b, D, hD⟩ := hg
  ⟨a.add b, C + D, fun x => by grw [abs_add_le, hC, hD]⟩

@[fun_prop] theorem mul (hf : Bdd f) (hg : Bdd g) : Bdd fun x => f x * g x :=
  let ⟨a, C, hC⟩ := hf; let ⟨b, D, hD⟩ := hg
  ⟨a.mul b, C * D, fun x => norm_mul_le_of_le (a₁ := f x) (a₂ := g x) (hC x) (hD x)⟩

@[fun_prop] theorem neg (hf : Bdd f) : Bdd fun x => -f x := hf.map continuous_neg

@[fun_prop] theorem abs (hf : Bdd f) : Bdd fun x => |f x| := hf.map continuous_abs

@[fun_prop] theorem pow (hf : Bdd f) (n : ℕ) : Bdd fun x => f x ^ n := hf.map (continuous_pow n)

@[fun_prop] theorem div_const (hf : Bdd f) (c : ℝ) : Bdd fun x => f x / c := hf.mul (const _)

@[fun_prop] theorem sub (hf : Bdd f) (hg : Bdd g) : Bdd fun x => f x - g x := hf.add hg.neg

@[fun_prop] theorem sum {ι : Type} (S : Finset ι) {f : ι → X → ℝ} (hf : ∀ i, Bdd (f i)) :
    Bdd fun x => ∑ i ∈ S, f i x := by
  induction S using Finset.cons_induction with
  --> ⊢ Bdd fun x => ∑ i ∈ ∅, f i x
  | empty => exact const 0
  --> a : ι;  h : a ∉ S;  ih : Bdd fun x => ∑ i ∈ S, f i x  ⊢ Bdd fun x => ∑ i ∈ Finset.cons a S h, f i x
  | cons a S h ih => simpa only [Finset.sum_cons] using (hf a).add ih

@[fun_prop] theorem prod {ι : Type} (S : Finset ι) {f : ι → X → ℝ} (hf : ∀ i, Bdd (f i)) :
    Bdd fun x => ∏ i ∈ S, f i x := …  -- left out, as it's much like another proof

theorem ite {p : X → Prop} [DecidablePred p] (hp : Measurable p) (hf : Bdd f) (hg : Bdd g) :
    Bdd fun x => if p x then f x else g x :=
  let ⟨a, C, hC⟩ := hf; let ⟨b, D, hD⟩ := hg
  ⟨.ite hp.setOf a b, max C D, fun x => by dsimp only; /-> ⊢ |if p x then f x else g x| ≤ max C D -/ split_ifs <;> simp [hC, hD]⟩

@[fun_prop] theorem integral {F : X → Y → ℝ} (hF : Bdd fun p : X × Y => F p.1 p.2) :
    Bdd fun x => ∫ y, F x y ∂ν :=
  let ⟨a, C, hC⟩ := hF
  ⟨a.stronglyMeasurable.integral_prod_right'.measurable, C * ν.real .univ, fun x =>
    norm_integral_le_of_norm_le_const (f := F x) (.of_forall fun y => hC (x, y))⟩

theorem memLp (hf : Bdd f) {p} : MemLp f p μ :=
  let ⟨a, C, hC⟩ := hf; .of_bound a.aestronglyMeasurable C (.of_forall hC)

theorem integrable (hf : Bdd f) : Integrable f μ := memLp_one_iff_integrable.1 hf.memLp

theorem integral_add (hf : Bdd f) (hg : Bdd g) : ∫ x, f x + g x ∂μ = ∫ x, f x ∂μ + ∫ x, g x ∂μ :=
  MeasureTheory.integral_add hf.integrable hg.integrable

theorem integral_sub (hf : Bdd f) (hg : Bdd g) : ∫ x, f x - g x ∂μ = ∫ x, f x ∂μ - ∫ x, g x ∂μ :=
  MeasureTheory.integral_sub hf.integrable hg.integrable

theorem integral_mono (hf : Bdd f) (hg : Bdd g) (h : ∀ x, f x ≤ g x) : ∫ x, f x ∂μ ≤ ∫ x, g x ∂μ :=
  MeasureTheory.integral_mono hf.integrable hg.integrable h

theorem swap {F : X → Y → ℝ} (hF : Bdd fun p : X × Y => F p.1 p.2) :
    ∫ x, ∫ y, F x y ∂ν ∂μ = ∫ y, ∫ x, F x y ∂μ ∂ν :=
  integral_integral_swap hF.integrable

end Bdd

def ip (μ : Measure X) (f g : X → ℝ) : ℝ := ∫ x, f x * g x ∂μ

def op (ν : Measure Y) (K : X → Y → ℝ) (f : Y → ℝ) (x : X) : ℝ := ip ν (K x) f

@[fun_prop] theorem bdd_ip {F G : X → Y → ℝ} (hF : Bdd fun p : X × Y => F p.1 p.2)
    (hG : Bdd fun p : X × Y => G p.1 p.2) : Bdd fun x => ip ν (F x) (G x) := .integral (hF.mul hG)

@[fun_prop] theorem bdd_op {K : X → Y → ℝ} {f : Y → ℝ} (hK : Bdd fun p : X × Y => K p.1 p.2)
    (hf : Bdd f) : Bdd (op ν K f) := bdd_ip hK (hf.comp measurable_snd)

theorem ip_comm (f g : X → ℝ) : ip μ f g = ip μ g f := by simp only [ip, mul_comm]

theorem ip_self_nonneg (μ : Measure X) (f : X → ℝ) : 0 ≤ ip μ f f :=
  integral_nonneg fun _ => mul_self_nonneg _

theorem ip_add (hf : Bdd f) (hg : Bdd g) (hh : Bdd h) :
    ip μ f (fun x => g x + h x) = ip μ f g + ip μ f h := by
  simp only [ip, mul_add, (hf.mul hg).integral_add (hf.mul hh)]

theorem ip_sub (hf : Bdd f) (hg : Bdd g) (hh : Bdd h) :
    ip μ f (fun x => g x - h x) = ip μ f g - ip μ f h := by
  simp only [ip, mul_sub, (hf.mul hg).integral_sub (hf.mul hh)]

theorem ip_mul (c : ℝ) : ip μ f (fun x => c * g x) = c * ip μ f g := by
  simp only [ip, mul_left_comm _ c, integral_const_mul]

theorem add_ip (hf : Bdd f) (hg : Bdd g) (hh : Bdd h) :
    ip μ (fun x => g x + h x) f = ip μ g f + ip μ h f := by simp only [ip_comm _ f, ip_add hf hg hh]

theorem sub_ip (hf : Bdd f) (hg : Bdd g) (hh : Bdd h) :
    ip μ (fun x => g x - h x) f = ip μ g f - ip μ h f := by simp only [ip_comm _ f, ip_sub hf hg hh]

theorem mul_ip (c : ℝ) : ip μ (fun x => c * g x) f = c * ip μ g f := by
  simp only [ip, mul_assoc, integral_const_mul]

theorem op_add {K : Y → X → ℝ} (hK : Bdd fun p : Y × X => K p.1 p.2) (hf : Bdd f) (hg : Bdd g) :
    op μ K (fun x => f x + g x) = fun y => op μ K f y + op μ K g y :=
  funext fun _ => ip_add (hK.comp measurable_prodMk_left) hf hg

theorem op_sub {K : Y → X → ℝ} (hK : Bdd fun p : Y × X => K p.1 p.2) (hf : Bdd f) (hg : Bdd g) :
    op μ K (fun x => f x - g x) = fun y => op μ K f y - op μ K g y :=
  funext fun _ => ip_sub (hK.comp measurable_prodMk_left) hf hg

theorem op_mul {K : Y → X → ℝ} (c : ℝ) : op μ K (fun x => c * f x) = fun y => c * op μ K f y :=
  funext fun _ => ip_mul c

set_option hygiene false in
macro "ip_expand" loc:(Lean.Parser.Tactic.location)? : tactic => `(tactic|
  simp (disch := fun_prop) only [op_add, op_sub, op_mul, ip_add, ip_sub, ip_mul, add_ip, sub_ip,
    mul_ip] $[$loc]?)

theorem ip_cauchy (hf : Bdd f) (hg : Bdd g) : ip μ f g ^ 2 ≤ ip μ f f * ip μ g g := by
  have h := discrim_le_zero (a := ip μ f f) (b := 2 * ip μ f g) (c := ip μ g g) fun t => by
    --> t : ℝ  ⊢ 0 ≤ ip μ f f * (t * t) + 2 * ip μ f g * t + ip μ g g
    have h := ip_self_nonneg μ fun x => t * f x + g x
    --> h : 0 ≤ ip μ (fun x => t * f x + g x) fun x => t * f x + g x
    ip_expand at h
    --> h : 0 ≤ t * (t * ip μ f f + ip μ g f) + (t * ip μ f g + ip μ g g)
    rw [ip_comm g f] at h
    --> h : 0 ≤ t * (t * ip μ f f + ip μ f g) + (t * ip μ f g + ip μ g g)
    linarith
  --> h : discrim (ip μ f f) (2 * ip μ f g) (ip μ g g) ≤ 0
  rw [discrim] at h
  --> h : (2 * ip μ f g) ^ 2 - 4 * ip μ f f * ip μ g g ≤ 0
  linarith

theorem ip_op {K : X → Y → ℝ} {g : Y → ℝ} (hK : Bdd fun p : X × Y => K p.1 p.2) (hf : Bdd f)
    (hg : Bdd g) : ip μ f (op ν K g) = ip ν (op μ (fun y x => K x y) f) g := by
  simp only [op, ip, ← integral_const_mul, ← integral_mul_const]
  --> ⊢ ∫ (x : X), ∫ (a : Y), f x * (K x a * g a) ∂ν ∂μ = ∫ (x : Y), ∫ (a : X), K a x * f a * g x ∂μ ∂ν
  rw [Bdd.swap (by fun_prop)]
  --> ⊢ ∫ (y : Y), ∫ (x : X), f x * (K x y * g y) ∂μ ∂ν = ∫ (x : Y), ∫ (a : X), K a x * f a * g x ∂μ ∂ν
  simp only [mul_assoc, mul_left_comm]

theorem ae_zero_of_ip (hf : Bdd f) (h : ip μ f f ≤ 0) : ∀ᵐ x ∂μ, f x = 0 :=
  ((integral_eq_zero_iff_of_nonneg (fun x => mul_self_nonneg (f x)) (hf.mul hf).integrable).1
    (h.antisymm (ip_self_nonneg μ f))).mono fun _ => mul_self_eq_zero.1

theorem ip_congr_ae (e : ∀ᵐ x ∂μ, g x = h x) : ip μ f g = ip μ f h :=
  integral_congr_ae (e.mono fun x hx => by simp only [hx])

/-- The trace of the `n`-th power of a kernel. -/
def ring (μ : Measure X) (E : X → X → ℝ) (n : ℕ) [NeZero n] : ℝ :=
  ∫ z : Fin n → X, ∏ i, E (z i) (z (i + 1)) ∂Measure.pi fun _ => μ

variable {E : X → X → ℝ}

theorem integral_cons {n : ℕ} {F : (Fin (n + 1) → X) → ℝ} (hF : Bdd F) :
    ∫ z, F z ∂Measure.pi (fun _ => μ) = ∫ x, ∫ z, F (Fin.cons x z) ∂Measure.pi (fun _ => μ) ∂μ := by
  have h := (measurePreserving_piFinSuccAbove (fun _ : Fin (n + 1) => μ) 0).symm
  --> h : MeasurePreserving (⇑(MeasurableEquiv.piFinSuccAbove (fun x => X) 0).symm) (μ.prod (Measure.pi fun j => μ)) (Measure.pi fun x => μ)
  rw [← h.integral_comp', integral_prod _ (hF.comp h.measurable).integrable]
  --> ⊢ ∫ (x : X), ∫ (y : Fin n → X), F ((MeasurableEquiv.piFinSuccAbove (fun x => X) 0).symm (x, y)) ∂Measure.pi fun j => μ ∂μ = …
  congr 1; ext x; congr 1; ext z
  --> x : X;  z : Fin n → X
  --> ⊢ F ((MeasurableEquiv.piFinSuccAbove (fun x => X) 0).symm (x, z)) = F (Fin.cons x z)
  exact congrArg F (Fin.insertNth_zero' _ _)

theorem iterate_op (hE : Bdd fun p : X × X => E p.1 p.2) (n : ℕ) (x y : X) :
    (op μ E)^[n] (E · y) x = ∫ z : Fin n → X,
      ∏ i, E (Fin.cons (α := fun _ => X) x z i) (Fin.snoc (α := fun _ => X) z y i)
        ∂Measure.pi fun _ => μ := by
  induction n generalizing x with
  --> ⊢ (op μ E)^[0] (fun x => E x y) x = ∫ (z : Fin 0 → X), … ∂Measure.pi fun x => μ
  | zero => simp [Fin.snoc, Measure.real]
  | succ n ih =>
    --> ih : ∀ (x : X), (op μ E)^[n] (fun x => E x y) x = ∫ (z : Fin n → X), ∏ i, E (Fin.cons x z i) (Fin.snoc z y i) ∂Measure.pi fun x => μ
    --> ⊢ (op μ E)^[n + 1] (fun x => E x y) x = ∫ (z : Fin (n + 1) → X), … ∂Measure.pi fun x => μ
    rw [integral_cons, iterate_succ_apply', op, ip]
    --> ⊢ ∫ (x_1 : X), E x x_1 * (op μ E)^[n] (fun x => E x y) x_1 ∂μ = ∫ (x_1 : X), ∫ (z : Fin n → X), ∏ i, E (Fin.cons x (Fin.cons x_1 z) i) (Fin.snoc (Fin.cons x_1 z) y i) ∂Measure.pi fun x => μ ∂μ
    · simp only [← Fin.cons_snoc_eq_snoc_cons, Fin.prod_univ_succ (n := n + 1), Fin.cons_zero,
        Fin.cons_succ, integral_const_mul, ih]
    --> ⊢ Bdd fun z => ∏ i, E (Fin.cons x z i) (Fin.snoc z y i)
    refine .prod _ fun i => hE.comp₂ ?_ ?_
    --> i : Fin (n + 1 + 1)  ⊢ Measurable fun z => Fin.cons x z i
    · cases i using Fin.cases <;> simp only [Fin.cons_zero, Fin.cons_succ] <;> fun_prop
    --> i : Fin (n + 1 + 1)  ⊢ Measurable fun z => Fin.snoc z y i
    · cases i using Fin.lastCases <;> simp only [Fin.snoc_last, Fin.snoc_castSucc] <;> fun_prop

theorem ring_eq (hE : Bdd fun p : X × X => E p.1 p.2) (n : ℕ) :
    ring μ E (n + 1) = ∫ x, (op μ E)^[n] (E · x) x ∂μ := by
  rw [ring, integral_cons (by fun_prop)]
  --> ⊢ ∫ (x : X), ∫ (z : Fin n → X), ∏ i, E (Fin.cons x z i) (Fin.cons x z (i + 1)) ∂Measure.pi fun x => μ ∂μ = …
  simp [iterate_op hE, Fin.snoc_eq_cons_rotate]

/-- The kernel of the power `n + 1` of a symmetric kernel. -/
def kpow (μ : Measure X) (E : X → X → ℝ) (n : ℕ) (x : X) : X → ℝ := (op μ E)^[n] (E x)

theorem kpow_succ (n : ℕ) (x : X) : kpow μ E (n + 1) x = op μ E (kpow μ E n x) :=
  iterate_succ_apply' _ _ _

theorem bdd_kpow (hE : Bdd fun p : X × X => E p.1 p.2) (n : ℕ) :
    Bdd fun p : X × X => kpow μ E n p.1 p.2 := by
  induction n with
  --> ⊢ Bdd fun p => kpow μ E 0 p.1 p.2
  | zero => exact hE
  --> ih : Bdd fun p => kpow μ E n p.1 p.2  ⊢ Bdd fun p => kpow μ E (n + 1) p.1 p.2
  | succ n ih => simp only [kpow_succ, op]; generalize kpow μ E n = F at ih; /-> F : X → X → ℝ;  ih : Bdd fun p => F p.1 p.2  ⊢ Bdd fun p => ip μ (E p.2) (F p.1) -/ fun_prop

structure SymKer (E : X → X → ℝ) : Prop where
  bdd : Bdd fun p : X × X => E p.1 p.2
  comm : ∀ x y, E x y = E y x

namespace SymKer
variable (hE : SymKer E)
include hE

theorem ip_op (hf : Bdd f) (hg : Bdd g) : ip μ f (op μ E g) = ip μ (op μ E f) g := by
  rw [Temple.ip_op hE.bdd hf hg, ← funext₂ hE.comm]

theorem bdd_row (n : ℕ) (x : X) : Bdd (kpow μ E n x) :=
  (bdd_kpow hE.bdd n).comp measurable_prodMk_left

theorem ip_kpow (m n : ℕ) (x y : X) :
    ip μ (kpow μ E m y) (kpow μ E n x) = kpow μ E (m + n + 1) x y := by
  induction m generalizing n with
  --> ⊢ ip μ (kpow μ E 0 y) (kpow μ E n x) = kpow μ E (0 + n + 1) x y
  | zero => rw [zero_add, kpow_succ]; /-> ⊢ ip μ (kpow μ E 0 y) (kpow μ E n x) = op μ E (kpow μ E n x) y -/ rfl
  | succ m ih =>
    --> ih : ∀ (n : ℕ), ip μ (kpow μ E m y) (kpow μ E n x) = kpow μ E (m + n + 1) x y
    --> ⊢ ip μ (kpow μ E (m + 1) y) (kpow μ E n x) = kpow μ E (m + 1 + n + 1) x y
    rw [kpow_succ, ← hE.ip_op (hE.bdd_row _ _) (hE.bdd_row _ _), ← kpow_succ, ih]
    --> ⊢ kpow μ E (m + (n + 1) + 1) x y = kpow μ E (m + 1 + n + 1) x y
    congr 1; /-> ⊢ m + (n + 1) + 1 = m + 1 + n + 1 -/ omega

theorem ring_eq (n : ℕ) : ring μ E (n + 1) = ∫ x, kpow μ E n x x ∂μ := by
  rw [Temple.ring_eq hE.bdd]
  --> ⊢ ∫ (x : X), (op μ E)^[n] (fun x_1 => E x_1 x) x ∂μ = ∫ (x : X), kpow μ E n x x ∂μ
  congr 1; ext x
  --> x : X  ⊢ (op μ E)^[n] (fun x_1 => E x_1 x) x = kpow μ E n x x
  rw [← funext (hE.comm x), kpow]

theorem ring_two_mul (n : ℕ) :
    ring μ E (2 * (n + 1)) = ∫ x, ip μ (kpow μ E n x) (kpow μ E n x) ∂μ := by
  simp only [hE.ip_kpow, ← two_mul]
  --> ⊢ ring μ E (2 * (n + 1)) = ∫ (x : X), kpow μ E (2 * n + 1) x x ∂μ
  exact hE.ring_eq _

/-- Reflection positivity. -/
theorem ring_double (n : ℕ) [NeZero n] : ring μ E (2 * (2 * n)) ≤ ring μ E (2 * n) ^ 2 := by
  obtain ⟨n, rfl⟩ := Nat.exists_eq_add_one_of_ne_zero (NeZero.ne n)
  --> ⊢ ring μ E (2 * (2 * (n + 1))) ≤ ring μ E (2 * (n + 1)) ^ 2
  refine (hE.ring_two_mul (2 * n + 1)).trans_le ?_
  --> ⊢ ∫ (x : X), ip μ (kpow μ E (2 * n + 1) x) (kpow μ E (2 * n + 1) x) ∂μ ≤ ring μ E (2 * (n + 1)) ^ 2
  have h := bdd_kpow (μ := μ) hE.bdd n
  --> h : Bdd fun p => kpow μ E n p.1 p.2
  simp only [two_mul n, ← funext (hE.ip_kpow n n _)]
  --> ⊢ ∫ (x : X), ip μ (fun x_1 => ip μ (kpow μ E n x_1) (kpow μ E n x)) fun x_1 => ip μ (kpow μ E n x_1) (kpow μ E n x) ∂μ ≤ ring μ E (2 * (n + 1)) ^ 2
  rw [hE.ring_two_mul, sq, ← integral_const_mul]
  --> ⊢ … ≤ ∫ (a : X), (∫ (x : X), ip μ (kpow μ E n x) (kpow μ E n x) ∂μ) * ip μ (kpow μ E n a) (kpow μ E n a) ∂μ
  generalize kpow μ E n = F at h
  --> F : X → X → ℝ;  h : Bdd fun p => F p.1 p.2
  --> ⊢ ∫ (x : X), ip μ (fun x_1 => ip μ (F x_1) (F x)) fun x_1 => ip μ (F x_1) (F x) ∂μ ≤ ∫ (a : X), (∫ (x : X), ip μ (F x) (F x) ∂μ) * ip μ (F a) (F a) ∂μ
  refine Bdd.integral_mono (by fun_prop) (by fun_prop) fun x => ?_
  --> x : X
  --> ⊢ (ip μ (fun x_1 => ip μ (F x_1) (F x)) fun x_1 => ip μ (F x_1) (F x)) ≤ (∫ (x : X), ip μ (F x) (F x) ∂μ) * ip μ (F x) (F x)
  rw [← integral_mul_const]
  --> ⊢ … ≤ ∫ (a : X), ip μ (F a) (F a) * ip μ (F x) (F x) ∂μ
  exact Bdd.integral_mono (by fun_prop) (by fun_prop) fun y =>
    (sq _).ge.trans (ip_cauchy (by fun_prop) (by fun_prop))

theorem ring_sq (n : ℕ) [NeZero n] : ring μ (fun x y => ip μ (E x) (E y)) n = ring μ E (2 * n) := by
  obtain ⟨n, rfl⟩ := Nat.exists_eq_add_one_of_ne_zero (NeZero.ne n)
  --> ⊢ ring μ (fun x y => ip μ (E x) (E y)) (n + 1) = ring μ E (2 * (n + 1))
  have := hE.bdd
  --> this : Bdd fun p => E p.1 p.2
  have e : ∀ n x, kpow μ (fun x y => ip μ (E x) (E y)) n x = kpow μ E (2 * n + 1) x := by
    intro n x
    --> x : X
    induction n with
    --> ⊢ kpow μ (fun x y => ip μ (E x) (E y)) 0 x = kpow μ E (2 * 0 + 1) x
    | zero => exact funext fun y => ip_comm _ _
    | succ n ih =>
      --> ih : kpow μ (fun x y => ip μ (E x) (E y)) n x = kpow μ E (2 * n + 1) x
      --> ⊢ kpow μ (fun x y => ip μ (E x) (E y)) (n + 1) x = kpow μ E (2 * (n + 1) + 1) x
      ext y
      --> y : X  ⊢ kpow μ (fun x y => ip μ (E x) (E y)) (n + 1) x y = kpow μ E (2 * (n + 1) + 1) x y
      rw [kpow_succ, ih, op, show 2 * (n + 1) = 1 + (2 * n + 1) by omega, ← hE.ip_kpow]
      --> ⊢ ip μ (fun y_1 => ip μ (E y) (E y_1)) (kpow μ E (2 * n + 1) x) = ip μ (kpow μ E 1 y) (kpow μ E (2 * n + 1) x)
      exact congrArg₂ _ (funext fun z => ip_comm _ _) rfl
  rw [ring_eq ⟨by fun_prop, fun _ _ => ip_comm _ _⟩]
  --> ⊢ ∫ (x : X), kpow μ (fun x x_1 => ip μ (E x) (E x_1)) n x x ∂μ = ring μ E (2 * (n + 1))
  simp only [e]
  --> ⊢ ∫ (x : X), kpow μ E (2 * n + 1) x x ∂μ = ring μ E (2 * (n + 1))
  exact (hE.ring_eq _).symm

end SymKer

theorem exists_maximiser {H : Type} [NormedAddCommGroup H] [InnerProductSpace ℝ H] [CompleteSpace H]
    [TopologicalSpace.SeparableSpace H] (μ : Measure X) [IsFiniteMeasure μ] {k : X → H} {C : ℝ}
    (hC : ∀ x, ‖k x‖ ≤ C) (hk : ∀ v, Measurable fun x => inner ℝ v (k x)) :
    ∃ v : H, ‖v‖ ≤ 1 ∧ ∀ w, ∫ x, inner ℝ w (k x) ^ 2 ∂μ ≤ (∫ x, inner ℝ v (k x) ^ 2 ∂μ) * ‖w‖ ^ 2 := by
  have hb : ∀ v : H, ‖v‖ ≤ 1 → ∀ᵐ x ∂μ, ‖inner ℝ v (k x) ^ 2‖ ≤ C ^ 2 := fun v hv =>
    .of_forall fun x => by grw [norm_pow, norm_inner_le_norm, hv, one_mul, hC]
  have hB : BddAbove ((fun v => ∫ x, inner ℝ v (k x) ^ 2 ∂μ) '' {v | ‖v‖ ≤ 1}) :=
    ⟨_, Set.forall_mem_image.2 fun v hv =>
      (le_abs_self _).trans (norm_integral_le_of_norm_le_const (hb v hv))⟩
  obtain ⟨q, -, hq, hv⟩ := exists_seq_tendsto_sSup (.image _ ⟨0, by simp⟩) hB
  --> q : ℕ → ℝ
  --> hq : Tendsto q atTop (𝓝 (sSup ((fun v => ∫ (x : X), inner ℝ v (k x) ^ 2 ∂μ) '' {v | ‖v‖ ≤ 1})))
  --> hv : ∀ (n : ℕ), q n ∈ (fun v => ∫ (x : X), inner ℝ v (k x) ^ 2 ∂μ) '' {v | ‖v‖ ≤ 1}
  choose v hv e using hv
  --> v : ℕ → H;  hv : ∀ (n : ℕ), v n ∈ {v | ‖v‖ ≤ 1}
  --> e : ∀ (n : ℕ), (fun v => ∫ (x : X), inner ℝ v (k x) ^ 2 ∂μ) (v n) = q n
  obtain rfl := funext e
  --> hq : Tendsto (fun x => … (v x)) atTop (𝓝 (sSup ((fun v => ∫ (x : X), inner ℝ v (k x) ^ 2 ∂μ) '' {v | ‖v‖ ≤ 1})))
  --> e : ∀ (n : ℕ), … = (fun x => (fun v => ∫ (x : X), inner ℝ v (k x) ^ 2 ∂μ) (v x)) n
  obtain ⟨a, ha, s, hs, hl⟩ := WeakDual.isSeqCompact_closedBall ℝ H 0 1
    (x := fun n => (InnerProductSpace.toDual ℝ H (v n)).toWeakDual) (by simpa using hv)
  --> a : WeakDual ℝ H;  ha : a ∈ ⇑WeakDual.toStrongDual ⁻¹' Metric.closedBall 0 1;  s : ℕ → ℕ
  --> hs : StrictMono s
  --> hl : Tendsto ((fun n => StrongDual.toWeakDual ((InnerProductSpace.toDual ℝ H) (v n))) ∘ s) atTop (𝓝 a)
  obtain ⟨a, rfl⟩ := StrongDual.toWeakDual.surjective.comp (InnerProductSpace.toDual ℝ H).surjective a
  --> a : H;  ha : (⇑StrongDual.toWeakDual ∘ ⇑(InnerProductSpace.toDual ℝ H)) a ∈ …
  --> hl : Tendsto … atTop (𝓝 ((⇑StrongDual.toWeakDual ∘ ⇑(InnerProductSpace.toDual ℝ H)) a))
  refine ⟨a, by simpa using ha, fun w => ?_⟩
  --> w : H  ⊢ ∫ (x : X), inner ℝ w (k x) ^ 2 ∂μ ≤ (∫ (x : X), inner ℝ a (k x) ^ 2 ∂μ) * ‖w‖ ^ 2
  rw [tendsto_nhds_unique (tendsto_integral_of_dominated_convergence
    (f := fun x => inner ℝ a (k x) ^ 2) _
    (fun n => ((hk _).pow_const 2).aestronglyMeasurable) (integrable_const _)
    (fun n => hb _ (hv (s n))) (.of_forall fun x =>
      (((WeakDual.eval_continuous (k x)).tendsto _).comp hl).pow 2)) (hq.comp hs.tendsto_atTop)]
  --> ⊢ ∫ (x : X), inner ℝ w (k x) ^ 2 ∂μ ≤ sSup ((fun v => ∫ (x : X), inner ℝ v (k x) ^ 2 ∂μ) '' {v | ‖v‖ ≤ 1}) * ‖w‖ ^ 2
  rcases eq_or_ne w 0 with rfl | hw
  --> ⊢ ∫ (x : X), inner ℝ 0 (k x) ^ 2 ∂μ ≤ … * ‖0‖ ^ 2
  · simp
  --> hw : w ≠ 0
  rw [← inv_mul_le_iff₀' (by positivity)]
  --> ⊢ (‖w‖ ^ 2)⁻¹ * ∫ (x : X), inner ℝ w (k x) ^ 2 ∂μ ≤ …
  exact le_csSup hB ⟨‖w‖⁻¹ • w, by simp [norm_smul, hw],
    by simp [inner_smul_left, mul_pow, integral_const_mul]⟩

theorem SymKer.exists_sq_eigen (hE : SymKer E) (μ : Measure X) [IsFiniteMeasure μ] [IsSeparable μ] :
    ∃ g, Bdd g ∧ (∀ f, Bdd f → ip μ (op μ E f) (op μ E f) ≤ ip μ g g * ip μ f f) ∧
      ip μ g g ^ 2 ≤ ip μ (op μ E g) (op μ E g) := by
  have : Fact ((2 : ENNReal) ≠ ⊤) := ⟨by simp⟩
  obtain ⟨hm, C, hC⟩ := hE.bdd
  --> hm : Measurable fun p => E p.1 p.2;  C : ℝ;  hC : ∀ (x : X × X), |(fun p => E p.1 p.2) x| ≤ C
  have hk : ∀ x, MemLp (E x) 2 μ := fun x => (hE.bdd_row (μ := μ) 0 x).memLp
  have e : ∀ (v : Lp ℝ 2 μ) {f} (hf : MemLp f 2 μ), inner ℝ v (hf.toLp f) = ip μ f v :=
    fun v f hf => integral_congr_ae (hf.coeFn_toLp.mono fun x hx => by simp [hx])
  have h1 : ∀ v : Lp ℝ 2 μ, Measurable fun x => ip μ (E x) v := fun v =>
    (hm.stronglyMeasurable.mul
      ((Lp.stronglyMeasurable v).comp_measurable measurable_snd)).integral_prod_right'.measurable
  obtain ⟨D, hD⟩ : ∃ D, ∀ x, ‖(hk x).toLp _‖ ≤ D := ⟨_, fun x => Lp.norm_le_of_ae_bound (abs_nonneg C)
    ((hk x).coeFn_toLp.mono fun y hy => hy ▸ (hC (x, y)).trans (le_abs_self C))⟩
  --> D : ℝ;  hD : ∀ (x : X), ‖MemLp.toLp (E x) ⋯‖ ≤ D
  obtain ⟨v, hv, h⟩ := exists_maximiser μ hD (by simpa only [e] using h1)
  --> v : ↥(Lp ℝ 2 μ);  hv : ‖v‖ ≤ 1
  --> h : ∀ (w : ↥(Lp ℝ 2 μ)), ∫ (x : X), inner ℝ w (MemLp.toLp (E x) ⋯) ^ 2 ∂μ ≤ (∫ (x : X), inner ℝ v (MemLp.toLp (E x) ⋯) ^ 2 ∂μ) * ‖w‖ ^ 2
  have hg : Bdd (op μ E v) := ⟨h1 v, D, fun x => by
    --> x : X  ⊢ |op μ E (↑↑v) x| ≤ D
    grw [op, ← e v (hk x), abs_real_inner_le_norm, hv, one_mul, hD]⟩
  refine ⟨_, hg, fun f hf => ?_, ?_⟩
  --> f : X → ℝ;  hf : Bdd f  ⊢ ip μ (op μ E f) (op μ E f) ≤ ip μ (op μ E ↑↑v) (op μ E ↑↑v) * ip μ f f
  · simpa only [← real_inner_self_eq_norm_sq, e, ip_congr_ae (hf.memLp (p := 2)).coeFn_toLp,
      sq (ip _ _ _)] using! h (hf.memLp.toLp f)
  --> ⊢ ip μ (op μ E ↑↑v) (op μ E ↑↑v) ^ 2 ≤ ip μ (op μ E (op μ E ↑↑v)) (op μ E (op μ E ↑↑v))
  have hh : MemLp (op μ E (op μ E v)) 2 μ := (bdd_op hE.bdd hg).memLp
  have h2 : ∀ g, Bdd g → ip μ g (op μ E v) = ip μ (op μ E g) v := by
    intro g hg
    --> g : X → ℝ;  hg : Bdd g
    obtain ⟨a, A, hA⟩ := (hg.comp measurable_fst).mul hE.bdd
    --> a : Measurable fun x => g x.1 * E x.1 x.2;  A : ℝ
    --> hA : ∀ (x : X × X), |(fun x => g x.1 * E x.1 x.2) x| ≤ A
    simp only [op, ip, ← integral_const_mul, ← integral_mul_const, ← mul_assoc]
    --> ⊢ ∫ (x : X), ∫ (a : X), g x * E x a * ↑↑v a ∂μ ∂μ = ∫ (x : X), ∫ (a : X), E x a * g a * ↑↑v x ∂μ ∂μ
    rw [integral_integral_swap ((((Lp.memLp v).integrable one_le_two).comp_snd μ).bdd_mul
      a.aestronglyMeasurable (.of_forall hA))]
    --> ⊢ ∫ (y : X), ∫ (x : X), g x * E x y * ↑↑v y ∂μ ∂μ = ∫ (x : X), ∫ (a : X), E x a * g a * ↑↑v x ∂μ ∂μ
    simp only [mul_comm (g _), hE.comm]
  rw [h2 _ hg, ← ip_congr_ae hh.coeFn_toLp, ← e _ hh, ← e _ hh, real_inner_self_eq_norm_sq]
  --> ⊢ inner ℝ v (MemLp.toLp (op μ E (op μ E ↑↑v)) hh) ^ 2 ≤ ‖MemLp.toLp (op μ E (op μ E ↑↑v)) hh‖ ^ 2
  grw [← sq_abs, abs_real_inner_le_norm, hv, one_mul]

/-- The norm of a symmetric kernel operator is attained at an eigenfunction. -/
theorem SymKer.exists_eigen (hE : SymKer E) (μ : Measure X) [IsFiniteMeasure μ] [IsSeparable μ] :
    ∃ l : ℝ, (∀ f, Bdd f → ip μ (op μ E f) (op μ E f) ≤ l ^ 2 * ip μ f f) ∧
      (l ≠ 0 → ∃ u, Bdd u ∧ ip μ u u = 1 ∧ op μ E u = fun x => l * u x) := by
  obtain ⟨g, hg, h1, h2⟩ := hE.exists_sq_eigen μ
  --> g : X → ℝ;  hg : Bdd g;  h1 : ∀ (f : X → ℝ), Bdd f → ip μ (op μ E f) (op μ E f) ≤ ip μ g g * ip μ f f
  --> h2 : ip μ g g ^ 2 ≤ ip μ (op μ E g) (op μ E g)
  have := hE.bdd
  --> this : Bdd fun p => E p.1 p.2
  obtain ⟨l, e, hl⟩ : ∃ l, l ^ 2 = ip μ g g ∧ 0 ≤ l * ip μ g (op μ E g) := by
    have e := Real.sq_sqrt (ip_self_nonneg μ g)
    --> e : √(ip μ g g) ^ 2 = ip μ g g
    rcases le_total 0 (√(ip μ g g) * ip μ g (op μ E g)) with h | h
    --> h : 0 ≤ √(ip μ g g) * ip μ g (op μ E g)
    exacts [⟨_, e, h⟩, ⟨_, (neg_sq _).trans e, by linarith⟩]
  rw [← e] at h1 h2
  --> h2 : (l ^ 2) ^ 2 ≤ ip μ (op μ E g) (op μ E g)
  --> h1 : ∀ (f : X → ℝ), Bdd f → ip μ (op μ E f) (op μ E f) ≤ l ^ 2 * ip μ f f
  have hh : Bdd (op μ E g) := by fun_prop
  have h3 := ae_zero_of_ip (μ := μ) (f := fun x => op μ E (op μ E g) x - l ^ 2 * g x) (by fun_prop) (by
    --> ⊢ (ip μ (fun x => op μ E (op μ E g) x - l ^ 2 * g x) fun x => op μ E (op μ E g) x - l ^ 2 * g x) ≤ 0
    ip_expand
    --> ⊢ ip μ (op μ E (op μ E g)) (op μ E (op μ E g)) - l ^ 2 * ip μ g (op μ E (op μ E g)) - l ^ 2 * (ip μ (op μ E (op μ E g)) g - l ^ 2 * ip μ g g) ≤ 0
    rw [ip_comm _ g, hE.ip_op hg hh, ← e]
    --> ⊢ … - l ^ 2 * ip μ (op μ E g) (op μ E g) - l ^ 2 * (ip μ (op μ E g) (op μ E g) - l ^ 2 * l ^ 2) ≤ 0
    linear_combination h1 _ hh + l ^ 2 * h2)
  --> h3 : ∀ᵐ (x : X) ∂μ, op μ E (op μ E g) x - l ^ 2 * g x = 0
  have h4 : op μ E (op μ E (op μ E g)) = fun x => l ^ 2 * op μ E g x :=
    funext fun x => (ip_congr_ae (h3.mono fun _ => sub_eq_zero.1)).trans (ip_mul _)
  refine ⟨l, h1, fun l0 => ?_⟩
  --> l0 : l ≠ 0  ⊢ ∃ u, Bdd u ∧ ip μ u u = 1 ∧ op μ E u = fun x => l * u x
  obtain ⟨u, hu, u0, eu⟩ : ∃ u, Bdd u ∧ 0 < ip μ g u ∧ op μ E u = fun x => l * u x := by
    refine ⟨fun x => op μ E (op μ E g) x + l * op μ E g x, by fun_prop, ?_, ?_⟩ <;> ip_expand
    --> ⊢ 0 < ip μ g (op μ E (op μ E g)) + l * ip μ g (op μ E g)
    · grw [hE.ip_op hg hh, ← h2]; /-> ⊢ 0 < (l ^ 2) ^ 2 + l * ip μ g (op μ E g) -/ positivity
    --> ⊢ (fun y => op μ E (op μ E (op μ E g)) y + l * op μ E (op μ E g) y) = fun x => l * (op μ E (op μ E g) x + l * op μ E g x)
    · rw [h4]; ext x; /-> x : X  ⊢ (fun x => l ^ 2 * op μ E g x) x + l * op μ E (op μ E g) x = l * (op μ E (op μ E g) x + l * op μ E g x) -/ ring
  have u1 : 0 < ip μ u u :=
    pos_of_mul_pos_right ((pow_pos u0 2).trans_le (ip_cauchy hg hu)) (ip_self_nonneg _ _)
  refine ⟨fun x => (√(ip μ u u))⁻¹ * u x, by fun_prop, ?_, ?_⟩ <;> ip_expand
  --> ⊢ (√(ip μ u u))⁻¹ * ((√(ip μ u u))⁻¹ * ip μ u u) = 1
  · rw [← mul_assoc, ← mul_inv, Real.mul_self_sqrt u1.le, inv_mul_cancel₀ u1.ne']
  --> ⊢ (fun y => (√(ip μ u u))⁻¹ * op μ E u y) = fun x => l * ((√(ip μ u u))⁻¹ * u x)
  · simp only [eu, mul_left_comm]

end
end Temple
end

section -- Exact.Int
/-! Matrix integrals over finitely many marked times. -/

namespace Exact
open Temple MeasureTheory Matrix Finset Function
noncomputable section

section
variable {X Y : Type} [MeasurableSpace X] [MeasurableSpace Y] {N : ℕ}

@[fun_prop] def BddM (F : X → Mat N) : Prop := ∀ i j, Bdd fun x => F x i j

def mint (μ : Measure X) (F : X → Mat N) : Mat N := of fun i j => ∫ x, F x i j ∂μ

def tp (r : ℕ) (A : Mat N) : Mat N := if r.testBit 0 then Aᵀ else A

variable {μ : Measure X} {ν : Measure Y} [IsFiniteMeasure μ] [IsFiniteMeasure ν] {F G : X → Mat N}

open Classical in
def ind (p : Prop) : ℝ := if p then 1 else 0

@[simp] theorem ind_true : ind True = 1 := if_pos trivial

@[simp] theorem ind_false : ind False = 0 := if_neg id

theorem ind_and (p q : Prop) : ind (p ∧ q) = ind p * ind q := by by_cases h : p <;> simp [h]

theorem ind_forall {ι : Type} (S : Finset ι) (p : ι → Prop) :
    ind (∀ i ∈ S, p i) = ∏ i ∈ S, ind (p i) := by
  induction S using Finset.cons_induction <;> simp [ind_and, *]

theorem ind_smul_congr {p : Prop} {A B : Mat N} (h : p → A = B) : ind p • A = ind p • B := by
  by_cases hp : p <;> simp [hp, h]

@[fun_prop] theorem bdd_ind {p : X → Prop} (h : Measurable p) : Bdd fun x => ind (p x) := by
  classical exact .ite h (.const _) (.const _)

namespace BddM

@[fun_prop] theorem const (A : Mat N) : BddM fun _ : X => A := fun _ _ => .const _

@[fun_prop] theorem comp {g : Y → X} (hF : BddM F) (hg : Measurable g) : BddM fun y => F (g y) :=
  fun i j => (hF i j).comp hg

@[fun_prop] theorem add (hF : BddM F) (hG : BddM G) : BddM fun x => F x + G x :=
  fun i j => (hF i j).add (hG i j)

@[fun_prop] theorem sub (hF : BddM F) (hG : BddM G) : BddM fun x => F x - G x :=
  fun i j => (hF i j).sub (hG i j)

@[fun_prop] theorem mul (hF : BddM F) (hG : BddM G) : BddM fun x => F x * G x :=
  fun i j => by simp only [Matrix.mul_apply]; /-> ⊢ Bdd fun x => ∑ j_1, F x i j_1 * G x j_1 j -/ exact .sum _ fun k => (hF i k).mul (hG k j)

@[fun_prop] theorem smul {f : X → ℝ} (hf : Bdd f) (hG : BddM G) : BddM fun x => f x • G x :=
  fun i j => hf.mul (hG i j)

@[fun_prop] theorem transpose (hF : BddM F) : BddM fun x => (F x)ᵀ := fun i j => hF j i

@[fun_prop] theorem tp (r : ℕ) (hF : BddM F) : BddM fun x => tp r (F x) := by
  unfold Exact.tp; /-> ⊢ BddM fun x => if r.testBit 0 = true then (F x)ᵀ else F x -/ split <;> fun_prop

@[fun_prop] theorem sum {ι : Type} (S : Finset ι) {F : ι → X → Mat N} (hF : ∀ i, BddM (F i)) :
    BddM fun x => ∑ i ∈ S, F i x := fun i j => by
  --> ⊢ Bdd fun x => (fun x => ∑ i ∈ S, F i x) x i j
  simp only [Matrix.sum_apply]; /-> ⊢ Bdd fun x => ∑ c ∈ S, F c x i j -/ exact .sum _ fun k => hF k i j

@[fun_prop] theorem trace (hF : BddM F) : Bdd fun x => trace (F x) := .sum _ fun i => hF i i

@[fun_prop] theorem single (a b : Fin N) {f : X → ℝ} (hf : Bdd f) : BddM fun x => single a b (f x) :=
  fun _ _ => .ite measurable_const hf (.const _)

@[fun_prop] theorem mint {F : X → Y → Mat N} (hF : BddM fun p : X × Y => F p.1 p.2) :
    BddM fun x => mint ν (F x) := fun i j => .integral (hF i j)

end BddM

@[simp] theorem mint_zero : mint μ (fun _ => (0 : Mat N)) = 0 := by ext; /-> i✝ j✝ : Fin N  ⊢ mint μ (fun x => 0) i✝ j✝ = 0 i✝ j✝ -/ simp [mint]

theorem mint_smul (c : ℝ) : mint μ (fun x => c • F x) = c • mint μ F := by
  ext; /-> i✝ j✝ : Fin N  ⊢ mint μ (fun x => c • F x) i✝ j✝ = (c • mint μ F) i✝ j✝ -/ simp [mint, integral_const_mul]

theorem mint_smul_const (f : X → ℝ) (A : Mat N) : mint μ (fun x => f x • A) = (∫ x, f x ∂μ) • A := by
  ext; /-> i✝ j✝ : Fin N  ⊢ mint μ (fun x => f x • A) i✝ j✝ = ((∫ (x : X), f x ∂μ) • A) i✝ j✝ -/ simp [mint, integral_mul_const]

theorem mint_tp (r : ℕ) : mint μ (fun x => tp r (F x)) = tp r (mint μ F) := by
  unfold tp; /-> ⊢ (mint μ fun x => if r.testBit 0 = true then (F x)ᵀ else F x) = if r.testBit 0 = true then (mint μ F)ᵀ else mint μ F -/ split <;> rfl

theorem mint_add (hF : BddM F) (hG : BddM G) : mint μ (fun x => F x + G x) = mint μ F + mint μ G :=
  Matrix.ext fun i j => (hF i j).integral_add (hG i j)

theorem mint_sum {ι : Type} (S : Finset ι) {F : ι → X → Mat N} (hF : ∀ i, BddM (F i)) :
    mint μ (fun x => ∑ i ∈ S, F i x) = ∑ i ∈ S, mint μ (F i) := by
  ext i j
  --> i j : Fin N  ⊢ mint μ (fun x => ∑ i ∈ S, F i x) i j = (∑ i ∈ S, mint μ (F i)) i j
  simp only [mint, Matrix.sum_apply, of_apply, integral_finsetSum _ fun k _ => (hF k i j).integrable]

theorem mul_mint (A : Mat N) (hF : BddM F) : mint μ (fun x => A * F x) = A * mint μ F := by
  ext i j
  --> i j : Fin N  ⊢ mint μ (fun x => A * F x) i j = (A * mint μ F) i j
  simp only [mint, Matrix.mul_apply, of_apply, integral_const_mul,
    integral_finsetSum _ fun k _ => (hF k j).integrable.const_mul _]

theorem mint_mul (A : Mat N) (hF : BddM F) : mint μ (fun x => F x * A) = mint μ F * A := by
  ext i j
  --> i j : Fin N  ⊢ mint μ (fun x => F x * A) i j = (mint μ F * A) i j
  simp only [mint, Matrix.mul_apply, of_apply, integral_mul_const,
    integral_finsetSum _ fun k _ => (hF i k).integrable.mul_const _]

theorem trace_mint (hF : BddM F) : trace (mint μ F) = ∫ x, trace (F x) ∂μ :=
  (integral_finsetSum _ fun k _ => (hF k k).integrable).symm

theorem mint_congr (h : ∀ᵐ x ∂μ, F x = G x) : mint μ F = mint μ G :=
  Matrix.ext fun _ _ => integral_congr_ae (h.mono fun _ e => by simp only [e])

theorem mint_equiv {e : Y ≃ᵐ X} (h : MeasurePreserving e ν μ) (F : X → Mat N) :
    mint ν (fun y => F (e y)) = mint μ F := Matrix.ext fun i j => h.integral_comp' (F · i j)

end

/-- An abstract copy of `[0,1]`. -/
structure Line (X : Type) [MeasurableSpace X] [LinearOrder X] where
  μ : Measure X
  finite : IsFiniteMeasure μ
  top : X
  flip : X → X
  time : X → ℝ
  le_top : ∀ t, t ≤ top
  ae_ne : ∀ t, ∀ᵐ s ∂μ, s ≠ t
  meas_le : Measurable fun p : X × X => p.1 ≤ p.2
  flip_flip : ∀ t, flip (flip t) = t
  flip_le : ∀ s t, flip s ≤ flip t ↔ t ≤ s
  flip_μ : MeasurePreserving flip μ μ
  time_flip : ∀ t, time (flip t) = 1 - time t
  time_mem : ∀ t, time t ∈ Set.Icc 0 1
  time_mono : Monotone time
  time_μ : MeasurePreserving time μ (volume.restrict (Set.Icc 0 1))
  back : ∃ f, Measurable f ∧ ∀ᵐ t ∂μ, f (time t) = t

abbrev Cfg (X : Type) := ℕ → X × ℕ

variable {X : Type} [MeasurableSpace X] [LinearOrder X] {N : ℕ}

/-- `x` is `x₀` with the sites `S` put in general position. -/
structure Gen (q : ℕ → ℕ) (S : Finset ℕ) (T : Finset X) (x₀ x : Cfg X) : Prop where
  out : ∀ g ∉ S, x g = x₀ g
  mark : ∀ g ∈ S, (x g).2 < q g
  avoid : ∀ g ∈ S, (x g).1 ∉ T
  inj : ∀ g ∈ S, ∀ h ∈ S, (x g).1 = (x h).1 → g = h

namespace Line
variable (L : Line X) {q q' : ℕ → ℕ} {S S' : Finset ℕ} {f f' : Cfg X → Mat N} {x₀ x₀' : Cfg X}

instance isFinite : IsFiniteMeasure L.μ := L.finite

def fl (r : ℕ) (t : X) : X := if r.testBit 1 then L.flip t else t

@[simp] theorem fl_fl (r : ℕ) (t : X) : L.fl r (L.fl r t) = t := by
  unfold fl; /-> ⊢ (if r.testBit 1 = true then L.flip (if r.testBit 1 = true then L.flip t else t) else if r.testBit 1 = true then L.flip t else t) = t -/ split <;> simp [L.flip_flip]

@[simp] theorem fl_zero (t : X) : L.fl 0 t = t := rfl

theorem fl_μ (r : ℕ) : MeasurePreserving (L.fl r) L.μ L.μ := by
  unfold fl; split; /-> h✝ : r.testBit 1 = true  ⊢ MeasurePreserving (fun t => L.flip t) L.μ L.μ -/ exacts [L.flip_μ, .id _]

@[fun_prop] theorem meas_fl (r : ℕ) : Measurable (L.fl r) := (L.fl_μ r).measurable

@[fun_prop] theorem meas_flip : Measurable L.flip := L.flip_μ.measurable

@[fun_prop] theorem bdd_time : Bdd L.time :=
  ⟨L.time_μ.measurable, 1, fun t => (abs_of_nonneg (L.time_mem t).1).trans_le (L.time_mem t).2⟩

def flEquiv (r : ℕ) : X ≃ᵐ X := .ofInvolutive _ (L.fl_fl r) (L.meas_fl r)

theorem integral_fl (r : ℕ) (f : X → ℝ) : ∫ t, f (L.fl r t) ∂L.μ = ∫ t, f t ∂L.μ :=
  MeasurePreserving.integral_comp' (f := L.flEquiv r) (L.fl_μ r) f

theorem mint_fl (r : ℕ) (F : X → Mat N) : mint L.μ (fun t => F (L.fl r t)) = mint L.μ F :=
  mint_equiv (e := L.flEquiv r) (L.fl_μ r) F

def ν (q : ℕ) : Measure (X × ℕ) := ∑ m ∈ range q, L.μ.map (·, m)

instance isFinite_ν (q : ℕ) : IsFiniteMeasure (L.ν q) := by unfold ν; /-> ⊢ IsFiniteMeasure (∑ m ∈ range q, Measure.map (fun x => (x, m)) L.μ) -/ infer_instance

theorem mint_ν (q : ℕ) {F : X × ℕ → Mat N} (hF : BddM F) :
    mint (L.ν q) F = ∑ m ∈ range q, mint L.μ fun s => F (s, m) := by
  ext i j
  --> i j : Fin N  ⊢ mint (L.ν q) F i j = (∑ m ∈ range q, mint L.μ fun s => F (s, m)) i j
  simp only [mint, Matrix.sum_apply, of_apply, ν]
  --> ⊢ ∫ (x : X × ℕ), F x i j ∂∑ m ∈ range q, Measure.map (fun x => (x, m)) L.μ = ∑ c ∈ range q, ∫ (x : X), F (x, c) i j ∂L.μ
  rw [integral_finsetSum_measure fun _ _ => (hF i j).integrable]
  --> ⊢ ∑ i_1 ∈ range q, ∫ (a : X × ℕ), F a i j ∂Measure.map (fun x => (x, i_1)) L.μ = …
  exact sum_congr rfl fun m _ => integral_map (by fun_prop) (hF i j).1.aestronglyMeasurable

/-- Integrates over the times, and sums over the marks, of the sites `S`. -/
def I (q : ℕ → ℕ) (S : Finset ℕ) (f : Cfg X → Mat N) (x : Cfg X) : Mat N :=
  mint (Measure.pi fun g : S => L.ν (q g)) fun y => f (updateFinset x S y)

@[fun_prop] theorem bdd_I {Y : Type} [MeasurableSpace Y] {f : Y → Cfg X → Mat N} {x : Y → Cfg X}
    (hf : BddM fun p : Y × Cfg X => f p.1 p.2) (hx : Measurable x) :
    BddM fun y => L.I q S (f y) (x y) :=
  .mint (hf.comp (measurable_fst.prodMk (measurable_updateFinset'.comp (hx.prodMap measurable_id))))

@[simp] theorem I_empty : L.I q ∅ f x₀ = f x₀ := by ext; /-> i✝ j✝ : Fin N  ⊢ L.I q ∅ f x₀ i✝ j✝ = f x₀ i✝ j✝ -/ simp [I, mint, Measure.real]

theorem I_union (h : Disjoint S S') (hf : BddM f) : L.I q (S ∪ S') f x₀ = L.I q S (L.I q S' f) x₀ := by
  rw [I, ← mint_equiv (measurePreserving_piFinsetUnion h fun g => L.ν (q g))]
  --> ⊢ (mint ((Measure.pi fun i => L.ν (q ↑i)).prod (Measure.pi fun i => L.ν (q ↑i))) fun y => f (updateFinset x₀ (S ∪ S') ((MeasurableEquiv.piFinsetUnion (fun g => X × ℕ) h) y))) = L.I q S (L.I q S' f) x₀
  ext i j
  --> i j : Fin N  ⊢ mint … (fun y => …) i j = L.I q S (L.I q S' f) x₀ i j
  simp only [I, mint, of_apply, updateFinset_updateFinset h]
  --> ⊢ ∫ (x : (↥S → X × ℕ) × (↥S' → X × ℕ)), f (updateFinset x₀ (S ∪ S') (… x)) i j ∂(Measure.pi fun i => L.ν (q ↑i)).prod (Measure.pi fun i => L.ν (q ↑i)) = ∫ (x : ↥S → X × ℕ), ∫ (x_1 : ↥S' → X × ℕ), f (updateFinset x₀ (S ∪ S') ((Equiv.piFinsetUnion (fun a => X × ℕ) h) (x, x_1))) i j ∂Measure.pi fun i => L.ν (q ↑i) ∂Measure.pi fun i => L.ν (q ↑i)
  exact integral_prod _ ((hf i j).comp (by fun_prop)).integrable

theorem I_insert {g : ℕ} (h : g ∉ S) (hf : BddM f) :
    L.I q (insert g S) f x₀ = ∑ m ∈ range (q g), mint L.μ fun s => L.I q S f (update x₀ g (s, m)) := by
  rw [insert_eq, L.I_union (by simpa) hf,
    ← L.mint_ν (F := fun p => L.I q S f (update x₀ g p)) _ (by fun_prop), I]
  --> ⊢ (mint (Measure.pi fun g_1 => L.ν (q ↑g_1)) fun y => L.I q S f (updateFinset x₀ {g} y)) = mint (L.ν (q g)) fun p => L.I q S f (update x₀ g p)
  simp only [updateFinset_singleton]
  --> ⊢ (mint … fun y => L.I q S f (update x₀ g (y ⟨g, ⋯⟩))) = …
  exact mint_equiv (measurePreserving_piUnique fun g : ({g} : Finset ℕ) => L.ν (q g))
    fun p => L.I q S f (update x₀ g p)

@[simp] theorem I_zero : L.I q S (fun _ => (0 : Mat N)) x₀ = 0 := mint_zero

theorem I_smul (c : ℝ) : L.I q S (fun x => c • f x) x₀ = c • L.I q S f x₀ := mint_smul c

theorem I_tp (r : ℕ) : L.I q S (fun x => tp r (f x)) x₀ = tp r (L.I q S f x₀) := mint_tp r

theorem I_add (hf : BddM f) (hf' : BddM f') :
    L.I q S (fun x => f x + f' x) x₀ = L.I q S f x₀ + L.I q S f' x₀ :=
  mint_add (by fun_prop) (by fun_prop)

theorem I_sum {ι : Type} (T : Finset ι) {f : ι → Cfg X → Mat N} (hf : ∀ i, BddM (f i)) :
    L.I q S (fun x => ∑ i ∈ T, f i x) x₀ = ∑ i ∈ T, L.I q S (f i) x₀ :=
  mint_sum T fun i => (hf i).comp (by fun_prop)

theorem mul_I (A : Mat N) (hf : BddM f) : L.I q S (fun x => A * f x) x₀ = A * L.I q S f x₀ :=
  mul_mint A (by fun_prop)

theorem I_mul (A : Mat N) (hf : BddM f) : L.I q S (fun x => f x * A) x₀ = L.I q S f x₀ * A :=
  mint_mul A (by fun_prop)

theorem I_relabel (γ : ℕ → ℕ) (r : ℕ) (T : Finset X) (hγ : ∀ g ∈ S, ∀ h ∈ S, γ g = γ h → g = h)
    (hq : ∀ g ∈ S, q' (γ g) = q g) (hf : BddM f) (hf' : BddM f')
    (h : ∀ x x', Gen q S T x₀ x → (∀ h ∉ S.image γ, x' h = x₀' h) →
      (∀ g ∈ S, x' (γ g) = (L.fl r (x g).1, (x g).2)) → f' x' = f x) :
    L.I q' (S.image γ) f' x₀' = L.I q S f x₀ := by
  induction S using Finset.induction generalizing T x₀ x₀' with
  --> hγ : ∀ g ∈ ∅, ∀ h ∈ ∅, γ g = γ h → g = h;  hq : ∀ g ∈ ∅, q' (γ g) = q g
  --> h : ∀ (x x' : Cfg X), Gen q ∅ T x₀ x → (∀ h ∉ image γ ∅, x' h = x₀' h) → (∀ g ∈ ∅, …) → f' x' = f x
  --> ⊢ L.I q' (image γ ∅) f' x₀' = L.I q ∅ f x₀
  | empty => simpa using h x₀ x₀' (by constructor <;> simp)
  | insert a S ha ih =>
    --> a : ℕ;  ha : a ∉ S
    --> ih : ∀ {x₀ x₀' : Cfg X} (T : Finset X), (∀ g ∈ S, ∀ h ∈ S, γ g = γ h → g = h) → (∀ g ∈ S, q' (γ g) = q g) → (∀ (x x' : Cfg X), Gen q S T x₀ x → (∀ h ∉ image γ S, x' h = x₀' h) → (∀ g ∈ S, x' (γ g) = (L.fl r (x g).1, (x g).2)) → f' x' = f x) → L.I q' (image γ S) f' x₀' = L.I q S f x₀
    --> hγ : ∀ g ∈ insert a S, ∀ h ∈ insert a S, γ g = γ h → g = h;  hq : ∀ g ∈ insert a S, q' (γ g) = q g
    --> h : ∀ (x x' : Cfg X), Gen q (insert a S) T x₀ x → (∀ h ∉ image γ (insert a S), x' h = x₀' h) → (∀ g ∈ insert a S, …) → f' x' = f x
    --> ⊢ L.I q' (image γ (insert a S)) f' x₀' = L.I q (insert a S) f x₀
    have ha' : γ a ∉ S.image γ := by clear h ih; grind
    rw [image_insert, L.I_insert ha hf, L.I_insert ha' hf', hq a (by simp)]
    --> ⊢ (∑ m ∈ range (q a), mint L.μ fun s => L.I q' (image γ S) f' (update x₀' (γ a) (s, m))) = ∑ m ∈ range (q a), mint L.μ fun s => L.I q S f (update x₀ a (s, m))
    refine sum_congr rfl fun m hm => (L.mint_fl r _).symm.trans (mint_congr ?_)
    --> m : ℕ;  hm : m ∈ range (q a)
    --> ⊢ ∀ᵐ (x : X) ∂L.μ, L.I q' (image γ S) f' (update x₀' (γ a) (L.fl r x, m)) = L.I q S f (update x₀ a (x, m))
    filter_upwards [T.eventually_all.2 fun t _ => L.ae_ne t] with s hs
    --> s : X;  hs : ∀ i ∈ T, s ≠ i
    --> ⊢ L.I q' (image γ S) f' (update x₀' (γ a) (L.fl r s, m)) = L.I q S f (update x₀ a (s, m))
    refine ih (insert s T) (fun g hg h hh => hγ g (by simp [hg]) h (by simp [hh]))
      (fun g hg => hq g (by simp [hg])) fun x x' ⟨h1, h2, h3, h4⟩ h5 h6 => ?_
    --> x x' : Cfg X;  x✝ : Gen q S (insert s T) (update x₀ a (s, m)) x
    --> h5 : ∀ h ∉ image γ S, x' h = update x₀' (γ a) (L.fl r s, m) h
    --> h6 : ∀ g ∈ S, x' (γ g) = (L.fl r (x g).1, (x g).2);  h1 : ∀ g ∉ S, x g = update x₀ a (s, m) g
    --> h2 : ∀ g ∈ S, (x g).2 < q g;  h3 : ∀ g ∈ S, (x g).1 ∉ insert s T
    --> h4 : ∀ g ∈ S, ∀ h ∈ S, (x g).1 = (x h).1 → g = h  ⊢ f' x' = f x
    have e := h1 a ha
    --> e : x a = update x₀ a (s, m) a
    have e' := h5 _ ha'
    --> e' : x' (γ a) = update x₀' (γ a) (L.fl r s, m) (γ a)
    rw [update_self] at e e'
    --> e : x a = (s, m);  e' : x' (γ a) = (L.fl r s, m)
    refine h x x' ⟨?_, ?_, ?_, ?_⟩ ?_ ?_ <;> clear h ih hγ hq
    --> ⊢ ∀ g ∉ insert a S, x g = x₀ g
    · simp +contextual [h1]
    --> ⊢ ∀ g ∈ insert a S, (x g).2 < q g
    · simpa [e, mem_range.1 hm] using h2
    --> ⊢ ∀ g ∈ insert a S, (x g).1 ∉ T
    · clear * - e hs h3; grind
    --> ⊢ ∀ g ∈ insert a S, ∀ h ∈ insert a S, (x g).1 = (x h).1 → g = h
    · clear * - e h3 h4; grind
    --> ⊢ ∀ h ∉ image γ (insert a S), x' h = x₀' h
    · simp +contextual [h5, -mem_image]
    --> ⊢ ∀ g ∈ insert a S, x' (γ g) = (L.fl r (x g).1, (x g).2)
    · simpa [e, e'] using h6

theorem I_congr' (T : Finset X) (hf : BddM f) (hf' : BddM f')
    (h : ∀ x x', Gen q S T x₀ x → (∀ h ∉ S, x' h = x₀' h) → (∀ g ∈ S, x' g = x g) → f x = f' x') :
    L.I q S f x₀ = L.I q S f' x₀' := by
  rw [← L.I_relabel (q' := q) (x₀' := x₀') id 0 T (by simp) (by simp) hf hf' fun x x' h1 h2 h3 =>
    (h x x' h1 (by simpa using h2) h3).symm, image_id]

theorem I_congr (T : Finset X) (hf : BddM f) (hf' : BddM f') (h : ∀ x, Gen q S T x₀ x → f x = f' x) :
    L.I q S f x₀ = L.I q S f' x₀ :=
  L.I_congr' T hf hf' fun x x' h1 h2 h3 => (h x h1).trans (congrArg f' (funext fun g => by
    --> ⊢ x g = x' g
    by_cases hg : g ∈ S <;> simp [h1.out, *]))

theorem trace_I_congr [NeZero N] (hf : BddM f) (hf' : BddM f')
    (h : ∀ x, Gen q S ∅ x₀ x → trace (f x) = trace (f' x)) : trace (L.I q S f x₀) = trace (L.I q S f' x₀) := by
  have e : ∀ {f : Cfg X → Mat N}, BddM f → trace (L.I q S f x₀) = L.I q S (fun x => trace (f x) • (1 : Mat N)) x₀ 0 0 :=
    fun hf => by rw [I, trace_mint (by fun_prop)]; /-> hf : BddM f✝  ⊢ (∫ (x : ↥S → X × ℕ), trace (f✝ (updateFinset x₀ S x)) ∂Measure.pi fun g => L.ν (q ↑g)) = L.I q S (fun x => trace (f✝ x) • 1) x₀ 0 0 -/ simp [I, mint]
  rw [e hf, e hf', L.I_congr ∅ (by fun_prop) (by fun_prop) fun x hx => congrArg (· • (1 : Mat N)) (h x hx)]

end Line
end
end Exact
end

section -- Exact.Model
/-! A solution of a circuit on an abstract line, and products of matrices along a ring. -/

namespace Exact
open Temple MeasureTheory Matrix Finset Function
noncomputable section

section
variable {X : Type} [LinearOrder X] {N : ℕ}

/-- `u` is not earlier (`s = true`), or not later (`s = false`), than `t`. -/
def Side (s : Bool) (t u : X) : Prop := if s then t ≤ u else u ≤ t

@[simp] theorem side_false (t u : X) : Side false t u ↔ u ≤ t := Iff.rfl

@[simp] theorem side_true (t u : X) : Side true t u ↔ t ≤ u := Iff.rfl

@[simp] theorem side_not (s : Bool) (t u : X) : Side (!s) t u ↔ Side s u t := by cases s <;> rfl

@[simp] theorem side_self (s : Bool) (t : X) : Side s t t := by simp [Side]

theorem exists_side (t u : X) : ∃ s, Side s t u := by simp [le_total]

def Btw (p t q : X) : Prop := ∃ s, Side s t p ∧ Side s q t

@[simp] theorem btw_left (t q : X) : Btw t t q := by simp [Btw, le_total]

@[simp] theorem btw_right (p t : X) : Btw p t t := by simp [Btw, le_total]

@[simp] theorem tp_zero (A : Mat N) : tp 0 A = A := rfl

@[simp] theorem tp_one (A : Mat N) : tp 1 A = Aᵀ := rfl

@[simp] theorem tp_two (A : Mat N) : tp 2 A = A := rfl

theorem tp_smul (r : ℕ) (c : ℝ) (A : Mat N) : tp r (c • A) = c • tp r A := by unfold tp; /-> ⊢ (if r.testBit 0 = true then (c • A)ᵀ else c • A) = c • if r.testBit 0 = true then Aᵀ else A -/ split <;> rfl

@[simp] theorem trace_tp (r : ℕ) (A : Mat N) : trace (tp r A) = trace A := by unfold tp; /-> ⊢ trace (if r.testBit 0 = true then Aᵀ else A) = trace A -/ split <;> rfl

def Line.ref [MeasurableSpace X] (L : Line X) (V : ℕ → X → Mat N) (r : ℕ) (t : X) : Mat N :=
  tp r (V (r / 4) (L.fl r t))

end

structure Model (C : Circuit) where
  X : Type
  N : ℕ
  [meas : MeasurableSpace X]
  [borel : StandardBorelSpace X]
  [order : LinearOrder X]
  [neZero : NeZero N]
  L : Line X
  V : ℕ → X → Mat N
  E : ℕ → X → X → Mat N
  wf : C.Wf
  V_bdd : ∀ n, BddM (V n)
  E_bdd : ∀ β, BddM fun p : X × X => E β p.1 p.2
  E_self : ∀ β t, E β t t = 1
  E_symm : ∀ β s t, (E β s t)ᵀ = E β t s
  E_mul : ∀ β s t u, s ≤ t → t ≤ u → E β s t * E β t u = E β s u
  E_flip : ∀ β < C.spaces, ∀ s t, E (C.dual β) (L.flip s) (L.flip t) = E β s t
  E_zero : ∀ s t (c : ℝ), E 0 t s * single 0 0 c * E 0 s t = single 0 0 c
  symm : ∀ n < C.size, C.kind n = 0 → C.a n = 1 → ∀ t, (V n t)ᵀ = V n t
  psd : ∀ n < C.size, C.kind n = 0 → C.a n = 2 → ∀ t, (V n t).PosSemidef
  lin : ∀ n < C.size, C.kind n = 1 → ∀ t, V n t =
    ∑ i ∈ range (C.b n), C.poly (C.coef (C.a n + i)) (L.time t) • L.ref V (C.term (C.a n + i)) t
  mul : ∀ n < C.size, C.kind n = 2 → ∀ t, V n t = L.ref V (C.a n) t * L.ref V (C.b n) t
  dot : ∀ n < C.size, C.kind n = 3 → ∀ t,
    V n t = single 0 0 (trace (L.ref V (C.a n) t * L.ref V (C.b n) t))
  int : ∀ n < C.size, C.kind n = 4 → ∀ t, V n t =
    mint L.μ fun s => ind (s ≤ t) • (E (C.row n) t s * L.ref V (C.a n) s * E (C.col n) s t)

attribute [instance] Model.meas Model.borel Model.order Model.neZero

theorem xor_div_four (r : ℕ) {g : ℕ} (h : g < 4) : (r ^^^ g) / 4 = r / 4 :=
  (Nat.xor_div_two_pow (n := 2)).trans (by simp [Nat.div_eq_of_lt h])

@[simp] theorem testBit_mod_four (r i : ℕ) : (r % 4).testBit i = (decide (i < 2) && r.testBit i) :=
  Nat.testBit_mod_two_pow r 2 i

@[simp] theorem tp_mod {N : ℕ} (r : ℕ) (A : Mat N) : tp (r % 4) A = tp r A := by simp [tp]

namespace Model
variable {C : Circuit} (M : Model C) {Y : Type} [MeasurableSpace Y]

def G : ℕ → M.X → Mat M.N := M.L.ref M.V

/-- A reference to a polynomial. -/
def P (d : ℕ) (t : M.X) : ℝ := C.poly (d / 4) (M.L.time (M.L.fl d t))

@[fun_prop] theorem bdd_G (r : ℕ) {t : Y → M.X} (ht : Measurable t) : BddM fun y => M.G r (t y) :=
  .tp _ ((M.V_bdd _).comp (by fun_prop))

@[fun_prop] theorem bdd_P (d : ℕ) : Bdd (M.P d) :=
  (M.L.bdd_time.comp (by fun_prop)).map (by unfold Circuit.poly; /-> ⊢ Continuous fun t => (∑ i ∈ range (C.deg (d / 4) + 1), (↑(C.pos (d / 4) i) - ↑(C.neg (d / 4) i)) * t ^ i * (1 - t) ^ (C.deg (d / 4) - i)) / ↑(C.den (d / 4)) -/ fun_prop)

@[fun_prop] theorem bdd_E (β : ℕ) {s t : Y → M.X} (hs : Measurable s) (ht : Measurable t) :
    BddM fun y => M.E β (s y) (t y) := (M.E_bdd β).comp (hs.prodMk ht)

@[fun_prop] theorem meas_le {s t : Y → M.X} (hs : Measurable s) (ht : Measurable t) :
    Measurable fun y => s y ≤ t y := M.L.meas_le.comp (hs.prodMk ht)

@[fun_prop] theorem meas_side (d : Bool) {s t : Y → M.X} (hs : Measurable s) (ht : Measurable t) :
    Measurable fun y => Side d (s y) (t y) := by cases d; /-> ⊢ Measurable fun y => Side false (s y) (t y) -/ exacts [M.meas_le ht hs, M.meas_le hs ht]

@[simp] theorem fl_mod (r : ℕ) (t : M.X) : M.L.fl (r % 4) t = M.L.fl r t := by simp [Line.fl]

theorem fl_xor (r g : ℕ) (t : M.X) : M.L.fl (r ^^^ g) t = M.L.fl r (M.L.fl g t) := by
  simp only [Line.fl, Nat.testBit_xor]
  --> ⊢ (if (r.testBit 1 ^^ g.testBit 1) = true then M.L.flip t else t) = if r.testBit 1 = true then M.L.flip (if g.testBit 1 = true then M.L.flip t else t) else if g.testBit 1 = true then M.L.flip t else t
  split_ifs <;> simp_all [M.L.flip_flip]

theorem side_fl (r : ℕ) (s : Bool) (t u : M.X) :
    Side (s ^^ r.testBit 1) (M.L.fl r t) (M.L.fl r u) ↔ Side s t u := by
  unfold Line.fl
  --> ⊢ Side (s ^^ r.testBit 1) (if r.testBit 1 = true then M.L.flip t else t) (if r.testBit 1 = true then M.L.flip u else u) ↔ Side s t u
  cases s <;> cases r.testBit 1 <;> simp [M.L.flip_le]

theorem G_xor (r : ℕ) {g : ℕ} (h : g < 4) (t : M.X) : M.G (r ^^^ g) t = tp g (M.G r (M.L.fl g t)) := by
  simp only [G, Line.ref, xor_div_four r h, fl_xor, tp, Nat.testBit_xor]
  --> ⊢ (if (r.testBit 0 ^^ g.testBit 0) = true then (M.V (r / 4) (M.L.fl r (M.L.fl g t)))ᵀ else M.V (r / 4) (M.L.fl r (M.L.fl g t))) = if g.testBit 0 = true then (if r.testBit 0 = true then (M.V (r / 4) (M.L.fl r (M.L.fl g t)))ᵀ else M.V (r / 4) (M.L.fl r (M.L.fl g t)))ᵀ else if r.testBit 0 = true then (M.V (r / 4) (M.L.fl r (M.L.fl g t)))ᵀ else M.V (r / 4) (M.L.fl r (M.L.fl g t))
  split_ifs <;> simp_all

theorem P_xor (r : ℕ) {g : ℕ} (h : g < 4) (t : M.X) : M.P (r ^^^ g) t = M.P r (M.L.fl g t) := by
  simp only [P, xor_div_four r h, fl_xor]

theorem G_one (r : ℕ) (t : M.X) : M.G (r ^^^ 1) t = (M.G r t)ᵀ := M.G_xor r (by simp) t

def Sym (n : ℕ) : Prop := ∀ t, (M.V n t)ᵀ = M.V n t

theorem Sym.G {M : Model C} {r : ℕ} (h : M.Sym (r / 4)) (t : M.X) : M.G (r ^^^ 1) t = M.G r t := by
  rw [G_one]; /-> ⊢ (M.G r t)ᵀ = M.G r t -/ simp [Model.G, Line.ref, tp, h _]

theorem isPsd {n : ℕ} (h : C.isPsd n) (t : M.X) : (M.V n t).PosSemidef := by
  unraw [Circuit.isPsd] at h
  --> h : n < C.size ∧ (C.kind n = 0 → C.a n = 2) ∧ (¬C.kind n = 0 → C.kind n = 2 ∧ C.a n = C.b n ^^^ 1)
  by_cases k : C.kind n = 0
  --> k : C.kind n = 0
  · exact M.psd n h.1 k (h.2.1 k) t
  --> k : ¬C.kind n = 0
  rw [M.mul n h.1 (h.2.2 k).1, (h.2.2 k).2, ← G, G_one]
  --> ⊢ ((M.G (C.b n) t)ᵀ * M.G (C.b n) t).PosSemidef
  exact posSemidef_conjTranspose_mul_self _

theorem isSym {n : ℕ} (h : C.isSym n) : M.Sym n := fun t => by
  --> ⊢ (M.V n t)ᵀ = M.V n t
  unraw [Circuit.isSym] at h
  --> h : C.isPsd n = true ∨ n < C.size ∧ (C.kind n = 0 → C.a n = 1) ∧ (¬C.kind n = 0 → C.kind n = 1 ∧ C.b n = 2 ∧ C.coef (C.a n + 1) = C.coef (C.a n) ∧ C.term (C.a n + 1) = C.term (C.a n) ^^^ 1)
  rcases h with h | h
  --> h : C.isPsd n = true
  · exact (M.isPsd h t).1
  --> h : n < C.size ∧ (C.kind n = 0 → C.a n = 1) ∧ (¬C.kind n = 0 → C.kind n = 1 ∧ C.b n = 2 ∧ C.coef (C.a n + 1) = C.coef (C.a n) ∧ C.term (C.a n + 1) = C.term (C.a n) ^^^ 1)
  by_cases k : C.kind n = 0
  --> k : C.kind n = 0
  · exact M.symm n h.1 k (h.2.1 k) t
  --> k : ¬C.kind n = 0
  rw [M.lin n h.1 (h.2.2 k).1, ← G]
  --> ⊢ (∑ i ∈ range (C.b n), C.poly (C.coef (C.a n + i)) (M.L.time t) • M.G (C.term (C.a n + i)) t)ᵀ = ∑ i ∈ range (C.b n), C.poly (C.coef (C.a n + i)) (M.L.time t) • M.G (C.term (C.a n + i)) t
  simp [h.2.2 k, sum_range_succ, G_one, add_comm (_ • M.G _ t)]

theorem E_btw (β : ℕ) {s t u : M.X} (h : Btw s t u) : M.E β s t * M.E β t u = M.E β s u := by
  obtain ⟨_ | _, h1, h2⟩ := h
  --> h1 : Side false t s;  h2 : Side false u t
  · exact M.E_mul β _ _ _ h1 h2
  --> h1 : Side true t s;  h2 : Side true u t
  · rw [← M.E_symm β u s, ← M.E_mul β _ _ _ h2 h1, transpose_mul, M.E_symm, M.E_symm]

variable (W : World) (x : Cfg M.X)

def letter (g : ℕ) (p : M.X × ℕ) : Mat M.N := if p.2 < W.marks g then M.G (W.lab (W.node g p.2)) p.1 else 0

@[fun_prop] theorem bdd_letter (g : ℕ) {p : Y → M.X × ℕ} (hp : Measurable p) :
    BddM fun y => M.letter W g (p y) := by
  have : BddM fun y => ∑ m ∈ range (W.marks g), ind ((p y).2 = m) • M.G (W.lab (W.node g m)) (p y).1 := by
    fun_prop
  simpa [ind, letter] using this

/-- From the time `s`, through the `n` ring sites from `a` on, to the time `t`. -/
def walk : ℕ → ℕ → M.X → M.X → Mat M.N
  | 0, a, s, t => M.E (W.bond (a % W.len)) s t
  | n + 1, a, s, t => M.E (W.bond (a % W.len)) s (x (a % W.len)).1 *
      M.letter W (a % W.len) (x (a % W.len)) * walk n (a + 1) (x (a % W.len)).1 t

@[fun_prop] theorem bdd_walk (n a : ℕ) {x : Y → Cfg M.X} {s t : Y → M.X} (hx : Measurable x)
    (hs : Measurable s) (ht : Measurable t) : BddM fun y => M.walk W (x y) n a (s y) (t y) := by
  induction n generalizing a s with
  --> ⊢ BddM fun y => M.walk W (x y) 0 a (s y) (t y)
  | zero => exact M.bdd_E _ hs ht
  --> ih : ∀ (a : ℕ) {s : Y → M.X}, Measurable s → BddM fun y => M.walk W (x y) n a (s y) (t y)
  --> ⊢ BddM fun y => M.walk W (x y) (n + 1) a (s y) (t y)
  | succ n ih => exact BddM.mul (by fun_prop) (ih _ (by fun_prop))

variable {W x}

theorem walk_congr {x' : Cfg M.X} {n a a' : ℕ} (ha : a % W.len = a' % W.len)
    (h : ∀ i < n, x ((a + i) % W.len) = x' ((a + i) % W.len)) (s t : M.X) :
    M.walk W x n a s t = M.walk W x' n a' s t := by
  induction n generalizing a a' s with
  --> h : ∀ i < 0, x ((a + i) % W.len) = x' ((a + i) % W.len)  ⊢ M.walk W x 0 a s t = M.walk W x' 0 a' s t
  | zero => simp only [walk, ha]
  | succ n ih =>
    --> ih : ∀ {a a' : ℕ}, a % W.len = a' % W.len → (∀ i < n, x ((a + i) % W.len) = x' ((a + i) % W.len)) → ∀ (s : M.X), M.walk W x n a s t = M.walk W x' n a' s t
    --> h : ∀ i < n + 1, x ((a + i) % W.len) = x' ((a + i) % W.len)
    --> ⊢ M.walk W x (n + 1) a s t = M.walk W x' (n + 1) a' s t
    rw [walk, walk, ← ha, show x (a % W.len) = x' (a % W.len) from h 0 (by simp),
      ih (Nat.ModEq.add_right 1 ha) fun i hi => add_right_comm a i 1 ▸ h (i + 1) (by omega)]

@[simp] theorem walk_mod (n a : ℕ) (s t : M.X) : M.walk W x n (a % W.len) s t = M.walk W x n a s t :=
  M.walk_congr (by simp) (by simp) s t

theorem walk_snoc (n a : ℕ) (s t : M.X) : M.walk W x (n + 1) a s t =
    M.walk W x n a s (x ((a + n) % W.len)).1 * M.letter W ((a + n) % W.len) (x ((a + n) % W.len)) *
      M.E (W.bond ((a + n + 1) % W.len)) (x ((a + n) % W.len)).1 t := by
  induction n generalizing a s with
  --> ⊢ M.walk W x (0 + 1) a s t = M.walk W x 0 a s (x ((a + 0) % W.len)).1 * M.letter W ((a + 0) % W.len) (x ((a + 0) % W.len)) * M.E (W.bond ((a + 0 + 1) % W.len)) (x ((a + 0) % W.len)).1 t
  | zero => rfl
  --> ih : ∀ (a : ℕ) (s : M.X), M.walk W x (n + 1) a s t = M.walk W x n a s (x ((a + n) % W.len)).1 * M.letter W ((a + n) % W.len) (x ((a + n) % W.len)) * M.E (W.bond ((a + n + 1) % W.len)) (x ((a + n) % W.len)).1 t
  --> ⊢ M.walk W x (n + 1 + 1) a s t = M.walk W x (n + 1) a s (x ((a + (n + 1)) % W.len)).1 * M.letter W ((a + (n + 1)) % W.len) (x ((a + (n + 1)) % W.len)) * M.E (W.bond ((a + (n + 1) + 1) % W.len)) (x ((a + (n + 1)) % W.len)).1 t
  | succ n ih => rw [walk, ih, walk, add_right_comm a 1]; simp only [mul_assoc, add_assoc]

theorem walk_cut (n k a : ℕ) {s t u : M.X} (h : Btw (if n = 0 then s else (x ((a + (n - 1)) % W.len)).1) t
    (if k = 0 then u else (x ((a + n) % W.len)).1)) :
    M.walk W x n a s t * M.walk W x k (a + n) t u = M.walk W x (k + n) a s u := by
  induction n generalizing a s with
  --> h : Btw (if 0 = 0 then s else (x ((a + (0 - 1)) % W.len)).1) t (if k = 0 then u else (x ((a + 0) % W.len)).1)
  --> ⊢ M.walk W x 0 a s t * M.walk W x k (a + 0) t u = M.walk W x (k + 0) a s u
  | zero => cases k <;> simp at h <;> simp [walk, ← mul_assoc, M.E_btw _ h]
  | succ n ih =>
    --> ih : ∀ (a : ℕ) {s : M.X}, Btw (if n = 0 then s else (x ((a + (n - 1)) % W.len)).1) t (if k = 0 then u else (x ((a + n) % W.len)).1) → M.walk W x n a s t * M.walk W x k (a + n) t u = M.walk W x (k + n) a s u
    --> h : Btw (if n + 1 = 0 then s else (x ((a + (n + 1 - 1)) % W.len)).1) t (if k = 0 then u else (x ((a + (n + 1)) % W.len)).1)
    --> ⊢ M.walk W x (n + 1) a s t * M.walk W x k (a + (n + 1)) t u = M.walk W x (k + (n + 1)) a s u
    rw [← add_assoc k, walk, walk, ← ih, ← mul_assoc, add_right_comm a, add_assoc]
    --> ⊢ Btw (if n = 0 then (x (a % W.len)).1 else (x ((a + 1 + (n - 1)) % W.len)).1) t (if k = 0 then u else (x ((a + 1 + n) % W.len)).1)
    rcases n with _ | n <;> simpa [add_assoc, add_comm 1] using h

def arc (W : World) (a n : ℕ) (t : M.X) (x : Cfg M.X) : Mat M.N := M.walk W x n a t t

def loop (W : World) (x : Cfg M.X) : ℝ := trace (M.walk W x W.len 0 (x 0).1 (x 0).1)

@[fun_prop] theorem bdd_loop {x : Y → Cfg M.X} (hx : Measurable x) : Bdd fun y => M.loop W (x y) := by
  unfold loop; /-> ⊢ Bdd fun y => trace (M.walk W (x y) W.len 0 (x y 0).1 (x y 0).1) -/ fun_prop

theorem loop_rotate (hW : 0 < W.len) (a : ℕ) :
    M.loop W x = trace (M.walk W x W.len a (x (a % W.len)).1 (x (a % W.len)).1) := by
  obtain ⟨n, hn⟩ := Nat.exists_eq_add_one.2 hW
  --> n : ℕ;  hn : W.len = n + 1
  induction a with
  --> ⊢ M.loop W x = trace (M.walk W x W.len 0 (x (0 % W.len)).1 (x (0 % W.len)).1)
  | zero => simp [loop]
  | succ a ih =>
    --> ih : M.loop W x = trace (M.walk W x W.len a (x (a % W.len)).1 (x (a % W.len)).1)
    --> ⊢ M.loop W x = trace (M.walk W x W.len (a + 1) (x ((a + 1) % W.len)).1 (x ((a + 1) % W.len)).1)
    rw [ih, hn, walk, walk_snoc, add_assoc a, add_comm 1, ← hn, add_right_comm a]
    --> ⊢ (M.E (W.bond (a % W.len)) (x (a % W.len)).1 (x (a % W.len)).1 * M.letter W (a % W.len) (x (a % W.len)) * M.walk W x n (a + 1) (x (a % W.len)).1 (x (a % W.len)).1).trace = (M.walk W x n (a + 1) (x ((a + 1) % W.len)).1 (x ((a + W.len) % W.len)).1 * M.letter W ((a + W.len) % W.len) (x ((a + W.len) % W.len)) * M.E (W.bond ((a + 1 + W.len) % W.len)) (x ((a + W.len) % W.len)).1 (x ((a + 1) % W.len)).1).trace
    simp only [M.E_self, one_mul, Nat.add_mod_right]
    --> ⊢ (… * …).trace = (M.walk W x n (a + 1) (x ((a + 1) % W.len)).1 (x (a % W.len)).1 * M.letter W (a % W.len) (x (a % W.len)) * M.E (W.bond ((a + 1) % W.len)) (x (a % W.len)).1 (x ((a + 1) % W.len)).1).trace
    rw [trace_mul_comm]
    --> ⊢ (… * …).trace = (M.walk W x n (a + 1) (x ((a + 1) % W.len)).1 (x (a % W.len)).1 * M.letter W (a % W.len) (x (a % W.len)) * …).trace
    cases n <;> simp only [walk, M.E_self, mul_assoc, one_mul]
    --> hn : W.len = 0 + 1
    --> ⊢ trace (M.letter W (a % W.len) (x (a % W.len))) = (M.E (W.bond ((a + 1) % W.len)) (x ((a + 1) % W.len)).1 (x (a % W.len)).1 * (… * …)).trace
    · simp [hn, Nat.mod_one, M.E_self]
    --> hn : W.len = n✝ + 1 + 1  ⊢ (long)
    · rw [trace_mul_comm]; /-> ⊢ (M.letter W ((a + 1) % W.len) (x ((a + 1) % W.len)) * (M.walk W x n✝ (a + 1 + 1) (x ((a + 1) % W.len)).1 (x (a % W.len)).1 * …) * …).trace = (M.letter W ((a + 1) % W.len) (x ((a + 1) % W.len)) * (M.walk W x n✝ (a + 1 + 1) (x ((a + 1) % W.len)).1 (x (a % W.len)).1 * (M.letter W (a % W.len) (x (a % W.len)) * M.E (W.bond ((a + 1) % W.len)) (x (a % W.len)).1 (x ((a + 1) % W.len)).1))).trace -/ simp only [mul_assoc]

theorem loop_cut (hW : 0 < W.len) (a : ℕ) {t : M.X}
    (h : Btw (x ((a + (W.len - 1)) % W.len)).1 t (x (a % W.len)).1) :
    M.loop W x = trace (M.arc W a W.len t x) := by
  have e := M.walk_cut (W := W) (x := x) W.len 0 a (s := (x (a % W.len)).1) (t := t)
    (u := (x (a % W.len)).1) (by simpa [hW.ne'])
  --> e : M.walk W x W.len a (x (a % W.len)).1 t * M.walk W x 0 (a + W.len) t (x (a % W.len)).1 = M.walk W x (0 + W.len) a (x (a % W.len)).1 (x (a % W.len)).1
  rw [zero_add] at e
  --> e : … = M.walk W x W.len a (x (a % W.len)).1 (x (a % W.len)).1
  rw [M.loop_rotate hW a, ← e, trace_mul_comm, walk, Nat.add_mod_right]
  --> ⊢ (M.E (W.bond (a % W.len)) t (x (a % W.len)).1 * M.walk W x W.len a (x (a % W.len)).1 t).trace = trace (M.arc W a W.len t x)
  exact congrArg _ (M.walk_cut 0 _ a (by simp [hW.ne']))

end Model

namespace Book.IsoOk
variable {K : Book} (M : Model K.C) {σ : Iso} {W W' : World} (h : K.IsoOk σ W W') {x x' : Cfg M.X}

/-- `x'` is the image of `x` at the site `g`. -/
structure _root_.Exact.Model.Img (σ : Iso) (W : World) (x x' : Cfg M.X) (g : ℕ) : Prop where
  dom : g ∈ W.sites σ.dom
  mark : (x g).2 < W.marks g
  eq : x' (σ.fwd g) = (M.L.fl σ.act (x g).1, (x g).2)

theorem _root_.Exact.Model.E_du (r : ℕ) {β : ℕ} (hβ : β < K.C.spaces) (s t : M.X) :
    M.E (K.du r β) (M.L.fl r s) (M.L.fl r t) = M.E β s t := by
  unfold du Line.fl; split; /-> h✝ : r.testBit 1 = true  ⊢ M.E (K.C.dual β) (M.L.flip s) (M.L.flip t) = M.E β s t -/ exacts [M.E_flip β hβ s t, rfl]

include h

theorem inj {g k : ℕ} (hg : g ∈ W.sites σ.dom) (hk : k ∈ W.sites σ.dom) (e : σ.fwd g = σ.fwd k) : g = k := by
  rw [← (h.site g hg).inv, e, (h.site k hk).inv]

theorem E_eq (a : ℕ) (s t : M.X) :
    M.E (K.du σ.act (W.bond (a % W.len))) (M.L.fl σ.act s) (M.L.fl σ.act t) = M.E (W.bond (a % W.len)) s t :=
  M.E_du _ (h.src.bond _ ((Nat.mod_lt _ h.src.pos).trans_le h.src.le)) s t

theorem letter {g : ℕ} (hg : g < W.len) (e : M.Img σ W x x' g) :
    M.letter W' (σ.fwd g) (x' (σ.fwd g)) = tp σ.act (M.letter W g (x g)) := by
  have k := h.site g e.dom
  --> k : K.SiteOk σ W W' g (σ.fwd g)
  have := M.G_xor (W.lab (W.node g (x g).2)) h.act (M.L.fl σ.act (x g).1)
  --> this : M.G (W.lab (W.node g (x g).2) ^^^ σ.act) (M.L.fl σ.act (x g).1) = tp σ.act (M.G (W.lab (W.node g (x g).2)) (M.L.fl σ.act (M.L.fl σ.act (x g).1)))
  simp only [Model.letter, e.eq, k.marks, e.mark, if_true, Line.fl_fl] at this ⊢
  --> this : … = tp σ.act (M.G (W.lab (W.node g (x g).2)) (x g).1)
  --> ⊢ M.G (W'.lab (W'.node (σ.fwd g) (x g).2)) (M.L.fl σ.act (x g).1) = tp σ.act (M.G (W.lab (W.node g (x g).2)) (x g).1)
  rcases k.lab _ e.mark hg with k | k
  --> k : W'.lab (W'.node (σ.fwd g) (x g).2) = W.lab (W.node g (x g).2) ^^^ σ.act
  · rw [k, this]
  --> k : W'.lab (W'.node (σ.fwd g) (x g).2) ^^^ 1 = W.lab (W.node g (x g).2) ^^^ σ.act ∧ K.C.isSym (W'.lab (W'.node (σ.fwd g) (x g).2) / 4) = true
  · rw [← this, ← k.1, (M.isSym k.2).G]

theorem walk_fwd (hσ : ¬σ.act.testBit 0) {n a a' : ℕ} (hb : W'.bond (a' % W'.len) = K.du σ.act (W.bond (a % W.len)))
    (ha : 0 < n → a' % W'.len = σ.fwd (a % W.len)) (e : ∀ i < n, M.Img σ W x x' ((a + i) % W.len)) (s t : M.X) :
    M.walk W' x' n a' (M.L.fl σ.act s) (M.L.fl σ.act t) = M.walk W x n a s t := by
  induction n generalizing a a' s with
  --> ha : 0 < 0 → a' % W'.len = σ.fwd (a % W.len);  e : ∀ i < 0, M.Img σ W x x' ((a + i) % W.len)
  --> ⊢ M.walk W' x' 0 a' (M.L.fl σ.act s) (M.L.fl σ.act t) = M.walk W x 0 a s t
  | zero => simp only [Model.walk, hb, h.E_eq]
  | succ n ih =>
    --> ih : ∀ {a a' : ℕ}, W'.bond (a' % W'.len) = K.du σ.act (W.bond (a % W.len)) → (0 < n → a' % W'.len = σ.fwd (a % W.len)) → (∀ i < n, M.Img σ W x x' ((a + i) % W.len)) → ∀ (s : M.X), M.walk W' x' n a' (M.L.fl σ.act s) (M.L.fl σ.act t) = M.walk W x n a s t
    --> ha : 0 < n + 1 → a' % W'.len = σ.fwd (a % W.len);  e : ∀ i < n + 1, M.Img σ W x x' ((a + i) % W.len)
    --> ⊢ M.walk W' x' (n + 1) a' (M.L.fl σ.act s) (M.L.fl σ.act t) = M.walk W x (n + 1) a s t
    have e0 : M.Img σ W x x' (a % W.len) := e 0 (by simp)
    have lt := Nat.mod_lt a h.src.pos
    --> lt : a % W.len < W.len
    specialize ha (by simp)
    --> ha : a' % W'.len = σ.fwd (a % W.len)
    obtain ⟨-, k1, k2⟩ := (h.site _ e0.dom).fwd lt hσ
    --> k1 : W'.bond ((σ.fwd (a % W.len) + 1) % W'.len) = K.du σ.act (W.bond ((a % W.len + 1) % W.len))
    --> k2 : σ.dom.testBit ((a % W.len + 1) % W.len) = true → (σ.fwd (a % W.len) + 1) % W'.len = σ.fwd ((a % W.len + 1) % W.len)
    simp only [← ha, Nat.mod_add_mod] at k1 k2
    --> k1 : W'.bond ((a' + 1) % W'.len) = K.du σ.act (W.bond ((a + 1) % W.len))
    --> k2 : σ.dom.testBit ((a + 1) % W.len) = true → (a' + 1) % W'.len = σ.fwd ((a + 1) % W.len)
    rw [Model.walk, Model.walk, hb, ha, h.letter M lt e0, e0.eq, h.E_eq, tp, if_neg hσ,
      ih k1 (fun hn => k2 (W.mem_sites.1 (e 1 (by omega)).dom).2)
        fun i hi => add_right_comm a i 1 ▸ e (i + 1) (by omega)]

theorem walk_rev (hσ : σ.act.testBit 0) {n a a' : ℕ}
    (hb : W'.bond (a' % W'.len) = K.du σ.act (W.bond ((a + n) % W.len)))
    (ha : ∀ k, n = k + 1 → a' % W'.len = σ.fwd ((a + k) % W.len))
    (e : ∀ i < n, M.Img σ W x x' ((a + i) % W.len)) (s t : M.X) :
    M.walk W' x' n a' (M.L.fl σ.act t) (M.L.fl σ.act s) = (M.walk W x n a s t)ᵀ := by
  induction n generalizing a' t with
  --> hb : W'.bond (a' % W'.len) = K.du σ.act (W.bond ((a + 0) % W.len))
  --> ha : ∀ (k : ℕ), 0 = k + 1 → a' % W'.len = σ.fwd ((a + k) % W.len)
  --> e : ∀ i < 0, M.Img σ W x x' ((a + i) % W.len)
  --> ⊢ M.walk W' x' 0 a' (M.L.fl σ.act t) (M.L.fl σ.act s) = (M.walk W x 0 a s t)ᵀ
  | zero => simp only [Model.walk, hb, h.E_eq, M.E_symm, add_zero]
  | succ n ih =>
    --> ih : ∀ {a' : ℕ}, W'.bond (a' % W'.len) = K.du σ.act (W.bond ((a + n) % W.len)) → (∀ (k : ℕ), n = k + 1 → a' % W'.len = σ.fwd ((a + k) % W.len)) → (∀ i < n, M.Img σ W x x' ((a + i) % W.len)) → ∀ (t : M.X), M.walk W' x' n a' (M.L.fl σ.act t) (M.L.fl σ.act s) = (M.walk W x n a s t)ᵀ
    --> hb : W'.bond (a' % W'.len) = K.du σ.act (W.bond ((a + (n + 1)) % W.len))
    --> ha : ∀ (k : ℕ), n + 1 = k + 1 → a' % W'.len = σ.fwd ((a + k) % W.len)
    --> e : ∀ i < n + 1, M.Img σ W x x' ((a + i) % W.len)
    --> ⊢ M.walk W' x' (n + 1) a' (M.L.fl σ.act t) (M.L.fl σ.act s) = (M.walk W x (n + 1) a s t)ᵀ
    have e0 := e n (by simp)
    --> e0 : M.Img σ W x x' ((a + n) % W.len)
    specialize ha n rfl
    --> ha : a' % W'.len = σ.fwd ((a + n) % W.len)
    have k := fun i hi => (h.site _ (e i hi).dom).rev (Nat.mod_lt _ h.src.pos) hσ
    --> k : ∀ i < n + 1, W'.bond (σ.fwd ((a + i) % W.len)) = K.du σ.act (W.bond (((a + i) % W.len + 1) % W.len)) ∧ W'.bond ((σ.fwd ((a + i) % W.len) + 1) % W'.len) = K.du σ.act (W.bond ((a + i) % W.len)) ∧ (σ.dom.testBit (((a + i) % W.len + 1) % W.len) = true → (σ.fwd (((a + i) % W.len + 1) % W.len) + 1) % W'.len = σ.fwd ((a + i) % W.len))
    rw [Model.walk, M.walk_snoc, hb, ha, h.letter M (Nat.mod_lt _ h.src.pos) e0, e0.eq, h.E_eq, tp, if_pos hσ,
      ih _ _ fun i hi => e i (by omega)]
    --> ⊢ M.E (W.bond ((a + (n + 1)) % W.len)) t (x ((a + n) % W.len)).1 * (M.letter W ((a + n) % W.len) (x ((a + n) % W.len)))ᵀ * (M.walk W x n a s (x ((a + n) % W.len)).1)ᵀ = (M.walk W x n a s (x ((a + n) % W.len)).1 * M.letter W ((a + n) % W.len) (x ((a + n) % W.len)) * M.E (W.bond ((a + n + 1) % W.len)) (x ((a + n) % W.len)).1 t)ᵀ
    · simp only [transpose_mul, M.E_symm, mul_assoc, add_assoc]
    --> ⊢ W'.bond ((a' + 1) % W'.len) = K.du σ.act (W.bond ((a + n) % W.len))
    · rw [← Nat.mod_add_mod, ha, (k n (by simp)).2.1]
    --> ⊢ ∀ (k : ℕ), n = k + 1 → (a' + 1) % W'.len = σ.fwd ((a + k) % W.len)
    · rintro n rfl
      --> ih : ∀ {a' : ℕ}, W'.bond (a' % W'.len) = K.du σ.act (W.bond ((a + (n + 1)) % W.len)) → (∀ (k : ℕ), n + 1 = k + 1 → …) → (∀ i < n + 1, M.Img σ W x x' ((a + i) % W.len)) → ∀ (t : M.X), M.walk W' x' (n + 1) a' (M.L.fl σ.act t) (M.L.fl σ.act s) = (M.walk W x (n + 1) a s t)ᵀ
      --> hb : W'.bond (a' % W'.len) = K.du σ.act (W.bond ((a + (n + 1 + 1)) % W.len))
      --> ha : a' % W'.len = σ.fwd ((a + (n + 1)) % W.len)
      --> e : ∀ i < n + 1 + 1, M.Img σ W x x' ((a + i) % W.len);  e0 : M.Img σ W x x' ((a + (n + 1)) % W.len)
      --> k : ∀ i < n + 1 + 1, …  ⊢ (a' + 1) % W'.len = σ.fwd ((a + n) % W.len)
      have k := (k n (by simp)).2.2
      --> k : σ.dom.testBit (((a + n) % W.len + 1) % W.len) = true → (σ.fwd (((a + n) % W.len + 1) % W.len) + 1) % W'.len = σ.fwd ((a + n) % W.len)
      rw [Nat.mod_add_mod] at k
      --> k : σ.dom.testBit ((a + n + 1) % W.len) = true → (σ.fwd ((a + n + 1) % W.len) + 1) % W'.len = σ.fwd ((a + n) % W.len)
      rw [← Nat.mod_add_mod, ha]
      --> ⊢ (σ.fwd ((a + (n + 1)) % W.len) + 1) % W'.len = σ.fwd ((a + n) % W.len)
      exact k (W.mem_sites.1 e0.dom).2

theorem walk {n a : ℕ} (hn : 0 < n) (e : ∀ i < n, M.Img σ W x x' ((a + i) % W.len)) (s t : M.X) :
    M.walk W' x' n (σ.fwd (if σ.act.testBit 0 then (a + (n - 1)) % W.len else a % W.len))
      (M.L.fl σ.act (if σ.act.testBit 0 then t else s)) (M.L.fl σ.act (if σ.act.testBit 0 then s else t)) =
      tp σ.act (M.walk W x n a s t) := by
  have lt := fun a => Nat.mod_lt a h.src.pos
  --> lt : ∀ (a : ℕ), a % W.len < W.len
  unfold tp
  --> ⊢ … = if σ.act.testBit 0 = true then (M.walk W x n a s t)ᵀ else M.walk W x n a s t
  split_ifs with hσ
  --> hσ : σ.act.testBit 0 = true
  --> ⊢ M.walk W' x' n (σ.fwd ((a + (n - 1)) % W.len)) (M.L.fl σ.act t) (M.L.fl σ.act s) = (M.walk W x n a s t)ᵀ
  · have k := h.site _ (e (n - 1) (by omega)).dom
    --> k : K.SiteOk σ W W' ((a + (n - 1)) % W.len) (σ.fwd ((a + (n - 1)) % W.len))
    have := Nat.mod_eq_of_lt (k.ring.2 (lt _))
    --> this : σ.fwd ((a + (n - 1)) % W.len) % W'.len = σ.fwd ((a + (n - 1)) % W.len)
    refine h.walk_rev M hσ ?_ (by rintro n rfl; exact this) e s t
    --> ⊢ W'.bond (σ.fwd ((a + (n - 1)) % W.len) % W'.len) = K.du σ.act (W.bond ((a + n) % W.len))
    rw [this, (k.rev (lt _) hσ).1, Nat.mod_add_mod, add_assoc, Nat.sub_add_cancel hn]
  --> hσ : ¬σ.act.testBit 0 = true
  --> ⊢ M.walk W' x' n (σ.fwd (a % W.len)) (M.L.fl σ.act s) (M.L.fl σ.act t) = M.walk W x n a s t
  · have k := h.site (a % W.len) (e 0 hn).dom
    --> k : K.SiteOk σ W W' (a % W.len) (σ.fwd (a % W.len))
    have := Nat.mod_eq_of_lt (k.ring.2 (lt _))
    --> this : σ.fwd (a % W.len) % W'.len = σ.fwd (a % W.len)
    exact h.walk_fwd M hσ (by rw [this, (k.fwd (lt _) hσ).1]) (fun _ => this) e s t

theorem loop (hl : W'.len = W.len) (e : ∀ g < W.len, M.Img σ W x x' g) : M.loop W' x' = M.loop W x := by
  have lt := fun a => Nat.mod_lt a h.src.pos
  --> lt : ∀ (a : ℕ), a % W.len < W.len
  obtain ⟨a, ha, hb⟩ : ∃ a, (if σ.act.testBit 0 then (a + (W.len - 1)) % W.len else a % W.len) = 0 ∧
      Btw (x ((a + (W.len - 1)) % W.len)).1 (x 0).1 (x (a % W.len)).1 := by
    use (σ.act.testBit 0).toNat
    --> ⊢ (if σ.act.testBit 0 = true then ((σ.act.testBit 0).toNat + (W.len - 1)) % W.len else (σ.act.testBit 0).toNat % W.len) = 0 ∧ Btw (x (((σ.act.testBit 0).toNat + (W.len - 1)) % W.len)).1 (x 0).1 (x ((σ.act.testBit 0).toNat % W.len)).1
    cases σ.act.testBit 0 <;> simp [Nat.add_sub_cancel' h.src.pos]
  have k := h.walk M (a := a) h.src.pos (fun i _ => e _ (lt _)) (x 0).1 (x 0).1
  --> k : M.walk W' x' W.len (σ.fwd (if σ.act.testBit 0 = true then (a + (W.len - 1)) % W.len else a % W.len)) (M.L.fl σ.act (if σ.act.testBit 0 = true then (x 0).1 else (x 0).1)) (M.L.fl σ.act (if σ.act.testBit 0 = true then (x 0).1 else (x 0).1)) = tp σ.act (M.walk W x W.len a (x 0).1 (x 0).1)
  have e0 := e 0 h.src.pos
  --> e0 : M.Img σ W x x' 0
  simp only [ha, ite_self] at k
  --> k : M.walk W' x' W.len (σ.fwd 0) (M.L.fl σ.act (x 0).1) (M.L.fl σ.act (x 0).1) = …
  rw [M.loop_rotate h.dst.pos (σ.fwd 0), Nat.mod_eq_of_lt ((h.site 0 e0.dom).ring.2 h.src.pos), hl, e0.eq, k,
    trace_tp, M.loop_cut h.src.pos a hb, Model.arc]

end Book.IsoOk
end
end Exact
end

section -- Exact.Val
/-! The value of a box, and the rules for it: split, factor, relabel, differentiate. -/

namespace Exact
open Temple MeasureTheory Matrix Finset Function
noncomputable section

theorem World.ruleAux_sound {W : World} {R : Rule} {B : ℕ} {v : ℕ → ℕ}
    (hv : ∀ g ∈ W.sites B, v g < 2 * W.marks g) (hr : ∀ g, R.req.testBit g → B.testBit g)
    (hc : ∀ g ∈ W.sites B, ∀ h ∈ W.sites B, W.clash g (v g) h (v h) = false)
    {hit : ℕ → Prop} (hh : ∀ X, hit X ↔ ∃ g ∈ W.sites B, X.testBit (W.base g + v g))
    {l : List ℕ} {no : ℕ → ℕ → Bool} {b₁ b₂ : Bool} (h : W.ruleAux R l no b₁ b₂)
    (hn : ∀ g ∈ W.sites B, no g (v g) = false) (h₁ : b₁ → hit R.x₁) (h₂ : b₂ → hit R.x₂) :
    hit R.x₁ ↔ ¬hit R.x₂ := by
  induction l generalizing no b₁ b₂ with
  | nil =>
    --> h : W.ruleAux R [] no b₁ b₂ = true
    have k : ∀ X, W.avoids X no → ¬hit X := fun X h k => by
      --> X : ℕ;  h : W.avoids X no = true;  k : hit X  ⊢ False
      obtain ⟨g, hg, k⟩ := (hh X).1 k
      --> g : ℕ;  hg : g ∈ W.sites B;  k : X.testBit (W.base g + v g) = true
      unraw [avoids] at h
      --> h : ∀ i < W.n, ∀ i_1 < 2 * W.marks i, X.testBit (W.base i + i_1) = true → no i i_1 = true
      simpa [hn g hg] using h g (W.mem_sites.1 hg).1 _ (hv g hg) k
    unraw [ruleAux] at h
    --> h : b₁ = true ∧ W.avoids R.x₂ no = true ∨ b₂ = true ∧ W.avoids R.x₁ no = true
    rcases h with h | h
    --> h : b₁ = true ∧ W.avoids R.x₂ no = true
    · simp [h₁ h.1, k _ h.2]
    --> h : b₂ = true ∧ W.avoids R.x₁ no = true
    · simp [h₂ h.1, k _ h.2]
  | cons g l ih =>
    --> g : ℕ
    --> ih : ∀ {no : ℕ → ℕ → Bool} {b₁ b₂ : Bool}, W.ruleAux R l no b₁ b₂ = true → (∀ g ∈ W.sites B, no g (v g) = false) → (b₁ = true → hit R.x₁) → (b₂ = true → hit R.x₂) → (hit R.x₁ ↔ ¬hit R.x₂)
    --> h : W.ruleAux R (g :: l) no b₁ b₂ = true
    unraw [ruleAux] at h ih
    --> ih : ∀ {no : ℕ → ℕ → Bool} {b₁ b₂ : Bool}, List.rec (motive := fun x => (ℕ → ℕ → Bool) → Bool → Bool → Bool) (fun no h₁ h₂ => h₁ && W.avoids R.x₂ no || h₂ && W.avoids R.x₁ no) (fun g x go no h₁ h₂ => decide (g < W.n) && R.req.testBit g && every (2 * W.marks g) fun v => no g v || go (fun h u => W.clash g v h u || no h u) (h₁ || R.x₁.testBit (W.base g + v)) (h₂ || R.x₂.testBit (W.base g + v))) l no b₁ b₂ = true → …
    have hg := W.mem_sites.2 ⟨h.1, hr g h.2.1⟩
    --> hg : g ∈ W.sites B
    refine ih ((h.2.2 _ (hv g hg)).resolve_left (by simp [hn g hg]))
      (fun h hh => by simp [hn h hh, hc g hg h hh]) ?_ ?_ <;>
      exact fun k => (Bool.or_eq_true_iff.1 k).elim ‹_› fun k => (hh _).2 ⟨g, hg, k⟩

theorem telescope {X : Type} [LinearOrder X] (S : Finset ℕ) (u : ℕ → X) (a b : ℕ → ℝ) (t : X)
    (hu : ∀ g ∈ S, ∀ h ∈ S, u g = u h → g = h) :
    ∏ g ∈ S, (if u g ≤ t then a g else b g) = ∏ g ∈ S, b g +
      ∑ g ∈ S, ind (u g ≤ t) * (a g - b g) * ∏ h ∈ S.erase g, if u h ≤ u g then a h else b h := by
  induction S using Finset.induction_on_max_value u with
  --> hu : ∀ g ∈ ∅, ∀ h ∈ ∅, u g = u h → g = h
  --> ⊢ (∏ g ∈ ∅, if u g ≤ t then a g else b g) = ∏ g ∈ ∅, b g + ∑ g ∈ ∅, ind (u g ≤ t) * (a g - b g) * ∏ h ∈ ∅.erase g, if u h ≤ u g then a h else b h
  | empty => simp
  | insert k S hk le ih =>
    --> k : ℕ;  hk : k ∉ S;  le : ∀ x ∈ S, u x ≤ u k
    --> ih : (∀ g ∈ S, ∀ h ∈ S, u g = u h → g = h) → (∏ g ∈ S, if u g ≤ t then a g else b g) = ∏ g ∈ S, b g + ∑ g ∈ S, ind (u g ≤ t) * (a g - b g) * ∏ h ∈ S.erase g, if u h ≤ u g then a h else b h
    --> hu : ∀ g ∈ insert k S, ∀ h ∈ insert k S, u g = u h → g = h
    --> ⊢ (∏ g ∈ insert k S, if u g ≤ t then a g else b g) = ∏ g ∈ insert k S, b g + ∑ g ∈ insert k S, ind (u g ≤ t) * (a g - b g) * ∏ h ∈ (insert k S).erase g, if u h ≤ u g then a h else b h
    have lt : ∀ g ∈ S, ¬u k ≤ u g := fun g hg h => hk (hu g (by simp [hg]) k (by simp) ((le g hg).antisymm h) ▸ hg)
    have e1 : ∑ g ∈ S, ind (u g ≤ t) * (a g - b g) * ∏ h ∈ (insert k S).erase g, (if u h ≤ u g then a h else b h) =
        b k * ∑ g ∈ S, ind (u g ≤ t) * (a g - b g) * ∏ h ∈ S.erase g, if u h ≤ u g then a h else b h := by
      rw [mul_sum]
      --> ⊢ … = ∑ i ∈ S, b k * (ind (u i ≤ t) * (a i - b i) * ∏ h ∈ S.erase i, if u h ≤ u i then a h else b h)
      refine sum_congr rfl fun g hg => ?_
      --> g : ℕ;  hg : g ∈ S
      --> ⊢ (ind (u g ≤ t) * (a g - b g) * …) = b k * (ind (u g ≤ t) * (a g - b g) * ∏ h ∈ S.erase g, if u h ≤ u g then a h else b h)
      rw [erase_insert_of_ne (by rintro rfl; exact hk hg), prod_insert (by simp [hk]), if_neg (lt g hg)]
      --> ⊢ ind (u g ≤ t) * (a g - b g) * (b k * ∏ x ∈ S.erase g, if u x ≤ u g then a x else b x) = …
      ring
    specialize ih fun g hg h hh => hu g (by simp [hg]) h (by simp [hh])
    --> ih : (∏ g ∈ S, if u g ≤ t then a g else b g) = ∏ g ∈ S, b g + ∑ g ∈ S, ind (u g ≤ t) * (a g - b g) * ∏ h ∈ S.erase g, if u h ≤ u g then a h else b h
    rw [prod_insert hk, prod_insert hk, sum_insert hk, erase_insert hk, e1, prod_ite_of_true le]
    --> ⊢ ((if u k ≤ t then a k else b k) * ∏ x ∈ S, if u x ≤ t then a x else b x) = b k * ∏ x ∈ S, b x + (ind (u k ≤ t) * (a k - b k) * ∏ x ∈ S, a x + b k * ∑ g ∈ S, ind (u g ≤ t) * (a g - b g) * ∏ h ∈ S.erase g, if u h ≤ u g then a h else b h)
    by_cases h : u k ≤ t <;> simp only [h, ind_true, ind_false, if_true, if_false]
    --> h : u k ≤ t  ⊢ (a k * …) = b k * ∏ x ∈ S, b x + (1 * (a k - b k) * ∏ x ∈ S, a x + …)
    · rw [prod_ite_of_true fun g hg => (le g hg).trans h] at ih ⊢
      --> ih : ∏ x ∈ S, a x = …  ⊢ a k * ∏ x ∈ S, a x = …
      linear_combination b k * ih
    --> h : ¬u k ≤ t  ⊢ (b k * …) = b k * ∏ x ∈ S, b x + (0 * (a k - b k) * ∏ x ∈ S, a x + …)
    · linear_combination b k * ih

/-- `(-1) ^ m * (m / 2)` -/
def zz (m : ℕ) : ℝ := (if m.testBit 0 then -1 else 1) * (m / 2 : ℕ)

@[simp] theorem zz_xor (m : ℕ) : zz (m ^^^ 1) = -zz m := by
  simp only [zz, Nat.testBit_xor, Nat.xor_div_two]
  --> ⊢ (if (m.testBit 0 ^^ Nat.testBit 1 0) = true then -1 else 1) * ↑(m / 2 ^^^ 1 / 2) = -((if m.testBit 0 = true then -1 else 1) * ↑(m / 2))
  cases m.testBit 0 <;> simp

def World.jump (W : World) (B g m : ℕ) (d : Bool) : ℝ :=
  ind (B.testBit (W.node g m + d.toNat)) - ind (B.testBit (W.node g m + (!d).toNat))

theorem Book.WorldOk.sites_pin {K : Book} {W : World} (hW : K.WorldOk W) {g m : ℕ} (hg : g < W.n)
    (hm : m < W.marks g) (B : ℕ) : W.sites (B ^^^ B &&& W.kill (W.node g m)) = (W.sites B).erase g := by
  ext h
  --> h : ℕ  ⊢ h ∈ W.sites (B ^^^ B &&& W.kill (W.node g m)) ↔ h ∈ (W.sites B).erase g
  have := hW.site g hg m hm h
  --> this : h < W.n → (W.kill (W.node g m)).testBit h = decide (g = h)
  grind [World.mem_sites]

namespace Model
variable {K : Book} (M : Model K.C) (W : World) {Y : Type} [MeasurableSpace Y]

def Fit (B g : ℕ) (t : M.X) (p : M.X × ℕ) : Prop := ∀ s, Side s t p.1 → B.testBit (W.node g p.2 + s.toNat)

def Pair (g h : ℕ) (p q : M.X × ℕ) : Prop :=
  ∀ s, Side s p.1 q.1 → ¬(W.kill (W.node g p.2)).testBit (W.node h q.2 + s.toNat)

def Ok (S : Finset ℕ) (x : Cfg M.X) : Prop := ∀ g ∈ S, ∀ h ∈ S, g ≠ h → M.Pair W g h (x g) (x h)

def In (B : ℕ) (t : M.X) (x : Cfg M.X) : Prop := M.Ok W (W.sites B) x ∧ ∀ g ∈ W.sites B, M.Fit W B g t (x g)

@[fun_prop] theorem meas_fit (B g : ℕ) {t : Y → M.X} {p : Y → M.X × ℕ} (ht : Measurable t)
    (hp : Measurable p) : Measurable fun y => M.Fit W B g (t y) (p y) :=
  .forall fun s => .imp (by fun_prop)
    ((measurable_of_countable fun m => B.testBit (W.node g m + s.toNat) = true).comp hp.snd)

@[fun_prop] theorem meas_ok (S : Finset ℕ) {x : Y → Cfg M.X} (hx : Measurable x) :
    Measurable fun y => M.Ok W S (x y) :=
  .forall fun g => .imp measurable_const <| .forall fun h => .imp measurable_const <| .imp measurable_const <|
    .forall fun s => .imp (by fun_prop) <| (measurable_of_countable fun m : ℕ × ℕ =>
      ¬(W.kill (W.node g m.1)).testBit (W.node h m.2 + s.toNat)).comp (hx.eval.snd.prodMk hx.eval.snd)

@[fun_prop] theorem meas_in (B : ℕ) {t : Y → M.X} {x : Y → Cfg M.X} (ht : Measurable t) (hx : Measurable x) :
    Measurable fun y => M.In W B (t y) (x y) :=
  .and (by fun_prop) <| .forall fun g => .imp measurable_const (by fun_prop)

abbrev Wt := M.X → Cfg M.X → Mat M.N

/-- The sites outside the box are pinned at the time `t` with the mark `m`. -/
def val (B : ℕ) (F : M.Wt) (m : ℕ) (t : M.X) : Mat M.N :=
  M.L.I W.marks (W.sites B) (fun x => ind (M.In W B t x) • F t x) fun _ => (t, m)

/-- `F` is bounded and depends only on the sites in `P`. -/
structure Dep (F : M.Wt) (P : ℕ → Prop) : Prop where
  bdd : BddM fun p : M.X × Cfg M.X => F p.1 p.2
  eq : ∀ t x x', (∀ g, P g → x g = x' g) → F t x = F t x'

variable {W} {B : ℕ} {F F' : M.Wt} {m : ℕ} {t : M.X}

@[fun_prop] theorem bdd_val (hF : BddM fun p : M.X × Cfg M.X => F p.1 p.2) : BddM (M.val W B F m) := by
  unfold val; /-> ⊢ BddM fun t => M.L.I W.marks (W.sites B) (fun x => ind (M.In W B t x) • F t x) fun x => (t, m) -/ fun_prop

theorem dep_arc {a n : ℕ} {P : ℕ → Prop} (h : ∀ i < n, P ((a + i) % W.len)) : M.Dep (M.arc W a n) P :=
  ⟨by unfold arc; fun_prop, fun t _ _ e => M.walk_congr rfl (fun i hi => e _ (h i hi)) t t⟩

def cyc (W : World) : M.Wt := fun _ x => single 0 0 (M.loop W x)

theorem dep_cyc (hW : 0 < W.len) {P : ℕ → Prop} (h : ∀ g < W.len, P g) : M.Dep (M.cyc W) P :=
  ⟨by unfold cyc; fun_prop, fun t x x' e => by
    --> ⊢ M.cyc W t x = M.cyc W t x'
    rw [cyc, loop, e 0 (h 0 hW), M.walk_congr rfl fun i _ => e _ (h _ (Nat.mod_lt _ hW))]; /-> ⊢ single 0 0 (trace (M.walk W x' W.len 0 (x' 0).1 (x' 0).1)) = M.cyc W t x' -/ rfl⟩

theorem side_iff {d s : Bool} {t u : M.X} (h : Side d t u) (ne : u ≠ t) : Side s t u ↔ s = d := by
  cases d <;> cases s <;> simp at h ⊢ <;> order

theorem fit_iff {d : Bool} {g : ℕ} {p : M.X × ℕ} (h : Side d t p.1) (ne : p.1 ≠ t) :
    M.Fit W B g t p ↔ B.testBit (W.node g p.2 + d.toNat) := by simp only [Fit, M.side_iff h ne, forall_eq]

theorem Fit.side {M : Model K.C} {t : M.X} {g : ℕ} {p : M.X × ℕ} {d : Bool} (h : M.Fit W B g t p)
    (hm : p.2 < W.marks g) (hn : W.Never B g (!d)) : Side d t p.1 := by
  have := h (!d)
  --> this : Side (!d) t p.1 → B.testBit (W.node g p.2 + (!d).toNat) = true
  rw [hn _ hm] at this
  --> this : Side (!d) t p.1 → false = true
  cases d <;> simp at this ⊢ <;> order

theorem val_dead (hF : BddM fun p : M.X × Cfg M.X => F p.1 p.2) {g : ℕ} (hg : g ∈ W.sites B)
    (h : ∀ s, W.Never B g s) : M.val W B F m t = 0 :=
  (M.L.I_congr ∅ (by fun_prop) (.const 0) fun x hx => by
    --> ⊢ ind (M.In W B t x) • F t x = 0
    obtain ⟨s, hs⟩ := exists_side t (x g).1
    --> s : Bool;  hs : Side s t (x g).1
    have : ¬M.In W B t x := fun k => by simpa [h s _ (hx.mark g hg)] using k.2 g hg s hs
    simp [this]).trans M.L.I_zero

theorem _root_.Exact.World.sites_split {R : Rule} (hR : W.ruleOk R) (B : ℕ) :
    W.sites (B ^^^ B &&& R.x₁) = W.sites B ∧ W.sites (B ^^^ B &&& R.x₂) = W.sites B := by
  unraw [World.ruleOk] at hR
  --> hR : (R.x₁ ||| R.x₂) % 2 ^ W.n = 0 ∧ W.ruleAux R R.sites (fun h u => (R.pre ^^^ R.req).testBit (W.base h + u)) false false = true
  have := fun g => congrArg (·.testBit g) hR.1
  --> this : ∀ (g : ℕ), ((R.x₁ ||| R.x₂) % 2 ^ W.n).testBit g = Nat.testBit 0 g
  simp at this
  --> this : ∀ g < W.n, R.x₁.testBit g = false ∧ R.x₂.testBit g = false
  constructor <;> ext g <;> simp +contextual [World.mem_sites, this]

theorem val_split (hF : BddM fun p : M.X × Cfg M.X => F p.1 p.2) {R : Rule} (hR : W.ruleOk R)
    (hB : B &&& R.pre = R.req) :
    M.val W B F m t = M.val W (B ^^^ B &&& R.x₁) F m t + M.val W (B ^^^ B &&& R.x₂) F m t := by
  have e := W.sites_split hR B
  --> e : W.sites (B ^^^ B &&& R.x₁) = W.sites B ∧ W.sites (B ^^^ B &&& R.x₂) = W.sites B
  simp only [val, e]
  --> ⊢ (M.L.I W.marks (W.sites B) (fun x => ind (M.In W B t x) • F t x) fun x => (t, m)) = (M.L.I W.marks (W.sites B) (fun x => ind (M.In W (B ^^^ B &&& R.x₁) t x) • F t x) fun x => (t, m)) + M.L.I W.marks (W.sites B) (fun x => ind (M.In W (B ^^^ B &&& R.x₂) t x) • F t x) fun x => (t, m)
  rw [← M.L.I_add (by fun_prop) (by fun_prop)]
  --> ⊢ … = M.L.I W.marks (W.sites B) (fun x => … + …) fun x => (t, m)
  refine M.L.I_congr {t} (by fun_prop) (by fun_prop) fun x hx => ?_
  --> x : Cfg M.X;  hx : Gen W.marks (W.sites B) {t} (fun x => (t, m)) x  ⊢ ind (M.In W B t x) • F t x = …
  choose d hd using fun g => exists_side t (x g).1
  --> d : ℕ → Bool;  hd : ∀ (g : ℕ), Side (d g) t (x g).1
  have fit := fun B g hg => M.fit_iff (W := W) (B := B) (g := g) (hd g) (by simpa using hx.avoid g hg)
  --> fit : ∀ (B_1 g : ℕ), g ∈ W.sites B → (M.Fit W B_1 g t (x g) ↔ B_1.testBit (W.node g (x g).2 + (d g).toNat) = true)
  let v g := 2 * (x g).2 + (d g).toNat
  let hit (X : ℕ) := ∃ g ∈ W.sites B, X.testBit (W.base g + v g)
  have k : ∀ X, W.sites (B ^^^ B &&& X) = W.sites B → (M.In W (B ^^^ B &&& X) t x ↔ M.In W B t x ∧ ¬hit X) :=
    fun X e => by
      --> X : ℕ;  e : W.sites (B ^^^ B &&& X) = W.sites B  ⊢ M.In W (B ^^^ B &&& X) t x ↔ M.In W B t x ∧ ¬hit X
      simp +contextual only [In, e, fit, testBit_minus]
      --> ⊢ (M.Ok W (W.sites B) x ∧ ∀ g ∈ W.sites B, (B.testBit (W.node g (x g).2 + (d g).toNat) && !X.testBit (W.node g (x g).2 + (d g).toNat)) = true) ↔ (M.Ok W (W.sites B) x ∧ ∀ g ∈ W.sites B, B.testBit (W.node g (x g).2 + (d g).toNat) = true) ∧ ¬hit X
      simp [hit, v, World.node, add_assoc, forall_and, and_assoc]
  rw [k _ e.1, k _ e.2]
  --> ⊢ ind (M.In W B t x) • F t x = ind (M.In W B t x ∧ ¬hit R.x₁) • F t x + ind (M.In W B t x ∧ ¬hit R.x₂) • F t x
  by_cases h : M.In W B t x
  swap
  --> h : ¬M.In W B t x
  · simp [h]
  --> h : M.In W B t x
  suffices hit R.x₁ ↔ ¬hit R.x₂ by by_cases k : hit R.x₂ <;> simp [this, h, k]
  unraw [World.ruleOk] at hR
  --> hR : (R.x₁ ||| R.x₂) % 2 ^ W.n = 0 ∧ W.ruleAux R R.sites (fun h u => (R.pre ^^^ R.req).testBit (W.base h + u)) false false = true
  have hv : ∀ g, v g / 2 = (x g).2 ∧ v g % 2 = (d g).toNat := fun g => by
    --> g : ℕ  ⊢ v g / 2 = (x g).2 ∧ v g % 2 = (d g).toNat
    have := (d g).toNat_le
    --> this : (d g).toNat ≤ 1
    simp only [v]; /-> ⊢ (2 * (x g).2 + (d g).toNat) / 2 = (x g).2 ∧ (2 * (x g).2 + (d g).toNat) % 2 = (d g).toNat -/ omega
  refine W.ruleAux_sound (fun g hg => ?_) (by rw [← hB]; simp +contextual) (fun g hg k hk => ?_)
    (fun _ => Iff.rfl) hR.2 (fun g hg => ?_) nofun nofun
  --> g : ℕ;  hg : g ∈ W.sites B  ⊢ v g < 2 * W.marks g
  · have := hx.mark g hg
    --> this : (x g).2 < W.marks g
    have := hv g
    --> this : v g / 2 = (x g).2 ∧ v g % 2 = (d g).toNat
    omega
  --> g : ℕ;  hg : g ∈ W.sites B;  k : ℕ;  hk : k ∈ W.sites B  ⊢ W.clash g (v g) k (v k) = false
  · rw [Bool.eq_false_iff]
    --> ⊢ W.clash g (v g) k (v k) ≠ true
    unraw [World.clash, hv, ne_eq]
    --> ⊢ ¬((g = k → ¬v g = v k) ∧ (¬g = k → ((d k).toNat ≤ (d g).toNat → (W.kill (W.base g + 2 * (x g).2)).testBit (W.base k + 2 * (x k).2) = true) ∧ ((d g).toNat ≤ (d k).toNat → (W.kill (W.base g + 2 * (x g).2)).testBit (W.base k + 2 * (x k).2 + 1) = true)))
    rintro ⟨a, b⟩
    --> a : g = k → ¬v g = v k
    --> b : ¬g = k → ((d k).toNat ≤ (d g).toNat → (W.kill (W.base g + 2 * (x g).2)).testBit (W.base k + 2 * (x k).2) = true) ∧ ((d g).toNat ≤ (d k).toNat → (W.kill (W.base g + 2 * (x g).2)).testBit (W.base k + 2 * (x k).2 + 1) = true)
    --> ⊢ False
    have ne : g ≠ k := fun e => a e (congrArg v e)
    have p := h.1 g hg k hk ne
    --> p : M.Pair W g k (x g) (x k)
    have d1 := hd g
    --> d1 : Side (d g) t (x g).1
    have d2 := hd k
    --> d2 : Side (d k) t (x k).1
    specialize b ne
    --> b : ((d k).toNat ≤ (d g).toNat → (W.kill (W.base g + 2 * (x g).2)).testBit (W.base k + 2 * (x k).2) = true) ∧ ((d g).toNat ≤ (d k).toNat → (W.kill (W.base g + 2 * (x g).2)).testBit (W.base k + 2 * (x k).2 + 1) = true)
    clear * - b p d1 d2
    simp [Pair, World.node] at p
    --> p : ((x k).1 ≤ (x g).1 → (W.kill (W.base g + 2 * (x g).2)).testBit (W.base k + 2 * (x k).2) = false) ∧ ((x g).1 ≤ (x k).1 → (W.kill (W.base g + 2 * (x g).2)).testBit (W.base k + 2 * (x k).2 + 1) = false)
    generalize d g = s, d k = u at *
    --> s u : Bool;  b : (u.toNat ≤ s.toNat → …) ∧ (s.toNat ≤ u.toNat → …);  d1 : Side s t (x g).1
    --> d2 : Side u t (x k).1
    cases s <;> cases u <;> simp at b d1 d2 <;> grind
  --> g : ℕ;  hg : g ∈ W.sites B  ⊢ (R.pre ^^^ R.req).testBit (W.base g + v g) = false
  · have := (fit B g hg).1 (h.2 g hg)
    --> this : B.testBit (W.node g (x g).2 + (d g).toNat) = true
    rw [World.node, add_assoc] at this
    --> this : B.testBit (W.base g + (2 * (x g).2 + (d g).toNat)) = true
    simp [← hB, v, this]

/-- `B` is the union of the independent boxes `C` and `D`. -/
structure Parts (K : Book) (W : World) (B C D : ℕ) : Prop where
  or : ∀ i, B.testBit i = (C.testBit i || D.testBit i)
  and : ∀ i, C.testBit i → ¬D.testBit i
  apart : K.Apart W.touch C D

variable {C D : ℕ}

theorem Parts.sites (h : Parts K W B C D) : W.sites B = W.sites C ∪ W.sites D := by
  ext; /-> ⊢ a✝ ∈ W.sites B ↔ a✝ ∈ W.sites C ∪ W.sites D -/ simp [World.mem_sites, h.or, and_or_left]

theorem Parts.disjoint (h : Parts K W B C D) : Disjoint (W.sites C) (W.sites D) := by
  simp +contextual [disjoint_left, World.mem_sites, h.and]

theorem Parts.cross (hW : K.WorldOk W) (h : Parts K W B C D) {g k : ℕ} {p q : M.X × ℕ} (hg : g ∈ W.sites C)
    (hk : k ∈ W.sites D) (mg : p.2 < W.marks g) (mk : q.2 < W.marks k) (fg : M.Fit W C g t p)
    (fk : M.Fit W D k t q) : M.Pair W g k p q ∧ (g < W.len → (g + 1) % W.len = k → Btw p.1 t q.1) := by
  have e := fun s u hs hu => hW.touch g (W.mem_sites.1 hg).1 _ mg k (W.mem_sites.1 hk).1 _ mk s u
    (h.apart _ _ (fg s hs) (fk u hu))
  --> e : ∀ (s u : Bool), Side s t p.1 → Side u t q.1 → ¬(W.kill (W.node g p.2)).testBit (W.node k q.2 + u.toNat) = true ∧ ¬(W.kill (W.node g p.2)).testBit (W.node k q.2 + (!s).toNat) = true ∧ (g < W.len → (g + 1) % W.len = k → u = !s)
  obtain ⟨s, hs⟩ := exists_side t p.1
  --> s : Bool;  hs : Side s t p.1
  obtain ⟨u, hu⟩ := exists_side t q.1
  --> u : Bool;  hu : Side u t q.1
  refine ⟨fun d hd => ?_, fun a b => ⟨s, hs, by rwa [(e s u hs hu).2.2 a b, side_not] at hu⟩⟩
  --> d : Bool;  hd : Side d p.1 q.1  ⊢ ¬(W.kill (W.node g p.2)).testBit (W.node k q.2 + d.toNat) = true
  obtain k | k : Side d t q.1 ∨ Side (!d) t p.1 := by cases d <;> simp at hd ⊢ <;> clear * - hd <;> grind
  --> ⊢ ¬(W.kill (W.node g p.2)).testBit (W.node k✝ q.2 + d.toNat) = true
  exacts [(e s d hs k).1, by simpa using (e _ u k hu).2.1]

theorem Pair.symm {M : Model K.C} (hW : K.WorldOk W) {g k : ℕ} {p q : M.X × ℕ} (hg : g < W.n) (hk : k < W.n)
    (mg : p.2 < W.marks g) (mk : q.2 < W.marks k) (h : M.Pair W g k p q) : M.Pair W k g q p := fun s hs => by
  --> ⊢ ¬(W.kill (W.node k q.2)).testBit (W.node g p.2 + s.toNat) = true
  rw [hW.symm k hk _ mk g hg _ mg]; /-> ⊢ ¬(W.kill (W.node g p.2)).testBit (W.node k q.2 + (!s).toNat) = true -/ exact h _ (by simpa)

theorem Parts.in_iff (hW : K.WorldOk W) (h : Parts K W B C D) {x : Cfg M.X}
    (mC : ∀ g ∈ W.sites C, (x g).2 < W.marks g) (mD : ∀ g ∈ W.sites D, (x g).2 < W.marks g) :
    M.In W B t x ↔ M.In W C t x ∧ M.In W D t x := by
  have lt := fun {B g} (h : g ∈ W.sites B) => (W.mem_sites.1 h).1
  --> lt : ∀ {B g : ℕ}, g ∈ W.sites B → g < W.n
  have e1 : ∀ g ∈ W.sites C, M.Fit W B g t (x g) ↔ M.Fit W C g t (x g) := fun g hg =>
    forall₂_congr fun s _ => by
      --> g : ℕ;  hg : g ∈ W.sites C;  s : Bool;  x✝ : Side s t (x g).1
      --> ⊢ B.testBit (W.node g (x g).2 + s.toNat) = true ↔ C.testBit (W.node g (x g).2 + s.toNat) = true
      rw [h.or, Bool.or_eq_true, or_iff_left fun k =>
        h.apart _ _ (W.mem_sites.1 hg).2 k (hW.own g (lt hg) _ (mC g hg) s).1]
  have e2 : ∀ g ∈ W.sites D, M.Fit W B g t (x g) ↔ M.Fit W D g t (x g) := fun g hg =>
    forall₂_congr fun s _ => by
      --> g : ℕ;  hg : g ∈ W.sites D;  s : Bool;  x✝ : Side s t (x g).1
      --> ⊢ B.testBit (W.node g (x g).2 + s.toNat) = true ↔ D.testBit (W.node g (x g).2 + s.toNat) = true
      rw [h.or, Bool.or_eq_true, or_iff_right fun k =>
        h.apart _ _ k (W.mem_sites.1 hg).2 (hW.own g (lt hg) _ (mD g hg) s).2]
  have e3 := fun g k hg hk a b => (h.cross M (t := t) hW hg hk (mC g hg) (mD k hk) a b).1
  --> e3 : ∀ (g k : ℕ), g ∈ W.sites C → k ∈ W.sites D → M.Fit W C g t (x g) → M.Fit W D k t (x k) → M.Pair W g k (x g) (x k)
  have e4 := fun g k hg hk a b => (e3 g k hg hk a b).symm hW (lt hg) (lt hk) (mC g hg) (mD k hk)
  --> e4 : ∀ (g k : ℕ), g ∈ W.sites C → k ∈ W.sites D → M.Fit W C g t (x g) → M.Fit W D k t (x k) → M.Pair W k g (x k) (x g)
  simp only [In, Ok, h.sites, forall_mem_union]
  clear * - e1 e2 e3 e4
  constructor <;> grind

theorem Parts.val {F₁ F₂ : M.Wt} (hW : K.WorldOk W) (h : Parts K W B C D)
    (hF : BddM fun p : M.X × Cfg M.X => F p.1 p.2) (h₁ : M.Dep F₁ (· ∉ W.sites D)) (h₂ : M.Dep F₂ (· ∉ W.sites C))
    (e : ∀ x : Cfg M.X, (∀ g < W.len, g ∉ W.sites D → (g + 1) % W.len ∉ W.sites C →
      Btw (x g).1 t (x ((g + 1) % W.len)).1) → F t x = F₁ t x * F₂ t x) :
    M.val W B F m t = M.val W C F₁ m t * M.val W D F₂ m t := by
  have := h₁.bdd
  --> this : BddM fun p => F₁ p.1 p.2
  have := h₂.bdd
  --> this : BddM fun p => F₂ p.1 p.2
  rw [Model.val, h.sites, M.L.I_union h.disjoint (by fun_prop), Model.val, ← M.L.I_mul _ (by fun_prop)]
  --> ⊢ (M.L.I W.marks (W.sites C) (M.L.I W.marks (W.sites D) fun x => ind (M.In W B t x) • F t x) fun x => (t, m)) = M.L.I W.marks (W.sites C) (fun x => ind (M.In W C t x) • F₁ t x * M.val W D F₂ m t) fun x => (t, m)
  refine M.L.I_congr ∅ (by fun_prop) (by fun_prop) fun y hy => ?_
  --> y : Cfg M.X;  hy : Gen W.marks (W.sites C) ∅ (fun x => (t, m)) y
  --> ⊢ M.L.I W.marks (W.sites D) (fun x => ind (M.In W B t x) • F t x) y = ind (M.In W C t y) • F₁ t y * M.val W D F₂ m t
  rw [Model.val, ← M.L.mul_I _ (by fun_prop)]
  --> ⊢ … = M.L.I W.marks (W.sites D) (fun x => ind (M.In W C t y) • F₁ t y * ind (M.In W D t x) • F₂ t x) fun x => (t, m)
  refine M.L.I_congr' ∅ (by fun_prop) (by fun_prop) fun x z hx z1 z2 => ?_
  --> x z : Cfg M.X;  hx : Gen W.marks (W.sites D) ∅ y x;  z1 : ∀ h ∉ W.sites D, z h = (t, m)
  --> z2 : ∀ g ∈ W.sites D, z g = x g
  --> ⊢ ind (M.In W B t x) • F t x = ind (M.In W C t y) • F₁ t y * ind (M.In W D t z) • F₂ t z
  have y2 := fun g hg => hx.out g (disjoint_left.1 h.disjoint hg)
  --> y2 : ∀ g ∈ W.sites C, x g = y g
  have mC : ∀ g ∈ W.sites C, (x g).2 < W.marks g := fun g hg => y2 g hg ▸ hy.mark g hg
  have k1 : M.In W C t y ↔ M.In W C t x := by simp +contextual only [In, Ok, y2]
  have k2 : M.In W D t z ↔ M.In W D t x := by simp +contextual only [In, Ok, z2]
  rw [k1, k2, ← h₁.eq t x y hx.out, h₂.eq t z x fun g hg => by
    --> g : ℕ;  hg : g ∉ W.sites C  ⊢ z g = x g
    by_cases k : g ∈ W.sites D <;> simp [z1, z2, k, hx.out, hy.out, hg],
    smul_mul_smul_comm, ← ind_and, h.in_iff M hW mC hx.mark]
  --> ⊢ ind (M.In W C t x ∧ M.In W D t x) • F t x = ind (M.In W C t x ∧ M.In W D t x) • (F₁ t x * F₂ t x)
  refine ind_smul_congr fun k => e x fun g hg a b => ?_
  --> k : M.In W C t x ∧ M.In W D t x;  g : ℕ;  hg : g < W.len;  a : g ∉ W.sites D
  --> b : (g + 1) % W.len ∉ W.sites C  ⊢ Btw (x g).1 t (x ((g + 1) % W.len)).1
  by_cases c : g ∈ W.sites C
  --> c : g ∈ W.sites C
  · by_cases d : (g + 1) % W.len ∈ W.sites D
    --> d : (g + 1) % W.len ∈ W.sites D
    · exact (h.cross M hW c d (mC g c) (hx.mark _ d) (k.1.2 g c) (k.2.2 _ d)).2 hg rfl
    --> d : (g + 1) % W.len ∉ W.sites D
    simp [hx.out _ d, hy.out _ b]
  --> c : g ∉ W.sites C
  simp [hx.out _ a, hy.out _ c]

section
variable {σ : Iso} {W' : World} {x x' : Cfg M.X} {B' : ℕ} (h : K.IsoOk σ W W')
include h

theorem fit_img {g : ℕ} (hB : K.Maps σ B B') (e : M.Img σ W x x' g) (P : Bool → Prop) :
    (∀ s, Side s (M.L.fl σ.act t) (x' (σ.fwd g)).1 → P (B'.testBit (W'.node (σ.fwd g) (x' (σ.fwd g)).2 + s.toNat))) ↔
      ∀ s, Side s t (x g).1 → P (B.testBit (W.node g (x g).2 + s.toNat)) := by
  rw [(Involutive.surjective (f := (· ^^ σ.act.testBit 1)) (by simp [Involutive])).forall]
  --> ⊢ (∀ (x : Bool), Side (x ^^ σ.act.testBit 1) (M.L.fl σ.act t) (x' (σ.fwd g)).1 → P (B'.testBit (W'.node (σ.fwd g) (x' (σ.fwd g)).2 + (x ^^ σ.act.testBit 1).toNat))) ↔ …
  simp only [e.eq, side_fl, hB.rel _ _ ((h.site g e.dom).val _ e.mark _)]

theorem ok_img {S : Finset ℕ} (e : ∀ g ∈ S, M.Img σ W x x' g) : M.Ok W' (S.image σ.fwd) x' ↔ M.Ok W S x := by
  simp only [Ok, forall_mem_image]
  --> ⊢ (∀ ⦃x : ℕ⦄, x ∈ S → ∀ ⦃x_1 : ℕ⦄, x_1 ∈ S → σ.fwd x ≠ σ.fwd x_1 → M.Pair W' (σ.fwd x) (σ.fwd x_1) (x' (σ.fwd x)) (x' (σ.fwd x_1))) ↔ ∀ g ∈ S, ∀ h ∈ S, g ≠ h → M.Pair W g h (x g) (x h)
  refine forall₄_congr fun g hg k hk => imp_congr (not_congr ⟨h.inj (e g hg).dom (e k hk).dom, congrArg _⟩) ?_
  --> g : ℕ;  hg : g ∈ S;  k : ℕ;  hk : k ∈ S
  --> ⊢ M.Pair W' (σ.fwd g) (σ.fwd k) (x' (σ.fwd g)) (x' (σ.fwd k)) ↔ M.Pair W g k (x g) (x k)
  rw [Pair, (Involutive.surjective (f := (· ^^ σ.act.testBit 1)) (by simp [Involutive])).forall]
  --> ⊢ (∀ (x : Bool), Side (x ^^ σ.act.testBit 1) (x' (σ.fwd g)).1 (x' (σ.fwd k)).1 → ¬(W'.kill (W'.node (σ.fwd g) (x' (σ.fwd g)).2)).testBit (W'.node (σ.fwd k) (x' (σ.fwd k)).2 + (x ^^ σ.act.testBit 1).toNat) = true) ↔ M.Pair W g k (x g) (x k)
  refine forall_congr' fun s => ?_
  --> s : Bool
  --> ⊢ Side (s ^^ σ.act.testBit 1) (x' (σ.fwd g)).1 (x' (σ.fwd k)).1 → ¬… (W'.node (σ.fwd k) (x' (σ.fwd k)).2 + (s ^^ σ.act.testBit 1).toNat) = true ↔ Side s (x g).1 (x k).1 → ¬(W.kill (W.node g (x g).2)).testBit (W.node k (x k).2 + s.toNat) = true
  have a := (h.site k (e k hk).dom).val _ (e k hk).mark s
  --> a : σ.dom.testBit (W.node k (x k).2 + s.toNat) = true ∧ σ.cod.testBit (W'.node (σ.fwd k) (x k).2 + (s ^^ σ.act.testBit 1).toNat) = true ∧ σ.rel.testBit (K.cell (W.node k (x k).2 + s.toNat) (W'.node (σ.fwd k) (x k).2 + (s ^^ σ.act.testBit 1).toNat)) = true
  have b := ((h.site g (e g hg).dom).kill _ (e g hg).mark).rel _ _ a
  --> b : (W'.kill (W'.node (σ.fwd g) (x g).2) &&& σ.cod).testBit (W'.node (σ.fwd k) (x k).2 + (s ^^ σ.act.testBit 1).toNat) = (W.kill (W.node g (x g).2) &&& σ.dom).testBit (W.node k (x k).2 + s.toNat)
  simp only [Nat.testBit_and, a, Bool.and_true] at b
  --> b : (W'.kill (W'.node (σ.fwd g) (x g).2)).testBit … = (W.kill (W.node g (x g).2)).testBit (W.node k (x k).2 + s.toNat)
  simp only [(e g hg).eq, (e k hk).eq, side_fl, b]

theorem mem_img (hB : K.Maps σ B B') {g : ℕ} (hg : g ∈ W.sites σ.dom) : σ.fwd g ∈ W'.sites B' ↔ g ∈ W.sites B := by
  have k := h.site g hg
  --> k : K.SiteOk σ W W' g (σ.fwd g)
  rw [W.mem_sites] at hg
  --> hg : g < W.n ∧ σ.dom.testBit g = true
  simp only [World.mem_sites, k.lt, hg.1, hB.rel _ _ ⟨hg.2, k.cod, k.rel⟩]

omit h in
theorem sites_dom (hB : K.Maps σ B B') {g : ℕ} (hg : g ∈ W.sites B) : g ∈ W.sites σ.dom :=
  W.mem_sites.2 ((W.mem_sites.1 hg).imp_right (hB.dom g))

theorem sites_img (hB : K.Maps σ B B') : W'.sites B' = (W.sites B).image σ.fwd := by
  refine subset_antisymm (fun k hk => ?_) (image_subset_iff.2 fun g hg => (mem_img h hB (sites_dom hB hg)).2 hg)
  --> k : ℕ;  hk : k ∈ W'.sites B'  ⊢ k ∈ image σ.fwd (W.sites B)
  obtain ⟨g, hg, rfl⟩ := h.onto k (W'.mem_sites.2 ((W'.mem_sites.1 hk).imp_right (hB.cod k)))
  --> g : ℕ;  hg : g ∈ W.sites σ.dom;  hk : σ.fwd g ∈ W'.sites B'  ⊢ σ.fwd g ∈ image σ.fwd (W.sites B)
  exact mem_image_of_mem _ ((mem_img h hB hg).1 hk)

theorem val_img (hB : K.Maps σ B B') (hF : BddM fun p : M.X × Cfg M.X => F p.1 p.2)
    (hF' : BddM fun p : M.X × Cfg M.X => F' p.1 p.2)
    (e : ∀ t x x', (∀ g, g ∈ W.sites B ∨ g ∈ W.sites σ.dom ∧ m < W.marks g → M.Img σ W x x' g) →
      F' (M.L.fl σ.act t) x' = tp σ.act (F t x)) :
    M.val W' B' F' m t = tp σ.act (M.val W B F m (M.L.fl σ.act t)) := by
  obtain ⟨t, rfl⟩ := Involutive.surjective (M.L.fl_fl σ.act) t
  --> ⊢ M.val W' B' F' m (M.L.fl σ.act t) = tp σ.act (M.val W B F m (M.L.fl σ.act (M.L.fl σ.act t)))
  rw [M.L.fl_fl, val, val, ← M.L.I_tp, sites_img h hB]
  --> ⊢ (M.L.I W'.marks (image σ.fwd (W.sites B)) (fun x => ind (M.In W' B' (M.L.fl σ.act t) x) • F' (M.L.fl σ.act t) x) fun x => (M.L.fl σ.act t, m)) = M.L.I W.marks (W.sites B) (fun x => tp σ.act (ind (M.In W B t x) • F t x)) fun x => (t, m)
  refine M.L.I_relabel _ σ.act ∅ (fun g hg k hk => h.inj (sites_dom hB hg) (sites_dom hB hk))
    (fun g hg => (h.site g (sites_dom hB hg)).marks) (by fun_prop) (by fun_prop) fun x x' hx h1 h2 => ?_
  --> x x' : Cfg M.X;  hx : Gen W.marks (W.sites B) ∅ (fun x => (t, m)) x
  --> h1 : ∀ h ∉ image σ.fwd (W.sites B), x' h = (M.L.fl σ.act t, m)
  --> h2 : ∀ g ∈ W.sites B, x' (σ.fwd g) = (M.L.fl σ.act (x g).1, (x g).2)
  --> ⊢ ind (M.In W' B' (M.L.fl σ.act t) x') • F' (M.L.fl σ.act t) x' = tp σ.act (ind (M.In W B t x) • F t x)
  have k : ∀ g ∈ W.sites B, M.Img σ W x x' g := fun g hg => ⟨sites_dom hB hg, hx.mark g hg, h2 g hg⟩
  rw [e t x x', tp_smul, In, In, sites_img h hB, M.ok_img h k, forall_mem_image]
  --> ⊢ ind (M.Ok W (W.sites B) x ∧ ∀ ⦃x : ℕ⦄, x ∈ W.sites B → M.Fit W' B' (σ.fwd x) (M.L.fl σ.act t) (x' (σ.fwd x))) • tp σ.act (F t x) = ind (M.Ok W (W.sites B) x ∧ ∀ g ∈ W.sites B, M.Fit W B g t (x g)) • tp σ.act (F t x)
  · congr 3
    --> ⊢ (∀ ⦃x : ℕ⦄, …) = …
    exact propext (forall₂_congr fun g hg => M.fit_img h hB (k g hg) (· = true))
  --> ⊢ ∀ (g : ℕ), g ∈ W.sites B ∨ g ∈ W.sites σ.dom ∧ m < W.marks g → M.Img σ W x x' g
  intro g hg
  --> g : ℕ;  hg : g ∈ W.sites B ∨ g ∈ W.sites σ.dom ∧ m < W.marks g
  by_cases a : g ∈ W.sites B
  --> a : g ∈ W.sites B
  · exact k g a
  --> a : g ∉ W.sites B
  obtain ⟨b, c⟩ := hg.resolve_left a
  --> b : g ∈ W.sites σ.dom;  c : m < W.marks g
  refine ⟨b, ?_, ?_⟩ <;> rw [hx.out g a]
  --> ⊢ (t, m).2 < W.marks g
  exacts [c, h1 _ (by rwa [← sites_img h hB, mem_img h hB b])]

end

def deriv (W : World) (B : ℕ) (F : M.Wt) (d : Bool) (t : M.X) : Mat M.N :=
  ∑ g ∈ W.sites B, ∑ m ∈ range (W.marks g), W.jump B g m d • M.val W (B ^^^ B &&& W.kill (W.node g m)) F m t

@[fun_prop] theorem bdd_deriv (d : Bool) (hF : BddM fun p : M.X × Cfg M.X => F p.1 p.2) :
    BddM (M.deriv W B F d) := by unfold deriv; /-> ⊢ BddM fun t => ∑ g ∈ W.sites B, ∑ m ∈ range (W.marks g), W.jump B g m d • M.val W (B ^^^ B &&& W.kill (W.node g m)) F m t -/ fun_prop

theorem deriv_true : M.deriv W B F true t = -M.deriv W B F false t := by
  simp [deriv, World.jump, ← sum_neg_distrib, ← neg_smul]

theorem in_pin (hW : K.WorldOk W) {g : ℕ} {x : Cfg M.X} (hg : g ∈ W.sites B)
    (hm : ∀ g ∈ W.sites B, (x g).2 < W.marks g) :
    M.In W (B ^^^ B &&& W.kill (W.node g (x g).2)) (x g).1 x ↔
      M.Ok W (W.sites B) x ∧ ∀ h ∈ (W.sites B).erase g, M.Fit W B h (x g).1 (x h) := by
  have lt := fun {g} (h : g ∈ W.sites B) => (W.mem_sites.1 h).1
  --> lt : ∀ {g : ℕ}, g ∈ W.sites B → g < W.n
  have e : ∀ h, M.Fit W (B ^^^ B &&& W.kill (W.node g (x g).2)) h (x g).1 (x h) ↔
      M.Fit W B h (x g).1 (x h) ∧ M.Pair W g h (x g) (x h) := fun h => by
    --> h : ℕ  ⊢ M.Fit W … h (x g).1 (x h) ↔ M.Fit W B h (x g).1 (x h) ∧ M.Pair W g h (x g) (x h)
    simp [Fit, Pair, testBit_minus, forall_and, -Nat.testBit_xor]
  have s := fun h hh => Pair.symm hW (lt hg) (lt hh) (hm g hg) (hm h hh)
  --> s : ∀ h ∈ W.sites B, M.Pair W g h (x g) (x h) → M.Pair W h g (x h) (x g)
  simp only [In, hW.sites_pin (lt hg) (hm g hg), e, Ok]
  --> ⊢ ((∀ g_1 ∈ (W.sites B).erase g, ∀ h ∈ (W.sites B).erase g, g_1 ≠ h → M.Pair W g_1 h (x g_1) (x h)) ∧ ∀ g_1 ∈ (W.sites B).erase g, M.Fit W B g_1 (x g).1 (x g_1) ∧ M.Pair W g g_1 (x g) (x g_1)) ↔ (∀ g ∈ W.sites B, ∀ h ∈ W.sites B, g ≠ h → M.Pair W g h (x g) (x h)) ∧ …
  clear * - s hg
  constructor <;> grind

/-- **The fundamental theorem**, upwards or, if `r` has the flip bit, downwards. -/
theorem val_ftc (hW : K.WorldOk W) (r : ℕ) (hF : M.Dep F (· ∈ W.sites B)) {A A' : M.X → Mat M.N}
    (hA : BddM A) (hA' : BddM A') {g₀ : ℕ} (h₀ : g₀ ∈ W.sites B) (n₀ : W.Never B g₀ (!r.testBit 1))
    (e : ∀ s x, Side (r.testBit 1) t s →
      (∀ g ∈ W.sites B, W.Never B g (!r.testBit 1) → Side (r.testBit 1) s (x g).1) → F t x = A s * F s x * A' s) :
    M.val W B F m t =
      mint M.L.μ fun s => ind (Side (r.testBit 1) t s) • (A s * M.deriv W B F (r.testBit 1) s * A' s) := by
  have := hF.bdd
  --> this : BddM fun p => F p.1 p.2
  have le : ∀ s t, M.L.fl r s ≤ M.L.fl r t ↔ Side (r.testBit 1) t s := fun s t => by
    --> e : ∀ (s : M.X) (x : Cfg M.X), Side (r.testBit 1) t✝ s → … → F t✝ x = A s * F s x * A' s;  s : M.X
    --> ⊢ M.L.fl r s ≤ M.L.fl r t ↔ Side (r.testBit 1) t s
    simpa using M.side_fl r (r.testBit 1) t s
  generalize r.testBit 1 = d at *
  --> d : Bool;  n₀ : W.Never B g₀ !d
  --> e : ∀ (s : M.X) (x : Cfg M.X), Side d t s → (∀ g ∈ W.sites B, W.Never B g !d → Side d s (x g).1) → F t x = A s * F s x * A' s
  --> le : ∀ (s t : M.X), M.L.fl r s ≤ M.L.fl r t ↔ Side d t s
  --> ⊢ M.val W B F m t = mint M.L.μ fun s => ind (Side d t s) • (A s * M.deriv W B F d s * A' s)
  let f g (x : Cfg M.X) := (ind (M.Ok W (W.sites B) x) * (ind (Side d t (x g).1) * W.jump B g (x g).2 d *
    ∏ h ∈ (W.sites B).erase g, ind (M.Fit W B h (x g).1 (x h)))) • F t x
  have hf : ∀ g, BddM (f g) := fun g => by
    --> g : ℕ  ⊢ BddM (f g)
    have : Bdd fun m => W.jump B g m d := .sub (bdd_ind .of_discrete) (bdd_ind .of_discrete)
    exact .smul (.mul (by fun_prop) (.mul (.mul (by fun_prop) (this.comp (by fun_prop))) (by fun_prop)))
      (by fun_prop)
  trans ∑ g ∈ W.sites B, M.L.I W.marks (W.sites B) (f g) fun _ => (t, m)
  --> ⊢ M.val W B F m t = ∑ g ∈ W.sites B, M.L.I W.marks (W.sites B) (f g) fun x => (t, m)
  · rw [← M.L.I_sum _ hf]
    --> ⊢ M.val W B F m t = M.L.I W.marks (W.sites B) (fun x => ∑ i ∈ W.sites B, f i x) fun x => (t, m)
    refine M.L.I_congr {t} (by fun_prop) (.sum _ hf) fun x hx => ?_
    --> x : Cfg M.X;  hx : Gen W.marks (W.sites B) {t} (fun x => (t, m)) x
    --> ⊢ ind (M.In W B t x) • F t x = ∑ i ∈ W.sites B, f i x
    have k := telescope (W.sites B) (fun g => M.L.fl r (x g).1)
      (fun g => ind (B.testBit (W.node g (x g).2 + d.toNat)))
      (fun g => ind (B.testBit (W.node g (x g).2 + (!d).toNat))) (M.L.fl r t)
      fun g hg h hh e => hx.inj g hg h hh (Involutive.injective (M.L.fl_fl r) e)
    have fit : ∀ g t, (x g).1 ≠ t → (if M.L.fl r (x g).1 ≤ M.L.fl r t then
        ind (B.testBit (W.node g (x g).2 + d.toNat)) else ind (B.testBit (W.node g (x g).2 + (!d).toNat))) =
        ind (M.Fit W B g t (x g)) := fun g t ne => by
      --> e : ∀ (s : M.X) (x : Cfg M.X), Side d t✝ s → … → F t✝ x = A s * F s x * A' s
      --> hx : Gen W.marks (W.sites B) {t✝} (fun x => (t✝, m)) x;  g : ℕ;  ne : (x g).1 ≠ t
      --> ⊢ (if M.L.fl r (x g).1 ≤ M.L.fl r t then ind (B.testBit (W.node g (x g).2 + d.toNat) = true) else ind (B.testBit (W.node g (x g).2 + (!d).toNat) = true)) = ind (M.Fit W B g t (x g))
      split_ifs with h
      --> h : M.L.fl r (x g).1 ≤ M.L.fl r t
      --> ⊢ ind (B.testBit (W.node g (x g).2 + d.toNat) = true) = ind (M.Fit W B g t (x g))
      · rw [M.fit_iff ((le _ _).1 h) ne]
      --> h : ¬M.L.fl r (x g).1 ≤ M.L.fl r t
      --> ⊢ ind (B.testBit (W.node g (x g).2 + (!d).toNat) = true) = ind (M.Fit W B g t (x g))
      · rw [M.fit_iff ((side_not _ _ _).2 ((le _ _).1 (le_of_not_ge h))) ne]
    rw [prod_congr rfl fun g hg => fit g t (by simpa using hx.avoid g hg)] at k
    rw [In, ind_and, ind_forall, k, prod_eq_zero h₀ (by simp [n₀ _ (hx.mark _ h₀)]), zero_add, mul_sum, sum_smul]
    --> ⊢ ∑ i ∈ W.sites B, (ind (M.Ok W (W.sites B) x) * (ind (M.L.fl r (x i).1 ≤ M.L.fl r t) * (ind (B.testBit (W.node i (x i).2 + d.toNat) = true) - ind (B.testBit (W.node i (x i).2 + (!d).toNat) = true)) * ∏ h ∈ (W.sites B).erase i, if M.L.fl r (x h).1 ≤ M.L.fl r (x i).1 then ind (B.testBit (W.node h (x h).2 + d.toNat) = true) else ind (B.testBit (W.node h (x h).2 + (!d).toNat) = true))) • F t x = ∑ i ∈ W.sites B, f i x
    refine sum_congr rfl fun g hg => ?_
    --> g : ℕ;  hg : g ∈ W.sites B
    --> ⊢ (ind (M.Ok W (W.sites B) x) * (ind (M.L.fl r (x g).1 ≤ M.L.fl r t) * (ind (B.testBit (W.node g (x g).2 + d.toNat) = true) - ind (B.testBit (W.node g (x g).2 + (!d).toNat) = true)) * ∏ h ∈ (W.sites B).erase g, if M.L.fl r (x h).1 ≤ M.L.fl r (x g).1 then … else …)) • F t x = f g x
    rw [prod_congr rfl fun h hh => fit h _ fun e => ne_of_mem_erase hh (hx.inj h (mem_of_mem_erase hh) g hg e), le]
    --> ⊢ (ind (M.Ok W (W.sites B) x) * (ind (Side d t (x g).1) * … * ∏ h ∈ (W.sites B).erase g, ind (M.Fit W B h (x g).1 (x h)))) • F t x = f g x
    rfl
  --> ⊢ (∑ g ∈ W.sites B, M.L.I W.marks (W.sites B) (f g) fun x => (t, m)) = …
  simp only [deriv, mul_sum, sum_mul, smul_sum]
  --> ⊢ … = mint M.L.μ fun s => ∑ x ∈ W.sites B, ∑ x_1 ∈ range (W.marks x), ind (Side d t s) • (A s * W.jump B x x_1 d • M.val W (B ^^^ B &&& W.kill (W.node x x_1)) F x_1 s * A' s)
  rw [mint_sum _ (by fun_prop)]
  --> ⊢ … = ∑ i ∈ W.sites B, mint M.L.μ fun s => ∑ x ∈ range (W.marks i), ind (Side d t s) • (A s * W.jump B i x d • M.val W (B ^^^ B &&& W.kill (W.node i x)) F x s * A' s)
  refine sum_congr rfl fun g hg => ?_
  --> g : ℕ;  hg : g ∈ W.sites B
  --> ⊢ (M.L.I W.marks (W.sites B) (f g) fun x => (t, m)) = mint M.L.μ fun s => ∑ x ∈ range (W.marks g), ind (Side d t s) • (A s * W.jump B g x d • M.val W (B ^^^ B &&& W.kill (W.node g x)) F x s * A' s)
  rw [← insert_erase hg, M.L.I_insert (by simp) (hf g), mint_sum _ (by fun_prop)]
  --> ⊢ (∑ m_1 ∈ range (W.marks g), mint M.L.μ fun s => M.L.I W.marks ((W.sites B).erase g) (f g) (update (fun x => (t, m)) g (s, m_1))) = ∑ i ∈ range (W.marks g), mint M.L.μ fun s => ind (Side d t s) • (A s * W.jump B g i d • M.val W (B ^^^ B &&& W.kill (W.node g i)) F i s * A' s)
  refine sum_congr rfl fun k hk => congrArg _ (funext fun s => ?_)
  --> k : ℕ;  hk : k ∈ range (W.marks g);  s : M.X
  --> ⊢ M.L.I W.marks ((W.sites B).erase g) (f g) (update (fun x => (t, m)) g (s, k)) = ind (Side d t s) • (A s * W.jump B g k d • M.val W (B ^^^ B &&& W.kill (W.node g k)) F k s * A' s)
  have hS := hW.sites_pin (W.mem_sites.1 hg).1 (mem_range.1 hk) B
  --> hS : W.sites (B ^^^ B &&& W.kill (W.node g k)) = (W.sites B).erase g
  rw [val, hS, ← M.L.I_smul, ← M.L.mul_I _ (by fun_prop), ← M.L.I_mul _ (by fun_prop), ← M.L.I_smul]
  --> ⊢ … = M.L.I W.marks ((W.sites B).erase g) (fun x => ind (Side d t s) • (A s * W.jump B g k d • ind (M.In W (B ^^^ B &&& W.kill (W.node g k)) s x) • F s x * A' s)) fun x => (s, k)
  refine M.L.I_congr' ∅ (hf g) (by fun_prop) fun x z hx z1 z2 => ?_
  --> x z : Cfg M.X;  hx : Gen W.marks ((W.sites B).erase g) ∅ (update (fun x => (t, m)) g (s, k)) x
  --> z1 : ∀ h ∉ (W.sites B).erase g, z h = (s, k);  z2 : ∀ g_1 ∈ (W.sites B).erase g, z g_1 = x g_1
  --> ⊢ f g x = ind (Side d t s) • (A s * W.jump B g k d • ind (M.In W (B ^^^ B &&& W.kill (W.node g k)) s z) • F s z * A' s)
  have xg : x g = (s, k) := by simpa using hx.out g
  have hm : ∀ g ∈ W.sites B, (x g).2 < W.marks g := by
    rw [← insert_erase hg, forall_mem_insert, xg]; /-> ⊢ (s, k).2 < W.marks g ∧ ∀ x_1 ∈ (W.sites B).erase g, (x x_1).2 < W.marks x_1 -/ exact ⟨mem_range.1 hk, hx.mark⟩
  have k1 : M.In W (B ^^^ B &&& W.kill (W.node g k)) s z ↔ M.In W (B ^^^ B &&& W.kill (W.node g k)) s x := by
    simp +contextual only [In, Ok, z2, hS]
  have k2 := M.in_pin hW hg hm
  --> k2 : M.In W (B ^^^ B &&& W.kill (W.node g (x g).2)) (x g).1 x ↔ M.Ok W (W.sites B) x ∧ ∀ h ∈ (W.sites B).erase g, M.Fit W B h (x g).1 (x h)
  simp only [f, xg, ← ind_forall] at k2 ⊢
  --> k2 : M.In W (B ^^^ B &&& W.kill (W.node g k)) s x ↔ M.Ok W (W.sites B) x ∧ ∀ h ∈ (W.sites B).erase g, M.Fit W B h s (x h)
  --> ⊢ (ind (M.Ok W (W.sites B) x) * (ind (Side d t s) * W.jump B g k d * ind (∀ i ∈ (W.sites B).erase g, M.Fit W B i s (x i)))) • F t x = …
  rw [k1, k2, hF.eq s z x (by rw [← insert_erase hg, forall_mem_insert, xg]; /-> ⊢ z g = (s, k) ∧ ∀ x_1 ∈ (W.sites B).erase g, z x_1 = x x_1 -/ exact ⟨z1 g (by simp), z2⟩)]
  --> ⊢ … = ind (Side d t s) • (A s * W.jump B g k d • ind (M.Ok W (W.sites B) x ∧ ∀ h ∈ (W.sites B).erase g, M.Fit W B h s (x h)) • F s x * A' s)
  generalize hp : (∀ h ∈ (W.sites B).erase g, M.Fit W B h s (x h)) = p
  --> p : Prop;  hp : (∀ h ∈ (W.sites B).erase g, M.Fit W B h s (x h)) = p
  --> ⊢ (ind (M.Ok W (W.sites B) x) * (ind (Side d t s) * W.jump B g k d * ind p)) • F t x = ind (Side d t s) • (A s * W.jump B g k d • ind (M.Ok W (W.sites B) x ∧ p) • F s x * A' s)
  by_cases a : Side d t s <;> by_cases b : p <;> simp [a, b]
  --> a : Side d t s;  b : p
  --> ⊢ (ind (M.Ok W (W.sites B) x) * W.jump B g k d) • F t x = W.jump B g k d • ind (M.Ok W (W.sites B) x) • (A s * F s x * A' s)
  rw [e s x a, mul_comm, mul_smul]
  --> ⊢ ∀ g ∈ W.sites B, W.Never B g !d → Side d s (x g).1
  rw [← insert_erase hg, forall_mem_insert, xg]
  --> ⊢ (W.Never B g !d → Side d s (s, k).1) ∧ ∀ x_1 ∈ (W.sites B).erase g, W.Never B x_1 !d → Side d s (x x_1).1
  subst hp
  --> b : ∀ h ∈ (W.sites B).erase g, M.Fit W B h s (x h)
  exact ⟨by simp, fun h hh => (b h hh).side (hx.mark h hh)⟩

end Model
end
end Exact
end

section -- Exact.Poly
/-! The checks on coefficient polynomials. -/

namespace Exact
open Temple MeasureTheory Finset Polynomial
noncomputable section

def unspell (e : ℕ) : List ℕ := if e = 0 then [] else (e % 0x100000 - 1) :: unspell (e / 0x100000)

theorem spells_sound {l : List ℕ} {e : ℕ} (h : spells l e) : unspell e = l := by
  induction l generalizing e <;> unraw [spells] at * <;> rw [unspell]
  --> h : e = 0  ⊢ (if e = 0 then [] else (e % 1048576 - 1) :: unspell (e / 1048576)) = []
  · simp [h]
  --> tail_ih✝ : ∀ {e : ℕ}, List.rec (motive := fun x => ℕ → Bool) (fun e => decide (e = 0)) (fun d x go e => decide (e % 1048576 = d + 1) && go (e / 1048576)) tail✝ e = true → unspell e = tail✝
  --> h : e % 1048576 = head✝ + 1 ∧ List.rec (motive := fun x => ℕ → Bool) (fun e => decide (e = 0)) (fun d x go e => decide (e % 1048576 = d + 1) && go (e / 1048576)) tail✝ (e / 1048576) = true
  --> ⊢ (if e = 0 then [] else (e % 1048576 - 1) :: unspell (e / 1048576)) = head✝ :: tail✝
  · rename_i ih
    --> ih : ∀ {e : ℕ}, List.rec (motive := fun x => ℕ → Bool) (fun e => decide (e = 0)) (fun d x go e => decide (e % 1048576 = d + 1) && go (e / 1048576)) tail✝ e = true → unspell e = tail✝
    rw [if_neg (by omega), ih h.2, h.1]; /-> ⊢ (head✝ + 1 - 1) :: tail✝ = head✝ :: tail✝ -/ rfl

theorem kronecker {p q : ℕ[X]} {T : ℕ} (hp : p.eval 1 < T) (hq : q.eval 1 < T) (h : p.eval T = q.eval T) :
    p = q := by
  ext n
  --> n : ℕ  ⊢ p.coeff n = q.coeff n
  have e : ∀ (p : ℕ[X]) T, p.eval T = p.divX.eval T * T + p.coeff 0 := fun p T => by
    --> hp : eval 1 p✝ < T✝;  hq : eval 1 q < T✝;  h : eval T✝ p✝ = eval T✝ q
    --> ⊢ eval T p = eval T p.divX * T + p.coeff 0
    simpa using congrArg (eval T) p.divX_mul_X_add.symm
  induction n generalizing p q <;> rw [e] at hp hq <;> rw [e p, e q] at h
  --> hp : eval 1 p.divX * 1 + p.coeff 0 < T;  hq : eval 1 q.divX * 1 + q.coeff 0 < T
  --> h : eval T p.divX * T + p.coeff 0 = eval T q.divX * T + q.coeff 0  ⊢ p.coeff 0 = q.coeff 0
  all_goals
    have k := congrArg (· % T) h
    simp only [Nat.mul_add_mod_of_lt (le_add_self.trans_lt hp),
      Nat.mul_add_mod_of_lt (le_add_self.trans_lt hq)] at k
  --> k : p.coeff 0 = q.coeff 0
  · exact k
  --> a✝ : ∀ {p q : ℕ[X]}, eval 1 p < T → eval 1 q < T → eval T p = eval T q → p.coeff n✝ = q.coeff n✝
  --> k : p.coeff 0 = q.coeff 0  ⊢ p.coeff (n✝ + 1) = q.coeff (n✝ + 1)
  · rename_i ih
    --> ih : ∀ {p q : ℕ[X]}, eval 1 p < T → eval 1 q < T → eval T p = eval T q → p.coeff n✝ = q.coeff n✝
    rw [← coeff_divX, ← coeff_divX]
    --> ⊢ p.divX.coeff n✝ = q.divX.coeff n✝
    exact @ih p.divX q.divX (by omega) (by omega) (Nat.eq_of_mul_eq_mul_right (m := T) (by omega) (by omega))

def Rep (x : ℕ → Frac) (f : ℝ → ℝ) : Prop :=
  ∃ p n d : ℕ[X], (∀ T, x T = ⟨p.eval T, n.eval T, d.eval T⟩) ∧
    ∀ u > 0, f (u / (u + 1)) * aeval u d = aeval u p - aeval u n

theorem Rep.mul {x y : ℕ → Frac} {f g : ℝ → ℝ} (hx : Rep x f) (hy : Rep y g) :
    Rep (fun T => (x T).mul (y T)) fun t => f t * g t := by
  obtain ⟨p, n, d, h1, h2⟩ := hx
  --> p n d : ℕ[X];  h1 : ∀ (T : ℕ), x T = { p := eval T p, n := eval T n, d := eval T d }
  --> h2 : ∀ u > 0, f (u / (u + 1)) * (aeval u) d = (aeval u) p - (aeval u) n
  obtain ⟨p', n', d', h3, h4⟩ := hy
  --> p' n' d' : ℕ[X];  h3 : ∀ (T : ℕ), y T = { p := eval T p', n := eval T n', d := eval T d' }
  --> h4 : ∀ u > 0, g (u / (u + 1)) * (aeval u) d' = (aeval u) p' - (aeval u) n'
  refine ⟨p * p' + n * n', p * n' + n * p', d * d', by simp [h1, h3, Frac.mul], fun u hu => ?_⟩
  --> u : ℝ;  hu : u > 0
  --> ⊢ (fun t => f t * g t) (u / (u + 1)) * (aeval u) (d * d') = (aeval u) (p * p' + n * n') - (aeval u) (p * n' + n * p')
  simp only [map_mul, map_add]
  --> ⊢ f (u / (u + 1)) * g (u / (u + 1)) * ((aeval u) d * (aeval u) d') = (aeval u) p * (aeval u) p' + (aeval u) n * (aeval u) n' - ((aeval u) p * (aeval u) n' + (aeval u) n * (aeval u) p')
  linear_combination congr($(h2 u hu) * $(h4 u hu))

theorem Rep.add {x y : ℕ → Frac} {f g : ℝ → ℝ} (hx : Rep x f) (hy : Rep y g) :
    Rep (fun T => (x T).add (y T)) fun t => f t + g t := by
  obtain ⟨p, n, d, h1, h2⟩ := hx
  --> p n d : ℕ[X];  h1 : ∀ (T : ℕ), x T = { p := eval T p, n := eval T n, d := eval T d }
  --> h2 : ∀ u > 0, f (u / (u + 1)) * (aeval u) d = (aeval u) p - (aeval u) n
  obtain ⟨p', n', d', h3, h4⟩ := hy
  --> p' n' d' : ℕ[X];  h3 : ∀ (T : ℕ), y T = { p := eval T p', n := eval T n', d := eval T d' }
  --> h4 : ∀ u > 0, g (u / (u + 1)) * (aeval u) d' = (aeval u) p' - (aeval u) n'
  refine ⟨p * d' + p' * d, n * d' + n' * d, d * d', by simp [h1, h3, Frac.add], fun u hu => ?_⟩
  --> u : ℝ;  hu : u > 0
  --> ⊢ (fun t => f t + g t) (u / (u + 1)) * (aeval u) (d * d') = (aeval u) (p * d' + p' * d) - (aeval u) (n * d' + n' * d)
  simp only [map_mul, map_add]
  --> ⊢ (f (u / (u + 1)) + g (u / (u + 1))) * ((aeval u) d * (aeval u) d') = (aeval u) p * (aeval u) d' + (aeval u) p' * (aeval u) d - ((aeval u) n * (aeval u) d' + (aeval u) n' * (aeval u) d)
  linear_combination h2 u hu * aeval u d' + h4 u hu * aeval u d

namespace Circuit
variable (C : Circuit)

@[fun_prop] theorem continuous_poly (p : ℕ) : Continuous (C.poly p) := by unfold poly; /-> ⊢ Continuous fun t => (∑ i ∈ range (C.deg p + 1), (↑(C.pos p i) - ↑(C.neg p i)) * t ^ i * (1 - t) ^ (C.deg p - i)) / ↑(C.den p) -/ fun_prop

theorem poly_div (p : ℕ) {u v : ℝ} (h : 0 < u + v) :
    C.poly p (u / (u + v)) * (C.den p * (u + v) ^ C.deg p) =
      C.den p / C.den p * ∑ i ∈ range (C.deg p + 1), (C.pos p i - C.neg p i : ℝ) * u ^ i * v ^ (C.deg p - i) := by
  rw [poly, sum_div, sum_mul, mul_sum, one_sub_div h.ne', add_sub_cancel_left]
  --> ⊢ ∑ i ∈ range (C.deg p + 1), (↑(C.pos p i) - ↑(C.neg p i)) * (u / (u + v)) ^ i * (v / (u + v)) ^ (C.deg p - i) / ↑(C.den p) * (↑(C.den p) * (u + v) ^ C.deg p) = ∑ i ∈ range (C.deg p + 1), ↑(C.den p) / ↑(C.den p) * (… * v ^ (C.deg p - i))
  refine sum_congr rfl fun i hi => ?_
  --> i : ℕ;  hi : i ∈ range (C.deg p + 1)
  --> ⊢ (↑(C.pos p i) - ↑(C.neg p i)) * (u / (u + v)) ^ i * (v / (u + v)) ^ (C.deg p - i) / ↑(C.den p) * (↑(C.den p) * (u + v) ^ C.deg p) = ↑(C.den p) / ↑(C.den p) * ((↑(C.pos p i) - ↑(C.neg p i)) * u ^ i * v ^ (C.deg p - i))
  rw [← pow_sub_mul_pow _ (mem_range_succ_iff.1 hi), div_pow, div_pow]
  --> ⊢ (↑(C.pos p i) - ↑(C.neg p i)) * (u ^ i / (u + v) ^ i) * (v ^ (C.deg p - i) / (u + v) ^ (C.deg p - i)) / ↑(C.den p) * (↑(C.den p) * ((u + v) ^ (C.deg p - i) * (u + v) ^ i)) = …
  field_simp

def polyRef (d : ℕ) (t : ℝ) : ℝ := C.poly (d / 4) (if d.testBit 1 then 1 - t else t)

theorem rep_ref (d : ℕ) : Rep (C.fracRef · d) (C.polyRef d) := by
  unraw [fracRef, frac, rec_ite]
  unfold polyRef
  generalize d / 4 = p
  --> p : ℕ  ⊢ (long)
  by_cases h0 : C.den p = 0
  --> h0 : C.den p = 0  ⊢ (long)
  · exact ⟨0, 0, 0, by simp [h0]⟩
  --> h0 : ¬C.den p = 0  ⊢ (long)
  let f (c : ℕ → ℕ) (u v : ℕ[X]) := ∑ i ∈ range (C.deg p + 1), (c i : ℕ[X]) * u ^ i * v ^ (C.deg p - i)
  split_ifs
  --> h✝ : d.testBit 1 = true
  --> ⊢ Rep (fun x => { p := ∑ i ∈ range (C.deg p + 1), C.pos p i * 1 ^ i * x ^ (C.deg p - i), n := ∑ i ∈ range (C.deg p + 1), C.neg p i * 1 ^ i * x ^ (C.deg p - i), d := C.den p * (1 + x) ^ C.deg p }) fun t => C.poly p (1 - t)
  · refine ⟨f (C.pos p) 1 X, f (C.neg p) 1 X, (C.den p : ℕ[X]) * (1 + X : ℕ[X]) ^ C.deg p, by simp [f, eval_finsetSum],
      fun u hu => ?_⟩
    --> u : ℝ;  hu : u > 0
    --> ⊢ (fun t => C.poly p (1 - t)) (u / (u + 1)) * (aeval u) (↑(C.den p) * (1 + X) ^ C.deg p) = (aeval u) (f (C.pos p) 1 X) - (aeval u) (f (C.neg p) 1 X)
    simpa [f, h0, sub_mul, one_sub_div (show u + 1 ≠ 0 by positivity), add_comm]
      using C.poly_div p (u := 1) (v := u) (by positivity)
  --> h✝ : ¬d.testBit 1 = true
  --> ⊢ Rep (fun x => { p := ∑ i ∈ range (C.deg p + 1), C.pos p i * x ^ i * 1 ^ (C.deg p - i), n := ∑ i ∈ range (C.deg p + 1), C.neg p i * x ^ i * 1 ^ (C.deg p - i), d := C.den p * (x + 1) ^ C.deg p }) fun t => C.poly p t
  · refine ⟨f (C.pos p) X 1, f (C.neg p) X 1, (C.den p : ℕ[X]) * (X + 1 : ℕ[X]) ^ C.deg p, by simp [f, eval_finsetSum],
      fun u hu => ?_⟩
    --> u : ℝ;  hu : u > 0
    --> ⊢ (fun t => C.poly p t) (u / (u + 1)) * (aeval u) (↑(C.den p) * (X + 1) ^ C.deg p) = (aeval u) (f (C.pos p) X 1) - (aeval u) (f (C.neg p) X 1)
    simpa [f, h0, sub_mul] using C.poly_div p (u := u) (v := 1) (by positivity)

theorem rep_prod (m fuel e : ℕ) :
    Rep (C.fracProd · m fuel e) fun t => zz m * ((unspell e).map (C.polyRef · t)).prod := by
  induction fuel generalizing e with
  --> ⊢ Rep (fun x => C.fracProd x m 0 e) fun t => zz m * (List.map (fun x => C.polyRef x t) (unspell e)).prod
  | zero => exact ⟨0, 0, 0, by simp [fracProd]⟩
  | succ fuel ih =>
    --> ih : ∀ (e : ℕ), Rep (fun x => C.fracProd x m fuel e) fun t => zz m * (List.map (fun x => C.polyRef x t) (unspell e)).prod
    --> ⊢ Rep (fun x => C.fracProd x m (fuel + 1) e) …
    unraw [fracProd, rec_ite] at ih ⊢
    --> ih : ∀ (e : ℕ), Rep (fun x => Nat.rec (motive := fun x => ℕ → Frac) (fun x => { p := 0, n := 0, d := 0 }) (fun x_1 go e => if e = 0 then if m.testBit 0 = true then { p := 0, n := m / 2, d := 1 } else { p := m / 2, n := 0, d := 1 } else (go (e / 1048576)).mul (C.fracRef x (e % 1048576 - 1))) fuel e) …
    --> ⊢ (long)
    rw [unspell]
    by_cases h1 : e = 0 <;> simp only [h1, if_true, if_false]
    --> h1 : e = 0
    --> ⊢ Rep (fun x => if m.testBit 0 = true then { p := 0, n := m / 2, d := 1 } else { p := m / 2, n := 0, d := 1 }) fun t => zz m * (List.map (fun x => C.polyRef x t) []).prod
    · unfold zz; split
      --> h✝ : m.testBit 0 = true  ⊢ Rep (fun x => { p := 0, n := m / 2, d := 1 }) fun t => -1 * ↑(m / 2) * …
      exacts [⟨0, (m / 2 : ℕ), 1, by simp⟩, ⟨(m / 2 : ℕ), 0, 1, by simp⟩]
    --> h1 : ¬e = 0  ⊢ (long)
    simp only [List.map_cons, List.prod_cons, mul_comm (C.polyRef _ _), ← mul_assoc]
    exact (ih _).mul (C.rep_ref _)

theorem identOk_sound {I : Ident} (h : C.identOk I) {t : ℝ} (ht : t ∈ Set.Icc 0 1) :
    ∑ j ∈ range I.size, zz (I.mult j) * ((unspell (I.scal j)).map (C.polyRef · t)).prod = 0 := by
  have k : ∀ n, Rep (C.fracSum I · n) fun t =>
      ∑ j ∈ range n, zz (I.mult j) * ((unspell (I.scal j)).map (C.polyRef · t)).prod := fun n => by
    --> n : ℕ  ⊢ Rep (fun x => C.fracSum I x n) fun t => ∑ j ∈ range n, …
    induction n with
    --> ⊢ Rep (fun x => C.fracSum I x 0) fun t => ∑ j ∈ range 0, …
    | zero => exact ⟨0, 0, 1, by simp [fracSum]⟩
    --> ih : Rep (fun x => C.fracSum I x n) fun t => ∑ j ∈ range n, zz (I.mult j) * (List.map (fun x => C.polyRef x t) (unspell (I.scal j))).prod
    --> ⊢ Rep (fun x => C.fracSum I x (n + 1)) fun t => ∑ j ∈ range (n + 1), …
    | succ n ih => simp only [sum_range_succ]; /-> ⊢ Rep (fun x => C.fracSum I x (n + 1)) fun t => ∑ j ∈ range n, … + zz (I.mult n) * (List.map (fun x => C.polyRef x t) (unspell (I.scal n))).prod -/ exact ih.add (C.rep_prod _ _ _)
  obtain ⟨p, n, d, h1, h2⟩ := k I.size
  --> p n d : ℕ[X]
  --> h1 : ∀ (T : ℕ), (fun x => C.fracSum I x I.size) T = { p := eval T p, n := eval T n, d := eval T d }
  --> h2 : ∀ u > 0, (fun t => ∑ j ∈ range I.size, zz (I.mult j) * (List.map (fun x => C.polyRef x t) (unspell (I.scal j))).prod) (u / (u + 1)) * (aeval u) d = (aeval u) p - (aeval u) n
  unraw [identOk, h1] at h
  --> h : 0 < eval 1 d ∧ eval 1 p + eval 1 n < 1 <<< 400 ∧ eval (1 <<< 400) p = eval (1 <<< 400) n
  generalize 1 <<< 400 = T at h
  --> T : ℕ;  h : 0 < eval 1 d ∧ eval 1 p + eval 1 n < T ∧ eval T p = eval T n
  obtain rfl := kronecker (by omega) (by omega) h.2.2
  --> h1 : ∀ (T : ℕ), (fun x => C.fracSum I x I.size) T = { p := eval T p, n := eval T p, d := eval T d }
  --> h2 : ∀ u > 0, … = (aeval u) p - (aeval u) p
  --> h : 0 < eval 1 d ∧ eval 1 p + eval 1 p < T ∧ eval T p = eval T p
  rw [← closure_Ioo zero_ne_one] at ht
  --> ht : t ∈ closure (Set.Ioo 0 1)
  have c : ∀ d, Continuous (C.polyRef d) := fun d => by unfold polyRef; /-> h1 : ∀ (T : ℕ), (fun x => C.fracSum I x I.size) T = { p := eval T p, n := eval T p, d := eval T d✝ };  h2 : ∀ u > 0, … * (aeval u) d✝ = (aeval u) p - (aeval u) p;  h : 0 < eval 1 d✝ ∧ eval 1 p + eval 1 p < T ∧ eval T p = eval T p;  d : ℕ  ⊢ Continuous fun t => C.poly (d / 4) (if d.testBit 1 = true then 1 - t else t) -/ split <;> fun_prop
  refine Set.EqOn.closure ?_ (continuous_finsetSum _ fun j _ =>
    (continuous_list_prod _ fun d _ => c d).const_mul _) continuous_const ht
  --> ⊢ Set.EqOn (fun a => ∑ i ∈ range I.size, zz (I.mult i) * (List.map (fun i => C.polyRef i a) (unspell (I.scal i))).prod) (fun x => 0) (Set.Ioo 0 1)
  intro t ⟨t0, t1⟩
  --> ht : t✝ ∈ closure (Set.Ioo 0 1);  t0 : 0 < t;  t1 : t < 1  ⊢ … t = (fun x => 0) t
  replace t1 := sub_pos.2 t1
  --> t1 : 0 < 1 - t
  have hu := div_pos t0 t1
  --> hu : 0 < t / (1 - t)
  specialize h2 _ hu
  --> h2 : … (t / (1 - t) / (t / (1 - t) + 1)) * (aeval (t / (1 - t))) d = (aeval (t / (1 - t))) p - (aeval (t / (1 - t))) p
  rw [sub_self, show t / (1 - t) / (t / (1 - t) + 1) = t by field_simp; simp] at h2
  --> h2 : … t * (aeval (t / (1 - t))) d = 0
  refine (mul_eq_zero.1 h2).resolve_right (ne_of_gt ?_)
  --> ⊢ 0 < (aeval (t / (1 - t))) d
  rw [aeval_def, eval₂_eq_sum]
  --> ⊢ 0 < d.sum fun e a => (algebraMap ℕ ℝ) a * (t / (1 - t)) ^ e
  exact sum_pos (fun i hi => mul_pos (Nat.cast_pos.2 (Nat.pos_of_ne_zero (mem_support_iff.1 hi))) (pow_pos hu _))
    (support_nonempty.2 (by rintro rfl; /-> h1 : ∀ (T : ℕ), (fun x => C.fracSum I x I.size) T = { p := eval T p, n := eval T p, d := eval T 0 };  h : 0 < eval 1 0 ∧ eval 1 p + eval 1 p < T ∧ eval T p = eval T p;  h2 : … * (aeval (t / (1 - t))) 0 = 0  ⊢ False -/ simp at h))

theorem isInt_sound {p : ℕ} (h : C.isInt p) (t : ℝ) : ∫ s in 0..t, C.poly (p + 1) s = C.poly p t - C.poly p 0 := by
  unraw [isInt] at h
  --> h : C.deg p = C.deg (p + 1) + 1 ∧ C.den p = C.den (p + 1) ∧ ∀ i < C.deg p, C.pos p (i + 1) * (i + 1) + C.neg p i * (C.deg p - i) + C.neg (p + 1) i = C.neg p (i + 1) * (i + 1) + C.pos p i * (C.deg p - i) + C.pos (p + 1) i
  obtain ⟨h1, h2, h4⟩ := h
  --> h1 : C.deg p = C.deg (p + 1) + 1;  h2 : C.den p = C.den (p + 1)
  --> h4 : ∀ i < C.deg p, C.pos p (i + 1) * (i + 1) + C.neg p i * (C.deg p - i) + C.neg (p + 1) i = C.neg p (i + 1) * (i + 1) + C.pos p i * (C.deg p - i) + C.pos (p + 1) i
  refine intervalIntegral.integral_eq_sub_of_hasDerivAt (f := C.poly p) (fun t _ => ?_)
    ((C.continuous_poly _).intervalIntegrable _ _)
  --> x✝ : t ∈ Set.uIcc 0 t✝  ⊢ HasDerivAt (C.poly p) (C.poly (p + 1) t) t
  unfold poly
  --> ⊢ HasDerivAt (fun t => (∑ i ∈ range (C.deg p + 1), (↑(C.pos p i) - ↑(C.neg p i)) * t ^ i * (1 - t) ^ (C.deg p - i)) / ↑(C.den p)) ((∑ i ∈ range (C.deg (p + 1) + 1), (↑(C.pos (p + 1) i) - ↑(C.neg (p + 1) i)) * t ^ i * (1 - t) ^ (C.deg (p + 1) - i)) / ↑(C.den (p + 1))) t
  rw [h2]
  --> ⊢ HasDerivAt (fun t => … / ↑(C.den (p + 1))) … t
  refine .div_const (.congr_deriv (.fun_sum fun i _ => ((hasDerivAt_pow i t).const_mul _).fun_mul
    (((hasDerivAt_id' t).const_sub 1).fun_pow _)) ?_) _
  --> ⊢ ∑ i ∈ range (C.deg p + 1), ((↑(C.pos p i) - ↑(C.neg p i)) * (↑i * t ^ (i - 1)) * (1 - t) ^ (C.deg p - i) + … * (↑(C.deg p - i) * (1 - t) ^ (C.deg p - i - 1) * -1)) = ∑ i ∈ range (C.deg (p + 1) + 1), …
  rw [sum_add_distrib, sum_range_succ', sum_range_succ, ← h1]
  simp only [Nat.sub_self, Nat.cast_zero, zero_mul, mul_zero, add_zero, ← sum_add_distrib]
  --> ⊢ ∑ x ∈ range (C.deg p), ((↑(C.pos p (x + 1)) - ↑(C.neg p (x + 1))) * (↑(x + 1) * t ^ (x + 1 - 1)) * (1 - t) ^ (C.deg p - (x + 1)) + (↑(C.pos p x) - ↑(C.neg p x)) * t ^ x * (↑(C.deg p - x) * (1 - t) ^ (C.deg p - x - 1) * -1)) = ∑ i ∈ range (C.deg p), …
  refine sum_congr rfl fun i hi => ?_
  --> i : ℕ;  hi : i ∈ range (C.deg p)
  --> ⊢ (↑(C.pos p (i + 1)) - ↑(C.neg p (i + 1))) * (↑(i + 1) * t ^ (i + 1 - 1)) * (1 - t) ^ (C.deg p - (i + 1)) + (↑(C.pos p i) - ↑(C.neg p i)) * t ^ i * (↑(C.deg p - i) * (1 - t) ^ (C.deg p - i - 1) * -1) = …
  have := congrArg (Nat.cast (R := ℝ)) (h4 i (mem_range.1 hi))
  --> this : ↑(C.pos p (i + 1) * (i + 1) + C.neg p i * (C.deg p - i) + C.neg (p + 1) i) = ↑(C.neg p (i + 1) * (i + 1) + C.pos p i * (C.deg p - i) + C.pos (p + 1) i)
  simp only [Nat.sub_sub, h1, Nat.add_sub_add_right, Nat.add_sub_cancel] at this ⊢
  --> this : ↑(C.pos p (i + 1) * (i + 1) + C.neg p i * (C.deg (p + 1) + 1 - i) + C.neg (p + 1) i) = ↑(C.neg p (i + 1) * (i + 1) + C.pos p i * (C.deg (p + 1) + 1 - i) + C.pos (p + 1) i)
  --> ⊢ … * (↑(i + 1) * t ^ i) * (1 - t) ^ (C.deg (p + 1) - i) + … * (↑(C.deg (p + 1) + 1 - i) * (1 - t) ^ (C.deg (p + 1) - i) * -1) = …
  push_cast at this ⊢
  --> this : ↑(C.pos p (i + 1)) * (↑i + 1) + ↑(C.neg p i) * ↑(C.deg (p + 1) + 1 - i) + ↑(C.neg (p + 1) i) = ↑(C.neg p (i + 1)) * (↑i + 1) + ↑(C.pos p i) * ↑(C.deg (p + 1) + 1 - i) + ↑(C.pos (p + 1) i)
  --> ⊢ … * ((↑i + 1) * t ^ i) * (1 - t) ^ (C.deg (p + 1) - i) + … = …
  linear_combination t ^ i * (1 - t) ^ (C.deg (p + 1) - i) * this

end Circuit

namespace Line
variable {X : Type} [MeasurableSpace X] [LinearOrder X] (L : Line X)

theorem ae_time (t : X) : ∀ᵐ s ∂L.μ, (L.time s ≤ L.time t ↔ s ≤ t) :=
  (L.time_μ.quasiMeasurePreserving.ae (Measure.ae_ne _ (L.time t))).mono fun _ h =>
    ⟨fun k => (L.time_mono.reflect_lt (k.lt_of_ne h)).le, fun k => L.time_mono k⟩

theorem integral_time {f : ℝ → ℝ} (hf : Measurable f) : ∫ s, f (L.time s) ∂L.μ = ∫ s in Set.Icc 0 1, f s := by
  rw [← L.time_μ.map_eq, integral_map L.time_μ.aemeasurable hf.aestronglyMeasurable]

theorem integral_le {f : ℝ → ℝ} (hf : Measurable f) (t : X) :
    ∫ s, ind (s ≤ t) * f (L.time s) ∂L.μ = ∫ s in 0..L.time t, f s := by
  have := L.time_mem t
  --> this : L.time t ∈ Set.Icc 0 1
  rw [intervalIntegral.integral_of_le this.1, ← integral_Icc_eq_integral_Ioc,
    show Set.Icc 0 (L.time t) = Set.Icc 0 1 ∩ Set.Iic (L.time t) by grind,
    ← setIntegral_indicator measurableSet_Iic, ← L.integral_time (hf.indicator measurableSet_Iic)]
  --> ⊢ ∫ (s : X), ind (s ≤ t) * f (L.time s) ∂L.μ = ∫ (s : X), (Set.Iic (L.time t)).indicator f (L.time s) ∂L.μ
  exact integral_congr_ae ((L.ae_time t).mono fun s h => by by_cases k : s ≤ t <;> simp [h, k])

end Line

namespace Model
variable {C : Circuit} (M : Model C)

theorem P_eq (d : ℕ) (t : M.X) : M.P d t = C.polyRef d (M.L.time t) := by
  unfold P Circuit.polyRef Line.fl; /-> ⊢ C.poly (d / 4) (M.L.time (if d.testBit 1 = true then M.L.flip t else t)) = C.poly (d / 4) (if d.testBit 1 = true then 1 - M.L.time t else M.L.time t) -/ split <;> simp only [M.L.time_flip]

theorem side_fl_le (r : ℕ) (s t : M.X) : Side (r.testBit 1) t (M.L.fl r s) ↔ s ≤ M.L.fl r t := by
  simpa using M.side_fl r false (M.L.fl r t) s

theorem P_int {r : ℕ} (h : C.isInt (r / 4)) (t : M.X) :
    ∫ s, ind (Side (r.testBit 1) t s) * M.P (r + 4) s ∂M.L.μ = M.P r t - C.poly (r / 4) 0 := by
  have : M.L.fl (r + 4) = M.L.fl r := by
    unfold Line.fl; rw [add_comm]; /-> ⊢ (fun t => if (4 + r).testBit 1 = true then M.L.flip t else t) = fun t => if r.testBit 1 = true then M.L.flip t else t -/ simp only [Nat.testBit_two_pow_add_gt (i := 2) one_lt_two]
  rw [← M.L.integral_fl r, P, ← C.isInt_sound h, ← M.L.integral_le (by fun_prop)]
  --> ⊢ ∫ (t_1 : M.X), ind (Side (r.testBit 1) t (M.L.fl r t_1)) * M.P (r + 4) (M.L.fl r t_1) ∂M.L.μ = ∫ (s : M.X), ind (s ≤ M.L.fl r t) * C.poly (r / 4 + 1) (M.L.time s) ∂M.L.μ
  simp [side_fl_le, P, this]

end Model
end
end Exact
end

section -- Exact.Leibniz
/-! Words, and the product rule for words of integrals in alternating directions. -/

set_option maxHeartbeats 200000

namespace Exact
open Temple MeasureTheory Matrix Finset Function
noncomputable section

def sgn (d : Bool) : ℝ := if d then -1 else 1

section
variable {X : Type} [LinearOrder X] {d : Bool} {s t u : X}

theorem Side.trans (h : Side d s t) (k : Side d t u) : Side d s u := by cases d <;> simp at * <;> order

theorem side_cases (d : Bool) (h : s ≠ t) : Side d s t ∧ ¬Side d t s ∨ Side d t s ∧ ¬Side d s t := by
  unfold Side; /-> ⊢ ((if d = true then s ≤ t else t ≤ s) ∧ ¬if d = true then t ≤ s else s ≤ t) ∨ (if d = true then t ≤ s else s ≤ t) ∧ ¬if d = true then s ≤ t else t ≤ s -/ grind

theorem Circuit.chain_cons {C : Circuit} {e : Bool} {a b r : ℕ} {l : List ℕ} (h : C.chain d a (r :: l) e b) :
    r / 4 < C.size ∧ C.kind (r / 4) = 4 ∧ r.testBit 1 = e ∧ C.rcol r = b ∧ C.chain d a l (!e) (C.rrow r) := by
  unraw [chain] at h ⊢
  --> h : r / 4 < C.size ∧ C.kind (r / 4) = 4 ∧ (r.testBit 1 = true → e = true) ∧ (¬r.testBit 1 = true → e = false) ∧ C.rcol r = b ∧ List.rec (motive := fun x => Bool → ℕ → Bool) (fun e b => Bool.rec (!!e) (!e) d && decide (a = b)) (fun r x go e b => decide (r / 4 < C.size) && decide (C.kind (r / 4) = 4) && Bool.rec (!e) e (r.testBit 1) && decide (C.rcol r = b) && go (!e) (C.rrow r)) l (!e) (C.rrow r) = true
  --> ⊢ r / 4 < C.size ∧ C.kind (r / 4) = 4 ∧ r.testBit 1 = e ∧ C.rcol r = b ∧ List.rec (motive := fun x => Bool → ℕ → Bool) (fun e b => Bool.rec (!!e) (!e) d && decide (a = b)) (fun r x go e b => decide (r / 4 < C.size) && decide (C.kind (r / 4) = 4) && Bool.rec (!e) e (r.testBit 1) && decide (C.rcol r = b) && go (!e) (C.rrow r)) l (!e) (C.rrow r) = true
  cases e <;> simp_all

end

namespace Model
section
variable {C : Circuit} (M : Model C)

def word (l : List ℕ) (t : M.X) : Mat M.N := (l.map (M.G · t)).reverse.prod

def scal (m : ℕ) (l : List ℕ) (t : M.X) : ℝ := zz m * (l.map (M.P · t)).prod

@[simp] theorem word_nil (t : M.X) : M.word [] t = 1 := rfl

@[simp] theorem word_cons (d : ℕ) (l : List ℕ) (t : M.X) : M.word (d :: l) t = M.word l t * M.G d t := by
  simp [word]

@[simp] theorem word_append (u v : List ℕ) (t : M.X) : M.word (u ++ v) t = M.word v t * M.word u t := by
  simp [word]

@[simp] theorem scal_nil (m : ℕ) (t : M.X) : M.scal m [] t = zz m := mul_one _

@[simp] theorem scal_cons (m d : ℕ) (l : List ℕ) (t : M.X) : M.scal m (d :: l) t = M.scal m l t * M.P d t := by
  simp only [scal, List.map_cons, List.prod_cons]; /-> ⊢ zz m * (M.P d t * (List.map (fun x => M.P x t) l).prod) = zz m * (List.map (fun x => M.P x t) l).prod * M.P d t -/ ring

@[fun_prop] theorem bdd_word (l : List ℕ) : BddM fun t => M.word l t := by
  induction l <;> simp only [word_nil, word_cons] <;> fun_prop

@[fun_prop] theorem bdd_scal (m : ℕ) (l : List ℕ) : Bdd fun t => M.scal m l t := by
  induction l <;> simp only [scal_nil, scal_cons] <;> fun_prop

theorem flips_eq (m : ℕ) (l : List ℕ) (t : M.X) :
    M.word (flips l) t = M.word l (M.L.fl 2 t) ∧ M.scal m (flips l) t = M.scal m l (M.L.fl 2 t) := by
  induction l <;> simp_all [flips, G_xor, P_xor]

theorem P_flip (d g : ℕ) (t : M.X) : M.P (d ^^^ g &&& 2) t = M.P d (M.L.fl g t) := by
  rw [M.P_xor _ (Nat.and_le_right.trans_lt (by simp))]
  --> ⊢ M.P d (M.L.fl (g &&& 2) t) = M.P d (M.L.fl g t)
  simp [Line.fl, show Nat.testBit 2 1 from rfl]

theorem G_act (a r : ℕ) (t : M.X) : M.G (a ^^^ r % 4) t = tp r (M.G a (M.L.fl r t)) := by
  simp [M.G_xor a (Nat.mod_lt r four_pos)]

theorem G_eq (r : ℕ) (t : M.X) : M.G r t = tp r (M.V (r / 4) (M.L.fl r t)) := rfl

theorem G_lin {r : ℕ} (h : r / 4 < C.size) (k : C.kind (r / 4) = 1) (t : M.X) : M.G r t =
    ∑ i ∈ range (C.b (r / 4)), M.P (4 * C.coef (C.a (r / 4) + i) ^^^ r % 4 &&& 2) t •
      M.G (C.term (C.a (r / 4) + i) ^^^ r % 4) t := by
  simp only [P_flip, G_act, M.G_eq r, M.lin _ h k, tp]
  have : ∀ c t, M.L.fl (4 * c) t = t := fun c t => if_neg (by simp [Nat.testBit_two_pow_mul (i := 2)])
  split <;> simp [transpose_sum, P, G, this]

theorem word_factors (fuel r : ℕ) (t : M.X) : M.word (C.factors fuel r) t = M.G r t := by
  induction fuel generalizing r <;> unraw [Circuit.factors, rec_ite (α := List ℕ)] at *
  --> ⊢ M.word (Nat.rec (motive := fun x => ℕ → List ℕ) (fun r => [r]) (fun x go r => if r / 4 < C.size ∧ C.kind (r / 4) = 2 ∧ r.testBit 0 = false then (C.b (r / 4) ^^^ r % 4) :: go (C.a (r / 4) ^^^ r % 4) else [r]) 0 r) t = M.G r t
  · simp
  --> a✝ : ∀ (r : ℕ), M.word (Nat.rec (motive := fun x => ℕ → List ℕ) (fun r => [r]) (fun x go r => if r / 4 < C.size ∧ C.kind (r / 4) = 2 ∧ r.testBit 0 = false then (C.b (r / 4) ^^^ r % 4) :: go (C.a (r / 4) ^^^ r % 4) else [r]) n✝ r) t = M.G r t
  --> ⊢ M.word (if r / 4 < C.size ∧ C.kind (r / 4) = 2 ∧ r.testBit 0 = false then (C.b (r / 4) ^^^ r % 4) :: Nat.rec (motive := fun x => ℕ → List ℕ) (fun r => [r]) (fun x go r => if r / 4 < C.size ∧ C.kind (r / 4) = 2 ∧ r.testBit 0 = false then (C.b (r / 4) ^^^ r % 4) :: go (C.a (r / 4) ^^^ r % 4) else [r]) n✝ (C.a (r / 4) ^^^ r % 4) else [r]) t = M.G r t
  split_ifs with h
  --> h : r / 4 < C.size ∧ C.kind (r / 4) = 2 ∧ r.testBit 0 = false
  --> ⊢ M.word ((C.b (r / 4) ^^^ r % 4) :: …) t = M.G r t
  · simp only [word_cons, *, G_act, M.G_eq r, M.mul _ h.1 h.2.1, tp]; /-> ⊢ ((if false = true then (M.G (C.a (r / 4)) (M.L.fl r t))ᵀ else M.G (C.a (r / 4)) (M.L.fl r t)) * if false = true then (M.G (C.b (r / 4)) (M.L.fl r t))ᵀ else M.G (C.b (r / 4)) (M.L.fl r t)) = if false = true then (M.L.ref M.V (C.a (r / 4)) (M.L.fl r t) * M.L.ref M.V (C.b (r / 4)) (M.L.fl r t))ᵀ else M.L.ref M.V (C.a (r / 4)) (M.L.fl r t) * M.L.ref M.V (C.b (r / 4)) (M.L.fl r t) -/ rfl
  --> h : ¬(r / 4 < C.size ∧ C.kind (r / 4) = 2 ∧ r.testBit 0 = false)  ⊢ M.word [r] t = M.G r t
  · simp

variable {d : Bool} {F G H f g h : M.X → Mat M.N} {β γ δ ε : ℕ} {s t u : M.X}

def acc (d : Bool) (f : M.X → Mat M.N) (t : M.X) : Mat M.N := mint M.L.μ fun s => ind (Side d t s) • f s

@[fun_prop] theorem bdd_acc {Y : Type} [MeasurableSpace Y] {f : Y → M.X → Mat M.N} {t : Y → M.X}
    (hf : BddM fun p : Y × M.X => f p.1 p.2) (ht : Measurable t) : BddM fun y => M.acc d (f y) (t y) := by
  unfold acc; /-> ⊢ BddM fun y => mint M.L.μ fun s => ind (Side d (t y) s) • f y s -/ fun_prop

theorem mul_acc (A : Mat M.N) (hf : BddM f) : M.acc d (fun s => A * f s) t = A * M.acc d f t := by
  simp only [acc, ← Matrix.mul_smul]; /-> ⊢ (mint M.L.μ fun s => A * ind (Side d t s) • f s) = A * mint M.L.μ fun s => ind (Side d t s) • f s -/ exact mul_mint A (by fun_prop)

theorem acc_mul (A : Mat M.N) (hf : BddM f) : M.acc d (fun s => f s * A) t = M.acc d f t * A := by
  simp only [acc, ← Matrix.smul_mul]; /-> ⊢ (mint M.L.μ fun s => ind (Side d t s) • f s * A) = (mint M.L.μ fun s => ind (Side d t s) • f s) * A -/ exact mint_mul A (by fun_prop)

theorem acc_smul (c : ℝ) : M.acc d (fun s => c • f s) t = c • M.acc d f t := by
  simp only [acc, smul_comm _ c, mint_smul]

theorem acc_add (hf : BddM f) (hg : BddM g) : M.acc d (fun s => f s + g s) t = M.acc d f t + M.acc d g t := by
  simp (disch := fun_prop) only [acc, smul_add, mint_add]

theorem acc_congr (h : ∀ s, Side d t s → f s = g s) : M.acc d f t = M.acc d g t :=
  congrArg (mint _) (funext fun s => ind_smul_congr (h s))

theorem acc_swap (d : Bool) (K : M.X → M.X → Mat M.N) (hK : BddM fun p : _ × _ => K p.1 p.2) :
    mint M.L.μ (fun a => M.acc (!d) (K a) a) = mint M.L.μ fun b => M.acc d (K · b) b := by
  have : BddM fun p : _ × _ => ind (Side d p.2 p.1) • K p.1 p.2 := by fun_prop
  --> this : BddM fun p => ind (Side d p.2 p.1) • K p.1 p.2
  simp only [acc, side_not]
  --> ⊢ (mint M.L.μ fun a => mint M.L.μ fun s => ind (Side d s a) • K a s) = mint M.L.μ fun b => mint M.L.μ fun s => ind (Side d b s) • K s b
  exact Matrix.ext fun i j => Bdd.swap (this i j)

theorem acc_mul_acc (hf : BddM f) (hg : BddM g) :
    M.acc d f t * M.acc d g t = M.acc d (fun a => f a * M.acc d g a + M.acc d f a * g a) t := by
  have e := M.acc_swap d (fun a b => ind (Side d t b) • (f a * g b)) (by fun_prop)
  --> e : (mint M.L.μ fun a => M.acc (!d) (fun b => ind (Side d t b) • (f a * g b)) a) = mint M.L.μ fun b => M.acc d (fun x => ind (Side d t b) • (f x * g b)) b
  simp only [acc_smul, M.acc_mul _ hf] at e
  --> e : … = mint M.L.μ fun b => ind (Side d t b) • (M.acc d f b * g b)
  rw [M.acc_add (by fun_prop) (by fun_prop), ← M.acc_mul _ hf]
  --> ⊢ M.acc d (fun s => f s * M.acc d g t) t = M.acc d (fun a => f a * M.acc d g a) t + M.acc d (fun a => M.acc d f a * g a) t
  refine .trans (.trans (congrArg (mint _) (funext fun a => ?_)) (mint_add (by fun_prop) (by fun_prop))) (congrArg _ e)
  --> a : M.X
  --> ⊢ ind (Side d t a) • (fun s => f s * M.acc d g t) a = ind (Side d t a) • (fun a => f a * M.acc d g a) a + M.acc (!d) (fun b => ind (Side d t b) • (f a * g b)) a
  simp (disch := fun_prop) only [acc, ← mul_mint, ← mint_smul, ← mint_add]
  --> ⊢ (mint M.L.μ fun x => ind (Side d t a) • (f a * ind (Side d t x) • g x)) = mint M.L.μ fun x => ind (Side d t a) • (f a * ind (Side d a x) • g x) + ind (Side (!d) a x) • ind (Side d t x) • (f a * g x)
  refine mint_congr ((M.L.ae_ne a).mono fun b h => ?_)
  --> b : M.X;  h : b ≠ a
  --> ⊢ ind (Side d t a) • (f a * ind (Side d t b) • g b) = ind (Side d t a) • (f a * ind (Side d a b) • g b) + ind (Side (!d) a b) • ind (Side d t b) • (f a * g b)
  by_cases p : Side d t a <;> by_cases q : Side d t b <;> obtain h | h := side_cases d h <;> simp [p, q, h]
  --> p : Side d t a;  q : ¬Side d t b;  h : Side d a b ∧ ¬Side d b a  ⊢ 0 = f a * g b
  exacts [(q (p.trans h.1)).elim, (p (q.trans h.1)).elim]

/-- `F` is the integral of `f` in the direction `d`, between the spaces `β` and `γ`. -/
structure Prim (d : Bool) (β γ : ℕ) (F f : M.X → Mat M.N) : Prop where
  bdd : BddM F
  bdd' : BddM f
  eq : ∀ t, F t = M.acc d (fun s => M.E β t s * f s * M.E γ s t) t

namespace Prim
variable {M} (p : M.Prim d β γ F f)
include p

theorem move (h : Side d t s) (k : Side d u s) :
    M.acc d (fun a => M.E β t a * f a * M.E γ a u) s = M.E β t s * F s * M.E γ s u := by
  have := p.bdd'
  --> this : BddM f
  rw [p.eq, ← M.mul_acc _ (by fun_prop), ← M.acc_mul _ (by fun_prop)]
  --> ⊢ … = M.acc d (fun s_1 => M.E β t s * (M.E β s s_1 * f s_1 * M.E γ s_1 s) * M.E γ s u) s
  refine M.acc_congr fun a e => ?_
  --> a : M.X;  e : Side d s a
  --> ⊢ M.E β t a * f a * M.E γ a u = M.E β t s * (M.E β s a * f a * M.E γ a s) * M.E γ s u
  simp only [← M.E_btw γ ⟨d, e, k⟩, ← M.E_btw β (s := t) (t := s) (u := a) ⟨!d, by simp [h, e]⟩, mul_assoc]

theorem smul {c c' : M.X → ℝ} {c₀ : ℝ} (hc : Bdd c) (hc' : Bdd c')
    (e : ∀ t, ∫ s, ind (Side d t s) * c' s ∂M.L.μ = c t - c₀) :
    M.Prim d β γ (fun t => c t • F t) fun t => c t • f t + c' t • F t := by
  have ⟨_, _, _⟩ := p
  --> bdd✝ : BddM F;  bdd'✝ : BddM f
  --> eq✝ : ∀ (t : M.X), F t = M.acc d (fun s => M.E β t s * f s * M.E γ s t) t
  refine ⟨by fun_prop, by fun_prop, fun t => ?_⟩
  --> t : M.X  ⊢ c t • F t = M.acc d (fun s => M.E β t s * (c s • f s + c' s • F s) * M.E γ s t) t
  replace e : ∀ t, M.acc d (fun s => c' s • 1) t = (c t - c₀) • 1 := by simp [acc, smul_smul, mint_smul_const, e]
  rw [show c t • F t = M.acc d (fun s => c' s • 1) t * F t + c₀ • F t by simp [e, ← add_smul], p.eq,
    M.acc_mul_acc (by fun_prop) (by fun_prop), ← acc_smul, ← M.acc_add (by fun_prop) (by fun_prop)]
  --> ⊢ M.acc d (fun s => c' s • 1 * M.acc d (fun s => M.E β t s * f s * M.E γ s t) s + M.acc d (fun s => c' s • 1) s * (M.E β t s * f s * M.E γ s t) + c₀ • (M.E β t s * f s * M.E γ s t)) t = …
  refine M.acc_congr fun a h => ?_
  --> a : M.X;  h : Side d t a
  --> ⊢ c' a • 1 * M.acc d … a + M.acc d (fun s => c' s • 1) a * (M.E β t a * f a * M.E γ a t) + c₀ • (M.E β t a * f a * M.E γ a t) = M.E β t a * (c a • f a + c' a • F a) * M.E γ a t
  simp [e, p.move h h, mul_add, add_mul]
  --> ⊢ c' a • (M.E β t a * F a * M.E γ a t) + (c a - c₀) • (M.E β t a * f a * M.E γ a t) + c₀ • (M.E β t a * f a * M.E γ a t) = c a • (M.E β t a * f a * M.E γ a t) + c' a • (M.E β t a * F a * M.E γ a t)
  module

theorem parts (q : M.Prim (!d) γ β G g) : ∫ t, trace (f t * G t) ∂M.L.μ = ∫ t, trace (F t * g t) ∂M.L.μ := by
  have ⟨_, _, _⟩ := p
  --> bdd✝ : BddM F;  bdd'✝ : BddM f
  --> eq✝ : ∀ (t : M.X), F t = M.acc d (fun s => M.E β t s * f s * M.E γ s t) t
  have ⟨_, _, _⟩ := q
  --> bdd✝ : BddM G;  bdd'✝ : BddM g
  --> eq✝ : ∀ (t : M.X), G t = M.acc (!d) (fun s => M.E γ t s * g s * M.E β s t) t
  simp (disch := fun_prop) only [p.eq, q.eq, acc, ← mul_mint, ← mint_mul, trace_mint]
  --> ⊢ ∫ (t : M.X), ∫ (x : M.X), (f t * ind (Side (!d) t x) • (M.E γ t x * g x * M.E β x t)).trace ∂M.L.μ ∂M.L.μ = ∫ (t : M.X), ∫ (x : M.X), (ind (Side d t x) • (M.E β t x * f x * M.E γ x t) * g t).trace ∂M.L.μ ∂M.L.μ
  rw [Bdd.swap]
  --> ⊢ ∫ (y : M.X), ∫ (x : M.X), (f x * ind (Side (!d) x y) • (M.E γ x y * g y * M.E β y x)).trace ∂M.L.μ ∂M.L.μ = …
  · simp [mul_assoc, trace_mul_comm (M.E β _ _)]
  --> ⊢ Bdd fun p => (f p.1 * ind (Side (!d) p.1 p.2) • (M.E γ p.1 p.2 * g p.2 * M.E β p.2 p.1)).trace
  · fun_prop

theorem triple (q : M.Prim (!d) γ δ G g) (r : M.Prim d δ ε H h) :
    M.Prim d β ε (fun t => F t * G t * H t) fun t => f t * G t * H t + F t * G t * h t - F t * g t * H t := by
  have ⟨_, _, _⟩ := p
  --> bdd✝ : BddM F;  bdd'✝ : BddM f
  --> eq✝ : ∀ (t : M.X), F t = M.acc d (fun s => M.E β t s * f s * M.E γ s t) t
  have ⟨_, _, _⟩ := q
  --> bdd✝ : BddM G;  bdd'✝ : BddM g
  --> eq✝ : ∀ (t : M.X), G t = M.acc (!d) (fun s => M.E γ t s * g s * M.E δ s t) t
  have ⟨_, _, _⟩ := r
  --> bdd✝ : BddM H;  bdd'✝ : BddM h
  --> eq✝ : ∀ (t : M.X), H t = M.acc d (fun s => M.E δ t s * h s * M.E ε s t) t
  refine ⟨by fun_prop, by fun_prop, fun t => ?_⟩
  --> t : M.X
  --> ⊢ F t * G t * H t = M.acc d (fun s => M.E β t s * (f s * G s * H s + F s * G s * h s - F s * g s * H s) * M.E ε s t) t
  let g' a b := M.E γ a b * g b * M.E δ b a
  let K a b := M.E β t a * (f a * g' a b * H a + F a * g' a b * h a) * M.E ε a t
  have k : ∀ {b s}, Side d b s → Side d t s → (∀ a, Side d b a ∧ Side d t a → Side d s a) →
      M.acc d (fun a => ind (Side d t a) • K a b) b = M.E β t s * (F s * g' s b * H s) * M.E ε s t := by
    intro b s hb ht e
    --> b s : M.X;  hb : Side d b s;  ht : Side d t s;  e : ∀ (a : M.X), Side d b a ∧ Side d t a → Side d s a
    trans M.acc d (fun a => M.E β t a * f a * M.E γ a b * g b) s * M.acc d (fun a => M.E δ b a * h a * M.E ε a t) s
    --> ⊢ … = M.acc d (fun a => M.E β t a * f a * M.E γ a b * g b) s * M.acc d (fun a => M.E δ b a * h a * M.E ε a t) s
    · rw [M.acc_mul_acc (by fun_prop) (by fun_prop), acc]
      --> ⊢ (mint M.L.μ fun s => ind (Side d b s) • ind (Side d t s) • K s b) = M.acc d (fun a => M.E β t a * f a * M.E γ a b * g b * M.acc d … a + M.acc d (fun a => M.E β t a * f a * M.E γ a b * g b) a * (M.E δ b a * h a * M.E ε a t)) s
      simp only [smul_smul, ← ind_and, fun a => Iff.intro (e a) fun e => ⟨hb.trans e, ht.trans e⟩]
      --> ⊢ (mint M.L.μ fun s_1 => ind (Side d s s_1) • K s_1 b) = …
      refine M.acc_congr fun a e => ?_
      --> a : M.X;  e : Side d s a
      --> ⊢ K a b = M.E β t a * f a * M.E γ a b * g b * M.acc d (fun a => M.E δ b a * h a * M.E ε a t) a + M.acc d (fun a => M.E β t a * f a * M.E γ a b * g b) a * (M.E δ b a * h a * M.E ε a t)
      rw [M.acc_mul _ (by fun_prop), p.move (ht.trans e) (hb.trans e), r.move (hb.trans e) (ht.trans e)]
      --> ⊢ K a b = M.E β t a * f a * M.E γ a b * g b * (M.E δ b a * H a * M.E ε a t) + M.E β t a * F a * M.E γ a b * g b * (M.E δ b a * h a * M.E ε a t)
      simp only [K, g', mul_add, add_mul, mul_assoc]
    --> ⊢ M.acc d (fun a => M.E β t a * f a * M.E γ a b * g b) s * M.acc d (fun a => M.E δ b a * h a * M.E ε a t) s = …
    rw [M.acc_mul _ (by fun_prop), p.move ht hb, r.move hb ht]
    --> ⊢ M.E β t s * F s * M.E γ s b * g b * (M.E δ b s * H s * M.E ε s t) = …
    simp only [g', mul_assoc]
  have e := (M.acc_swap d (fun a b => ind (Side d t a) • K a b) (by fun_prop)).trans <|
    mint_congr (G := fun b => ind (Side (!d) t b) • (F t * g' t b * H t) +
      ind (Side d t b) • (M.E β t b * (F b * g b * H b) * M.E ε b t)) <| (M.L.ae_ne t).mono fun b h => by
    --> r : M.Prim d δ ε H h✝;  bdd'✝ : BddM h✝
    --> eq✝ : ∀ (t : M.X), H t = M.acc d (fun s => M.E δ t s * h✝ s * M.E ε s t) t;  b : M.X;  h : b ≠ t
    --> ⊢ M.acc d (fun x => ind (Side d t x) • K x b) b = ind (Side (!d) t b) • (F t * g' t b * H t) + ind (Side d t b) • (M.E β t b * (F b * g b * H b) * M.E ε b t)
    obtain h | h := side_cases d h
    --> r : M.Prim d δ ε H h✝¹;  bdd'✝ : BddM h✝¹
    --> eq✝ : ∀ (t : M.X), H t = M.acc d (fun s => M.E δ t s * h✝¹ s * M.E ε s t) t
    --> h : Side d b t ∧ ¬Side d t b
    · simp [k h.1 (side_self ..) fun _ => And.right, h, M.E_self]
    --> r : M.Prim d δ ε H h✝¹;  bdd'✝ : BddM h✝¹
    --> eq✝ : ∀ (t : M.X), H t = M.acc d (fun s => M.E δ t s * h✝¹ s * M.E ε s t) t
    --> h : Side d t b ∧ ¬Side d b t
    · simp [k (side_self ..) h.1 fun _ => And.left, h, M.E_self, g']
  --> e : (mint M.L.μ fun a => M.acc (!d) (fun b => ind (Side d t a) • K a b) a) = mint M.L.μ fun b => ind (Side (!d) t b) • (F t * g' t b * H t) + ind (Side d t b) • (M.E β t b * (F b * g b * H b) * M.E ε b t)
  simp (disch := fun_prop) only [mint_add, ← acc.eq_1, K, g', acc_smul, acc_mul, mul_acc, acc_add, ← q.eq] at e
  --> e : M.acc d (fun s => M.E β t s * (f s * G s * H s + F s * G s * h s) * M.E ε s t) t = F t * G t * H t + M.acc d (fun s => M.E β t s * (F s * g s * H s) * M.E ε s t) t
  rw [eq_sub_of_add_eq e.symm, sub_eq_iff_eq_add, ← M.acc_add (by fun_prop) (by fun_prop)]
  --> ⊢ M.acc d (fun s => M.E β t s * (f s * G s * H s + F s * G s * h s) * M.E ε s t) t = M.acc d (fun s => … + M.E β t s * (F s * g s * H s) * M.E ε s t) t
  simp only [← add_mul, ← mul_add, sub_add_cancel]

end Prim

def P' (d : ℕ) (t : M.X) : ℝ := if C.deg (d / 4) = 0 then 0 else M.P (d + 4) t

@[fun_prop] theorem bdd_P' (d : ℕ) : Bdd (M.P' d) := .ite measurable_const (.const _) (M.bdd_P _)

/-- The derivative of the polynomial `d` times a word of integrals. -/
def slope (d : ℕ) : List ℕ → M.X → Mat M.N
  | [], t => (sgn (d.testBit 1) * M.P' d t) • 1
  | r :: l, t => (sgn (r.testBit 1) * M.P d t) • (M.word l t * M.G (C.a (r / 4) ^^^ r % 4) t) + slope d l t * M.G r t

@[fun_prop] theorem bdd_slope (d : ℕ) (l : List ℕ) : BddM fun t => M.slope d l t := by
  induction l <;> simp only [slope] <;> fun_prop

theorem P_smooth {r : ℕ} (h : Ctx.smooth C r) (d : Bool) :
    ∃ c, ∀ t, ∫ s, ind (Side d t s) * (sgn d * sgn (r.testBit 1) * M.P' r s) ∂M.L.μ = M.P r t - c := by
  unraw [Ctx.smooth] at h
  --> h : C.deg (r / 4) = 0 ∨ C.isInt (r / 4) = true
  by_cases k : C.deg (r / 4) = 0
  --> k : C.deg (r / 4) = 0
  · exact ⟨C.poly (r / 4) 0, by simp [P', P, Circuit.poly, k]⟩
  --> k : ¬C.deg (r / 4) = 0
  replace h := M.P_int (h.resolve_left k)
  --> h : ∀ (t : M.X), ∫ (s : M.X), ind (Side (r.testBit 1) t s) * M.P (r + 4) s ∂M.L.μ = M.P r t - C.poly (r / 4) 0
  generalize r.testBit 1 = e at *
  --> e : Bool
  --> h : ∀ (t : M.X), ∫ (s : M.X), ind (Side e t s) * M.P (r + 4) s ∂M.L.μ = M.P r t - C.poly (r / 4) 0
  --> ⊢ ∃ c, ∀ (t : M.X), ∫ (s : M.X), ind (Side d t s) * (sgn d * sgn e * M.P' r s) ∂M.L.μ = M.P r t - c
  have : sgn e * sgn e = 1 ∧ sgn (!e) * sgn e = -1 := by cases e <;> simp [sgn]
  obtain rfl | rfl := Bool.eq_or_eq_not d e <;> simp only [this, P', k, if_false, one_mul]
  --> h : ∀ (t : M.X), ∫ (s : M.X), ind (Side d t s) * M.P (r + 4) s ∂M.L.μ = M.P r t - C.poly (r / 4) 0
  --> this : sgn d * sgn d = 1 ∧ (sgn !d) * sgn d = -1
  --> ⊢ ∃ c, ∀ (t : M.X), ∫ (s : M.X), ind (Side d t s) * M.P (r + 4) s ∂M.L.μ = M.P r t - c
  · exact ⟨_, h⟩
  --> ⊢ ∃ c, ∀ (t : M.X), ∫ (s : M.X), ind (Side (!e) t s) * (-1 * M.P (r + 4) s) ∂M.L.μ = M.P r t - c
  refine ⟨C.poly (r / 4) 0 + ∫ s, M.P (r + 4) s ∂M.L.μ, fun t => ?_⟩
  --> t : M.X  ⊢ … = M.P r t - (C.poly (r / 4) 0 + ∫ (s : M.X), M.P (r + 4) s ∂M.L.μ)
  rw [← sub_sub, ← h, ← Bdd.integral_sub (by fun_prop) (by fun_prop)]
  --> ⊢ … = ∫ (x : M.X), ind (Side e t x) * M.P (r + 4) x - M.P (r + 4) x ∂M.L.μ
  exact integral_congr_ae ((M.L.ae_ne t).mono fun s h => by obtain h | h := side_cases e h <;> simp [h])

end

variable {K : Book} (M : Model K.C) {d : Bool} {β γ p r : ℕ} {l : List ℕ}

theorem G_int {r : ℕ} (h : r / 4 < K.C.size) (k : K.C.kind (r / 4) = 4) (t : M.X) :
    M.G r t = mint M.L.μ fun s => ind (Side (r.testBit 1) t s) •
      (M.E (K.C.rrow r) t s * M.G (K.C.a (r / 4) ^^^ r % 4) s * M.E (K.C.rcol r) s t) := by
  obtain ⟨t, rfl⟩ := Involutive.surjective (M.L.fl_fl r) t
  --> ⊢ M.G r (M.L.fl r t) = mint M.L.μ fun s => ind (Side (r.testBit 1) (M.L.fl r t) s) • (M.E (K.C.rrow r) (M.L.fl r t) s * M.G (K.C.a (r / 4) ^^^ r % 4) s * M.E (K.C.rcol r) s (M.L.fl r t))
  rw [← M.L.mint_fl r, G_eq, M.int _ h k, ← mint_tp]
  --> ⊢ (mint M.L.μ fun x => tp r (ind (x ≤ M.L.fl r (M.L.fl r t)) • (M.E (K.C.row (r / 4)) (M.L.fl r (M.L.fl r t)) x * M.L.ref M.V (K.C.a (r / 4)) x * M.E (K.C.col (r / 4)) x (M.L.fl r (M.L.fl r t))))) = mint M.L.μ fun t_1 => ind (Side (r.testBit 1) (M.L.fl r t) (M.L.fl r t_1)) • (M.E (K.C.rrow r) (M.L.fl r t) (M.L.fl r t_1) * M.G (K.C.a (r / 4) ^^^ r % 4) (M.L.fl r t_1) * M.E (K.C.rcol r) (M.L.fl r t_1) (M.L.fl r t))
  obtain ⟨-, a, b, -⟩ := M.wf.gate _ h
  --> a : K.C.row (r / 4) < K.C.spaces;  b : K.C.col (r / 4) < K.C.spaces
  have e : ∀ s, (if r / 2 % 2 = 0 then s else K.C.dual s) = K.du r s := by
    simp only [Book.du, Nat.testBit_eq_decide_div_mod_eq]; /-> ⊢ ∀ (s : ℕ), … = if decide (r / 2 ^ 1 % 2 = 1) = true then K.C.dual s else s -/ grind
  simp only [side_fl_le, G_act, Circuit.rrow, Circuit.rcol, e, tp, Nat.testBit_zero]
  rcases Nat.mod_two_eq_zero_or_one r with e | e <;> simp [e, M.E_du, a, b, G, M.E_symm, mul_assoc]

theorem prim_G {e : Bool} (h : K.C.chain e β (r :: l) d γ) : M.Prim d (K.C.rrow r) γ (M.G r) (M.G (K.C.a (r / 4) ^^^ r % 4)) ∧
    r.testBit 1 = d ∧ K.C.chain e β l (!d) (K.C.rrow r) := by
  obtain ⟨h1, h2, rfl, rfl, k⟩ := K.C.chain_cons h
  --> h1 : r / 4 < K.C.size;  h2 : K.C.kind (r / 4) = 4
  --> k : K.C.chain e β l (!r.testBit 1) (K.C.rrow r) = true
  --> h : K.C.chain e β (r :: l) (r.testBit 1) (K.C.rcol r) = true
  --> ⊢ M.Prim (r.testBit 1) (K.C.rrow r) (K.C.rcol r) (M.G r) (M.G (K.C.a (r / 4) ^^^ r % 4)) ∧ r.testBit 1 = r.testBit 1 ∧ K.C.chain e β l (!r.testBit 1) (K.C.rrow r) = true
  exact ⟨⟨by fun_prop, by fun_prop, M.G_int h1 h2⟩, rfl, k⟩

theorem prim_word (hp : Ctx.smooth K.C p) (h : K.C.chain d β l d γ) :
    M.Prim d β γ (fun t => M.P p t • M.word l t) fun t => sgn d • M.slope p l t := by
  induction l using List.twoStepInduction generalizing γ with
  --> h : K.C.chain d β [] d γ = true
  --> ⊢ M.Prim d β γ (fun t => M.P p t • M.word [] t) fun t => sgn d • M.slope p [] t
  | nil => cases d <;> cases h
  | singleton r =>
    --> r : ℕ;  h : K.C.chain d β [r] d γ = true
    --> ⊢ M.Prim d β γ (fun t => M.P p t • M.word [r] t) fun t => sgn d • M.slope p [r] t
    obtain ⟨q, e, h⟩ := M.prim_G h
    --> q : M.Prim d (K.C.rrow r) γ (M.G r) (M.G (K.C.a (r / 4) ^^^ r % 4));  e : r.testBit 1 = d
    --> h : K.C.chain d β [] (!d) (K.C.rrow r) = true
    obtain ⟨c, hc⟩ := M.P_smooth hp d
    --> c : ℝ
    --> hc : ∀ (t : M.X), ∫ (s : M.X), ind (Side d t s) * (sgn d * sgn (p.testBit 1) * M.P' p s) ∂M.L.μ = M.P p t - c
    obtain rfl : β = K.C.rrow r := by cases d <;> exact Nat.eq_of_beq_eq_true h
    --> ⊢ M.Prim d (K.C.rrow r) γ (fun t => M.P p t • M.word [r] t) fun t => sgn d • M.slope p [r] t
    convert q.smul (M.bdd_P p) (by fun_prop) hc using 2 <;> cases d <;> simp [slope, e, mul_smul, sgn.eq_1 true, sgn.eq_1 false]
  | cons_cons r r' l ih =>
    --> r r' : ℕ
    --> ih : ∀ {γ : ℕ}, K.C.chain d β l d γ = true → M.Prim d β γ (fun t => M.P p t • M.word l t) fun t => sgn d • M.slope p l t
    --> a✝ : ∀ (y : ℕ) {γ : ℕ}, K.C.chain d β (y :: l) d γ = true → M.Prim d β γ (fun t => M.P p t • M.word (y :: l) t) fun t => sgn d • M.slope p (y :: l) t
    --> h : K.C.chain d β (r :: r' :: l) d γ = true
    --> ⊢ M.Prim d β γ (fun t => M.P p t • M.word (r :: r' :: l) t) fun t => sgn d • M.slope p (r :: r' :: l) t
    obtain ⟨q, e, h⟩ := M.prim_G h
    --> q : M.Prim d (K.C.rrow r) γ (M.G r) (M.G (K.C.a (r / 4) ^^^ r % 4));  e : r.testBit 1 = d
    --> h : K.C.chain d β (r' :: l) (!d) (K.C.rrow r) = true
    obtain ⟨q', e', h⟩ := M.prim_G h
    --> q' : M.Prim (!d) (K.C.rrow r') (K.C.rrow r) (M.G r') (M.G (K.C.a (r' / 4) ^^^ r' % 4))
    --> e' : r'.testBit 1 = !d;  h : K.C.chain d β l (!!d) (K.C.rrow r') = true
    rw [Bool.not_not] at h
    --> h : K.C.chain d β l d (K.C.rrow r') = true
    convert (ih h).triple q' q using 2 <;> simp [slope, e, e', add_mul]
    --> x✝ : M.X  ⊢ (long)
    cases d <;> simp [sgn] <;> abel

theorem integral_slope (hp : Ctx.smooth K.C p) (h : K.C.chain (!d) β (r :: l) d β) :
    ∫ t, trace (M.slope p (r :: l) t) ∂M.L.μ = 0 := by
  obtain ⟨q, e, h⟩ := M.prim_G h
  --> q : M.Prim d (K.C.rrow r) β (M.G r) (M.G (K.C.a (r / 4) ^^^ r % 4));  e : r.testBit 1 = d
  --> h : K.C.chain (!d) β l (!d) (K.C.rrow r) = true
  have k := (M.prim_word hp h).parts (d.not_not.symm ▸ q)
  --> k : ∫ (t : M.X), ((sgn !d) • M.slope p l t * M.G r t).trace ∂M.L.μ = ∫ (t : M.X), (M.P p t • M.word l t * M.G (K.C.a (r / 4) ^^^ r % 4) t).trace ∂M.L.μ
  simp (disch := fun_prop) only [slope, e, trace_add, Bdd.integral_add]
  --> ⊢ ∫ (x : M.X), ((sgn d * M.P p x) • (M.word l x * M.G (K.C.a (r / 4) ^^^ r % 4) x)).trace ∂M.L.μ + ∫ (x : M.X), (M.slope p l x * M.G r x).trace ∂M.L.μ = 0
  cases d <;> simp [sgn, integral_neg] at k ⊢ <;> linarith

end Model
end
end Exact
end

section -- Exact.Sound
/-! Soundness of the derivations. -/

set_option maxHeartbeats 200000

namespace Exact
open Temple MeasureTheory Matrix Finset Function
noncomputable section

theorem turn_eq (g : ℕ) (l r : List ℕ) : turn g l r = (l.map (· ^^^ g)).reverse ++ r := by
  induction l generalizing r with
  --> ⊢ turn g [] r = (List.map (fun x => x ^^^ g) []).reverse ++ r
  | nil => rfl
  --> d : ℕ;  ih : ∀ (r : List ℕ), turn g l r = (List.map (fun x => x ^^^ g) l).reverse ++ r
  --> ⊢ turn g (d :: l) r = (List.map (fun x => x ^^^ g) (d :: l)).reverse ++ r
  | cons d l ih => exact (ih _).trans (by simp)

theorem spin_rotated (l : List ℕ) (k : ℕ) (r : List ℕ) : ∃ u v, spin l k r = v ++ u ∧ r.reverse ++ l = u ++ v := by
  induction l generalizing k r with
  --> ⊢ ∃ u v, spin [] k r = v ++ u ∧ r.reverse ++ [] = u ++ v
  | nil => exact ⟨r.reverse, [], by simp [spin, turn_eq]⟩
  | cons d l ih =>
    --> d : ℕ;  ih : ∀ (k : ℕ) (r : List ℕ), ∃ u v, spin l k r = v ++ u ∧ r.reverse ++ l = u ++ v
    --> ⊢ ∃ u v, spin (d :: l) k r = v ++ u ∧ r.reverse ++ d :: l = u ++ v
    unraw [spin, rec_ite] at ih ⊢
    --> ih : ∀ (k : ℕ) (r : List ℕ), ∃ u v, List.rec (motive := fun x => ℕ → List ℕ → List ℕ) (fun x r => turn 0 r []) (fun d l go k r => if k = 0 then d :: List.rec (turn 0 r []) (fun d x r => d :: r) l else go (k - 1) (d :: r)) l k r = v ++ u ∧ r.reverse ++ l = u ++ v
    --> ⊢ ∃ u v, (if k = 0 then d :: List.rec (turn 0 r []) (fun d x r => d :: r) l else List.rec (motive := fun x => ℕ → List ℕ → List ℕ) (fun x r => turn 0 r []) (fun d l go k r => if k = 0 then d :: List.rec (turn 0 r []) (fun d x r => d :: r) l else go (k - 1) (d :: r)) l (k - 1) (d :: r)) = v ++ u ∧ r.reverse ++ d :: l = u ++ v
    split_ifs
    --> h✝ : k = 0
    --> ⊢ ∃ u v, d :: List.rec (turn 0 r []) (fun d x r => d :: r) l = v ++ u ∧ r.reverse ++ d :: l = u ++ v
    · exact ⟨_, _, by clear ih; induction l <;> simp_all [turn_eq], rfl⟩
    --> h✝ : ¬k = 0  ⊢ ∃ u v, … = v ++ u ∧ r.reverse ++ d :: l = u ++ v
    · simpa using ih (k - 1) (d :: r)

theorem add_mod_inj {a i j n : ℕ} (hi : i < n) (hj : j < n) (h : (a + i) % n = (a + j) % n) : i = j :=
  (Nat.ModEq.add_left_cancel' a h).eq_of_lt_of_lt hi hj

theorem add_mod_surj {a g n : ℕ} (ha : a < n) (hg : g < n) : ∃ i < n, (a + i) % n = g :=
  ⟨(g + n - a) % n, Nat.mod_lt _ (by omega), by
    --> ⊢ (a + (g + n - a) % n) % n = g
    rw [Nat.add_mod_mod, Nat.add_sub_cancel' (by omega), Nat.add_mod_right, Nat.mod_eq_of_lt hg]⟩

/-- The ring sites of `B` are the `n` from `a` on. -/
structure World.Shape (W : World) (B a n : ℕ) : Prop where
  mem : ∀ i < n, (a + i) % W.len ∈ W.sites B
  all : ∀ g < W.len, g ∈ W.sites B → ∃ i < n, (a + i) % W.len = g

theorem World.Shape.not_mem {W : World} {B a g : ℕ} (h : W.Shape B a 0) (hg : g < W.len) : g ∉ W.sites B := by
  simpa using h.all g hg

theorem Book.IsoOk.along {K : Book} {σ : Iso} {W W' : World} (h : K.IsoOk σ W W') {a n : ℕ}
    (dom : ∀ i < n, (a + i) % W.len ∈ W.sites σ.dom) (i : ℕ) (hi : i < n) :
    (σ.fwd (if σ.act.testBit 0 then (a + (n - 1)) % W.len else a % W.len) + i) % W'.len =
      σ.fwd ((a + if σ.act.testBit 0 then n - 1 - i else i) % W.len) := by
  have lt := fun a => Nat.mod_lt a h.src.pos
  --> lt : ∀ (a : ℕ), a % W.len < W.len
  have s := fun i hi => h.site _ (dom i hi)
  --> s : ∀ i < n, K.SiteOk σ W W' ((a + i) % W.len) (σ.fwd ((a + i) % W.len))
  split_ifs with hσ
  --> hσ : σ.act.testBit 0 = true
  --> ⊢ (σ.fwd ((a + (n - 1)) % W.len) + i) % W'.len = σ.fwd ((a + (n - 1 - i)) % W.len)
  · induction i with
    --> hi : 0 < n  ⊢ (σ.fwd ((a + (n - 1)) % W.len) + 0) % W'.len = σ.fwd ((a + (n - 1 - 0)) % W.len)
    | zero => exact Nat.mod_eq_of_lt ((s _ (by omega)).ring.2 (lt _))
    | succ i ih =>
      --> ih : i < n → (σ.fwd ((a + (n - 1)) % W.len) + i) % W'.len = σ.fwd ((a + (n - 1 - i)) % W.len)
      --> hi : i + 1 < n
      --> ⊢ (σ.fwd ((a + (n - 1)) % W.len) + (i + 1)) % W'.len = σ.fwd ((a + (n - 1 - (i + 1))) % W.len)
      have k := ((s (n - 1 - (i + 1)) (by omega)).rev (lt _) hσ).2.2
      --> k : σ.dom.testBit (((a + (n - 1 - (i + 1))) % W.len + 1) % W.len) = true → (σ.fwd (((a + (n - 1 - (i + 1))) % W.len + 1) % W.len) + 1) % W'.len = σ.fwd ((a + (n - 1 - (i + 1))) % W.len)
      rw [Nat.mod_add_mod, show a + (n - 1 - (i + 1)) + 1 = a + (n - 1 - i) by omega, ← ih (by omega),
        Nat.mod_add_mod] at k
      --> k : σ.dom.testBit ((a + (n - 1 - i)) % W.len) = true → (σ.fwd ((a + (n - 1)) % W.len) + i + 1) % W'.len = …
      exact k (W.mem_sites.1 (dom _ (by omega))).2
  --> hσ : ¬σ.act.testBit 0 = true  ⊢ (σ.fwd (a % W.len) + i) % W'.len = σ.fwd ((a + i) % W.len)
  · induction i with
    --> hi : 0 < n  ⊢ (σ.fwd (a % W.len) + 0) % W'.len = σ.fwd ((a + 0) % W.len)
    | zero => exact Nat.mod_eq_of_lt ((s _ hi).ring.2 (lt _))
    | succ i ih =>
      --> ih : i < n → (σ.fwd (a % W.len) + i) % W'.len = σ.fwd ((a + i) % W.len);  hi : i + 1 < n
      --> ⊢ (σ.fwd (a % W.len) + (i + 1)) % W'.len = σ.fwd ((a + (i + 1)) % W.len)
      have k := ((s i (by omega)).fwd (lt _) hσ).2.2
      --> k : σ.dom.testBit (((a + i) % W.len + 1) % W.len) = true → (σ.fwd ((a + i) % W.len) + 1) % W'.len = σ.fwd (((a + i) % W.len + 1) % W.len)
      rw [Nat.mod_add_mod, ← ih (by omega), Nat.mod_add_mod] at k
      --> k : σ.dom.testBit ((a + i + 1) % W.len) = true → (σ.fwd (a % W.len) + i + 1) % W'.len = σ.fwd ((a + i + 1) % W.len)
      exact k (W.mem_sites.1 (dom _ hi)).2

theorem Book.IsoOk.shape {K : Book} {σ : Iso} {W W' : World} (h : K.IsoOk σ W W') {B B' a n : ℕ}
    (hB : K.Maps σ B B') (e : W.Shape B a n) :
    W'.Shape B' (σ.fwd (if σ.act.testBit 0 then (a + (n - 1)) % W.len else a % W.len)) n := by
  have k := h.along fun i hi => Model.sites_dom hB (e.mem i hi)
  --> k : ∀ i < n, (σ.fwd (if σ.act.testBit 0 = true then (a + (n - 1)) % W.len else a % W.len) + i) % W'.len = σ.fwd ((a + if σ.act.testBit 0 = true then n - 1 - i else i) % W.len)
  generalize σ.fwd _ = a' at k ⊢
  --> a' : ℕ
  --> k : ∀ i < n, (a' + i) % W'.len = σ.fwd ((a + if σ.act.testBit 0 = true then n - 1 - i else i) % W.len)
  --> ⊢ W'.Shape B' a' n
  obtain ⟨f, hf⟩ : ∃ f : ℕ → ℕ, ∀ i < n, f i < n ∧ f (f i) = i ∧ (a' + i) % W'.len = σ.fwd ((a + f i) % W.len) :=
    ⟨fun i => if σ.act.testBit 0 then n - 1 - i else i, fun i hi => ⟨by clear k; grind, by clear k; grind, k i hi⟩⟩
  constructor <;> rw [Model.sites_img h hB]
  --> ⊢ ∀ i < n, (a' + i) % W'.len ∈ Finset.image σ.fwd (W.sites B)
  · exact fun i hi => (hf i hi).2.2 ▸ mem_image_of_mem _ (e.mem _ (hf i hi).1)
  --> ⊢ ∀ g < W'.len, g ∈ Finset.image σ.fwd (W.sites B) → ∃ i < n, (a' + i) % W'.len = g
  intro g hg k'
  --> g : ℕ;  hg : g < W'.len;  k' : g ∈ Finset.image σ.fwd (W.sites B)
  obtain ⟨g, k, rfl⟩ := mem_image.1 k'
  --> k : g ∈ W.sites B;  hg : σ.fwd g < W'.len;  k' : σ.fwd g ∈ Finset.image σ.fwd (W.sites B)
  --> ⊢ ∃ i < n, (a' + i) % W'.len = σ.fwd g
  obtain ⟨i, hi, rfl⟩ := e.all g ((h.site g (Model.sites_dom hB k)).ring.1 hg) k
  --> i : ℕ;  hi : i < n;  k : (a + i) % W.len ∈ W.sites B;  hg : σ.fwd ((a + i) % W.len) < W'.len
  --> k' : σ.fwd ((a + i) % W.len) ∈ Finset.image σ.fwd (W.sites B)
  --> ⊢ ∃ i_1 < n, (a' + i_1) % W'.len = σ.fwd ((a + i) % W.len)
  exact ⟨f i, (hf i hi).1, by rw [(hf _ (hf i hi).1).2.2, (hf i hi).2.1]⟩

structure Book.ShapeOk (K : Book) (F : Claim) : Prop where
  w : F.w < K.worlds
  box : F.box < 2 ^ K.width
  a : F.a < (K.world F.w).len
  n : F.n ≤ (K.world F.w).len
  mult : 2 ≤ F.mult
  shape : (K.world F.w).Shape F.box F.a F.n

namespace Model
variable {C : Circuit} (M : Model C)

def Null (level : ℕ) (F : M.X → Mat M.N) : Prop :=
  (level = 0 → ∀ t, F t = 0) ∧ (level = 1 → ∀ t, trace (F t) = 0) ∧ Bdd (fun t => trace (F t)) ∧
    ∫ t, trace (F t) ∂M.L.μ = 0

theorem null_zero (level : ℕ) : M.Null level fun _ => 0 := by simp [Null, Bdd.const]

theorem Null.add {M : Model C} {l : ℕ} {F G : M.X → Mat M.N} (h : M.Null l F) (k : M.Null l G) :
    M.Null l fun t => F t + G t := by
  simp +contextual only [Null, trace_add, h.2.2.1.add k.2.2.1, h.2.2.1.integral_add k.2.2.1, h.2.2.2, k.2.2.2,
    h.1, k.1, h.2.1, k.2.1, add_zero, implies_true, and_self]

structure Known {K : Book} (M : Model K.C) (j : ℕ) (F : Claim) : Prop where
  scal : K.role j = 4 → K.ShapeOk F ∧ F.n = 0 ∧
    ∀ m t, M.val (K.world F.w) F.box (fun _ _ => 1) m t = M.P F.val t • 1
  gate : K.role j = 5 → K.ShapeOk F ∧ 0 < F.n ∧
    (F.closed = false → ∀ m t, M.val (K.world F.w) F.box (M.arc (K.world F.w) F.a F.n) m t = M.G F.val t) ∧
    (F.closed → F.n = (K.world F.w).len ∧ ∀ m t, M.val (K.world F.w) F.box (M.cyc (K.world F.w)) m t = M.G F.val t)
  sym : K.role j = 2 ∨ K.role j = 3 → M.Sym j

end Model

namespace Book
variable {K : Book} (M : Model K.C) {w s j : ℕ} {σ : Iso} {F : Claim} {W : World} {B : ℕ}

theorem Static.fits (hK : K.Static) (h : K.fits w s j) : K.IsoOk (K.iso s) (K.world (K.claim j).w) (K.world w) ∧
    K.Maps (K.iso s) (K.claim j).box (K.image (K.iso s) (K.claim j).box) := by
  unraw [Book.fits] at h
  --> h : s < K.isos ∧ (K.iso s).src = (K.claim j).w ∧ (K.iso s).dst = w ∧ K.maps (K.iso s) (K.claim j).box (K.image (K.iso s) (K.claim j).box) = true
  have k := hK.isoOk h.1
  --> k : K.IsoOk (K.iso s) (K.world (K.iso s).src) (K.world (K.iso s).dst)
  rw [h.2.1, h.2.2.1] at k
  --> k : K.IsoOk (K.iso s) (K.world (K.claim j).w) (K.world w)
  exact ⟨k, k.maps h.2.2.2⟩

theorem ShapeOk.img (hF : K.ShapeOk F) (h : K.IsoOk σ (K.world F.w) W ∧ K.Maps σ F.box B) :
    W.Shape B (K.start σ F) F.n := by
  unraw [start]
  --> ⊢ W.Shape B (σ.fwd (if σ.act.testBit 0 = true then (F.a + (F.n - 1)) % (K.world F.w).len else F.a)) F.n
  simpa only [Nat.mod_eq_of_lt hF.a] using h.1.shape h.2 hF.shape

theorem ShapeOk.arc (hF : K.ShapeOk F) (h : K.IsoOk σ (K.world F.w) W ∧ K.Maps σ F.box B) (hn : 0 < F.n)
    (e : ∀ m t, M.val (K.world F.w) F.box (M.arc (K.world F.w) F.a F.n) m t = M.G F.val t) (m : ℕ) (t : M.X) :
    M.val W B (M.arc W (K.start σ F) F.n) m t = M.G (F.val ^^^ σ.act) t := by
  rw [M.G_xor _ h.1.act, ← e m]
  --> ⊢ … = tp σ.act (M.val (K.world F.w) F.box (M.arc (K.world F.w) F.a F.n) m (M.L.fl σ.act t))
  refine M.val_img h.1 h.2 (by unfold Model.arc; fun_prop) (by unfold Model.arc; fun_prop) fun t x x' k => ?_
  --> x x' : Cfg M.X
  --> k : ∀ (g : ℕ), g ∈ (K.world F.w).sites F.box ∨ g ∈ (K.world F.w).sites σ.dom ∧ m < (K.world F.w).marks g → M.Img σ (K.world F.w) x x' g
  --> ⊢ M.arc W (K.start σ F) F.n (M.L.fl σ.act t) x' = tp σ.act (M.arc (K.world F.w) F.a F.n t x)
  unraw [start, Model.arc]
  --> ⊢ M.walk W x' F.n (σ.fwd (if σ.act.testBit 0 = true then (F.a + (F.n - 1)) % (K.world F.w).len else F.a)) (M.L.fl σ.act t) (M.L.fl σ.act t) = tp σ.act (M.walk (K.world F.w) x F.n F.a t t)
  simpa only [Nat.mod_eq_of_lt hF.a, ite_self] using h.1.walk M hn (fun i hi => k _ (.inl (hF.shape.mem i hi))) t t

theorem ShapeOk.ring (hF : K.ShapeOk F) (hn : F.n = (K.world F.w).len) (g : ℕ) (hg : g < (K.world F.w).len) :
    g ∈ (K.world F.w).sites F.box := by
  obtain ⟨i, hi, rfl⟩ := add_mod_surj hF.a hg
  --> i : ℕ;  hi : i < (K.world F.w).len;  hg : (F.a + i) % (K.world F.w).len < (K.world F.w).len
  --> ⊢ (F.a + i) % (K.world F.w).len ∈ (K.world F.w).sites F.box
  exact hF.shape.mem i (hn ▸ hi)

end Book

def terms (r : ℕ) : Finset ℕ := (r / 2).bitIndices.toFinset

@[simp] theorem mem_terms {r k : ℕ} : k ∈ terms r ↔ r.testBit (k + 1) := by simp [terms, Nat.testBit_succ]

def Model.key {K : Book} (M : Model K.C) (e : ℕ) (t : M.X) : Mat M.N :=
  if e % 2 = 0 then M.word (unspell (e / 2)) t
  else M.val (K.world (e >>> 1 &&& 0x7f)) (e >>> 20) (M.cyc (K.world (e >>> 1 &&& 0x7f))) (e >>> 8 &&& 0xf) t

def Ctx.first (E : Ctx) (k : ℕ) : ℕ := E.tally.cls k >>> 16 &&& 0xffffff

def Ctx.ident (E : Ctx) (k : ℕ) : Ident := E.K.ident (E.tally.cls k &&& 0xffff)

def Ctx.item (E : Ctx) (M : Model E.K.C) (k j : ℕ) (t : M.X) : Mat M.N :=
  M.scal ((E.ident k).mult j) (unspell ((E.ident k).scal j)) t • M.key (E.tally.cls k >>> 40) t

structure Env (E : Ctx) (M : Model E.K.C) where
  static : E.K.Static
  known : ∀ j < E.bound, M.Known j (E.K.claim j)
  item : ℕ → M.X → Mat M.N
  item_eq : ∀ k < E.tally.size, ∀ j < (E.ident k).size, item (E.first k + j) = E.item M k j

namespace Env
variable {E : Ctx} {M : Model E.K.C} (Γ : Env E M)

def Tok (r : ℕ) (F : M.X → Mat M.N) : Prop :=
  r.testBit 0 → M.Null E.level fun t => F t - ∑ k ∈ terms r, Γ.item k t

theorem exists_env (hK : E.K.Static) (hk : ∀ j < E.bound, M.Known j (E.K.claim j)) {r : ℕ} (h : E.complete r) :
    ∃ Γ : Env E M, ∀ F, Γ.Tok r F → M.Null E.level F := by
  unraw [Ctx.complete, ← Ctx.first.eq_1, ← Ctx.ident.eq_1] at h
  --> h : E.first 0 = 0 ∧ r + 1 = 2 <<< E.first E.tally.size ∧ ∀ i < E.tally.size, E.tally.cls i &&& 65535 < E.K.idents ∧ E.first (i + 1) = E.first i + (E.ident i).size
  obtain ⟨h0, hr, h⟩ := h
  --> h0 : E.first 0 = 0;  hr : r + 1 = 2 <<< E.first E.tally.size
  --> h : ∀ i < E.tally.size, E.tally.cls i &&& 65535 < E.K.idents ∧ E.first (i + 1) = E.first i + (E.ident i).size
  obtain ⟨f, h1, h2⟩ : ∃ f : ℕ → M.X → Mat M.N,
      (∀ k < E.tally.size, ∀ j < (E.ident k).size,
        E.first k + j < E.first E.tally.size ∧ f (E.first k + j) = E.item M k j) ∧
      ∀ t, ∑ k ∈ range (E.first E.tally.size), f k t = 0 := by
    generalize E.tally.size = n at h
    --> n : ℕ
    --> h : ∀ i < n, E.tally.cls i &&& 65535 < E.K.idents ∧ E.first (i + 1) = E.first i + (E.ident i).size
    --> ⊢ ∃ f, (∀ k < n, ∀ j < (E.ident k).size, E.first k + j < E.first n ∧ f (E.first k + j) = E.item M k j) ∧ ∀ (t : M.X), ∑ k ∈ range (E.first n), f k t = 0
    induction n with
    --> h : ∀ i < 0, E.tally.cls i &&& 65535 < E.K.idents ∧ E.first (i + 1) = E.first i + (E.ident i).size
    --> ⊢ ∃ f, (∀ k < 0, ∀ j < (E.ident k).size, E.first k + j < E.first 0 ∧ f (E.first k + j) = E.item M k j) ∧ ∀ (t : M.X), ∑ k ∈ range (E.first 0), f k t = 0
    | zero => simp [h0]
    | succ n ih =>
      --> ih : (∀ i < n, E.tally.cls i &&& 65535 < E.K.idents ∧ E.first (i + 1) = E.first i + (E.ident i).size) → ∃ f, (∀ k < n, ∀ j < (E.ident k).size, E.first k + j < E.first n ∧ f (E.first k + j) = E.item M k j) ∧ ∀ (t : M.X), ∑ k ∈ range (E.first n), f k t = 0
      --> h : ∀ i < n + 1, E.tally.cls i &&& 65535 < E.K.idents ∧ E.first (i + 1) = E.first i + (E.ident i).size
      --> ⊢ ∃ f, (∀ k < n + 1, ∀ j < (E.ident k).size, E.first k + j < E.first (n + 1) ∧ f (E.first k + j) = E.item M k j) ∧ ∀ (t : M.X), ∑ k ∈ range (E.first (n + 1)), f k t = 0
      rw [Nat.forall_lt_succ_right] at h
      --> h : (∀ m < n, E.tally.cls m &&& 65535 < E.K.idents ∧ E.first (m + 1) = E.first m + (E.ident m).size) ∧ E.tally.cls n &&& 65535 < E.K.idents ∧ E.first (n + 1) = E.first n + (E.ident n).size
      obtain ⟨f, h1, h2⟩ := ih h.1
      --> f : ℕ → M.X → Mat M.N
      --> h1 : ∀ k < n, ∀ j < (E.ident k).size, E.first k + j < E.first n ∧ f (E.first k + j) = E.item M k j
      --> h2 : ∀ (t : M.X), ∑ k ∈ range (E.first n), f k t = 0
      rw [h.2.2]
      --> ⊢ ∃ f, (∀ k < n + 1, ∀ j < (E.ident k).size, E.first k + j < E.first n + (E.ident n).size ∧ f (E.first k + j) = E.item M k j) ∧ ∀ (t : M.X), ∑ k ∈ range (E.first n + (E.ident n).size), f k t = 0
      refine ⟨fun i => if i < E.first n then f i else E.item M n (i - E.first n),
        Nat.forall_lt_succ_right.2 ⟨fun k hk j hj => ?_, by simp⟩, fun t => ?_⟩
      --> k : ℕ;  hk : k < n;  j : ℕ;  hj : j < (E.ident k).size
      --> ⊢ … ∧ (fun i => if i < E.first n then f i else E.item M n (i - E.first n)) (E.first k + j) = E.item M k j
      · simp [h1 k hk j hj, Nat.lt_add_right]
      --> t : M.X  ⊢ ∑ k ∈ …, (fun i => if i < E.first n then f i else E.item M n (i - E.first n)) k t = 0
      simp only [sum_range_add, ite_apply]
      --> ⊢ ((∑ x ∈ range (E.first n), if x < E.first n then f x t else E.item M n (x - E.first n) t) + ∑ x ∈ range (E.ident n).size, if E.first n + x < E.first n then f (E.first n + x) t else E.item M n (E.first n + x - E.first n) t) = 0
      rw [sum_ite_of_true (by simp), h2]
      --> ⊢ (0 + ∑ x ∈ range (E.ident n).size, if E.first n + x < E.first n then f (E.first n + x) t else E.item M n (E.first n + x - E.first n) t) = 0
      simp [Ctx.item, ← sum_smul, Model.scal, M.P_eq, E.K.C.identOk_sound (hK.ident _ h.2.1) (M.L.time_mem t),
        Ctx.ident]
  refine ⟨⟨hK, hk, f, fun k hk j hj => (h1 k hk j hj).2⟩, fun F hF => ?_⟩
  --> F : M.X → Mat M.N;  hF : { static := hK, known := hk, item := f, item_eq := ⋯ }.Tok r F
  replace hr : r = 2 ^ (E.first E.tally.size + 1) - 1 := by rw [Nat.shiftLeft_eq] at hr; /-> hr : r + 1 = 2 * 2 ^ E.first E.tally.size -/ omega
  have : terms r = range (E.first E.tally.size) := by ext; /-> ⊢ a✝ ∈ terms r ↔ a✝ ∈ range (E.first E.tally.size) -/ simp [hr]
  simpa [this, h2] using hF (by rw [hr, Nat.testBit_two_pow_sub_one]; /-> ⊢ decide (0 < E.first E.tally.size + 1) = true -/ simp)

variable {Γ} {r s m : ℕ} {F G : M.X → Mat M.N} {l u : List ℕ} {c : ℕ}

namespace Tok

theorem fail : Γ.Tok 0 F := by simp [Tok]

theorem of_null (h : Γ.Tok r F) (e : M.Null E.level fun t => G t - F t) : Γ.Tok r G := fun k => by
  --> ⊢ M.Null E.level fun t => G t - ∑ k ∈ terms r, Γ.item k t
  simpa using e.add (h k)

theorem congr (h : Γ.Tok r F) (e : ∀ t, G t = F t) : Γ.Tok r G := funext e ▸ h

theorem zero (e : ∀ t, F t = 0) : Γ.Tok 1 F := by simp [Tok, terms, e, M.null_zero]

theorem ite {p : Prop} [Decidable p] (h : p → Γ.Tok r F) (k : ¬p → Γ.Tok s F) : Γ.Tok (if p then r else s) F := by
  split <;> tauto

theorem guard {p : Prop} [Decidable p] (h : p → Γ.Tok r F) : Γ.Tok (if p then r else 0) F := .ite h fun _ => .fail

theorem join (h : Γ.Tok r F) (k : Γ.Tok s G) : Γ.Tok (join r s) fun t => F t + G t := by
  unraw [Exact.join]
  --> ⊢ Γ.Tok (if r &&& s = 1 then r ||| s else 0) fun t => F t + G t
  refine .guard fun e _ => ?_
  --> e : r &&& s = 1;  x✝ : (r ||| s).testBit 0 = true
  --> ⊢ M.Null E.level fun t => F t + G t - ∑ k ∈ terms (r ||| s), Γ.item k t
  have e := fun i => congrArg (·.testBit i) e
  --> e : ∀ (i : ℕ), (r &&& s).testBit i = Nat.testBit 1 i
  simp only [Nat.testBit_and] at e
  --> e : ∀ (i : ℕ), (r.testBit i && s.testBit i) = Nat.testBit 1 i
  have e0 := Bool.and_eq_true_iff.1 (e 0)
  --> e0 : r.testBit 0 = true ∧ s.testBit 0 = true
  convert (h e0.1).add (k e0.2) using 2
  --> x✝ : M.X
  --> ⊢ F x✝ + G x✝ - ∑ k ∈ terms (r ||| s), Γ.item k x✝ = F x✝ - ∑ k ∈ terms r, Γ.item k x✝ + (G x✝ - ∑ k ∈ terms s, Γ.item k x✝)
  rw [sub_add_sub_comm, ← sum_union (disjoint_left.2 fun i => by simpa [Nat.testBit_succ 1] using e (i + 1))]
  --> ⊢ F x✝ + G x✝ - ∑ k ∈ terms (r ||| s), Γ.item k x✝ = F x✝ + G x✝ - ∑ x ∈ terms r ∪ terms s, Γ.item x x✝
  congr 2; ext; /-> ⊢ a✝ ∈ terms (r ||| s) ↔ a✝ ∈ terms r ∪ terms s -/ simp

theorem each {n : ℕ} {f : ℕ → ℕ → ℕ} {F : ℕ → M.X → Mat M.N} (h : ∀ i < n, ∀ c, Γ.Tok (f i c) (F i)) :
    Γ.Tok (each n f c) fun t => ∑ i ∈ range n, F i t := by
  unraw [Exact.each]
  --> ⊢ Γ.Tok (if n = 0 then 1 else eachAux f 32 0 n c) fun t => ∑ i ∈ range n, F i t
  refine .ite (fun e => .zero (by simp [e])) fun _ => ?_
  --> x✝ : ¬n = 0  ⊢ Γ.Tok (eachAux f 32 0 n c) fun t => ∑ i ∈ range n, F i t
  suffices ∀ fuel a k c, a + k ≤ n → Γ.Tok (eachAux f fuel a k c) fun t => ∑ i ∈ range k, F (a + i) t by
    --> this : ∀ (fuel a k c : ℕ), a + k ≤ n → Γ.Tok (eachAux f fuel a k c) fun t => ∑ i ∈ range k, F (a + i) t
    simpa using this 32 0 n c
  intro fuel
  --> fuel : ℕ
  --> ⊢ ∀ (a k c : ℕ), a + k ≤ n → Γ.Tok (eachAux f fuel a k c) fun t => ∑ i ∈ range k, F (a + i) t
  induction fuel with intro a k c hk
  --> a k : ℕ;  hk : a + k ≤ n  ⊢ Γ.Tok (eachAux f 0 a k c) fun t => ∑ i ∈ range k, F (a + i) t
  | zero => exact .fail
  | succ fuel ih =>
    --> ih : ∀ (a k c : ℕ), a + k ≤ n → Γ.Tok (eachAux f fuel a k c) fun t => ∑ i ∈ range k, F (a + i) t
    --> a k : ℕ;  hk : a + k ≤ n  ⊢ Γ.Tok (eachAux f (fuel + 1) a k c) fun t => ∑ i ∈ range k, F (a + i) t
    unraw [eachAux] at ih ⊢
    --> ih : ∀ (a k c : ℕ), a + k ≤ n → Γ.Tok (Nat.rec (motive := fun x => ℕ → ℕ → ℕ → ℕ) (fun x x_1 x_2 => 0) (fun x go i n c => if n = 1 then f i c else Exact.join (go i (n / 2) (fstc c)) (go (i + n / 2) (n - n / 2) (sndc c))) fuel a k c) fun t => ∑ i ∈ range k, F (a + i) t
    --> ⊢ (long)
    refine .ite (fun e => by simpa [e] using h a (by omega) c) fun _ =>
      ((ih _ _ _ (by omega)).join (ih _ _ _ (by omega))).congr fun t => ?_
    --> x✝ : ¬k = 1;  t : M.X
    --> ⊢ ∑ i ∈ range k, F (a + i) t = ∑ i ∈ range (k / 2), F (a + i) t + ∑ i ∈ range (k - k / 2), F (a + k / 2 + i) t
    simpa [add_assoc, Nat.div_le_self] using sum_range_add (fun i => F (a + i) t) (k / 2) (k - k / 2)

end Tok

attribute [local irreducible] each join

variable (Γ)

/-- The token accounts for `F`, times the multiplier `m` and the polynomials `l`. -/
abbrev Has (r m : ℕ) (l : List ℕ) (F : M.X → Mat M.N) : Prop := Γ.Tok r fun t => M.scal m l t • F t

theorem null_flip {level : ℕ} (h : 2 ≤ level) (hF : BddM F) (g : ℕ) (e : ∀ t, trace (G t) = trace (F (M.L.fl g t))) :
    M.Null level fun t => F t - G t := by
  refine ⟨by omega, by omega, ?_⟩
  --> ⊢ (Bdd fun t => trace ((fun t => F t - G t) t)) ∧ ∫ (t : M.X), trace ((fun t => F t - G t) t) ∂M.L.μ = 0
  simp only [trace_sub, e]
  --> ⊢ (Bdd fun t => trace (F t) - trace (F (M.L.fl g t))) ∧ ∫ (t : M.X), trace (F t) - trace (F (M.L.fl g t)) ∂M.L.μ = 0
  rw [Bdd.integral_sub (by fun_prop) (by fun_prop), M.L.integral_fl g fun t => trace (F t)]
  --> ⊢ … ∧ ∫ (x : M.X), trace (F x) ∂M.L.μ - ∫ (t : M.X), trace (F t) ∂M.L.μ = 0
  exact ⟨by fun_prop, sub_self _⟩

theorem null_trace {level : ℕ} (h : level ≠ 0) (e : ∀ t, trace (F t) = trace (G t)) :
    M.Null level fun t => M.scal m l t • F t - M.scal m l t • G t := by simp [Model.Null, h, e, Bdd.const]

theorem emit {key : ℕ → Bool}
    (h : ∀ e, key e → M.Null E.level fun t => M.scal m l t • F t - M.scal m l t • M.key e t) :
    Γ.Has (E.emit m l key c) m l F := by
  unraw [Ctx.emit, Ctx.emitAt, ← Ctx.first.eq_1, ← Ctx.ident.eq_1]
  --> ⊢ Γ.Has (if key (E.tally.cls (c >>> 8) >>> 40) = true then if c >>> 8 < E.tally.size ∧ c &&& 255 < (E.ident (c >>> 8)).size ∧ (E.ident (c >>> 8)).mult (c &&& 255) = m ∧ spells l ((E.ident (c >>> 8)).scal (c &&& 255)) = true then 2 <<< (E.first (c >>> 8) + (c &&& 255)) + 1 else 0 else 0) m l F
  refine .guard fun k => .guard fun ⟨h1, h2, h3, h4⟩ _ => ?_
  --> k : key (E.tally.cls (c >>> 8) >>> 40) = true
  --> x✝¹ : c >>> 8 < E.tally.size ∧ c &&& 255 < (E.ident (c >>> 8)).size ∧ (E.ident (c >>> 8)).mult (c &&& 255) = m ∧ spells l ((E.ident (c >>> 8)).scal (c &&& 255)) = true
  --> x✝ : (2 <<< (E.first (c >>> 8) + (c &&& 255)) + 1).testBit 0 = true;  h1 : c >>> 8 < E.tally.size
  --> h2 : c &&& 255 < (E.ident (c >>> 8)).size;  h3 : (E.ident (c >>> 8)).mult (c &&& 255) = m
  --> h4 : spells l ((E.ident (c >>> 8)).scal (c &&& 255)) = true
  --> ⊢ M.Null E.level fun t => M.scal m l t • F t - ∑ k ∈ terms (… + 1), Γ.item k t
  have : ∀ i, terms (2 <<< i + 1) = {i} := fun i => by simp [terms, Nat.shiftLeft_eq, Nat.mul_add_div]
  simpa only [this, sum_singleton, Γ.item_eq _ h1 _ h2, Ctx.item, h3, spells_sound h4] using h _ k

include Γ in
theorem norms (t : M.X) : M.word (E.norms u) t = M.word u t := by
  induction u with
  --> ⊢ M.word (E.norms []) t = M.word [] t
  | nil => rfl
  | cons d u ih =>
    --> d : ℕ;  ih : M.word (E.norms u) t = M.word u t  ⊢ M.word (E.norms (d :: u)) t = M.word (d :: u) t
    refine (M.word_cons (E.norm d) (E.norms u) t).trans ?_
    --> ⊢ M.word (E.norms u) t * M.G (E.norm d) t = M.word (d :: u) t
    unraw [Ctx.norm, ih, M.word_cons]
    --> ⊢ M.word u t * M.G (if d.testBit 0 = true ∧ d / 4 < E.bound ∧ (E.K.role (d / 4) = 2 ∨ E.K.role (d / 4) = 3) then d ^^^ 1 else d) t = M.word u t * M.G d t
    split_ifs with h
    --> h : d.testBit 0 = true ∧ d / 4 < E.bound ∧ (E.K.role (d / 4) = 2 ∨ E.K.role (d / 4) = 3)
    --> ⊢ M.word u t * M.G (d ^^^ 1) t = M.word u t * M.G d t
    exacts [by rw [((Γ.known _ h.2.1).sym h.2.2).G], rfl]

theorem emitWord : Γ.Has (E.emitWord m u l c) m l (M.word u) := Γ.emit fun e h => by
  --> ⊢ M.Null E.level fun t => M.scal m l t • M.word u t - M.scal m l t • M.key e t
  unraw [] at h
  --> h : e % 2 = 0 ∧ spells (E.norms u) (e / 2) = true
  simp [Model.key, h.1, spells_sound h.2, Γ.norms, M.null_zero]

theorem finish₁ (h : E.level ≠ 0) : Γ.Has (E.finish₁ m u l c) m l (M.word u) :=
  Γ.emitWord.of_null <| null_trace h fun t => by
    --> ⊢ trace (M.word u t) = trace (M.word (spin (Bool.rec u (turn 1 u []) (tb c 0)) ((c.land 63).shiftRight 1) []) t)
    have e : ∀ u k, trace (M.word (spin u k []) t) = trace (M.word u t) := fun u k => by
      --> k : ℕ  ⊢ trace (M.word (spin u k []) t) = trace (M.word u t)
      obtain ⟨a, b, e, rfl : u = _⟩ := spin_rotated u k []
      --> a b : List ℕ;  e : spin (a ++ b) k [] = b ++ a
      --> ⊢ trace (M.word (spin (a ++ b) k []) t) = trace (M.word (a ++ b) t)
      rw [e, M.word_append, M.word_append, trace_mul_comm]
    have k : M.word (turn 1 u []) t = (M.word u t)ᵀ := by
      rw [turn_eq]; /-> ⊢ M.word ((List.map (fun x => x ^^^ 1) u).reverse ++ []) t = (M.word u t)ᵀ -/ induction u <;> simp_all [M.G_one]
    rw [e]
    --> ⊢ trace (M.word u t) = trace (M.word (Bool.rec u (turn 1 u []) (tb c 0)) t)
    cases tb c _
    --> ⊢ trace (M.word u t) = trace (M.word (Bool.rec u (turn 1 u []) false) t)
    exacts [rfl, (congrArg trace k).symm]

theorem finish : Γ.Has (E.finish m u l c) m l (M.word u) := by
  unraw [Ctx.finish]
  --> ⊢ Γ.Has (if E.level = 0 then E.emitWord m u l c else if c &&& 3 = 0 ∨ E.level = 1 then E.finish₁ m u l (c >>> 2) else if c &&& 3 = 1 ∨ 1 < m % 4 then E.finish₁ m (flips u) (flips l) (c >>> 2) else join (E.finish₁ (m / 2 + m % 2) u l (fstc (c >>> 2))) (E.finish₁ (m / 2 + m % 2) (flips u) (flips l) (sndc (c >>> 2)))) m l (M.word u)
  refine .ite (fun _ => Γ.emitWord) fun h => .ite (fun _ => Γ.finish₁ h) fun k => ?_
  --> h : ¬E.level = 0;  k : ¬(c &&& 3 = 0 ∨ E.level = 1)
  --> ⊢ Γ.Tok (if c &&& 3 = 1 ∨ 1 < m % 4 then … else …) fun t => M.scal m l t • M.word u t
  have e : ∀ {m c}, Γ.Has (E.finish₁ m (flips u) (flips l) c) m l (M.word u) :=
    (Γ.finish₁ h).of_null (null_flip (by omega) (by fun_prop) 2 fun t => by
      --> t : M.X
      --> ⊢ trace (M.scal m✝ (flips l) t • M.word (flips u) t) = trace (M.scal m✝ l (M.L.fl 2 t) • M.word u (M.L.fl 2 t))
      rw [(M.flips_eq 0 _ _).1, (M.flips_eq _ _ _).2])
  refine .ite (fun _ => e) fun k => ((Γ.finish₁ h).join e).congr fun t => ?_
  --> k : ¬(c &&& 3 = 1 ∨ 1 < m % 4);  t : M.X
  --> ⊢ M.scal m l t • M.word u t = M.scal (m / 2 + m % 2) l t • M.word u t + M.scal (m / 2 + m % 2) l t • M.word u t
  simp only [← add_smul, Model.scal, ← add_mul, zz, Nat.testBit_zero]
  --> ⊢ ((if decide (m % 2 = 1) = true then -1 else 1) * ↑(m / 2) * (List.map (fun x => M.P x t) l).prod) • M.word u t = (((if decide ((m / 2 + m % 2) % 2 = 1) = true then -1 else 1) + if decide ((m / 2 + m % 2) % 2 = 1) = true then -1 else 1) * ↑((m / 2 + m % 2) / 2) * (List.map (fun x => M.P x t) l).prod) • M.word u t
  rw [show (m / 2 + m % 2) % 2 = m % 2 by omega, add_mul, ← mul_add, ← Nat.cast_add]
  --> ⊢ … = ((if decide (m % 2 = 1) = true then -1 else 1) * ↑((m / 2 + m % 2) / 2 + (m / 2 + m % 2) / 2) * …) • M.word u t
  congr 4; /-> ⊢ m / 2 = (m / 2 + m % 2) / 2 + (m / 2 + m % 2) / 2 -/ omega

def GoOk (m : ℕ) (k : Ctx.Go) (R : M.X → Mat M.N) : Prop := ∀ u l c, Γ.Has (k u l c) m l fun t => M.word u t * R t

theorem goOk_finish : Γ.GoOk m (E.finish m) fun _ => 1 := fun _ _ _ => by simpa using Γ.finish

theorem expandTerm {go : ℕ → Ctx.Go → Ctx.Go} {k : Ctx.Go} {i : ℕ}
    (h : ∀ l, Γ.Has (go (E.K.C.term i ^^^ r % 4) k u l c) m l F) :
    Γ.Has (E.expandTerm go r k u l c i) m ((4 * E.K.C.coef i ^^^ r % 4 &&& 2) :: l) F := by
  have e := Γ.static.base
  --> e : E.K.baseOk = true
  unraw [Book.baseOk, Ctx.expandTerm] at e ⊢
  --> e : 0 < E.K.width ∧ E.K.r₁ = ∑ i ∈ range (E.K.width + 1), 2 ^ (E.K.width * i) ∧ E.K.r₂ = ∑ i ∈ range E.K.width, 2 ^ ((E.K.width + 1) * i) ∧ E.K.C.deg 0 = 0 ∧ E.K.C.den 0 = 1 ∧ E.K.C.pos 0 0 = 1 ∧ E.K.C.neg 0 0 = 0
  --> ⊢ Γ.Has (Nat.rec (go (E.K.C.term i ^^^ r % 4) k u l c) (fun p x => go (E.K.C.term i ^^^ r % 4) k u ((4 * (p + 1) ^^^ r % 4 &&& 2) :: l) c) (E.K.C.coef i)) m … F
  cases E.K.C.coef i
  --> ⊢ Γ.Has (Nat.rec … … 0) m ((4 * 0 ^^^ r % 4 &&& 2) :: l) F
  exacts [(h _).congr fun t => by rw [M.scal_cons, M.P_flip]; simp [Model.P, Circuit.poly, e.2.2.2], h _]

theorem expand (fuel r : ℕ) {k : Ctx.Go} (h : Γ.GoOk m k F) :
    Γ.GoOk m (E.expand fuel r k) fun t => M.G r t * F t := by
  induction fuel generalizing r k F with intro u l c
  --> u l : List ℕ;  c : ℕ
  --> ⊢ Γ.Has (E.expand 0 r k u l c) m l fun t => M.word u t * (fun t => M.G r t * F t) t
  | zero => exact .fail
  | succ fuel ih =>
    --> ih : ∀ {F : M.X → Mat M.N} (r : ℕ) {k : Ctx.Go}, Γ.GoOk m k F → Γ.GoOk m (E.expand fuel r k) fun t => M.G r t * F t
    --> u l : List ℕ;  c : ℕ
    --> ⊢ Γ.Has (E.expand (fuel + 1) r k u l c) m l fun t => M.word u t * (fun t => M.G r t * F t) t
    change Γ.Tok (Bool.rec _ (E.expandGate (E.expand fuel) ..) _) _
    --> ⊢ Γ.Tok (Bool.rec (k (r :: u) l c) (E.expandGate (E.expand fuel) r k u l c) ((E.K.role (r.div 4)).beq 0)) fun t => M.scal m l t • (fun t => …) t
    unraw [Ctx.expandGate]
    refine .ite (fun _ => .guard fun h1 => .ite (fun h2 => ?_) fun _ => .guard fun h2 => ?_)
      fun _ => (h _ _ _).congr (by simp [mul_assoc])
    --> x✝ : E.K.role (r / 4) = 0;  h1 : r / 4 < E.K.C.size;  h2 : E.K.C.kind (r / 4) = 1
    --> ⊢ Γ.Tok (each (E.K.C.b (r / 4)) (fun i c => E.expandTerm (E.expand fuel) r k u l c (E.K.C.a (r / 4) + i)) c) fun t => M.scal m l t • (M.word u t * (M.G r t * F t))
    · simp only [M.G_lin h1 h2, sum_mul, mul_sum, smul_sum]
      --> ⊢ Γ.Tok … fun t => ∑ x ∈ range (E.K.C.b (r / 4)), M.scal m l t • (M.word u t * (M.P (4 * E.K.C.coef (E.K.C.a (r / 4) + x) ^^^ r % 4 &&& 2) t • M.G (E.K.C.term (E.K.C.a (r / 4) + x) ^^^ r % 4) t * F t))
      exact .each fun i _ c => (Γ.expandTerm fun _ => ih _ h _ _ _).congr (by simp [mul_smul])
    --> x✝¹ : E.K.role (r / 4) = 0;  h1 : r / 4 < E.K.C.size;  x✝ : ¬E.K.C.kind (r / 4) = 1
    --> h2 : E.K.C.kind (r / 4) = 2
    --> ⊢ Γ.Tok (E.expand fuel ((if r.testBit 0 = true then E.K.C.b (r / 4) else E.K.C.a (r / 4)) ^^^ r % 4) (E.expand fuel ((if r.testBit 0 = true then E.K.C.a (r / 4) else E.K.C.b (r / 4)) ^^^ r % 4) k) u l c) fun t => M.scal m l t • (M.word u t * (M.G r t * F t))
    refine (ih _ (ih _ h) _ _ _).congr fun t => ?_
    --> t : M.X
    --> ⊢ … = M.scal m l t • (fun t => M.word u t * (fun t => M.G ((if r.testBit 0 = true then E.K.C.b (r / 4) else E.K.C.a (r / 4)) ^^^ r % 4) t * (M.G ((if r.testBit 0 = true then E.K.C.a (r / 4) else E.K.C.b (r / 4)) ^^^ r % 4) t * F t)) t) t
    simp only [M.G_act, M.G_eq r, M.mul _ h1 h2, tp]
    split <;> simp [Model.G, mul_assoc]

theorem expandTr (hl : E.level ≠ 0) (fuel r : ℕ) : Γ.Has (E.expandTr fuel r (E.finish m) u l c) m l (M.G r) := by
  induction fuel generalizing r u l c with
  --> ⊢ Γ.Has (E.expandTr 0 r (E.finish m) u l c) m l (M.G r)
  | zero => exact .fail
  | succ fuel ih =>
    --> ih : ∀ {l u : List ℕ} {c : ℕ} (r : ℕ), Γ.Has (E.expandTr fuel r (E.finish m) u l c) m l (M.G r)
    --> ⊢ Γ.Has (E.expandTr (fuel + 1) r (E.finish m) u l c) m l (M.G r)
    unraw [Ctx.expandTr] at ih ⊢
    refine .guard fun h1 => .ite (fun h2 => ?_) fun _ => .ite (fun h2 => ?_) fun _ => Γ.finish.congr (by simp)
    --> h1 : r / 4 < E.K.C.size;  h2 : E.K.C.kind (r / 4) = 1  ⊢ (long)
    · simp only [M.G_lin h1 h2, smul_sum]
      exact .each fun i _ c => (Γ.expandTerm fun _ => ih (u := []) _).congr (by simp [mul_smul])
    --> h1 : r / 4 < E.K.C.size;  x✝ : ¬E.K.C.kind (r / 4) = 1;  h2 : E.K.C.kind (r / 4) = 3
    --> ⊢ Γ.Tok (E.expand 99 (E.K.C.a (r / 4) ^^^ r % 4 &&& 2) (E.expand 99 (E.K.C.b (r / 4) ^^^ r % 4 &&& 2) (E.finish m)) [] l c) fun t => M.scal m l t • M.G r t
    refine (Γ.expand _ _ (Γ.expand _ _ Γ.goOk_finish) _ _ _).of_null (null_trace hl fun t => ?_)
    --> t : M.X
    --> ⊢ trace (M.G r t) = (M.word [] t * (fun t => M.G (E.K.C.a (r / 4) ^^^ r % 4 &&& 2) t * (M.G (E.K.C.b (r / 4) ^^^ r % 4 &&& 2) t * 1)) t).trace
    simp only [M.G_xor _ (Nat.and_le_right.trans_lt (show 2 < 4 by simp)), M.G_eq r, M.dot _ h1 h2, trace_tp]
    --> ⊢ (single 0 0 (M.L.ref M.V (E.K.C.a (r / 4)) (M.L.fl r t) * M.L.ref M.V (E.K.C.b (r / 4)) (M.L.fl r t)).trace).trace = (M.word [] t * (tp (r % 4 &&& 2) (M.G (E.K.C.a (r / 4)) (M.L.fl (r % 4 &&& 2) t)) * (tp (r % 4 &&& 2) (M.G (E.K.C.b (r / 4)) (M.L.fl (r % 4 &&& 2) t)) * 1))).trace
    simp [tp, Line.fl, show Nat.testBit 2 1 from rfl, Model.G]

theorem leibniz (d : ℕ) {k : ℕ → Ctx.Go} (h : ∀ m, Γ.GoOk m (k m) F) :
    Γ.Tok (E.leibniz m d u k c) fun t => zz m • (M.slope d u t * F t) := by
  have e : ∀ b : Bool, zz (if b then m ^^^ 1 else m) = zz m * sgn b := by simp [sgn]
  induction u generalizing k F c <;> unraw [Ctx.leibniz] at *
  --> ⊢ Γ.Tok (if E.K.C.deg (d / 4) = 0 then 1 else k (if d.testBit 1 = true then m ^^^ 1 else m) [] [d + 4] c) fun t => zz m • (M.slope d [] t * F t)
  case nil => exact .ite (fun k => .zero (by simp [Model.slope, Model.P', k])) fun k =>
    (h _ _ _ _).congr (by simp [Model.slope, Model.P', k, e, mul_smul])
  case cons r u ih =>
    --> r : ℕ  ⊢ (long)
    exact ((Γ.expand _ _ (h _) _ _ _).join (ih (F := fun t => M.G r t * F t) fun _ _ _ _ =>
      (h _ _ _ _).congr (by simp [mul_assoc]))).congr (by simp [Model.slope, e, mul_smul, add_mul, mul_assoc])

variable {w g k B : ℕ}

include Γ in
theorem factor {f : ℕ → Iso → ℕ → ℕ} (hB : B < 2 ^ E.K.width)
    (h : ∀ j < E.bound, ∀ σ C D, E.K.IsoOk σ (E.K.world (E.K.claim j).w) (E.K.world w) ∧
      E.K.Maps σ (E.K.claim j).box C → Model.Parts E.K (E.K.world w) B C D → D < 2 ^ E.K.width → Γ.Tok (f j σ D) F) :
    Γ.Tok (E.factor w B f c) F := by
  unraw [Ctx.factor]
  refine .guard fun ⟨h1, h2, h3, h4⟩ => ?_
  --> x✝ : c &&& 262143 < E.bound ∧ E.K.fits w (c >>> 18) (c &&& 262143) = true ∧ E.K.image (E.K.iso (c >>> 18)) (E.K.claim (c &&& 262143)).box &&& B = E.K.image (E.K.iso (c >>> 18)) (E.K.claim (c &&& 262143)).box ∧ E.K.apart (E.K.world w).touch (E.K.image (E.K.iso (c >>> 18)) (E.K.claim (c &&& 262143)).box) (B ^^^ E.K.image (E.K.iso (c >>> 18)) (E.K.claim (c &&& 262143)).box) = true
  --> h1 : c &&& 262143 < E.bound;  h2 : E.K.fits w (c >>> 18) (c &&& 262143) = true
  --> h3 : E.K.image (E.K.iso (c >>> 18)) (E.K.claim (c &&& 262143)).box &&& B = E.K.image (E.K.iso (c >>> 18)) (E.K.claim (c &&& 262143)).box
  --> h4 : E.K.apart (E.K.world w).touch (E.K.image (E.K.iso (c >>> 18)) (E.K.claim (c &&& 262143)).box) (B ^^^ E.K.image (E.K.iso (c >>> 18)) (E.K.claim (c &&& 262143)).box) = true
  --> ⊢ Γ.Tok (f (c &&& 262143) (E.K.iso (c >>> 18)) (B ^^^ E.K.image (E.K.iso (c >>> 18)) (E.K.claim (c &&& 262143)).box)) F
  replace h2 := Γ.static.fits h2
  --> h2 : E.K.IsoOk (E.K.iso (c >>> 18)) (E.K.world (E.K.claim (c &&& 262143)).w) (E.K.world w) ∧ E.K.Maps (E.K.iso (c >>> 18)) (E.K.claim (c &&& 262143)).box (E.K.image (E.K.iso (c >>> 18)) (E.K.claim (c &&& 262143)).box)
  generalize E.K.image _ _ = C at h2 h3 h4
  --> C : ℕ;  h2 : … ∧ E.K.Maps (E.K.iso (c >>> 18)) (E.K.claim (c &&& 262143)).box C;  h3 : C &&& B = C
  --> h4 : E.K.apart (E.K.world w).touch C (B ^^^ C) = true
  --> ⊢ Γ.Tok (f (c &&& 262143) (E.K.iso (c >>> 18)) (B ^^^ C)) F
  have hC := h3 ▸ Nat.and_lt_two_pow C hB
  --> hC : C < 2 ^ E.K.width
  have hD := Nat.xor_lt_two_pow hB hC
  --> hD : B ^^^ C < 2 ^ E.K.width
  refine h _ h1 _ _ _ h2 ⟨?_, ?_, E.K.apart_sound Γ.static.base hC hD h4⟩ hD <;> rw [← h3] <;>
    clear * - <;> grind

theorem peel (hW : E.K.WorldOk (E.K.world w)) (hk : k < (E.K.world w).marks g) (fuel : ℕ) {a n : ℕ}
    (hB : B < 2 ^ E.K.width) (hg : g ∉ (E.K.world w).sites B) (ha : a < (E.K.world w).len)
    (hn : n ≤ (E.K.world w).len) :
    Γ.GoOk m (E.peel m w g k fuel B a n) (M.val (E.K.world w) B (M.arc (E.K.world w) a n) k) := by
  induction fuel generalizing B a n with intro u l c
  --> u l : List ℕ;  c : ℕ
  --> ⊢ Γ.Has (E.peel m w g k 0 B a n u l c) m l fun t => M.word u t * M.val (E.K.world w) B (M.arc (E.K.world w) a n) k t
  | zero => exact .fail
  | succ fuel ih =>
    --> ih : ∀ {B a n : ℕ}, B < 2 ^ E.K.width → g ∉ (E.K.world w).sites B → a < (E.K.world w).len → n ≤ (E.K.world w).len → Γ.GoOk m (E.peel m w g k fuel B a n) (M.val (E.K.world w) B (M.arc (E.K.world w) a n) k)
    --> u l : List ℕ;  c : ℕ
    --> ⊢ Γ.Has (E.peel m w g k (fuel + 1) B a n u l c) m l fun t => M.word u t * M.val (E.K.world w) B (M.arc (E.K.world w) a n) k t
    have step : ∀ {C D i r}, Model.Parts E.K (E.K.world w) B C D → D < 2 ^ E.K.width → 0 < i → i ≤ n →
        (∀ j < i, (a + j) % (E.K.world w).len ∉ (E.K.world w).sites D) →
        (∀ j < n - i, (a + i + j) % (E.K.world w).len ∉ (E.K.world w).sites C) →
        (∀ t, M.val (E.K.world w) C (M.arc (E.K.world w) a i) k t = M.G r t) →
        ∃ R, Γ.GoOk m (E.peel m w g k fuel D ((a + i) % (E.K.world w).len) (n - i)) R ∧
          ∀ t, M.val (E.K.world w) B (M.arc (E.K.world w) a n) k t = M.G r t * R t := by
      intro C D i r hP hD i0 hi h1 h2 e
      --> C D i r : ℕ;  hP : Model.Parts E.K (E.K.world w) B C D;  hD : D < 2 ^ E.K.width;  i0 : 0 < i
      --> hi : i ≤ n;  h1 : ∀ j < i, (a + j) % (E.K.world w).len ∉ (E.K.world w).sites D
      --> h2 : ∀ j < n - i, (a + i + j) % (E.K.world w).len ∉ (E.K.world w).sites C
      --> e : ∀ (t : M.X), M.val (E.K.world w) C (M.arc (E.K.world w) a i) k t = M.G r t
      refine ⟨_, ih hD (by simp_all only [hP.sites, mem_union, not_or, not_false_eq_true]) (Nat.mod_lt _ hW.pos)
        (by omega), fun t => ?_⟩
      --> t : M.X
      --> ⊢ … = M.G r t * M.val (E.K.world w) D (M.arc (E.K.world w) ((a + i) % (E.K.world w).len) (n - i)) k t
      rw [hP.val M hW (by unfold Model.arc; fun_prop) (M.dep_arc h1) (M.dep_arc h2) fun x hx => ?_, e]
      --> ⊢ M.G r t * M.val (E.K.world w) D (M.arc (E.K.world w) (a + i) (n - i)) k t = …
      · unfold Model.arc; /-> ⊢ M.G r t * M.val (E.K.world w) D (fun t x => M.walk (E.K.world w) x (n - i) (a + i) t t) k t = M.G r t * M.val (E.K.world w) D (fun t x => M.walk (E.K.world w) x (n - i) ((a + i) % (E.K.world w).len) t t) k t -/ simp only [M.walk_mod]
      --> x : Cfg M.X
      --> hx : ∀ g < (E.K.world w).len, g ∉ (E.K.world w).sites D → (g + 1) % (E.K.world w).len ∉ (E.K.world w).sites C → Btw (x g).1 t (x ((g + 1) % (E.K.world w).len)).1
      --> ⊢ M.arc (E.K.world w) a n t x = M.arc (E.K.world w) a i t x * M.arc (E.K.world w) (a + i) (n - i) t x
      unfold Model.arc
      --> ⊢ M.walk (E.K.world w) x n a t t = M.walk (E.K.world w) x i a t t * M.walk (E.K.world w) x (n - i) (a + i) t t
      rw [M.walk_cut, Nat.sub_add_cancel hi]
      --> ⊢ Btw (if i = 0 then t else (x ((a + (i - 1)) % (E.K.world w).len)).1) t (if n - i = 0 then t else (x ((a + i) % (E.K.world w).len)).1)
      rw [if_neg i0.ne']
      --> ⊢ Btw (x ((a + (i - 1)) % (E.K.world w).len)).1 t (if n - i = 0 then t else (x ((a + i) % (E.K.world w).len)).1)
      split_ifs
      --> h✝ : n - i = 0  ⊢ Btw (x ((a + (i - 1)) % (E.K.world w).len)).1 t t
      · simp
      --> h✝ : ¬n - i = 0
      --> ⊢ Btw (x ((a + (i - 1)) % (E.K.world w).len)).1 t (x ((a + i) % (E.K.world w).len)).1
      have := hx _ (Nat.mod_lt _ hW.pos) (h1 (i - 1) (by omega))
      --> this : ((a + (i - 1)) % (E.K.world w).len + 1) % (E.K.world w).len ∉ (E.K.world w).sites C → Btw (x ((a + (i - 1)) % (E.K.world w).len)).1 t (x (((a + (i - 1)) % (E.K.world w).len + 1) % (E.K.world w).len)).1
      rw [Nat.mod_add_mod, add_assoc, Nat.sub_add_cancel i0] at this
      --> this : (a + i) % (E.K.world w).len ∉ (E.K.world w).sites C → Btw … t (x ((a + i) % (E.K.world w).len)).1
      exact this (h2 0 (by omega))
    clear ih
    change Γ.Tok (Bool.rec (Bool.rec (E.factor w B (E.peelClaim w (E.peel m w g k fuel) _ _ _ _ _) _)
      (E.peel m w g k fuel ..) _) _ _) _
    --> ⊢ Γ.Tok (Bool.rec (Bool.rec (E.factor w B (E.peelClaim w (E.peel m w g k fuel) a n u l (c.shiftRight 30)) (c.land 1073741823)) (E.peel m w g k fuel B ((g.add 1).mod (E.K.world w).len) (n.sub 1) ((E.K.world w).lab (((E.K.world w).base g).add (Nat.mul 2 k)) :: u) l c) (a.beq g)) (Bool.rec 0 (E.finish m u l c) (B.beq 0)) (n.beq 0)) fun t => M.scal m l t • (fun t => …) t
    unraw []
    --> ⊢ Γ.Tok (if n = 0 then if B = 0 then E.finish m u l c else 0 else if a = g then E.peel m w g k fuel B ((g + 1) % (E.K.world w).len) (n - 1) ((E.K.world w).lab ((E.K.world w).base g + 2 * k) :: u) l c else E.factor w B (E.peelClaim w (E.peel m w g k fuel) a n u l (c >>> 30)) (c &&& 1073741823)) fun t => M.scal m l t • (M.word u t * …)
    refine .ite (fun h1 => .guard fun h2 => Γ.finish.congr fun t => ?_) fun h1 => .ite (fun h2 => ?_) fun _ =>
      Γ.factor hB fun j hj σ C D hσ hP hD => ?_
    --> h1 : n = 0;  h2 : B = 0;  t : M.X
    --> ⊢ M.scal m l t • (M.word u t * M.val (E.K.world w) B (M.arc (E.K.world w) a n) k t) = M.scal m l t • M.word u t
    · simp [h1, h2, Model.val, Model.In, Model.Ok, World.sites, Model.arc, Model.walk, M.E_self]
    --> h1 : ¬n = 0;  h2 : a = g
    --> ⊢ Γ.Tok (E.peel m w g k fuel B ((g + 1) % (E.K.world w).len) (n - 1) … l c) …
    · subst h2
      --> hk : k < (E.K.world w).marks a;  hg : a ∉ (E.K.world w).sites B
      --> step : ∀ {C D i r : ℕ}, Model.Parts E.K (E.K.world w) B C D → D < 2 ^ E.K.width → 0 < i → i ≤ n → … → … → … → ∃ R, Γ.GoOk m (E.peel m w a k fuel D ((a + i) % (E.K.world w).len) (n - i)) R ∧ …
      --> ⊢ Γ.Tok (E.peel m w a k fuel B ((a + 1) % (E.K.world w).len) (n - 1) ((E.K.world w).lab ((E.K.world w).base a + 2 * k) :: u) l c) …
      refine (step (C := 0) (r := (E.K.world w).lab ((E.K.world w).node a k))
        (by constructor <;> simp [Book.Apart]) hB one_pos (by omega)
        (by simpa [Nat.mod_eq_of_lt ha]) (by simp [World.sites]) ?_).elim fun R h =>
        (h.1 _ _ _).congr (by simp [h.2, World.node, mul_assoc])
      --> ⊢ ∀ (t : M.X), M.val (E.K.world w) 0 (M.arc (E.K.world w) a 1) k t = M.G ((E.K.world w).lab ((E.K.world w).node a k)) t
      simp [Model.val, Model.In, Model.Ok, World.sites, Model.arc, Model.walk, M.E_self, Nat.mod_eq_of_lt ha,
        Model.letter, hk, World.node]
    --> h1 : ¬n = 0;  x✝ : ¬a = g;  j : ℕ;  hj : j < E.bound;  σ : Iso;  C D : ℕ
    --> hσ : E.K.IsoOk σ (E.K.world (E.K.claim j).w) (E.K.world w) ∧ E.K.Maps σ (E.K.claim j).box C
    --> hP : Model.Parts E.K (E.K.world w) B C D;  hD : D < 2 ^ E.K.width
    --> ⊢ Γ.Tok (E.peelClaim w (E.peel m w g k fuel) a n u l (c >>> 30) j σ D) …
    unraw [Ctx.peelClaim]
    --> ⊢ Γ.Tok (if E.K.role j = 5 ∧ (E.K.claim j).closed = false ∧ E.K.start σ (E.K.claim j) = a ∧ (E.K.claim j).n ≤ n then E.expand 99 ((E.K.claim j).val ^^^ σ.act) (E.peel m w g k fuel D ((E.K.start σ (E.K.claim j) + (E.K.claim j).n) % (E.K.world w).len) (n - (E.K.claim j).n)) u l (c >>> 30) else 0) …
    refine .guard fun ⟨h3, h4, h5, h6⟩ => ?_
    --> x✝ : E.K.role j = 5 ∧ (E.K.claim j).closed = false ∧ E.K.start σ (E.K.claim j) = a ∧ (E.K.claim j).n ≤ n
    --> h3 : E.K.role j = 5;  h4 : (E.K.claim j).closed = false;  h5 : E.K.start σ (E.K.claim j) = a
    --> h6 : (E.K.claim j).n ≤ n  ⊢ Γ.Tok (E.expand 99 ((E.K.claim j).val ^^^ σ.act) … u l (c >>> 30)) …
    subst h5
    --> ha : E.K.start σ (E.K.claim j) < (E.K.world w).len;  x✝¹ : ¬E.K.start σ (E.K.claim j) = g
    --> x✝ : E.K.role j = 5 ∧ (E.K.claim j).closed = false ∧ E.K.start σ (E.K.claim j) = E.K.start σ (E.K.claim j) ∧ (E.K.claim j).n ≤ n
    --> ⊢ Γ.Tok … fun t => M.scal m l t • (M.word u t * M.val (E.K.world w) B (M.arc (E.K.world w) (E.K.start σ (E.K.claim j)) n) k t)
    obtain ⟨hF, n0, e, -⟩ := (Γ.known j hj).gate h3
    --> hF : E.K.ShapeOk (E.K.claim j);  n0 : 0 < (E.K.claim j).n
    --> e : (E.K.claim j).closed = false → ∀ (m : ℕ) (t : M.X), M.val (E.K.world (E.K.claim j).w) (E.K.claim j).box (M.arc (E.K.world (E.K.claim j).w) (E.K.claim j).a (E.K.claim j).n) m t = M.G (E.K.claim j).val t
    have s := hF.img hσ
    --> s : (E.K.world w).Shape C (E.K.start σ (E.K.claim j)) (E.K.claim j).n
    refine (step hP hD n0 h6 (fun i hi => disjoint_left.1 hP.disjoint (s.mem i hi)) (fun i hi h => ?_)
      (hF.arc M hσ n0 (e h4) k)).elim fun R h => (Γ.expand _ _ h.1 _ _ _).congr (by simp [h.2])
    --> i : ℕ;  hi : i < n - (E.K.claim j).n
    --> h : (E.K.start σ (E.K.claim j) + (E.K.claim j).n + i) % (E.K.world w).len ∈ (E.K.world w).sites C
    --> ⊢ False
    obtain ⟨i', hi', e⟩ := s.all _ (Nat.mod_lt _ hW.pos) h
    --> i' : ℕ;  hi' : i' < (E.K.claim j).n
    --> e : (E.K.start σ (E.K.claim j) + i') % (E.K.world w).len = (E.K.start σ (E.K.claim j) + (E.K.claim j).n + i) % (E.K.world w).len
    rw [add_assoc] at e
    --> e : … = (E.K.start σ (E.K.claim j) + ((E.K.claim j).n + i)) % (E.K.world w).len
    have := add_mod_inj (by omega) (by omega) e
    --> this : i' = (E.K.claim j).n + i
    omega

/-- The site `g` is pinned with the mark `k`; if the ring is closed, its other sites are in `B`. -/
structure Pin (E : Ctx) (w g k B : ℕ) : Prop where
  world : E.K.WorldOk (E.K.world w)
  site : g < (E.K.world w).n
  mark : k < (E.K.world w).marks g
  box : B < 2 ^ E.K.width
  out : g ∉ (E.K.world w).sites B
  ring : E.level ≠ 0 → ∀ h < (E.K.world w).len, h ≠ g → h ∈ (E.K.world w).sites B

theorem unroll (hl : E.level ≠ 0) (h : Pin E w g k B) {a : ℕ} :
    Γ.Has (E.unroll m w g k B l c a) m l (M.val (E.K.world w) B (M.cyc (E.K.world w)) k) := by
  unraw [Ctx.unroll]
  --> ⊢ Γ.Has (if a < (E.K.world w).len ∧ (((a = g ∨ (a + ((E.K.world w).len - 1)) % (E.K.world w).len = g) ∨ (E.K.world w).never B a 0 = true ∧ (E.K.world w).never B ((a + ((E.K.world w).len - 1)) % (E.K.world w).len) 1 = true) ∨ (E.K.world w).never B a 1 = true ∧ (E.K.world w).never B ((a + ((E.K.world w).len - 1)) % (E.K.world w).len) 0 = true) then E.peel m w g k 99 B a (E.K.world w).len [] l c else 0) m l …
  refine .guard fun ⟨ha, e⟩ => (Γ.peel h.world h.mark _ h.box h.out ha le_rfl _ _ _).of_null
    (null_trace hl fun t => ?_)
  --> x✝ : a < (E.K.world w).len ∧ (((a = g ∨ (a + ((E.K.world w).len - 1)) % (E.K.world w).len = g) ∨ (E.K.world w).never B a 0 = true ∧ (E.K.world w).never B ((a + ((E.K.world w).len - 1)) % (E.K.world w).len) 1 = true) ∨ (E.K.world w).never B a 1 = true ∧ (E.K.world w).never B ((a + ((E.K.world w).len - 1)) % (E.K.world w).len) 0 = true)
  --> ha : a < (E.K.world w).len
  --> e : ((a = g ∨ (a + ((E.K.world w).len - 1)) % (E.K.world w).len = g) ∨ (E.K.world w).never B a 0 = true ∧ (E.K.world w).never B ((a + ((E.K.world w).len - 1)) % (E.K.world w).len) 1 = true) ∨ (E.K.world w).never B a 1 = true ∧ (E.K.world w).never B ((a + ((E.K.world w).len - 1)) % (E.K.world w).len) 0 = true
  --> t : M.X
  --> ⊢ trace (M.val (E.K.world w) B (M.cyc (E.K.world w)) k t) = (M.word [] t * M.val (E.K.world w) B (M.arc (E.K.world w) a (E.K.world w).len) k t).trace
  rw [M.word_nil, one_mul]
  --> ⊢ … = trace (M.val (E.K.world w) B … k t)
  unfold Model.val Model.cyc Model.arc
  --> ⊢ trace (M.L.I (E.K.world w).marks ((E.K.world w).sites B) (fun x => ind (M.In (E.K.world w) B t x) • single 0 0 (M.loop (E.K.world w) x)) fun x => (t, k)) = trace (M.L.I (E.K.world w).marks ((E.K.world w).sites B) (fun x => ind (M.In (E.K.world w) B t x) • M.walk (E.K.world w) x (E.K.world w).len a t t) fun x => (t, k))
  refine M.L.trace_I_congr (by fun_prop) (by fun_prop) fun x hx => ?_
  --> x : Cfg M.X;  hx : Gen (E.K.world w).marks ((E.K.world w).sites B) ∅ (fun x => (t, k)) x
  --> ⊢ trace (ind (M.In (E.K.world w) B t x) • single 0 0 (M.loop (E.K.world w) x)) = trace (ind (M.In (E.K.world w) B t x) • …)
  by_cases i : M.In (E.K.world w) B t x <;> simp [i]
  --> i : M.In (E.K.world w) B t x
  --> ⊢ M.loop (E.K.world w) x = trace (M.walk (E.K.world w) x (E.K.world w).len a t t)
  refine M.loop_cut h.world.pos a ?_
  --> ⊢ Btw (x ((a + ((E.K.world w).len - 1)) % (E.K.world w).len)).1 t (x (a % (E.K.world w).len)).1
  have s : ∀ {b} d, (E.K.world w).never B b (!d).toNat → Side d t (x b).1 := fun {b} d e => by
    --> b : ℕ;  d : Bool;  e : (E.K.world w).never B b (!d).toNat = true  ⊢ Side d t (x b).1
    by_cases hb : b ∈ (E.K.world w).sites B
    --> hb : b ∈ (E.K.world w).sites B
    exacts [(i.2 b hb).side (hx.mark b hb) ((World.never_eq ..).1 e), by simp [hx.out b hb]]
  rw [Nat.mod_eq_of_lt ha]
  --> ⊢ Btw (x ((a + ((E.K.world w).len - 1)) % (E.K.world w).len)).1 t (x a).1
  rcases e with ((e | e) | e) | e
  --> e : a = g
  iterate 2 simp [e, hx.out g h.out]
  --> e : (E.K.world w).never B a 0 = true ∧ (E.K.world w).never B ((a + ((E.K.world w).len - 1)) % (E.K.world w).len) 1 = true
  exacts [⟨false, s false e.2, s true e.1⟩, ⟨true, s true e.2, s false e.1⟩]

theorem leaf (hl : E.level ≠ 0) (h : Pin E w g k B) :
    Γ.Has (E.leaf m w g k B l c) m l (M.val (E.K.world w) B (M.cyc (E.K.world w)) k) := by
  have img : ∀ {σ W B B'}, E.K.IsoOk σ W (E.K.world w) → E.K.Maps σ B B' → (E.K.world w).len = W.len →
      (∀ g < W.len, g ∈ W.sites B ∨ g ∈ W.sites σ.dom ∧ k < W.marks g) → ∀ t,
      M.val (E.K.world w) B' (M.cyc (E.K.world w)) k t = tp σ.act (M.val W B (M.cyc W) k (M.L.fl σ.act t)) :=
    fun h1 h2 h3 h4 t => M.val_img h1 h2 (by unfold Model.cyc; fun_prop) (by unfold Model.cyc; /-> σ✝ : Iso;  W✝ : World;  h1 : E.K.IsoOk σ✝ W✝ (E.K.world w);  h2 : E.K.Maps σ✝ B✝ B'✝;  h3 : (E.K.world w).len = W✝.len;  h4 : ∀ g < W✝.len, g ∈ W✝.sites B✝ ∨ g ∈ W✝.sites σ✝.dom ∧ k < W✝.marks g;  t : M.X  ⊢ BddM fun p => single 0 0 (M.loop (E.K.world w) p.2) -/ fun_prop)
      fun t x x' e => by simp [Model.cyc, tp, h1.loop M h3 fun g hg => e g (h4 g hg)]
  unraw [Ctx.leaf, Ctx.whole]
  refine .ite (fun _ => ?_) fun _ => .ite (fun _ => Γ.unroll hl h) fun _ =>
    .guard fun ⟨h1, h3, h4, h5, h6, h7⟩ => Γ.finish.congr fun t => ?_
  --> x✝ : c &&& 3 = 0
  --> ⊢ Γ.Tok (List.rec (E.emit m [] (E.isBox w g k B (c >>> 2 &&& 4095)) (c >>> 14)) (fun x x_1 x_2 => 0) l) fun t => M.scal m l t • M.val (E.K.world w) B (M.cyc (E.K.world w)) k t
  · cases l
    swap
    --> ⊢ Γ.Tok (List.rec … (fun x x_1 x_2 => 0) (head✝ :: tail✝)) fun t => M.scal m (head✝ :: tail✝) t • …
    · exact .fail
    --> ⊢ Γ.Tok (List.rec … (fun x x_1 x_2 => 0) []) fun t => M.scal m [] t • …
    refine Γ.emit fun e he => ?_
    --> e : ℕ;  he : E.isBox w g k B (c >>> 2 &&& 4095) e = true
    --> ⊢ M.Null E.level fun t => … - M.scal m [] t • M.key e t
    unraw [Ctx.isBox] at he
    --> he : 1 < E.level ∧ c >>> 2 &&& 4095 < E.K.isos ∧ (E.K.iso (c >>> 2 &&& 4095)).src = w ∧ (E.K.iso (c >>> 2 &&& 4095)).dst = w ∧ (E.K.iso (c >>> 2 &&& 4095)).dom.testBit g = true ∧ e % 2 = 1 ∧ e >>> 1 &&& 127 = w ∧ e >>> 8 &&& 15 = k ∧ e >>> 12 &&& 255 = (E.K.iso (c >>> 2 &&& 4095)).fwd g ∧ E.K.maps (E.K.iso (c >>> 2 &&& 4095)) B (e >>> 20) = true
    obtain ⟨h1, h2, h3, h4, h5, h6, h7, h8, -, h9⟩ := he
    --> h1 : 1 < E.level;  h2 : c >>> 2 &&& 4095 < E.K.isos;  h3 : (E.K.iso (c >>> 2 &&& 4095)).src = w
    --> h4 : (E.K.iso (c >>> 2 &&& 4095)).dst = w;  h5 : (E.K.iso (c >>> 2 &&& 4095)).dom.testBit g = true
    --> h6 : e % 2 = 1;  h7 : e >>> 1 &&& 127 = w;  h8 : e >>> 8 &&& 15 = k
    --> h9 : E.K.maps (E.K.iso (c >>> 2 &&& 4095)) B (e >>> 20) = true
    have hσ := Γ.static.isoOk h2
    --> hσ : E.K.IsoOk (E.K.iso (c >>> 2 &&& 4095)) (E.K.world (E.K.iso (c >>> 2 &&& 4095)).src) (E.K.world (E.K.iso (c >>> 2 &&& 4095)).dst)
    rw [h3, h4] at hσ
    --> hσ : E.K.IsoOk (E.K.iso (c >>> 2 &&& 4095)) (E.K.world w) (E.K.world w)
    generalize E.K.iso _ = σ at *
    --> σ : Iso;  h3 : σ.src = w;  h4 : σ.dst = w;  h5 : σ.dom.testBit g = true
    --> h9 : E.K.maps σ B (e >>> 20) = true;  hσ : E.K.IsoOk σ (E.K.world w) (E.K.world w)
    refine null_flip h1 (by unfold Model.cyc; fun_prop) σ.act fun t => ?_
    --> t : M.X
    --> ⊢ trace (M.scal m [] t • M.key e t) = trace (M.scal m [] (M.L.fl σ.act t) • M.val (E.K.world w) B (M.cyc (E.K.world w)) k (M.L.fl σ.act t))
    rw [Model.key, h6, h7, h8, img hσ (hσ.maps h9) rfl fun a ha => (ne_or_eq a g).imp (h.ring hl a ha)
      fun e : a = g => e ▸ ⟨(World.mem_sites _).2 ⟨h.site, h5⟩, h.mark⟩]
    --> ⊢ trace (M.scal m [] t • if 1 = 0 then M.word (unspell (e / 2)) t else tp σ.act (M.val (E.K.world w) B (M.cyc (E.K.world w)) k (M.L.fl σ.act t))) = …
    simp
  --> x✝² : ¬c &&& 3 = 0;  x✝¹ : ¬c &&& 3 = 1
  --> x✝ : c >>> 2 &&& 262143 < E.bound ∧ E.K.role (c >>> 2 &&& 262143) = 5 ∧ (E.K.claim (c >>> 2 &&& 262143)).closed = true ∧ (E.K.claim (c >>> 2 &&& 262143)).n = (E.K.world w).len ∧ E.K.fits w (c >>> 20 &&& 4095) (c >>> 2 &&& 262143) = true ∧ E.K.image (E.K.iso (c >>> 20 &&& 4095)) (E.K.claim (c >>> 2 &&& 262143)).box = B
  --> h1 : c >>> 2 &&& 262143 < E.bound;  h3 : E.K.role (c >>> 2 &&& 262143) = 5
  --> h4 : (E.K.claim (c >>> 2 &&& 262143)).closed = true
  --> h5 : (E.K.claim (c >>> 2 &&& 262143)).n = (E.K.world w).len
  --> h6 : E.K.fits w (c >>> 20 &&& 4095) (c >>> 2 &&& 262143) = true
  --> h7 : E.K.image (E.K.iso (c >>> 20 &&& 4095)) (E.K.claim (c >>> 2 &&& 262143)).box = B;  t : M.X
  --> ⊢ M.scal m l t • M.val (E.K.world w) B (M.cyc (E.K.world w)) k t = M.scal m l t • M.word [(E.K.claim (c >>> 2 &&& 262143)).val ^^^ (E.K.iso (c >>> 20 &&& 4095)).act] t
  obtain ⟨hF, -, -, e⟩ := (Γ.known _ h1).gate h3
  --> hF : E.K.ShapeOk (E.K.claim (c >>> 2 &&& 262143))
  --> e : (E.K.claim (c >>> 2 &&& 262143)).closed = true → (E.K.claim (c >>> 2 &&& 262143)).n = (E.K.world (E.K.claim (c >>> 2 &&& 262143)).w).len ∧ ∀ (m : ℕ) (t : M.X), M.val (E.K.world (E.K.claim (c >>> 2 &&& 262143)).w) (E.K.claim (c >>> 2 &&& 262143)).box (M.cyc (E.K.world (E.K.claim (c >>> 2 &&& 262143)).w)) m t = M.G (E.K.claim (c >>> 2 &&& 262143)).val t
  have hσ := Γ.static.fits h6
  --> hσ : E.K.IsoOk (E.K.iso (c >>> 20 &&& 4095)) (E.K.world (E.K.claim (c >>> 2 &&& 262143)).w) (E.K.world w) ∧ E.K.Maps (E.K.iso (c >>> 20 &&& 4095)) (E.K.claim (c >>> 2 &&& 262143)).box (E.K.image (E.K.iso (c >>> 20 &&& 4095)) (E.K.claim (c >>> 2 &&& 262143)).box)
  rw [h7] at hσ
  --> hσ : … ∧ E.K.Maps (E.K.iso (c >>> 20 &&& 4095)) … B
  simp [img hσ.1 hσ.2 (h5.symm.trans (e h4).1) fun a ha => .inl (hF.ring (e h4).1 a ha), (e h4).2,
    M.G_xor _ hσ.1.act]

theorem tree {last : Ctx.Walk} {F : M.Wt} (hF : M.Dep F (· < (E.K.world w).len))
    (hl : ∀ B l c, Pin E w g k B → Γ.Has (last B l c) m l (M.val (E.K.world w) B F k)) (fuel : ℕ)
    (h : Pin E w g k B) : Γ.Has (E.tree w last fuel B l c) m l (M.val (E.K.world w) B F k) := by
  induction fuel generalizing B l c with
  --> ⊢ Γ.Has (E.tree w last 0 B l c) m l (M.val (E.K.world w) B F k)
  | zero => exact .fail
  | succ fuel ih =>
    --> ih : ∀ {l : List ℕ} {c B : ℕ}, Pin E w g k B → Γ.Has (E.tree w last fuel B l c) m l (M.val (E.K.world w) B F k)
    --> ⊢ Γ.Has (E.tree w last (fuel + 1) B l c) m l (M.val (E.K.world w) B F k)
    change Γ.Tok (Bool.rec (Bool.rec (Bool.rec _ (E.island w (E.tree w last fuel) ..) _) _ _)
      (E.split w (E.tree w last fuel) ..) _) _
    --> ⊢ Γ.Tok (Bool.rec (Bool.rec (Bool.rec (Ctx.dead (E.K.world w) B (c.shiftRight 2)) (E.island w (E.tree w last fuel) B l (c.shiftRight 2)) ((c.land 3).beq 2)) (last B l (c.shiftRight 2)) ((c.land 3).beq 1)) (E.split w (E.tree w last fuel) B l (c.shiftRight 14) ((c.land 16383).shiftRight 2)) ((c.land 3).beq 0)) fun t => M.scal m l t • M.val (E.K.world w) B F k t
    unraw [Ctx.split, Ctx.island, Ctx.dead]
    refine .ite (fun _ => .guard fun e => ?_) fun _ => .ite (fun _ => hl _ _ _ h) fun _ =>
      .ite (fun _ => Γ.factor h.box fun j hj σ C D hσ hP hD => .guard fun e => ?_) fun _ =>
      .guard fun e => .zero fun t => ?_
    --> x✝ : c &&& 3 = 0
    --> e : (c &&& 16383) >>> 2 < (E.K.world w).rules ∧ B &&& ((E.K.world w).rule ((c &&& 16383) >>> 2)).pre = ((E.K.world w).rule ((c &&& 16383) >>> 2)).req
    --> ⊢ Γ.Tok (join (E.tree w last fuel (B ^^^ B &&& ((E.K.world w).rule ((c &&& 16383) >>> 2)).x₁) l (fstc (c >>> 14))) (E.tree w last fuel (B ^^^ B &&& ((E.K.world w).rule ((c &&& 16383) >>> 2)).x₂) l (sndc (c >>> 14)))) …
    · have hR := h.world.rule _ e.1
      --> hR : (E.K.world w).ruleOk ((E.K.world w).rule ((c &&& 16383) >>> 2)) = true
      have s := World.sites_split hR B
      --> s : (E.K.world w).sites (B ^^^ B &&& ((E.K.world w).rule ((c &&& 16383) >>> 2)).x₁) = (E.K.world w).sites B ∧ (E.K.world w).sites (B ^^^ B &&& ((E.K.world w).rule ((c &&& 16383) >>> 2)).x₂) = (E.K.world w).sites B
      refine ((ih { h with box := minus_lt _ h.box, out := s.1 ▸ h.out, ring := s.1 ▸ h.ring }).join
        (ih { h with box := minus_lt _ h.box, out := s.2 ▸ h.out, ring := s.2 ▸ h.ring })).congr fun t => ?_
      --> t : M.X
      --> ⊢ … = M.scal m l t • M.val (E.K.world w) (B ^^^ B &&& ((E.K.world w).rule ((c &&& 16383) >>> 2)).x₁) F k t + M.scal m l t • M.val (E.K.world w) (B ^^^ B &&& ((E.K.world w).rule ((c &&& 16383) >>> 2)).x₂) F k t
      rw [M.val_split hF.bdd hR e.2, smul_add]
    --> x✝² : ¬c &&& 3 = 0;  x✝¹ : ¬c &&& 3 = 1;  x✝ : c &&& 3 = 2;  j : ℕ;  hj : j < E.bound;  σ : Iso
    --> C D : ℕ;  hσ : E.K.IsoOk σ (E.K.world (E.K.claim j).w) (E.K.world w) ∧ E.K.Maps σ (E.K.claim j).box C
    --> hP : Model.Parts E.K (E.K.world w) B C D;  hD : D < 2 ^ E.K.width;  e : E.K.role j = 4
    --> ⊢ Γ.Tok (E.tree w last fuel D (((E.K.claim j).val ^^^ σ.act &&& 2) :: l) (c >>> 2 >>> 30)) …
    · obtain ⟨s, n0, e⟩ := (Γ.known j hj).scal e
      --> s : E.K.ShapeOk (E.K.claim j);  n0 : (E.K.claim j).n = 0
      --> e : ∀ (m : ℕ) (t : M.X), M.val (E.K.world (E.K.claim j).w) (E.K.claim j).box (fun x x_1 => 1) m t = M.P (E.K.claim j).val t • 1
      replace s := s.img hσ
      --> s : (E.K.world w).Shape C (E.K.start σ (E.K.claim j)) (E.K.claim j).n
      rw [n0] at s
      --> s : (E.K.world w).Shape C (E.K.start σ (E.K.claim j)) 0
      refine (ih { h with
        box := hD
        out := fun e => h.out (by simp [hP.sites, e])
        ring := fun hl a ha e => by simpa [hP.sites, s.not_mem ha] using h.ring hl a ha e }).congr fun t => ?_
      --> t : M.X  ⊢ … = M.scal m (((E.K.claim j).val ^^^ σ.act &&& 2) :: l) t • M.val (E.K.world w) D F k t
      rw [hP.val M (F₁ := fun _ _ => 1) h.world hF.bdd ⟨.const _, by simp⟩
          ⟨hF.bdd, fun t x x' e => hF.eq t x x' fun a ha => e a (s.not_mem ha)⟩ (by simp),
        M.val_img (F := fun _ _ => 1) hσ.1 hσ.2 (.const _) (.const _) (by simp [tp])]
      --> ⊢ M.scal m l t • (tp σ.act (M.val (E.K.world (E.K.claim j).w) (E.K.claim j).box (fun x x_1 => 1) k (M.L.fl σ.act t)) * M.val (E.K.world w) D F k t) = …
      simp [e, tp, M.P_flip, mul_smul]
    --> x✝² : ¬c &&& 3 = 0;  x✝¹ : ¬c &&& 3 = 1;  x✝ : ¬c &&& 3 = 2
    --> e : c >>> 2 < (E.K.world w).n ∧ B.testBit (c >>> 2) = true ∧ (E.K.world w).never B (c >>> 2) 0 = true ∧ (E.K.world w).never B (c >>> 2) 1 = true
    --> t : M.X  ⊢ M.scal m l t • M.val (E.K.world w) B F k t = 0
    · rw [M.val_dead hF.bdd ((World.mem_sites _).2 ⟨e.1, e.2.1⟩) (by simpa [← World.never_eq] using e.2.2),
        smul_zero]

def weight (E : Ctx) (M : Model E.K.C) (w a n : ℕ) : M.Wt :=
  if E.level = 0 then M.arc (E.K.world w) a n else M.cyc (E.K.world w)

theorem pinned {a n : ℕ} (h : Pin E w g k B) (ha : a < (E.K.world w).len) (hn : n ≤ (E.K.world w).len) :
    Γ.Has (E.pinned m w g k a n B c) m [] (M.val (E.K.world w) B (weight E M w a n) k) := by
  unraw [Ctx.pinned, weight, rec_ite]
  --> ⊢ Γ.Has (E.tree w (if E.level = 0 then fun B => E.peel m w g k 99 B a n [] else E.leaf m w g k) 999 B [] c) m [] (M.val (E.K.world w) B (if E.level = 0 then M.arc (E.K.world w) a n else M.cyc (E.K.world w)) k)
  split_ifs with hl
  --> hl : E.level = 0
  --> ⊢ Γ.Has (E.tree w (fun B => E.peel m w g k 99 B a n []) 999 B [] c) m [] (M.val (E.K.world w) B (M.arc (E.K.world w) a n) k)
  · exact Γ.tree (M.dep_arc fun _ _ => Nat.mod_lt _ h.world.pos)
      (fun B l c h => (Γ.peel h.world h.mark _ h.box h.out ha hn _ _ _).congr (by simp)) _ h
  --> hl : ¬E.level = 0
  --> ⊢ Γ.Has (E.tree w (E.leaf m w g k) 999 B [] c) m [] (M.val (E.K.world w) B (M.cyc (E.K.world w)) k)
  · exact Γ.tree (M.dep_cyc h.world.pos fun _ => id) (fun B l c => Γ.leaf hl) _ h

theorem pins {a n : ℕ} (hW : E.K.WorldOk (E.K.world w)) (hB : B < 2 ^ E.K.width) (ha : a < (E.K.world w).len)
    (hn : n ≤ (E.K.world w).len) (hr : E.level ≠ 0 → ∀ h < (E.K.world w).len, h ∈ (E.K.world w).sites B) :
    Γ.Has (E.pins m w a n B c) m [] (M.deriv (E.K.world w) B (weight E M w a n) false) := by
  unraw [Ctx.pins, Has, Model.deriv, smul_sum, World.sites]
  --> ⊢ Γ.Tok (each (E.K.world w).n (fun g c => if B.testBit g = true then each ((E.K.world w).marks g) (fun m_1 => E.pin m w g m_1 a n B) c else 1) c) fun t => ∑ x ∈ range (E.K.world w).n with B.testBit x = true, ∑ x_1 ∈ range ((E.K.world w).marks x), M.scal m [] t • (E.K.world w).jump B x x_1 false • M.val (E.K.world w) (B ^^^ B &&& (E.K.world w).kill ((E.K.world w).node x x_1)) (weight E M w a n) x_1 t
  simp only [sum_filter]
  --> ⊢ Γ.Tok … fun t => ∑ a_1 ∈ range (E.K.world w).n, if B.testBit a_1 = true then ∑ x ∈ range ((E.K.world w).marks a_1), M.scal m [] t • (E.K.world w).jump B a_1 x false • M.val (E.K.world w) (B ^^^ B &&& (E.K.world w).kill ((E.K.world w).node a_1 x)) (weight E M w a n) x t else 0
  refine .each fun g hg c => ?_
  --> g : ℕ;  hg : g < (E.K.world w).n
  --> ⊢ Γ.Tok (if B.testBit g = true then … else 1) fun t => if B.testBit g = true then ∑ x ∈ range ((E.K.world w).marks g), M.scal m [] t • (E.K.world w).jump B g x false • M.val (E.K.world w) (B ^^^ B &&& (E.K.world w).kill ((E.K.world w).node g x)) (weight E M w a n) x t else 0
  split_ifs
  swap
  --> h✝ : ¬B.testBit g = true  ⊢ Γ.Tok 1 fun t => 0
  · exact .zero fun _ => rfl
  --> h✝ : B.testBit g = true
  --> ⊢ Γ.Tok (each ((E.K.world w).marks g) (fun m_1 => E.pin m w g m_1 a n B) c) fun t => …
  refine .each fun k hk c => ?_
  --> k : ℕ;  hk : k < (E.K.world w).marks g
  --> ⊢ Γ.Tok (E.pin m w g k a n B c) fun t => M.scal m [] t • (E.K.world w).jump B g k false • M.val (E.K.world w) (B ^^^ B &&& (E.K.world w).kill ((E.K.world w).node g k)) (weight E M w a n) k t
  have e := hW.sites_pin hg hk B
  --> e : (E.K.world w).sites (B ^^^ B &&& (E.K.world w).kill ((E.K.world w).node g k)) = ((E.K.world w).sites B).erase g
  have h := fun m => Γ.pinned (m := m) (c := c)
    ⟨hW, hg, hk, minus_lt _ hB, by rw [e]; simp, by simp +contextual [e, hr]⟩ ha hn
  --> h : ∀ (m : ℕ), Γ.Has (E.pinned m w g k a n (B ^^^ B &&& (E.K.world w).kill ((E.K.world w).node g k)) c) m [] (M.val (E.K.world w) (B ^^^ B &&& (E.K.world w).kill ((E.K.world w).node g k)) (weight E M w a n) k)
  unraw [Ctx.pin, ← World.node.eq_1]
  split_ifs with h1 h2 h2 <;> [apply Tok.zero; apply (h _).congr; apply (h _).congr; apply Tok.zero] <;>
    simp [World.jump, h1, h2]

end Env
end
end Exact
end

section -- Exact.Root
/-! Every claim of a checked book holds, and so does every checked root. -/

set_option maxHeartbeats 200000

namespace Exact
open Temple MeasureTheory Matrix Finset Function
noncomputable section

attribute [local irreducible] each join Ctx.expand Ctx.expandTr Ctx.pins Ctx.pinned Ctx.finish Ctx.leibniz Circuit.factors

theorem Circuit.Wf.ref_zero {C : Circuit} (h : C.Wf) {r : ℕ} (hr : r / 4 < C.size) :
    (C.rrow r = 0 ↔ C.row (r / 4) = 0) ∧ (C.rcol r = 0 ↔ C.row (r / 4) = 0) := by
  obtain ⟨-, a, b, c⟩ := h.gate _ hr
  --> a : C.row (r / 4) < C.spaces;  b : C.col (r / 4) < C.spaces
  --> c : C.row (r / 4) = 0 ↔ C.col (r / 4) = 0
  have := h.dual _ a
  --> this : C.dual (C.row (r / 4)) < C.spaces ∧ C.dual (C.dual (C.row (r / 4))) = C.row (r / 4)
  have := h.dual _ b
  --> this : C.dual (C.col (r / 4)) < C.spaces ∧ C.dual (C.dual (C.col (r / 4))) = C.col (r / 4)
  have := h.dual_zero
  --> this : C.dual 0 = 0
  grind [rrow, rcol]

theorem zz_ne {m : ℕ} (h : 2 ≤ m) : zz m ≠ 0 := by unfold zz; /-> ⊢ (if m.testBit 0 = true then -1 else 1) * ↑(m / 2) ≠ 0 -/ split <;> simpa

namespace Model
section
variable {C : Circuit} (M : Model C)

/-- The `1 × 1` matrices. -/
def corner : Submodule ℝ (Mat M.N) := ℝ ∙ single 0 0 1

theorem mem_corner {A : Mat M.N} : A ∈ M.corner ↔ single 0 0 (trace A) = A := by
  simp only [corner, Submodule.mem_span_singleton, smul_single, smul_eq_mul, mul_one]
  --> ⊢ (∃ a, single 0 0 a = A) ↔ single 0 0 (trace A) = A
  exact ⟨by rintro ⟨a, rfl⟩; simp, fun h => ⟨_, h⟩⟩

theorem mint_corner {Y : Type} [MeasurableSpace Y] {μ : Measure Y} [IsFiniteMeasure μ] {F : Y → Mat M.N}
    (h : ∀ y, F y ∈ M.corner) : mint μ F ∈ M.corner := by
  simp only [corner, Submodule.mem_span_singleton] at h ⊢
  --> h : ∀ (y : Y), ∃ a, a • single 0 0 1 = F y  ⊢ ∃ a, a • single 0 0 1 = mint μ F
  choose f hf using h
  --> f : Y → ℝ;  hf : ∀ (y : Y), f y • single 0 0 1 = F y
  exact ⟨_, by rw [← funext hf, mint_smul_const]⟩

theorem E_corner {A : Mat M.N} (h : A ∈ M.corner) (s t : M.X) : M.E 0 t s * A * M.E 0 s t = A := by
  rw [← M.mem_corner.1 h, M.E_zero]

theorem G_corner {r : ℕ} (hr : r / 4 < C.size) (h0 : C.row (r / 4) = 0) (t : M.X) : M.G r t ∈ M.corner := by
  generalize hn : r / 4 = n at hr h0
  --> n : ℕ;  hn : r / 4 = n;  hr : n < C.size;  h0 : C.row n = 0
  induction n using Nat.strong_induction_on generalizing r t with | _ n ih
  --> ih : ∀ m < n, ∀ {r : ℕ} (t : M.X), r / 4 = m → m < C.size → C.row m = 0 → M.G r t ∈ M.corner
  suffices ∀ t, M.V n t ∈ M.corner by rw [G_eq, hn, ← M.mem_corner.1 (this _)]; /-> this : ∀ (t : M.X), M.V n t ∈ M.corner  ⊢ tp r (single 0 0 (trace (M.V n (M.L.fl r t)))) ∈ M.corner -/ simp [mem_corner, tp]
  replace ih : ∀ r t, r / 4 < n → C.rrow r = 0 ∨ C.rcol r = 0 → M.L.ref M.V r t ∈ M.corner := fun r t h k =>
    ih _ h t rfl (h.trans hr) (by simpa only [M.wf.ref_zero (h.trans hr), or_self] using k)
  intro t
  obtain ⟨h1, -, -, h2⟩ := M.wf.gate n hr
  --> h1 : C.kind n < 5;  h2 : C.row n = 0 ↔ C.col n = 0
  interval_cases k : C.kind n
  --> k : C.kind n = 0;  h1 : 0 < 5
  · cases M.wf.letter n hr k h0
  --> k : C.kind n = 1;  h1 : 1 < 5
  · rw [M.lin n hr k]
    --> ⊢ ∑ i ∈ range (C.b n), C.poly (C.coef (C.a n + i)) (M.L.time t) • M.L.ref M.V (C.term (C.a n + i)) t ∈ M.corner
    refine sum_mem fun i hi => M.corner.smul_mem _ ?_
    --> i : ℕ;  hi : i ∈ range (C.b n)  ⊢ M.L.ref M.V (C.term (C.a n + i)) t ∈ M.corner
    have := M.wf.lin n hr k i (mem_range.1 hi)
    --> this : C.term (C.a n + i) / 4 < n ∧ C.coef (C.a n + i) < C.coefs ∧ C.rrow (C.term (C.a n + i)) = C.row n ∧ C.rcol (C.term (C.a n + i)) = C.col n
    exact ih _ _ this.1 (by omega)
  --> k : C.kind n = 2;  h1 : 2 < 5
  · have := M.wf.mul n hr k
    --> this : C.a n / 4 < n ∧ C.b n / 4 < n ∧ C.rcol (C.a n) = C.rrow (C.b n) ∧ C.rrow (C.a n) = C.row n ∧ C.rcol (C.b n) = C.col n
    rw [M.mul n hr k, ← M.mem_corner.1 (ih _ t this.1 (by omega)), ← M.mem_corner.1 (ih _ t this.2.1 (by omega))]
    --> ⊢ single 0 0 (trace (M.L.ref M.V (C.a n) t)) * single 0 0 (trace (M.L.ref M.V (C.b n) t)) ∈ M.corner
    simp [mem_corner]
  --> k : C.kind n = 3;  h1 : 3 < 5
  · simp [M.dot n hr k, mem_corner]
  --> k : C.kind n = 4;  h1 : 4 < 5
  · have := M.wf.int n hr k
    --> this : C.a n / 4 < n ∧ C.rrow (C.a n) = C.row n ∧ C.rcol (C.a n) = C.col n
    have := fun t => ih _ t this.1 (by omega)
    --> this : ∀ (t : M.X), M.L.ref M.V (C.a n) t ∈ M.corner
    simp only [M.int n hr k, h0, h2.1 h0, M.E_corner (this _)]
    --> ⊢ (mint M.L.μ fun s => ind (s ≤ t) • M.L.ref M.V (C.a n) s) ∈ M.corner
    exact M.mint_corner fun s => M.corner.smul_mem _ (this s)

end

variable {K : Book} (M : Model K.C) {W : World} {F : Claim} {B : ℕ}

theorem cyc_ftc (hW : K.WorldOk W) (r : ℕ) (h : ∀ g < W.len, g ∈ W.sites B) {g : ℕ} (hg : g ∈ W.sites B)
    (n : W.Never B g (!r.testBit 1)) (m : ℕ) (t : M.X) : M.val W B (M.cyc W) m t =
      mint M.L.μ fun s => ind (Side (r.testBit 1) t s) • M.deriv W B (M.cyc W) (r.testBit 1) s := by
  simpa using M.val_ftc hW r (M.dep_cyc hW.pos h) (.const 1) (.const 1) hg n (m := m) (t := t) (by simp [cyc])

theorem never_ite {g : ℕ} {d : Bool} (h : W.never B g (if d then 0 else 1)) : W.Never B g !d := by
  cases d <;> exact (W.never_eq ..).1 h

variable (hK : K.Static)
include hK

theorem shapeOk (h : K.shapeOk F (K.world F.w)) : K.ShapeOk F := by
  unraw [Book.shapeOk] at h
  --> h : F.w < K.worlds ∧ F.box < 2 ^ K.width ∧ F.a < (K.world F.w).len ∧ F.n ≤ (K.world F.w).len ∧ 1 < F.mult ∧ ∀ i < (K.world F.w).len, (F.box.testBit ((F.a + i) % (K.world F.w).len) = true → i < F.n) ∧ (¬F.box.testBit ((F.a + i) % (K.world F.w).len) = true → ¬i < F.n)
  obtain ⟨h1, h2, h3, h4, h5, h⟩ := h
  --> h1 : F.w < K.worlds;  h2 : F.box < 2 ^ K.width;  h3 : F.a < (K.world F.w).len
  --> h4 : F.n ≤ (K.world F.w).len;  h5 : 1 < F.mult
  --> h : ∀ i < (K.world F.w).len, (F.box.testBit ((F.a + i) % (K.world F.w).len) = true → i < F.n) ∧ (¬F.box.testBit ((F.a + i) % (K.world F.w).len) = true → ¬i < F.n)
  have hW := hK.worldOk h1
  --> hW : K.WorldOk (K.world F.w)
  refine ⟨h1, h2, h3, h4, h5, fun i hi => (World.mem_sites _).2 ⟨(Nat.mod_lt _ hW.pos).trans_le hW.le,
    not_imp_not.1 (h i (by omega)).2 hi⟩, fun g hg k => ?_⟩
  --> g : ℕ;  hg : g < (K.world F.w).len;  k : g ∈ (K.world F.w).sites F.box
  --> ⊢ ∃ i < F.n, (F.a + i) % (K.world F.w).len = g
  obtain ⟨i, hi, rfl⟩ := add_mod_surj h3 hg
  --> i : ℕ;  hi : i < (K.world F.w).len;  hg : (F.a + i) % (K.world F.w).len < (K.world F.w).len
  --> k : (F.a + i) % (K.world F.w).len ∈ (K.world F.w).sites F.box
  --> ⊢ ∃ i_1 < F.n, (F.a + i_1) % (K.world F.w).len = (F.a + i) % (K.world F.w).len
  exact ⟨i, (h i hi).1 ((World.mem_sites _).1 k).2, rfl⟩

theorem deriv_eq {j level c r : ℕ} {d : Bool} {G : M.X → Mat M.N} (hF : K.ShapeOk F)
    (hl : level ≠ 0 → F.n = (K.world F.w).len)
    (h : Ctx.complete ⟨K, j, level, F.tally⟩ (join (Ctx.pins ⟨K, j, level, F.tally⟩ F.mult F.w F.a F.n F.box c) r))
    (ih : ∀ i < j, M.Known i (K.claim i))
    (e : ∀ Γ : Env ⟨K, j, level, F.tally⟩ M, Γ.Tok r fun t => zz (F.mult ^^^ if d then 0 else 1) • G t) (t : M.X) :
    (level = 0 → M.deriv (K.world F.w) F.box (M.arc (K.world F.w) F.a F.n) d t = G t) ∧
      (level = 1 → trace (M.deriv (K.world F.w) F.box (M.cyc (K.world F.w)) d t) = trace (G t)) := by
  obtain ⟨Γ, k⟩ := Env.exists_env (E := ⟨K, j, level, F.tally⟩) hK ih h
  --> Γ : Env { K := K, bound := j, level := level, tally := F.tally } M
  --> k : ∀ (F_1 : M.X → Mat M.N), Γ.Tok (join ({ K := K, bound := j, level := level, tally := F.tally }.pins F.mult F.w F.a F.n F.box c) r) F_1 → M.Null { K := K, bound := j, level := level, tally := F.tally }.level F_1
  replace k := k _ ((Γ.pins (hK.worldOk hF.w) hF.box hF.a hF.n fun h => hF.ring (hl h)).join (e Γ))
  --> k : M.Null … fun t => M.scal F.mult [] t • M.deriv ({ K := K, bound := j, level := level, tally := F.tally }.K.world F.w) F.box (Env.weight { K := K, bound := j, level := level, tally := F.tally } M F.w F.a F.n) false t + zz (F.mult ^^^ if d = true then 0 else 1) • G t
  have := zz_ne hF.mult
  --> this : zz F.mult ≠ 0
  constructor <;> rintro rfl
  --> hl : 0 ≠ 0 → F.n = (K.world F.w).len
  --> h : { K := K, bound := j, level := 0, tally := F.tally }.complete (join ({ K := K, bound := j, level := 0, tally := F.tally }.pins F.mult F.w F.a F.n F.box c) r) = true
  --> e : ∀ (Γ : Env { K := K, bound := j, level := 0, tally := F.tally } M), …
  --> Γ : Env { K := K, bound := j, level := 0, tally := F.tally } M
  --> k : M.Null { K := K, bound := j, level := 0, tally := F.tally }.level fun t => M.scal F.mult [] t • M.deriv ({ K := K, bound := j, level := 0, tally := F.tally }.K.world F.w) F.box (Env.weight { K := K, bound := j, level := 0, tally := F.tally } M F.w F.a F.n) false t + …
  --> ⊢ M.deriv (K.world F.w) F.box (M.arc (K.world F.w) F.a F.n) d t = G t
  · cases d <;> simpa [Env.weight, deriv_true, add_eq_zero_iff_neg_eq, ← smul_neg, this] using k.1 rfl t
  --> hl : 1 ≠ 0 → F.n = (K.world F.w).len
  --> h : { K := K, bound := j, level := 1, tally := F.tally }.complete (join ({ K := K, bound := j, level := 1, tally := F.tally }.pins F.mult F.w F.a F.n F.box c) r) = true
  --> e : ∀ (Γ : Env { K := K, bound := j, level := 1, tally := F.tally } M), …
  --> Γ : Env { K := K, bound := j, level := 1, tally := F.tally } M
  --> k : M.Null { K := K, bound := j, level := 1, tally := F.tally }.level fun t => M.scal F.mult [] t • M.deriv ({ K := K, bound := j, level := 1, tally := F.tally }.K.world F.w) F.box (Env.weight { K := K, bound := j, level := 1, tally := F.tally } M F.w F.a F.n) false t + …
  --> ⊢ trace (M.deriv (K.world F.w) F.box (M.cyc (K.world F.w)) d t) = trace (G t)
  · cases d <;> simpa [Env.weight, deriv_true, add_eq_zero_iff_neg_eq, ← mul_neg, this] using k.2.1 rfl t

theorem scalarOk {j : ℕ} (ih : ∀ i < j, M.Known i (K.claim i)) (h : K.scalarOk j F F.w) :
    K.ShapeOk F ∧ F.n = 0 ∧ ∀ m t, M.val (K.world F.w) F.box (fun _ _ => 1) m t = M.P F.val t • 1 := by
  unraw [Book.scalarOk] at h
  obtain ⟨hF, n0, h1, h2, h3, h4, h5, h⟩ := h
  --> hF : K.shapeOk F (K.world F.w) = true;  n0 : F.n = 0;  h1 : F.self < (K.world F.w).n
  --> h2 : F.box.testBit F.self = true
  --> h3 : (K.world F.w).never F.box F.self (if F.val.testBit 1 = true then 0 else 1) = true
  --> h4 : K.C.isInt (F.val / 4) = true;  h5 : K.C.pos (F.val / 4) 0 = K.C.neg (F.val / 4) 0
  --> h : { K := K, bound := j, level := 0, tally := F.tally }.complete (join ({ K := K, bound := j, level := 0, tally := F.tally }.pins F.mult F.w F.a F.n F.box (fstc F.code)) ({ K := K, bound := j, level := 0, tally := F.tally }.finish (F.mult ^^^ if F.val.testBit 1 = true then 0 else 1) [] [F.val + 4] (sndc F.code))) = true
  replace hF := shapeOk hK hF
  --> hF : K.ShapeOk F
  have e := fun t => (M.deriv_eq hK (d := F.val.testBit 1) (G := fun t => M.P (F.val + 4) t • 1) hF (by simp) h ih
    (fun Γ => Γ.finish.congr (by simp [mul_smul])) t).1 rfl
  --> e : ∀ (t : M.X), M.deriv (K.world F.w) F.box (M.arc (K.world F.w) F.a F.n) (F.val.testBit 1) t = M.P (F.val + 4) t • 1
  unfold arc at e
  --> e : ∀ (t : M.X), M.deriv (K.world F.w) F.box (fun t x => M.walk (K.world F.w) x F.n F.a t t) (F.val.testBit 1) t = M.P (F.val + 4) t • 1
  simp only [n0, walk, M.E_self] at e
  --> e : ∀ (t : M.X), M.deriv (K.world F.w) F.box (fun t x => 1) (F.val.testBit 1) t = M.P (F.val + 4) t • 1
  refine ⟨hF, n0, fun m t => ?_⟩
  --> m : ℕ;  t : M.X
  rw [M.val_ftc (hK.worldOk hF.w) F.val ⟨.const _, by simp⟩ (.const 1) (.const 1)
    ((World.mem_sites _).2 ⟨h1, h2⟩) (never_ite h3) (by simp)]
  --> ⊢ (mint M.L.μ fun s => ind (Side (F.val.testBit 1) t s) • (1 * M.deriv (K.world F.w) F.box (fun x x_1 => 1) (F.val.testBit 1) s * 1)) = M.P F.val t • 1
  simp only [e, one_mul, mul_one, smul_smul, mint_smul_const, M.P_int h4]
  --> ⊢ (M.P F.val t - K.C.poly (F.val / 4) 0) • 1 = M.P F.val t • 1
  simp [Circuit.poly, sum_range_succ', h5]

theorem openOk {j : ℕ} (ih : ∀ i < j, M.Known i (K.claim i)) (h : K.openOk j F F.w) :
    K.ShapeOk F ∧ 0 < F.n ∧ ∀ m t, M.val (K.world F.w) F.box (M.arc (K.world F.w) F.a F.n) m t = M.G F.val t := by
  unraw [Book.openOk] at h
  obtain ⟨hF, n0, hn, h1, k1, k2, k3, h⟩ := h
  --> hF : K.shapeOk F (K.world F.w) = true;  n0 : 0 < F.n;  hn : F.val / 4 < K.C.size
  --> h1 : K.C.kind (F.val / 4) = 1
  --> k1 : (K.world F.w).never F.box F.a (if F.val.testBit 1 = true then 0 else 1) = true
  --> k2 : (K.world F.w).never F.box ((F.a + (F.n - 1)) % (K.world F.w).len) (if F.val.testBit 1 = true then 0 else 1) = true
  --> k3 : ∀ i < K.C.b (F.val / 4), Ctx.smooth K.C (4 * K.C.coef (K.C.a (F.val / 4) + i) ^^^ F.val % 4 &&& 2) = true ∧ K.C.chain (F.val.testBit 1) ((K.world F.w).bond F.a) (K.C.factors 99 (K.C.term (K.C.a (F.val / 4) + i) ^^^ F.val % 4)) (F.val.testBit 1) ((K.world F.w).bond ((F.a + F.n) % (K.world F.w).len)) = true
  replace hF := shapeOk hK hF
  --> hF : K.ShapeOk F
  have hW := hK.worldOk hF.w
  --> hW : K.WorldOk (K.world F.w)
  refine ⟨hF, n0, fun m t => ?_⟩
  --> m : ℕ;  t : M.X
  have e := fun t => (M.deriv_eq hK (d := F.val.testBit 1) (G := fun t => ∑ i ∈ range (K.C.b (F.val / 4)),
    sgn (F.val.testBit 1) • M.slope (4 * K.C.coef (K.C.a (F.val / 4) + i) ^^^ F.val % 4 &&& 2)
      (K.C.factors 99 (K.C.term (K.C.a (F.val / 4) + i) ^^^ F.val % 4)) t) hF (by simp) h ih
    (fun Γ => by
      --> Γ : Env { K := K, bound := j, level := 0, tally := F.tally } M  ⊢ (long)
      simp only [smul_sum]
      exact .each fun _ _ _ => (Γ.leibniz _ fun _ => Γ.goOk_finish).congr
        (by cases F.val.testBit 1 <;> simp [sgn])) t).1 rfl
  --> e : ∀ (t : M.X), M.deriv (K.world F.w) F.box (M.arc (K.world F.w) F.a F.n) (F.val.testBit 1) t = ∑ i ∈ range (K.C.b (F.val / 4)), sgn (F.val.testBit 1) • M.slope (4 * K.C.coef (K.C.a (F.val / 4) + i) ^^^ F.val % 4 &&& 2) (K.C.factors 99 (K.C.term (K.C.a (F.val / 4) + i) ^^^ F.val % 4)) t
  replace k3 := sum_congr rfl fun i hi => (M.prim_word (k3 i (mem_range.1 hi)).1 (k3 i (mem_range.1 hi)).2).eq t
  --> k3 : ∑ i ∈ range (K.C.b (F.val / 4)), M.P … t • M.word … t = ∑ i ∈ range (K.C.b (F.val / 4)), M.acc (F.val.testBit 1) (fun s => M.E ((K.world F.w).bond F.a) t s * sgn (F.val.testBit 1) • M.slope (4 * K.C.coef (K.C.a (F.val / 4) + i) ^^^ F.val % 4 &&& 2) (K.C.factors 99 (K.C.term (K.C.a (F.val / 4) + i) ^^^ F.val % 4)) s * M.E … s t) t
  simp only [word_factors, acc] at k3
  --> k3 : ∑ x ∈ range (K.C.b (F.val / 4)), M.P (4 * K.C.coef (K.C.a (F.val / 4) + x) ^^^ F.val % 4 &&& 2) t • M.G (K.C.term (K.C.a (F.val / 4) + x) ^^^ F.val % 4) t = ∑ i ∈ range (K.C.b (F.val / 4)), mint M.L.μ fun s => ind (Side (F.val.testBit 1) t s) • (… * …)
  rw [M.G_lin hn h1, k3, ← mint_sum _ (by fun_prop)]
  --> ⊢ … = mint M.L.μ fun x => ∑ i ∈ range (K.C.b (F.val / 4)), ind (Side (F.val.testBit 1) t x) • (M.E ((K.world F.w).bond F.a) t x * sgn (F.val.testBit 1) • M.slope (4 * K.C.coef (K.C.a (F.val / 4) + i) ^^^ F.val % 4 &&& 2) (K.C.factors 99 (K.C.term (K.C.a (F.val / 4) + i) ^^^ F.val % 4)) x * M.E ((K.world F.w).bond ((F.a + F.n) % (K.world F.w).len)) x t)
  simp only [← smul_sum (r := ind _), ← sum_mul, ← mul_sum, ← e]
  --> ⊢ … = mint M.L.μ fun x => ind (Side (F.val.testBit 1) t x) • (M.E ((K.world F.w).bond F.a) t x * M.deriv (K.world F.w) F.box (M.arc (K.world F.w) F.a F.n) (F.val.testBit 1) x * …)
  refine M.val_ftc hW _ (M.dep_arc hF.shape.mem) (by fun_prop) (by fun_prop) (hF.shape.mem _ (by omega))
    (never_ite k2) fun s x hs hx => ?_
  --> s : M.X;  x : Cfg M.X;  hs : Side (F.val.testBit 1) t s
  --> hx : ∀ g ∈ (K.world F.w).sites F.box, (K.world F.w).Never F.box g !F.val.testBit 1 → Side (F.val.testBit 1) s (x g).1
  --> ⊢ M.arc (K.world F.w) F.a F.n t x = M.E ((K.world F.w).bond F.a) t s * M.arc (K.world F.w) F.a F.n s x * M.E … s t
  have a := hx _ (by simpa [Nat.mod_eq_of_lt hF.a] using hF.shape.mem 0 n0) (never_ite k1)
  --> a : Side (F.val.testBit 1) s (x F.a).1
  have b := hx _ (hF.shape.mem _ (by omega)) (never_ite k2)
  --> b : Side (F.val.testBit 1) s (x ((F.a + (F.n - 1)) % (K.world F.w).len)).1
  have e1 := M.walk_cut (W := K.world F.w) (x := x) 0 F.n F.a (s := t) (t := s) (u := s)
    ⟨!F.val.testBit 1, by simp [hs, a, n0.ne', Nat.mod_eq_of_lt hF.a]⟩
  --> e1 : M.walk (K.world F.w) x 0 F.a t s * M.walk (K.world F.w) x F.n (F.a + 0) s s = M.walk (K.world F.w) x (F.n + 0) F.a t s
  have e2 := M.walk_cut (W := K.world F.w) (x := x) F.n 0 F.a (s := t) (t := s) (u := t)
    ⟨F.val.testBit 1, by simp [hs, b, n0.ne']⟩
  --> e2 : M.walk (K.world F.w) x F.n F.a t s * M.walk (K.world F.w) x 0 (F.a + F.n) s t = M.walk (K.world F.w) x (0 + F.n) F.a t t
  simp only [add_zero, zero_add, walk, Nat.mod_eq_of_lt hF.a] at e1 e2
  --> e1 : M.E ((K.world F.w).bond F.a) t s * M.walk (K.world F.w) x F.n F.a s s = M.walk (K.world F.w) x F.n F.a t s
  --> e2 : M.walk (K.world F.w) x F.n F.a t s * M.E ((K.world F.w).bond ((F.a + F.n) % (K.world F.w).len)) s t = M.walk (K.world F.w) x F.n F.a t t
  simp only [arc, e1, e2]

theorem closedOk {j : ℕ} (ih : ∀ i < j, M.Known i (K.claim i)) (h : K.closedOk j F F.w) : K.ShapeOk F ∧ 0 < F.n ∧
    F.n = (K.world F.w).len ∧ ∀ m t, M.val (K.world F.w) F.box (M.cyc (K.world F.w)) m t = M.G F.val t := by
  unraw [Book.closedOk] at h
  obtain ⟨hF, hn, h1, k1, k2, k3, k4, k5, h⟩ := h
  --> hF : K.shapeOk F (K.world F.w) = true;  hn : F.val / 4 < K.C.size;  h1 : K.C.kind (F.val / 4) = 4
  --> k1 : F.n = (K.world F.w).len;  k2 : K.C.row (F.val / 4) = 0;  k3 : F.self < (K.world F.w).n
  --> k4 : F.box.testBit F.self = true
  --> k5 : (K.world F.w).never F.box F.self (if F.val.testBit 1 = true then 0 else 1) = true
  --> h : { K := K, bound := j, level := 1, tally := F.tally }.complete (join ({ K := K, bound := j, level := 1, tally := F.tally }.pins F.mult F.w F.a F.n F.box (fstc F.code)) ({ K := K, bound := j, level := 1, tally := F.tally }.expandTr 99 (K.C.a (F.val / 4) ^^^ F.val % 4) ({ K := K, bound := j, level := 1, tally := F.tally }.finish (F.mult ^^^ if F.val.testBit 1 = true then 0 else 1)) [] [] (sndc F.code))) = true
  replace hF := shapeOk hK hF
  --> hF : K.ShapeOk F
  have hW := hK.worldOk hF.w
  --> hW : K.WorldOk (K.world F.w)
  refine ⟨hF, k1 ▸ hW.pos, k1, fun m t => ?_⟩
  --> m : ℕ;  t : M.X
  rw [M.G_int hn h1]
  --> ⊢ … = mint M.L.μ fun s => ind (Side (F.val.testBit 1) t s) • (M.E (K.C.rrow F.val) t s * M.G (K.C.a (F.val / 4) ^^^ F.val % 4) s * M.E (K.C.rcol F.val) s t)
  have e := fun t => (M.deriv_eq hK (d := F.val.testBit 1) (G := M.G (K.C.a (F.val / 4) ^^^ F.val % 4)) hF
    (fun _ => k1) h ih (fun Γ => (Γ.expandTr one_ne_zero _ _).congr (by simp)) t).2 rfl
  --> e : ∀ (t : M.X), trace (M.deriv (K.world F.w) F.box (M.cyc (K.world F.w)) (F.val.testBit 1) t) = trace (M.G (K.C.a (F.val / 4) ^^^ F.val % 4) t)
  obtain ⟨a, b, -⟩ := M.wf.int _ hn h1
  --> a : K.C.a (F.val / 4) / 4 < F.val / 4;  b : K.C.rrow (K.C.a (F.val / 4)) = K.C.row (F.val / 4)
  have c := M.G_corner (r := K.C.a (F.val / 4) ^^^ F.val % 4)
  --> c : (K.C.a (F.val / 4) ^^^ F.val % 4) / 4 < K.C.size → K.C.row ((K.C.a (F.val / 4) ^^^ F.val % 4) / 4) = 0 → ∀ (t : M.X), M.G (K.C.a (F.val / 4) ^^^ F.val % 4) t ∈ M.corner
  rw [xor_div_four _ (Nat.mod_lt _ four_pos)] at c
  --> c : K.C.a (F.val / 4) / 4 < K.C.size → K.C.row (K.C.a (F.val / 4) / 4) = 0 → …
  specialize c (a.trans hn) ((M.wf.ref_zero (a.trans hn)).1.1 (b.trans k2))
  --> c : ∀ (t : M.X), M.G (K.C.a (F.val / 4) ^^^ F.val % 4) t ∈ M.corner
  rw [M.cyc_ftc hW F.val (hF.ring k1) ((World.mem_sites _).2 ⟨k3, k4⟩) (never_ite k5),
    (M.wf.ref_zero hn).1.2 k2, (M.wf.ref_zero hn).2.2 k2]
  --> ⊢ (mint M.L.μ fun s => ind (Side (F.val.testBit 1) t s) • M.deriv (K.world F.w) F.box (M.cyc (K.world F.w)) (F.val.testBit 1) s) = mint M.L.μ fun s => ind (Side (F.val.testBit 1) t s) • (M.E 0 t s * … * M.E 0 s t)
  refine congrArg _ (funext fun s => ?_)
  --> s : M.X
  --> ⊢ ind (Side (F.val.testBit 1) t s) • M.deriv (K.world F.w) F.box (M.cyc (K.world F.w)) (F.val.testBit 1) s = ind (Side (F.val.testBit 1) t s) • (M.E 0 t s * M.G (K.C.a (F.val / 4) ^^^ F.val % 4) s * M.E 0 s t)
  rw [M.E_corner (c s), ← M.mem_corner.1 (c s), ← e, M.mem_corner.1]
  --> ⊢ M.deriv (K.world F.w) F.box (M.cyc (K.world F.w)) (F.val.testBit 1) s ∈ M.corner
  exact sum_mem fun _ _ => sum_mem fun _ _ => M.corner.smul_mem _
    (M.mint_corner fun _ => M.corner.smul_mem _ (by simp [mem_corner, cyc]))

theorem symOk {n : ℕ} (ih : ∀ i < n, M.Known i (K.claim i)) (h : K.symOk n F) : M.Sym n := fun t => by
  --> ⊢ (M.V n t)ᵀ = M.V n t
  unraw [Book.symOk] at h
  obtain ⟨hn, h1, h2, h⟩ := h
  --> hn : n < K.C.size;  h1 : K.C.kind n = 4;  h2 : K.C.row n = K.C.col n
  --> h : { K := K, bound := n, level := 0, tally := F.tally }.complete (join ({ K := K, bound := n, level := 0, tally := F.tally }.expand 99 (K.C.a n) ({ K := K, bound := n, level := 0, tally := F.tally }.finish 2) [] [] (fstc F.code)) ({ K := K, bound := n, level := 0, tally := F.tally }.expand 99 (K.C.a n ^^^ 1) ({ K := K, bound := n, level := 0, tally := F.tally }.finish 3) [] [] (sndc F.code))) = true
  obtain ⟨Γ, k⟩ := Env.exists_env (E := ⟨K, n, 0, F.tally⟩) hK ih h
  --> Γ : Env { K := K, bound := n, level := 0, tally := F.tally } M
  replace k := (k _ ((Γ.expand _ _ Γ.goOk_finish _ _ _).join (Γ.expand _ _ Γ.goOk_finish _ _ _))).1 rfl
  --> k : ∀ (t : M.X), (fun t => M.scal 2 [] t • (fun t => M.word [] t * (fun t => M.G (K.C.a n) t * 1) t) t + M.scal 3 [] t • (fun t => M.word [] t * (fun t => M.G (K.C.a n ^^^ 1) t * 1) t) t) t = 0
  simp [zz, G_one, add_neg_eq_zero] at k
  --> k : ∀ (t : M.X), M.G (K.C.a n) t = (M.G (K.C.a n) t)ᵀ
  rw [M.int n hn h1, ← tp_one, ← mint_tp, ← G]
  --> ⊢ (mint M.L.μ fun x => tp 1 (ind (x ≤ t) • (M.E (K.C.row n) t x * M.G (K.C.a n) x * M.E (K.C.col n) x t))) = mint M.L.μ fun s => ind (s ≤ t) • (M.E (K.C.row n) t s * M.G (K.C.a n) s * M.E (K.C.col n) s t)
  simp [← k, h2, M.E_symm, mul_assoc]

theorem known (h : ∀ j < K.claims, K.claimOk j) (j : ℕ) (hj : j < K.claims) : M.Known j (K.claim j) := by
  induction j using Nat.strong_induction_on with | _ j ih
  --> ih : ∀ m < j, m < K.claims → M.Known m (K.claim m)
  replace ih := fun i hi => ih i hi (hi.trans hj)
  --> ih : ∀ i < j, M.Known i (K.claim i)
  specialize h j hj
  --> h : K.claimOk j = true
  unraw [Book.claimOk] at h
  --> h : K.role j ≤ 1 ∨ (K.role j = 2 → K.C.isSym j = true) ∧ (K.role j = 3 → K.symOk j (K.claim j) = true) ∧ (K.role j = 4 → K.scalarOk j (K.claim j) (K.claim j).w = true) ∧ (K.role j = 5 → ((K.claim j).closed = true → K.closedOk j (K.claim j) (K.claim j).w = true) ∧ (¬(K.claim j).closed = true → K.openOk j (K.claim j) (K.claim j).w = true))
  obtain h | ⟨h2, h3, h4, h5⟩ := h
  --> h : K.role j ≤ 1
  · constructor <;> omega
  --> h2 : K.role j = 2 → K.C.isSym j = true;  h3 : K.role j = 3 → K.symOk j (K.claim j) = true
  --> h4 : K.role j = 4 → K.scalarOk j (K.claim j) (K.claim j).w = true
  --> h5 : K.role j = 5 → ((K.claim j).closed = true → K.closedOk j (K.claim j) (K.claim j).w = true) ∧ (¬(K.claim j).closed = true → K.openOk j (K.claim j) (K.claim j).w = true)
  refine ⟨fun k => M.scalarOk hK ih (h4 k), fun k => ?_, (·.elim (M.isSym <| h2 ·) (M.symOk hK ih <| h3 ·))⟩
  --> k : K.role j = 5  ⊢ (long)
  by_cases c : (K.claim j).closed
  --> c : (K.claim j).closed = true  ⊢ (long)
  · simpa [c] using M.closedOk hK ih ((h5 k).1 c)
  --> c : ¬(K.claim j).closed = true  ⊢ (long)
  · simpa [c] using M.openOk hK ih ((h5 k).2 c)

omit hK in
/-- The value of a whole world. -/
def patch (W : World) : ℝ :=
  trace (M.L.I W.marks (range W.n) (fun x => ind (M.Ok W (range W.n) x) • M.cyc W M.L.top x) fun _ => (M.L.top, 0))

omit hK in
theorem sites_mod {A : ℕ} (h : B % 2 ^ W.n = A) (g : ℕ) : g ∈ W.sites B ↔ A.testBit g := by
  simp [← h, W.mem_sites]

omit hK in
theorem cyc_top (hW : K.WorldOk W) (h : B % 2 ^ W.n = 2 ^ W.n - 1) {g : ℕ} (hg : g < W.n) (n : W.never B g 1) :
    ∫ t, trace (M.deriv W B (M.cyc W) false t) ∂M.L.μ = trace (M.val W B (M.cyc W) 0 M.L.top) := by
  rw [M.cyc_ftc hW 0 (fun g hg => by simp [sites_mod h, hg.trans_le hW.le]) (by simpa [sites_mod h])
    ((W.never_eq B g _).1 n), ← trace_mint (by unfold cyc; /-> ⊢ BddM (M.deriv W B (fun x x_1 => single 0 0 (M.loop W x_1)) false) -/ fun_prop)]
  --> ⊢ trace (mint M.L.μ (M.deriv W B (M.cyc W) false)) = trace (mint M.L.μ fun s => ind (Side (Nat.testBit 0 1) M.L.top s) • M.deriv W B (M.cyc W) (Nat.testBit 0 1) s)
  simp [M.L.le_top]

omit hK in
theorem null {R : Root} {w : ℕ} (hW : K.WorldOk (K.world w))
    (Γ : Env ⟨K, K.claims, 2, R.tally⟩ M) {m g k c : ℕ} :
    Γ.Tok ((K.top R).null m w g k B c) fun _ => 0 := by
  unraw [Ctx.null, Book.top]
  refine .ite (fun ⟨hB, hg⟩ => ?_) fun _ => .guard fun h => (Γ.leibniz _ fun _ => Γ.goOk_finish).of_null (by
    --> x✝ : ¬(B < 2 ^ K.width ∧ g < (K.world w).n)
    --> h : Ctx.smooth K.C (B &&& 1048575) = true ∧ K.C.chain (!(B >>> 20 &&& 1048575).testBit 1) (K.C.rcol (B >>> 20 &&& 1048575)) ((B >>> 20 &&& 1048575) :: K.C.factors 99 (B >>> 40)) ((B >>> 20 &&& 1048575).testBit 1) (K.C.rcol (B >>> 20 &&& 1048575)) = true
    --> ⊢ M.Null { K := K, bound := K.claims, level := 2, tally := R.tally }.level fun t => 0 - zz m • (M.slope (B &&& 1048575) ((B >>> 20 &&& 1048575) :: K.C.factors 99 (B >>> 40)) t * 1)
    simp [Null, integral_neg, integral_const_mul, M.integral_slope h.1 h.2]; /-> ⊢ Bdd fun t => -(zz m * trace (M.slope (B &&& 1048575) ((B >>> 20 &&& 1048575) :: K.C.factors 99 (B >>> 40)) t)) -/ fun_prop)
  --> x✝ : B < 2 ^ K.width ∧ g < (K.world w).n;  hB : B < 2 ^ K.width;  hg : g < (K.world w).n  ⊢ (long)
  refine .ite (fun _ => .guard fun ⟨h1, h2, h3, h4⟩ => ?_) fun _ => .guard fun ⟨h1, h2⟩ => ?_
  swap
  --> x✝¹ : ¬c.testBit 0 = true
  --> x✝ : B % 2 ^ (K.world w).n = 2 ^ (K.world w).n - 1 ^^^ 2 ^ g ∧ k < (K.world w).marks g
  --> h1 : B % 2 ^ (K.world w).n = 2 ^ (K.world w).n - 1 ^^^ 2 ^ g;  h2 : k < (K.world w).marks g
  --> ⊢ Γ.Tok (join ({ K := K, bound := K.claims, level := 2, tally := R.tally }.pinned m w g k 0 (K.world w).len B (fstc (c >>> 1))) ({ K := K, bound := K.claims, level := 2, tally := R.tally }.pinned (m ^^^ 1) w g k 0 (K.world w).len B (sndc (c >>> 1)))) fun x => 0
  · have p : Env.Pin ⟨K, K.claims, 2, R.tally⟩ w g k B := ⟨hW, hg, h2, hB, by simp [sites_mod h1, hg],
      fun _ h hh ne => by simp [sites_mod h1, hh.trans_le hW.le, ne.symm]⟩
    exact ((Γ.pinned p hW.pos le_rfl).join (Γ.pinned p hW.pos le_rfl)).congr (by simp)
  --> x✝¹ : c.testBit 0 = true
  --> x✝ : B % 2 ^ (K.world w).n = 2 ^ (K.world w).n - 1 ∧ k < (K.world w).n ∧ (K.world w).never B g 1 = true ∧ (K.world w).never B k 0 = true
  --> h1 : B % 2 ^ (K.world w).n = 2 ^ (K.world w).n - 1;  h2 : k < (K.world w).n
  --> h3 : (K.world w).never B g 1 = true;  h4 : (K.world w).never B k 0 = true
  --> ⊢ Γ.Tok ({ K := K, bound := K.claims, level := 2, tally := R.tally }.pins m w 0 (K.world w).len B (c >>> 1)) fun x => 0
  refine (Γ.pins hW hB hW.pos le_rfl fun _ h hh => by simp [sites_mod h1, hh.trans_le hW.le]).of_null ?_
  --> ⊢ M.Null ….level fun t => 0 - M.scal m [] t • M.deriv ({ K := K, bound := K.claims, level := 2, tally := R.tally }.K.world w) B (Env.weight { K := K, bound := K.claims, level := 2, tally := R.tally } M w 0 ({ K := K, bound := K.claims, level := 2, tally := R.tally }.K.world w).len) false t
  suffices M.val (K.world w) B (M.cyc (K.world w)) 0 M.L.top = 0 by
    --> this : M.val (K.world w) B (M.cyc (K.world w)) 0 M.L.top = 0
    simp [Null, Env.weight, integral_neg, integral_const_mul, M.cyc_top hW h1 hg h3, this]
    --> ⊢ Bdd fun t => -(zz m * trace (M.deriv (K.world w) B (M.cyc (K.world w)) false t))
    unfold cyc; /-> ⊢ Bdd fun t => -(zz m * trace (M.deriv (K.world w) B (fun x x_1 => single 0 0 (M.loop (K.world w) x_1)) false t)) -/ fun_prop
  refine (M.L.I_congr ∅ (by unfold cyc; fun_prop) (.const 0) fun x hx => ?_).trans M.L.I_zero
  --> x : Cfg M.X;  hx : Gen (K.world w).marks ((K.world w).sites B) ∅ (fun x => (M.L.top, 0)) x
  --> ⊢ ind (M.In (K.world w) B M.L.top x) • M.cyc (K.world w) M.L.top x = 0
  have hk : k ∈ (K.world w).sites B := by simpa [sites_mod h1]
  have : ¬M.In (K.world w) B M.L.top x := fun e => Bool.false_ne_true
    (((World.never_eq _ _ _ false).1 h4 _ (hx.mark k hk)).symm.trans (e.2 k hk false (M.L.le_top _)))
  simp [this]

omit hK in
structure _root_.Exact.Book.RootOk (K : Book) (w : ℕ) (R : Root) : Prop where
  part : ∀ i < R.parts, K.partOk w R i
  root : K.rootOk w R

theorem patch_eq (hc : ∀ j < K.claims, K.claimOk j) {w : ℕ} {R : Root} (hw : w < K.worlds)
    (h : K.RootOk w R) : M.patch (K.world w) = ∫ t, trace (M.G R.out t) ∂M.L.μ := by
  obtain ⟨hp, h⟩ := h
  --> hp : ∀ i < R.parts, K.partOk w R i = true;  h : K.rootOk w R = true
  unraw [Book.rootOk, Book.partOk] at h hp
  --> hp : ∀ i < R.parts, (K.top R).nulls w (R.code i) = R.tok i
  obtain ⟨hB, h1, h2, h3, h4, h⟩ := h
  --> hB : R.box < 2 ^ K.width;  h1 : R.box % 2 ^ (K.world w).n = 2 ^ (K.world w).n - 1;  h2 : 1 < R.mult
  --> h3 : (K.world w).never R.box 0 1 = true
  --> h4 : ∀ i < (K.world w).n, ∀ i_1 < (K.world w).marks i, R.box.testBit ((K.world w).base i + 2 * i_1) = true
  --> h : (K.top R).complete (join (each R.parts (fun i x => R.tok i) 0) (join ((K.top R).pins R.mult w 0 (K.world w).len R.box (fstc (R.code R.parts))) ((K.top R).expandTr 99 R.out ((K.top R).finish (R.mult ^^^ 1)) [] [] (sndc (R.code R.parts))))) = true
  have hW := hK.worldOk hw
  --> hW : K.WorldOk (K.world w)
  obtain ⟨Γ, k⟩ := Env.exists_env (E := ⟨K, K.claims, 2, R.tally⟩) hK (M.known hK hc) h
  --> Γ : Env { K := K, bound := K.claims, level := 2, tally := R.tally } M
  --> k : ∀ (F : M.X → Mat M.N), Γ.Tok (join (each R.parts (fun i x => R.tok i) 0) (join ((K.top R).pins R.mult w 0 (K.world w).len R.box (fstc (R.code R.parts))) ((K.top R).expandTr 99 R.out ((K.top R).finish (R.mult ^^^ 1)) [] [] (sndc (R.code R.parts))))) F → M.Null { K := K, bound := K.claims, level := 2, tally := R.tally }.level F
  replace hp : ∀ i < R.parts, ∀ _ : ℕ, Γ.Tok (R.tok i) fun _ => 0 := fun i hi _ => by
    --> i : ℕ;  hi : i < R.parts  ⊢ Γ.Tok (R.tok i) fun x => 0
    rw [← hp i hi]
    --> ⊢ Γ.Tok ((K.top R).nulls w (R.code i)) fun x => 0
    unraw [Ctx.nulls]
    --> ⊢ Γ.Tok (each (R.code i &&& 65535) (fun x c => (K.top R).null (c &&& 65535) w ((c &&& 16777215) >>> 16) ((c &&& 4294967295) >>> 24) (fstc (c >>> 32)) (sndc (c >>> 32))) (R.code i >>> 16)) fun x => 0
    exact (Env.Tok.each fun _ _ _ => M.null hW Γ).congr (by simp)
  --> hp : ∀ i < R.parts, ∀ (x : ℕ), Γ.Tok (R.tok i) fun x => 0
  replace k := (k _ ((Env.Tok.each hp).join ((Γ.pins hW hB hW.pos le_rfl fun _ h hh => by
    --> x✝ : { K := K, bound := K.claims, level := 2, tally := R.tally }.level ≠ 0;  h : ℕ
    --> hh : h < ({ K := K, bound := K.claims, level := 2, tally := R.tally }.K.world w).len
    --> ⊢ h ∈ ({ K := K, bound := K.claims, level := 2, tally := R.tally }.K.world w).sites R.box
    simp [sites_mod h1, hh.trans_le hW.le]).join (Γ.expandTr two_ne_zero _ _)))).2.2.2
  --> k : ∫ (t : M.X), trace ((fun t => ∑ i ∈ range R.parts, 0 + (M.scal R.mult [] t • M.deriv (….K.world w) R.box (Env.weight { K := K, bound := K.claims, level := 2, tally := R.tally } M w 0 ({ K := K, bound := K.claims, level := 2, tally := R.tally }.K.world w).len) false t + M.scal (R.mult ^^^ 1) [] t • M.G R.out t)) t) ∂M.L.μ = 0
  simp [Env.weight, ← sub_eq_add_neg, ← mul_sub, integral_const_mul, zz_ne h2] at k
  --> k : ∫ (a : M.X), trace (M.deriv (K.world w) R.box (M.cyc (K.world w)) false a) - trace (M.G R.out a) ∂M.L.μ = 0
  have e : (K.world w).sites R.box = range (K.world w).n := by ext; /-> ⊢ a✝ ∈ (K.world w).sites R.box ↔ a✝ ∈ range (K.world w).n -/ simp [sites_mod h1]
  rw [Bdd.integral_sub (by unfold cyc; fun_prop) (by fun_prop), sub_eq_zero, M.cyc_top hW h1 (hW.pos.trans_le hW.le) h3] at k
  --> k : trace (M.val (K.world w) R.box (M.cyc (K.world w)) 0 M.L.top) = ∫ (x : M.X), trace (M.G R.out x) ∂M.L.μ
  rw [← k, val, e]
  --> ⊢ M.patch (K.world w) = trace (M.L.I (K.world w).marks (range (K.world w).n) (fun x => ind (M.In (K.world w) R.box M.L.top x) • M.cyc (K.world w) M.L.top x) fun x => (M.L.top, 0))
  refine congrArg trace (M.L.I_congr {M.L.top} (by unfold cyc; fun_prop) (by unfold cyc; fun_prop) fun x hx => ?_)
  --> x : Cfg M.X;  hx : Gen (K.world w).marks (range (K.world w).n) {M.L.top} (fun x => (M.L.top, 0)) x
  --> ⊢ ind (M.Ok (K.world w) (range (K.world w).n) x) • M.cyc (K.world w) M.L.top x = …
  rw [In, e, and_iff_left fun g hg => (M.fit_iff (d := false) (M.L.le_top _) (by simpa using hx.avoid g hg)).2
    (h4 g (mem_range.1 hg) _ (hx.mark g hg))]

end Model
end
end Exact
end

section -- Temple.Defs
/-! The continuous hard-core model between two families of sites, and its transfer operator. -/

namespace Temple
open MeasureTheory
noncomputable section

/-- The uniform measure on `[0,1]`. -/
def unit : Measure ℝ := volume.restrict (Set.Icc 0 1)

instance isProbabilityMeasure_unit : IsProbabilityMeasure unit := ⟨by simp [unit]⟩

/-- The uniform measure on `[0,1]^ι`. -/
def cube (ι : Type) [Fintype ι] : Measure (ι → ℝ) := Measure.pi fun _ => unit

variable {α β : Type}

/-- The hard-core constraint between `x` and `y`. -/
def Ok (adj : α → β → Prop) (x : α → ℝ) (y : β → ℝ) : Prop := ∀ i j, adj i j → x i + y j ≤ 1

variable [Fintype α] [Fintype β]

instance isProbabilityMeasure_cube : IsProbabilityMeasure (cube α) := by
  unfold cube; /-> ⊢ IsProbabilityMeasure (Measure.pi fun x => unit) -/ infer_instance

theorem cube_eq : cube α = volume.restrict (Set.Icc 0 1) := by
  rw [← Set.pi_univ_Icc, volume_pi, Measure.restrict_pi_pi]
  --> ⊢ cube α = Measure.pi fun i => volume.restrict (Set.Icc (0 i) (1 i))
  rfl

theorem measurable_ok (adj : α → β → Prop) {T : Type} [MeasurableSpace T] {x : T → α → ℝ}
    {y : T → β → ℝ} (hx : Measurable x) (hy : Measurable y) :
    Measurable fun p => Ok adj (x p) (y p) :=
  .forall fun i => .forall fun j => measurable_const.imp
    (measurableSet_setOfPred.1 (measurableSet_le (by fun_prop) (by fun_prop)))

/-- Lebesgue measure on the hard-core polytope of a bipartite graph. -/
def poly (adj : α → β → Prop) : Measure ((α → ℝ) × (β → ℝ)) :=
  ((cube α).prod (cube β)).restrict {p | Ok adj p.1 p.2}

instance isFiniteMeasure_poly (adj : α → β → Prop) : IsFiniteMeasure (poly adj) := by
  unfold poly; /-> ⊢ IsFiniteMeasure (((cube α).prod (cube β)).restrict {p | Ok adj p.1 p.2}) -/ infer_instance

/-- The transfer operator. Its adjoint is `transfer (flip adj)`. -/
def transfer (adj : α → β → Prop) (ψ : (β → ℝ) → ℝ) (x : α → ℝ) : ℝ :=
  ∫ y in {y | Ok adj x y}, ψ y ∂cube β

/-- Two neighbouring periodic diagonals of `ℤ²`: `y j` lies between `x j` and `x (j+1)`. -/
def zig (n : ℕ) [NeZero n] (i j : Fin n) : Prop := i = j ∨ i = j + 1

end
end Temple
end

section -- Temple.Chain
/-! Weighted volumes of a stack of rows, as iterates of the transfer operator. -/

namespace Temple
open MeasureTheory Function ENNReal
noncomputable section

variable {α β : Type} [Fintype α] [Fintype β] (adj : α → β → Prop)

open Classical in
def ker (x : α → ℝ) (y : β → ℝ) : ℝ≥0∞ := if Ok adj x y then 1 else 0

def lT (f : (β → ℝ) → ℝ≥0∞) (x : α → ℝ) : ℝ≥0∞ := ∫⁻ y, ker adj x y * f y ∂cube β

def step (a : (α → ℝ) → ℝ≥0∞) (b f : (β → ℝ) → ℝ≥0∞) : (β → ℝ) → ℝ≥0∞ :=
  lT (flip adj) fun x => a x * lT adj (fun y => b y * f y) x

/-- The rows `α, β, α, β, …`, `m` of each. -/
def chain (m : ℕ) (u : Fin m × α) (v : Fin m × β) : Prop :=
  (u.1.val = v.1 ∨ u.1.val = v.1 + 1) ∧ adj u.2 v.2

def path (m : ℕ) (a : (α → ℝ) → ℝ≥0∞) (b : (β → ℝ) → ℝ≥0∞) : ℝ≥0∞ :=
  ∫⁻ p, (∏ t, a fun i => p.1 (t, i)) * ∏ t, b fun j => p.2 (t, j) ∂poly (chain adj m)

variable {adj} {a e : (α → ℝ) → ℝ≥0∞} {b f g : (β → ℝ) → ℝ≥0∞}

@[fun_prop] theorem measurable_ker {T : Type} [MeasurableSpace T] {x : T → α → ℝ}
    {y : T → β → ℝ} (hx : Measurable x) (hy : Measurable y) :
    Measurable fun p => ker adj (x p) (y p) :=
  .ite (measurable_ok adj hx hy).setOf measurable_const measurable_const

theorem ker_le_one (x y) : ker adj x y ≤ 1 := by unfold ker; /-> ⊢ (if Ok adj x y then 1 else 0) ≤ 1 -/ split_ifs <;> simp

theorem ker_flip (x y) : ker (flip adj) y x = ker adj x y := by
  classical
  exact if_congr (forall_comm.trans (by simp only [Ok, flip, add_comm])) rfl rfl

theorem ker_zero : ∀ᵐ x ∂cube α, ker adj x 0 = 1 := by
  rw [cube_eq]
  --> ⊢ ∀ᵐ (x : α → ℝ) ∂volume.restrict (Set.Icc 0 1), ker adj x 0 = 1
  exact ae_restrict_of_forall_mem measurableSet_Icc fun x hx =>
    if_pos fun i j _ => by simpa using hx.2 i

@[fun_prop] theorem measurable_lT (hf : Measurable f) : Measurable (lT adj f) :=
  Measurable.lintegral_prod_right (by fun_prop)

theorem lT_mono (h : ∀ y, f y ≤ g y) (x) : lT adj f x ≤ lT adj g x :=
  lintegral_mono fun y => by grw [h]

theorem lT_le {C : ℝ≥0∞} (h : ∀ y, f y ≤ C) (x) : lT adj f x ≤ C :=
  lintegral_le_const (.of_forall fun y => by grw [ker_le_one, h, one_mul])

theorem lT_const_mul (C : ℝ≥0∞) (hf : Measurable f) (x) :
    lT adj (fun y => C * f y) x = C * lT adj f x := by
  simp only [lT, mul_left_comm _ C]
  --> ⊢ ∫⁻ (y : β → ℝ), C * (ker adj x y * f y) ∂cube β = C * ∫⁻ (y : β → ℝ), ker adj x y * f y ∂cube β
  exact lintegral_const_mul _ (by fun_prop)

theorem lT_adjoint (he : Measurable e) (hf : Measurable f) :
    ∫⁻ y, f y * lT (flip adj) e y ∂cube β = ∫⁻ x, e x * lT adj f x ∂cube α := by
  simp only [← lT_const_mul _ he, ← lT_const_mul _ hf]
  --> ⊢ ∫⁻ (y : β → ℝ), lT (flip adj) (fun y_1 => f y * e y_1) y ∂cube β = ∫⁻ (x : α → ℝ), lT adj (fun y => e x * f y) x ∂cube α
  simp only [lT, ker_flip, mul_comm (f _)]
  --> ⊢ ∫⁻ (y : β → ℝ), ∫⁻ (y_1 : α → ℝ), ker adj y_1 y * (e y_1 * f y) ∂cube α ∂cube β = ∫⁻ (x : α → ℝ), ∫⁻ (y : β → ℝ), ker adj x y * (e x * f y) ∂cube β ∂cube α
  exact lintegral_lintegral_swap (by fun_prop)

theorem measurable_iter (ha : Measurable a) (hb : Measurable b) (hf : Measurable f) (m : ℕ) :
    Measurable ((step adj a b)^[m] f) := by
  induction m generalizing f with
  --> ⊢ Measurable ((step adj a b)^[0] f)
  | zero => exact hf
  --> ih : ∀ {f : (β → ℝ) → ℝ≥0∞}, Measurable f → Measurable ((step adj a b)^[m] f)
  --> ⊢ Measurable ((step adj a b)^[m + 1] f)
  | succ m ih => exact ih (by unfold step; /-> ⊢ Measurable (lT (flip adj) fun x => a x * lT adj (fun y => b y * f y) x) -/ fun_prop)

theorem iter_eq (ha : Measurable a) (hb : Measurable b) (m : ℕ) (y₀ : β → ℝ) :
    (step adj a b)^[m] 1 y₀ = ∫⁻ z, ∏ t : Fin m,
      ker adj (z t).1 (Fin.cases y₀ (fun s => (z s).2) t.castSucc) * a (z t).1 *
        (ker adj (z t).1 (z t).2 * b (z t).2) ∂Measure.pi fun _ => (cube α).prod (cube β) := by
  have hm : ∀ (m : ℕ) (y₀ : β → ℝ), Measurable fun z : Fin m → (α → ℝ) × (β → ℝ) => ∏ t : Fin m,
      ker adj (z t).1 (Fin.cases y₀ (fun s => (z s).2) t.castSucc) * a (z t).1 *
        (ker adj (z t).1 (z t).2 * b (z t).2) := fun m y₀ =>
    Finset.measurable_prod _ fun t _ => by
      --> t : Fin m;  x✝ : t ∈ Finset.univ  ⊢ Measurable fun z => …
      cases t.castSucc using Fin.cases <;> simp only [Fin.cases_zero, Fin.cases_succ] <;> fun_prop
  induction m generalizing y₀ with
  --> ⊢ (step adj a b)^[0] 1 y₀ = ∫⁻ (z : Fin 0 → (α → ℝ) × (β → ℝ)), … ∂…
  | zero => simp
  | succ m ih =>
    --> ih : ∀ (y₀ : β → ℝ), (step adj a b)^[m] 1 y₀ = ∫⁻ (z : Fin m → (α → ℝ) × (β → ℝ)), ∏ t, ker adj (z t).1 (Fin.cases (motive := fun x => β → ℝ) y₀ (fun s => (z s).2) t.castSucc) * a (z t).1 * (ker adj (z t).1 (z t).2 * b (z t).2) ∂Measure.pi fun x => (cube α).prod (cube β)
    --> ⊢ (step adj a b)^[m + 1] 1 y₀ = ∫⁻ (z : Fin (m + 1) → (α → ℝ) × (β → ℝ)), … ∂…
    have h := (measurePreserving_piFinSuccAbove (fun _ : Fin (m + 1) => (cube α).prod (cube β)) 0).symm
    --> h : MeasurePreserving (⇑(MeasurableEquiv.piFinSuccAbove (fun x => (α → ℝ) × (β → ℝ)) 0).symm) (((cube α).prod (cube β)).prod (Measure.pi fun j => (cube α).prod (cube β))) (Measure.pi fun x => (cube α).prod (cube β))
    have h1 := (hm (m + 1) y₀).fun_comp h.measurable
    rw [h.lintegral_map_equiv, lintegral_prod _ h1.aemeasurable,
      lintegral_prod _ h1.lintegral_prod_right'.aemeasurable, iterate_succ_apply']
    refine lintegral_congr fun x => ?_
    --> x : α → ℝ  ⊢ (long)
    have := measurable_iter (adj := adj) ha hb measurable_one m
    --> this : Measurable ((step adj a b)^[m] 1)  ⊢ (long)
    rw [ker_flip, ← mul_assoc, lT, ← lintegral_const_mul _ (by fun_prop)]
    refine lintegral_congr fun y => ?_
    --> y : β → ℝ  ⊢ (long)
    rw [ih, ← mul_assoc _ (b y), ← mul_assoc, ← lintegral_const_mul _ (hm _ _)]
    refine lintegral_congr fun z => ?_
    --> z : Fin m → (α → ℝ) × (β → ℝ)  ⊢ (long)
    rw [show (MeasurableEquiv.piFinSuccAbove (fun _ => _) 0).symm ((x, y), z) = Fin.cons (x, y) z from
      Fin.insertNth_zero' _ _, Fin.prod_univ_succ]
    refine congrArg₂ _ rfl (Finset.prod_congr rfl fun t _ => ?_)
    --> t : Fin m;  x✝ : t ∈ Finset.univ
    --> ⊢ ker adj (z t).1 (Fin.cases (motive := fun x => β → ℝ) y (fun s => (z s).2) t.castSucc) * a (z t).1 * … = ker adj (Fin.cons (x, y) z t.succ).1 (Fin.cases (motive := fun x => β → ℝ) y₀ (fun s => (Fin.cons (x, y) z s).2) t.succ.castSucc) * a (Fin.cons (x, y) z t.succ).1 * (ker adj (Fin.cons (x, y) z t.succ).1 (Fin.cons (x, y) z t.succ).2 * b (Fin.cons (x, y) z t.succ).2)
    rw [← Fin.succ_castSucc]
    --> ⊢ … = ker adj (Fin.cons (x, y) z t.succ).1 (Fin.cases (motive := fun x => β → ℝ) y₀ (fun s => (Fin.cons (x, y) z s).2) t.castSucc.succ) * a (Fin.cons (x, y) z t.succ).1 * …
    cases t.castSucc using Fin.cases <;> rfl

theorem measurePreserving_curry (ι κ : Type) [Fintype ι] [Fintype κ] :
    MeasurePreserving (MeasurableEquiv.curry ι κ ℝ) (cube (ι × κ)) (Measure.pi fun _ => cube κ) :=
  ⟨MeasurableEquiv.measurable _, by
    --> ⊢ Measure.map (⇑(MeasurableEquiv.curry ι κ ℝ)) (cube (ι × κ)) = Measure.pi fun x => cube κ
    simpa only [Measure.infinitePi_eq_pi, cube] using
      Measure.infinitePi_map_curry fun (_ : ι) (_ : κ) => unit⟩

theorem path_eq (ha : Measurable a) (hb : Measurable b) (m : ℕ) :
    path adj m a b = (step adj a b)^[m] 1 0 := by
  have h := ((measurePreserving_curry (Fin m) α).symm.prod
    (measurePreserving_curry (Fin m) β).symm).comp
    (measurePreserving_arrowProdEquivProdArrow _ _ (Fin m) (fun _ => cube α) fun _ => cube β)
  --> h : MeasurePreserving (Prod.map ⇑(MeasurableEquiv.curry (Fin m) α ℝ).symm ⇑(MeasurableEquiv.curry (Fin m) β ℝ).symm ∘ ⇑(MeasurableEquiv.arrowProdEquivProdArrow (α → ℝ) (β → ℝ) (Fin m))) (Measure.pi fun i => (cube α).prod (cube β)) ((cube (Fin m × α)).prod (cube (Fin m × β)))
  have hs := (measurable_ok (chain adj m) measurable_fst measurable_snd).setOf
  --> hs : MeasurableSet {a | Ok (chain adj m) a.1 a.2}
  rw [iter_eq ha hb, path, poly, ← lintegral_indicator hs,
    ← h.lintegral_comp (.indicator (by fun_prop) hs)]
  refine lintegral_congr_ae ?_
  filter_upwards [ae_all_iff.2 fun t : Fin m => (measurePreserving_fst.comp (measurePreserving_eval
    (fun _ => (cube α).prod (cube β)) t)).quasiMeasurePreserving.ae (ker_zero (adj := adj))] with z hz
  --> z : Fin m → (α → ℝ) × (β → ℝ);  hz : ∀ (i : Fin m), ker adj ((Prod.fst ∘ eval i) z) 0 = 1  ⊢ (long)
  dsimp only [comp, eval] at hz
  --> hz : ∀ (i : Fin m), ker adj (z i).1 0 = 1  ⊢ (long)
  simp only [Finset.prod_mul_distrib]
  rw [mul_mul_mul_comm]
  classical
  rw [Set.indicator_apply, ← boole_mul]
  refine congrArg₂ _ ?_ rfl
  --> ⊢ (if (Prod.map ⇑(MeasurableEquiv.curry (Fin m) α ℝ).symm ⇑(MeasurableEquiv.curry (Fin m) β ℝ).symm ∘ ⇑(MeasurableEquiv.arrowProdEquivProdArrow (α → ℝ) (β → ℝ) (Fin m))) z ∈ {a | Ok (chain adj m) a.1 a.2} then 1 else 0) = (∏ x, ker adj (z x).1 (Fin.cases (motive := fun x => β → ℝ) 0 (fun s => (z s).2) x.castSucc)) * ∏ x, ker adj (z x).1 (z x).2
  cases m with
  --> h : MeasurePreserving (Prod.map ⇑(MeasurableEquiv.curry (Fin 0) α ℝ).symm ⇑(MeasurableEquiv.curry (Fin 0) β ℝ).symm ∘ ⇑(MeasurableEquiv.arrowProdEquivProdArrow (α → ℝ) (β → ℝ) (Fin 0))) … ((cube (Fin 0 × α)).prod (cube (Fin 0 × β)))
  --> hs : MeasurableSet {a | Ok (chain adj 0) a.1 a.2};  z : Fin 0 → (α → ℝ) × (β → ℝ)
  --> hz : ∀ (i : Fin 0), ker adj (z i).1 0 = 1
  --> ⊢ (if (Prod.map ⇑(MeasurableEquiv.curry (Fin 0) α ℝ).symm ⇑(MeasurableEquiv.curry (Fin 0) β ℝ).symm ∘ ⇑(MeasurableEquiv.arrowProdEquivProdArrow (α → ℝ) (β → ℝ) (Fin 0))) z ∈ {a | Ok (chain adj 0) a.1 a.2} then 1 else 0) = …
  | zero => simp [Ok]
  | succ m =>
    --> h : MeasurePreserving (Prod.map ⇑(MeasurableEquiv.curry (Fin (m + 1)) α ℝ).symm ⇑(MeasurableEquiv.curry (Fin (m + 1)) β ℝ).symm ∘ ⇑(MeasurableEquiv.arrowProdEquivProdArrow (α → ℝ) (β → ℝ) (Fin (m + 1)))) … ((cube (Fin (m + 1) × α)).prod (cube (Fin (m + 1) × β)))
    --> hs : MeasurableSet {a | Ok (chain adj (m + 1)) a.1 a.2};  z : Fin (m + 1) → (α → ℝ) × (β → ℝ)
    --> hz : ∀ (i : Fin (m + 1)), ker adj (z i).1 0 = 1
    --> ⊢ (if (Prod.map ⇑(MeasurableEquiv.curry (Fin (m + 1)) α ℝ).symm ⇑(MeasurableEquiv.curry (Fin (m + 1)) β ℝ).symm ∘ ⇑(MeasurableEquiv.arrowProdEquivProdArrow (α → ℝ) (β → ℝ) (Fin (m + 1)))) z ∈ {a | Ok (chain adj (m + 1)) a.1 a.2} then 1 else 0) = …
    rw [Fin.prod_univ_succ]
    --> ⊢ … = (ker adj (z 0).1 (Fin.cases (motive := fun x => β → ℝ) 0 (fun s => (z s).2) (Fin.castSucc 0)) * ∏ i, ker adj (z i.succ).1 (Fin.cases (motive := fun x => β → ℝ) 0 (fun s => (z s).2) i.succ.castSucc)) * ∏ x, ker adj (z x).1 (z x).2
    simp only [Fin.castSucc_zero, Fin.cases_zero, hz 0, ← Fin.succ_castSucc, Fin.cases_succ]
    --> ⊢ … = (1 * ∏ i, ker adj (z i.succ).1 (z i.castSucc).2) * ∏ x, ker adj (z x).1 (z x).2
    simp only [ker, Fintype.prod_boole, one_mul, boole_mul, ← ite_and]
    --> ⊢ … = if (∀ (i : Fin m), Ok adj (z i.succ).1 (z i.castSucc).2) ∧ ∀ (i : Fin (m + 1)), Ok adj (z i).1 (z i).2 then 1 else 0
    refine @ite_congr _ _ _ _ _ _ _ (_) (_) (propext ⟨fun h => ⟨fun t i j e => h (t.succ, i) (t.castSucc, j) ⟨.inr rfl, e⟩,
      fun t i j e => h (t, i) (t, j) ⟨.inl rfl, e⟩⟩, ?_⟩) (fun _ => rfl) fun _ => rfl
    --> ⊢ (… ∧ …) → (Prod.map ⇑(MeasurableEquiv.curry (Fin (m + 1)) α ℝ).symm ⇑(MeasurableEquiv.curry (Fin (m + 1)) β ℝ).symm ∘ ⇑(MeasurableEquiv.arrowProdEquivProdArrow (α → ℝ) (β → ℝ) (Fin (m + 1)))) z ∈ {a | Ok (chain adj (m + 1)) a.1 a.2}
    rintro h ⟨⟨s, hs⟩, i⟩ ⟨⟨t, ht⟩, j⟩ ⟨(rfl : s = t) | (rfl : s = t + 1), e⟩
    --> h : (∀ (i : Fin m), Ok adj (z i.succ).1 (z i.castSucc).2) ∧ ∀ (i : Fin (m + 1)), Ok adj (z i).1 (z i).2
    --> i : α;  s : ℕ;  hs : s < m + 1;  j : β;  ht : s < m + 1;  e : adj (⟨s, hs⟩, i).2 (⟨s, ht⟩, j).2
    --> ⊢ (… z).1 (⟨s, hs⟩, i) + ((Prod.map ⇑(MeasurableEquiv.curry (Fin (m + 1)) α ℝ).symm ⇑(MeasurableEquiv.curry (Fin (m + 1)) β ℝ).symm ∘ ⇑(MeasurableEquiv.arrowProdEquivProdArrow (α → ℝ) (β → ℝ) (Fin (m + 1)))) z).2 (⟨s, ht⟩, j) ≤ 1
    exacts [h.2 _ i j e, h.1 ⟨t, by omega⟩ i j e]

theorem path_le (ha : Measurable a) (hb : Measurable b) (h1 : step adj a b 1 ≤ f)
    (h2 : step adj a b f ≤ f) (m : ℕ) : path adj m a b ≤ max 1 (f 0) := by
  have hm : Monotone (step adj a b) := fun f g h =>
    lT_mono fun x => mul_le_mul' le_rfl (lT_mono (fun y => mul_le_mul' le_rfl (h y)) x)
  rw [path_eq ha hb]
  --> ⊢ (step adj a b)^[m] 1 0 ≤ max 1 (f 0)
  cases m with
  --> ⊢ (step adj a b)^[0] 1 0 ≤ max 1 (f 0)
  | zero => exact le_max_left _ _
  | succ m =>
    --> ⊢ (step adj a b)^[m + 1] 1 0 ≤ max 1 (f 0)
    exact le_max_of_le_right ((hm.iterate m h1).trans (hm.antitone_iterate_of_map_le h2 m.zero_le) 0)

/-- Schur's test, with the weight on the rows of the first kind. -/
theorem schur_left (ha : Measurable a) {C : ℝ≥0∞} (hC : ∀ x, e x ≤ C) (h1 : ∀ x, a x ≤ e x)
    (h2 : ∀ x, a x * lT adj (lT (flip adj) e) x ≤ e x) (m : ℕ) : path adj m a 1 ≤ max 1 C :=
  (path_le (f := lT (flip adj) e) ha measurable_one
    (lT_mono fun x => by grw [lT_le (C := 1) (by simp), h1, mul_one])
    (lT_mono (by simpa using h2)) m).trans (max_le_max le_rfl (lT_le hC _))

theorem schur_right (hb : Measurable b) {C : ℝ≥0∞} (hC : ∀ y, f y ≤ C) (h1 : ∀ y, b y ≤ f y)
    (h2 : ∀ y, b y * lT (flip adj) (lT adj f) y ≤ f y) (m : ℕ) : path adj m 1 b ≤ max 1 C :=
  (path_le (f := lT (flip adj) (lT adj f)) measurable_one hb
    (lT_mono (by simpa using lT_mono h1))
    (lT_mono (by simpa using lT_mono h2)) m).trans (max_le_max le_rfl (lT_le (lT_le hC) _))

theorem lintegral_cauchy {T : Type} [MeasurableSpace T] {μ : Measure T} {a e f : T → ℝ≥0∞}
    (ha : Measurable a) (he : Measurable e) (hf : Measurable f) {Z N : ℝ} (hZ : 0 ≤ Z) (hN : 0 < N)
    (h1 : .ofReal Z ≤ ∫⁻ x, a x * e x * f x ∂μ) (h2 : ∫⁻ x, a x * e x * e x ∂μ ≤ .ofReal N) :
    .ofReal (Z ^ 2 / N) ≤ ∫⁻ x, a x * f x * f x ∂μ := by
  have h := lintegral_mul_norm_pow_le (μ := μ) (f := fun x => a x * f x * f x)
    (g := fun x => a x * e x * e x) (by fun_prop) (by fun_prop) (p := (2 : ℕ)⁻¹) (q := (2 : ℕ)⁻¹)
    (by simp) (by simp) (by norm_num)
  --> h : ∫⁻ (a_1 : T), (a a_1 * f a_1 * f a_1) ^ (↑2)⁻¹ * (a a_1 * e a_1 * e a_1) ^ (↑2)⁻¹ ∂μ ≤ (∫⁻ (a_1 : T), a a_1 * f a_1 * f a_1 ∂μ) ^ (↑2)⁻¹ * (∫⁻ (a_1 : T), a a_1 * e a_1 * e a_1 ∂μ) ^ (↑2)⁻¹
  have e : ∀ x, a x * f x * f x * (a x * e x * e x) = (a x * e x * f x) ^ 2 := fun x => by ring
  simp only [← mul_rpow_of_nonneg _ _ (by simp : 0 ≤ ((2 : ℕ) : ℝ)⁻¹), e,
    pow_rpow_inv_natCast two_ne_zero] at h
  --> h : ∫⁻ (a_1 : T), a a_1 * e✝ a_1 * f a_1 ∂μ ≤ (… * ∫⁻ (a_1 : T), a a_1 * e✝ a_1 * e✝ a_1 ∂μ) ^ (↑2)⁻¹
  rw [ofReal_div_of_pos hN, ofReal_pow hZ]
  --> ⊢ ENNReal.ofReal Z ^ 2 / ENNReal.ofReal N ≤ ∫⁻ (x : T), a x * f x * f x ∂μ
  refine div_le_of_le_mul ?_
  --> ⊢ ENNReal.ofReal Z ^ 2 ≤ (∫⁻ (x : T), a x * f x * f x ∂μ) * ENNReal.ofReal N
  grw [h1, h, h2, rpow_inv_natCast_pow two_ne_zero]

theorem step_inner (ha : Measurable a) (hb : Measurable b) (hf : Measurable f) (hg : Measurable g) :
    ∫⁻ y, b y * f y * step adj a b g y ∂cube β =
      ∫⁻ x, a x * lT adj (fun y => b y * g y) x * lT adj (fun y => b y * f y) x ∂cube α :=
  lT_adjoint (by fun_prop) (by fun_prop)

theorem iter_inner (ha : Measurable a) (hb : Measurable b) (hf : Measurable f) (m k : ℕ) :
    ∫⁻ y, b y * (step adj a b)^[m] f y * (step adj a b)^[k] f y ∂cube β =
      ∫⁻ y, b y * f y * (step adj a b)^[k + m] f y ∂cube β := by
  have hm := measurable_iter (adj := adj) ha hb hf
  --> hm : ∀ (m : ℕ), Measurable ((step adj a b)^[m] f)
  induction m generalizing k with
  --> ⊢ ∫⁻ (y : β → ℝ), b y * (step adj a b)^[0] f y * (step adj a b)^[k] f y ∂cube β = ∫⁻ (y : β → ℝ), b y * f y * (step adj a b)^[k + 0] f y ∂cube β
  | zero => rfl
  | succ m ih =>
    --> ih : ∀ (k : ℕ), ∫⁻ (y : β → ℝ), b y * (step adj a b)^[m] f y * (step adj a b)^[k] f y ∂cube β = ∫⁻ (y : β → ℝ), b y * f y * (step adj a b)^[k + m] f y ∂cube β
    --> ⊢ ∫⁻ (y : β → ℝ), b y * (step adj a b)^[m + 1] f y * (step adj a b)^[k] f y ∂cube β = ∫⁻ (y : β → ℝ), b y * f y * (step adj a b)^[k + (m + 1)] f y ∂cube β
    rw [← add_assoc, add_right_comm, ← ih, iterate_succ_apply', iterate_succ_apply',
      step_inner ha hb (hm _) (hm _)]
    --> ⊢ ∫⁻ (y : β → ℝ), b y * step adj a b ((step adj a b)^[m] f) y * (step adj a b)^[k] f y ∂cube β = ∫⁻ (x : α → ℝ), a x * lT adj (fun y => b y * (step adj a b)^[k] f y) x * lT adj (fun y => b y * (step adj a b)^[m] f y) x ∂cube α
    simp only [mul_right_comm _ (step _ _ _ _ _), step_inner ha hb (hm _) (hm _)]
    --> ⊢ ∫⁻ (x : α → ℝ), a x * … * lT adj (fun y => b y * (step adj a b)^[k] f y) x ∂cube α = ∫⁻ (x : α → ℝ), a x * lT adj (fun y => b y * (step adj a b)^[k] f y) x * lT adj (fun y => b y * (step adj a b)^[m] f y) x ∂cube α
    exact lintegral_congr fun x => mul_right_comm _ _ _

/-- A Rayleigh quotient bounds the growth of weighted volumes from below. -/
theorem rayleigh (ha : Measurable a) (hb : Measurable b) (he : Measurable e) (hf : Measurable f)
    {C : ℝ≥0∞} (hC : C ≠ ⊤) (hbC : ∀ y, b y ≤ C) (hfC : ∀ y, f y ≤ C) {Z N N' : ℝ}
    (h1 : .ofReal (.exp Z) ≤ ∫⁻ x, a x * e x * lT adj (fun y => b y * f y) x ∂cube α)
    (h2 : ∫⁻ x, a x * e x * e x ∂cube α ≤ .ofReal (.exp N))
    (h3 : ∫⁻ y, b y * f y * f y ∂cube β ≤ .ofReal (.exp N')) :
    ∃ K, ∀ j, .ofReal (.exp (2 ^ j * (2 * Z - N - N') + K)) ≤ path adj (2 ^ j) a b := by
  have k1 : ∀ j, .ofReal (.exp (2 ^ j * (2 * Z - N - N') + N')) ≤
      ∫⁻ y, b y * f y * (step adj a b)^[2 ^ j] f y ∂cube β := by
    intro j
    --> j : ℕ
    induction j with
    | zero =>
      --> ⊢ ENNReal.ofReal (Real.exp (2 ^ 0 * (2 * Z - N - N') + N')) ≤ ∫⁻ (y : β → ℝ), b y * f y * (step adj a b)^[2 ^ 0] f y ∂cube β
      convert lintegral_cauchy ha he (by fun_prop) (by positivity) (by positivity) h1 h2 using 1
      --> ⊢ ENNReal.ofReal (Real.exp (2 ^ 0 * (2 * Z - N - N') + N')) = ENNReal.ofReal (Real.exp Z ^ 2 / Real.exp N)
      · rw [← Real.exp_nat_mul, ← Real.exp_sub]; /-> ⊢ ENNReal.ofReal (Real.exp (2 ^ 0 * (2 * Z - N - N') + N')) = ENNReal.ofReal (Real.exp (↑2 * Z - N)) -/ simp
      --> ⊢ … = ∫⁻ (x : α → ℝ), a x * lT adj (fun y => b y * f y) x * lT adj (fun y => b y * f y) x ∂cube α
      · exact step_inner ha hb hf hf
    | succ j ih =>
      --> ih : ENNReal.ofReal (Real.exp (2 ^ j * (2 * Z - N - N') + N')) ≤ ∫⁻ (y : β → ℝ), b y * f y * (step adj a b)^[2 ^ j] f y ∂cube β
      --> ⊢ ENNReal.ofReal (Real.exp (2 ^ (j + 1) * (2 * Z - N - N') + N')) ≤ ∫⁻ (y : β → ℝ), b y * f y * (step adj a b)^[2 ^ (j + 1)] f y ∂cube β
      convert lintegral_cauchy hb hf (measurable_iter ha hb hf _) (by positivity) (by positivity)
        ih h3 using 1
      --> ⊢ … = ENNReal.ofReal (Real.exp (2 ^ j * (2 * Z - N - N') + N') ^ 2 / Real.exp N')
      · rw [← Real.exp_nat_mul, ← Real.exp_sub]; congr 2; /-> ⊢ 2 ^ (j + 1) * (2 * Z - N - N') + N' = ↑2 * (2 ^ j * (2 * Z - N - N') + N') - N' -/ ring
      --> ⊢ … = ∫⁻ (x : β → ℝ), b x * (step adj a b)^[2 ^ j] f x * (step adj a b)^[2 ^ j] f x ∂cube β
      · rw [iter_inner ha hb hf, pow_succ, mul_two]
  have k2 : ∀ m y, (step adj a b)^[m] f y ≤ C * (step adj a b)^[m] 1 y := by
    intro m
    --> m : ℕ  ⊢ ∀ (y : β → ℝ), (step adj a b)^[m] f y ≤ C * (step adj a b)^[m] 1 y
    induction m with
    --> ⊢ ∀ (y : β → ℝ), (step adj a b)^[0] f y ≤ C * (step adj a b)^[0] 1 y
    | zero => simpa using hfC
    | succ m ih =>
      --> ih : ∀ (y : β → ℝ), (step adj a b)^[m] f y ≤ C * (step adj a b)^[m] 1 y
      --> ⊢ ∀ (y : β → ℝ), (step adj a b)^[m + 1] f y ≤ C * (step adj a b)^[m + 1] 1 y
      intro y
      --> y : β → ℝ
      have := measurable_iter (adj := adj) ha hb measurable_one m
      --> this : Measurable ((step adj a b)^[m] 1)
      rw [iterate_succ_apply', iterate_succ_apply', step, step, ← lT_const_mul _ (by fun_prop)]
      --> ⊢ lT (flip adj) (fun x => a x * lT adj (fun y => b y * (step adj a b)^[m] f y) x) y ≤ lT (flip adj) (fun y => C * (a y * lT adj (fun y => b y * (step adj a b)^[m] 1 y) y)) y
      refine lT_mono (fun x => ?_) y
      --> x : α → ℝ  ⊢ … ≤ C * (a x * lT adj … x)
      rw [mul_left_comm, ← lT_const_mul C (by fun_prop)]
      --> ⊢ … ≤ a x * lT adj (fun y => C * (b y * (step adj a b)^[m] 1 y)) x
      exact mul_le_mul' le_rfl (lT_mono (fun y => by grw [ih, mul_left_comm]) x)
  have k3 : ∀ m y, (step adj a b)^[m] 1 y ≤ path adj m a b := by
    intro m y
    --> m : ℕ;  y : β → ℝ
    rw [path_eq ha hb]
    --> ⊢ (step adj a b)^[m] 1 y ≤ (step adj a b)^[m] 1 0
    cases m with
    --> ⊢ (step adj a b)^[0] 1 y ≤ (step adj a b)^[0] 1 0
    | zero => rfl
    | succ m =>
      --> ⊢ (step adj a b)^[m + 1] 1 y ≤ (step adj a b)^[m + 1] 1 0
      rw [iterate_succ_apply']
      --> ⊢ step adj a b ((step adj a b)^[m] 1) y ≤ step adj a b ((step adj a b)^[m] 1) 0
      refine lintegral_mono_ae ((ker_zero (adj := adj)).mono fun x hx => ?_)
      --> x : α → ℝ;  hx : ker adj x 0 = 1
      --> ⊢ ker (flip adj) y x * (fun x => a x * lT adj (fun y => b y * (step adj a b)^[m] 1 y) x) x ≤ ker (flip adj) 0 x * (fun x => a x * lT adj (fun y => b y * (step adj a b)^[m] 1 y) x) x
      grw [ker_flip x 0, hx, ker_le_one]
  obtain ⟨K, hK⟩ : ∃ K, C ^ 3 ≤ .ofReal (.exp K) := ⟨(C ^ 3).toReal, by
    --> ⊢ C ^ 3 ≤ ENNReal.ofReal (Real.exp (C ^ 3).toReal)
    grw [← Real.add_one_le_exp, ← zero_le_one, add_zero, ofReal_toReal (by finiteness)]⟩
  refine ⟨N' - K, fun j => ?_⟩
  --> j : ℕ  ⊢ ENNReal.ofReal (Real.exp (2 ^ j * (2 * Z - N - N') + (N' - K))) ≤ path adj (2 ^ j) a b
  rw [← add_sub_assoc, Real.exp_sub, ofReal_div_of_pos (by positivity)]
  --> ⊢ ENNReal.ofReal (Real.exp (2 ^ j * (2 * Z - N - N') + N')) / ENNReal.ofReal (Real.exp K) ≤ path adj (2 ^ j) a b
  refine div_le_of_le_mul ((k1 j).trans (lintegral_le_const (.of_forall fun y => ?_)))
  --> y : β → ℝ
  --> ⊢ b y * f y * (step adj a b)^[2 ^ j] f y ≤ path adj (2 ^ j) a b * ENNReal.ofReal (Real.exp K)
  grw [k2, k3, hbC y, hfC y, ← hK]
  --> ⊢ C * C * (C * path adj (2 ^ j) a b) ≤ path adj (2 ^ j) a b * C ^ 3
  exact le_of_eq (by ring)

/-- The logarithm of the volume of the polytope of `2 m` rows. -/
def logVol (adj : α → β → Prop) (m : ℕ) : ℝ := .log (poly (chain adj m) .univ).toReal

theorem poly_pos (adj : α → β → Prop) : 0 < (poly adj .univ).toReal := by
  refine toReal_pos (ne_of_gt ?_) (by finiteness)
  --> ⊢ 0 < (poly adj) Set.univ
  rw [poly, Measure.restrict_apply_univ]
  --> ⊢ 0 < ((cube α).prod (cube β)) {p | Ok adj p.1 p.2}
  refine lt_of_lt_of_le ?_ (measure_mono (s := (Set.univ.pi fun _ => Set.Icc 0 2⁻¹) ×ˢ
    Set.univ.pi fun _ => Set.Icc 0 2⁻¹) fun p hp i j _ => by
      --> p : (α → ℝ) × (β → ℝ)
      --> hp : p ∈ (Set.univ.pi fun x => Set.Icc 0 2⁻¹) ×ˢ Set.univ.pi fun x => Set.Icc 0 2⁻¹;  i : α;  j : β
      --> x✝ : adj i j  ⊢ p.1 i + p.2 j ≤ 1
      linarith [(hp.1 i trivial).2, (hp.2 j trivial).2])
  --> ⊢ 0 < ((cube α).prod (cube β)) ((Set.univ.pi fun x => Set.Icc 0 2⁻¹) ×ˢ Set.univ.pi fun x => Set.Icc 0 2⁻¹)
  rw [Measure.prod_prod, cube, cube, Measure.pi_pi, Measure.pi_pi]
  --> ⊢ 0 < (∏ i, unit (Set.Icc 0 2⁻¹)) * ∏ i, unit (Set.Icc 0 2⁻¹)
  simp [unit, Set.Icc_inter_Icc, pos_iff_ne_zero]

theorem logVol_ge (he : Measurable e) (hf : Measurable f)
    {C : ℝ≥0∞} (hC : C ≠ ⊤) (hfC : ∀ y, f y ≤ C) {Z N N' : ℝ}
    (h1 : .ofReal (.exp Z) ≤ ∫⁻ x, e x * lT adj f x ∂cube α)
    (h2 : ∫⁻ x, e x * e x ∂cube α ≤ .ofReal (.exp N))
    (h3 : ∫⁻ y, f y * f y ∂cube β ≤ .ofReal (.exp N')) :
    ∃ K, ∀ j, 2 ^ j * (2 * Z - N - N') + K ≤ logVol adj (2 ^ j) := by
  obtain ⟨K, hK⟩ := rayleigh (adj := adj) measurable_one measurable_one he hf (C := max 1 C)
    (by simpa) (by simp) (by simp [hfC]) (by simpa using h1) (by simpa using h2) (by simpa using h3)
  --> K : ℝ
  --> hK : ∀ (j : ℕ), ENNReal.ofReal (Real.exp (2 ^ j * (2 * Z - N - N') + K)) ≤ path adj (2 ^ j) 1 1
  refine ⟨K, fun j => ?_⟩
  --> j : ℕ
  rw [logVol, Real.le_log_iff_exp_le (poly_pos _), ← ofReal_le_iff_le_toReal (by finiteness)]
  --> ⊢ ENNReal.ofReal (Real.exp (2 ^ j * (2 * Z - N - N') + K)) ≤ (poly (chain adj (2 ^ j))) Set.univ
  simpa [path] using hK j

end
end Temple
end

section -- Temple.Box
/-! Iterated integrals of continuous functions over boxes `∏ i ∈ I, [l i, 1]`, and their derivatives. -/

namespace Temple
open Function MeasureTheory
noncomputable section

variable {ι : Type} [LinearOrder ι]

def boxL (l : ι → ℝ) : List ι → ((ι → ℝ) → ℝ) → ℝ
  | [], H => H 0
  | i :: is, H => ∫ s in l i..1, boxL l is fun w => H (update w i s)

/-- The integral of `H` over `l i ≤ w i ≤ 1` for `i ∈ I`, the other coordinates being `0`. -/
def box (I : Finset ι) (H : (ι → ℝ) → ℝ) (l : ι → ℝ) : ℝ := boxL l I.sort H

def InBox (I : Finset ι) (l w : ι → ℝ) : Prop :=
  (∀ i ∈ I, l i ≤ w i ∧ w i ≤ 1) ∧ ∀ i ∉ I, w i = 0

@[simp] theorem box_empty (H : (ι → ℝ) → ℝ) (l : ι → ℝ) : box ∅ H l = H 0 := by
  simp [box, boxL]

theorem notMem_of_lt {I : Finset ι} {i : ι} (h : ∀ j ∈ I, i < j) : i ∉ I :=
  fun hi => lt_irrefl _ (h i hi)

theorem box_insert {I : Finset ι} {i : ι} (h : ∀ j ∈ I, i < j) (H : (ι → ℝ) → ℝ) (l : ι → ℝ) :
    box (insert i I) H l = ∫ s in l i..1, box I (fun w => H (update w i s)) l := by
  unfold box
  --> ⊢ boxL l ((insert i I).sort fun a b => a ≤ b) H = ∫ (s : ℝ) in l i..1, boxL l (I.sort fun a b => a ≤ b) fun w => H (update w i s)
  rw [Finset.sort_insert _ (fun j hj => (h j hj).le) (notMem_of_lt h)]
  --> ⊢ boxL l (i :: I.sort LE.le) H = ∫ (s : ℝ) in l i..1, boxL l (I.sort fun a b => a ≤ b) fun w => H (update w i s)
  rfl

omit [LinearOrder ι] in
theorem inBox_empty (l : ι → ℝ) : InBox ∅ l 0 := by simp [InBox]

theorem InBox.ins {I : Finset ι} {l w : ι → ℝ} (h : InBox I l w) {i : ι} {s : ℝ}
    (hs : s ∈ Set.Icc (l i) 1) : InBox (insert i I) l (update w i s) := by
  constructor
  --> ⊢ ∀ i_1 ∈ insert i I, l i_1 ≤ update w i s i_1 ∧ update w i s i_1 ≤ 1
  · intro j hj
    --> j : ι;  hj : j ∈ insert i I  ⊢ l j ≤ update w i s j ∧ update w i s j ≤ 1
    by_cases e : j = i
    --> e : j = i
    · subst e; /-> hs : s ∈ Set.Icc (l j) 1;  hj : j ∈ insert j I  ⊢ l j ≤ update w j s j ∧ update w j s j ≤ 1 -/ simpa using hs
    --> e : ¬j = i
    · simpa [e] using h.1 j (by simpa [e] using hj)
  --> ⊢ ∀ i_1 ∉ insert i I, update w i s i_1 = 0
  · intro j hj
    --> j : ι;  hj : j ∉ insert i I  ⊢ update w i s j = 0
    rw [Finset.mem_insert, not_or] at hj
    --> hj : ¬j = i ∧ j ∉ I
    simpa [hj.1] using h.2 j hj.2

theorem continuous_tail {X : Type} [TopologicalSpace X] {F : X → ℝ → ℝ} {a : X → ℝ}
    (hF : Continuous (uncurry F)) (ha : Continuous a) : Continuous fun x => ∫ s in a x..1, F x s := by
  simp only [intervalIntegral.integral_symm 1 (a _)]
  --> ⊢ Continuous fun x => -∫ (s : ℝ) in 1..a x, F x s
  exact (intervalIntegral.continuous_parametric_intervalIntegral_of_continuous hF ha).neg

@[fun_prop] theorem continuous_box (I : Finset ι) {X : Type} [TopologicalSpace X]
    {H : X → (ι → ℝ) → ℝ} {l : X → ι → ℝ} (hH : Continuous (uncurry H)) (hl : Continuous l) :
    Continuous fun x => box I (H x) (l x) := by
  induction I using Finset.induction_on_min generalizing X with
  --> ⊢ Continuous fun x => box ∅ (H x) (l x)
  | empty => simp only [box_empty]; /-> ⊢ Continuous fun x => H x 0 -/ fun_prop
  | insert i I h ih =>
    --> i : ι;  h : ∀ x ∈ I, i < x
    --> ih : ∀ {X : Type} [inst : TopologicalSpace X] {H : X → (ι → ℝ) → ℝ} {l : X → ι → ℝ}, Continuous (uncurry H) → Continuous l → Continuous fun x => box I (H x) (l x)
    --> ⊢ Continuous fun x => box (insert i I) (H x) (l x)
    simp only [box_insert h]
    --> ⊢ Continuous fun x => ∫ (s : ℝ) in l x i..1, box I (fun w => H x (update w i s)) (l x)
    refine continuous_tail (ih (X := X × ℝ) (H := fun p w => H p.1 (update w i p.2)) ?_ ?_) ?_ <;>
      fun_prop

theorem box_const_mul (I : Finset ι) (c : ℝ) (H : (ι → ℝ) → ℝ) (l : ι → ℝ) :
    box I (fun w => c * H w) l = c * box I H l := by
  induction I using Finset.induction_on_min generalizing H with
  --> ⊢ box ∅ (fun w => c * H w) l = c * box ∅ H l
  | empty => simp
  --> i : ι;  h : ∀ x ∈ I, i < x;  ih : ∀ (H : (ι → ℝ) → ℝ), box I (fun w => c * H w) l = c * box I H l
  --> ⊢ box (insert i I) (fun w => c * H w) l = c * box (insert i I) H l
  | insert i I h ih => simp only [box_insert h, ih, intervalIntegral.integral_const_mul]

theorem box_const (I : Finset ι) (c : ℝ) (l : ι → ℝ) :
    box I (fun _ => c) l = (∏ i ∈ I, (1 - l i)) * c := by
  induction I using Finset.induction_on_min with
  --> ⊢ box ∅ (fun x => c) l = (∏ i ∈ ∅, (1 - l i)) * c
  | empty => simp
  | insert i I h ih =>
    --> i : ι;  h : ∀ x ∈ I, i < x;  ih : box I (fun x => c) l = (∏ i ∈ I, (1 - l i)) * c
    --> ⊢ box (insert i I) (fun x => c) l = (∏ i ∈ insert i I, (1 - l i)) * c
    rw [box_insert h, ih, intervalIntegral.integral_const, Finset.prod_insert (notMem_of_lt h)]
    --> ⊢ (1 - l i) • ((∏ i ∈ I, (1 - l i)) * c) = ((1 - l i) * ∏ x ∈ I, (1 - l x)) * c
    simp [mul_assoc]

@[simp] theorem box_zero (I : Finset ι) (l : ι → ℝ) : box I (fun _ => 0) l = 0 := by
  simp [box_const]

theorem box_neg (I : Finset ι) (H : (ι → ℝ) → ℝ) (l : ι → ℝ) :
    box I (fun w => -H w) l = -box I H l := by
  simpa using box_const_mul I (-1) H l

theorem box_add (I : Finset ι) {H K : (ι → ℝ) → ℝ} (hH : Continuous H) (hK : Continuous K)
    (l : ι → ℝ) : box I (fun w => H w + K w) l = box I H l + box I K l := by
  induction I using Finset.induction_on_min generalizing H K with
  --> ⊢ box ∅ (fun w => H w + K w) l = box ∅ H l + box ∅ K l
  | empty => simp
  | insert i I h ih =>
    --> i : ι;  h : ∀ x ∈ I, i < x
    --> ih : ∀ {H K : (ι → ℝ) → ℝ}, Continuous H → Continuous K → box I (fun w => H w + K w) l = box I H l + box I K l
    --> ⊢ box (insert i I) (fun w => H w + K w) l = box (insert i I) H l + box (insert i I) K l
    simp only [box_insert h]
    --> ⊢ ∫ (s : ℝ) in l i..1, box I (fun w => H (update w i s) + K (update w i s)) l = (∫ (s : ℝ) in l i..1, box I (fun w => H (update w i s)) l) + ∫ (s : ℝ) in l i..1, box I (fun w => K (update w i s)) l
    rw [← intervalIntegral.integral_add (Continuous.intervalIntegrable (by fun_prop) _ _)
      (Continuous.intervalIntegrable (by fun_prop) _ _)]
    --> ⊢ … = ∫ (x : ℝ) in l i..1, box I (fun w => H (update w i x)) l + box I (fun w => K (update w i x)) l
    congr 1; ext s
    --> s : ℝ  ⊢ … = box I (fun w => H (update w i s)) l + box I (fun w => K (update w i s)) l
    exact ih (by fun_prop) (by fun_prop)

theorem box_sum (I : Finset ι) {γ : Type} (S : Finset γ) {H : γ → (ι → ℝ) → ℝ}
    (hH : ∀ a, Continuous (H a)) (l : ι → ℝ) :
    box I (fun w => ∑ a ∈ S, H a w) l = ∑ a ∈ S, box I (H a) l := by
  classical
  induction S using Finset.induction_on with
  --> ⊢ box I (fun w => ∑ a ∈ ∅, H a w) l = ∑ a ∈ ∅, box I (H a) l
  | empty => simp
  | insert a S h ih =>
    --> a : γ;  h : a ∉ S;  ih : box I (fun w => ∑ a ∈ S, H a w) l = ∑ a ∈ S, box I (H a) l
    --> ⊢ box I (fun w => ∑ a ∈ insert a S, H a w) l = ∑ a ∈ insert a S, box I (H a) l
    simp only [Finset.sum_insert h]
    --> ⊢ box I (fun w => H a w + ∑ a ∈ S, H a w) l = box I (H a) l + ∑ a ∈ S, box I (H a) l
    rw [box_add I (hH a) (by fun_prop), ih]

theorem box_congr {I : Finset ι} {H K : (ι → ℝ) → ℝ} {l : ι → ℝ} (hl : ∀ i ∈ I, l i ≤ 1)
    (e : ∀ w, InBox I l w → H w = K w) : box I H l = box I K l := by
  induction I using Finset.induction_on_min generalizing H K with
  --> hl : ∀ i ∈ ∅, l i ≤ 1;  e : ∀ (w : ι → ℝ), InBox ∅ l w → H w = K w  ⊢ box ∅ H l = box ∅ K l
  | empty => simpa using e 0 (inBox_empty l)
  | insert i I h ih =>
    --> i : ι;  h : ∀ x ∈ I, i < x
    --> ih : ∀ {H K : (ι → ℝ) → ℝ}, (∀ i ∈ I, l i ≤ 1) → (∀ (w : ι → ℝ), InBox I l w → H w = K w) → box I H l = box I K l
    --> hl : ∀ i_1 ∈ insert i I, l i_1 ≤ 1;  e : ∀ (w : ι → ℝ), InBox (insert i I) l w → H w = K w
    --> ⊢ box (insert i I) H l = box (insert i I) K l
    simp only [box_insert h]
    --> ⊢ ∫ (s : ℝ) in l i..1, box I (fun w => H (update w i s)) l = ∫ (s : ℝ) in l i..1, box I (fun w => K (update w i s)) l
    refine intervalIntegral.integral_congr fun s hs => ?_
    --> s : ℝ;  hs : s ∈ Set.uIcc (l i) 1
    --> ⊢ box I (fun w => H (update w i s)) l = box I (fun w => K (update w i s)) l
    rw [Set.uIcc_of_le (hl i (by simp))] at hs
    --> hs : s ∈ Set.Icc (l i) 1
    exact ih (fun j hj => hl j (by simp [hj])) fun w hw => e _ (hw.ins hs)

theorem box_congr_lim {I : Finset ι} (H : (ι → ℝ) → ℝ) {l l' : ι → ℝ} (e : ∀ i ∈ I, l i = l' i) :
    box I H l = box I H l' := by
  induction I using Finset.induction_on_min generalizing H with
  --> e : ∀ i ∈ ∅, l i = l' i  ⊢ box ∅ H l = box ∅ H l'
  | empty => simp
  | insert i I h ih =>
    --> i : ι;  h : ∀ x ∈ I, i < x;  ih : ∀ (H : (ι → ℝ) → ℝ), (∀ i ∈ I, l i = l' i) → box I H l = box I H l'
    --> e : ∀ i_1 ∈ insert i I, l i_1 = l' i_1  ⊢ box (insert i I) H l = box (insert i I) H l'
    simp only [box_insert h, e i (by simp), fun H => ih H fun j hj => e j (by simp [hj])]

theorem box_nonneg {I : Finset ι} {H : (ι → ℝ) → ℝ} {l : ι → ℝ} (hl : ∀ i ∈ I, l i ≤ 1)
    (e : ∀ w, InBox I l w → 0 ≤ H w) : 0 ≤ box I H l := by
  induction I using Finset.induction_on_min generalizing H with
  --> hl : ∀ i ∈ ∅, l i ≤ 1;  e : ∀ (w : ι → ℝ), InBox ∅ l w → 0 ≤ H w  ⊢ 0 ≤ box ∅ H l
  | empty => simpa using e 0 (inBox_empty l)
  | insert i I h ih =>
    --> i : ι;  h : ∀ x ∈ I, i < x
    --> ih : ∀ {H : (ι → ℝ) → ℝ}, (∀ i ∈ I, l i ≤ 1) → (∀ (w : ι → ℝ), InBox I l w → 0 ≤ H w) → 0 ≤ box I H l
    --> hl : ∀ i_1 ∈ insert i I, l i_1 ≤ 1;  e : ∀ (w : ι → ℝ), InBox (insert i I) l w → 0 ≤ H w
    --> ⊢ 0 ≤ box (insert i I) H l
    simp only [box_insert h]
    --> ⊢ 0 ≤ ∫ (s : ℝ) in l i..1, box I (fun w => H (update w i s)) l
    exact intervalIntegral.integral_nonneg (hl i (by simp)) fun s hs =>
      ih (fun j hj => hl j (by simp [hj])) fun w hw => e _ (hw.ins hs)

theorem box_mono {I : Finset ι} {H K : (ι → ℝ) → ℝ} {l : ι → ℝ} (hH : Continuous H)
    (hK : Continuous K) (hl : ∀ i ∈ I, l i ≤ 1) (e : ∀ w, InBox I l w → H w ≤ K w) :
    box I H l ≤ box I K l := by
  have h := box_nonneg (H := fun w => K w + -H w) hl fun w hw => by linarith [e w hw]
  --> h : 0 ≤ box I (fun w => K w + -H w) l
  rw [box_add I hK (by fun_prop), box_neg] at h
  --> h : 0 ≤ box I K l + -box I H l
  linarith

theorem box_eq_zero {I : Finset ι} (H : (ι → ℝ) → ℝ) {l : ι → ℝ} {j : ι} (hj : j ∈ I)
    (e : l j = 1) : box I H l = 0 := by
  induction I using Finset.induction_on_min generalizing H with
  --> hj : j ∈ ∅  ⊢ box ∅ H l = 0
  | empty => simp at hj
  | insert i I h ih =>
    --> i : ι;  h : ∀ x ∈ I, i < x;  ih : ∀ (H : (ι → ℝ) → ℝ), j ∈ I → box I H l = 0;  hj : j ∈ insert i I
    --> ⊢ box (insert i I) H l = 0
    rw [box_insert h]
    --> ⊢ ∫ (s : ℝ) in l i..1, box I (fun w => H (update w i s)) l = 0
    rcases Finset.mem_insert.1 hj with rfl | hj
    --> h : ∀ x ∈ I, j < x;  hj : j ∈ insert j I
    --> ⊢ ∫ (s : ℝ) in l j..1, box I (fun w => H (update w j s)) l = 0
    · simp [e]
    --> hj : j ∈ I
    · simp [fun H => ih H hj]

/-- Carathéodory derivative in `t` at `c`, with a slope that is jointly continuous in a parameter. -/
def HasSlope {X : Type} [TopologicalSpace X] (c : ℝ) (F : ℝ → X → ℝ) (F' : X → ℝ) : Prop :=
  Continuous (F c) ∧ ∃ D : ℝ → X → ℝ, Continuous (uncurry D) ∧
    (∀ t x, F t x = F c x + (t - c) * D t x) ∧ ∀ x, D c x = F' x

namespace HasSlope
variable {X Y : Type} [TopologicalSpace X] [TopologicalSpace Y] {c : ℝ}
  {F : ℝ → X → ℝ} {F' F'' : X → ℝ}

theorem congr (h : HasSlope c F F') (e : ∀ x, F' x = F'' x) : HasSlope c F F'' := by
  rwa [← funext e]

theorem cont (h : HasSlope c F F') : Continuous F' := by
  obtain ⟨-, D, hD, -, e⟩ := h
  --> D : ℝ → X → ℝ;  hD : Continuous (uncurry D);  e : ∀ (x : X), D c x = F' x
  rw [← funext e]; /-> ⊢ Continuous (D c) -/ fun_prop

theorem const {f : X → ℝ} (hf : Continuous f) : HasSlope c (fun _ => f) fun _ => 0 :=
  ⟨hf, fun _ _ => 0, by fun_prop, by simp, by simp⟩

theorem ite (p : Prop) [Decidable p] {f : X → ℝ} (hf : Continuous f) :
    HasSlope c (fun t x => if p then t else f x) fun _ => if p then 1 else 0 := by
  split_ifs
  --> h✝ : p  ⊢ HasSlope c (fun t x => t) fun x => 1
  · exact ⟨by fun_prop, fun _ _ => 1, by fun_prop, by simp, by simp⟩
  --> h✝ : ¬p  ⊢ HasSlope c (fun t x => f x) fun x => 0
  · exact const hf

theorem pre (h : HasSlope c F F') {g : Y → X} (hg : Continuous g) :
    HasSlope c (fun t y => F t (g y)) fun y => F' (g y) := by
  obtain ⟨h0, D, hD, e, e'⟩ := h
  --> h0 : Continuous (F c);  D : ℝ → X → ℝ;  hD : Continuous (uncurry D)
  --> e : ∀ (t : ℝ) (x : X), F t x = F c x + (t - c) * D t x;  e' : ∀ (x : X), D c x = F' x
  exact ⟨h0.comp hg, fun t y => D t (g y), by fun_prop, fun t y => e _ _, fun y => e' _⟩

theorem mul (h : HasSlope c F F') {f : X → ℝ} (hf : Continuous f) :
    HasSlope c (fun t x => f x * F t x) fun x => f x * F' x := by
  obtain ⟨h0, D, hD, e, e'⟩ := h
  --> h0 : Continuous (F c);  D : ℝ → X → ℝ;  hD : Continuous (uncurry D)
  --> e : ∀ (t : ℝ) (x : X), F t x = F c x + (t - c) * D t x;  e' : ∀ (x : X), D c x = F' x
  refine ⟨hf.mul h0, fun t x => f x * D t x, by fun_prop, fun t x => ?_, by simp [e']⟩
  --> t : ℝ;  x : X
  --> ⊢ (fun t x => f x * F t x) t x = (fun t x => f x * F t x) c x + (t - c) * (fun t x => f x * D t x) t x
  dsimp only
  --> ⊢ f x * F t x = f x * F c x + (t - c) * (f x * D t x)
  rw [e t x]; /-> ⊢ f x * (F c x + (t - c) * D t x) = f x * F c x + (t - c) * (f x * D t x) -/ ring

theorem comp (h : HasSlope c F F') {g g' : ℝ → ℝ} (hg : ∀ y, HasDerivAt g (g' y) y)
    (hg' : Continuous g') : HasSlope c (fun t x => g (F t x)) fun x => g' (F c x) * F' x := by
  obtain ⟨h0, D, hD, e, e'⟩ := h
  --> h0 : Continuous (F c);  D : ℝ → X → ℝ;  hD : Continuous (uncurry D)
  --> e : ∀ (t : ℝ) (x : X), F t x = F c x + (t - c) * D t x;  e' : ∀ (x : X), D c x = F' x
  have hc : Continuous g := continuous_iff_continuousAt.2 fun y => (hg y).continuousAt
  refine ⟨hc.comp h0, fun t x => (∫ s in (0:ℝ)..1, g' (F c x + (t - c) * D t x * s)) * D t x,
    by fun_prop, fun t x => ?_, by simp [e']⟩
  --> t : ℝ;  x : X
  --> ⊢ (fun t x => g (F t x)) t x = (fun t x => g (F t x)) c x + (t - c) * (fun t x => (∫ (s : ℝ) in 0..1, g' (F c x + (t - c) * D t x * s)) * D t x) t x
  have h1 := intervalIntegral.mul_integral_comp_add_mul (f := g') (a := 0) (b := 1)
    ((t - c) * D t x) (F c x)
  --> h1 : (t - c) * D t x * ∫ (x_1 : ℝ) in 0..1, g' (F c x + (t - c) * D t x * x_1) = ∫ (x : ℝ) in F c x + (t - c) * D t x * 0..F c x + (t - c) * D t x * 1, g' x
  rw [intervalIntegral.integral_eq_sub_of_hasDerivAt (fun y _ => hg y)
    (hg'.intervalIntegrable _ _)] at h1
  --> h1 : … = g (F c x + (t - c) * D t x * 1) - g (F c x + (t - c) * D t x * 0)
  simp only [mul_one, mul_zero, add_zero] at h1
  --> h1 : … = g (F c x + (t - c) * D t x) - g (F c x)
  dsimp only
  --> ⊢ g (F t x) = g (F c x) + (t - c) * ((∫ (s : ℝ) in 0..1, g' (F c x + (t - c) * D t x * s)) * D t x)
  rw [e t x]
  --> ⊢ g (F c x + (t - c) * D t x) = …
  linear_combination -h1

theorem hasDerivAt (h : HasSlope c F F') (x : X) : HasDerivAt (fun t => F t x) (F' x) c := by
  obtain ⟨-, D, hD, e, e'⟩ := h
  --> D : ℝ → X → ℝ;  hD : Continuous (uncurry D);  e : ∀ (t : ℝ) (x : X), F t x = F c x + (t - c) * D t x
  --> e' : ∀ (x : X), D c x = F' x
  rw [hasDerivAt_iff_tendsto_slope, ← e']
  --> ⊢ Filter.Tendsto (slope (fun t => F t x) c) (nhdsWithin c {c}ᶜ) (nhds (D c x))
  have : Continuous fun t => D t x := by fun_prop
  refine (this.continuousAt.tendsto.mono_left nhdsWithin_le_nhds).congr' ?_
  --> ⊢ (fun t => D t x) =ᶠ[nhdsWithin c {c}ᶜ] slope (fun t => F t x) c
  filter_upwards [self_mem_nhdsWithin] with t ht
  --> t : ℝ;  ht : t ∈ {c}ᶜ  ⊢ D t x = slope (fun t => F t x) c t
  have : t - c ≠ 0 := sub_ne_zero.2 ht
  rw [slope_def_field, e t x]
  --> ⊢ D t x = (F c x + (t - c) * D t x - F c x) / (t - c)
  field_simp
  --> ⊢ D t x * (t - c) = F c x + D t x * (t - c) - F c x
  ring

theorem tail {G : ℝ → X → ℝ → ℝ} {G' : X → ℝ → ℝ}
    (hG : HasSlope c (fun t (p : X × ℝ) => G t p.1 p.2) fun p => G' p.1 p.2) (h : HasSlope c F F') :
    HasSlope c (fun t x => ∫ s in F t x..1, G t x s)
      fun x => (∫ s in F c x..1, G' x s) - F' x * G c x (F c x) := by
  obtain ⟨h0, D, hD, e, e'⟩ := h
  --> h0 : Continuous (F c);  D : ℝ → X → ℝ;  hD : Continuous (uncurry D)
  --> e : ∀ (t : ℝ) (x : X), F t x = F c x + (t - c) * D t x;  e' : ∀ (x : X), D c x = F' x
  obtain ⟨g0, E, hE, f, f'⟩ := hG
  --> g0 : Continuous ((fun t p => G t p.1 p.2) c);  E : ℝ → X × ℝ → ℝ;  hE : Continuous (uncurry E)
  --> f : ∀ (t : ℝ) (x : X × ℝ), (fun t p => G t p.1 p.2) t x = (fun t p => G t p.1 p.2) c x + (t - c) * E t x
  --> f' : ∀ (x : X × ℝ), E c x = (fun p => G' p.1 p.2) x
  have g0 : Continuous (uncurry (G c)) := g0
  have g1 : Continuous fun p : ℝ × X =>
      ∫ s in F c p.2 + (p.1 - c) * D p.1 p.2..1, E p.1 (p.2, s) :=
    continuous_tail (by fun_prop) (by fun_prop)
  have g2 : Continuous fun p : ℝ × X =>
      ∫ s in (0:ℝ)..1, G c p.2 (F c p.2 + (p.1 - c) * D p.1 p.2 * s) :=
    intervalIntegral.continuous_parametric_intervalIntegral_of_continuous'
      (f := fun (p : ℝ × X) s => G c p.2 (F c p.2 + (p.1 - c) * D p.1 p.2 * s))
      (g0.comp₂ (e := fun q : (ℝ × X) × ℝ => q.1.2) (by fun_prop) (by fun_prop)) _ _
  refine ⟨continuous_tail g0 h0, fun t x => (∫ s in F c x + (t - c) * D t x..1, E t (x, s)) -
    D t x * ∫ s in (0:ℝ)..1, G c x (F c x + (t - c) * D t x * s), g1.sub (hD.mul g2),
    fun t x => ?_, by simp [e', f']⟩
  --> t : ℝ;  x : X
  --> ⊢ … t x = (fun t x => ∫ (s : ℝ) in F t x..1, G t x s) c x + (t - c) * (fun t x => (∫ (s : ℝ) in F c x + (t - c) * D t x..1, E t (x, s)) - D t x * ∫ (s : ℝ) in 0..1, G c x (F c x + (t - c) * D t x * s)) t x
  have h1 := intervalIntegral.mul_integral_comp_add_mul (f := G c x) (a := 0) (b := 1)
    ((t - c) * D t x) (F c x)
  --> h1 : (t - c) * D t x * ∫ (x_1 : ℝ) in 0..1, G c x (F c x + (t - c) * D t x * x_1) = ∫ (x_1 : ℝ) in F c x + (t - c) * D t x * 0..F c x + (t - c) * D t x * 1, G c x x_1
  have hc : Continuous (G c x) := g0.comp₂ continuous_const continuous_id
  have h2 := intervalIntegral.integral_add_adjacent_intervals (μ := volume)
    (hc.intervalIntegrable (F c x) (F c x + (t - c) * D t x)) (hc.intervalIntegrable _ 1)
  --> h2 : (∫ (x_1 : ℝ) in F c x..F c x + (t - c) * D t x, G c x x_1) + ∫ (x_1 : ℝ) in F c x + (t - c) * D t x..1, G c x x_1 = ∫ (x_1 : ℝ) in F c x..1, G c x x_1
  simp only [mul_one, mul_zero, add_zero] at h1
  --> h1 : … = ∫ (x_1 : ℝ) in F c x..F c x + (t - c) * D t x, G c x x_1
  have h3 : ∀ s, G t x s = G c x s + (t - c) * E t (x, s) := fun s => f t (x, s)
  simp only [h3]
  --> ⊢ ∫ (s : ℝ) in F t x..1, G c x s + (t - c) * E t (x, s) = (∫ (s : ℝ) in F c x..1, G c x s) + (t - c) * (… - …)
  rw [e t x, intervalIntegral.integral_add (hc.intervalIntegrable _ _)
    (Continuous.intervalIntegrable (by fun_prop) _ _), intervalIntegral.integral_const_mul]
  --> ⊢ (∫ (x_1 : ℝ) in F c x + (t - c) * D t x..1, G c x x_1) + (t - c) * ∫ (x_1 : ℝ) in F c x + (t - c) * D t x..1, E t (x, x_1) = …
  linear_combination h1 + h2

theorem ofBox (I : Finset ι) {H : ℝ → X → (ι → ℝ) → ℝ} {H' : X → (ι → ℝ) → ℝ}
    {l : ℝ → X → ι → ℝ} {l' : ι → ℝ}
    (hH : HasSlope c (fun t (p : X × (ι → ℝ)) => H t p.1 p.2) fun p => H' p.1 p.2)
    (hl : ∀ i, HasSlope c (fun t x => l t x i) fun _ => l' i) :
    HasSlope c (fun t x => box I (H t x) (l t x)) fun x => box I (H' x) (l c x) -
      ∑ i ∈ I, l' i * box (I.erase i) (fun w => H c x (update w i (l c x i))) (l c x) := by
  induction I using Finset.induction_on_min generalizing X with
  --> ⊢ HasSlope c (fun t x => box ∅ (H t x) (l t x)) fun x => box ∅ (H' x) (l c x) - ∑ i ∈ ∅, l' i * box (∅.erase i) … (l c x)
  | empty => simpa using hH.pre (g := fun x => (x, 0)) (by fun_prop)
  | insert i I h ih =>
    --> i : ι;  h : ∀ x ∈ I, i < x
    --> ih : ∀ {X : Type} [inst : TopologicalSpace X] {H : ℝ → X → (ι → ℝ) → ℝ} {H' : X → (ι → ℝ) → ℝ} {l : ℝ → X → ι → ℝ}, (HasSlope c (fun t p => H t p.1 p.2) fun p => H' p.1 p.2) → (∀ (i : ι), HasSlope c (fun t x => l t x i) fun x => l' i) → HasSlope c (fun t x => box I (H t x) (l t x)) fun x => box I (H' x) (l c x) - ∑ i ∈ I, l' i * box (I.erase i) (fun w => H c x (update w i (l c x i))) (l c x)
    --> ⊢ HasSlope c (fun t x => box (insert i I) (H t x) (l t x)) fun x => box (insert i I) (H' x) (l c x) - ∑ i_1 ∈ insert i I, l' i_1 * box ((insert i I).erase i_1) (fun w => H c x (update w i_1 (l c x i_1))) (l c x)
    have h1 := ih (X := X × ℝ) (H := fun t p w => H t p.1 (update w i p.2))
      (H' := fun p w => H' p.1 (update w i p.2)) (l := fun t p => l t p.1)
      (hH.pre (g := fun q : (X × ℝ) × (ι → ℝ) => (q.1.1, update q.2 i q.1.2)) (by fun_prop))
      fun j => (hl j).pre continuous_fst
    --> h1 : HasSlope c (fun t x => box I (fun w => H t x.1 (update w i x.2)) (l t x.1)) fun x => box I (fun w => H' x.1 (update w i x.2)) (l c x.1) - ∑ i_1 ∈ I, l' i_1 * box (I.erase i_1) (fun w => H c x.1 (update (update w i_1 (l c x.1 i_1)) i x.2)) (l c x.1)
    simp only [box_insert h]
    --> ⊢ HasSlope c (fun t x => ∫ (s : ℝ) in l t x i..1, box I (fun w => H t x (update w i s)) (l t x)) fun x => (∫ (s : ℝ) in l c x i..1, box I (fun w => H' x (update w i s)) (l c x)) - …
    refine (tail (G := fun t x s => box I (fun w => H t x (update w i s)) (l t x))
      (G' := fun x s => box I (fun w => H' x (update w i s)) (l c x) - ∑ j ∈ I, l' j *
        box (I.erase j) (fun w => H c x (update (update w j (l c x j)) i s)) (l c x))
      h1 (hl i)).congr fun x => ?_
    --> x : X
    --> ⊢ (∫ (s : ℝ) in l c x i..1, … - ∑ j ∈ I, l' j * box (I.erase j) (fun w => H c x (update (update w j (l c x j)) i s)) (l c x)) - l' i * box I (fun w => H c x (update w i (l c x i))) (l c x) = (∫ (s : ℝ) in l c x i..1, box I (fun w => H' x (update w i s)) (l c x)) - …
    have c1 : Continuous (H c x) := hH.1.comp (Continuous.prodMk_right x)
    have c2 : Continuous (H' x) := hH.cont.comp (Continuous.prodMk_right x)
    rw [intervalIntegral.integral_sub (Continuous.intervalIntegrable (by fun_prop) _ _)
      (Continuous.intervalIntegrable (by fun_prop) _ _), intervalIntegral.integral_finsetSum
      fun j _ => Continuous.intervalIntegrable (by fun_prop) _ _,
      Finset.sum_insert (notMem_of_lt h), Finset.erase_insert (notMem_of_lt h), sub_sub, add_comm]
    --> ⊢ (∫ (x_1 : ℝ) in l c x i..1, box I (fun w => H' x (update w i x_1)) (l c x)) - (… + ∑ i_1 ∈ I, ∫ (x_1 : ℝ) in l c x i..1, l' i_1 * box (I.erase i_1) (fun w => H c x (update (update w i_1 (l c x i_1)) i x_1)) (l c x)) = … - (l' i * box I (fun w => H c x (update w i (l c x i))) (l c x) + ∑ x_1 ∈ I, l' x_1 * box ((insert i I).erase x_1) (fun w => H c x (update w x_1 (l c x x_1))) (l c x))
    congr 2
    --> ⊢ ∑ i_1 ∈ I, ∫ (x_1 : ℝ) in l c x i..1, l' i_1 * box (I.erase i_1) (fun w => H c x (update (update w i_1 (l c x i_1)) i x_1)) (l c x) = ∑ x_1 ∈ I, l' x_1 * box ((insert i I).erase x_1) (fun w => H c x (update w x_1 (l c x x_1))) (l c x)
    refine Finset.sum_congr rfl fun j hj => ?_
    --> j : ι;  hj : j ∈ I
    --> ⊢ ∫ (x_1 : ℝ) in l c x i..1, l' j * box (I.erase j) (fun w => H c x (update (update w j (l c x j)) i x_1)) (l c x) = l' j * box ((insert i I).erase j) (fun w => H c x (update w j (l c x j))) (l c x)
    rw [intervalIntegral.integral_const_mul, Finset.erase_insert_of_ne (h j hj).ne,
      box_insert fun k hk => h k (Finset.mem_of_mem_erase hk)]
    --> ⊢ l' j * ∫ (x_1 : ℝ) in l c x i..1, … = l' j * ∫ (s : ℝ) in l c x i..1, box (I.erase j) (fun w => H c x (update (update w i s) j (l c x j))) (l c x)
    simp only [update_comm (h j hj).ne]

end HasSlope

/-- Moving some of the lower limits together. -/
theorem hasSlope_box_lim {X : Type} [TopologicalSpace X] (I : Finset ι) {H : (ι → ℝ) → ℝ}
    (hH : Continuous H) (p : ι → Prop) [DecidablePred p] {l : X → ι → ℝ} (hl : Continuous l) (c : ℝ) :
    HasSlope c (fun t x => box I H fun i => if p i then t else l x i) fun x =>
      -∑ i ∈ I with p i, box (I.erase i) (fun w => H (update w i c))
        fun i => if p i then c else l x i := by
  refine (HasSlope.ofBox I (H := fun _ _ => H) (H' := fun _ _ => 0) (.const (by fun_prop))
    fun i => .ite (p i) (f := fun x => l x i) (by fun_prop)).congr fun x => ?_
  --> x : X
  --> ⊢ ((box I (fun x => 0) fun i => if p i then c else l x i) - ∑ i ∈ I, (if p i then 1 else 0) * box (I.erase i) (fun w => H (update w i (if p i then c else l x i))) fun i => if p i then c else l x i) = …
  simp +contextual [Finset.sum_filter]

theorem hasDerivAt_box_diag (I : Finset ι) {H : ℝ → (ι → ℝ) → ℝ} {H' : (ι → ℝ) → ℝ} {c : ℝ}
    (hH : HasSlope c H H') :
    HasDerivAt (fun t => box I (H t) fun _ => t) (box I H' (fun _ => c) -
      ∑ i ∈ I, box (I.erase i) (fun w => H c (update w i c)) fun _ => c) c := by
  simpa using (HasSlope.ofBox (X := Unit) I (H := fun t _ => H t) (H' := fun _ => H')
    (hH.pre continuous_snd) fun i => .ite True (f := fun _ => 0) (by fun_prop)).hasDerivAt ()

theorem hasDerivAt_box_one {I : Finset ι} {H : (ι → ℝ) → ℝ} (hH : Continuous H) {j : ι}
    (hj : j ∈ I) (l : ι → ℝ) :
    HasDerivAt (fun t => box I H (update l j t))
      (-box (I.erase j) (fun w => H (update w j (l j))) l) (l j) := by
  have h := (hasSlope_box_lim (X := Unit) I hH (· = j) (l := fun _ => l) (by fun_prop)
    (l j)).hasDerivAt ()
  --> h : HasDerivAt (fun t => box I H fun i => if i = j then t else l i) (-∑ i ∈ I with i = j, box (I.erase i) (fun w => H (update w i (l j))) fun i => if i = j then l j else l i) (l j)
  simpa [← update_apply, Finset.filter_eq', hj] using h

end
end Temple
end

section -- Temple.Alg
/-! Elementary inequalities for the hypercontractivity proof. -/

namespace Temple
open Filter Topology

theorem exists_root {x : ℝ} (hx : 0 ≤ x) (n : ℕ) [NeZero n] : ∃ y, 0 ≤ y ∧ y ^ n = x :=
  ⟨x ^ (n⁻¹ : ℝ), by positivity, Real.rpow_inv_natCast_pow hx (NeZero.ne n)⟩

theorem amgm_nine {x a b : ℝ} (ha : 0 ≤ a) (hb : 0 ≤ b) (h : x ^ 9 ≤ a ^ 5 * b ^ 4) :
    9 * x ≤ 5 * a + 4 * b := by
  have h1 := Real.geom_mean_le_arith_mean2_weighted (w₁ := 5 / 9) (w₂ := 4 / 9) (by norm_num)
    (by norm_num) ha hb (by norm_num)
  --> h1 : a ^ (5 / 9) * b ^ (4 / 9) ≤ 5 / 9 * a + 4 / 9 * b
  have h2 : x ≤ a ^ (5 / 9 : ℝ) * b ^ (4 / 9 : ℝ) := by
    refine le_of_pow_le_pow_left₀ (n := 9) (by norm_num) (by positivity) ?_
    --> ⊢ x ^ 9 ≤ (a ^ (5 / 9) * b ^ (4 / 9)) ^ 9
    rw [mul_pow, ← Real.rpow_mul_natCast ha, ← Real.rpow_mul_natCast hb]
    --> ⊢ x ^ 9 ≤ a ^ (5 / 9 * ↑9) * b ^ (4 / 9 * ↑9)
    norm_num
    --> ⊢ x ^ 9 ≤ a ^ 5 * b ^ 4
    exact h
  linarith

theorem amgm_four {γ : Type} (S : Finset γ) (hS : S.card ≤ 4) {z : γ → ℝ} (hz : ∀ i, 0 ≤ z i) :
    4 * ∏ i ∈ S, z i ≤ 4 + ∑ i ∈ S, (z i ^ 4 - 1) := by
  have hc : (S.card : ℝ) ≤ 4 := by exact_mod_cast hS
  have h := Real.geom_mean_le_arith_mean_weighted S.insertNone
    (fun o => o.elim (1 - S.card / 4) fun _ => ((4 : ℕ) : ℝ)⁻¹) (fun o => o.elim 1 fun i => z i ^ 4)
    (by rintro (_ | i) _ <;> simp; linarith) (by simp; /-> ⊢ 1 - ↑S.card / 4 + ↑S.card * 4⁻¹ = 1 -/ ring)
    (by rintro (_ | i) _ <;> simp; /-> i : γ;  a✝ : some i ∈ Finset.insertNone S  ⊢ 0 ≤ z i ^ 4 -/ positivity)
  --> h : (∏ i ∈ Finset.insertNone S, (i.elim 1 fun i => z i ^ 4) ^ i.elim (1 - ↑S.card / 4) fun x => (↑4)⁻¹) ≤ ∑ i ∈ Finset.insertNone S, (i.elim (1 - ↑S.card / 4) fun x => (↑4)⁻¹) * i.elim 1 fun i => z i ^ 4
  simp only [Finset.prod_insertNone, Finset.sum_insertNone, Option.elim, Real.one_rpow,
    Real.pow_rpow_inv_natCast (hz _) (by norm_num : 4 ≠ 0), ← Finset.mul_sum] at h
  --> h : 1 * ∏ x ∈ S, z x ≤ (1 - ↑S.card / 4) * 1 + (↑4)⁻¹ * ∑ i ∈ S, z i ^ 4
  simp only [Finset.sum_sub_distrib, Finset.sum_const, nsmul_eq_mul]
  --> ⊢ 4 * ∏ i ∈ S, z i ≤ 4 + (∑ x ∈ S, z x ^ 4 - ↑S.card * 1)
  push_cast at h
  --> h : 1 * ∏ x ∈ S, z x ≤ (1 - ↑S.card / 4) * 1 + 4⁻¹ * ∑ i ∈ S, z i ^ 4
  linarith

theorem amgm_pow {N : ℕ} (hN : N ≤ 4) {x : ℝ} (hx : 0 ≤ x) : x ^ N ≤ ((4 - N + N * x) / 4) ^ 4 := by
  obtain ⟨y, hy, rfl⟩ := exists_root hx 4
  --> y : ℝ;  hy : 0 ≤ y;  hx : 0 ≤ y ^ 4  ⊢ (y ^ 4) ^ N ≤ ((4 - ↑N + ↑N * y ^ 4) / 4) ^ 4
  have h := amgm_four (Finset.range N) (by simpa) (z := fun _ => y) fun _ => hy
  --> h : 4 * ∏ i ∈ Finset.range N, y ≤ 4 + ∑ i ∈ Finset.range N, (y ^ 4 - 1)
  simp only [Finset.prod_const, Finset.sum_const, Finset.card_range, nsmul_eq_mul] at h
  --> h : 4 * y ^ N ≤ 4 + ↑N * (y ^ 4 - 1)
  rw [pow_right_comm]
  --> ⊢ (y ^ N) ^ 4 ≤ ((4 - ↑N + ↑N * y ^ 4) / 4) ^ 4
  gcongr
  --> ⊢ y ^ N ≤ (4 - ↑N + ↑N * y ^ 4) / 4
  linarith

/-- The cone of Hölder's inequality with weights `5/9`, `4/9`. -/
def Hol (X P R : ℝ) : Prop := 0 ≤ P ∧ 0 ≤ R ∧ X ^ 9 ≤ P ^ 5 * R ^ 4

theorem Hol.young {X P R : ℝ} (h : Hol X P R) {l : ℝ} (hl : 0 < l) :
    9 * X ≤ 5 * l ^ 4 * P + 4 / l ^ 5 * R := by
  obtain ⟨hP, hR, h⟩ := h
  --> hP : 0 ≤ P;  hR : 0 ≤ R;  h : X ^ 9 ≤ P ^ 5 * R ^ 4
  refine (amgm_nine (a := l ^ 4 * P) (b := R / l ^ 5) (by positivity) (by positivity)
    (h.trans_eq ?_)).trans_eq ?_ <;> field_simp

theorem Hol.of_young {X P R : ℝ} (hP : 0 ≤ P) (hR : 0 ≤ R)
    (h : ∀ l : ℝ, 0 < l → 9 * X ≤ 5 * l ^ 4 * P + 4 / l ^ 5 * R) : Hol X P R := by
  refine ⟨hP, hR, ?_⟩
  --> ⊢ X ^ 9 ≤ P ^ 5 * R ^ 4
  rcases le_or_gt X 0 with hX | hX
  --> hX : X ≤ 0
  · exact (Odd.pow_nonpos (by decide) hX).trans (by positivity)
  --> hX : 0 < X
  have hc : Continuous fun p : ℝ => p ^ 5 * R ^ 4 := by fun_prop
  refine ge_of_tendsto ((hc.tendsto P).mono_left (nhdsWithin_le_nhds (s := Set.Ioi P))) ?_
  --> ⊢ ∀ᶠ (c : ℝ) in 𝓝[>] P, X ^ 9 ≤ c ^ 5 * R ^ 4
  filter_upwards [self_mem_nhdsWithin] with p (hp : P < p)
  --> p : ℝ;  hp : P < p  ⊢ X ^ 9 ≤ p ^ 5 * R ^ 4
  have hp0 : 0 < p := hP.trans_lt hp
  obtain ⟨l, hl, e⟩ := exists_root (div_pos hX hp0).le 4
  --> l : ℝ;  hl : 0 ≤ l;  e : l ^ 4 = X / p
  obtain rfl : l ^ 4 * p = X := by rw [e]; /-> ⊢ X / p * p = X -/ field_simp
  --> ⊢ (l ^ 4 * p) ^ 9 ≤ p ^ 5 * R ^ 4
  have hl : 0 < l := hl.lt_of_ne' (by rintro rfl; /-> hl : 0 ≤ 0;  h : ∀ (l : ℝ), 0 < l → 9 * (0 ^ 4 * p) ≤ 5 * l ^ 4 * P + 4 / l ^ 5 * R;  hX : 0 < 0 ^ 4 * p;  e : 0 ^ 4 = 0 ^ 4 * p / p  ⊢ False -/ simp at hX)
  have h1 : l ^ 4 * p ≤ R / l ^ 5 := by
    have : l ^ 4 * P ≤ l ^ 4 * p := by gcongr
    linear_combination (1 / 4) * h l hl + (5 / 4) * this
  calc _ = (l ^ 4 * p) ^ 5 * (l ^ 4 * p) ^ 4 := by ring
    _ ≤ (l ^ 4 * p) ^ 5 * (R / l ^ 5) ^ 4 := by gcongr
    _ = _ := by field_simp

theorem Hol.smul {X P R c : ℝ} (h : Hol X P R) (hc : 0 ≤ c) : Hol (c * X) (c * P) (c * R) :=
  ⟨mul_nonneg hc h.1, mul_nonneg hc h.2.1, by linear_combination c ^ 9 * h.2.2⟩

theorem Hol.sum {γ : Type} {S : Finset γ} {X P R : γ → ℝ} (h : ∀ i ∈ S, Hol (X i) (P i) (R i)) :
    Hol (∑ i ∈ S, X i) (∑ i ∈ S, P i) (∑ i ∈ S, R i) := by
  refine .of_young (Finset.sum_nonneg fun i hi => (h i hi).1)
    (Finset.sum_nonneg fun i hi => (h i hi).2.1) fun l hl => ?_
  --> l : ℝ;  hl : 0 < l  ⊢ 9 * ∑ i ∈ S, X i ≤ 5 * l ^ 4 * ∑ i ∈ S, P i + 4 / l ^ 5 * ∑ i ∈ S, R i
  simp only [Finset.mul_sum, ← Finset.sum_add_distrib]
  --> ⊢ ∑ i ∈ S, 9 * X i ≤ ∑ x ∈ S, (5 * l ^ 4 * P x + 4 / l ^ 5 * R x)
  exact Finset.sum_le_sum fun i hi => (h i hi).young hl

theorem Hol.ofBox {ι : Type} [LinearOrder ι] {I : Finset ι} {X P R : (ι → ℝ) → ℝ} {a : ι → ℝ}
    (hX : Continuous X) (hP : Continuous P) (hR : Continuous R) (ha : ∀ i ∈ I, a i ≤ 1)
    (h : ∀ w, Hol (X w) (P w) (R w)) : Hol (box I X a) (box I P a) (box I R a) := by
  refine .of_young (box_nonneg ha fun w _ => (h w).1) (box_nonneg ha fun w _ => (h w).2.1)
    fun l hl => ?_
  --> l : ℝ;  hl : 0 < l  ⊢ 9 * box I X a ≤ 5 * l ^ 4 * box I P a + 4 / l ^ 5 * box I R a
  simp only [← box_const_mul]
  --> ⊢ box I (fun w => 9 * X w) a ≤ box I (fun w => 5 * l ^ 4 * P w) a + box I (fun w => 4 / l ^ 5 * R w) a
  rw [← box_add I (by fun_prop) (by fun_prop)]
  --> ⊢ box I (fun w => 9 * X w) a ≤ box I (fun w => 5 * l ^ 4 * P w + 4 / l ^ 5 * R w) a
  exact box_mono (by fun_prop) (by fun_prop) ha fun w _ => (h w).young hl

theorem Hol.rpow {a b : ℝ} (ha : 0 ≤ a) (hb : 0 ≤ b) :
    Hol (a ^ (5 / 4 : ℝ) * b) (a ^ (9 / 4 : ℝ)) (b ^ (9 / 4 : ℝ)) := by
  refine ⟨by positivity, by positivity, ?_⟩
  --> ⊢ (a ^ (5 / 4) * b) ^ 9 ≤ (a ^ (9 / 4)) ^ 5 * (b ^ (9 / 4)) ^ 4
  simp only [mul_pow, ← Real.rpow_mul_natCast ha, ← Real.rpow_mul_natCast hb]
  --> ⊢ a ^ (5 / 4 * ↑9) * b ^ 9 ≤ a ^ (9 / 4 * ↑5) * b ^ (9 / 4 * ↑4)
  norm_num

/-- The contribution of one site to the Bellman inequality. -/
theorem site_bound {X P Y Yu M Mu Gu L t τ θ k z : ℝ} {N : ℕ} (hN : N ≤ 4) (ht : 0 < t)
    (hτ : 0 ≤ τ) (hθ : 0 < θ) (hk : 0 < k) (hz : z ^ 4 = k⁻¹) (hY : 0 < Y) (hL : 0 < L)
    (hG : 0 ≤ Gu) (h1 : Hol X P (t ^ N * (θ⁻¹ * z) * Yu)) (h2 : M * P ≤ k * (τ ^ N * Mu) * Y)
    (h3 : Mu * Yu ^ 4 ≤ Gu ^ 5) (h4 : M * Y ^ 4 = L ^ 5) :
    9 * X - (4 - N + N * (τ / t)) / θ * P ≤ 5 * Y / L * (t ^ N * Gu) := by
  obtain ⟨hP, -, h1⟩ := h1
  --> hP : 0 ≤ P;  h1 : X ^ 9 ≤ P ^ 5 * (t ^ N * (θ⁻¹ * z) * Yu) ^ 4
  obtain rfl : M = L ^ 5 / Y ^ 4 := by rw [← h4]; /-> ⊢ M = M * Y ^ 4 / Y ^ 4 -/ field_simp
  have hN' : (0 : ℝ) ≤ 4 - N := by rw [sub_nonneg]; /-> ⊢ ↑N ≤ 4 -/ exact_mod_cast hN
  rw [← le_div_iff₀' (by positivity)] at h2
  --> h2 : P ≤ k * (τ ^ N * Mu) * Y / (L ^ 5 / Y ^ 4)
  have h5 := amgm_pow hN (div_nonneg hτ ht.le)
  --> h5 : (τ / t) ^ N ≤ ((4 - ↑N + ↑N * (τ / t)) / 4) ^ 4
  have h6 : X ^ 9 ≤ (Y / L * (t ^ N * Gu)) ^ 5 * ((4 - N + N * (τ / t)) / 4 * (P / θ)) ^ 4 :=
    calc _ ≤ P * (P ^ 4 * (t ^ N * (θ⁻¹ * z) * Yu) ^ 4) := by linear_combination h1
      _ ≤ k * (τ ^ N * Mu) * Y / (L ^ 5 / Y ^ 4) * (P ^ 4 * (t ^ N * (θ⁻¹ * z) * Yu) ^ 4) := by
        gcongr
      _ = Mu * Yu ^ 4 * (τ / t) ^ N * ((Y / L * t ^ N) ^ 5 * (P / θ) ^ 4) := by
        simp only [mul_pow, div_pow, hz]; /-> ⊢ … * (P ^ 4 * ((t ^ N) ^ 4 * (θ⁻¹ ^ 4 * k⁻¹) * Yu ^ 4)) = Mu * Yu ^ 4 * (τ ^ N / t ^ N) * (Y ^ 5 / L ^ 5 * (t ^ N) ^ 5 * (P ^ 4 / θ ^ 4)) -/ field_simp
      _ ≤ Gu ^ 5 * ((4 - N + N * (τ / t)) / 4) ^ 4 * ((Y / L * t ^ N) ^ 5 * (P / θ) ^ 4) := by
        gcongr ?_ * ?_ * _
      _ = _ := by ring
  linear_combination amgm_nine (by positivity) (by positivity) h6

theorem deriv_nonpos_of_max {f : ℝ → ℝ} {d t : ℝ} (h : HasDerivAt f d t) (ht : t < 1)
    (hm : ∀ s, t ≤ s → s ≤ 1 → f s ≤ f t) : d ≤ 0 := by
  refine le_of_tendsto (h.tendsto_slope.mono_left (nhdsGT_le_nhdsNE t)) ?_
  --> ⊢ ∀ᶠ (c : ℝ) in 𝓝[>] t, slope f t c ≤ 0
  filter_upwards [Ioo_mem_nhdsGT ht] with s hs
  --> s : ℝ;  hs : s ∈ Set.Ioo t 1  ⊢ slope f t s ≤ 0
  rw [slope_def_field]
  --> ⊢ (f s - f t) / (s - t) ≤ 0
  exact div_nonpos_of_nonpos_of_nonneg (sub_nonpos.2 (hm s hs.1.le hs.2.le)) (sub_nonneg.2 hs.1.le)

theorem hasDerivAt_prod_log {γ : Type} (S : Finset γ) {f : γ → ℝ → ℝ} {d : γ → ℝ} {t : ℝ}
    (h : ∀ i, HasDerivAt (f i) (d i * f i t) t) :
    HasDerivAt (fun s => ∏ i ∈ S, f i s) ((∑ i ∈ S, d i) * ∏ i ∈ S, f i t) t := by
  classical
  induction S using Finset.induction_on with
  --> ⊢ HasDerivAt (fun s => ∏ i ∈ ∅, f i s) ((∑ i ∈ ∅, d i) * ∏ i ∈ ∅, f i t) t
  | empty => simpa using hasDerivAt_const t (1 : ℝ)
  | insert a S ha ih =>
    --> a : γ;  ha : a ∉ S;  ih : HasDerivAt (fun s => ∏ i ∈ S, f i s) ((∑ i ∈ S, d i) * ∏ i ∈ S, f i t) t
    --> ⊢ HasDerivAt (fun s => ∏ i ∈ insert a S, f i s) ((∑ i ∈ insert a S, d i) * ∏ i ∈ insert a S, f i t) t
    simp only [Finset.sum_insert ha, Finset.prod_insert ha]
    --> ⊢ HasDerivAt (fun s => f a s * ∏ i ∈ S, f i s) ((d a + ∑ i ∈ S, d i) * (f a t * ∏ i ∈ S, f i t)) t
    exact ((h a).fun_mul ih).congr_deriv (by ring)

theorem exists_touch {X : Type} [TopologicalSpace X] {K : Set X} (hK : IsCompact K) {F G : X → ℝ}
    (hF : ContinuousOn F K) (hG : Continuous G) (h0 : ∀ p ∈ K, 0 ≤ F p) {q : X} (hq : q ∈ K)
    (h : G q ^ 5 < F q) :
    ∃ c > 0, ∃ p ∈ K, F p = (G p + c) ^ 5 ∧ ∀ p' ∈ K, F p' ≤ (G p' + c) ^ 5 := by
  obtain ⟨p, hp, hm⟩ := hK.exists_isMaxOn ⟨q, hq⟩
    ((hF.rpow_const (p := ((5 : ℕ) : ℝ)⁻¹) fun _ _ => .inr (by positivity)).sub hG.continuousOn)
  --> p : X;  hp : p ∈ K;  hm : IsMaxOn ((fun x => F x ^ (↑5)⁻¹) - G) K p
  have e := fun p hp => Real.rpow_inv_natCast_pow (h0 p hp) (by norm_num : 5 ≠ 0)
  --> e : ∀ p ∈ K, (F p ^ (↑5)⁻¹) ^ 5 = F p
  simp only [isMaxOn_iff, Pi.sub_apply] at hm
  --> hm : ∀ x ∈ K, F x ^ (↑5)⁻¹ - G x ≤ F p ^ (↑5)⁻¹ - G p
  refine ⟨F p ^ ((5 : ℕ) : ℝ)⁻¹ - G p, ?_, p, hp, ?_, fun p' hp' => ?_⟩
  --> ⊢ F p ^ (↑5)⁻¹ - G p > 0
  · rw [← e q hq, (by decide : Odd 5).pow_lt_pow] at h
    --> h : G q < F q ^ (↑5)⁻¹
    linarith [hm q hq]
  --> ⊢ F p = (G p + (F p ^ (↑5)⁻¹ - G p)) ^ 5
  · rw [add_sub_cancel, e p hp]
  --> p' : X;  hp' : p' ∈ K  ⊢ F p' ≤ (G p' + (F p ^ (↑5)⁻¹ - G p)) ^ 5
  · rw [← e p' hp', (by decide : Odd 5).pow_le_pow]
    --> ⊢ F p' ^ (↑5)⁻¹ ≤ G p' + (F p ^ (↑5)⁻¹ - G p)
    linarith [hm p' hp']

theorem sum_powerset_erase {β : Type} [DecidableEq β] (V : Finset β)
    (F : Finset β → Finset β → β → ℝ) :
    ∑ Q ∈ V.powerset, ∑ v ∈ Q, F Q (Q.erase v) v =
      ∑ Q ∈ V.powerset, ∑ v ∈ V \ Q, F (insert v Q) Q v := by
  rw [Finset.sum_sigma', Finset.sum_sigma']
  --> ⊢ ∑ x ∈ V.powerset.sigma fun Q => Q, F x.fst (x.fst.erase x.snd) x.snd = ∑ x ∈ V.powerset.sigma (sdiff V), F (insert x.snd x.fst) x.fst x.snd
  refine Finset.sum_nbij' (fun p => ⟨p.1.erase p.2, p.2⟩) (fun p => ⟨insert p.2 p.1, p.2⟩)
    ?_ ?_ ?_ ?_ ?_ <;> rintro ⟨Q, v⟩ h <;>
    simp only [Finset.mem_sigma, Finset.mem_powerset, Finset.mem_sdiff] at h ⊢
  --> Q : Finset β;  v : β;  h : Q ⊆ V ∧ v ∈ Q  ⊢ Q.erase v ⊆ V ∧ v ∈ V ∧ v ∉ Q.erase v
  · exact ⟨(Finset.erase_subset _ _).trans h.1, h.1 h.2, by simp⟩
  --> Q : Finset β;  v : β;  h : Q ⊆ V ∧ v ∈ V ∧ v ∉ Q  ⊢ insert v Q ⊆ V ∧ v ∈ insert v Q
  · exact ⟨Finset.insert_subset h.2.1 h.1, by simp⟩
  --> Q : Finset β;  v : β;  h : Q ⊆ V ∧ v ∈ Q  ⊢ ⟨insert v (Q.erase v), v⟩ = ⟨Q, v⟩
  all_goals simp [h.2]

end Temple
end

section -- Temple.Bellman
/-! The Bellman inequality `M Y⁴ ≤ G⁵` behind hypercontractivity; see notes/h4_temple.md.
The constraints are `x v ≤ r u` for `v ∈ nb u`. `Q` is the set of `v` with `t < x v`, and `κ > 1`
stands for `1` in all denominators. -/

namespace Temple.Bell
open Function
noncomputable section

variable {α β : Type} [LinearOrder α] [LinearOrder β] (nb : α → Finset β) (κ : ℝ)

def smax (x : β → ℝ) (u : α) : ℝ := min 1 ((nb u).fold max 0 x)

def rmin (U : Finset α) (r : α → ℝ) (v : β) : ℝ := {u ∈ U | v ∈ nb u}.fold min 1 r

def W (U : Finset α) (V : Finset β) (r : α → ℝ) : ℝ := ∏ v ∈ V, rmin nb U r v

def G (U : Finset α) (V : Finset β) (g : (α → ℝ) → ℝ) (t : ℝ) : ℝ :=
  box U (fun r => g r * W nb U V r) fun _ => t

def wt (t τ : ℝ) : ℝ := (κ - t)⁻¹ * (κ - τ) ^ (-1 / 4 : ℝ)

def fr (U : Finset α) (Q : Finset β) : Finset α := {u ∈ U | Disjoint (nb u) Q}

def yy (Q : Finset β) (t : ℝ) (x : β → ℝ) (u : α) : ℝ :=
  if Disjoint (nb u) Q then t else smax nb x u

def wQ (U : Finset α) (Q : Finset β) (x : β → ℝ) : ℝ :=
  ∏ u ∈ U with ¬Disjoint (nb u) Q, wt κ (smax nb x u) (smax nb x u)

def Y (U : Finset α) (φ : (α → ℝ) → ℝ) (t : ℝ) (Q : Finset β) : ℝ :=
  box Q (fun x => wQ nb κ U Q x * box U φ (yy nb Q t x) ^ (9 / 4 : ℝ)) fun _ => t

def X (U : Finset α) (φ : (α → ℝ) → ℝ) (t : ℝ) (u : α) (Q : Finset β) : ℝ :=
  box Q (fun x => wQ nb κ U Q x * (box U φ (yy nb Q t x) ^ (5 / 4 : ℝ) *
    box (U.erase u) (fun r => φ (update r u t)) (yy nb Q t x))) fun _ => t

def cQ (U : Finset α) (t : ℝ) (τ : α → ℝ) (Q : Finset β) : ℝ := ∏ u ∈ fr nb U Q, wt κ t (τ u)

def S (U : Finset α) (V : Finset β) (t : ℝ) (τ : α → ℝ) (F : Finset β → ℝ) : ℝ :=
  ∑ Q ∈ V.powerset, t ^ (V \ Q).card * cQ nb κ U t τ Q * F Q

def Su (U : Finset α) (V : Finset β) (t : ℝ) (τ : α → ℝ) (u : α) (F : Finset β → ℝ) : ℝ :=
  ∑ Q ∈ V.powerset with Disjoint (nb u) Q, t ^ (V \ Q).card * cQ nb κ U t τ Q * F Q

variable {nb κ} {U : Finset α} {V Q : Finset β} {φ g : (α → ℝ) → ℝ} {t : ℝ} {τ r : α → ℝ}
  {x : β → ℝ} {u : α} {v : β}

@[fun_prop] theorem continuous_smax (u : α) : Continuous fun x => smax nb x u := by
  refine continuous_const.min ?_
  --> ⊢ Continuous fun x => Finset.fold max 0 x (nb u)
  induction nb u using Finset.induction_on with
  --> ⊢ Continuous fun x => Finset.fold max 0 x ∅
  | empty => exact continuous_const
  --> a : β;  s : Finset β;  h : a ∉ s;  ih : Continuous fun x => Finset.fold max 0 x s
  --> ⊢ Continuous fun x => Finset.fold max 0 x (insert a s)
  | insert a s h ih => simp only [Finset.fold_insert h]; /-> ⊢ Continuous fun x => max (x a) (Finset.fold max 0 x s) -/ fun_prop

@[fun_prop] theorem continuous_W : Continuous (W nb U V) := by
  refine continuous_finsetProd _ fun v _ => ?_
  --> v : β;  x✝ : v ∈ V  ⊢ Continuous fun a => rmin nb U a v
  unfold rmin
  --> ⊢ Continuous fun a => Finset.fold min 1 a ({u ∈ U | v ∈ nb u})
  induction {u ∈ U | v ∈ nb u} using Finset.induction_on with
  --> ⊢ Continuous fun a => Finset.fold min 1 a ∅
  | empty => exact continuous_const
  --> a : α;  s : Finset α;  h : a ∉ s;  ih : Continuous fun a => Finset.fold min 1 a s
  --> ⊢ Continuous fun a_1 => Finset.fold min 1 a_1 (insert a s)
  | insert a s h ih => simp only [Finset.fold_insert h]; /-> ⊢ Continuous fun a_1 => min (a_1 a) (Finset.fold min 1 a_1 s) -/ fun_prop

@[fun_prop] theorem continuous_yy {T : Type} [TopologicalSpace T] {t : T → ℝ} {x : T → β → ℝ}
    (ht : Continuous t) (hx : Continuous x) : Continuous fun p => yy nb Q (t p) (x p) := by
  refine continuous_pi fun u => ?_
  --> u : α  ⊢ Continuous fun a => yy nb Q (t a) (x a) u
  unfold yy
  --> ⊢ Continuous fun a => if Disjoint (nb u) Q then t a else smax nb (x a) u
  split_ifs <;> fun_prop

@[fun_prop] theorem continuous_rpow94 : Continuous fun x : ℝ => x ^ (9 / 4 : ℝ) :=
  Real.continuous_rpow_const (by norm_num)

@[fun_prop] theorem continuous_rpow54 : Continuous fun x : ℝ => x ^ (5 / 4 : ℝ) :=
  Real.continuous_rpow_const (by norm_num)

theorem smax_le : smax nb x u ≤ 1 := min_le_left _ _

theorem smax_nonneg : 0 ≤ smax nb x u := by simp [smax, Finset.le_fold_max]

theorem yy_le (ht : t ≤ 1) : yy nb Q t x u ≤ 1 := by
  unfold yy; split_ifs; /-> h✝ : Disjoint (nb u) Q  ⊢ t ≤ 1 -/ exacts [ht, smax_le]

theorem wt_pos (hκ : 1 < κ) {a b : ℝ} (ha : a ≤ 1) (hb : b ≤ 1) : 0 < wt κ a b :=
  mul_pos (inv_pos.2 (by linarith)) (Real.rpow_pos_of_pos (by linarith) _)

theorem continuous_wt (hκ : 1 < κ) {T : Type} [TopologicalSpace T] {a b : T → ℝ} (ha : Continuous a)
    (hb : Continuous b) (ha1 : ∀ p, a p ≤ 1) (hb1 : ∀ p, b p ≤ 1) :
    Continuous fun p => wt κ (a p) (b p) :=
  (Continuous.inv₀ (by fun_prop) fun p => by linarith [ha1 p]).mul
    (Continuous.rpow_const (by fun_prop) fun p => .inl (by linarith [hb1 p]))

theorem continuous_wQ (nb : α → Finset β) (hκ : 1 < κ) (U : Finset α) (Q : Finset β) :
    Continuous (wQ nb κ U Q) :=
  continuous_finsetProd _ fun u _ =>
    continuous_wt hκ (by fun_prop) (by fun_prop) (fun _ => smax_le) fun _ => smax_le

theorem wQ_nonneg (hκ : 1 < κ) : 0 ≤ wQ nb κ U Q x :=
  Finset.prod_nonneg fun _ _ => (wt_pos hκ smax_le smax_le).le

theorem cQ_nonneg (hκ : 1 < κ) (ht : t ≤ 1) (hτ : ∀ u, τ u ≤ 1) : 0 ≤ cQ nb κ U t τ Q :=
  Finset.prod_nonneg fun u _ => (wt_pos hκ ht (hτ u)).le

theorem K_nonneg (h0 : ∀ r, 0 ≤ φ r) (ht : t ≤ 1) : 0 ≤ box U φ (yy nb Q t x) :=
  box_nonneg (fun _ _ => yy_le ht) fun _ _ => h0 _

theorem Y_nonneg (hκ : 1 < κ) (h0 : ∀ r, 0 ≤ φ r) (ht : t ≤ 1) : 0 ≤ Y nb κ U φ t Q :=
  box_nonneg (fun _ _ => ht) fun _ _ =>
    mul_nonneg (wQ_nonneg hκ) (Real.rpow_nonneg (K_nonneg h0 ht) _)

theorem hol_X (hκ : 1 < κ) (hφ : Continuous φ) (h0 : ∀ r, 0 ≤ φ r) (ht : t ≤ 1)
    (hu : Disjoint (nb u) Q) :
    Hol (X nb κ U φ t u Q) (Y nb κ U φ t Q) (Y nb κ (U.erase u) (fun r => φ (update r u t)) t Q) := by
  have e : wQ nb κ (U.erase u) Q = wQ nb κ U Q := by
    ext x
    --> x : β → ℝ  ⊢ wQ nb κ (U.erase u) Q x = wQ nb κ U Q x
    rw [wQ, Finset.filter_erase, Finset.erase_eq_of_notMem (by simp [hu]), wQ]
  have hc := continuous_wQ nb hκ U Q
  --> hc : Continuous (wQ nb κ U Q)
  unfold X Y
  --> ⊢ Hol (box Q (fun x => wQ nb κ U Q x * (box U φ (yy nb Q t x) ^ (5 / 4) * box (U.erase u) (fun r => φ (update r u t)) (yy nb Q t x))) fun x => t) (box Q (fun x => wQ nb κ U Q x * box U φ (yy nb Q t x) ^ (9 / 4)) fun x => t) (box Q (fun x => wQ nb κ (U.erase u) Q x * box (U.erase u) (fun r => φ (update r u t)) (yy nb Q t x) ^ (9 / 4)) fun x => t)
  rw [e]
  --> ⊢ Hol … … (box Q (fun x => wQ nb κ U Q x * …) fun x => t)
  exact .ofBox (by fun_prop) (by fun_prop) (by fun_prop) (fun _ _ => ht) fun x =>
    (Hol.rpow (K_nonneg h0 ht) (K_nonneg (fun _ => h0 _) ht)).smul (wQ_nonneg hκ)

theorem smax_update (ht0 : 0 ≤ t) (ht : t ≤ 1) (hx : InBox Q (fun _ => t) x) (hv : v ∉ Q)
    (hu : ¬Disjoint (nb u) (insert v Q)) : smax nb (update x v t) u = yy nb Q t x u := by
  obtain ⟨h1, h2⟩ := hx
  --> h1 : ∀ i ∈ Q, (fun x => t) i ≤ x i ∧ x i ≤ 1;  h2 : ∀ i ∉ Q, x i = 0
  unfold yy smax
  --> ⊢ min 1 (Finset.fold max 0 (update x v t) (nb u)) = if Disjoint (nb u) Q then t else min 1 (Finset.fold max 0 x (nb u))
  split_ifs with h
  --> h : Disjoint (nb u) Q  ⊢ min 1 (Finset.fold max 0 (update x v t) (nb u)) = t
  · rw [show (nb u).fold max 0 (update x v t) = t from ?_, min_eq_right ht]
    --> ⊢ Finset.fold max 0 (update x v t) (nb u) = t
    refine eq_of_forall_ge_iff fun c => ?_
    --> c : ℝ  ⊢ Finset.fold max 0 (update x v t) (nb u) ≤ c ↔ t ≤ c
    simp only [Finset.fold_max_le, Finset.disjoint_left] at *
    --> h1 : ∀ i ∈ Q, t ≤ x i ∧ x i ≤ 1;  hu : ¬∀ ⦃a : β⦄, a ∈ nb u → a ∉ insert v Q
    --> h : ∀ ⦃a : β⦄, a ∈ nb u → a ∉ Q  ⊢ (0 ≤ c ∧ ∀ x_1 ∈ nb u, update x v t x_1 ≤ c) ↔ t ≤ c
    grind
  --> h : ¬Disjoint (nb u) Q
  --> ⊢ min 1 (Finset.fold max 0 (update x v t) (nb u)) = min 1 (Finset.fold max 0 x (nb u))
  · congr 1
    --> ⊢ Finset.fold max 0 (update x v t) (nb u) = Finset.fold max 0 x (nb u)
    refine eq_of_forall_ge_iff fun c => ?_
    --> c : ℝ  ⊢ Finset.fold max 0 (update x v t) (nb u) ≤ c ↔ Finset.fold max 0 x (nb u) ≤ c
    simp only [Finset.fold_max_le, Finset.disjoint_left] at *
    --> h1 : ∀ i ∈ Q, t ≤ x i ∧ x i ≤ 1;  hu : ¬∀ ⦃a : β⦄, a ∈ nb u → a ∉ insert v Q
    --> h : ¬∀ ⦃a : β⦄, a ∈ nb u → a ∉ Q
    --> ⊢ (0 ≤ c ∧ ∀ x_1 ∈ nb u, update x v t x_1 ≤ c) ↔ 0 ≤ c ∧ ∀ x_1 ∈ nb u, x x_1 ≤ c
    grind

theorem Y_face (ht0 : 0 ≤ t) (ht : t ≤ 1) (hv : v ∉ Q) :
    box Q (fun x => wQ nb κ U (insert v Q) (update x v t) *
      box U φ (yy nb (insert v Q) t (update x v t)) ^ (9 / 4 : ℝ)) (fun _ => t) =
    (∏ u ∈ fr nb U Q with v ∈ nb u, wt κ t t) * Y nb κ U φ t Q := by
  rw [Y, ← box_const_mul]
  --> ⊢ … = box Q (fun w => … * (wQ nb κ U Q w * box U φ (yy nb Q t w) ^ (9 / 4))) fun x => t
  refine box_congr (fun _ _ => ht) fun x hx => ?_
  --> x : β → ℝ;  hx : InBox Q (fun x => t) x  ⊢ … = … * (wQ nb κ U Q x * box U φ (yy nb Q t x) ^ (9 / 4))
  have h := fun u => smax_update (nb := nb) (u := u) ht0 ht hx hv
  --> h : ∀ (u : α), ¬Disjoint (nb u) (insert v Q) → smax nb (update x v t) u = yy nb Q t x u
  simp only [yy, Finset.disjoint_insert_right] at h
  --> h : ∀ (u : α), ¬(v ∉ nb u ∧ Disjoint (nb u) Q) → smax nb (update x v t) u = if Disjoint (nb u) Q then t else smax nb x u
  rw [← mul_assoc]
  --> ⊢ … = … * wQ nb κ U Q x * box U φ (yy nb Q t x) ^ (9 / 4)
  congr 1
  --> ⊢ wQ nb κ U (insert v Q) (update x v t) = (∏ u ∈ fr nb U Q with v ∈ nb u, wt κ t t) * wQ nb κ U Q x
  · simp only [wQ, fr, Finset.filter_filter, Finset.prod_filter, ← Finset.prod_mul_distrib]
    --> ⊢ (∏ a ∈ U, if ¬Disjoint (nb a) (insert v Q) then wt κ (smax nb (update x v t) a) (smax nb (update x v t) a) else 1) = ∏ x_1 ∈ U, (if Disjoint (nb x_1) Q ∧ v ∈ nb x_1 then wt κ t t else 1) * if ¬Disjoint (nb x_1) Q then wt κ (smax nb x x_1) (smax nb x x_1) else 1
    refine Finset.prod_congr rfl fun u _ => ?_
    --> u : α;  x✝ : u ∈ U
    --> ⊢ (if ¬Disjoint (nb u) (insert v Q) then wt κ (smax nb (update x v t) u) (smax nb (update x v t) u) else 1) = (if Disjoint (nb u) Q ∧ v ∈ nb u then wt κ t t else 1) * if ¬Disjoint (nb u) Q then wt κ (smax nb x u) (smax nb x u) else 1
    by_cases h1 : v ∈ nb u <;> by_cases h2 : Disjoint (nb u) Q <;> simp [h, h1, h2]
  --> ⊢ box U φ (yy nb (insert v Q) t (update x v t)) ^ (9 / 4) = box U φ (yy nb Q t x) ^ (9 / 4)
  · congr 2
    --> ⊢ yy nb (insert v Q) t (update x v t) = yy nb Q t x
    ext u
    --> u : α  ⊢ yy nb (insert v Q) t (update x v t) u = yy nb Q t x u
    by_cases h1 : v ∈ nb u <;> by_cases h2 : Disjoint (nb u) Q <;> simp [yy, h, h1, h2]

theorem hasDerivAt_Y (hκ : 1 < κ) (hφ : Continuous φ) (ht0 : 0 ≤ t) (ht : t ≤ 1) :
    HasDerivAt (fun t => Y nb κ U φ t Q) (-(9 / 4) * ∑ u ∈ fr nb U Q, X nb κ U φ t u Q -
      ∑ v ∈ Q, (∏ u ∈ fr nb U (Q.erase v) with v ∈ nb u, wt κ t t) * Y nb κ U φ t (Q.erase v)) t := by
  have hc := continuous_wQ nb hκ U Q
  --> hc : Continuous (wQ nb κ U Q)
  have h := hasDerivAt_box_diag Q (((hasSlope_box_lim U hφ (fun u => Disjoint (nb u) Q)
    (l := smax nb) (continuous_pi continuous_smax) t).comp (g := fun y => y ^ (9 / 4 : ℝ))
    (g' := fun y => 9 / 4 * y ^ (5 / 4 : ℝ))
    (fun y => (Real.hasDerivAt_rpow_const (.inr (by norm_num))).congr_deriv (by norm_num))
    (by fun_prop)).mul hc)
  refine h.congr_deriv (congrArg₂ _ ?_ (Finset.sum_congr rfl fun v hv => ?_))
  --> ⊢ (box Q (fun x => wQ nb κ U Q x * (9 / 4 * (box U φ fun i => if Disjoint (nb i) Q then t else smax nb x i) ^ (5 / 4) * -∑ i ∈ U with Disjoint (nb i) Q, box (U.erase i) (fun w => φ (update w i t)) fun i => if Disjoint (nb i) Q then t else smax nb x i)) fun x => t) = …
  · unfold X
    --> ⊢ … = -(9 / 4) * ∑ u ∈ fr nb U Q, box Q (fun x => wQ nb κ U Q x * (box U φ (yy nb Q t x) ^ (5 / 4) * box (U.erase u) (fun r => φ (update r u t)) (yy nb Q t x))) fun x => t
    rw [← box_sum _ _ fun u => by fun_prop, ← box_const_mul]
    --> ⊢ … = box Q (fun w => -(9 / 4) * ∑ a ∈ fr nb U Q, wQ nb κ U Q w * (box U φ (yy nb Q t w) ^ (5 / 4) * box (U.erase a) (fun r => φ (update r a t)) (yy nb Q t w))) fun x => t
    congr 1
    --> ⊢ … = fun w => …
    ext x
    --> x : β → ℝ
    --> ⊢ … = -(9 / 4) * ∑ a ∈ fr nb U Q, wQ nb κ U Q x * (box U φ (yy nb Q t x) ^ (5 / 4) * box (U.erase a) (fun r => φ (update r a t)) (yy nb Q t x))
    simp only [← Finset.mul_sum]
    --> ⊢ … = -(9 / 4) * (wQ nb κ U Q x * (box U φ (yy nb Q t x) ^ (5 / 4) * ∑ i ∈ fr nb U Q, box (U.erase i) (fun r => φ (update r i t)) (yy nb Q t x)))
    unfold yy fr
    --> ⊢ … = -(9 / 4) * (wQ nb κ U Q x * ((box U φ fun u => if Disjoint (nb u) Q then t else smax nb x u) ^ (5 / 4) * ∑ i ∈ U with Disjoint (nb i) Q, box (U.erase i) (fun r => φ (update r i t)) fun u => if Disjoint (nb u) Q then t else smax nb x u))
    ring
  --> v : β;  hv : v ∈ Q
  --> ⊢ (box (Q.erase v) (fun w => wQ nb κ U Q (update w v t) * (box U φ fun i => if Disjoint (nb i) Q then t else smax nb (update w v t) i) ^ (9 / 4)) fun x => t) = …
  · rw [← Y_face ht0 ht (Finset.notMem_erase v Q), Finset.insert_erase hv]
    --> ⊢ … = box (Q.erase v) (fun x => wQ nb κ U Q (update x v t) * box U φ (yy nb Q t (update x v t)) ^ (9 / 4)) fun x => t
    rfl

theorem sum_fr (F : α → Finset β → ℝ) (c : α → ℝ) :
    ∑ u ∈ U, c u * Su nb κ U V t τ u (F u) =
      S nb κ U V t τ fun Q => ∑ u ∈ fr nb U Q, c u * F u Q := by
  simp only [S, Su, fr, Finset.mul_sum]
  --> ⊢ ∑ u ∈ U, ∑ i ∈ V.powerset with Disjoint (nb u) i, c u * (t ^ (V \ i).card * cQ nb κ U t τ i * F u i) = ∑ Q ∈ V.powerset, ∑ i ∈ U with Disjoint (nb i) Q, t ^ (V \ Q).card * cQ nb κ U t τ Q * (c i * F i Q)
  simp only [Finset.sum_filter]
  --> ⊢ (∑ x ∈ U, ∑ a ∈ V.powerset, if Disjoint (nb x) a then c x * (t ^ (V \ a).card * cQ nb κ U t τ a * F x a) else 0) = ∑ x ∈ V.powerset, ∑ a ∈ U, if Disjoint (nb a) x then t ^ (V \ x).card * cQ nb κ U t τ x * (c a * F a x) else 0
  rw [Finset.sum_comm]
  --> ⊢ (∑ y ∈ V.powerset, ∑ x ∈ U, if Disjoint (nb x) y then c x * (t ^ (V \ y).card * cQ nb κ U t τ y * F x y) else 0) = …
  simp only [mul_left_comm (c _)]

theorem rpow_quarter {k : ℝ} (hk : 0 < k) : (k ^ (-1 / 4 : ℝ)) ^ 4 = k⁻¹ := by
  rw [← Real.rpow_mul_natCast hk.le]
  --> ⊢ k ^ (-1 / 4 * ↑4) = k⁻¹
  norm_num [Real.rpow_neg_one]

theorem jump_bound (hκ : 1 < κ) (hV : ∀ (U : Finset α) v, {u ∈ U | v ∈ nb u}.card ≤ 4) (ht : t ≤ 1)
    (hτ : ∀ u, τ u ≤ 1) :
    4 * ∑ v ∈ V \ Q, cQ nb κ U t τ (insert v Q) * ∏ u ∈ fr nb U Q with v ∈ nb u, wt κ t t ≤
      cQ nb κ U t τ Q *
        (4 * (V \ Q).card + ∑ u ∈ fr nb U Q, (V ∩ nb u).card * ((t - τ u) / (κ - t))) := by
  have hθ : 0 < κ - t := by linarith
  have hk : ∀ u, 0 < κ - τ u := fun u => by linarith [hτ u]
  have h1 : ∀ v, cQ nb κ U t τ (insert v Q) * ∏ u ∈ fr nb U Q with v ∈ nb u, wt κ t t =
      cQ nb κ U t τ Q * ∏ u ∈ fr nb U Q with v ∈ nb u, wt κ t t / wt κ t (τ u) := by
    intro v
    --> v : β
    simp only [cQ, fr, Finset.filter_filter, Finset.prod_filter, ← Finset.prod_mul_distrib]
    --> ⊢ (∏ x ∈ U, (if Disjoint (nb x) (insert v Q) then wt κ t (τ x) else 1) * if Disjoint (nb x) Q ∧ v ∈ nb x then wt κ t t else 1) = ∏ x ∈ U, (if Disjoint (nb x) Q then wt κ t (τ x) else 1) * if Disjoint (nb x) Q ∧ v ∈ nb x then wt κ t t / wt κ t (τ x) else 1
    refine Finset.prod_congr rfl fun u _ => ?_
    --> u : α;  x✝ : u ∈ U
    --> ⊢ ((if Disjoint (nb u) (insert v Q) then wt κ t (τ u) else 1) * if Disjoint (nb u) Q ∧ v ∈ nb u then wt κ t t else 1) = (if Disjoint (nb u) Q then wt κ t (τ u) else 1) * if Disjoint (nb u) Q ∧ v ∈ nb u then wt κ t t / wt κ t (τ u) else 1
    have := wt_pos hκ ht (hτ u)
    --> this : 0 < wt κ t (τ u)
    by_cases h1 : v ∈ nb u <;> by_cases h2 : Disjoint (nb u) Q <;> simp [h1, h2]
    --> h1 : v ∈ nb u;  h2 : Disjoint (nb u) Q  ⊢ wt κ t t = wt κ t (τ u) * (wt κ t t / wt κ t (τ u))
    field_simp
  have h2 : ∀ u, (wt κ t t / wt κ t (τ u)) ^ 4 - 1 = (t - τ u) / (κ - t) := by
    intro u
    --> u : α
    have := hk u
    --> this : 0 < κ - τ u
    simp only [wt, div_pow, mul_pow, rpow_quarter hθ, rpow_quarter this]
    --> ⊢ (κ - t)⁻¹ ^ 4 * (κ - t)⁻¹ / ((κ - t)⁻¹ ^ 4 * (κ - τ u)⁻¹) - 1 = (t - τ u) / (κ - t)
    field_simp
    --> ⊢ κ - τ u - (κ - t) = t - τ u
    ring
  simp only [h1]
  --> ⊢ 4 * ∑ x ∈ V \ Q, cQ nb κ U t τ Q * ∏ u ∈ fr nb U Q with x ∈ nb u, wt κ t t / wt κ t (τ u) ≤ …
  rw [← Finset.mul_sum, mul_left_comm, Finset.mul_sum]
  --> ⊢ cQ nb κ U t τ Q * ∑ i ∈ V \ Q, 4 * ∏ u ∈ fr nb U Q with i ∈ nb u, wt κ t t / wt κ t (τ u) ≤ …
  refine mul_le_mul_of_nonneg_left ((Finset.sum_le_sum fun v _ => amgm_four _ (hV _ v) fun u =>
    (div_pos (wt_pos hκ ht ht) (wt_pos hκ ht (hτ u))).le).trans_eq ?_) (cQ_nonneg hκ ht hτ)
  --> ⊢ ∑ i ∈ V \ Q, (4 + ∑ i ∈ fr nb U Q with i ∈ nb i, ((wt κ t t / wt κ t (τ i)) ^ 4 - 1)) = 4 * ↑(V \ Q).card + …
  simp only [h2, Finset.sum_add_distrib, Finset.sum_filter]
  --> ⊢ (∑ x ∈ V \ Q, 4 + ∑ x ∈ V \ Q, ∑ a ∈ fr nb U Q, if x ∈ nb a then (t - τ a) / (κ - t) else 0) = …
  rw [Finset.sum_comm, Finset.sum_const, nsmul_eq_mul, mul_comm]
  --> ⊢ (4 * ↑(V \ Q).card + ∑ y ∈ fr nb U Q, ∑ x ∈ V \ Q, if x ∈ nb y then (t - τ y) / (κ - t) else 0) = …
  congr 1
  --> ⊢ (∑ y ∈ fr nb U Q, …) = …
  refine Finset.sum_congr rfl fun u hu => ?_
  --> u : α;  hu : u ∈ fr nb U Q
  --> ⊢ (∑ x ∈ V \ Q, if x ∈ nb u then (t - τ u) / (κ - t) else 0) = ↑(V ∩ nb u).card * ((t - τ u) / (κ - t))
  have := Finset.disjoint_left.1 (Finset.mem_filter.1 hu).2
  --> this : ∀ ⦃a : β⦄, a ∈ nb u → a ∉ Q
  rw [Finset.sum_ite_mem, Finset.sum_const, nsmul_eq_mul, show V \ Q ∩ nb u = V ∩ nb u by grind]

theorem deriv_S_time (hκ : 1 < κ) (hV : ∀ (U : Finset α) v, {u ∈ U | v ∈ nb u}.card ≤ 4)
    (U : Finset α) (V : Finset β) (hφ : Continuous φ) (h0 : ∀ r, 0 ≤ φ r) (ht0 : 0 < t) (ht : t ≤ 1)
    (hτ : ∀ u, τ u ≤ 1) :
    ∃ d, HasDerivAt (fun t => S nb κ U V t τ (Y nb κ U φ t)) d t ∧
      -4 * d ≤ ∑ u ∈ U, (9 * Su nb κ U V t τ u (X nb κ U φ t u) -
        (4 - (V ∩ nb u).card + (V ∩ nb u).card * (τ u / t)) / (κ - t) *
          Su nb κ U V t τ u (Y nb κ U φ t)) := by
  have hθ : 0 < κ - t := by linarith
  have h1 : ∀ n : ℕ, HasDerivAt (fun t : ℝ => t ^ n) (n * (t ^ n / t)) t := fun n =>
    (hasDerivAt_pow n t).congr_deriv (by cases n <;> simp [pow_succ, ht0.ne'])
  have h2 : ∀ Q, HasDerivAt (fun t => cQ nb κ U t τ Q)
      ((∑ u ∈ fr nb U Q, (κ - t)⁻¹) * cQ nb κ U t τ Q) t := fun Q =>
    hasDerivAt_prod_log _ (f := fun u t => wt κ t (τ u)) fun u =>
      ((((hasDerivAt_id' t).const_sub κ).fun_inv hθ.ne').mul_const _).congr_deriv
        (by unfold wt; /-> Q : Finset β;  u : α  ⊢ - -1 / (κ - t) ^ 2 * (κ - τ u) ^ (-1 / 4) = (κ - t)⁻¹ * ((κ - t)⁻¹ * (κ - τ u) ^ (-1 / 4)) -/ field_simp)
  refine ⟨_, HasDerivAt.fun_sum fun Q _ =>
    ((h1 _).fun_mul (h2 Q)).fun_mul (hasDerivAt_Y hκ hφ ht0.le ht), ?_⟩
  --> ⊢ -4 * ∑ i ∈ V.powerset, ((↑(V \ i).card * (t ^ (V \ i).card / t) * cQ nb κ U t τ i + t ^ (V \ i).card * ((∑ u ∈ fr nb U i, (κ - t)⁻¹) * cQ nb κ U t τ i)) * Y nb κ U φ t i + t ^ (V \ i).card * cQ nb κ U t τ i * (-(9 / 4) * ∑ u ∈ fr nb U i, X nb κ U φ t u i - ∑ v ∈ i, (∏ u ∈ fr nb U (i.erase v) with v ∈ nb u, wt κ t t) * Y nb κ U φ t (i.erase v))) ≤ …
  have h3 := sum_powerset_erase V fun Q Q' v => t ^ (V \ Q).card * cQ nb κ U t τ Q *
    ((∏ u ∈ fr nb U Q' with v ∈ nb u, wt κ t t) * Y nb κ U φ t Q')
  --> h3 : ∑ Q ∈ V.powerset, ∑ v ∈ Q, t ^ (V \ Q).card * cQ nb κ U t τ Q * ((∏ u ∈ fr nb U (Q.erase v) with v ∈ nb u, wt κ t t) * Y nb κ U φ t (Q.erase v)) = ∑ Q ∈ V.powerset, ∑ v ∈ V \ Q, t ^ (V \ insert v Q).card * cQ nb κ U t τ (insert v Q) * ((∏ u ∈ fr nb U Q with v ∈ nb u, wt κ t t) * Y nb κ U φ t Q)
  simp only [← Finset.mul_sum] at h3
  --> h3 : ∑ x ∈ V.powerset, t ^ (V \ x).card * cQ nb κ U t τ x * ∑ i ∈ x, (∏ u ∈ fr nb U (x.erase i) with i ∈ nb u, wt κ t t) * Y nb κ U φ t (x.erase i) = …
  simp only [mul_sub (_ * _), ← add_sub_assoc]
  --> ⊢ -4 * ∑ x ∈ V.powerset, ((↑(V \ x).card * (t ^ (V \ x).card / t) * cQ nb κ U t τ x + t ^ (V \ x).card * ((∑ u ∈ fr nb U x, (κ - t)⁻¹) * cQ nb κ U t τ x)) * Y nb κ U φ t x + t ^ (V \ x).card * cQ nb κ U t τ x * (-(9 / 4) * ∑ u ∈ fr nb U x, X nb κ U φ t u x) - t ^ (V \ x).card * cQ nb κ U t τ x * ∑ v ∈ x, (∏ u ∈ fr nb U (x.erase v) with v ∈ nb u, wt κ t t) * Y nb κ U φ t (x.erase v)) ≤ …
  rw [Finset.sum_sub_distrib, Finset.sum_sub_distrib, h3, sum_fr, sum_fr, S, S,
    ← Finset.sum_sub_distrib, ← Finset.sum_sub_distrib, Finset.mul_sum]
  refine Finset.sum_le_sum fun Q _ => ?_
  --> Q : Finset β;  x✝ : Q ∈ V.powerset  ⊢ (long)
  have h4 : ∑ v ∈ V \ Q, t ^ (V \ insert v Q).card * cQ nb κ U t τ (insert v Q) *
      ((∏ u ∈ fr nb U Q with v ∈ nb u, wt κ t t) * Y nb κ U φ t Q) =
      t ^ (V \ Q).card / t * Y nb κ U φ t Q *
        ∑ v ∈ V \ Q, cQ nb κ U t τ (insert v Q) * ∏ u ∈ fr nb U Q with v ∈ nb u, wt κ t t := by
    rw [Finset.mul_sum]
    --> ⊢ … = ∑ i ∈ V \ Q, … * (cQ nb κ U t τ (insert i Q) * ∏ u ∈ fr nb U Q with i ∈ nb u, wt κ t t)
    refine Finset.sum_congr rfl fun v hv => ?_
    --> v : β;  hv : v ∈ V \ Q
    --> ⊢ … = … * (cQ nb κ U t τ (insert v Q) * ∏ u ∈ fr nb U Q with v ∈ nb u, wt κ t t)
    rw [Finset.sdiff_insert, ← Finset.card_erase_add_one hv, pow_succ]
    --> ⊢ t ^ ((V \ Q).erase v).card * cQ nb κ U t τ (insert v Q) * … = t ^ ((V \ Q).erase v).card * t / t * Y nb κ U φ t Q * …
    field_simp
  have h5 : ∑ u ∈ fr nb U Q, (4 - (V ∩ nb u).card + (V ∩ nb u).card * (τ u / t)) / (κ - t) =
      4 * ∑ u ∈ fr nb U Q, (κ - t)⁻¹ -
        (∑ u ∈ fr nb U Q, (V ∩ nb u).card * ((t - τ u) / (κ - t))) / t := by
    rw [Finset.mul_sum, Finset.sum_div, ← Finset.sum_sub_distrib]
    --> ⊢ … = ∑ x ∈ fr nb U Q, (4 * (κ - t)⁻¹ - ↑(V ∩ nb x).card * ((t - τ x) / (κ - t)) / t)
    refine Finset.sum_congr rfl fun u _ => ?_
    --> u : α;  x✝ : u ∈ fr nb U Q  ⊢ … = 4 * (κ - t)⁻¹ - ↑(V ∩ nb u).card * ((t - τ u) / (κ - t)) / t
    field_simp
    --> ⊢ (4 - ↑(V ∩ nb u).card) * t + ↑(V ∩ nb u).card * τ u = 4 * t - ↑(V ∩ nb u).card * (t - τ u)
    ring
  have h6 : 0 ≤ Y nb κ U φ t Q := Y_nonneg hκ h0 ht
  rw [h4, ← Finset.sum_mul, h5, ← Finset.mul_sum]
  linear_combination t ^ (V \ Q).card / t * Y nb κ U φ t Q *
    jump_bound (U := U) (V := V) (Q := Q) hκ hV ht hτ

theorem deriv_S_tau (hκ : 1 < κ) (hu : u ∈ U) (hτ : τ u ≤ 1) (F : Finset β → ℝ) :
    HasDerivAt (fun s => S nb κ U V t (update τ u s) F)
      (Su nb κ U V t τ u F / (4 * (κ - τ u))) (τ u) := by
  have hk : 0 < κ - τ u := by linarith
  have h1 : ∀ i, HasDerivAt (fun s => wt κ t (update τ u s i))
      ((if i = u then (4 * (κ - τ u))⁻¹ else 0) * wt κ t (update τ u (τ u) i)) (τ u) := by
    intro i
    --> i : α
    by_cases e : i = u
    --> e : i = u
    · simp only [e, update_self, if_true, wt]
      --> ⊢ HasDerivAt (fun s => (κ - t)⁻¹ * (κ - s) ^ (-1 / 4)) ((4 * (κ - τ u))⁻¹ * ((κ - t)⁻¹ * (κ - τ u) ^ (-1 / 4))) (τ u)
      refine ((((hasDerivAt_id' (τ u)).const_sub κ).rpow_const (.inl hk.ne')).const_mul
        _).congr_deriv ?_
      --> ⊢ (κ - t)⁻¹ * (-1 * (-1 / 4) * (κ - τ u) ^ (-1 / 4 - 1)) = (4 * (κ - τ u))⁻¹ * ((κ - t)⁻¹ * (κ - τ u) ^ (-1 / 4))
      rw [Real.rpow_sub_one hk.ne', mul_inv]
      --> ⊢ (κ - t)⁻¹ * (-1 * (-1 / 4) * ((κ - τ u) ^ (-1 / 4) / (κ - τ u))) = 4⁻¹ * (κ - τ u)⁻¹ * ((κ - t)⁻¹ * (κ - τ u) ^ (-1 / 4))
      ring
    --> e : ¬i = u
    · simpa [e] using hasDerivAt_const _ _
  rw [Su, Finset.sum_div, Finset.sum_filter]
  --> ⊢ HasDerivAt … (∑ a ∈ V.powerset, if Disjoint (nb u) a then t ^ (V \ a).card * cQ nb κ U t τ a * F a / (4 * (κ - τ u)) else 0) (τ u)
  refine HasDerivAt.fun_sum fun Q _ =>
    (((hasDerivAt_prod_log (fr nb U Q) h1).const_mul _).mul_const _).congr_deriv ?_
  --> Q : Finset β;  x✝ : Q ∈ V.powerset
  --> ⊢ t ^ (V \ Q).card * ((∑ i ∈ fr nb U Q, if i = u then (4 * (κ - τ u))⁻¹ else 0) * ∏ i ∈ fr nb U Q, wt κ t (update τ u (τ u) i)) * F Q = if Disjoint (nb u) Q then t ^ (V \ Q).card * cQ nb κ U t τ Q * F Q / (4 * (κ - τ u)) else 0
  simp only [Finset.sum_ite_eq', update_eq_self, cQ, fr, Finset.mem_filter, hu, true_and]
  --> ⊢ t ^ (V \ Q).card * ((if Disjoint (nb u) Q then (4 * (κ - τ u))⁻¹ else 0) * ∏ i ∈ U with Disjoint (nb i) Q, wt κ t (τ i)) * F Q = if Disjoint (nb u) Q then (t ^ (V \ Q).card * ∏ i ∈ U with Disjoint (nb i) Q, wt κ t (τ i)) * F Q / (4 * (κ - τ u)) else 0
  split_ifs <;> ring

theorem Su_eq (hu : u ∈ U) (F : Finset β → ℝ) : Su nb κ U V t τ u F =
    t ^ (V ∩ nb u).card * wt κ t (τ u) * S nb κ (U.erase u) (V \ nb u) t τ F := by
  rw [S, Finset.mul_sum]
  --> ⊢ Su nb κ U V t τ u F = ∑ i ∈ (V \ nb u).powerset, t ^ (V ∩ nb u).card * wt κ t (τ u) * (t ^ ((V \ nb u) \ i).card * cQ nb κ (U.erase u) t τ i * F i)
  refine Finset.sum_congr (by ext Q; simp [Finset.subset_sdiff, disjoint_comm]) fun Q hQ => ?_
  --> Q : Finset β;  hQ : Q ∈ (V \ nb u).powerset
  --> ⊢ t ^ (V \ Q).card * cQ nb κ U t τ Q * F Q = t ^ (V ∩ nb u).card * wt κ t (τ u) * (t ^ ((V \ nb u) \ Q).card * cQ nb κ (U.erase u) t τ Q * F Q)
  rw [Finset.mem_powerset] at hQ
  --> hQ : Q ⊆ V \ nb u
  have h1 : (V \ Q).card = (V ∩ nb u).card + ((V \ nb u) \ Q).card := by
    rw [← Finset.card_inter_add_card_sdiff (V \ Q) (nb u)]
    --> ⊢ (V \ Q ∩ nb u).card + ((V \ Q) \ nb u).card = (V ∩ nb u).card + ((V \ nb u) \ Q).card
    congr 2 <;> grind
  have h2 : u ∈ fr nb U Q := Finset.mem_filter.2 ⟨hu, (Finset.subset_sdiff.1 hQ).2.symm⟩
  rw [h1, cQ, cQ, ← Finset.mul_prod_erase _ _ h2, fr, fr, Finset.filter_erase]
  --> ⊢ t ^ ((V ∩ nb u).card + ((V \ nb u) \ Q).card) * (wt κ t (τ u) * ∏ x ∈ {u ∈ U | Disjoint (nb u) Q}.erase u, wt κ t (τ x)) * F Q = t ^ (V ∩ nb u).card * wt κ t (τ u) * ((t ^ ((V \ nb u) \ Q).card * ∏ u ∈ {u ∈ U | Disjoint (nb u) Q}.erase u, wt κ t (τ u)) * F Q)
  ring

theorem W_update (hu : u ∈ U) : W nb U V (update r u t) =
    (∏ v ∈ V ∩ nb u, min t (rmin nb (U.erase u) r v)) * W nb (U.erase u) (V \ nb u) r := by
  rw [W, ← Finset.prod_inter_mul_prod_sdiff V (nb u)]
  --> ⊢ (∏ x ∈ V ∩ nb u, rmin nb U (update r u t) x) * ∏ x ∈ V \ nb u, rmin nb U (update r u t) x = …
  congr 1 <;> refine Finset.prod_congr rfl fun v hv => eq_of_forall_le_iff fun c => ?_ <;>
    simp only [rmin, Finset.le_fold_min, le_min_iff, Finset.mem_filter, Finset.mem_erase] <;> grind

theorem le_rmin (ht : t ≤ 1) (h : ∀ u ∈ U, t ≤ r u) : t ≤ rmin nb U r v :=
  (Finset.le_fold_min _).2 ⟨ht, fun u hu => h u (Finset.mem_filter.1 hu).1⟩

theorem W_nonneg (h : ∀ u ∈ U, 0 ≤ r u) : 0 ≤ W nb U V r :=
  Finset.prod_nonneg fun _ _ => le_rmin zero_le_one h

theorem G_nonneg (h0 : ∀ r, 0 ≤ g r) (ht0 : 0 ≤ t) (ht : t ≤ 1) : 0 ≤ G nb U V g t :=
  box_nonneg (fun _ _ => ht) fun r hr =>
    mul_nonneg (h0 r) (W_nonneg fun u hu => ht0.trans (hr.1 u hu).1)

theorem hasDerivAt_G (hg : Continuous g) (ht : t ≤ 1) :
    HasDerivAt (G nb U V g) (-∑ u ∈ U,
      t ^ (V ∩ nb u).card * G nb (U.erase u) (V \ nb u) (fun r => g (update r u t)) t) t := by
  refine (hasDerivAt_box_diag U
    (.const (f := fun r => g r * W nb U V r) (by fun_prop))).congr_deriv ?_
  --> ⊢ ((box U (fun x => 0) fun x => t) - ∑ i ∈ U, box (U.erase i) (fun w => g (update w i t) * W nb U V (update w i t)) fun x => t) = -…
  rw [box_zero, zero_sub, neg_inj]
  --> ⊢ (∑ i ∈ U, …) = …
  refine Finset.sum_congr rfl fun u hu => ?_
  --> u : α;  hu : u ∈ U
  --> ⊢ (box (U.erase u) (fun w => g (update w u t) * W nb U V (update w u t)) fun x => t) = …
  rw [G, ← box_const_mul]
  --> ⊢ … = box (U.erase u) (fun w => t ^ (V ∩ nb u).card * (g (update w u t) * W nb (U.erase u) (V \ nb u) w)) fun x => t
  refine box_congr (fun _ _ => ht) fun r hr => ?_
  --> r : α → ℝ;  hr : InBox (U.erase u) (fun x => t) r
  --> ⊢ g (update r u t) * W nb U V (update r u t) = t ^ (V ∩ nb u).card * (g (update r u t) * W nb (U.erase u) (V \ nb u) r)
  simp only [W_update hu, min_eq_left (le_rmin ht fun u hu => (hr.1 u hu).1), Finset.prod_const]
  --> ⊢ g (update r u t) * (t ^ (V ∩ nb u).card * W nb (U.erase u) (V \ nb u) r) = …
  ring

theorem M_face (hu : u ∈ U) (hτ0 : ∀ u, 0 ≤ τ u) (hτ : ∀ u, τ u ≤ 1) :
    box (U.erase u) (fun r => W nb U V (update r u (τ u))) τ ≤
      τ u ^ (V ∩ nb u).card * box (U.erase u) (W nb (U.erase u) (V \ nb u)) τ := by
  rw [← box_const_mul]
  --> ⊢ … ≤ box (U.erase u) (fun w => τ u ^ (V ∩ nb u).card * W nb (U.erase u) (V \ nb u) w) τ
  refine box_mono (by fun_prop) (by fun_prop) (fun u _ => hτ u) fun r hr => ?_
  --> r : α → ℝ;  hr : InBox (U.erase u) τ r
  --> ⊢ W nb U V (update r u (τ u)) ≤ τ u ^ (V ∩ nb u).card * W nb (U.erase u) (V \ nb u) r
  have h : ∀ i ∈ U.erase u, 0 ≤ r i := fun i hi => (hτ0 i).trans (hr.1 i hi).1
  rw [W_update hu, ← Finset.prod_const]
  --> ⊢ (∏ v ∈ V ∩ nb u, min (τ u) (rmin nb (U.erase u) r v)) * W nb (U.erase u) (V \ nb u) r ≤ (∏ _x ∈ V ∩ nb u, τ u) * W nb (U.erase u) (V \ nb u) r
  exact mul_le_mul_of_nonneg_right (Finset.prod_le_prod
    (fun _ _ => le_min (hτ0 u) (le_rmin zero_le_one h)) fun _ _ => min_le_left _ _) (W_nonneg h)

theorem continuousOn_S (hκ : 1 < κ) (hφ : Continuous φ) {K : Set (ℝ × (α → ℝ))}
    (hK : ∀ p ∈ K, p ≤ 1) : ContinuousOn (fun p => S nb κ U V p.1 p.2 (Y nb κ U φ p.1)) K := by
  rw [continuousOn_iff_continuous_domRestrict]
  --> ⊢ Continuous (K.domRestrict fun p => S nb κ U V p.1 p.2 (Y nb κ U φ p.1))
  refine continuous_finsetSum _ fun Q _ => .mul (.mul (by fun_prop) ?_) ?_
  --> Q : Finset β;  x✝ : Q ∈ V.powerset  ⊢ Continuous fun a => cQ nb κ U (↑a).1 (↑a).2 Q
  · exact continuous_finsetProd _ fun u _ => continuous_wt hκ (by fun_prop)
      ((continuous_apply u).comp continuous_subtype_val.snd)
      (fun p => (hK p p.2).1) fun p => (hK p p.2).2 u
  --> Q : Finset β;  x✝ : Q ∈ V.powerset  ⊢ Continuous fun a => Y nb κ U φ (↑a).1 Q
  · have := continuous_wQ nb hκ U Q
    --> this : Continuous (wQ nb κ U Q)
    unfold Y
    --> ⊢ Continuous fun a => box Q (fun x => wQ nb κ U Q x * box U φ (yy nb Q (↑a).1 x) ^ (9 / 4)) fun x => (↑a).1
    fun_prop

theorem S_empty : S nb κ ∅ V t τ (Y nb κ ∅ φ t) = φ 0 ^ (9 / 4 : ℝ) := by
  have h := Finset.prod_add (fun _ => 1 - t) (fun _ => t) V
  --> h : ∏ i ∈ V, (1 - t + t) = ∑ t_1 ∈ V.powerset, (∏ i ∈ t_1, (1 - t)) * ∏ i ∈ V \ t_1, t
  simp only [sub_add_cancel, Finset.prod_const, one_pow, mul_comm _ (t ^ _)] at h
  --> h : 1 = ∑ x ∈ V.powerset, t ^ (V \ x).card * (1 - t) ^ x.card
  simp [S, Y, cQ, fr, wQ, box_const, ← mul_assoc, ← Finset.sum_mul, ← h]

theorem bellman (hκ : 1 < κ) (hU : ∀ u, (nb u).card ≤ 4)
    (hV : ∀ (U : Finset α) v, {u ∈ U | v ∈ nb u}.card ≤ 4) (U : Finset α) (V : Finset β)
    (hφ : Continuous φ) (hg : Continuous g) (hφ0 : ∀ r, 0 ≤ φ r) (hg0 : ∀ r, 0 ≤ g r)
    (hφg : ∀ r, φ r ^ 9 ≤ g r ^ 5) {t₀ : ℝ} {τ₀ : α → ℝ} (h0 : 0 < t₀) (h1 : t₀ ≤ 1)
    (k0 : ∀ u, 0 ≤ τ₀ u) (k1 : ∀ u, τ₀ u ≤ 1) :
    box U (W nb U V) τ₀ * S nb κ U V t₀ τ₀ (Y nb κ U φ t₀) ^ 4 ≤ G nb U V g t₀ ^ 5 := by
  induction U using Finset.strongInduction generalizing V φ g t₀ τ₀ with | _ U ih => ?_
  --> ih : ∀ t ⊂ U, ∀ {φ g : (α → ℝ) → ℝ} (V : Finset β), Continuous φ → Continuous g → (∀ (r : α → ℝ), 0 ≤ φ r) → (∀ (r : α → ℝ), 0 ≤ g r) → (∀ (r : α → ℝ), φ r ^ 9 ≤ g r ^ 5) → ∀ {t₀ : ℝ} {τ₀ : α → ℝ}, 0 < t₀ → t₀ ≤ 1 → (∀ (u : α), 0 ≤ τ₀ u) → (∀ (u : α), τ₀ u ≤ 1) → box t (W nb t V) τ₀ * S nb κ t V t₀ τ₀ (Y nb κ t φ t₀) ^ 4 ≤ G nb t V g t₀ ^ 5
  rcases U.eq_empty_or_nonempty with rfl | ⟨u₀, hu₀⟩
  --> ih : ∀ t ⊂ ∅, ∀ {φ g : (α → ℝ) → ℝ} (V : Finset β), Continuous φ → Continuous g → (∀ (r : α → ℝ), 0 ≤ φ r) → (∀ (r : α → ℝ), 0 ≤ g r) → (∀ (r : α → ℝ), φ r ^ 9 ≤ g r ^ 5) → ∀ {t₀ : ℝ} {τ₀ : α → ℝ}, 0 < t₀ → t₀ ≤ 1 → (∀ (u : α), 0 ≤ τ₀ u) → (∀ (u : α), τ₀ u ≤ 1) → box t (W nb t V) τ₀ * S nb κ t V t₀ τ₀ (Y nb κ t φ t₀) ^ 4 ≤ G nb t V g t₀ ^ 5
  --> ⊢ box ∅ (W nb ∅ V) τ₀ * S nb κ ∅ V t₀ τ₀ (Y nb κ ∅ φ t₀) ^ 4 ≤ G nb ∅ V g t₀ ^ 5
  · rw [S_empty, ← Real.rpow_mul_natCast (hφ0 _)]
    --> ⊢ box ∅ (W nb ∅ V) τ₀ * φ 0 ^ (9 / 4 * ↑4) ≤ G nb ∅ V g t₀ ^ 5
    simpa [G, W, rmin] using hφg 0
  --> u₀ : α;  hu₀ : u₀ ∈ U
  have hc : Continuous fun ε : ℝ => (G nb U V g t₀ + ε * (1 - t₀)) ^ 5 := by fun_prop
  refine ge_of_tendsto ((hc.tendsto' 0 _ (by simp)).mono_left
    (nhdsWithin_le_nhds (s := Set.Ioi 0))) ?_
  --> ⊢ ∀ᶠ (c : ℝ) in nhdsWithin 0 (Set.Ioi 0), … ≤ (G nb U V g t₀ + c * (1 - t₀)) ^ 5
  filter_upwards [self_mem_nhdsWithin] with ε (hε : 0 < ε)
  --> ε : ℝ;  hε : 0 < ε
  --> ⊢ box U (W nb U V) τ₀ * S nb κ U V t₀ τ₀ (Y nb κ U φ t₀) ^ 4 ≤ (G nb U V g t₀ + ε * (1 - t₀)) ^ 5
  by_contra! hlt
  --> hlt : (G nb U V g t₀ + ε * (1 - t₀)) ^ 5 < box U (W nb U V) τ₀ * S nb κ U V t₀ τ₀ (Y nb κ U φ t₀) ^ 4
  --> ⊢ False
  have hM0 : ∀ τ : α → ℝ, (∀ u, 0 ≤ τ u) → (∀ u, τ u ≤ 1) → 0 ≤ box U (W nb U V) τ :=
    fun τ a b => box_nonneg (fun u _ => b u) fun r hr =>
      W_nonneg fun u hu => (a u).trans (hr.1 u hu).1
  obtain ⟨c, hc, ⟨t, τ⟩, ⟨⟨ht₀ : t₀ ≤ t, hτ0 : ∀ u, 0 ≤ τ u⟩, ht : t ≤ 1, hτ : ∀ u, τ u ≤ 1⟩,
    heq, hmax⟩ := exists_touch (isCompact_Icc (a := (t₀, (0 : α → ℝ))) (b := 1))
    (F := fun p => box U (W nb U V) p.2 * S nb κ U V p.1 p.2 (Y nb κ U φ p.1) ^ 4)
    (G := fun p => G nb U V g p.1 + ε * (1 - p.1))
    (.mul (Continuous.continuousOn (by fun_prop)) ((continuousOn_S hκ hφ fun p hp => hp.2).pow 4))
    (by unfold G; fun_prop) (fun p hp => mul_nonneg (hM0 _ hp.1.2 hp.2.2) (by positivity))
    (q := (t₀, τ₀)) ⟨⟨le_rfl, k0⟩, h1, k1⟩ hlt
  --> c : ℝ;  hc : c > 0;  t : ℝ;  τ : α → ℝ;  ht₀ : t₀ ≤ t;  hτ0 : ∀ (u : α), 0 ≤ τ u;  ht : t ≤ 1
  --> hτ : ∀ (u : α), τ u ≤ 1
  --> heq : box U (W nb U V) (t, τ).2 * S nb κ U V (t, τ).1 (t, τ).2 (Y nb κ U φ (t, τ).1) ^ 4 = (G nb U V g (t, τ).1 + ε * (1 - (t, τ).1) + c) ^ 5
  --> hmax : ∀ p' ∈ Set.Icc (t₀, 0) 1, box U (W nb U V) p'.2 * S nb κ U V p'.1 p'.2 (Y nb κ U φ p'.1) ^ 4 ≤ (G nb U V g p'.1 + ε * (1 - p'.1) + c) ^ 5
  dsimp only at heq hmax
  --> heq : box U (W nb U V) τ * S nb κ U V t τ (Y nb κ U φ t) ^ 4 = (G nb U V g t + ε * (1 - t) + c) ^ 5
  have ht0 : 0 < t := h0.trans_le ht₀
  have hL : 0 < G nb U V g t + ε * (1 - t) + c := by
    have : 0 ≤ G nb U V g t := G_nonneg hg0 ht0.le ht
    have := sub_nonneg.2 ht
    --> this : 0 ≤ 1 - t
    positivity
  have hw : ∀ Q, 0 ≤ t ^ (V \ Q).card * cQ nb κ U t τ Q := fun Q =>
    mul_nonneg (by positivity) (cQ_nonneg hκ ht hτ)
  obtain ⟨hM, hS⟩ := mul_ne_zero_iff.1 (heq.trans_ne (by positivity))
  --> hM : box U (W nb U V) τ ≠ 0;  hS : S nb κ U V t τ (Y nb κ U φ t) ^ 4 ≠ 0
  have hS : 0 < S nb κ U V t τ (Y nb κ U φ t) :=
    (Finset.sum_nonneg fun Q _ => mul_nonneg (hw Q) (Y_nonneg hκ hφ0 ht)).lt_of_ne'
      (ne_zero_pow (by norm_num) hS)
  have ht1 : t < 1 := by
    refine ht.lt_of_ne ?_
    --> ⊢ t ≠ 1
    rintro rfl
    --> ht₀ : t₀ ≤ 1;  ht : 1 ≤ 1
    --> heq : box U (W nb U V) τ * S nb κ U V 1 τ (Y nb κ U φ 1) ^ 4 = (G nb U V g 1 + ε * (1 - 1) + c) ^ 5
    --> ht0 : 0 < 1;  hL : 0 < G nb U V g 1 + ε * (1 - 1) + c
    --> hw : ∀ (Q : Finset β), 0 ≤ 1 ^ (V \ Q).card * cQ nb κ U 1 τ Q
    --> hS✝ : S nb κ U V 1 τ (Y nb κ U φ 1) ^ 4 ≠ 0;  hS : 0 < S nb κ U V 1 τ (Y nb κ U φ 1)  ⊢ False
    refine hS.ne' (Finset.sum_eq_zero fun Q _ => mul_eq_zero_of_right _ ?_)
    --> Q : Finset β;  x✝ : Q ∈ V.powerset  ⊢ Y nb κ U φ 1 Q = 0
    rcases Q.eq_empty_or_nonempty with rfl | ⟨v, hv⟩
    --> x✝ : ∅ ∈ V.powerset  ⊢ Y nb κ U φ 1 ∅ = 0
    · rw [Y, box_empty, box_eq_zero _ hu₀ (by simp [yy])]; /-> ⊢ wQ nb κ U ∅ 0 * 0 ^ (9 / 4) = 0 -/ simp
    --> v : β;  hv : v ∈ Q
    · exact box_eq_zero _ hv rfl
  obtain ⟨d, hd, hd'⟩ := deriv_S_time hκ hV U V hφ hφ0 ht0 ht hτ
  --> d : ℝ;  hd : HasDerivAt (fun t => S nb κ U V t τ (Y nb κ U φ t)) d t
  --> hd' : -4 * d ≤ ∑ u ∈ U, (9 * Su nb κ U V t τ u (X nb κ U φ t u) - (4 - ↑(V ∩ nb u).card + ↑(V ∩ nb u).card * (τ u / t)) / (κ - t) * Su nb κ U V t τ u (Y nb κ U φ t))
  have e1 := deriv_nonpos_of_max (((hd.fun_pow 4).const_mul (box U (W nb U V) τ)).fun_sub
    ((((hasDerivAt_G (nb := nb) (U := U) (V := V) hg ht).fun_add
      (((hasDerivAt_id' t).const_sub 1).const_mul ε)).add_const c).fun_pow 5)) ht1
    fun s a b => by linear_combination hmax (s, τ) ⟨⟨ht₀.trans a, hτ0⟩, b, hτ⟩ - heq
  --> e1 : box U (W nb U V) τ * (↑4 * S nb κ U V t τ (Y nb κ U φ t) ^ (4 - 1) * d) - ↑5 * (G nb U V g t + ε * (1 - t) + c) ^ (5 - 1) * (-∑ u ∈ U, t ^ (V ∩ nb u).card * G nb (U.erase u) (V \ nb u) (fun r => g (update r u t)) t + ε * -1) ≤ 0
  have e2 : ∀ u ∈ U, box U (W nb U V) τ * Su nb κ U V t τ u (Y nb κ U φ t) ≤
      (κ - τ u) * (τ u ^ (V ∩ nb u).card * box (U.erase u) (W nb (U.erase u) (V \ nb u)) τ) *
        S nb κ U V t τ (Y nb κ U φ t) := by
    intro u hu
    --> u : α;  hu : u ∈ U
    have hk : 0 < κ - τ u := by linarith [hτ u]
    have h := deriv_nonpos_of_max ((hasDerivAt_box_one (H := W nb U V) continuous_W hu τ).fun_mul
      ((deriv_S_tau (nb := nb) (V := V) (t := t) hκ hu (hτ u) (Y nb κ U φ t)).fun_pow 4))
      ((hτ u).lt_of_ne fun e => hM (box_eq_zero _ hu e)) fun s a b => by
        --> s : ℝ;  a : τ u ≤ s;  b : s ≤ 1
        --> ⊢ box U (W nb U V) (update τ u s) * S nb κ U V t (update τ u s) (Y nb κ U φ t) ^ 4 ≤ box U (W nb U V) (update τ u (τ u)) * S nb κ U V t (update τ u (τ u)) (Y nb κ U φ t) ^ 4
        rw [update_eq_self, heq]
        --> ⊢ … ≤ (G nb U V g t + ε * (1 - t) + c) ^ 5
        exact hmax (t, update τ u s) ⟨⟨ht₀, le_update_iff.2 ⟨(hτ0 u).trans a, fun i _ => hτ0 i⟩⟩,
          ht, update_le_iff.2 ⟨b, fun i _ => hτ i⟩⟩
    --> h : -box (U.erase u) (fun w => W nb U V (update w u (τ u))) τ * S nb κ U V t (update τ u (τ u)) (Y nb κ U φ t) ^ 4 + box U (W nb U V) (update τ u (τ u)) * (↑4 * S nb κ U V t (update τ u (τ u)) (Y nb κ U φ t) ^ (4 - 1) * (Su nb κ U V t τ u (Y nb κ U φ t) / (4 * (κ - τ u)))) ≤ 0
    grw [← M_face hu hτ0 hτ]
    --> ⊢ … ≤ (κ - τ u) * box (U.erase u) (fun r => W nb U V (update r u (τ u))) τ * S nb κ U V t τ (Y nb κ U φ t)
    norm_num at h
    --> h : box U (W nb U V) τ * (4 * S nb κ U V t τ (Y nb κ U φ t) ^ 3 * …) ≤ box (U.erase u) (fun w => W nb U V (update w u (τ u))) τ * S nb κ U V t τ (Y nb κ U φ t) ^ 4
    field_simp at h
    --> h : box U (W nb U V) τ * Su nb κ U V t τ u (Y nb κ U φ t) ≤ S nb κ U V t τ (Y nb κ U φ t) * (κ - τ u) * …
    linear_combination h
  have e3 := hd'.trans (Finset.sum_le_sum fun u hu => site_bound
    ((Finset.card_le_card Finset.inter_subset_right).trans (hU u)) ht0 (hτ0 u)
    (sub_pos.2 (ht.trans_lt hκ)) (sub_pos.2 ((hτ u).trans_lt hκ))
    (rpow_quarter (sub_pos.2 ((hτ u).trans_lt hκ))) hS hL (G_nonneg (fun _ => hg0 _) ht0.le ht)
    (by
      --> u : α;  hu : u ∈ U
      --> ⊢ Hol (Su nb κ U V t τ u (X nb κ U φ t u)) (Su nb κ U V t τ u (Y nb κ U φ t)) (t ^ (V ∩ nb u).card * ((κ - t)⁻¹ * (κ - τ u) ^ (-1 / 4)) * S nb κ (U.erase u) (V \ nb u) t τ (Y nb κ (U.erase u) (fun r => φ (update r u t)) t))
      rw [← wt, ← Su_eq hu]
      --> ⊢ Hol … (Su nb κ U V t τ u (Y nb κ U φ t)) (Su nb κ U V t τ u …)
      exact .sum fun Q hQ => (hol_X hκ hφ hφ0 ht (Finset.mem_filter.1 hQ).2).smul (hw Q))
    (e2 u hu) (ih _ (Finset.erase_ssubset hu) _ (φ := fun r => φ (update r u t))
      (g := fun r => g (update r u t)) (by fun_prop) (by fun_prop) (fun _ => hφ0 _)
      (fun _ => hg0 _) (fun _ => hφg _) ht0 ht hτ0 hτ) heq)
  --> e3 : -4 * d ≤ ∑ i ∈ U, 5 * S nb κ U V t τ (Y nb κ U φ t) / (G nb U V g t + ε * (1 - t) + c) * (t ^ (V ∩ nb i).card * G nb (U.erase i) (V \ nb i) (fun x => g (update x i t)) t)
  rw [← Finset.mul_sum] at e3
  --> e3 : -4 * d ≤ … * ∑ i ∈ U, t ^ (V ∩ nb i).card * …
  generalize ∑ u ∈ U, t ^ (V ∩ nb u).card * G nb _ _ _ t = A at e1 e3
  --> A : ℝ;  e1 : … - … * (-A + ε * -1) ≤ 0
  --> e3 : -4 * d ≤ 5 * S nb κ U V t τ (Y nb κ U φ t) / (G nb U V g t + ε * (1 - t) + c) * A
  generalize G nb U V g t + ε * (1 - t) + c = L at e1 e3 hL heq
  --> L : ℝ
  --> e1 : box U (W nb U V) τ * (↑4 * S nb κ U V t τ (Y nb κ U φ t) ^ (4 - 1) * d) - ↑5 * L ^ (5 - 1) * (-A + ε * -1) ≤ 0
  --> e3 : -4 * d ≤ 5 * S nb κ U V t τ (Y nb κ U φ t) / L * A;  hL : 0 < L
  --> heq : box U (W nb U V) τ * S nb κ U V t τ (Y nb κ U φ t) ^ 4 = L ^ 5
  generalize S nb κ U V t τ (Y nb κ U φ t) = y at e1 e3 hS heq
  --> y : ℝ;  e1 : box U (W nb U V) τ * (↑4 * y ^ (4 - 1) * d) - ↑5 * L ^ (5 - 1) * (-A + ε * -1) ≤ 0
  --> e3 : -4 * d ≤ 5 * y / L * A;  hS : 0 < y;  heq : box U (W nb U V) τ * y ^ 4 = L ^ 5
  rw [eq_div_of_mul_eq (by positivity) heq] at e1
  --> e1 : L ^ 5 / y ^ 4 * (↑4 * y ^ (4 - 1) * d) - ↑5 * L ^ (5 - 1) * (-A + ε * -1) ≤ 0
  norm_num at e1
  --> e1 : L ^ 5 / y ^ 4 * (4 * y ^ 3 * d) ≤ 5 * L ^ 4 * (-A + -ε)
  field_simp at e1 e3
  --> e1 : L * 4 * d ≤ y * 5 * (-A + -ε);  e3 : -(L * 4 * d) ≤ y * 5 * A
  linarith [mul_pos hS hε]

theorem bellman_zero (hκ : 1 < κ) (hU : ∀ u, (nb u).card ≤ 4)
    (hV : ∀ (U : Finset α) v, {u ∈ U | v ∈ nb u}.card ≤ 4) (U : Finset α) (V : Finset β)
    (hφ : Continuous φ) (hg : Continuous g) (hφ0 : ∀ r, 0 ≤ φ r) (hg0 : ∀ r, 0 ≤ g r)
    (hφg : ∀ r, φ r ^ 9 ≤ g r ^ 5) :
    box U (W nb U V) 0 * S nb κ U V 0 0 (Y nb κ U φ 0) ^ 4 ≤ G nb U V g 0 ^ 5 := by
  refine le_on_closure (s := Set.Ioc (0 : ℝ) 1) (fun t ht => bellman (τ₀ := 0) hκ hU hV U V hφ hg
    hφ0 hg0 hφg ht.1 ht.2 (by simp) (by simp)) (continuousOn_const.mul (.pow ?_ 4))
    (Continuous.continuousOn (by unfold G; fun_prop)) (by simp)
  --> ⊢ ContinuousOn (fun t => S nb κ U V t 0 (Y nb κ U φ t)) (closure (Set.Ioc 0 1))
  refine (continuousOn_S (K := Set.Iic 1) hκ hφ fun _ h => h).comp
    (f := fun t : ℝ => (t, (0 : α → ℝ))) (by fun_prop) fun t ht => ?_
  --> t : ℝ;  ht : t ∈ closure (Set.Ioc 0 1)  ⊢ (fun t => (t, 0)) t ∈ Set.Iic 1
  rw [closure_Ioc zero_ne_one] at ht
  --> ht : t ∈ Set.Icc 0 1
  exact ⟨ht.2, fun _ => zero_le_one⟩

theorem S_zero [Fintype β] : S nb κ U .univ 0 0 (Y nb κ U φ 0) =
    box .univ (fun x => (∏ u ∈ U, wt κ (smax nb x u) (smax nb x u)) *
      box U φ (smax nb x) ^ (9 / 4 : ℝ)) 0 := by
  rw [S, Finset.sum_eq_single_of_mem .univ (by simp) fun Q _ hQ => by simp [hQ], Y,
    ← box_const_mul]
  --> ⊢ (box Finset.univ (fun w => 0 ^ (Finset.univ \ Finset.univ).card * cQ nb κ U 0 0 Finset.univ * (wQ nb κ U Finset.univ w * box U φ (yy nb Finset.univ 0 w) ^ (9 / 4))) fun x => 0) = …
  congr 1
  --> ⊢ … = fun x => …
  ext x
  --> x : β → ℝ  ⊢ … * (wQ nb κ U Finset.univ x * box U φ (yy nb Finset.univ 0 x) ^ (9 / 4)) = …
  have h : ∀ u, Disjoint (nb u) .univ → smax nb x u = 0 := fun u hu => by
    --> u : α;  hu : Disjoint (nb u) Finset.univ  ⊢ smax nb x u = 0
    simp [smax, show nb u = ∅ from disjoint_top.1 hu]
  have e : yy nb .univ 0 x = smax nb x := by ext u; /-> u : α  ⊢ yy nb Finset.univ 0 x u = smax nb x u -/ simp +contextual [yy, h]
  rw [e, ← mul_assoc, ← Finset.prod_filter_mul_prod_filter_not U fun u => Disjoint (nb u) .univ]
  --> ⊢ … * wQ nb κ U Finset.univ x * box U φ (smax nb x) ^ (9 / 4) = ((∏ x_1 ∈ U with Disjoint (nb x_1) Finset.univ, wt κ (smax nb x x_1) (smax nb x x_1)) * ∏ x_1 ∈ U with ¬Disjoint (nb x_1) Finset.univ, wt κ (smax nb x x_1) (smax nb x x_1)) * box U φ (smax nb x) ^ (9 / 4)
  congr 2
  --> ⊢ … = ∏ x_1 ∈ U with Disjoint (nb x_1) Finset.univ, …
  simp only [Finset.sdiff_self, Finset.card_empty, pow_zero, one_mul]
  --> ⊢ cQ nb κ U 0 0 Finset.univ = ∏ x_1 ∈ U with Disjoint (nb x_1) Finset.univ, wt κ (smax nb x x_1) (smax nb x x_1)
  exact Finset.prod_congr rfl fun u hu => by simp [h u (Finset.mem_filter.1 hu).2]

/-- Hypercontractivity for continuous functions, in terms of iterated integrals. -/
theorem hyper_box [Fintype α] [Fintype β] (hU : ∀ u, (nb u).card ≤ 4)
    (hV : ∀ (U : Finset α) v, {u ∈ U | v ∈ nb u}.card ≤ 4) {f : (β → ℝ) → ℝ}
    (hf : Continuous f) (hg : Continuous g) (hf0 : ∀ x, 0 ≤ f x) (hg0 : ∀ r, 0 ≤ g r) :
    box .univ (W nb .univ .univ) 0 *
        box .univ (fun x => f x ^ 5 * box .univ (fun r => g r ^ 5) (smax nb x)) 0 ^ 9 ≤
      box .univ (fun x => f x ^ 9 * ∏ u, (1 - smax nb x u)) 0 ^ 5 *
        box .univ (fun r => g r ^ 9 * W nb .univ .univ r) 0 ^ 5 := by
  have hc : Continuous fun κ : ℝ => box .univ (fun x => f x ^ 9 * ∏ u, (κ - smax nb x u)) 0 ^ 5 *
    G nb .univ .univ (fun r => g r ^ 9) 0 ^ 5 := by fun_prop
  refine ge_of_tendsto ((hc.tendsto 1).mono_left (nhdsWithin_le_nhds (s := Set.Ioi 1))) ?_
  --> ⊢ ∀ᶠ (c : ℝ) in nhdsWithin 1 (Set.Ioi 1), … ≤ box Finset.univ (fun x => f x ^ 9 * ∏ u, (c - smax nb x u)) 0 ^ 5 * G nb Finset.univ Finset.univ (fun r => g r ^ 9) 0 ^ 5
  filter_upwards [self_mem_nhdsWithin] with κ (hκ : 1 < κ)
  --> κ : ℝ;  hκ : 1 < κ  ⊢ … ≤ box Finset.univ (fun x => f x ^ 9 * ∏ u, (κ - smax nb x u)) 0 ^ 5 * …
  have h1 := bellman_zero (φ := fun r => g r ^ 5) (g := fun r => g r ^ 9) hκ hU hV .univ .univ
    (by fun_prop) (by fun_prop) (fun r => pow_nonneg (hg0 r) _) (fun r => pow_nonneg (hg0 r) _)
    fun r => (pow_right_comm _ _ _).le
  --> h1 : box Finset.univ (W nb Finset.univ Finset.univ) 0 * S nb κ Finset.univ Finset.univ 0 0 (Y nb κ Finset.univ (fun r => g r ^ 5) 0) ^ 4 ≤ G nb Finset.univ Finset.univ (fun r => g r ^ 9) 0 ^ 5
  have hM : 0 ≤ box .univ (W nb .univ .univ) 0 :=
    box_nonneg (by simp) fun r hr => W_nonneg fun u hu => (hr.1 u hu).1
  have h2 : Hol (box .univ (fun x => f x ^ 5 * box .univ (fun r => g r ^ 5) (smax nb x)) 0)
      (box .univ (fun x => f x ^ 9 * ∏ u, (κ - smax nb x u)) 0)
      (S nb κ .univ .univ 0 0 (Y nb κ .univ (fun r => g r ^ 5) 0)) := by
    have hs : Continuous (smax nb) := continuous_pi continuous_smax
    rw [S_zero]
    --> ⊢ Hol … … (box Finset.univ (fun x => (∏ u, wt κ (smax nb x u) (smax nb x u)) * box Finset.univ (fun r => g r ^ 5) (smax nb x) ^ (9 / 4)) 0)
    refine .ofBox (by fun_prop) (by fun_prop) (.mul (continuous_finsetProd _ fun u _ =>
      continuous_wt hκ (by fun_prop) (by fun_prop) (fun _ => smax_le) fun _ => smax_le)
      (by fun_prop)) (by simp) fun x => ?_
    --> x : β → ℝ  ⊢ Hol (f x ^ 5 * …) (f x ^ 9 * ∏ u, (κ - smax nb x u)) (… * …)
    have hk : ∀ u, 0 < κ - smax nb x u := fun u => sub_pos.2 (smax_le.trans_lt hκ)
    have hK : 0 ≤ box .univ (fun r => g r ^ 5) (smax nb x) :=
      box_nonneg (fun _ _ => smax_le) fun r _ => pow_nonneg (hg0 r) _
    have e : (∏ u, (κ - smax nb x u)) ^ 5 * (∏ u, wt κ (smax nb x u) (smax nb x u)) ^ 4 = 1 := by
      simp only [← Finset.prod_pow, ← Finset.prod_mul_distrib]
      --> ⊢ ∏ x_1, (κ - smax nb x x_1) ^ 5 * wt κ (smax nb x x_1) (smax nb x x_1) ^ 4 = 1
      refine Finset.prod_eq_one fun u _ => ?_
      --> u : α;  x✝ : u ∈ Finset.univ  ⊢ (κ - smax nb x u) ^ 5 * wt κ (smax nb x u) (smax nb x u) ^ 4 = 1
      have := hk u
      --> this : 0 < κ - smax nb x u
      rw [wt, mul_pow, rpow_quarter this]
      --> ⊢ (κ - smax nb x u) ^ 5 * ((κ - smax nb x u)⁻¹ ^ 4 * (κ - smax nb x u)⁻¹) = 1
      field_simp
    refine ⟨mul_nonneg (pow_nonneg (hf0 x) _) (Finset.prod_nonneg fun u _ => (hk u).le),
      mul_nonneg (Finset.prod_nonneg fun u _ => (wt_pos hκ smax_le smax_le).le) (by positivity), ?_⟩
    --> ⊢ … ^ 9 ≤ (f x ^ 9 * ∏ u, (κ - smax nb x u)) ^ 5 * … ^ 4
    rw [mul_pow _ _ 5, mul_pow _ _ 4, mul_assoc, ← mul_assoc _ (_ ^ 4), e,
      ← Real.rpow_mul_natCast hK]
    --> ⊢ … ≤ (f x ^ 9) ^ 5 * (1 * … ^ (9 / 4 * ↑4))
    norm_num [mul_pow, ← pow_mul]
  have := h2.1
  --> this : 0 ≤ box Finset.univ (fun x => f x ^ 9 * ∏ u, (κ - smax nb x u)) 0
  grw [h2.2.2, mul_left_comm, h1]

end
end Temple.Bell
end

section -- Temple.Hyper
/-! Hypercontractivity between the two sublattices, for measurable functions. -/

namespace Temple
open MeasureTheory Function Filter Topology ENNReal
noncomputable section

theorem ofReal_box {ι : Type} [LinearOrder ι] [Fintype ι] {I : Finset ι} {H : (ι → ℝ) → ℝ}
    {l : ι → ℝ} (hH : Continuous H) (hl : ∀ i, l i ≤ 1) (h0 : ∀ w, InBox I l w → 0 ≤ H w) :
    .ofReal (box I H l) =
      lmarginal (fun i => volume.restrict (Set.Icc (l i) 1)) I (fun w => .ofReal (H w)) 0 := by
  induction I using Finset.induction_on_min generalizing H with
  --> h0 : ∀ (w : ι → ℝ), InBox ∅ l w → 0 ≤ H w
  --> ⊢ ENNReal.ofReal (box ∅ H l) = (∫⋯∫⁻_∅, fun w => ENNReal.ofReal (H w) ∂…) 0
  | empty => simp
  | insert i I h ih =>
    --> i : ι;  h : ∀ x ∈ I, i < x
    --> ih : ∀ {H : (ι → ℝ) → ℝ}, Continuous H → (∀ (w : ι → ℝ), InBox I l w → 0 ≤ H w) → ENNReal.ofReal (box I H l) = (∫⋯∫⁻_I, fun w => ENNReal.ofReal (H w) ∂fun i => volume.restrict (Set.Icc (l i) 1)) 0
    --> h0 : ∀ (w : ι → ℝ), InBox (insert i I) l w → 0 ≤ H w
    --> ⊢ ENNReal.ofReal (box (insert i I) H l) = (∫⋯∫⁻_insert i I, fun w => ENNReal.ofReal (H w) ∂…) 0
    rw [box_insert h, lmarginal_insert _ (by fun_prop) (notMem_of_lt h),
      intervalIntegral.integral_of_le (hl i), ← integral_Icc_eq_integral_Ioc,
      ofReal_integral_eq_lintegral_ofReal (Continuous.integrableOn_Icc (by fun_prop))
        (ae_restrict_of_forall_mem measurableSet_Icc fun s hs =>
          box_nonneg (fun j _ => hl j) fun w hw => h0 _ (hw.ins hs))]
    --> ⊢ ∫⁻ (x : ℝ) in Set.Icc (l i) 1, ENNReal.ofReal (box I (fun w => H (update w i x)) l) ∂volume = ∫⁻ (xᵢ : ℝ) in Set.Icc (l i) 1, (∫⋯∫⁻_I, fun w => ENNReal.ofReal (H w) ∂…) (update 0 i xᵢ)
    refine setLIntegral_congr_fun measurableSet_Icc fun s hs => ?_
    --> s : ℝ;  hs : s ∈ Set.Icc (l i) 1
    --> ⊢ ENNReal.ofReal (box I (fun w => H (update w i s)) l) = … (update 0 i s)
    rw [lmarginal_update_of_notMem (by fun_prop) (notMem_of_lt h)]
    --> ⊢ … = (∫⋯∫⁻_I, (fun w => ENNReal.ofReal (H w)) ∘ fun x => update x i s ∂…) 0
    exact ih (by fun_prop) fun w hw => h0 _ (hw.ins hs)

theorem ofReal_box_univ {ι : Type} [LinearOrder ι] [Fintype ι] {H : (ι → ℝ) → ℝ} {l : ι → ℝ}
    (hH : Continuous H) (hl : ∀ i, l i ≤ 1) (h0 : ∀ w, l ≤ w → 0 ≤ H w) :
    .ofReal (box .univ H l) = ∫⁻ w in Set.Icc l 1, .ofReal (H w) := by
  rw [ofReal_box hH hl fun w hw => h0 w fun i => (hw.1 i (by simp)).1, lmarginal_univ,
    ← Set.pi_univ_Icc, volume_pi, Measure.restrict_pi_pi]
  --> ⊢ (fun x => ∫⁻ (x : ι → ℝ), ENNReal.ofReal (H x) ∂Measure.pi fun i => volume.restrict (Set.Icc (l i) 1)) 0 = ∫⁻ (w : ι → ℝ), ENNReal.ofReal (H w) ∂Measure.pi fun i => volume.restrict (Set.Icc (l i) (1 i))
  rfl

theorem exists_approx {ι Ω : Type} [Fintype ι] [MeasurableSpace Ω] {P : Measure Ω}
    [IsFiniteMeasure P] {q : Ω → ι → ℝ} (hq : Measurable q) {f : (ι → ℝ) → ℝ≥0∞} (hf : Measurable f)
    {A : ℝ≥0∞} (hA : ∫⁻ p, f (q p) ∂P < A) :
    ∃ F : ℕ → (ι → ℝ) → ℝ, (∀ n, Continuous (F n)) ∧ (∀ n, ∫⁻ p, ‖F n (q p)‖ₑ ∂P ≤ A) ∧
      ∀ᵐ p ∂P, f (q p) < ⊤ ∧ Tendsto (fun n => ‖F n (q p)‖ₑ) atTop (𝓝 (f (q p))) := by
  rw [← lintegral_map hf hq] at hA
  --> hA : ∫⁻ (a : ι → ℝ), f a ∂Measure.map q P < A
  obtain ⟨δ, δ0, hδ⟩ := ENNReal.exists_pos_sum_of_countable' (tsub_pos_of_lt hA).ne' ℕ
  --> δ : ℕ → ℝ≥0∞;  δ0 : ∀ (i : ℕ), 0 < δ i
  --> hδ : ∑' (i : ℕ), δ i < A - ∫⁻ (a : ι → ℝ), f a ∂Measure.map q P
  choose F hF _ using fun n => (integrable_toReal_of_lintegral_ne_top hf.aemeasurable
    hA.ne_top).exists_boundedContinuous_lintegral_sub_le (δ0 n).ne'
  --> F : ℕ → BoundedContinuousFunction (ι → ℝ) ℝ
  --> hF : ∀ (n : ℕ), ∫⁻ (x : ι → ℝ), ‖(f x).toReal - (F n) x‖ₑ ∂Measure.map q P ≤ δ n
  --> a✝ : ∀ (n : ℕ), Integrable (⇑(F n)) (Measure.map q P)
  have hm : ∀ n, Measurable (F n) := fun n => (F n).continuous.measurable
  refine ⟨fun n => F n, fun n => (F n).continuous, fun n => ?_, ?_⟩
  --> n : ℕ  ⊢ ∫⁻ (p : Ω), ‖(fun n => ⇑(F n)) n (q p)‖ₑ ∂P ≤ A
  · rw [← lintegral_map (hm n).enorm hq, ← add_tsub_cancel_of_le hA.le]
    --> ⊢ ∫⁻ (a : ι → ℝ), ‖(F n) a‖ₑ ∂Measure.map q P ≤ ∫⁻ (a : ι → ℝ), f a ∂Measure.map q P + (A - ∫⁻ (a : ι → ℝ), f a ∂Measure.map q P)
    grw [← hδ, ← ENNReal.le_tsum n, ← hF n, ← lintegral_add_left hf]
    --> ⊢ ∫⁻ (a : ι → ℝ), ‖(F n) a‖ₑ ∂Measure.map q P ≤ ∫⁻ (a : ι → ℝ), f a + ‖(f a).toReal - (F n) a‖ₑ ∂Measure.map q P
    refine lintegral_mono fun x => ?_
    --> x : ι → ℝ  ⊢ ‖(F n) x‖ₑ ≤ f x + ‖(f x).toReal - (F n) x‖ₑ
    have h := enorm_sub_le (a := (f x).toReal) (b := (f x).toReal - F n x)
    --> h : ‖(f x).toReal - ((f x).toReal - (F n) x)‖ₑ ≤ ‖(f x).toReal‖ₑ + ‖(f x).toReal - (F n) x‖ₑ
    rw [_root_.sub_sub_cancel, Real.enorm_eq_ofReal toReal_nonneg] at h
    --> h : ‖(F n) x‖ₑ ≤ ENNReal.ofReal (f x).toReal + ‖(f x).toReal - (F n) x‖ₑ
    grw [h, ofReal_toReal_le]
  --> ⊢ ∀ᵐ (p : Ω) ∂P, f (q p) < ∞ ∧ Tendsto (fun n => ‖(fun n => ⇑(F n)) n (q p)‖ₑ) atTop (𝓝 (f (q p)))
  · refine ae_of_ae_map (p := fun x => f x < ⊤ ∧ Tendsto (fun n => ‖F n x‖ₑ) atTop (𝓝 (f x)))
      hq.aemeasurable ?_
    --> ⊢ ∀ᵐ (y : ι → ℝ) ∂Measure.map q P, f y < ∞ ∧ Tendsto (fun n => ‖(F n) y‖ₑ) atTop (𝓝 (f y))
    have h : ∫⁻ x, ∑' n, ‖(f x).toReal - F n x‖ₑ ∂P.map q ≠ ⊤ := by
      rw [lintegral_tsum fun n => by fun_prop]
      --> ⊢ ∑' (i : ℕ), ∫⁻ (a : ι → ℝ), ‖(f a).toReal - (F i) a‖ₑ ∂Measure.map q P ≠ ∞
      exact ((ENNReal.tsum_le_tsum hF).trans_lt hδ).ne_top
    filter_upwards [ae_lt_top hf hA.ne_top, ae_lt_top (by fun_prop) h] with x h1 h2
    --> x : ι → ℝ;  h1 : f x < ∞;  h2 : ∑' (n : ℕ), ‖(f x).toReal - (F n) x‖ₑ < ∞
    --> ⊢ f x < ∞ ∧ Tendsto (fun n => ‖(F n) x‖ₑ) atTop (𝓝 (f x))
    have h3 := ENNReal.tendsto_atTop_zero_of_tsum_ne_top h2.ne
    --> h3 : Tendsto (fun x_1 => ‖(f x).toReal - (F x_1) x‖ₑ) atTop (𝓝 0)
    simp only [enorm_sub_rev (f x).toReal, ← tendsto_iff_enorm_sub_tendsto_zero] at h3
    --> h3 : Tendsto (fun e => (F e) x) atTop (𝓝 (f x).toReal)
    exact ⟨h1, by simpa [h1.ne] using h3.enorm⟩

variable {α β : Type} [Fintype α] [Fintype β]

theorem measurePreserving_one_sub :
    MeasurePreserving (MeasurableEquiv.subLeft (1 : α → ℝ)) (cube α) (cube α) := by
  have h := (Measure.measurePreserving_sub_left volume (1 : α → ℝ)).restrict_preimage
    (measurableSet_Icc (a := 0) (b := 1))
  --> h : MeasurePreserving (fun t => 1 - t) (volume.restrict ((fun t => 1 - t) ⁻¹' Set.Icc 0 1)) (volume.restrict (Set.Icc 0 1))
  rw [Set.preimage_const_sub_Icc, sub_self, sub_zero, ← cube_eq] at h
  --> h : MeasurePreserving (fun t => 1 - t) (cube α) (cube α)
  exact h

theorem lintegral_poly (adj : α → β → Prop) {F : (α → ℝ) → (β → ℝ) → ℝ≥0∞} :
    ∫⁻ p, F (1 - p.1) p.2 ∂poly adj = ∫⁻ p, {p : (α → ℝ) × (β → ℝ) | Ok adj (1 - p.1) p.2}.indicator
      (uncurry F) p ∂(cube α).prod (cube β) := by
  rw [poly, ← lintegral_indicator (measurable_ok adj measurable_fst measurable_snd).setOf,
    MeasurePreserving.lintegral_map_equiv _ ((MeasurableEquiv.subLeft 1).prodCongr (.refl _))
      (measurePreserving_one_sub.prod (.id (cube β)))]
  --> ⊢ ∫⁻ (a : (α → ℝ) × (β → ℝ)), {a | Ok adj a.1 a.2}.indicator (fun p => F (1 - p.1) p.2) (((MeasurableEquiv.subLeft 1).prodCongr (MeasurableEquiv.refl (β → ℝ))) a) ∂(cube α).prod (cube β) = …
  classical
  simp [Set.indicator_apply, MeasurableEquiv.prodCongr, MeasurableEquiv.subLeft, uncurry]

section
open Bell
variable [LinearOrder α] [LinearOrder β] (nb : α → Finset β) {f : (β → ℝ) → ℝ} {g : (α → ℝ) → ℝ}

theorem lintegral_poly_smax (hf : Continuous f) (hg : Continuous g) (hf0 : ∀ x, 0 ≤ f x)
    (hg0 : ∀ r, 0 ≤ g r) :
    ∫⁻ p, .ofReal (f p.2) * .ofReal (g (1 - p.1)) ∂poly (fun u v => v ∈ nb u) =
      .ofReal (box .univ (fun x => f x * box .univ g (smax nb x)) 0) := by
  have hs : Continuous (smax nb) := continuous_pi continuous_smax
  rw [lintegral_poly _ (F := fun r x => .ofReal (f x) * .ofReal (g r)), lintegral_prod_symm' _
    (.indicator (by fun_prop) (measurable_ok _ (by fun_prop) (by fun_prop)).setOf),
    ofReal_box_univ (by fun_prop) (by simp) fun x _ =>
      mul_nonneg (hf0 x) (box_nonneg (fun _ _ => smax_le) fun r _ => hg0 r), cube_eq, cube_eq]
  --> ⊢ ∫⁻ (y : β → ℝ) in Set.Icc 0 1, ∫⁻ (x : α → ℝ) in Set.Icc 0 1, {a | Ok (fun u v => v ∈ nb u) (1 - a.1) a.2}.indicator (uncurry fun r x => ENNReal.ofReal (f x) * ENNReal.ofReal (g r)) (x, y) ∂volume ∂volume = ∫⁻ (w : β → ℝ) in Set.Icc 0 1, ENNReal.ofReal (f w * box Finset.univ g fun x => smax nb w x)
  refine setLIntegral_congr_fun measurableSet_Icc fun x hx => ?_
  --> x : β → ℝ;  hx : x ∈ Set.Icc 0 1
  --> ⊢ ∫⁻ (x_1 : α → ℝ) in Set.Icc 0 1, … … (x_1, x) ∂volume = ENNReal.ofReal (f x * box Finset.univ g fun x_1 => smax nb x x_1)
  rw [ofReal_mul (hf0 x), ofReal_box_univ hg (fun _ => smax_le) fun r _ => hg0 r,
    ← lintegral_const_mul _ (by fun_prop), ← lintegral_indicator measurableSet_Icc,
    ← lintegral_indicator measurableSet_Icc]
  --> ⊢ ∫⁻ (a : α → ℝ), (Set.Icc 0 1).indicator (fun x_1 => …) a ∂volume = ∫⁻ (a : α → ℝ), (Set.Icc (fun x_1 => smax nb x x_1) 1).indicator (fun a => ENNReal.ofReal (f x) * ENNReal.ofReal (g a)) a
  classical
  refine lintegral_congr fun r => ?_
  --> r : α → ℝ  ⊢ (Set.Icc 0 1).indicator … r = … … r
  have e : ∀ u, smax nb x u = (nb u).fold max 0 x := fun u =>
    min_eq_right ((Finset.fold_max_le _).2 ⟨zero_le_one, fun v _ => hx.2 v⟩)
  simp only [Set.indicator_apply, ← ite_and]
  --> ⊢ (if r ∈ Set.Icc 0 1 ∧ (r, x) ∈ … then uncurry (fun r x => …) (r, x) else 0) = if r ∈ Set.Icc (fun x_1 => smax nb x x_1) 1 then ENNReal.ofReal (f x) * ENNReal.ofReal (g r) else 0
  refine if_congr ?_ rfl rfl
  --> ⊢ r ∈ Set.Icc 0 1 ∧ (r, x) ∈ {a | Ok (fun u v => v ∈ nb u) (1 - a.1) a.2} ↔ r ∈ Set.Icc (fun x_1 => smax nb x x_1) 1
  simp [Pi.le_def, e, Finset.fold_max_le, Ok]
  --> ⊢ (((∀ (i : α), 0 ≤ r i) ∧ ∀ (i : α), r i ≤ 1) ∧ ∀ (i : α), ∀ j ∈ nb i, 1 - r i + x j ≤ 1) ↔ (∀ (i : α), 0 ≤ r i ∧ ∀ x_1 ∈ nb i, x x_1 ≤ r i) ∧ ∀ (i : α), r i ≤ 1
  grind

theorem lintegral_poly_W (hg : Continuous g) (hg0 : ∀ r, 0 ≤ g r) :
    ∫⁻ p, .ofReal (g (1 - p.1)) ∂poly (fun u v => v ∈ nb u) =
      .ofReal (box .univ (fun r => g r * W nb .univ .univ r) 0) := by
  rw [lintegral_poly _ (F := fun r x => .ofReal (g r)), lintegral_prod _
    (.indicator (by fun_prop) (measurable_ok _ (by fun_prop) (by fun_prop)).setOf),
    ofReal_box_univ (by fun_prop) (by simp) fun r hr =>
      mul_nonneg (hg0 r) (W_nonneg fun u _ => (hr : 0 ≤ r) u), cube_eq, cube_eq]
  --> ⊢ ∫⁻ (x : α → ℝ) in Set.Icc 0 1, ∫⁻ (y : β → ℝ) in Set.Icc 0 1, {a | Ok (fun u v => v ∈ nb u) (1 - a.1) a.2}.indicator (uncurry fun r x => ENNReal.ofReal (g r)) (x, y) ∂volume ∂volume = ∫⁻ (w : α → ℝ) in Set.Icc 0 1, ENNReal.ofReal (g w * W nb Finset.univ Finset.univ w)
  refine setLIntegral_congr_fun measurableSet_Icc fun r hr => ?_
  --> r : α → ℝ;  hr : r ∈ Set.Icc 0 1
  --> ⊢ ∫⁻ (y : β → ℝ) in Set.Icc 0 1, … … (r, y) ∂volume = ENNReal.ofReal (g r * W nb Finset.univ Finset.univ r)
  have e : ENNReal.ofReal (W nb .univ .univ r) = volume (Set.Icc 0 (rmin nb .univ r)) := by
    rw [W, ofReal_prod_of_nonneg fun v _ => le_rmin zero_le_one fun u _ => hr.1 u]
    --> ⊢ ∏ i, ENNReal.ofReal (rmin nb Finset.univ r i) = volume (Set.Icc 0 (rmin nb Finset.univ r))
    simp [Real.volume_Icc_pi]
  rw [ofReal_mul (hg0 r), e, ← lintegral_indicator_const measurableSet_Icc,
    ← lintegral_indicator measurableSet_Icc]
  --> ⊢ ∫⁻ (a : β → ℝ), (Set.Icc 0 1).indicator (fun y => …) a ∂volume = ∫⁻ (a : β → ℝ), (Set.Icc 0 (rmin nb Finset.univ r)).indicator (fun x => ENNReal.ofReal (g r)) a
  classical
  refine lintegral_congr fun x => ?_
  --> x : β → ℝ  ⊢ (Set.Icc 0 1).indicator … x = … (fun x => ENNReal.ofReal (g r)) x
  simp only [Set.indicator_apply, ← ite_and]
  --> ⊢ (if x ∈ Set.Icc 0 1 ∧ (r, x) ∈ … then uncurry (fun r x => ENNReal.ofReal (g r)) (r, x) else 0) = if x ∈ Set.Icc 0 (rmin nb Finset.univ r) then ENNReal.ofReal (g r) else 0
  refine if_congr ?_ rfl rfl
  --> ⊢ x ∈ Set.Icc 0 1 ∧ (r, x) ∈ {a | Ok (fun u v => v ∈ nb u) (1 - a.1) a.2} ↔ x ∈ Set.Icc 0 (rmin nb Finset.univ r)
  simp [Pi.le_def, rmin, Finset.le_fold_min, Ok]
  --> ⊢ (((∀ (i : β), 0 ≤ x i) ∧ ∀ (i : β), x i ≤ 1) ∧ ∀ (i : α), ∀ j ∈ nb i, 1 - r i + x j ≤ 1) ↔ (∀ (i : β), 0 ≤ x i) ∧ ∀ (i : β), x i ≤ 1 ∧ ∀ (x_1 : α), i ∈ nb x_1 → x i ≤ r x_1
  grind

theorem hyper_continuous (hU : ∀ u, (nb u).card ≤ 4)
    (hV : ∀ (U : Finset α) v, {u ∈ U | v ∈ nb u}.card ≤ 4) (hf : Continuous f) (hg : Continuous g) :
    poly (fun u v => v ∈ nb u) .univ *
        (∫⁻ p, (‖g p.1‖ₑ * ‖f p.2‖ₑ) ^ (5 / 9 : ℝ) ∂poly (fun u v => v ∈ nb u)) ^ 9 ≤
      (∫⁻ p, ‖g p.1‖ₑ ∂poly (fun u v => v ∈ nb u)) ^ 5 *
        (∫⁻ p, ‖f p.2‖ₑ ∂poly (fun u v => v ∈ nb u)) ^ 5 := by
  have root : ∀ {ι : Type} {f : (ι → ℝ) → ℝ}, Continuous f → ∃ F : (ι → ℝ) → ℝ,
      Continuous F ∧ (∀ x, 0 ≤ F x) ∧ (∀ x, ‖f x‖ₑ = .ofReal (F x ^ 9)) ∧
        ∀ x, ‖f x‖ₑ ^ (5 / 9 : ℝ) = .ofReal (F x ^ 5) := by
    intro ι f hf
    --> hf✝ : Continuous f✝;  ι : Type;  f : (ι → ℝ) → ℝ
    refine ⟨fun x => |f x| ^ (1 / 9 : ℝ), hf.abs.rpow_const (by simp), fun x => by positivity, ?_⟩
    --> ⊢ (∀ (x : ι → ℝ), ‖f x‖ₑ = ENNReal.ofReal ((fun x => |f x| ^ (1 / 9)) x ^ 9)) ∧ ∀ (x : ι → ℝ), ‖f x‖ₑ ^ (5 / 9) = ENNReal.ofReal ((fun x => |f x| ^ (1 / 9)) x ^ 5)
    simp only [← Real.rpow_mul_natCast (abs_nonneg _), Real.enorm_eq_ofReal_abs]
    --> ⊢ (∀ (x : ι → ℝ), ENNReal.ofReal |f x| = ENNReal.ofReal (|f x| ^ (1 / 9 * ↑9))) ∧ ∀ (x : ι → ℝ), ENNReal.ofReal |f x| ^ (5 / 9) = ENNReal.ofReal (|f x| ^ (1 / 9 * ↑5))
    norm_num [ofReal_rpow_of_nonneg]
  obtain ⟨F, hF, F0, F9, F5⟩ := root hf
  --> F : (β → ℝ) → ℝ;  hF : Continuous F;  F0 : ∀ (x : β → ℝ), 0 ≤ F x
  --> F9 : ∀ (x : β → ℝ), ‖f x‖ₑ = ENNReal.ofReal (F x ^ 9)
  --> F5 : ∀ (x : β → ℝ), ‖f x‖ₑ ^ (5 / 9) = ENNReal.ofReal (F x ^ 5)
  obtain ⟨G, hG, G0, G9, G5⟩ := root (f := fun r => g (1 - r)) (by fun_prop)
  --> G : (α → ℝ) → ℝ;  hG : Continuous G;  G0 : ∀ (x : α → ℝ), 0 ≤ G x
  --> G9 : ∀ (x : α → ℝ), ‖g (1 - x)‖ₑ = ENNReal.ofReal (G x ^ 9)
  --> G5 : ∀ (x : α → ℝ), ‖g (1 - x)‖ₑ ^ (5 / 9) = ENNReal.ofReal (G x ^ 5)
  replace G9 := fun x => G9 (1 - x)
  --> G9 : ∀ (x : α → ℝ), ‖g (1 - (1 - x))‖ₑ = ENNReal.ofReal (G (1 - x) ^ 9)
  replace G5 := fun x => G5 (1 - x)
  --> G5 : ∀ (x : α → ℝ), ‖g (1 - (1 - x))‖ₑ ^ (5 / 9) = ENNReal.ofReal (G (1 - x) ^ 5)
  simp only [_root_.sub_sub_cancel] at G9 G5
  --> G9 : ∀ (x : α → ℝ), ‖g x‖ₑ = ENNReal.ofReal (G (1 - x) ^ 9)
  --> G5 : ∀ (x : α → ℝ), ‖g x‖ₑ ^ (5 / 9) = ENNReal.ofReal (G (1 - x) ^ 5)
  simp only [mul_comm ‖g _‖ₑ, ENNReal.mul_rpow_of_nonneg _ _ (by norm_num : (0 : ℝ) ≤ 5 / 9), F5, G5]
  --> ⊢ (poly fun u v => v ∈ nb u) Set.univ * (∫⁻ (p : (α → ℝ) × (β → ℝ)), ENNReal.ofReal (F p.2 ^ 5) * ENNReal.ofReal (G (1 - p.1) ^ 5) ∂poly fun u v => v ∈ nb u) ^ 9 ≤ …
  simp only [F9, G9]
  --> ⊢ … ≤ (∫⁻ (p : (α → ℝ) × (β → ℝ)), ENNReal.ofReal (G (1 - p.1) ^ 9) ∂poly fun u v => v ∈ nb u) ^ 5 * (∫⁻ (p : (α → ℝ) × (β → ℝ)), ENNReal.ofReal (F p.2 ^ 9) ∂poly fun u v => v ∈ nb u) ^ 5
  have h1 := lintegral_poly_W nb (g := fun _ => 1) (by fun_prop) (by simp)
  --> h1 : (∫⁻ (p : (α → ℝ) × (β → ℝ)), ENNReal.ofReal 1 ∂poly fun u v => v ∈ nb u) = ENNReal.ofReal (box Finset.univ (fun r => 1 * W nb Finset.univ Finset.univ r) 0)
  have h2 := lintegral_poly_smax nb (f := fun x => F x ^ 9) (g := fun _ => 1) (by fun_prop)
    (by fun_prop) (fun x => pow_nonneg (F0 x) _) (by simp)
  --> h2 : (∫⁻ (p : (α → ℝ) × (β → ℝ)), ENNReal.ofReal (F p.2 ^ 9) * ENNReal.ofReal 1 ∂poly fun u v => v ∈ nb u) = ENNReal.ofReal (box Finset.univ (fun x => F x ^ 9 * box Finset.univ (fun x => 1) (smax nb x)) 0)
  simp only [ofReal_one, lintegral_const, one_mul, mul_one, box_const] at h1 h2
  --> h1 : (poly fun u v => v ∈ nb u) Set.univ = ENNReal.ofReal (box Finset.univ (fun r => W nb Finset.univ Finset.univ r) 0)
  --> h2 : (∫⁻ (p : (α → ℝ) × (β → ℝ)), ENNReal.ofReal (F p.2 ^ 9) ∂poly fun u v => v ∈ nb u) = ENNReal.ofReal (box Finset.univ (fun x => F x ^ 9 * ∏ i, (1 - smax nb x i)) 0)
  have hW : ∀ r, InBox .univ 0 r → 0 ≤ W nb .univ .univ r := fun r hr =>
    W_nonneg fun u hu => (hr.1 u hu).1
  rw [h1, h2, lintegral_poly_W nb (g := fun r => G r ^ 9) (by fun_prop) fun r => pow_nonneg (G0 r) _,
    lintegral_poly_smax nb (f := fun x => F x ^ 5) (g := fun r => G r ^ 5) (by fun_prop)
      (by fun_prop) (fun x => pow_nonneg (F0 x) _) fun r => pow_nonneg (G0 r) _,
    ← toReal_le_toReal (by finiteness) (by finiteness), mul_comm (_ ^ 5)]
  --> ⊢ (ENNReal.ofReal (box Finset.univ (fun r => W nb Finset.univ Finset.univ r) 0) * ENNReal.ofReal (box Finset.univ (fun x => F x ^ 5 * box Finset.univ (fun r => G r ^ 5) (smax nb x)) 0) ^ 9).toReal ≤ (ENNReal.ofReal (box Finset.univ (fun x => F x ^ 9 * ∏ i, (1 - smax nb x i)) 0) ^ 5 * ENNReal.ofReal (box Finset.univ (fun r => G r ^ 9 * W nb Finset.univ Finset.univ r) 0) ^ 5).toReal
  simp only [toReal_mul, toReal_pow]
  --> ⊢ (ENNReal.ofReal …).toReal * (ENNReal.ofReal …).toReal ^ 9 ≤ (ENNReal.ofReal …).toReal ^ 5 * (ENNReal.ofReal …).toReal ^ 5
  rw [toReal_ofReal (box_nonneg (by simp) hW), toReal_ofReal, toReal_ofReal, toReal_ofReal]
  --> ⊢ box Finset.univ (W nb Finset.univ Finset.univ) 0 * box Finset.univ … 0 ^ 9 ≤ box Finset.univ … 0 ^ 5 * box Finset.univ … 0 ^ 5
  · exact hyper_box hU hV hF hG F0 G0
  --> ⊢ 0 ≤ box Finset.univ (fun r => G r ^ 9 * W nb Finset.univ Finset.univ r) 0
  all_goals refine box_nonneg (by simp) fun w hw => mul_nonneg (pow_nonneg (by simp [*]) _) ?_
  --> w : α → ℝ;  hw : InBox Finset.univ 0 w  ⊢ 0 ≤ W nb Finset.univ Finset.univ w
  · exact hW w hw
  --> w : β → ℝ;  hw : InBox Finset.univ 0 w  ⊢ 0 ≤ ∏ i, (1 - smax nb w i)
  · exact Finset.prod_nonneg fun _ _ => sub_nonneg.2 smax_le
  --> w : β → ℝ;  hw : InBox Finset.univ 0 w  ⊢ 0 ≤ box Finset.univ (fun r => G r ^ 5) (smax nb w)
  · exact box_nonneg (fun _ _ => smax_le) fun r _ => pow_nonneg (G0 r) _

end

/-- **Hypercontractivity** of the hard-core polytope of a bipartite graph of degree at most 4. -/
theorem hyper {adj : α → β → Prop} (hU : ∀ u, {v | adj u v}.ncard ≤ 4)
    (hV : ∀ v, {u | adj u v}.ncard ≤ 4) {g : (α → ℝ) → ℝ≥0∞} {f : (β → ℝ) → ℝ≥0∞}
    (hg : Measurable g) (hf : Measurable f) {A B : ℝ≥0∞} (hA : ∫⁻ p, g p.1 ∂poly adj < A)
    (hB : ∫⁻ p, f p.2 ∂poly adj < B) :
    poly adj .univ * (∫⁻ p, (g p.1 * f p.2) ^ (5 / 9 : ℝ) ∂poly adj) ^ 9 ≤ A ^ 5 * B ^ 5 := by
  let _ := LinearOrder.lift' _ (Fintype.equivFin α).injective
  let _ := LinearOrder.lift' _ (Fintype.equivFin β).injective
  obtain ⟨nb, rfl⟩ : ∃ nb : α → Finset β, adj = fun u v => v ∈ nb u :=
    ⟨fun u => (Set.toFinite {v | adj u v}).toFinset, by simp⟩
  --> ⊢ (poly fun u v => v ∈ nb u) Set.univ * (∫⁻ (p : (α → ℝ) × (β → ℝ)), (g p.1 * f p.2) ^ (5 / 9) ∂poly fun u v => v ∈ nb u) ^ 9 ≤ A ^ 5 * B ^ 5
  obtain ⟨G, hG, GA, Gg⟩ := exists_approx measurable_fst hg hA
  --> G : ℕ → (α → ℝ) → ℝ;  hG : ∀ (n : ℕ), Continuous (G n)
  --> GA : ∀ (n : ℕ), (∫⁻ (p : (α → ℝ) × (β → ℝ)), ‖G n p.1‖ₑ ∂poly fun u v => v ∈ nb u) ≤ A
  --> Gg : ∀ᵐ (p : (α → ℝ) × (β → ℝ)) ∂poly fun u v => v ∈ nb u, g p.1 < ∞ ∧ Tendsto (fun n => ‖G n p.1‖ₑ) atTop (𝓝 (g p.1))
  obtain ⟨F, hF, FB, Ff⟩ := exists_approx measurable_snd hf hB
  --> F : ℕ → (β → ℝ) → ℝ;  hF : ∀ (n : ℕ), Continuous (F n)
  --> FB : ∀ (n : ℕ), (∫⁻ (p : (α → ℝ) × (β → ℝ)), ‖F n p.2‖ₑ ∂poly fun u v => v ∈ nb u) ≤ B
  --> Ff : ∀ᵐ (p : (α → ℝ) × (β → ℝ)) ∂poly fun u v => v ∈ nb u, f p.2 < ∞ ∧ Tendsto (fun n => ‖F n p.2‖ₑ) atTop (𝓝 (f p.2))
  have h := fun n => hyper_continuous nb (by simpa using hU) (fun U v => le_trans
    (by rw [← Set.ncard_coe_finset]; exact Set.ncard_le_ncard (by simp)) (hV v)) (hF n) (hG n)
  --> h : ∀ (n : ℕ), (poly fun u v => v ∈ nb u) Set.univ * (∫⁻ (p : (α → ℝ) × (β → ℝ)), (‖G n p.1‖ₑ * ‖F n p.2‖ₑ) ^ (5 / 9) ∂poly fun u v => v ∈ nb u) ^ 9 ≤ (∫⁻ (p : (α → ℝ) × (β → ℝ)), ‖G n p.1‖ₑ ∂poly fun u v => v ∈ nb u) ^ 5 * (∫⁻ (p : (α → ℝ) × (β → ℝ)), ‖F n p.2‖ₑ ∂poly fun u v => v ∈ nb u) ^ 5
  set P := poly fun u v => v ∈ nb u
  --> ⊢ P Set.univ * (∫⁻ (p : (α → ℝ) × (β → ℝ)), (g p.1 * f p.2) ^ (5 / 9) ∂P) ^ 9 ≤ A ^ 5 * B ^ 5
  have h1 := lintegral_liminf_le (μ := P) (u := atTop)
    (f := fun n p => (‖G n p.1‖ₑ * ‖F n p.2‖ₑ) ^ (5 / 9 : ℝ)) fun n => by
      --> n : ℕ  ⊢ Measurable fun p => (‖G n p.1‖ₑ * ‖F n p.2‖ₑ) ^ (5 / 9)
      have := hG n; have := hF n; /-> this✝ : Continuous (G n);  this : Continuous (F n) -/ fun_prop
  --> h1 : ∫⁻ (a : (α → ℝ) × (β → ℝ)), liminf (fun i => (‖G i a.1‖ₑ * ‖F i a.2‖ₑ) ^ (5 / 9)) atTop ∂P ≤ liminf (fun i => ∫⁻ (a : (α → ℝ) × (β → ℝ)), (‖G i a.1‖ₑ * ‖F i a.2‖ₑ) ^ (5 / 9) ∂P) atTop
  rw [lintegral_congr_ae (g := fun p => (g p.1 * f p.2) ^ (5 / 9 : ℝ))] at h1
  --> h1 : ∫⁻ (a : (α → ℝ) × (β → ℝ)), (g a.1 * f a.2) ^ (5 / 9) ∂P ≤ …
  · have hm : Monotone fun y => P .univ * y ^ 9 := fun a b h => by dsimp only; /-> a b : ℝ≥0∞;  h : a ≤ b  ⊢ P Set.univ * a ^ 9 ≤ P Set.univ * b ^ 9 -/ gcongr
    refine (hm h1).trans ((hm.map_liminf_of_continuousAt _ ((ENNReal.continuous_const_mul
      (measure_ne_top _ _)).comp (ENNReal.continuous_pow 9)).continuousAt).trans_le ?_)
    --> ⊢ liminf ((fun y => P Set.univ * y ^ 9) ∘ fun i => ∫⁻ (a : (α → ℝ) × (β → ℝ)), (‖G i a.1‖ₑ * ‖F i a.2‖ₑ) ^ (5 / 9) ∂P) atTop ≤ A ^ 5 * B ^ 5
    exact liminf_le_of_frequently_le' (.of_forall fun n => (h n).trans (by grw [GA, FB]))
  --> ⊢ (fun a => liminf (fun i => (‖G i a.1‖ₑ * ‖F i a.2‖ₑ) ^ (5 / 9)) atTop) =ᵐ[P] fun p => (g p.1 * f p.2) ^ (5 / 9)
  · filter_upwards [Gg, Ff] with p a b
    --> p : (α → ℝ) × (β → ℝ);  a : g p.1 < ∞ ∧ Tendsto (fun n => ‖G n p.1‖ₑ) atTop (𝓝 (g p.1))
    --> b : f p.2 < ∞ ∧ Tendsto (fun n => ‖F n p.2‖ₑ) atTop (𝓝 (f p.2))
    --> ⊢ liminf (fun i => (‖G i p.1‖ₑ * ‖F i p.2‖ₑ) ^ (5 / 9)) atTop = (g p.1 * f p.2) ^ (5 / 9)
    exact ((ENNReal.Tendsto.mul a.2 (.inr b.1.ne) b.2 (.inr a.1.ne)).ennrpow_const _).liminf_eq

end
end Temple
end

section -- Temple.Rows
/-! The extensive Temple inequality for a stack of rows. -/

namespace Temple
open MeasureTheory Function ENNReal

variable {α β : Type} [Fintype α] [Fintype β] {adj : α → β → Prop}

theorem exists_weight {ψ : (α → ℝ) → ℝ≥0∞} (hψ : Measurable ψ) {C : ℝ≥0∞} (hC : C ≠ ⊤)
    (hψC : ∀ x, ψ x ≤ C) {A B : ℝ} (h0 : ∫⁻ x, ψ x * ψ x ∂cube α ≤ .ofReal (.exp A))
    (h2 : ∫⁻ y, lT (flip adj) ψ y * lT (flip adj) ψ y ∂cube β < .ofReal (.exp B)) :
    ∃ (w χ e : (α → ℝ) → ℝ≥0∞) (K : ℝ≥0∞), Measurable w ∧ Measurable e ∧ K ≠ ⊤ ∧
      (∀ x, χ x ≤ K) ∧ (∀ x, w x ^ (5 / 9 : ℝ) ≤ K) ∧ (∀ x, e x ≤ K) ∧ (∀ x, w x ≤ χ x) ∧
      (∀ x, w x * lT adj (lT (flip adj) χ) x ≤ χ x) ∧ (∀ x, w x ^ (5 / 9 : ℝ) * e x = ψ x) ∧
      ∫⁻ x, ψ x * e x ∂cube α ≤ .ofReal (.exp (A * (4 / 9) + B * (5 / 9))) := by
  obtain ⟨δ, δ0, hδ⟩ := lt_iff_exists_add_pos_lt.1 h2
  --> δ : NNReal;  δ0 : 0 < δ
  --> hδ : ∫⁻ (y : β → ℝ), lT (flip adj) ψ y * lT (flip adj) ψ y ∂cube β + ↑δ < ENNReal.ofReal (Real.exp B)
  obtain ⟨ε, ε0, hε⟩ := exists_nnreal_pos_mul_lt hC (coe_ne_zero.2 δ0.ne')
  --> ε : NNReal;  ε0 : ε > 0;  hε : ↑ε * C < ↑δ
  obtain ⟨h, hh⟩ : ∃ h, h = fun x => lT adj (lT (flip adj) ψ) x + ε := ⟨_, rfl⟩
  have hm : Measurable h := by subst hh; /-> ⊢ Measurable fun x => lT adj (lT (flip adj) ψ) x + ↑ε -/ fun_prop
  have k1 : ∀ x, ε ≤ h x := by simp [hh]
  have k2 : ∀ x, h x ≤ C + ε := fun x => hh ▸ add_le_add (lT_le (lT_le hψC) x) le_rfl
  have k3 : ∀ x, ψ x / h x * h x = ψ x := fun x =>
    ENNReal.div_mul_cancel (by simp [hh, ε0.ne']) (ne_top_of_le_ne_top (by finiteness) (k2 x))
  have k4 : ∀ x, ψ x ^ (4 / 9 : ℝ) * ψ x ^ (5 / 9 : ℝ) = ψ x := fun x => by
    --> x : α → ℝ  ⊢ ψ x ^ (4 / 9) * ψ x ^ (5 / 9) = ψ x
    rw [← rpow_add_of_nonneg] <;> norm_num
  refine ⟨fun x => ψ x / h x, fun x => (ε : ℝ≥0∞)⁻¹ * ψ x,
    fun x => ψ x ^ (4 / 9 : ℝ) * h x ^ (5 / 9 : ℝ),
    (ε : ℝ≥0∞)⁻¹ * C + (C / ε) ^ (5 / 9 : ℝ) + C ^ (4 / 9 : ℝ) * (C + ε) ^ (5 / 9 : ℝ),
    by fun_prop, by fun_prop, by have := coe_ne_zero.2 ε0.ne'; /-> this : ↑ε ≠ 0  ⊢ (↑ε)⁻¹ * C + (C / ↑ε) ^ (5 / 9) + C ^ (4 / 9) * (C + ↑ε) ^ (5 / 9) ≠ ∞ -/ finiteness,
    fun x => le_add_right (le_add_right (mul_le_mul' le_rfl (hψC x))),
    fun x => le_add_right (le_add_left (by dsimp only; /-> x : α → ℝ  ⊢ (ψ x / h x) ^ (5 / 9) ≤ (C / ↑ε) ^ (5 / 9) -/ grw [hψC, ← k1])),
    fun x => le_add_left (by dsimp only; /-> x : α → ℝ  ⊢ ψ x ^ (4 / 9) * h x ^ (5 / 9) ≤ C ^ (4 / 9) * (C + ↑ε) ^ (5 / 9) -/ grw [hψC, k2]),
    fun x => by dsimp only; grw [← k1, ENNReal.div_eq_inv_mul], fun x => ?_, fun x => ?_, ?_⟩
  --> x : α → ℝ
  --> ⊢ (fun x => ψ x / h x) x * lT adj (lT (flip adj) fun x => (↑ε)⁻¹ * ψ x) x ≤ (fun x => (↑ε)⁻¹ * ψ x) x
  · rw [funext (lT_const_mul _ hψ), lT_const_mul _ (by fun_prop), mul_left_comm]
    --> ⊢ (↑ε)⁻¹ * ((fun x => ψ x / h x) x * lT adj (lT (flip adj) ψ) x) ≤ (fun x => (↑ε)⁻¹ * ψ x) x
    exact mul_le_mul' le_rfl ((mul_le_mul' le_rfl (by simp [hh])).trans_eq (k3 x))
  --> x : α → ℝ  ⊢ (fun x => ψ x / h x) x ^ (5 / 9) * (fun x => ψ x ^ (4 / 9) * h x ^ (5 / 9)) x = ψ x
  · rw [mul_left_comm, ← mul_rpow_of_nonneg _ _ (by norm_num), k3, k4]
  --> ⊢ ∫⁻ (x : α → ℝ), ψ x * (fun x => ψ x ^ (4 / 9) * h x ^ (5 / 9)) x ∂cube α ≤ …
  have k5 : ∫⁻ x, ψ x * h x ∂cube α ≤ .ofReal (.exp B) := by
    simp only [hh, mul_add]
    --> ⊢ ∫⁻ (x : α → ℝ), ψ x * lT adj (lT (flip adj) ψ) x + ψ x * ↑ε ∂cube α ≤ ENNReal.ofReal (Real.exp B)
    rw [lintegral_add_left (by fun_prop), ← lT_adjoint hψ (by fun_prop)]
    --> ⊢ ∫⁻ (y : β → ℝ), lT (flip adj) ψ y * lT (flip adj) ψ y ∂cube β + ∫⁻ (a : α → ℝ), ψ a * ↑ε ∂cube α ≤ ENNReal.ofReal (Real.exp B)
    refine (add_le_add le_rfl (lintegral_le_const (.of_forall fun x => ?_))).trans hδ.le
    --> x : α → ℝ  ⊢ ψ x * ↑ε ≤ ↑δ
    grw [hψC, mul_comm, hε]
  rw [Real.exp_add, ofReal_mul (by positivity)]
  --> ⊢ … ≤ ENNReal.ofReal (Real.exp (A * (4 / 9))) * ENNReal.ofReal (Real.exp (B * (5 / 9)))
  simp only [Real.exp_mul, ← ofReal_rpow_of_pos (Real.exp_pos _)]
  --> ⊢ ∫⁻ (x : α → ℝ), ψ x * (ψ x ^ (4 / 9) * h x ^ (5 / 9)) ∂cube α ≤ ENNReal.ofReal (Real.exp A) ^ (4 / 9) * ENNReal.ofReal (Real.exp B) ^ (5 / 9)
  grw [← h0, ← k5, ← lintegral_mul_norm_pow_le (by fun_prop) (by fun_prop) (by norm_num)
    (by norm_num) (by norm_num)]
  --> ⊢ … ≤ ∫⁻ (a : α → ℝ), (ψ a * ψ a) ^ (4 / 9) * (ψ a * h a) ^ (5 / 9) ∂cube α
  refine lintegral_mono fun x => ?_
  --> x : α → ℝ  ⊢ ψ x * (ψ x ^ (4 / 9) * h x ^ (5 / 9)) ≤ (ψ x * ψ x) ^ (4 / 9) * (ψ x * h x) ^ (5 / 9)
  rw [mul_rpow_of_nonneg _ _ (by norm_num), mul_rpow_of_nonneg _ _ (by norm_num),
    mul_mul_mul_comm, k4]

omit [Fintype α] in
theorem ncard_chain_le {m : ℕ} {p : Fin m → Prop} {q : α → Prop} (a b : ℕ)
    (hp : ∀ t, p t → t.val = a ∨ t.val = b) (hq : {i | q i}.ncard ≤ 2) :
    {v : Fin m × α | p v.1 ∧ q v.2}.ncard ≤ 4 := by
  refine (Set.ncard_prod (s := {t | p t})).trans_le (Nat.mul_le_mul (n₂ := 2) ?_ hq)
  --> ⊢ {t | p t}.ncard ≤ 2
  refine (Set.ncard_le_ncard_of_injOn (t := {a, b}) Fin.val hp Fin.val_injective.injOn).trans ?_
  --> ⊢ {a, b}.ncard ≤ 2
  simpa using Set.ncard_insert_le a {b}

theorem logVol_le (hU : ∀ u, {v | adj u v}.ncard ≤ 2) (hV : ∀ v, {u | adj u v}.ncard ≤ 2)
    {ψ : (α → ℝ) → ℝ≥0∞} {φ : (β → ℝ) → ℝ≥0∞} (hψ : Measurable ψ) (hφ : Measurable φ)
    {C C' : ℝ≥0∞} (hC : C ≠ ⊤) (hC' : C' ≠ ⊤) (hψC : ∀ x, ψ x ≤ C) (hφC : ∀ y, φ y ≤ C')
    {Z A A' B B' : ℝ} (h1 : .ofReal (.exp Z) ≤ ∫⁻ x, ψ x * lT adj φ x ∂cube α)
    (h0 : ∫⁻ x, ψ x * ψ x ∂cube α ≤ .ofReal (.exp A))
    (h0' : ∫⁻ y, φ y * φ y ∂cube β ≤ .ofReal (.exp A'))
    (h2 : ∫⁻ y, lT (flip adj) ψ y * lT (flip adj) ψ y ∂cube β < .ofReal (.exp B))
    (h2' : ∫⁻ x, lT adj φ x * lT adj φ x ∂cube α < .ofReal (.exp B')) :
    ∃ K, ∀ j, logVol adj (2 ^ j) ≤ 2 ^ j * (4 * (A + A') + 5 * (B + B') - 18 * Z) + K := by
  obtain ⟨w, χ, e, K, hw, he, hK, a1, a2, a3, a4, a5, a6, a7⟩ := exists_weight hψ hC hψC h0 h2
  --> w χ e : (α → ℝ) → ℝ≥0∞;  K : ℝ≥0∞;  hw : Measurable w;  he : Measurable e;  hK : K ≠ ∞
  --> a1 : ∀ (x : α → ℝ), χ x ≤ K;  a2 : ∀ (x : α → ℝ), w x ^ (5 / 9) ≤ K;  a3 : ∀ (x : α → ℝ), e x ≤ K
  --> a4 : ∀ (x : α → ℝ), w x ≤ χ x;  a5 : ∀ (x : α → ℝ), w x * lT adj (lT (flip adj) χ) x ≤ χ x
  --> a6 : ∀ (x : α → ℝ), w x ^ (5 / 9) * e x = ψ x
  --> a7 : ∫⁻ (x : α → ℝ), ψ x * e x ∂cube α ≤ ENNReal.ofReal (Real.exp (A * (4 / 9) + B * (5 / 9)))
  obtain ⟨w', χ', e', K', hw', he', hK', b1, b2, b3, b4, b5, b6, b7⟩ :=
    exists_weight (adj := flip adj) hφ hC' hφC h0' h2'
  --> w' χ' e' : (β → ℝ) → ℝ≥0∞;  K' : ℝ≥0∞;  hw' : Measurable w';  he' : Measurable e';  hK' : K' ≠ ∞
  --> b1 : ∀ (x : β → ℝ), χ' x ≤ K';  b2 : ∀ (x : β → ℝ), w' x ^ (5 / 9) ≤ K'
  --> b3 : ∀ (x : β → ℝ), e' x ≤ K';  b4 : ∀ (x : β → ℝ), w' x ≤ χ' x
  --> b5 : ∀ (x : β → ℝ), w' x * lT (flip adj) (lT (flip (flip adj)) χ') x ≤ χ' x
  --> b6 : ∀ (x : β → ℝ), w' x ^ (5 / 9) * e' x = φ x
  --> b7 : ∫⁻ (x : β → ℝ), φ x * e' x ∂cube β ≤ ENNReal.ofReal (Real.exp (A' * (4 / 9) + B' * (5 / 9)))
  obtain ⟨D, hD⟩ := rayleigh (adj := adj) (a := fun x => w x ^ (5 / 9 : ℝ)) (by fun_prop)
    (by fun_prop) he he' hK' b2 b3 (by simpa only [a6, b6] using h1) (by simpa only [a6] using a7)
    (by simpa only [b6] using b7)
  --> D : ℝ
  --> hD : ∀ (j : ℕ), ENNReal.ofReal (Real.exp (2 ^ j * (2 * Z - (A * (4 / 9) + B * (5 / 9)) - (A' * (4 / 9) + B' * (5 / 9))) + D)) ≤ path adj (2 ^ j) (fun x => w x ^ (5 / 9)) fun y => w' y ^ (5 / 9)
  have big : ∀ K : ℝ≥0∞, K ≠ ⊤ → ∃ E, K < .ofReal (.exp E) := fun K hK =>
    ⟨K.toReal, (lt_ofReal_iff_toReal_lt hK).2 (by linarith [Real.add_one_le_exp K.toReal])⟩
  obtain ⟨E, hE⟩ := big (max 1 K) (by simpa)
  --> E : ℝ;  hE : max 1 K < ENNReal.ofReal (Real.exp E)
  obtain ⟨E', hE'⟩ := big (max 1 K') (by simpa)
  --> E' : ℝ;  hE' : max 1 K' < ENNReal.ofReal (Real.exp E')
  refine ⟨5 * E + 5 * E' - 9 * D, fun j => ?_⟩
  --> j : ℕ
  --> ⊢ logVol adj (2 ^ j) ≤ 2 ^ j * (4 * (A + A') + 5 * (B + B') - 18 * Z) + (5 * E + 5 * E' - 9 * D)
  have h := hyper (adj := chain adj (2 ^ j))
    (fun u => ncard_chain_le (p := fun t => u.1.val = t ∨ u.1.val = t + 1) u.1 (u.1 - 1)
      (by omega) (hU u.2))
    (fun v => ncard_chain_le v.1 (v.1 + 1) (fun _ => id) (hV v.2))
    (g := fun x => ∏ t, w fun i => x (t, i)) (f := fun y => ∏ t, w' fun i => y (t, i))
    (by fun_prop) (by fun_prop)
    (by simpa [path] using (schur_left hw a1 a4 a5 (2 ^ j)).trans_lt hE)
    (by simpa [path] using (schur_right (adj := adj) hw' b1 b4 b5 (2 ^ j)).trans_lt hE')
  --> h : (poly (chain adj (2 ^ j))) Set.univ * (∫⁻ (p : (Fin (2 ^ j) × α → ℝ) × (Fin (2 ^ j) × β → ℝ)), ((∏ t, w fun i => p.1 (t, i)) * ∏ t, w' fun i => p.2 (t, i)) ^ (5 / 9) ∂poly (chain adj (2 ^ j))) ^ 9 ≤ ENNReal.ofReal (Real.exp E) ^ 5 * ENNReal.ofReal (Real.exp E') ^ 5
  have p0 : (0 : ℝ) ≤ 5 / 9 := by norm_num
  simp only [path, prod_rpow_of_nonneg p0, ← mul_rpow_of_nonneg _ _ p0] at hD
  --> hD : ∀ (j : ℕ), … ≤ ∫⁻ (p : (Fin (2 ^ j) × α → ℝ) × (Fin (2 ^ j) × β → ℝ)), ((∏ i, w fun i_1 => p.1 (i, i_1)) * ∏ i, w' fun j_1 => p.2 (i, j_1)) ^ (5 / 9) ∂poly (chain adj (2 ^ j))
  grw [← hD] at h
  --> h : (poly (chain adj (2 ^ j))) Set.univ * ENNReal.ofReal (Real.exp (2 ^ j * (2 * Z - (A * (4 / 9) + B * (5 / 9)) - (A' * (4 / 9) + B' * (5 / 9))) + D)) ^ 9 ≤ …
  rw [← toReal_le_toReal (by finiteness) (by finiteness), toReal_mul, ← Real.exp_log (poly_pos _),
    ← logVol] at h
  --> h : Real.exp (logVol adj (2 ^ j)) * (… ^ 9).toReal ≤ (ENNReal.ofReal (Real.exp E) ^ 5 * ENNReal.ofReal (Real.exp E') ^ 5).toReal
  simp only [toReal_mul, toReal_pow, toReal_ofReal (Real.exp_nonneg _), ← Real.exp_nat_mul,
    ← Real.exp_add, Real.exp_le_exp] at h
  --> h : logVol adj (2 ^ j) + ↑9 * … ≤ ↑5 * E + ↑5 * E'
  push_cast at h
  --> h : logVol adj (2 ^ j) + 9 * … ≤ 5 * E + 5 * E'
  linarith

end Temple
end

section -- Temple.Gap
/-! Every eigenvalue of the diagonal transfer operator but the first is at most half of the first. -/

namespace Temple
open MeasureTheory Function Filter Topology
noncomputable section

variable {α β : Type} [Fintype α] [Fintype β]

open Classical in
def rk (adj : α → β → Prop) (x : α → ℝ) (y : β → ℝ) : ℝ := if Ok adj x y then 1 else 0

section
variable {adj : α → β → Prop} {f g : (β → ℝ) → ℝ}

omit [Fintype α] [Fintype β] in
theorem rk_nonneg {x y} : 0 ≤ rk adj x y := by unfold rk; /-> ⊢ 0 ≤ if Ok adj x y then 1 else 0 -/ positivity

@[fun_prop] theorem bdd_rk {T : Type} [MeasurableSpace T] {x : T → α → ℝ} {y : T → β → ℝ}
    (hx : Measurable x) (hy : Measurable y) : Bdd fun p => rk adj (x p) (y p) := by
  classical
  exact .ite (measurable_ok adj hx hy) (.const _) (.const _)

theorem transfer_eq : transfer adj f = op (cube β) (rk adj) f := by
  ext x
  --> x : α → ℝ  ⊢ transfer adj f x = op (cube β) (rk adj) f x
  rw [transfer, ← integral_indicator (measurable_ok adj measurable_const measurable_id').setOf]
  --> ⊢ ∫ (x_1 : β → ℝ), {a | Ok adj x a}.indicator f x_1 ∂cube β = op (cube β) (rk adj) f x
  classical
  simp [op, ip, rk, Set.indicator_apply]

theorem T_mono (hf : Bdd f) (hg : Bdd g) (h : ∀ y, f y ≤ g y) (x) :
    op (cube β) (rk adj) f x ≤ op (cube β) (rk adj) g x :=
  Bdd.integral_mono (by fun_prop) (by fun_prop) fun y => mul_le_mul_of_nonneg_left (h y) rk_nonneg

omit [Fintype α] in
theorem T_nonneg (h : ∀ y, 0 ≤ f y) (x) : 0 ≤ op (cube β) (rk adj) f x :=
  integral_nonneg fun y => mul_nonneg rk_nonneg (h y)

omit [Fintype α] in
theorem abs_T_le (x) : |op (cube β) (rk adj) f x| ≤ op (cube β) (rk adj) (fun y => |f y|) x :=
  abs_integral_le_integral_abs.trans_eq (by simp only [abs_mul, abs_of_nonneg rk_nonneg, op, ip])

theorem lintegral_ip (hf : Bdd f) (hg : Bdd g) (f0 : ∀ y, 0 ≤ f y) (g0 : ∀ y, 0 ≤ g y) :
    ∫⁻ y, .ofReal (f y) * .ofReal (g y) ∂cube β = .ofReal (ip (cube β) f g) := by
  rw [ip, ofReal_integral_eq_lintegral_ofReal (hf.mul hg).integrable
    (.of_forall fun y => mul_nonneg (f0 y) (g0 y))]
  --> ⊢ … = ∫⁻ (x : β → ℝ), ENNReal.ofReal (f x * g x) ∂cube β
  simp only [ENNReal.ofReal_mul (f0 _)]

theorem lT_ofReal (hf : Bdd f) (f0 : ∀ y, 0 ≤ f y) :
    lT adj (fun y => .ofReal (f y)) = fun x => .ofReal (op (cube β) (rk adj) f x) := by
  ext x
  --> x : α → ℝ  ⊢ lT adj (fun y => ENNReal.ofReal (f y)) x = ENNReal.ofReal (op (cube β) (rk adj) f x)
  rw [op, ← lintegral_ip (by fun_prop) hf (fun _ => rk_nonneg) f0]
  --> ⊢ … = ∫⁻ (y : β → ℝ), ENNReal.ofReal (rk adj x y) * ENNReal.ofReal (f y) ∂cube β
  simp [lT, ker, rk, apply_ite ENNReal.ofReal]

theorem T_dominate (hf : Bdd f) (hg : Bdd g) (g0 : ∀ y, 0 ≤ g y) (ga : Antitone g)
    (g1 : ¬∀ᵐ y ∂cube β, g y = 0) :
    ∃ C > 0, ∀ x, |op (cube β) (rk adj) f x| ≤ C * op (cube β) (rk adj) g x := by
  classical
  have h : ∀ᵐ t ∂unit, t ∈ Set.Ioc 0 1 := by
    rw [unit, ← restrict_Ioc_eq_restrict_Icc]; /-> ⊢ ∀ᵐ (t : ℝ) ∂volume.restrict (Set.Ioc 0 1), t ∈ Set.Ioc 0 1 -/ exact ae_restrict_mem measurableSet_Ioc
  obtain ⟨z, gz, hz : ∀ i, 0 < z i ∧ z i ≤ 1⟩ := ((not_eventually.1 g1).and_eventually
    (ae_all_iff.2 fun i => (measurePreserving_eval (fun _ => unit) i).quasiMeasurePreserving.ae h)).exists
  --> z : β → ℝ;  gz : ¬g z = 0;  hz : ∀ (i : β), 0 < z i ∧ z i ≤ 1
  replace gz := (g0 z).lt_of_ne' gz
  --> gz : 0 < g z
  have z0 : 0 < ∏ i, z i := Finset.prod_pos fun i _ => (hz i).1
  obtain ⟨C, hC⟩ := hf.2
  --> C : ℝ;  hC : ∀ (x : β → ℝ), |f x| ≤ C
  refine ⟨max C 1 / ((∏ i, z i) * g z), by positivity, fun x => ?_⟩
  --> x : α → ℝ  ⊢ |op (cube β) (rk adj) f x| ≤ max C 1 / ((∏ i, z i) * g z) * op (cube β) (rk adj) g x
  have e := congrArg ENNReal.toReal (Measure.addHaar_image_linearMap volume
    (Matrix.diagonal z).toLin' ({y | Ok adj x y} ∩ Set.Icc 0 1))
  --> e : (volume (⇑(Matrix.toLin' (Matrix.diagonal z)) '' ({y | Ok adj x y} ∩ Set.Icc 0 1))).toReal = (ENNReal.ofReal |LinearMap.det (Matrix.toLin' (Matrix.diagonal z))| * volume ({y | Ok adj x y} ∩ Set.Icc 0 1)).toReal
  rw [LinearMap.det_toLin', Matrix.det_diagonal, ENNReal.toReal_mul, abs_of_pos z0,
    ENNReal.toReal_ofReal z0.le, ← Measure.restrict_apply' measurableSet_Icc, ← cube_eq] at e
  --> e : … = (∏ i, z i) * ((cube β) {y | Ok adj x y}).toReal
  have h1 : (∏ i, z i) * (cube β).real {y | Ok adj x y} ≤
      ((cube β).restrict {y | Ok adj x y}).real {y | g z ≤ g y} := by
    refine e.ge.trans (ENNReal.toReal_mono (by finiteness) ?_)
    --> ⊢ volume (⇑(Matrix.toLin' (Matrix.diagonal z)) '' ({y | Ok adj x y} ∩ Set.Icc 0 1)) ≤ … {y | g z ≤ g y}
    grw [← Measure.le_restrict_apply, cube_eq, ← Measure.le_restrict_apply]
    --> ⊢ … ≤ volume ({y | g z ≤ g y} ∩ {y | Ok adj x y} ∩ Set.Icc 0 1)
    refine measure_mono ?_
    --> ⊢ … '' ({y | Ok adj x y} ∩ Set.Icc 0 1) ⊆ {y | g z ≤ g y} ∩ {y | Ok adj x y} ∩ Set.Icc 0 1
    rintro _ ⟨y, ⟨hy, h0 : ∀ i, 0 ≤ y i, h1 : ∀ i, y i ≤ 1⟩, rfl⟩
    --> y : β → ℝ;  hy : y ∈ {y | Ok adj x y};  h0 : ∀ (i : β), 0 ≤ y i;  h1 : ∀ (i : β), y i ≤ 1
    --> ⊢ (Matrix.toLin' (Matrix.diagonal z)) y ∈ {y | g z ≤ g y} ∩ {y | Ok adj x y} ∩ Set.Icc 0 1
    rw [Matrix.toLin'_apply, funext (Matrix.mulVec_diagonal z y)]
    --> ⊢ (fun x => z x * y x) ∈ {y | g z ≤ g y} ∩ {y | Ok adj x y} ∩ Set.Icc 0 1
    have h := fun i => mul_le_of_le_one_left (h0 i) (hz i).2
    --> h : ∀ (i : β), z i * y i ≤ y i
    exact ⟨⟨ga fun i => mul_le_of_le_one_right (hz i).1.le (h1 i),
      fun i j e => by linarith [hy i j e, h j]⟩,
      fun i => mul_nonneg (hz i).1.le (h0 i), fun i => (h i).trans (h1 i)⟩
  rw [← transfer_eq, ← transfer_eq]
  --> ⊢ |transfer adj f x| ≤ max C 1 / ((∏ i, z i) * g z) * transfer adj g x
  refine (norm_setIntegral_le_of_norm_le_const (f := f) (measure_lt_top _ _)
    fun y _ => (hC y).trans (le_max_left C 1)).trans ?_
  --> ⊢ max C 1 * (cube β).real {y | Ok adj x y} ≤ max C 1 / ((∏ i, z i) * g z) * transfer adj g x
  grw [transfer, ← mul_meas_ge_le_integral_of_nonneg (.of_forall g0) hg.integrable (g z), ← h1]
  --> ⊢ … ≤ max C 1 / ((∏ i, z i) * g z) * (g z * ((∏ i, z i) * (cube β).real {y | Ok adj x y}))
  exact le_of_eq (by field_simp)

end

theorem local_gain {r : ℝ} (h1 : 1 / 2 < r) (h2 : r < 1) : ∃ b k₁ k₂ : ℝ, k₂ < r * b ^ 2 ∧
    ∀ᶠ s in 𝓝 0, (1 + b * s) ^ 2 * ((1 + r ^ 2 * s) / (1 + s)) ^ (5 / 9 : ℝ) ≤
      1 + k₁ * s + k₂ * s ^ 2 := by
  obtain ⟨c, hc⟩ : ∃ c, c = 1 - r ^ 2 := ⟨_, rfl⟩
  obtain ⟨b, hb⟩ : ∃ b, b = 5 / 9 * (1 + r) := ⟨_, rfl⟩
  let q := fun y : ℝ => (4 + 8 * y + 12 * y ^ 2 + 16 * y ^ 3 + 20 * y ^ 4 + 15 * y ^ 5 + 10 * y ^ 6 +
    5 * y ^ 7) / 9 / (1 + y + y ^ 2 + y ^ 3 + y ^ 4 + y ^ 5 + y ^ 6 + y ^ 7 + y ^ 8) ^ 2
  have hq : ∀ x : ℝ, 0 ≤ x →
      x ^ (5 / 9 : ℝ) = 1 + 5 / 9 * (x - 1) - q (x ^ (1 / 9 : ℝ)) * (x - 1) ^ 2 := by
    intro x hx
    --> x : ℝ;  hx : 0 ≤ x
    obtain ⟨y, hy, rfl⟩ := exists_root hx 9
    --> y : ℝ;  hy : 0 ≤ y;  hx : 0 ≤ y ^ 9
    --> ⊢ (y ^ 9) ^ (5 / 9) = 1 + 5 / 9 * (y ^ 9 - 1) - q ((y ^ 9) ^ (1 / 9)) * (y ^ 9 - 1) ^ 2
    norm_num [← Real.rpow_natCast_mul hy, q]
    --> ⊢ y ^ 5 = 1 + 5 / 9 * (y ^ 9 - 1) - (4 + 8 * y + 12 * y ^ 2 + 16 * y ^ 3 + 20 * y ^ 4 + 15 * y ^ 5 + 10 * y ^ 6 + 5 * y ^ 7) / 9 / (1 + y + y ^ 2 + y ^ 3 + y ^ 4 + y ^ 5 + y ^ 6 + y ^ 7 + y ^ 8) ^ 2 * (y ^ 9 - 1) ^ 2
    field_simp
    --> ⊢ y ^ 5 * 9 * … = (9 + 5 * (y ^ 9 - 1)) * (1 + y + y ^ 2 + y ^ 3 + y ^ 4 + y ^ 5 + y ^ 6 + y ^ 7 + y ^ 8) ^ 2 - (y ^ 9 - 1) ^ 2 * (4 + y * 8 + y ^ 2 * 12 + y ^ 3 * 16 + y ^ 4 * 20 + y ^ 5 * 15 + y ^ 6 * 10 + y ^ 7 * 5)
    ring
  let F := fun s : ℝ => b ^ 2 - 5 / 9 * c * (2 * b + b ^ 2 * s) + (1 + b * s) ^ 2 *
    (5 / 9 * c / (1 + s) - q (((1 + r ^ 2 * s) / (1 + s)) ^ (1 / 9 : ℝ)) * (c / (1 + s)) ^ 2)
  have hF : ContinuousAt F 0 := by simp only [F, q]; fun_prop (disch := norm_num)
  obtain ⟨k, k1, k2⟩ := exists_between (show F 0 < r * b ^ 2 by
    norm_num [F, q, hc, hb]
    --> ⊢ (5 / 9 * (1 + r)) ^ 2 - 5 / 9 * (1 - r ^ 2) * (2 * (5 / 9 * (1 + r))) + (5 / 9 * (1 - r ^ 2) - 10 / 81 * (1 - r ^ 2) ^ 2) < r * (5 / 9 * (1 + r)) ^ 2
    have : 0 < (1 - r) * (1 + r) * (2 - r) * (2 * r - 1) := by
      refine mul_pos (mul_pos (mul_pos ?_ ?_) ?_) ?_ <;> linarith
    linarith)
  --> k : ℝ;  k1 : F 0 < k;  k2 : k < r * b ^ 2
  refine ⟨b, 2 * b - 5 / 9 * c, k, k2, ?_⟩
  --> ⊢ ∀ᶠ (s : ℝ) in 𝓝 0, … ≤ 1 + (2 * b - 5 / 9 * c) * s + k * s ^ 2
  filter_upwards [hF.eventually (gt_mem_nhds k1), lt_mem_nhds neg_one_lt_zero] with s hs s1
  --> s : ℝ;  hs : F s < k;  s1 : -1 < s
  have s2 : 0 < 1 + s := by linarith
  have s3 : 0 ≤ 1 + r ^ 2 * s := by nlinarith [mul_nonneg (sq_nonneg r) s2.le]
  grw [hq _ (by positivity), ← hs]
  --> ⊢ (1 + b * s) ^ 2 * (1 + 5 / 9 * ((1 + r ^ 2 * s) / (1 + s) - 1) - q (((1 + r ^ 2 * s) / (1 + s)) ^ (1 / 9)) * ((1 + r ^ 2 * s) / (1 + s) - 1) ^ 2) ≤ 1 + (2 * b - 5 / 9 * c) * s + F s * s ^ 2
  simp only [F, hc]
  --> ⊢ … ≤ 1 + (2 * b - 5 / 9 * (1 - r ^ 2)) * s + (b ^ 2 - 5 / 9 * (1 - r ^ 2) * (2 * b + b ^ 2 * s) + (1 + b * s) ^ 2 * (5 / 9 * (1 - r ^ 2) / (1 + s) - q (((1 + r ^ 2 * s) / (1 + s)) ^ (1 / 9)) * ((1 - r ^ 2) / (1 + s)) ^ 2)) * s ^ 2
  generalize q _ = z
  --> z : ℝ
  --> ⊢ (1 + b * s) ^ 2 * (… - z * ((1 + r ^ 2 * s) / (1 + s) - 1) ^ 2) ≤ … + (… + (1 + b * s) ^ 2 * (5 / 9 * (1 - r ^ 2) / (1 + s) - z * ((1 - r ^ 2) / (1 + s)) ^ 2)) * s ^ 2
  exact le_of_eq (by field_simp; /-> ⊢ (1 + b * s) ^ 2 * ((1 + s) * (9 * (1 + s) + 5 * (1 + s * r ^ 2 - (1 + s))) - 9 * (1 + s * r ^ 2 - (1 + s)) ^ 2 * z) = (1 + s) ^ 2 * (9 + s * (b * 9 * 2 - 5 * (1 - r ^ 2))) + s ^ 2 * (b * (1 + s) ^ 2 * (b * 9 - 5 * (1 - r ^ 2) * (2 + b * s)) + (1 + b * s) ^ 2 * (1 - r ^ 2) * (5 * (1 + s) - 9 * z * (1 - r ^ 2))) -/ ring)

variable {adj : α → α → Prop} {l : ℝ} {Ω f u w : (α → ℝ) → ℝ}

namespace Brackets
set_option hygiene false
scoped notation "𝐓" => op (cube α) (rk adj)
scoped notation "⟪" f ", " g "⟫" => ip (cube α) f g
end Brackets
open Brackets

structure Row (adj : α → α → Prop) : Prop where
  symm : flip adj = adj
  deg : ∀ u, {v | adj u v}.ncard ≤ 2

theorem Row.ker (h : Row adj) : SymKer (rk adj) := by
  refine ⟨by fun_prop, fun x y => ?_⟩
  --> x y : α → ℝ  ⊢ rk adj x y = rk adj y x
  conv_lhs => rw [← h.symm]
  --> ⊢ rk (flip adj) x y = rk adj y x
  classical
  exact if_congr (forall_comm.trans (by simp only [Ok, flip, add_comm])) rfl rfl

theorem T_antitone (hf : Bdd f) (f0 : ∀ y, 0 ≤ f y) : Antitone (𝐓 f) := fun x x' h =>
  Bdd.integral_mono (by fun_prop) (by fun_prop) fun y => mul_le_mul_of_nonneg_right (by
    --> ⊢ rk adj x' y ≤ rk adj x y
    by_cases e : Ok adj x' y
    --> e : Ok adj x' y
    · rw [rk, rk, if_pos e, if_pos (c := Ok adj x y) fun i j a => by linarith [e i j a, h i]]
    --> e : ¬Ok adj x' y
    · rw [rk, if_neg e]; exact rk_nonneg) (f0 y)

variable (adj) in
/-- `l` is the norm of the transfer operator and `Ω` its Perron eigenfunction. -/
structure Perron (l : ℝ) (Ω : (α → ℝ) → ℝ) : Prop where
  row : Row adj
  pos : 0 < l
  bdd : Bdd Ω
  nonneg : ∀ x, 0 ≤ Ω x
  norm : ⟪Ω, Ω⟫ = 1
  eig : 𝐓 Ω = fun x => l * Ω x
  le : ∀ f, Bdd f → ⟪𝐓 f, 𝐓 f⟫ ≤ l ^ 2 * ⟪f, f⟫

theorem abs_eigen (hl : ∀ f, Bdd f → ⟪𝐓 f, 𝐓 f⟫ ≤ l ^ 2 * ⟪f, f⟫) (hu : Bdd u)
    (e : 𝐓 u = fun x => l * u x) : ∀ᵐ x ∂cube α, 𝐓 (fun y => |u y|) x = |l| * |u x| := by
  have h1 : ∀ x, |l| * |u x| ≤ 𝐓 (fun y => |u y|) x := by simpa [e] using abs_T_le (adj := adj) (f := u)
  have h2 : 0 ≤ ⟪fun x => |u x|, fun x => 𝐓 (fun y => |u y|) x - |l| * |u x|⟫ :=
    integral_nonneg fun x => mul_nonneg (abs_nonneg _) (sub_nonneg.2 (h1 x))
  refine (ae_zero_of_ip (f := fun x => 𝐓 (fun y => |u y|) x - |l| * |u x|) (by fun_prop) ?_).mono
    fun _ => sub_eq_zero.1
  --> ⊢ ⟪fun x => 𝐓 (fun y => |u y|) x - |l| * |u x|, fun x => 𝐓 (fun y => |u y|) x - |l| * |u x|⟫ ≤ 0
  have h3 := hl _ hu.abs
  --> h3 : ⟪𝐓 fun x => |u x|, 𝐓 fun x => |u x|⟫ ≤ l ^ 2 * ⟪fun x => |u x|, fun x => |u x|⟫
  ip_expand at h2 ⊢
  --> h2 : 0 ≤ ⟪fun x => |u x|, 𝐓 fun x => |u x|⟫ - |l| * ⟪fun x => |u x|, fun x => |u x|⟫
  --> ⊢ ⟪𝐓 fun y => |u y|, 𝐓 fun y => |u y|⟫ - |l| * ⟪fun y => |u y|, 𝐓 fun y => |u y|⟫ - |l| * (⟪𝐓 fun y => |u y|, fun y => |u y|⟫ - |l| * ⟪fun y => |u y|, fun y => |u y|⟫) ≤ 0
  rw [ip_comm (𝐓 _) fun x => |u x|]
  --> ⊢ … - |l| * (⟪fun x => |u x|, 𝐓 fun y => |u y|⟫ - …) ≤ 0
  rw [← sq_abs] at h3
  --> h3 : ⟪𝐓 fun x => |u x|, 𝐓 fun x => |u x|⟫ ≤ |l| ^ 2 * ⟪fun x => |u x|, fun x => |u x|⟫
  linear_combination h3 + 2 * |l| * h2

theorem Row.exists_perron (h : Row adj) : ∃ l Ω, Perron adj l Ω := by
  obtain ⟨l, hl, hu⟩ := h.ker.exists_eigen (cube α)
  --> l : ℝ;  hl : ∀ (f : (α → ℝ) → ℝ), Bdd f → ⟪𝐓 f, 𝐓 f⟫ ≤ l ^ 2 * ⟪f, f⟫
  --> hu : l ≠ 0 → ∃ u, Bdd u ∧ ⟪u, u⟫ = 1 ∧ 𝐓 u = fun x => l * u x
  have l0 : l ≠ 0 := by
    rintro rfl
    --> hl : ∀ (f : (α → ℝ) → ℝ), Bdd f → ⟪𝐓 f, 𝐓 f⟫ ≤ 0 ^ 2 * ⟪f, f⟫
    --> hu : 0 ≠ 0 → ∃ u, Bdd u ∧ ⟪u, u⟫ = 1 ∧ 𝐓 u = fun x => 0 * u x  ⊢ False
    have h1 := ae_zero_of_ip (by fun_prop) ((hl _ (.const 1)).trans_eq (by simp))
    --> h1 : ∀ᵐ (x : α → ℝ) ∂cube α, 𝐓 (fun x => 1) x = 0
    refine (poly_pos adj).ne' ?_
    --> ⊢ ((poly adj) Set.univ).toReal = 0
    rw [poly, Measure.restrict_apply_univ,
      Measure.measure_prod_null_of_ae_null (measurable_ok _ measurable_fst measurable_snd).setOf
      (h1.mono fun x => by simp [← transfer_eq, transfer, measureReal_eq_zero_iff])]
    --> ⊢ ENNReal.toReal 0 = 0
    rfl
  obtain ⟨u, hu, u1, e⟩ := hu l0
  --> u : (α → ℝ) → ℝ;  hu : Bdd u;  u1 : ⟪u, u⟫ = 1;  e : 𝐓 u = fun x => l * u x
  have h1 : ∀ᵐ x ∂cube α, |l|⁻¹ * 𝐓 (fun y => |u y|) x = |u x| :=
    (abs_eigen hl hu e).mono fun x hx => by simp [hx, l0]
  refine ⟨|l|, fun x => |l|⁻¹ * 𝐓 (fun y => |u y|) x, h, by positivity, by fun_prop,
    fun x => mul_nonneg (by simp) (T_nonneg (by simp) x), ?_,
    funext fun x => (ip_congr_ae h1).trans (by simp [l0, op]), by rwa [sq_abs]⟩
  --> ⊢ ⟪fun x => |l|⁻¹ * 𝐓 (fun y => |u y|) x, fun x => |l|⁻¹ * 𝐓 (fun y => |u y|) x⟫ = 1
  rw [ip_congr_ae h1, ip_comm, ip_congr_ae h1]
  --> ⊢ ⟪fun x => |u x|, fun x => |u x|⟫ = 1
  simpa [ip] using u1

variable (adj) in
def Schur (w : (α → ℝ) → ℝ) : Prop := Bdd w ∧ (∀ x, 0 ≤ w x) ∧ ∃ E, ∀ m,
  path adj m (fun x => .ofReal (w x)) 1 < .ofReal (.exp E) ∧
    path adj m 1 (fun x => .ofReal (w x)) < .ofReal (.exp E)

namespace Perron
variable (h : Perron adj l Ω)
include h

theorem dominate (hf : Bdd f) : ∃ C > 0, ∀ x, |𝐓 f x| ≤ C * Ω x := by
  obtain ⟨C, C0, hC⟩ := T_dominate (adj := adj) hf h.bdd h.nonneg
    (fun x y e => by simpa [h.eig, h.pos] using T_antitone (adj := adj) h.bdd h.nonneg e)
    fun e => by simpa [ip] using (ip_congr_ae e).symm.trans h.norm
  --> C : ℝ;  C0 : C > 0;  hC : ∀ (x : α → ℝ), |𝐓 f x| ≤ C * 𝐓 Ω x
  exact ⟨C * l, mul_pos C0 h.pos, by simpa [h.eig, mul_assoc] using hC⟩

theorem schur (hw : Bdd w) (w0 : ∀ x, 0 ≤ w x) (hf : Bdd f) (f1 : ∀ x, Ω x ≤ f x)
    (f2 : ∀ x, w x * 𝐓 (𝐓 f) x ≤ f x) : Schur adj w := by
  obtain ⟨g, hg, g0, g1, g2, g3⟩ : ∃ g, Bdd g ∧ (∀ x, 0 ≤ g x) ∧
      (∀ x, w x * 𝐓 (fun _ => 1) x ≤ g x) ∧ (∀ x, 𝐓 w x ≤ 𝐓 g x) ∧ ∀ x, w x * 𝐓 (𝐓 g) x ≤ g x := by
    obtain ⟨A, A0, hA⟩ := h.dominate (.const 1)
    --> A : ℝ;  A0 : A > 0;  hA : ∀ (x : α → ℝ), |𝐓 (fun x => 1) x| ≤ A * Ω x
    obtain ⟨B, B0, hB⟩ := h.dominate hw
    --> B : ℝ;  B0 : B > 0;  hB : ∀ (x : α → ℝ), |𝐓 w x| ≤ B * Ω x
    obtain ⟨C, hC⟩ := hw.2
    --> C : ℝ;  hC : ∀ (x : α → ℝ), |w x| ≤ C
    have C0 := (abs_nonneg _).trans (hC 0)
    --> C0 : 0 ≤ C
    have := h.pos
    --> this : 0 < l
    refine ⟨fun x => (C * A + B / l) * f x, by fun_prop, ?_, ?_, ?_, ?_⟩ <;> intro x <;>
      have := h.nonneg x <;> ip_expand
    --> x : α → ℝ;  this : 0 ≤ Ω x  ⊢ 0 ≤ (C * A + B / l) * f x
    · grw [← f1]; /-> ⊢ 0 ≤ (C * A + B / l) * Ω x -/ positivity
    --> x : α → ℝ;  this : 0 ≤ Ω x  ⊢ w x * 𝐓 (fun x => 1) x ≤ (C * A + B / l) * f x
    · grw [le_abs_self (w x * _), abs_mul, hC, hA, ← f1, ← (by positivity : 0 ≤ B / l)]; /-> ⊢ C * (A * Ω x) ≤ (C * A + 0) * Ω x -/ linarith
    --> x : α → ℝ;  this : 0 ≤ Ω x  ⊢ 𝐓 w x ≤ (C * A + B / l) * 𝐓 f x
    · grw [le_abs_self (𝐓 w x), hB, ← T_mono h.bdd hf f1, congrFun h.eig,
        ← (by positivity : 0 ≤ C * A)]
      --> ⊢ B * Ω x ≤ (0 + B / l) * (l * Ω x)
      exact le_of_eq (by field_simp; /-> ⊢ B * Ω x = Ω x * (0 * l + B) -/ ring)
    --> x : α → ℝ;  this : 0 ≤ Ω x  ⊢ w x * ((C * A + B / l) * 𝐓 (𝐓 f) x) ≤ (C * A + B / l) * f x
    · grw [mul_left_comm, f2]
  --> g : (α → ℝ) → ℝ;  hg : Bdd g;  g0 : ∀ (x : α → ℝ), 0 ≤ g x
  --> g1 : ∀ (x : α → ℝ), w x * 𝐓 (fun x => 1) x ≤ g x;  g2 : ∀ (x : α → ℝ), 𝐓 w x ≤ 𝐓 g x
  --> g3 : ∀ (x : α → ℝ), w x * 𝐓 (𝐓 g) x ≤ g x
  have t0 := T_nonneg (adj := adj) g0
  --> t0 : ∀ (x : α → ℝ), 0 ≤ 𝐓 g x
  have t1 := lT_ofReal (adj := adj) (.const 1) (by simp)
  --> t1 : (lT adj fun y => ENNReal.ofReal 1) = fun x => ENNReal.ofReal (𝐓 (fun x => 1) x)
  have t2 := lT_ofReal (adj := adj) hg g0
  --> t2 : (lT adj fun y => ENNReal.ofReal (g y)) = fun x => ENNReal.ofReal (𝐓 g x)
  have t3 := lT_ofReal (adj := adj) (by fun_prop) t0
  --> t3 : (lT adj fun y => ENNReal.ofReal (𝐓 g y)) = fun x => ENNReal.ofReal (𝐓 (𝐓 g) x)
  have t4 := lT_ofReal (adj := adj) hw w0
  --> t4 : (lT adj fun y => ENNReal.ofReal (w y)) = fun x => ENNReal.ofReal (𝐓 w x)
  rw [ENNReal.ofReal_one] at t1
  --> t1 : (lT adj fun y => 1) = fun x => ENNReal.ofReal (𝐓 (fun x => 1) x)
  have p1 := path_le (adj := adj) (a := fun x => .ofReal (w x))
    (f := lT (flip adj) fun x => .ofReal (g x)) (by fun_prop) measurable_one
    (lT_mono fun x => by simp [t1, ← ENNReal.ofReal_mul (w0 x), g0, g1])
    (lT_mono fun x => by simp [h.row.symm, t2, t3, ← ENNReal.ofReal_mul (w0 x), g0, g3])
  --> p1 : ∀ (m : ℕ), path adj m (fun x => ENNReal.ofReal (w x)) 1 ≤ max 1 (lT (flip adj) (fun x => ENNReal.ofReal (g x)) 0)
  have p2 := path_le (adj := adj) (b := fun x => .ofReal (w x))
    (f := lT (flip adj) fun x => .ofReal (𝐓 g x)) measurable_one (by fun_prop)
    (lT_mono fun x => by simp [t4, t0, g2]) (lT_mono fun x => by
      --> x : α → ℝ
      --> ⊢ 1 x * lT adj (fun y => (fun x => ENNReal.ofReal (w x)) y * lT (flip adj) (fun x => ENNReal.ofReal (𝐓 g x)) y) x ≤ ENNReal.ofReal (𝐓 g x)
      rw [Pi.one_apply, one_mul, ← congrFun t2 x]
      --> ⊢ … ≤ lT adj (fun y => ENNReal.ofReal (g y)) x
      exact lT_mono (fun x => by simp [h.row.symm, t3, ← ENNReal.ofReal_mul (w0 x), g0, g3]) x)
  --> p2 : ∀ (m : ℕ), (path adj m 1 fun x => ENNReal.ofReal (w x)) ≤ max 1 (lT (flip adj) (fun x => ENNReal.ofReal (𝐓 g x)) 0)
  rw [h.row.symm] at p1 p2
  --> p1 : ∀ (m : ℕ), path adj m (fun x => ENNReal.ofReal (w x)) 1 ≤ max 1 (lT adj (fun x => ENNReal.ofReal (g x)) 0)
  --> p2 : ∀ (m : ℕ), (path adj m 1 fun x => ENNReal.ofReal (w x)) ≤ max 1 (lT adj (fun x => ENNReal.ofReal (𝐓 g x)) 0)
  have big : ∀ y, ∀ᶠ E in atTop, max 1 (ENNReal.ofReal y) < .ofReal (.exp E) := fun y =>
    (ENNReal.tendsto_ofReal_atTop.comp Real.tendsto_exp_atTop).eventually (lt_mem_nhds (by simp))
  obtain ⟨E, a, b⟩ := ((big (𝐓 g 0)).and (big (𝐓 (𝐓 g) 0))).exists
  --> E : ℝ;  a : max 1 (ENNReal.ofReal (𝐓 g 0)) < ENNReal.ofReal (Real.exp E)
  --> b : max 1 (ENNReal.ofReal (𝐓 (𝐓 g) 0)) < ENNReal.ofReal (Real.exp E)
  exact ⟨hw, w0, E, fun m => ⟨(p1 m).trans_lt (by rwa [t2]), (p2 m).trans_lt (by rwa [t3])⟩⟩

theorem logVol_le : ∃ K, ∀ m : ℕ, logVol adj m ≤ m * (2 * Real.log l) + K := by
  have := h.pos
  --> this : 0 < l
  obtain ⟨-, -, E, hE⟩ := h.schur (.const (l ^ 2)⁻¹) (fun _ => by positivity) h.bdd (by simp)
    fun x => by simp only [h.eig, op_mul]; /-> x : α → ℝ  ⊢ (l ^ 2)⁻¹ * (l * (l * Ω x)) ≤ Ω x -/ exact le_of_eq (by field_simp)
  --> E : ℝ
  --> hE : ∀ (m : ℕ), path adj m (fun x => ENNReal.ofReal ((fun x => (l ^ 2)⁻¹) x)) 1 < ENNReal.ofReal (Real.exp E) ∧ (path adj m 1 fun x => ENNReal.ofReal ((fun x => (l ^ 2)⁻¹) x)) < ENNReal.ofReal (Real.exp E)
  refine ⟨E, fun m => ?_⟩
  --> m : ℕ  ⊢ logVol adj m ≤ ↑m * (2 * Real.log l) + E
  have h1 := ENNReal.toReal_le_of_le_ofReal (by positivity) (hE m).1.le
  --> h1 : (path adj m (fun x => ENNReal.ofReal ((fun x => (l ^ 2)⁻¹) x)) 1).toReal ≤ Real.exp E
  simp [path] at h1
  --> h1 : (ENNReal.ofReal (l ^ 2)⁻¹).toReal ^ m * ((poly (chain adj m)) Set.univ).toReal ≤ Real.exp E
  have := poly_pos (chain adj m)
  --> this : 0 < ((poly (chain adj m)) Set.univ).toReal
  rw [ENNReal.toReal_ofReal (by positivity), ← Real.log_le_iff_le_exp (by positivity),
    Real.log_mul (by positivity) this.ne', ← logVol] at h1
  --> h1 : Real.log ((l ^ 2)⁻¹ ^ m) + logVol adj m ≤ E
  simpa using h1

theorem logVol_ge : ∃ K, ∀ j, 2 ^ j * (2 * Real.log l) + K ≤ logVol adj (2 ^ j) := by
  obtain ⟨hm, C, hC⟩ := h.bdd
  --> hm : Measurable Ω;  C : ℝ;  hC : ∀ (x : α → ℝ), |Ω x| ≤ C
  have e := lintegral_ip h.bdd h.bdd h.nonneg h.nonneg
  --> e : ∫⁻ (y : α → ℝ), ENNReal.ofReal (Ω y) * ENNReal.ofReal (Ω y) ∂cube α = ENNReal.ofReal ⟪Ω, Ω⟫
  rw [h.norm, ← Real.exp_zero] at e
  --> e : ∫⁻ (y : α → ℝ), ENNReal.ofReal (Ω y) * ENNReal.ofReal (Ω y) ∂cube α = ENNReal.ofReal (Real.exp 0)
  have := h.bdd
  --> this : Bdd Ω
  simpa using Temple.logVol_ge (adj := adj) (Z := .log l) hm.ennreal_ofReal hm.ennreal_ofReal
    ENNReal.ofReal_ne_top (fun x => ENNReal.ofReal_le_ofReal (le_of_abs_le (hC x))) (by
      --> ⊢ ENNReal.ofReal (Real.exp (Real.log l)) ≤ ∫⁻ (x : α → ℝ), ENNReal.ofReal (Ω x) * lT adj (fun x => ENNReal.ofReal (Ω x)) x ∂cube α
      rw [lT_ofReal h.bdd h.nonneg, lintegral_ip h.bdd (by fun_prop) h.nonneg (T_nonneg h.nonneg),
        h.eig, ip_mul, h.norm, mul_one, Real.exp_log h.pos]) e.le e.le

theorem key {w' e e' f' : (α → ℝ) → ℝ} (hw : Schur adj w) (hw' : Schur adj w') (he : Bdd e)
    (he' : Bdd e') (e0 : ∀ x, 0 ≤ e x) (e0' : ∀ x, 0 ≤ e' x)
    (ef : ∀ x, w x ^ (5 / 9 : ℝ) * e x = f x) (ef' : ∀ x, w' x ^ (5 / 9 : ℝ) * e' x = f' x)
    {Z N : ℝ} (h1 : .exp Z ≤ ⟪f, 𝐓 f'⟫) (h2 : ⟪f, e⟫ ≤ .exp N) (h3 : ⟪f', e'⟫ ≤ .exp N) :
    Real.log l + 9 * (Z - N) ≤ 0 := by
  obtain ⟨hw, w0, E, hE⟩ := hw
  --> hw : Bdd w;  w0 : ∀ (x : α → ℝ), 0 ≤ w x;  E : ℝ
  --> hE : ∀ (m : ℕ), path adj m (fun x => ENNReal.ofReal (w x)) 1 < ENNReal.ofReal (Real.exp E) ∧ (path adj m 1 fun x => ENNReal.ofReal (w x)) < ENNReal.ofReal (Real.exp E)
  obtain ⟨hw', w0', E', hE'⟩ := hw'
  --> hw' : Bdd w';  w0' : ∀ (x : α → ℝ), 0 ≤ w' x;  E' : ℝ
  --> hE' : ∀ (m : ℕ), path adj m (fun x => ENNReal.ofReal (w' x)) 1 < ENNReal.ofReal (Real.exp E') ∧ (path adj m 1 fun x => ENNReal.ofReal (w' x)) < ENNReal.ofReal (Real.exp E')
  have p0 : (0 : ℝ) ≤ 5 / 9 := by norm_num
  have pc := Real.continuous_rpow_const p0
  --> pc : Continuous fun x => x ^ (5 / 9)
  have hf : Bdd f := funext ef ▸ (hw.map pc).mul he
  have hf' : Bdd f' := funext ef' ▸ (hw'.map pc).mul he'
  have f0 := fun x => ef x ▸ mul_nonneg (Real.rpow_nonneg (w0 x) (5 / 9)) (e0 x)
  --> f0 : ∀ (x : α → ℝ), 0 ≤ f x
  have f0' := fun x => ef' x ▸ mul_nonneg (Real.rpow_nonneg (w0' x) (5 / 9)) (e0' x)
  --> f0' : ∀ (x : α → ℝ), 0 ≤ f' x
  have a6 := fun x => congrArg ENNReal.ofReal (ef x)
  --> a6 : ∀ (x : α → ℝ), ENNReal.ofReal (w x ^ (5 / 9) * e x) = ENNReal.ofReal (f x)
  have b6 := fun x => congrArg ENNReal.ofReal (ef' x)
  --> b6 : ∀ (x : α → ℝ), ENNReal.ofReal (w' x ^ (5 / 9) * e' x) = ENNReal.ofReal (f' x)
  simp only [ENNReal.ofReal_mul', ← ENNReal.ofReal_rpow_of_nonneg, w0, w0', e0, e0', p0] at a6 b6
  --> a6 : ∀ (x : α → ℝ), ENNReal.ofReal (w x) ^ (5 / 9) * ENNReal.ofReal (e x) = ENNReal.ofReal (f x)
  --> b6 : ∀ (x : α → ℝ), ENNReal.ofReal (w' x) ^ (5 / 9) * ENNReal.ofReal (e' x) = ENNReal.ofReal (f' x)
  obtain ⟨A, hA⟩ := (hw'.map pc).2
  --> A : ℝ;  hA : ∀ (x : α → ℝ), |(fun x => w' x ^ (5 / 9)) x| ≤ A
  obtain ⟨B, hB⟩ := he'.2
  --> B : ℝ;  hB : ∀ (x : α → ℝ), |e' x| ≤ B
  obtain ⟨D, hD⟩ := rayleigh (adj := adj) (Z := Z) (N := N) (N' := N)
    (hw.1.ennreal_ofReal.pow_const (5 / 9 : ℝ)) (hw'.1.ennreal_ofReal.pow_const (5 / 9 : ℝ))
    he.1.ennreal_ofReal he'.1.ennreal_ofReal (C := .ofReal (max A B)) ENNReal.ofReal_ne_top
    (fun x => by grw [← le_max_left, ← hA x, ← le_abs_self, ENNReal.ofReal_rpow_of_nonneg (w0' x) p0])
    (fun x => by grw [← le_max_right, ← hB x, ← le_abs_self])
    (by simp only [a6, b6]
        --> ⊢ ENNReal.ofReal (Real.exp Z) ≤ ∫⁻ (x : α → ℝ), ENNReal.ofReal (f x) * lT adj (fun y => ENNReal.ofReal (f' y)) x ∂cube α
        grw [lT_ofReal hf' f0', lintegral_ip hf (by fun_prop) f0 (T_nonneg f0'), h1])
    (by simp only [a6]; /-> ⊢ ∫⁻ (x : α → ℝ), ENNReal.ofReal (f x) * ENNReal.ofReal (e x) ∂cube α ≤ ENNReal.ofReal (Real.exp N) -/ grw [lintegral_ip hf he f0 e0, h2])
    (by simp only [b6]; /-> ⊢ ∫⁻ (y : α → ℝ), ENNReal.ofReal (f' y) * ENNReal.ofReal (e' y) ∂cube α ≤ ENNReal.ofReal (Real.exp N) -/ grw [lintegral_ip hf' he' f0' e0', h3])
  --> D : ℝ
  --> hD : ∀ (j : ℕ), ENNReal.ofReal (Real.exp (2 ^ j * (2 * Z - N - N) + D)) ≤ path adj (2 ^ j) (fun x => ENNReal.ofReal (w x) ^ (5 / 9)) fun x => ENNReal.ofReal (w' x) ^ (5 / 9)
  obtain ⟨K, hK⟩ := h.logVol_ge
  --> K : ℝ;  hK : ∀ (j : ℕ), 2 ^ j * (2 * Real.log l) + K ≤ logVol adj (2 ^ j)
  by_contra! hlt
  --> hlt : 0 < Real.log l + 9 * (Z - N)  ⊢ False
  obtain ⟨j, hj⟩ := pow_unbounded_of_one_lt
    ((5 * E + 5 * E' - 9 * D - K) / 2 / (Real.log l + 9 * (Z - N))) one_lt_two
  --> j : ℕ;  hj : (5 * E + 5 * E' - 9 * D - K) / 2 / (Real.log l + 9 * (Z - N)) < 2 ^ j
  rw [div_lt_iff₀ hlt] at hj
  --> hj : (5 * E + 5 * E' - 9 * D - K) / 2 < 2 ^ j * (Real.log l + 9 * (Z - N))
  have k := hyper (adj := chain adj (2 ^ j))
    (fun u => ncard_chain_le (p := fun t => u.1.val = t ∨ u.1.val = t + 1) u.1 (u.1 - 1)
      (by omega) (h.row.deg u.2))
    (fun v => ncard_chain_le (q := flip adj v.2) v.1 (v.1 + 1) (fun _ => id)
      (by rw [h.row.symm]; /-> v : Fin (2 ^ j) × α  ⊢ {i | adj v.2 i}.ncard ≤ 2 -/ exact h.row.deg v.2))
    (g := fun x => ∏ t, .ofReal (w fun i => x (t, i)))
    (f := fun y => ∏ t, .ofReal (w' fun i => y (t, i)))
    (by have := hw.1; fun_prop) (by have := hw'.1; /-> this : Measurable w'  ⊢ Measurable fun y => ∏ t, ENNReal.ofReal (w' fun i => y (t, i)) -/ fun_prop)
    (by simpa [path] using (hE (2 ^ j)).1) (by simpa [path] using (hE' (2 ^ j)).2)
  --> k : (poly (chain adj (2 ^ j))) Set.univ * (∫⁻ (p : (Fin (2 ^ j) × α → ℝ) × (Fin (2 ^ j) × α → ℝ)), ((∏ t, ENNReal.ofReal (w fun i => p.1 (t, i))) * ∏ t, ENNReal.ofReal (w' fun i => p.2 (t, i))) ^ (5 / 9) ∂poly (chain adj (2 ^ j))) ^ 9 ≤ ENNReal.ofReal (Real.exp E) ^ 5 * ENNReal.ofReal (Real.exp E') ^ 5
  simp only [path, ENNReal.prod_rpow_of_nonneg p0, ← ENNReal.mul_rpow_of_nonneg _ _ p0] at hD
  --> hD : ∀ (j : ℕ), … ≤ ∫⁻ (p : (Fin (2 ^ j) × α → ℝ) × (Fin (2 ^ j) × α → ℝ)), ((∏ i, ENNReal.ofReal (w fun i_1 => p.1 (i, i_1))) * ∏ i, ENNReal.ofReal (w' fun j_1 => p.2 (i, j_1))) ^ (5 / 9) ∂poly (chain adj (2 ^ j))
  grw [← hD] at k
  --> k : (poly (chain adj (2 ^ j))) Set.univ * ENNReal.ofReal (Real.exp (2 ^ j * (2 * Z - N - N) + D)) ^ 9 ≤ …
  rw [← ENNReal.toReal_le_toReal (by finiteness) (by finiteness), ENNReal.toReal_mul,
    ← Real.exp_log (poly_pos _), ← logVol] at k
  --> k : Real.exp (logVol adj (2 ^ j)) * (… ^ 9).toReal ≤ (ENNReal.ofReal (Real.exp E) ^ 5 * ENNReal.ofReal (Real.exp E') ^ 5).toReal
  simp only [ENNReal.toReal_mul, ENNReal.toReal_pow, ENNReal.toReal_ofReal (Real.exp_nonneg _),
    ← Real.exp_nat_mul, ← Real.exp_add, Real.exp_le_exp] at k
  --> k : logVol adj (2 ^ j) + ↑9 * (2 ^ j * (2 * Z - N - N) + D) ≤ ↑5 * E + ↑5 * E'
  push_cast at k
  --> k : logVol adj (2 ^ j) + 9 * (2 ^ j * (2 * Z - N - N) + D) ≤ 5 * E + 5 * E'
  linarith [hK j]

theorem perturb {r b k₁ k₂ C : ℝ} (hu : Bdd u) (u1 : ⟪u, u⟫ = 1) (u0 : ⟪Ω, u⟫ = 0)
    (C0 : 0 < C) (hC : ∀ x, |u x| ≤ C * Ω x) (eu : ∀ x, 𝐓 (𝐓 u) x = r ^ 2 * l ^ 2 * u x)
    (hs : ∀ᶠ s in 𝓝 0, (1 + b * s) ^ 2 * ((1 + r ^ 2 * s) / (1 + s)) ^ (5 / 9 : ℝ) ≤
      1 + k₁ * s + k₂ * s ^ 2) :
    ∀ᶠ a in 𝓝 0, ∃ w e, Schur adj w ∧ Bdd e ∧ (∀ x, 0 ≤ e x) ∧
      (∀ x, w x ^ (5 / 9 : ℝ) * e x = Ω x + b * a * u x) ∧
      ⟪fun x => Ω x + b * a * u x, e⟫ ≤ (l ^ 2) ^ (5 / 9 : ℝ) * (1 + k₂ * a ^ 2) := by
  have l0 := h.pos
  --> l0 : 0 < l
  have hΩ := h.bdd
  --> hΩ : Bdd Ω
  have near : ∀ c : ℝ, ∀ᶠ s in 𝓝 0, 1 + c * s ∈ Set.Icc (1 / 2) 2 := fun c =>
    (Continuous.tendsto' (by fun_prop) 0 1 (by simp)).eventually
      (Icc_mem_nhds (by norm_num) (by norm_num))
  obtain ⟨δ, δ0, hδ⟩ := Metric.eventually_nhds_iff.1 (hs.and ((near 1).and ((near b).and (near (r ^ 2)))))
  --> δ : ℝ;  δ0 : δ > 0
  --> hδ : ∀ ⦃y : ℝ⦄, dist y 0 < δ → (1 + b * y) ^ 2 * ((1 + r ^ 2 * y) / (1 + y)) ^ (5 / 9) ≤ 1 + k₁ * y + k₂ * y ^ 2 ∧ 1 + 1 * y ∈ Set.Icc (1 / 2) 2 ∧ 1 + b * y ∈ Set.Icc (1 / 2) 2 ∧ 1 + r ^ 2 * y ∈ Set.Icc (1 / 2) 2
  filter_upwards [eventually_abs_sub_lt 0 (div_pos δ0 C0)] with a ha
  --> a : ℝ;  ha : |a - 0| < δ / C
  obtain ⟨s, hm, es, sδ⟩ : ∃ s : (α → ℝ) → ℝ, Measurable s ∧ (∀ x, a * u x = Ω x * s x) ∧
      ∀ x, dist (s x) 0 < δ := by
    refine ⟨fun x => a * (u x / Ω x), (hu.1.div hΩ.1).const_mul a, fun x => ?_, fun x => ?_⟩
    --> x : α → ℝ  ⊢ a * u x = Ω x * (fun x => a * (u x / Ω x)) x
    · rw [mul_left_comm, mul_div_cancel_of_imp' fun e => by simpa [e] using hC x]
    --> x : α → ℝ  ⊢ dist ((fun x => a * (u x / Ω x)) x) 0 < δ
    · rw [sub_zero, lt_div_iff₀ C0] at ha
      --> ha : |a| * C < δ
      grw [Real.dist_0_eq_abs, abs_mul, abs_div, abs_of_nonneg (h.nonneg x),
        div_le_of_le_mul₀ (h.nonneg x) C0.le (hC x)]
      --> ⊢ |a| * C < δ
      exact ha
  choose s0 s1 s2 s3 using fun x => hδ (sδ x)
  --> s0 : ∀ (x : α → ℝ), (1 + b * s x) ^ 2 * ((1 + r ^ 2 * s x) / (1 + s x)) ^ (5 / 9) ≤ 1 + k₁ * s x + k₂ * s x ^ 2
  --> s1 : ∀ (x : α → ℝ), 1 + 1 * s x ∈ Set.Icc (1 / 2) 2
  --> s2 : ∀ (x : α → ℝ), 1 + b * s x ∈ Set.Icc (1 / 2) 2
  --> s3 : ∀ (x : α → ℝ), 1 + r ^ 2 * s x ∈ Set.Icc (1 / 2) 2
  simp only [one_mul] at s1
  --> s1 : ∀ (x : α → ℝ), 1 + s x ∈ Set.Icc (1 / 2) 2
  have pos : ∀ x, 0 ≤ Ω x ∧ 0 < 1 + s x ∧ 0 < 1 + b * s x ∧ 0 < 1 + r ^ 2 * s x := fun x =>
    ⟨h.nonneg x, by linarith [(s1 x).1], by linarith [(s2 x).1], by linarith [(s3 x).1]⟩
  have hs : Bdd s := ⟨hm, δ, fun x => by simpa using (sδ x).le⟩
  have hd : ∀ {f g : (α → ℝ) → ℝ}, Bdd f → Bdd g → (∀ x, 1 / 2 ≤ g x) → Bdd fun x => f x / g x :=
    fun hf hg e => hf.mul ⟨hg.1.inv, (1 / 2)⁻¹, fun x => by grw [abs_inv, ← (e x).trans (le_abs_self _)]⟩
  have he : Bdd fun x => (l ^ 2) ^ (5 / 9 : ℝ) *
      (Ω x * (1 + b * s x) * ((1 + r ^ 2 * s x) / (1 + s x)) ^ (5 / 9 : ℝ)) :=
    .mul (.const _) (.mul (by fun_prop) ((hd (f := fun x => 1 + r ^ 2 * s x) (by fun_prop)
      (by fun_prop) fun x => (s1 x).1).map (Real.continuous_rpow_const (by norm_num))))
  refine ⟨fun x => (l ^ 2)⁻¹ * (1 + s x) / (1 + r ^ 2 * s x), _,
    h.schur (f := fun x => 2 * (Ω x + a * u x)) (hd (by fun_prop) (by fun_prop) fun x => (s3 x).1)
      (fun x => ?_) (by fun_prop) (fun x => ?_) fun x => ?_, he, fun x => ?_, fun x => ?_, ?_⟩
  --> x : α → ℝ  ⊢ 0 ≤ (l ^ 2)⁻¹ * (1 + s x) / (1 + r ^ 2 * s x)
  all_goals try (have p := pos x; obtain ⟨p0, p1, p2, p3⟩ := p)
  --> p0 : 0 ≤ Ω x;  p1 : 0 < 1 + s x;  p2 : 0 < 1 + b * s x;  p3 : 0 < 1 + r ^ 2 * s x
  · positivity
  --> p0 : 0 ≤ Ω x;  p1 : 0 < 1 + s x;  p2 : 0 < 1 + b * s x;  p3 : 0 < 1 + r ^ 2 * s x
  --> ⊢ Ω x ≤ 2 * (Ω x + a * u x)
  · linear_combination 2 * Ω x * (s1 x).1 - 2 * es x
  --> p0 : 0 ≤ Ω x;  p1 : 0 < 1 + s x;  p2 : 0 < 1 + b * s x;  p3 : 0 < 1 + r ^ 2 * s x
  --> ⊢ (l ^ 2)⁻¹ * (1 + s x) / (1 + r ^ 2 * s x) * 𝐓 (𝐓 fun x => 2 * (Ω x + a * u x)) x ≤ 2 * (Ω x + a * u x)
  · ip_expand
    --> ⊢ (l ^ 2)⁻¹ * (1 + s x) / (1 + r ^ 2 * s x) * (2 * (𝐓 (𝐓 Ω) x + a * 𝐓 (𝐓 u) x)) ≤ 2 * (Ω x + a * u x)
    simp only [eu, h.eig, op_mul, mul_left_comm a, es]
    --> ⊢ … * (2 * (l * (l * Ω x) + r ^ 2 * l ^ 2 * (Ω x * s x))) ≤ 2 * (Ω x + Ω x * s x)
    rw [div_mul_eq_mul_div, div_le_iff₀ p3]
    --> ⊢ (l ^ 2)⁻¹ * (1 + s x) * … ≤ 2 * (Ω x + Ω x * s x) * (1 + r ^ 2 * s x)
    exact le_of_eq (by field_simp)
  --> p0 : 0 ≤ Ω x;  p1 : 0 < 1 + s x;  p2 : 0 < 1 + b * s x;  p3 : 0 < 1 + r ^ 2 * s x
  --> ⊢ 0 ≤ (l ^ 2) ^ (5 / 9) * (Ω x * (1 + b * s x) * ((1 + r ^ 2 * s x) / (1 + s x)) ^ (5 / 9))
  · positivity
  --> p0 : 0 ≤ Ω x;  p1 : 0 < 1 + s x;  p2 : 0 < 1 + b * s x;  p3 : 0 < 1 + r ^ 2 * s x
  --> ⊢ (fun x => …) x ^ (5 / 9) * ((l ^ 2) ^ (5 / 9) * (Ω x * (1 + b * s x) * ((1 + r ^ 2 * s x) / (1 + s x)) ^ (5 / 9))) = Ω x + b * a * u x
  · rw [mul_left_comm _ (Ω x * _), mul_left_comm _ (Ω x * _), ← Real.mul_rpow, ← Real.mul_rpow,
      mul_assoc b, es]
    --> ⊢ Ω x * (1 + b * s x) * (… * (l ^ 2 * ((1 + r ^ 2 * s x) / (1 + s x)))) ^ (5 / 9) = Ω x + b * (Ω x * s x)
    · dsimp only
      --> ⊢ Ω x * (1 + b * s x) * (… * …) ^ (5 / 9) = Ω x + b * (Ω x * s x)
      rw [mul_div_assoc, mul_mul_mul_comm _⁻¹]; simp [l0.ne', p1.ne', p3.ne']; /-> ⊢ Ω x * (1 + b * s x) = Ω x + b * (Ω x * s x) -/ ring
    --> ⊢ 0 ≤ (fun x => (l ^ 2)⁻¹ * (1 + s x) / (1 + r ^ 2 * s x)) x
    all_goals positivity
  --> ⊢ ⟪fun x => Ω x + b * a * u x, fun x => (l ^ 2) ^ (5 / 9) * (Ω x * (1 + b * s x) * ((1 + r ^ 2 * s x) / (1 + s x)) ^ (5 / 9))⟫ ≤ …
  rw [ip_mul]
  --> ⊢ (l ^ 2) ^ (5 / 9) * ⟪fun x => Ω x + b * a * u x, fun x => Ω x * (1 + b * s x) * …⟫ ≤ …
  gcongr
  --> ⊢ … ≤ 1 + k₂ * a ^ 2
  calc _ ≤ ∫ x, Ω x * Ω x + k₁ * a * (Ω x * u x) + k₂ * a ^ 2 * (u x * u x) ∂cube α := by
        refine integral_mono_of_nonneg (.of_forall fun x => ?_) (Bdd.integrable (by fun_prop))
          (.of_forall fun x => ?_) <;> obtain ⟨p0, p1, p2, p3⟩ := pos x <;> dsimp <;>
          rw [show Ω x + b * a * u x = Ω x * (1 + b * s x) by linear_combination b * es x]
        --> x : α → ℝ;  p0 : 0 ≤ Ω x;  p1 : 0 < 1 + s x;  p2 : 0 < 1 + b * s x;  p3 : 0 < 1 + r ^ 2 * s x
        --> ⊢ 0 ≤ Ω x * (1 + b * s x) * (Ω x * (1 + b * s x) * ((1 + r ^ 2 * s x) / (1 + s x)) ^ (5 / 9))
        · positivity
        --> x : α → ℝ;  p0 : 0 ≤ Ω x;  p1 : 0 < 1 + s x;  p2 : 0 < 1 + b * s x;  p3 : 0 < 1 + r ^ 2 * s x
        --> ⊢ Ω x * (1 + b * s x) * (Ω x * (1 + b * s x) * …) ≤ …
        · linear_combination Ω x ^ 2 * s0 x - (k₁ * Ω x + k₂ * (a * u x + Ω x * s x)) * es x
    _ = _ := by
      have := h.norm
      --> this : ⟪Ω, Ω⟫ = 1
      unfold ip at this u0 u1
      --> u1 : ∫ (x : α → ℝ), u x * u x ∂cube α = 1;  u0 : ∫ (x : α → ℝ), Ω x * u x ∂cube α = 0
      --> this : ∫ (x : α → ℝ), Ω x * Ω x ∂cube α = 1
      simp (disch := fun_prop) [Bdd.integral_add, integral_const_mul, this, u0, u1]

theorem not_between {r σ : ℝ} (hσ : σ = 1 ∨ σ = -1) (hu : Bdd u) (u1 : ⟪u, u⟫ = 1)
    (u0 : ⟪Ω, u⟫ = 0) (eu : 𝐓 u = fun x => σ * r * l * u x) (r1 : 1 / 2 < r) (r2 : r < 1) : False := by
  have l0 := h.pos
  --> l0 : 0 < l
  have hΩ := h.bdd
  --> hΩ : Bdd Ω
  have r0 : 0 < r := by linarith
  obtain ⟨σ1, σ2⟩ : |σ| = 1 ∧ σ ^ 2 = 1 := by rcases hσ with rfl | rfl <;> simp
  obtain ⟨C, C0, hC⟩ := h.dominate hu
  --> C : ℝ;  C0 : C > 0;  hC : ∀ (x : α → ℝ), |𝐓 u x| ≤ C * Ω x
  obtain ⟨b, k₁, k₂, hk, hs⟩ := local_gain r1 r2
  --> b k₁ k₂ : ℝ;  hk : k₂ < r * b ^ 2
  --> hs : ∀ᶠ (s : ℝ) in 𝓝 0, (1 + b * s) ^ 2 * ((1 + r ^ 2 * s) / (1 + s)) ^ (5 / 9) ≤ 1 + k₁ * s + k₂ * s ^ 2
  have h1 := h.perturb (C := C / (r * l)) hu u1 u0 (by positivity) (fun x => by
    --> x : α → ℝ  ⊢ |u x| ≤ C / (r * l) * Ω x
    rw [div_mul_eq_mul_div, le_div_iff₀' (by positivity)]
    --> ⊢ r * l * |u x| ≤ C * Ω x
    simpa [eu, σ1, abs_of_pos, r0, l0] using hC x)
    (fun x => by simp only [eu, op_mul]; linear_combination r ^ 2 * l ^ 2 * u x * σ2) hs
  --> h1 : ∀ᶠ (a : ℝ) in 𝓝 0, ∃ w e, Schur adj w ∧ Bdd e ∧ (∀ (x : α → ℝ), 0 ≤ e x) ∧ (∀ (x : α → ℝ), w x ^ (5 / 9) * e x = Ω x + b * a * u x) ∧ ⟪fun x => Ω x + b * a * u x, e⟫ ≤ (l ^ 2) ^ (5 / 9) * (1 + k₂ * a ^ 2)
  have h2 := ((continuous_const_mul σ).tendsto' 0 0 (by simp)).eventually h1
  --> h2 : ∀ᶠ (x : ℝ) in 𝓝 0, ∃ w e, Schur adj w ∧ Bdd e ∧ (∀ (x : α → ℝ), 0 ≤ e x) ∧ (∀ (x_1 : α → ℝ), w x_1 ^ (5 / 9) * e x_1 = Ω x_1 + b * (σ * x) * u x_1) ∧ ⟪fun x_1 => Ω x_1 + b * (σ * x) * u x_1, e⟫ ≤ (l ^ 2) ^ (5 / 9) * (1 + k₂ * (σ * x) ^ 2)
  have h3 := (Continuous.tendsto' (f := fun a : ℝ => 1 + k₂ * a ^ 2) (by fun_prop) 0 1
    (by simp)).eventually (lt_mem_nhds one_pos)
  --> h3 : ∀ᶠ (x : ℝ) in 𝓝 0, 0 < 1 + k₂ * x ^ 2
  obtain ⟨a, a0, ⟨w, e, hw, he, e0, ef, e1⟩, ⟨w', e', hw', he', e0', ef', e1'⟩, a1⟩ :=
    (h1.and (h2.and h3)).exists_gt
  --> a : ℝ;  a0 : 0 < a;  w e : (α → ℝ) → ℝ;  hw : Schur adj w;  he : Bdd e;  e0 : ∀ (x : α → ℝ), 0 ≤ e x
  --> ef : ∀ (x : α → ℝ), w x ^ (5 / 9) * e x = Ω x + b * a * u x
  --> e1 : ⟪fun x => Ω x + b * a * u x, e⟫ ≤ (l ^ 2) ^ (5 / 9) * (1 + k₂ * a ^ 2);  a1 : 0 < 1 + k₂ * a ^ 2
  --> w' e' : (α → ℝ) → ℝ;  hw' : Schur adj w';  he' : Bdd e';  e0' : ∀ (x : α → ℝ), 0 ≤ e' x
  --> ef' : ∀ (x : α → ℝ), w' x ^ (5 / 9) * e' x = Ω x + b * (σ * a) * u x
  --> e1' : ⟪fun x => Ω x + b * (σ * a) * u x, e'⟫ ≤ (l ^ 2) ^ (5 / 9) * (1 + k₂ * (σ * a) ^ 2)
  rw [mul_pow, σ2, one_mul] at e1'
  --> e1' : ⟪fun x => Ω x + b * (σ * a) * u x, e'⟫ ≤ (l ^ 2) ^ (5 / 9) * (1 + k₂ * a ^ 2)
  have k := h.key hw hw' he he' e0 e0' ef ef' (Z := .log (l * (1 + r * b ^ 2 * a ^ 2))) (by
    --> ⊢ Real.exp (Real.log (l * (1 + r * b ^ 2 * a ^ 2))) ≤ ⟪fun x => Ω x + b * a * u x, 𝐓 fun x => Ω x + b * (σ * a) * u x⟫
    ip_expand
    --> ⊢ … ≤ ⟪Ω, 𝐓 Ω⟫ + b * a * ⟪u, 𝐓 Ω⟫ + b * (σ * a) * (⟪Ω, 𝐓 u⟫ + b * a * ⟪u, 𝐓 u⟫)
    simp only [eu, h.eig, ip_mul, h.norm, u0, u1, ip_comm u Ω]
    --> ⊢ … ≤ l * 1 + b * a * (l * 0) + b * (σ * a) * (σ * r * l * 0 + b * a * (σ * r * l * 1))
    rw [Real.exp_log (by positivity)]
    --> ⊢ l * (1 + r * b ^ 2 * a ^ 2) ≤ …
    linear_combination -l * r * b ^ 2 * a ^ 2 * σ2)
    (e1.trans (Real.le_exp_log _)) (e1'.trans (Real.le_exp_log _))
  --> k : Real.log l + 9 * (Real.log (l * (1 + r * b ^ 2 * a ^ 2)) - Real.log ((l ^ 2) ^ (5 / 9) * (1 + k₂ * a ^ 2))) ≤ 0
  simp (disch := positivity) only [Real.log_mul, Real.log_rpow, Real.log_pow, Nat.cast_ofNat] at k
  --> k : Real.log l + 9 * (Real.log l + Real.log (1 + r * b ^ 2 * a ^ 2) - (5 / 9 * (2 * Real.log l) + Real.log (1 + k₂ * a ^ 2))) ≤ 0
  have : Real.log (1 + k₂ * a ^ 2) < .log (1 + r * b ^ 2 * a ^ 2) := by gcongr
  linarith

theorem not_extreme {σ : ℝ} (hσ : σ = 1 ∨ σ = -1) (hu : Bdd u) (u1 : ⟪u, u⟫ = 1)
    (u0 : ⟪Ω, u⟫ = 0) (eu : 𝐓 u = fun x => σ * l * u x) : False := by
  have l0 := h.pos
  --> l0 : 0 < l
  have hΩ := h.bdd
  --> hΩ : Bdd Ω
  obtain ⟨σ1, σ2⟩ : |σ| = 1 ∧ σ ^ 2 = 1 := by rcases hσ with rfl | rfl <;> simp
  have h1 := abs_eigen (by simpa [mul_pow, σ2] using h.le) hu eu
  --> h1 : ∀ᵐ (x : α → ℝ) ∂cube α, 𝐓 (fun y => |u y|) x = |σ * l| * |u x|
  rw [abs_mul, σ1, one_mul, abs_of_pos l0] at h1
  --> h1 : ∀ᵐ (x : α → ℝ) ∂cube α, 𝐓 (fun y => |u y|) x = l * |u x|
  have v0 : ∀ x, 0 ≤ |u x| - u x := fun x => sub_nonneg.2 (le_abs_self _)
  have hv := hu.abs.sub hu
  --> hv : Bdd fun x => |u x| - u x
  have h2 : ∀ᵐ x ∂cube α, 𝐓 (𝐓 fun x => |u x| - u x) x = l ^ 2 * (|u x| - u x) := by
    filter_upwards [h1] with x hx
    --> x : α → ℝ;  hx : 𝐓 (fun y => |u y|) x = l * |u x|
    ip_expand
    --> ⊢ 𝐓 (𝐓 fun x => |u x|) x - 𝐓 (𝐓 u) x = l ^ 2 * (|u x| - u x)
    simp only [eu, op_mul]
    --> ⊢ 𝐓 (𝐓 fun x => |u x|) x - σ * l * (σ * l * u x) = l ^ 2 * (|u x| - u x)
    rw [op, ip_congr_ae h1, ip_mul, ← op, hx]
    --> ⊢ l * (l * |u x|) - σ * l * (σ * l * u x) = l ^ 2 * (|u x| - u x)
    linear_combination -l ^ 2 * u x * σ2
  have h3 : ⟪Ω, fun x => |u x|⟫ = 0 := by
    by_cases e : ∀ᵐ x ∂cube α, 𝐓 (fun x => |u x| - u x) x = 0
    --> e : ∀ᵐ (x : α → ℝ) ∂cube α, 𝐓 (fun x => |u x| - u x) x = 0
    · refine (ip_congr_ae (h2.mono fun x hx => ?_)).trans u0
      --> x : α → ℝ;  hx : 𝐓 (𝐓 fun x => |u x| - u x) x = l ^ 2 * (|u x| - u x)  ⊢ |u x| = u x
      rw [op, ip_congr_ae e] at hx
      --> hx : ⟪rk adj x, fun x => 0⟫ = l ^ 2 * (|u x| - u x)
      simpa [ip, l0.ne', sub_eq_zero] using hx
    --> e : ¬∀ᵐ (x : α → ℝ) ∂cube α, 𝐓 (fun x => |u x| - u x) x = 0
    obtain ⟨C, -, hC⟩ := T_dominate (adj := adj) hΩ (by fun_prop) (T_nonneg v0) (T_antitone hv v0) e
    --> C : ℝ;  hC : ∀ (x : α → ℝ), |𝐓 Ω x| ≤ C * 𝐓 (𝐓 fun y => |u y| - u y) x
    rw [← neg_zero, ← u0, ip, ip, ← integral_neg]
    --> ⊢ ∫ (x : α → ℝ), Ω x * |u x| ∂cube α = ∫ (a : α → ℝ), -(Ω a * u a) ∂cube α
    refine integral_congr_ae (h2.mono fun x hx => ?_)
    --> x : α → ℝ;  hx : 𝐓 (𝐓 fun x => |u x| - u x) x = l ^ 2 * (|u x| - u x)
    --> ⊢ (fun x => Ω x * |u x|) x = (fun a => -(Ω a * u a)) x
    rcases abs_choice (u x) with e | e
    --> e : |u x| = u x
    · simp [show Ω x = 0 by simpa [hx, e, h.eig, l0.ne', -abs_mul] using hC x]
    --> e : |u x| = -u x
    · simp [e]
  obtain ⟨C, -, hC⟩ := h.dominate hu
  --> C : ℝ;  hC : ∀ (x : α → ℝ), |𝐓 u x| ≤ C * Ω x
  rw [ip_congr_ae (h := fun _ => 0)] at u1
  --> u1 : ⟪u, fun x => 0⟫ = 1
  · simp [ip] at u1
  --> ⊢ ∀ᵐ (x : α → ℝ) ∂cube α, u x = 0
  filter_upwards [(integral_eq_zero_iff_of_nonneg (fun x => mul_nonneg (h.nonneg x) (abs_nonneg _))
    (hΩ.mul hu.abs).integrable).1 h3] with x hx
  --> x : α → ℝ;  hx : Ω x * |u x| = 0 x
  rcases mul_eq_zero.1 hx with e | e
  --> e : Ω x = 0
  · rcases hσ with rfl | rfl <;> simpa [eu, e, l0.ne', -abs_mul] using hC x
  --> e : |u x| = 0
  · simpa using e

/-- **The spectral gap.** -/
theorem gap (hf : Bdd f) : ⟪𝐓 f, 𝐓 f⟫ ≤ l ^ 2 / 4 * (⟪f, f⟫ + 3 * ⟪Ω, f⟫ ^ 2) := by
  have l0 := h.pos
  --> l0 : 0 < l
  have hΩ := h.bdd
  --> hΩ : Bdd Ω
  have hE : SymKer fun x y => rk adj x y - l * Ω x * Ω y :=
    ⟨by fun_prop, fun x y => by rw [h.row.ker.comm, mul_right_comm]⟩
  have e1 : ∀ f, Bdd f → op (cube α) (fun x y => rk adj x y - l * Ω x * Ω y) f =
      fun x => 𝐓 f x - l * ⟪Ω, f⟫ * Ω x := fun f hf => by
    --> hf✝ : Bdd f✝
    --> ⊢ op (cube α) (fun x y => rk adj x y - l * Ω x * Ω y) f = fun x => 𝐓 f x - l * ⟪Ω, f⟫ * Ω x
    ext x; unfold op; ip_expand; /-> x : α → ℝ  ⊢ ⟪rk adj x, f⟫ - l * Ω x * ⟪Ω, f⟫ = ⟪rk adj x, f⟫ - l * ⟪Ω, f⟫ * Ω x -/ ring
  have e2 : ∀ f, Bdd f → ⟪Ω, 𝐓 f⟫ = l * ⟪Ω, f⟫ := fun f hf => by
    --> hf✝ : Bdd f✝  ⊢ ⟪Ω, 𝐓 f⟫ = l * ⟪Ω, f⟫
    rw [h.row.ker.ip_op hΩ hf, h.eig, mul_ip]
  obtain ⟨m, h1, h2⟩ := hE.exists_eigen (cube α)
  --> m : ℝ
  --> h1 : ∀ (f : (α → ℝ) → ℝ), Bdd f → ⟪op (cube α) (fun x y => rk adj x y - l * Ω x * Ω y) f, op (cube α) (fun x y => rk adj x y - l * Ω x * Ω y) f⟫ ≤ m ^ 2 * ⟪f, f⟫
  --> h2 : m ≠ 0 → ∃ u, Bdd u ∧ ⟪u, u⟫ = 1 ∧ op (cube α) (fun x y => rk adj x y - l * Ω x * Ω y) u = fun x => m * u x
  suffices m ^ 2 ≤ (l / 2) ^ 2 by
    --> this : m ^ 2 ≤ (l / 2) ^ 2
    have h1 := (h1 (fun x => f x - ⟪Ω, f⟫ * Ω x) (by fun_prop)).trans
      (mul_le_mul_of_nonneg_right this (ip_self_nonneg _ _))
    --> h1 : ⟪op (cube α) … fun x => f x - ⟪Ω, f⟫ * Ω x, op (cube α) … fun x => f x - ⟪Ω, f⟫ * Ω x⟫ ≤ (l / 2) ^ 2 * ⟪fun x => f x - ⟪Ω, f⟫ * Ω x, fun x => f x - ⟪Ω, f⟫ * Ω x⟫
    rw [e1 _ (by fun_prop), op_sub (by fun_prop) hf (by fun_prop), op_mul, h.eig] at h1
    --> h1 : ⟪fun x => (fun y => 𝐓 f y - (fun y => ⟪Ω, f⟫ * (fun x => l * Ω x) y) y) x - l * ⟪Ω, fun x => f x - ⟪Ω, f⟫ * Ω x⟫ * Ω x, fun x => (fun y => 𝐓 f y - (fun y => ⟪Ω, f⟫ * (fun x => l * Ω x) y) y) x - l * ⟪Ω, fun x => f x - ⟪Ω, f⟫ * Ω x⟫ * Ω x⟫ ≤ …
    ip_expand at h1
    --> h1 : ⟪𝐓 f, 𝐓 f⟫ - ⟪Ω, f⟫ * (l * ⟪Ω, 𝐓 f⟫) - l * (⟪Ω, f⟫ - ⟪Ω, f⟫ * ⟪Ω, Ω⟫) * ⟪Ω, 𝐓 f⟫ - ⟪Ω, f⟫ * (l * (⟪𝐓 f, Ω⟫ - ⟪Ω, f⟫ * (l * ⟪Ω, Ω⟫) - l * (⟪Ω, f⟫ - ⟪Ω, f⟫ * ⟪Ω, Ω⟫) * ⟪Ω, Ω⟫)) - l * (⟪Ω, f⟫ - ⟪Ω, f⟫ * ⟪Ω, Ω⟫) * (⟪𝐓 f, Ω⟫ - ⟪Ω, f⟫ * (l * ⟪Ω, Ω⟫) - l * (⟪Ω, f⟫ - ⟪Ω, f⟫ * ⟪Ω, Ω⟫) * ⟪Ω, Ω⟫) ≤ (l / 2) ^ 2 * (⟪f, f⟫ - ⟪Ω, f⟫ * ⟪Ω, f⟫ - ⟪Ω, f⟫ * (⟪f, Ω⟫ - ⟪Ω, f⟫ * ⟪Ω, Ω⟫))
    rw [ip_comm (𝐓 f) Ω, ip_comm f Ω, e2 f hf, h.norm] at h1
    --> h1 : ⟪𝐓 f, 𝐓 f⟫ - ⟪Ω, f⟫ * (l * (l * ⟪Ω, f⟫)) - l * (⟪Ω, f⟫ - ⟪Ω, f⟫ * 1) * (l * ⟪Ω, f⟫) - ⟪Ω, f⟫ * (l * (l * ⟪Ω, f⟫ - ⟪Ω, f⟫ * (l * 1) - l * (⟪Ω, f⟫ - ⟪Ω, f⟫ * 1) * 1)) - l * (⟪Ω, f⟫ - ⟪Ω, f⟫ * 1) * (l * ⟪Ω, f⟫ - ⟪Ω, f⟫ * (l * 1) - l * (⟪Ω, f⟫ - ⟪Ω, f⟫ * 1) * 1) ≤ (l / 2) ^ 2 * (⟪f, f⟫ - ⟪Ω, f⟫ * ⟪Ω, f⟫ - ⟪Ω, f⟫ * (⟪Ω, f⟫ - ⟪Ω, f⟫ * 1))
    linear_combination h1
  obtain ⟨σ, r, hσ, r0, rfl⟩ : ∃ σ r : ℝ, (σ = 1 ∨ σ = -1) ∧ 0 ≤ r ∧ m = σ * r * l := by
    rcases le_total 0 m with e | e
    --> e : 0 ≤ m
    · exact ⟨1, m / l, .inl rfl, by positivity, by field_simp⟩
    --> e : m ≤ 0
    · exact ⟨-1, -m / l, .inr rfl, div_nonneg (by simpa) l0.le, by field_simp⟩
  --> ⊢ (σ * r * l) ^ 2 ≤ (l / 2) ^ 2
  have σ2 : σ ^ 2 = 1 := by simpa
  rcases le_or_gt r (1 / 2) with r1 | r1
  --> r1 : r ≤ 1 / 2
  · grw [mul_assoc, mul_pow, σ2, r1]; /-> ⊢ 1 * (1 / 2 * l) ^ 2 ≤ (l / 2) ^ 2 -/ linarith
  --> r1 : 1 / 2 < r
  have m0 : σ * r * l ≠ 0 := by rcases hσ with rfl | rfl <;> simp [l0.ne'] <;> linarith
  obtain ⟨u, hu, u1, eu⟩ := h2 m0
  --> u : (α → ℝ) → ℝ;  hu : Bdd u;  u1 : ⟪u, u⟫ = 1
  --> eu : op (cube α) (fun x y => rk adj x y - l * Ω x * Ω y) u = fun x => σ * r * l * u x
  rw [e1 u hu] at eu
  --> eu : (fun x => 𝐓 u x - l * ⟪Ω, u⟫ * Ω x) = fun x => σ * r * l * u x
  have u0 := congrArg (ip (cube α) Ω) eu
  --> u0 : ⟪Ω, fun x => 𝐓 u x - l * ⟪Ω, u⟫ * Ω x⟫ = ⟪Ω, fun x => σ * r * l * u x⟫
  ip_expand at u0
  --> u0 : ⟪Ω, 𝐓 u⟫ - l * ⟪Ω, u⟫ * ⟪Ω, Ω⟫ = σ * r * l * ⟪Ω, u⟫
  rw [e2 u hu, h.norm, mul_one, sub_self, zero_eq_mul, or_iff_right m0] at u0
  --> u0 : ⟪Ω, u⟫ = 0
  replace eu : 𝐓 u = fun x => σ * r * l * u x := by simpa [u0] using eu
  have r2 := h.le u hu
  --> r2 : ⟪𝐓 u, 𝐓 u⟫ ≤ l ^ 2 * ⟪u, u⟫
  rw [eu, ip_mul, mul_ip, u1] at r2
  --> r2 : σ * r * l * (σ * r * l * 1) ≤ l ^ 2 * 1
  field_simp at r2
  --> r2 : σ ^ 2 * r ^ 2 ≤ 1
  rw [σ2, one_mul, sq_le_one_iff₀ r0] at r2
  --> r2 : r ≤ 1
  rcases r2.eq_or_lt with rfl | r2
  --> r0 : 0 ≤ 1;  h1 : ∀ (f : (α → ℝ) → ℝ), Bdd f → … ≤ (σ * 1 * l) ^ 2 * ⟪f, f⟫
  --> h2 : σ * 1 * l ≠ 0 → ∃ u, Bdd u ∧ ⟪u, u⟫ = 1 ∧ … = fun x => σ * 1 * l * u x;  r1 : 1 / 2 < 1
  --> m0 : σ * 1 * l ≠ 0;  eu : 𝐓 u = fun x => σ * 1 * l * u x;  r2 : 1 ≤ 1
  --> ⊢ (σ * 1 * l) ^ 2 ≤ (l / 2) ^ 2
  · exact (h.not_extreme hσ hu u1 u0 (by simpa using eu)).elim
  --> r2 : r < 1
  · exact (h.not_between hσ hu u1 u0 eu r1 r2).elim

theorem ip_T (hf : Bdd f) : ⟪Ω, 𝐓 f⟫ = l * ⟪Ω, f⟫ := by
  rw [h.row.ker.ip_op h.bdd hf, h.eig, mul_ip]

/-- Temple's inequalities: `(T - l) (T - l/2) ≥ 0 ≥ (T - l) (T + l/2)`. -/
theorem temple (hf : Bdd f) : 3 * l * ⟪f, 𝐓 f⟫ ≤ l ^ 2 * ⟪f, f⟫ + 2 * ⟪𝐓 f, 𝐓 f⟫ ∧
    2 * ⟪𝐓 f, 𝐓 f⟫ ≤ l ^ 2 * ⟪f, f⟫ + l * ⟪f, 𝐓 f⟫ := by
  have hΩ := h.bdd
  --> hΩ : Bdd Ω
  have k := fun c d => ip_self_nonneg (cube α) fun x => 𝐓 f x + c * f x - d * Ω x
  --> k : ∀ (c d : ℝ), 0 ≤ ⟪fun x => 𝐓 f x + c * f x - d * Ω x, fun x => 𝐓 f x + c * f x - d * Ω x⟫
  ip_expand at k
  --> k : ∀ (c d : ℝ), 0 ≤ ⟪𝐓 f, 𝐓 f⟫ + c * ⟪f, 𝐓 f⟫ - d * ⟪Ω, 𝐓 f⟫ + c * (⟪𝐓 f, f⟫ + c * ⟪f, f⟫ - d * ⟪Ω, f⟫) - d * (⟪𝐓 f, Ω⟫ + c * ⟪f, Ω⟫ - d * ⟪Ω, Ω⟫)
  simp only [ip_comm _ Ω, ip_comm (𝐓 f) f, h.ip_T hf, h.norm] at k
  --> k : ∀ (c d : ℝ), 0 ≤ ⟪𝐓 f, 𝐓 f⟫ + c * ⟪f, 𝐓 f⟫ - d * (l * ⟪Ω, f⟫) + c * (⟪f, 𝐓 f⟫ + c * ⟪f, f⟫ - d * ⟪Ω, f⟫) - d * (l * ⟪Ω, f⟫ + c * ⟪Ω, f⟫ - d * 1)
  exact ⟨by linear_combination 3 * k (-l / 2) (l / 2 * ⟪Ω, f⟫) + h.gap hf,
    by linear_combination k (l / 2) (3 * l / 2 * ⟪Ω, f⟫) + 3 * h.gap hf⟩

theorem ring_bounds (n : ℕ) : l ^ (2 * (n + 1)) ≤ ring (cube α) (rk adj) (2 * (n + 1)) ∧
    ring (cube α) (rk adj) (2 * (n + 1)) ≤
      l ^ (2 * (n + 1)) + (l ^ 2 / 4) ^ n * ring (cube α) (rk adj) 2 := by
  have hΩ := h.bdd
  --> hΩ : Bdd Ω
  have hk := h.row.ker.bdd_row (μ := cube α)
  --> hk : ∀ (n : ℕ) (x : α → ℝ), Bdd (kpow (cube α) (rk adj) n x)
  have h1 : ∀ n x, ⟪Ω, kpow (cube α) (rk adj) n x⟫ = l ^ (n + 1) * Ω x := fun n x => by
    --> x : α → ℝ  ⊢ ⟪Ω, kpow (cube α) (rk adj) n x⟫ = l ^ (n + 1) * Ω x
    induction n with
    --> ⊢ ⟪Ω, kpow (cube α) (rk adj) 0 x⟫ = l ^ (0 + 1) * Ω x
    | zero => simpa using! (ip_comm _ _).trans (congrFun h.eig x)
    --> ih : ⟪Ω, kpow (cube α) (rk adj) n x⟫ = l ^ (n + 1) * Ω x
    --> ⊢ ⟪Ω, kpow (cube α) (rk adj) (n + 1) x⟫ = l ^ (n + 1 + 1) * Ω x
    | succ n ih => rw [kpow_succ, h.ip_T (hk _ _), ih]; /-> ⊢ l * (l ^ (n + 1) * Ω x) = l ^ (n + 1 + 1) * Ω x -/ ring
  have h2 : ∀ x, ⟪kpow (cube α) (rk adj) n x, kpow (cube α) (rk adj) n x⟫ ≤
      l ^ (2 * (n + 1)) * (Ω x * Ω x) + (l ^ 2 / 4) ^ n * ⟪rk adj x, rk adj x⟫ := fun x => by
    --> x : α → ℝ
    --> ⊢ ⟪kpow (cube α) (rk adj) n x, kpow (cube α) (rk adj) n x⟫ ≤ l ^ (2 * (n + 1)) * (Ω x * Ω x) + (l ^ 2 / 4) ^ n * ⟪rk adj x, rk adj x⟫
    induction n with
    --> ⊢ ⟪kpow (cube α) (rk adj) 0 x, kpow (cube α) (rk adj) 0 x⟫ ≤ l ^ (2 * (0 + 1)) * (Ω x * Ω x) + (l ^ 2 / 4) ^ 0 * ⟪rk adj x, rk adj x⟫
    | zero => simp [kpow, ← sq]; /-> ⊢ 0 ≤ l ^ 2 * Ω x ^ 2 -/ positivity
    --> ih : ⟪kpow (cube α) (rk adj) n x, kpow (cube α) (rk adj) n x⟫ ≤ l ^ (2 * (n + 1)) * (Ω x * Ω x) + (l ^ 2 / 4) ^ n * ⟪rk adj x, rk adj x⟫
    --> ⊢ ⟪kpow (cube α) (rk adj) (n + 1) x, kpow (cube α) (rk adj) (n + 1) x⟫ ≤ l ^ (2 * (n + 1 + 1)) * (Ω x * Ω x) + (l ^ 2 / 4) ^ (n + 1) * ⟪rk adj x, rk adj x⟫
    | succ n ih => grw [kpow_succ, h.gap (hk _ _), ih, h1]; /-> ⊢ l ^ 2 / 4 * (l ^ (2 * (n + 1)) * (Ω x * Ω x) + (l ^ 2 / 4) ^ n * ⟪rk adj x, rk adj x⟫ + 3 * (l ^ (n + 1) * Ω x) ^ 2) ≤ … -/ exact le_of_eq (by ring)
  have hb := bdd_kpow (μ := cube α) h.row.ker.bdd n
  --> hb : Bdd fun p => kpow (cube α) (rk adj) n p.1 p.2
  have e : ∫ x, Ω x * Ω x ∂cube α = 1 := h.norm
  rw [h.row.ker.ring_two_mul, h.row.ker.ring_two_mul 0]
  --> ⊢ l ^ (2 * (n + 1)) ≤ ∫ (x : α → ℝ), ⟪kpow (cube α) (rk adj) n x, kpow (cube α) (rk adj) n x⟫ ∂cube α ∧ ∫ (x : α → ℝ), ⟪kpow (cube α) (rk adj) n x, kpow (cube α) (rk adj) n x⟫ ∂cube α ≤ l ^ (2 * (n + 1)) + (l ^ 2 / 4) ^ n * ∫ (x : α → ℝ), ⟪kpow (cube α) (rk adj) 0 x, kpow (cube α) (rk adj) 0 x⟫ ∂cube α
  constructor
  --> ⊢ l ^ (2 * (n + 1)) ≤ ∫ (x : α → ℝ), ⟪kpow (cube α) (rk adj) n x, kpow (cube α) (rk adj) n x⟫ ∂cube α
  · refine le_trans (by rw [integral_const_mul, e, mul_one]) (Bdd.integral_mono
      (f := fun x => l ^ (2 * (n + 1)) * (Ω x * Ω x)) (by fun_prop) (bdd_ip hb hb) fun x => ?_)
    --> x : α → ℝ
    --> ⊢ l ^ (2 * (n + 1)) * (Ω x * Ω x) ≤ ⟪kpow (cube α) (rk adj) n x, kpow (cube α) (rk adj) n x⟫
    have k := ip_cauchy (μ := cube α) hΩ (hk n x)
    --> k : ⟪Ω, kpow (cube α) (rk adj) n x⟫ ^ 2 ≤ ⟪Ω, Ω⟫ * ⟪kpow (cube α) (rk adj) n x, kpow (cube α) (rk adj) n x⟫
    rw [h1, h.norm] at k
    --> k : (l ^ (n + 1) * Ω x) ^ 2 ≤ 1 * ⟪kpow (cube α) (rk adj) n x, kpow (cube α) (rk adj) n x⟫
    linear_combination k
  --> ⊢ ∫ (x : α → ℝ), ⟪kpow (cube α) (rk adj) n x, kpow (cube α) (rk adj) n x⟫ ∂cube α ≤ l ^ (2 * (n + 1)) + (l ^ 2 / 4) ^ n * ∫ (x : α → ℝ), ⟪kpow (cube α) (rk adj) 0 x, kpow (cube α) (rk adj) 0 x⟫ ∂cube α
  · refine (Bdd.integral_mono (bdd_ip hb hb) (by fun_prop) h2).trans ?_
    --> ⊢ ∫ (x : α → ℝ), l ^ (2 * (n + 1)) * (Ω x * Ω x) + (l ^ 2 / 4) ^ n * ⟪rk adj x, rk adj x⟫ ∂cube α ≤ …
    simp (disch := fun_prop) [Bdd.integral_add, integral_const_mul, e, kpow]

end Perron
end
end Temple
end

section -- Temple.Vol
/-! `value` is the growth rate of the volume of the hard-core polytope of long diagonal cylinders. -/

namespace Temple
open MeasureTheory Function ENNReal Filter
noncomputable section

variable {ι κ : Type} [Fintype ι] [Fintype κ]

/-- The volume of the hard-core polytope of a graph. -/
def vol (E : ι → ι → Prop) : ℝ := (cube ι).real {x | Ok E x x}

theorem measurableSet_ok (E : ι → ι → Prop) : MeasurableSet {x | Ok E x x} :=
  (measurable_ok E measurable_id measurable_id).setOf

theorem measurePreserving_inj {f : κ → ι} (hf : Injective f) :
    MeasurePreserving (fun x i => x (f i)) (cube ι) (cube κ) :=
  ⟨by fun_prop, by
    --> ⊢ Measure.map (fun x i => x (f i)) (cube ι) = cube κ
    simpa only [Measure.infinitePi_eq_pi, cube] using
      … (left out)

theorem le_vol (E : ι → ι → Prop) (S : Set (ι → ℝ)) (D : Finset ι)
    (h : ∀ x ∈ S, ∀ i j, E i j → i ∉ D ∨ j ∉ D → x i + x j ≤ 1) :
    2⁻¹ ^ D.card * (cube ι).real S ≤ vol E := by
  classical
  have e := congrArg ENNReal.toReal (Measure.addHaar_image_linearMap volume
    (Matrix.diagonal fun i => if i ∈ D then (2⁻¹ : ℝ) else 1).toLin' (S ∩ Set.Icc 0 1))
  --> e : (volume (⇑(Matrix.toLin' (Matrix.diagonal fun i => if i ∈ D then 2⁻¹ else 1)) '' (S ∩ Set.Icc 0 1))).toReal = (ENNReal.ofReal |LinearMap.det (Matrix.toLin' (Matrix.diagonal fun i => if i ∈ D then 2⁻¹ else 1))| * volume (S ∩ Set.Icc 0 1)).toReal
  rw [LinearMap.det_toLin', Matrix.det_diagonal, Finset.prod_ite_mem, Finset.univ_inter,
    Finset.prod_const, toReal_mul, toReal_ofReal (abs_nonneg _), abs_of_pos (by positivity),
    ← Measure.restrict_apply' measurableSet_Icc, ← cube_eq] at e
  --> e : … = 2⁻¹ ^ D.card * ((cube ι) S).toReal
  refine e.ge.trans (toReal_mono (by finiteness) ?_)
  --> ⊢ volume (⇑(Matrix.toLin' (Matrix.diagonal fun i => if i ∈ D then 2⁻¹ else 1)) '' (S ∩ Set.Icc 0 1)) ≤ (cube ι) {x | Ok E x x}
  rw [cube_eq, Measure.restrict_apply' measurableSet_Icc]
  --> ⊢ … ≤ volume ({x | Ok E x x} ∩ Set.Icc 0 1)
  refine measure_mono ?_
  --> ⊢ … '' (S ∩ Set.Icc 0 1) ⊆ {x | Ok E x x} ∩ Set.Icc 0 1
  rintro _ ⟨x, ⟨hx, h0 : ∀ i, 0 ≤ x i, h1 : ∀ i, x i ≤ 1⟩, rfl⟩
  --> x : ι → ℝ;  hx : x ∈ S;  h0 : ∀ (i : ι), 0 ≤ x i;  h1 : ∀ (i : ι), x i ≤ 1
  --> ⊢ (Matrix.toLin' (Matrix.diagonal fun i => if i ∈ D then 2⁻¹ else 1)) x ∈ {x | Ok E x x} ∩ Set.Icc 0 1
  refine ⟨fun i j e => ?_, fun i => ?_, fun i => ?_⟩ <;>
    simp only [Matrix.toLin'_apply, Matrix.mulVec_diagonal, Pi.zero_apply, Pi.one_apply]
  --> i j : ι;  e : E i j  ⊢ (if i ∈ D then 2⁻¹ else 1) * x i + (if j ∈ D then 2⁻¹ else 1) * x j ≤ 1
  · split_ifs
    --> h✝¹ : i ∈ D;  h✝ : j ∈ D  ⊢ 2⁻¹ * x i + 2⁻¹ * x j ≤ 1
    · linarith [h1 i, h1 j]
    --> h✝¹ : i ∈ D;  h✝ : j ∉ D  ⊢ 2⁻¹ * x i + 1 * x j ≤ 1
    all_goals linarith [h0 i, h0 j, h x hx i j e (by tauto)]
  --> i : ι  ⊢ 0 ≤ (if i ∈ D then 2⁻¹ else 1) * x i
  all_goals split_ifs <;> linarith [h0 i, h1 i]

theorem pow_le_vol (E : ι → ι → Prop) : 2⁻¹ ^ Fintype.card ι ≤ vol E := by
  simpa using le_vol E .univ .univ (by simp)

theorem vol_pos (E : ι → ι → Prop) : 0 < vol E := lt_of_lt_of_le (by positivity) (pow_le_vol E)

theorem vol_copies {γ : Type} [Fintype γ] (F : κ → κ → Prop) {f : γ × κ → ι} (hf : Injective f) :
    (cube ι).real {x | ∀ c a b, F a b → x (f (c, a)) + x (f (c, b)) ≤ 1} =
      vol F ^ Fintype.card γ := by
  have h := ((measurePreserving_curry γ κ).comp (measurePreserving_inj hf)).measure_preimage
    (MeasurableSet.univ_pi fun _ => measurableSet_ok F).nullMeasurableSet
  --> h : (cube ι) ((⇑(MeasurableEquiv.curry γ κ ℝ) ∘ fun x i => x (f i)) ⁻¹' Set.univ.pi fun x => {x | Ok F x x}) = (Measure.pi fun x => cube κ) (Set.univ.pi fun x => {x | Ok F x x})
  rw [Measure.pi_pi, Finset.prod_const, Finset.card_univ] at h
  --> h : … = (cube κ) {x | Ok F x x} ^ Fintype.card γ
  rw [vol, Measure.real, Measure.real, ← toReal_pow, ← h]
  --> ⊢ ((cube ι) …).toReal = ((cube ι) ((⇑(MeasurableEquiv.curry γ κ ℝ) ∘ fun x i => x (f i)) ⁻¹' Set.univ.pi fun x => {x | Ok F x x})).toReal
  congr 2
  --> ⊢ … = … ⁻¹' Set.univ.pi fun x => {x | Ok F x x}
  ext x
  --> x : ι → ℝ
  --> ⊢ x ∈ {x | ∀ (c : γ) (a b : κ), F a b → x (f (c, a)) + x (f (c, b)) ≤ 1} ↔ x ∈ (⇑(MeasurableEquiv.curry γ κ ℝ) ∘ fun x i => x (f i)) ⁻¹' Set.univ.pi fun x => {x | Ok F x x}
  simp [Ok]

/-- If `E` contains disjoint copies of `F`, and has no other edges at their interiors `I`. -/
theorem vol_tile {γ : Type} [Fintype γ] {E : ι → ι → Prop} {F : κ → κ → Prop} (f : γ × κ → ι)
    (I : Finset κ) (hf : Injective f) (h1 : ∀ c a b, F a b → E (f (c, a)) (f (c, b)))
    (h2 : ∀ c, ∀ a ∈ I, ∀ j, E (f (c, a)) j → ∃ b, F a b ∧ j = f (c, b))
    (h3 : ∀ c, ∀ a ∈ I, ∀ j, E j (f (c, a)) → ∃ b, F b a ∧ j = f (c, b)) (h0 : 0 < Fintype.card κ) :
    |Real.log (vol E) - Fintype.card ι * (Real.log (vol F) / Fintype.card κ)| ≤
      Fintype.card ι - Fintype.card γ * I.card := by
  classical
  have hF := vol_pos F
  --> hF : 0 < vol F
  have a : vol E ≤ vol F ^ Fintype.card γ :=
    vol_copies F hf ▸ measureReal_mono fun x hx c a b e => hx _ _ (h1 c a b e)
  have b : 2⁻¹ ^ ((.univ ×ˢ I).image f)ᶜ.card * vol F ^ Fintype.card γ ≤ vol E := by
    refine vol_copies F hf ▸ le_vol E _ _ fun x hx i j e => ?_
    --> x : ι → ℝ;  hx : x ∈ {x | ∀ (c : γ) (a b : κ), F a b → x (f (c, a)) + x (f (c, b)) ≤ 1};  i j : ι
    --> e : E i j
    --> ⊢ i ∉ (Finset.image f (Finset.univ ×ˢ I))ᶜ ∨ j ∉ (Finset.image f (Finset.univ ×ˢ I))ᶜ → x i + x j ≤ 1
    simp only [Finset.notMem_compl, Finset.mem_image, Finset.mem_product]
    --> ⊢ ((∃ a, (a.1 ∈ Finset.univ ∧ a.2 ∈ I) ∧ f a = i) ∨ ∃ a, (a.1 ∈ Finset.univ ∧ a.2 ∈ I) ∧ f a = j) → x i + x j ≤ 1
    rintro (⟨⟨c, a⟩, ha, rfl⟩ | ⟨⟨c, a⟩, ha, rfl⟩)
    --> c : γ;  a : κ;  ha : (c, a).1 ∈ Finset.univ ∧ (c, a).2 ∈ I;  e : E (f (c, a)) j
    --> ⊢ x (f (c, a)) + x j ≤ 1
    · obtain ⟨b, hb, rfl⟩ := h2 c a ha.2 j e; /-> b : κ;  hb : F a b;  e : E (f (c, a)) (f (c, b))  ⊢ x (f (c, a)) + x (f (c, b)) ≤ 1 -/ exact hx c _ _ hb
    --> c : γ;  a : κ;  ha : (c, a).1 ∈ Finset.univ ∧ (c, a).2 ∈ I;  e : E i (f (c, a))
    --> ⊢ x i + x (f (c, a)) ≤ 1
    · obtain ⟨b, hb, rfl⟩ := h3 c a ha.2 i e; /-> b : κ;  hb : F b a;  e : E (f (c, b)) (f (c, a))  ⊢ x (f (c, b)) + x (f (c, a)) ≤ 1 -/ exact hx c _ _ hb
  replace a := Real.log_le_log (vol_pos E) a
  --> a : Real.log (vol E) ≤ Real.log (vol F ^ Fintype.card γ)
  replace b := Real.log_le_log (by positivity) b
  --> b : Real.log (2⁻¹ ^ (Finset.image f (Finset.univ ×ˢ I))ᶜ.card * vol F ^ Fintype.card γ) ≤ Real.log (vol E)
  have c := Real.log_le_log (by positivity) (pow_le_vol F)
  --> c : Real.log (2⁻¹ ^ Fintype.card κ) ≤ Real.log (vol F)
  have d : Real.log (vol F) ≤ 0 := Real.log_nonpos hF.le measureReal_le_one
  rw [Real.log_mul (by positivity) (by positivity)] at b
  --> b : Real.log (2⁻¹ ^ …) + Real.log (vol F ^ Fintype.card γ) ≤ Real.log (vol E)
  simp only [Real.log_pow, Real.log_inv] at a b c
  --> a : Real.log (vol E) ≤ ↑(Fintype.card γ) * Real.log (vol F)
  --> b : ↑… * -Real.log 2 + ↑(Fintype.card γ) * Real.log (vol F) ≤ Real.log (vol E)
  --> c : ↑(Fintype.card κ) * -Real.log 2 ≤ Real.log (vol F)
  have l2 : Real.log 2 ≤ 1 := by linarith [Real.log_two_lt_d9]
  grw [l2] at b c
  --> b : ↑(Finset.image f (Finset.univ ×ˢ I))ᶜ.card * -1 + ↑(Fintype.card γ) * Real.log (vol F) ≤ Real.log (vol E)
  --> c : ↑(Fintype.card κ) * -1 ≤ Real.log (vol F)
  rw [Finset.card_compl, Nat.cast_sub (Finset.card_le_univ _), Finset.card_image_of_injective _ hf,
    Finset.card_product, Finset.card_univ, Nat.cast_mul] at b
  --> b : (↑(Fintype.card ι) - ↑(Fintype.card γ) * ↑I.card) * -1 + … ≤ Real.log (vol E)
  have k0 : (0 : ℝ) < Fintype.card κ := by exact_mod_cast h0
  have k1 : (I.card : ℝ) ≤ Fintype.card κ := by exact_mod_cast I.card_le_univ
  have k2 : (Fintype.card γ * Fintype.card κ : ℝ) ≤ Fintype.card ι := by
    exact_mod_cast Fintype.card_prod γ κ ▸ Fintype.card_le_of_injective f hf
  obtain ⟨z, hz⟩ : ∃ z, Real.log (vol F) = -z * Fintype.card κ :=
    ⟨-Real.log (vol F) / Fintype.card κ, by field_simp⟩
  rw [hz] at a b c d ⊢
  --> d : -z * ↑(Fintype.card κ) ≤ 0;  c : ↑(Fintype.card κ) * -1 ≤ -z * ↑(Fintype.card κ)
  --> b : … + ↑(Fintype.card γ) * (-z * ↑(Fintype.card κ)) ≤ Real.log (vol E)
  --> a : Real.log (vol E) ≤ ↑(Fintype.card γ) * (-z * ↑(Fintype.card κ))
  --> ⊢ |Real.log (vol E) - ↑(Fintype.card ι) * (-z * ↑(Fintype.card κ) / ↑(Fintype.card κ))| ≤ …
  have z0 : 0 ≤ z := by nlinarith only [d, k0]
  have z1 : 0 ≤ 1 - z := by nlinarith only [c, k0]
  rw [mul_div_cancel_right₀ _ k0.ne', abs_le]
  --> ⊢ -(↑(Fintype.card ι) - ↑(Fintype.card γ) * ↑I.card) ≤ Real.log (vol E) - ↑(Fintype.card ι) * -z ∧ Real.log (vol E) - ↑(Fintype.card ι) * -z ≤ …
  constructor
  --> ⊢ -(↑(Fintype.card ι) - ↑(Fintype.card γ) * ↑I.card) ≤ Real.log (vol E) - ↑(Fintype.card ι) * -z
  · linear_combination b + z * k2
  --> ⊢ Real.log (vol E) - ↑(Fintype.card ι) * -z ≤ ↑(Fintype.card ι) - ↑(Fintype.card γ) * ↑I.card
  · linear_combination a + (1 - z) * k2 + (Fintype.card γ : ℝ) * k1

def sqr (L : ℕ) (a b : Fin L × Fin L) : Prop :=
  b.1.val = a.1 ∧ b.2.val = a.2 + 1 ∨ b.1.val = a.1 + 1 ∧ b.2.val = a.2

def cyl (M n : ℕ) [NeZero n] (a b : Fin M × Fin n) : Prop := b.1.val = a.1 + 1 ∧ zig n b.2 a.2

theorem zig_iff {n : ℕ} (i j : Fin (n + 1)) :
    zig (n + 1) i j ↔ i.val = j ∨ i.val = j + 1 ∨ i.val = 0 ∧ j.val = n := by
  simp only [zig, Fin.ext_iff, Fin.val_add_one, Fin.val_last]
  --> ⊢ (↑i = ↑j ∨ ↑i = if ↑j = n then 0 else ↑j + 1) ↔ ↑i = ↑j ∨ ↑i = ↑j + 1 ∨ ↑i = 0 ∧ ↑j = n
  split_ifs <;> omega

theorem cyl_tile {L A B M n : ℕ} (hA : (L + 2) * A ≤ n + 1) (hB : (L + 2) * B + (L + 2) ≤ M) :
    |Real.log (vol (cyl M (n + 1))) - M * (n + 1) * (Real.log (vol (sqr (L + 2))) / (L + 2) ^ 2)| ≤
      (M * (n + 1) - B * A * L ^ 2 : ℝ) := by
  have key : ∀ {a b : ℕ}, a < b → (L + 2) * a + (L + 2) ≤ (L + 2) * b := fun h =>
    Nat.mul_le_mul_left (L + 2) h
  have h := vol_tile (γ := Fin B × Fin A) (E := cyl M (n + 1)) (F := sqr (L + 2))
    (fun p => (⟨(L + 2) * p.1.1 + p.2.1 + p.2.2, by have := key p.1.1.2; /-> p : (Fin B × Fin A) × Fin (L + 2) × Fin (L + 2);  this : (L + 2) * ↑p.1.1 + (L + 2) ≤ (L + 2) * B  ⊢ (L + 2) * ↑p.1.1 + ↑p.2.1 + ↑p.2.2 < M -/ omega⟩,
      ⟨(L + 2) * p.1.2 + p.2.1, by have := key p.1.2.2; /-> p : (Fin B × Fin A) × Fin (L + 2) × Fin (L + 2);  this : (L + 2) * ↑p.1.2 + (L + 2) ≤ (L + 2) * A  ⊢ (L + 2) * ↑p.1.2 + ↑p.2.1 < n + 1 -/ omega⟩))
    (Finset.Ioo 0 (Fin.last _) ×ˢ Finset.Ioo 0 (Fin.last _)) ?_ ?_ ?_ ?_ (by simp)
  --> h : |Real.log (vol (cyl M (n + 1))) - ↑(Fintype.card (Fin M × Fin (n + 1))) * (Real.log (vol (sqr (L + 2))) / ↑(Fintype.card (Fin (L + 2) × Fin (L + 2))))| ≤ ↑(Fintype.card (Fin M × Fin (n + 1))) - ↑(Fintype.card (Fin B × Fin A)) * ↑(Finset.Ioo 0 (Fin.last (L + 1)) ×ˢ Finset.Ioo 0 (Fin.last (L + 1))).card
  · simpa [sq] using h
  --> ⊢ Injective fun p => (⟨(L + 2) * ↑p.1.1 + ↑p.2.1 + ↑p.2.2, ⋯⟩, ⟨(L + 2) * ↑p.1.2 + ↑p.2.1, ⋯⟩)
  · rintro ⟨⟨b, a⟩, p, q⟩ ⟨⟨b', a'⟩, p', q'⟩
    --> b : Fin B;  a : Fin A;  p q : Fin (L + 2);  b' : Fin B;  a' : Fin A;  p' q' : Fin (L + 2)
    --> ⊢ (fun p => …) ((b, a), p, q) = (fun p => (⟨(L + 2) * ↑p.1.1 + ↑p.2.1 + ↑p.2.2, ⋯⟩, ⟨(L + 2) * ↑p.1.2 + ↑p.2.1, ⋯⟩)) ((b', a'), p', q') → ((b, a), p, q) = ((b', a'), p', q')
    simp only [Prod.ext_iff, Fin.ext_iff]
    --> ⊢ (L + 2) * ↑b + ↑p + ↑q = (L + 2) * ↑b' + ↑p' + ↑q' ∧ (L + 2) * ↑a + ↑p = (L + 2) * ↑a' + ↑p' → (↑b = ↑b' ∧ ↑a = ↑a') ∧ ↑p = ↑p' ∧ ↑q = ↑q'
    rintro ⟨e1, e2⟩
    --> e1 : (L + 2) * ↑b + ↑p + ↑q = (L + 2) * ↑b' + ↑p' + ↑q';  e2 : (L + 2) * ↑a + ↑p = (L + 2) * ↑a' + ↑p'
    obtain rfl : a = a' := by have := @key a a'; have := @key a' a; clear e1; /-> this✝ : ↑a < ↑a' → (L + 2) * ↑a + (L + 2) ≤ (L + 2) * ↑a';  this : ↑a' < ↑a → (L + 2) * ↑a' + (L + 2) ≤ (L + 2) * ↑a -/ omega
    --> ⊢ (↑b = ↑b' ∧ ↑a = ↑a) ∧ ↑p = ↑p' ∧ ↑q = ↑q'
    obtain rfl : p = p' := by omega
    --> ⊢ (↑b = ↑b' ∧ ↑a = ↑a) ∧ ↑p = ↑p ∧ ↑q = ↑q'
    obtain rfl : b = b' := by have := @key b b'; have := @key b' b; /-> this✝ : ↑b < ↑b' → (L + 2) * ↑b + (L + 2) ≤ (L + 2) * ↑b';  this : ↑b' < ↑b → (L + 2) * ↑b' + (L + 2) ≤ (L + 2) * ↑b -/ omega
    --> ⊢ (↑b = ↑b ∧ ↑a = ↑a) ∧ ↑p = ↑p ∧ ↑q = ↑q'
    omega
  --> ⊢ ∀ (c : Fin B × Fin A) (a b : Fin (L + 2) × Fin (L + 2)), sqr (L + 2) a b → cyl M (n + 1) (⟨(L + 2) * ↑(c, a).1.1 + ↑(c, a).2.1 + ↑(c, a).2.2, ⋯⟩, ⟨(L + 2) * ↑(c, a).1.2 + ↑(c, a).2.1, ⋯⟩) (⟨(L + 2) * ↑(c, b).1.1 + ↑(c, b).2.1 + ↑(c, b).2.2, ⋯⟩, ⟨(L + 2) * ↑(c, b).1.2 + ↑(c, b).2.1, ⋯⟩)
  all_goals simp only [cyl, sqr, zig_iff, Finset.mem_product, Finset.mem_Ioo, Fin.lt_def,
    Fin.val_zero, Fin.val_last, Prod.ext_iff, Fin.ext_iff]
  --> ⊢ ∀ (c : Fin B × Fin A) (a b : Fin (L + 2) × Fin (L + 2)), ↑b.1 = ↑a.1 ∧ ↑b.2 = ↑a.2 + 1 ∨ ↑b.1 = ↑a.1 + 1 ∧ ↑b.2 = ↑a.2 → (L + 2) * ↑c.1 + ↑b.1 + ↑b.2 = (L + 2) * ↑c.1 + ↑a.1 + ↑a.2 + 1 ∧ ((L + 2) * ↑c.2 + ↑b.1 = (L + 2) * ↑c.2 + ↑a.1 ∨ (L + 2) * ↑c.2 + ↑b.1 = (L + 2) * ↑c.2 + ↑a.1 + 1 ∨ (L + 2) * ↑c.2 + ↑b.1 = 0 ∧ (L + 2) * ↑c.2 + ↑a.1 = n)
  · omega
  · rintro c a ha j ⟨e, e' | e' | e'⟩
    --> c : Fin B × Fin A;  a : Fin (L + 2) × Fin (L + 2)
    --> ha : (0 < ↑a.1 ∧ ↑a.1 < L + 1) ∧ 0 < ↑a.2 ∧ ↑a.2 < L + 1;  j : Fin M × Fin (n + 1)
    --> e : ↑j.1 = (L + 2) * ↑c.1 + ↑a.1 + ↑a.2 + 1;  e' : ↑j.2 = (L + 2) * ↑c.2 + ↑a.1
    --> ⊢ ∃ b, (↑b.1 = ↑a.1 ∧ ↑b.2 = ↑a.2 + 1 ∨ ↑b.1 = ↑a.1 + 1 ∧ ↑b.2 = ↑a.2) ∧ ↑j.1 = (L + 2) * ↑c.1 + ↑b.1 + ↑b.2 ∧ ↑j.2 = (L + 2) * ↑c.2 + ↑b.1
    · exact ⟨(a.1, ⟨a.2 + 1, by omega⟩), by dsimp only; /-> ⊢ (↑a.1 = ↑a.1 ∧ ↑a.2 + 1 = ↑a.2 + 1 ∨ ↑a.1 = ↑a.1 + 1 ∧ ↑a.2 + 1 = ↑a.2) ∧ ↑j.1 = (L + 2) * ↑c.1 + ↑a.1 + (↑a.2 + 1) ∧ ↑j.2 = (L + 2) * ↑c.2 + ↑a.1 -/ omega⟩
    --> c : Fin B × Fin A;  a : Fin (L + 2) × Fin (L + 2)
    --> ha : (0 < ↑a.1 ∧ ↑a.1 < L + 1) ∧ 0 < ↑a.2 ∧ ↑a.2 < L + 1;  j : Fin M × Fin (n + 1)
    --> e : ↑j.1 = (L + 2) * ↑c.1 + ↑a.1 + ↑a.2 + 1;  e' : ↑j.2 = (L + 2) * ↑c.2 + ↑a.1 + 1
    --> ⊢ ∃ b, (↑b.1 = ↑a.1 ∧ ↑b.2 = ↑a.2 + 1 ∨ ↑b.1 = ↑a.1 + 1 ∧ ↑b.2 = ↑a.2) ∧ ↑j.1 = (L + 2) * ↑c.1 + ↑b.1 + ↑b.2 ∧ ↑j.2 = (L + 2) * ↑c.2 + ↑b.1
    · exact ⟨(⟨a.1 + 1, by omega⟩, a.2), by dsimp only; /-> ⊢ (↑a.1 + 1 = ↑a.1 ∧ ↑a.2 = ↑a.2 + 1 ∨ ↑a.1 + 1 = ↑a.1 + 1 ∧ ↑a.2 = ↑a.2) ∧ ↑j.1 = (L + 2) * ↑c.1 + (↑a.1 + 1) + ↑a.2 ∧ ↑j.2 = (L + 2) * ↑c.2 + (↑a.1 + 1) -/ omega⟩
    --> c : Fin B × Fin A;  a : Fin (L + 2) × Fin (L + 2)
    --> ha : (0 < ↑a.1 ∧ ↑a.1 < L + 1) ∧ 0 < ↑a.2 ∧ ↑a.2 < L + 1;  j : Fin M × Fin (n + 1)
    --> e : ↑j.1 = (L + 2) * ↑c.1 + ↑a.1 + ↑a.2 + 1;  e' : ↑j.2 = 0 ∧ (L + 2) * ↑c.2 + ↑a.1 = n
    --> ⊢ ∃ b, (↑b.1 = ↑a.1 ∧ ↑b.2 = ↑a.2 + 1 ∨ ↑b.1 = ↑a.1 + 1 ∧ ↑b.2 = ↑a.2) ∧ ↑j.1 = (L + 2) * ↑c.1 + ↑b.1 + ↑b.2 ∧ ↑j.2 = (L + 2) * ↑c.2 + ↑b.1
    · have := key c.2.2; /-> this : (L + 2) * ↑c.2 + (L + 2) ≤ (L + 2) * A -/ omega
  · rintro c a ha j ⟨e, e' | e' | e'⟩
    --> c : Fin B × Fin A;  a : Fin (L + 2) × Fin (L + 2)
    --> ha : (0 < ↑a.1 ∧ ↑a.1 < L + 1) ∧ 0 < ↑a.2 ∧ ↑a.2 < L + 1;  j : Fin M × Fin (n + 1)
    --> e : (L + 2) * ↑c.1 + ↑a.1 + ↑a.2 = ↑j.1 + 1;  e' : (L + 2) * ↑c.2 + ↑a.1 = ↑j.2
    --> ⊢ ∃ b, (↑a.1 = ↑b.1 ∧ ↑a.2 = ↑b.2 + 1 ∨ ↑a.1 = ↑b.1 + 1 ∧ ↑a.2 = ↑b.2) ∧ ↑j.1 = (L + 2) * ↑c.1 + ↑b.1 + ↑b.2 ∧ ↑j.2 = (L + 2) * ↑c.2 + ↑b.1
    · exact ⟨(a.1, ⟨a.2 - 1, by omega⟩), by dsimp only; /-> ⊢ (↑a.1 = ↑a.1 ∧ ↑a.2 = ↑a.2 - 1 + 1 ∨ ↑a.1 = ↑a.1 + 1 ∧ ↑a.2 = ↑a.2 - 1) ∧ ↑j.1 = (L + 2) * ↑c.1 + ↑a.1 + (↑a.2 - 1) ∧ ↑j.2 = (L + 2) * ↑c.2 + ↑a.1 -/ omega⟩
    --> c : Fin B × Fin A;  a : Fin (L + 2) × Fin (L + 2)
    --> ha : (0 < ↑a.1 ∧ ↑a.1 < L + 1) ∧ 0 < ↑a.2 ∧ ↑a.2 < L + 1;  j : Fin M × Fin (n + 1)
    --> e : (L + 2) * ↑c.1 + ↑a.1 + ↑a.2 = ↑j.1 + 1;  e' : (L + 2) * ↑c.2 + ↑a.1 = ↑j.2 + 1
    --> ⊢ ∃ b, (↑a.1 = ↑b.1 ∧ ↑a.2 = ↑b.2 + 1 ∨ ↑a.1 = ↑b.1 + 1 ∧ ↑a.2 = ↑b.2) ∧ ↑j.1 = (L + 2) * ↑c.1 + ↑b.1 + ↑b.2 ∧ ↑j.2 = (L + 2) * ↑c.2 + ↑b.1
    · exact ⟨(⟨a.1 - 1, by omega⟩, a.2), by dsimp only; /-> ⊢ (↑a.1 = ↑a.1 - 1 ∧ ↑a.2 = ↑a.2 + 1 ∨ ↑a.1 = ↑a.1 - 1 + 1 ∧ ↑a.2 = ↑a.2) ∧ ↑j.1 = (L + 2) * ↑c.1 + (↑a.1 - 1) + ↑a.2 ∧ ↑j.2 = (L + 2) * ↑c.2 + (↑a.1 - 1) -/ omega⟩
    --> c : Fin B × Fin A;  a : Fin (L + 2) × Fin (L + 2)
    --> ha : (0 < ↑a.1 ∧ ↑a.1 < L + 1) ∧ 0 < ↑a.2 ∧ ↑a.2 < L + 1;  j : Fin M × Fin (n + 1)
    --> e : (L + 2) * ↑c.1 + ↑a.1 + ↑a.2 = ↑j.1 + 1;  e' : (L + 2) * ↑c.2 + ↑a.1 = 0 ∧ ↑j.2 = n
    --> ⊢ ∃ b, (↑a.1 = ↑b.1 ∧ ↑a.2 = ↑b.2 + 1 ∨ ↑a.1 = ↑b.1 + 1 ∧ ↑a.2 = ↑b.2) ∧ ↑j.1 = (L + 2) * ↑c.1 + ↑b.1 + ↑b.2 ∧ ↑j.2 = (L + 2) * ↑c.2 + ↑b.1
    · omega

theorem logVol_zig (n m : ℕ) [NeZero n] : logVol (zig n) m = Real.log (vol (cyl (2 * m) n)) := by
  have hf : Injective (Sum.elim
      (fun u : Fin m × Fin n => ((⟨2 * u.1, by omega⟩ : Fin (2 * m)), u.2 + u.1.val • 1))
      fun v : Fin m × Fin n => (⟨2 * v.1 + 1, by omega⟩, v.2 + 1 + v.1.val • 1)) := by
    rintro (⟨s, i⟩ | ⟨s, i⟩) (⟨t, j⟩ | ⟨t, j⟩) h <;>
      simp only [Sum.elim_inl, Sum.elim_inr, Prod.mk.injEq, Fin.mk.injEq] at h <;>
      obtain rfl : s = t := (by omega) <;> simp_all
  rw [logVol, poly, Measure.restrict_apply_univ, cube, ← ((measurePreserving_sumPiEquivProdPi
    fun _ => unit).comp (measurePreserving_inj hf)).measure_preimage
    (measurable_ok _ measurable_fst measurable_snd).setOf.nullMeasurableSet, vol, Measure.real]
  --> ⊢ Real.log ((cube (Fin (2 * m) × Fin n)) ((⇑(MeasurableEquiv.sumPiEquivProdPi fun x => ℝ) ∘ fun x i => x (Sum.elim (fun u => (⟨2 * ↑u.1, ⋯⟩, u.2 + ↑u.1 • 1)) (fun v => (⟨2 * ↑v.1 + 1, ⋯⟩, v.2 + 1 + ↑v.1 • 1)) i)) ⁻¹' {a | Ok (chain (zig n) m) a.1 a.2})).toReal = Real.log ((cube (Fin (2 * m) × Fin n)) {x | Ok (cyl (2 * m) n) x x}).toReal
  congr 3
  --> ⊢ … ⁻¹' {a | Ok (chain (zig n) m) a.1 a.2} = {x | Ok (cyl (2 * m) n) x x}
  ext x
  --> x : Fin (2 * m) × Fin n → ℝ  ⊢ x ∈ … ↔ x ∈ {x | Ok (cyl (2 * m) n) x x}
  have e1 : ∀ i j k, zig n (j + 1 + k) (i + k) ↔ zig n i j := fun i j k => by
    --> i j k : Fin n  ⊢ zig n (j + 1 + k) (i + k) ↔ zig n i j
    simp [zig, add_right_comm i k, or_comm, eq_comm]
  have e2 : ∀ i j (t : ℕ), zig n (i + (t + 1) • 1) (j + 1 + t • 1) ↔ zig n i j := fun i j t => by
    --> i j : Fin n;  t : ℕ  ⊢ zig n (i + (t + 1) • 1) (j + 1 + t • 1) ↔ zig n i j
    simp only [zig, succ_nsmul', ← add_assoc, add_right_comm _ (t • _), _root_.add_left_inj]
  constructor
  --> ⊢ … → x ∈ {x | Ok (cyl (2 * m) n) x x}
  · rintro h ⟨⟨s, hs⟩, i⟩ ⟨⟨t, ht⟩, j⟩ ⟨rfl : t = s + 1, e⟩
    --> h : x ∈ (⇑(MeasurableEquiv.sumPiEquivProdPi fun x => ℝ) ∘ fun x i => x (Sum.elim (fun u => (⟨2 * ↑u.1, ⋯⟩, u.2 + ↑u.1 • 1)) (fun v => (⟨2 * ↑v.1 + 1, ⋯⟩, v.2 + 1 + ↑v.1 • 1)) i)) ⁻¹' {a | Ok (chain (zig n) m) a.1 a.2}
    --> i : Fin n;  s : ℕ;  hs : s < 2 * m;  j : Fin n;  ht : s + 1 < 2 * m
    --> e : zig n (⟨s + 1, ht⟩, j).2 (⟨s, hs⟩, i).2  ⊢ x (⟨s, hs⟩, i) + x (⟨s + 1, ht⟩, j) ≤ 1
    obtain ⟨k, rfl | rfl⟩ := s.even_or_odd'
    --> k : ℕ;  hs : 2 * k < 2 * m;  ht : 2 * k + 1 < 2 * m
    --> e : zig n (⟨2 * k + 1, ht⟩, j).2 (⟨2 * k, hs⟩, i).2
    --> ⊢ x (⟨2 * k, hs⟩, i) + x (⟨2 * k + 1, ht⟩, j) ≤ 1
    · obtain ⟨i, rfl⟩ := add_right_surjective (k • 1) i
      --> e : zig n (⟨2 * k + 1, ht⟩, j).2 (⟨2 * k, hs⟩, (fun x => x + k • 1) i).2
      --> ⊢ x (⟨2 * k, hs⟩, (fun x => x + k • 1) i) + x (⟨2 * k + 1, ht⟩, j) ≤ 1
      obtain ⟨j, rfl⟩ := (add_right_surjective (k • 1)).comp (add_right_surjective 1) j
      --> e : zig n (⟨2 * k + 1, ht⟩, ((fun x => x + k • 1) ∘ fun x => x + 1) j).2 (⟨2 * k, hs⟩, (fun x => x + k • 1) i).2
      --> ⊢ x (⟨2 * k, hs⟩, (fun x => x + k • 1) i) + x (⟨2 * k + 1, ht⟩, ((fun x => x + k • 1) ∘ fun x => x + 1) j) ≤ 1
      exact h (⟨k, by omega⟩, i) (⟨k, by omega⟩, j) ⟨.inl rfl, (e1 _ _ _).1 e⟩
    --> k : ℕ;  hs : 2 * k + 1 < 2 * m;  ht : 2 * k + 1 + 1 < 2 * m
    --> e : zig n (⟨2 * k + 1 + 1, ht⟩, j).2 (⟨2 * k + 1, hs⟩, i).2
    --> ⊢ x (⟨2 * k + 1, hs⟩, i) + x (⟨2 * k + 1 + 1, ht⟩, j) ≤ 1
    · obtain ⟨j, rfl⟩ := add_right_surjective ((k + 1) • 1) j
      --> e : zig n (⟨2 * k + 1 + 1, ht⟩, (fun x => x + (k + 1) • 1) j).2 (⟨2 * k + 1, hs⟩, i).2
      --> ⊢ x (⟨2 * k + 1, hs⟩, i) + x (⟨2 * k + 1 + 1, ht⟩, (fun x => x + (k + 1) • 1) j) ≤ 1
      obtain ⟨i, rfl⟩ := (add_right_surjective (k • 1)).comp (add_right_surjective 1) i
      --> e : zig n … (⟨2 * k + 1, hs⟩, ((fun x => x + k • 1) ∘ fun x => x + 1) i).2
      --> ⊢ x (⟨2 * k + 1, hs⟩, ((fun x => x + k • 1) ∘ fun x => x + 1) i) + … ≤ 1
      exact (add_comm _ _).trans_le
        (h (⟨k + 1, by omega⟩, j) (⟨k, by omega⟩, i) ⟨.inr rfl, (e2 _ _ _).1 e⟩)
  --> ⊢ x ∈ {x | Ok (cyl (2 * m) n) x x} → …
  · rintro h ⟨⟨s, hs⟩, i⟩ ⟨⟨t, ht⟩, j⟩ ⟨(rfl : s = t) | (rfl : s = t + 1), e⟩
    --> h : x ∈ {x | Ok (cyl (2 * m) n) x x};  i : Fin n;  s : ℕ;  hs : s < m;  j : Fin n;  ht : s < m
    --> e : zig n (⟨s, hs⟩, i).2 (⟨s, ht⟩, j).2
    --> ⊢ (… x).1 (⟨s, hs⟩, i) + ((⇑(MeasurableEquiv.sumPiEquivProdPi fun x => ℝ) ∘ fun x i => x (Sum.elim (fun u => (⟨2 * ↑u.1, ⋯⟩, u.2 + ↑u.1 • 1)) (fun v => (⟨2 * ↑v.1 + 1, ⋯⟩, v.2 + 1 + ↑v.1 • 1)) i)) x).2 (⟨s, ht⟩, j) ≤ 1
    · exact h _ _ ⟨rfl, (e1 _ _ _).2 e⟩
    --> h : x ∈ {x | Ok (cyl (2 * m) n) x x};  i j : Fin n;  t : ℕ;  ht : t < m;  hs : t + 1 < m
    --> e : zig n (⟨t + 1, hs⟩, i).2 (⟨t, ht⟩, j).2
    --> ⊢ (… x).1 (⟨t + 1, hs⟩, i) + ((⇑(MeasurableEquiv.sumPiEquivProdPi fun x => ℝ) ∘ fun x i => x (Sum.elim (fun u => (⟨2 * ↑u.1, ⋯⟩, u.2 + ↑u.1 • 1)) (fun v => (⟨2 * ↑v.1 + 1, ⋯⟩, v.2 + 1 + ↑v.1 • 1)) i)) x).2 (⟨t, ht⟩, j) ≤ 1
    · exact (add_comm _ _).trans_le (h _ _ ⟨rfl, (e2 _ _ _).2 e⟩)

theorem ae_injective : ∀ᵐ x ∂cube ι, Injective x := by
  classical
  refine cube_eq (α := ι) ▸ ae_restrict_of_ae (ae_all_iff.2 fun i => ae_all_iff.2 fun j => ?_)
  --> i j : ι  ⊢ ∀ᵐ (a : ι → ℝ), a i = a j → i = j
  by_cases e : i = j
  --> e : i = j
  · simp [e]
  --> e : ¬i = j
  refine measure_mono_null (fun x => ?_) (Measure.addHaar_submodule volume
    (LinearMap.eqLocus (.proj i) (.proj j)) fun h => ?_)
  --> x : ι → ℝ
  --> ⊢ x ∈ {x | (fun a => a i = a j → i = j) x}ᶜ → x ∈ ↑((LinearMap.proj i).eqLocus (LinearMap.proj j))
  · simp [e]
  --> h : (LinearMap.proj i).eqLocus (LinearMap.proj j) = ⊤  ⊢ False
  · simpa [e] using Submodule.eq_top_iff'.1 h (Pi.single j 1)

theorem cube_order {N : ℕ} (hN : Fintype.card ι = N) (R : ι → ι → Prop) :
    cube ι {x | ∀ i j, R i j → x i ≤ x j} =
      Nat.card {f : ι ≃ Fin N // ∀ i j, R i j → f i ≤ f j} * cube (Fin N) {x | StrictMono x} := by
  classical
  have hm : MeasurableSet {x : Fin N → ℝ | StrictMono x} := Measurable.setOf <|
    .forall fun i => .forall fun j => measurable_const.imp
      (measurableSet_setOfPred.1 (measurableSet_lt (by fun_prop) (by fun_prop)))
  have hp := fun f : ι ≃ Fin N => measurePreserving_inj f.symm.injective
  --> hp : ∀ (f : ι ≃ Fin N), MeasurePreserving (fun x i => x (f.symm i)) (cube ι) (cube (Fin N))
  have h := measure_iUnion (μ := cube ι) (ι := {f : ι ≃ Fin N // ∀ i j, R i j → f i ≤ f j}) ?_
    fun f => (hp f.1).measurable hm
  --> h : (cube ι) (⋃ i, (fun x i_1 => x ((↑i).symm i_1)) ⁻¹' {x | StrictMono x}) = ∑' (i : { f // ∀ (i j : ι), R i j → f i ≤ f j }), (cube ι) ((fun x i_1 => x ((↑i).symm i_1)) ⁻¹' {x | StrictMono x})
  · simp only [(hp _).measure_preimage hm.nullMeasurableSet, tsum_fintype, Finset.sum_const,
      nsmul_eq_mul, Finset.card_univ, ← Nat.card_eq_fintype_card] at h
    --> h : … = ↑(Nat.card …) * (cube (Fin N)) {x | StrictMono x}
    refine Eq.trans (measure_congr (eventuallyEq_set.2 (ae_injective.mono fun x hx => ?_))) h
    --> x : ι → ℝ;  hx : Injective x
    --> ⊢ x ∈ {x | ∀ (i j : ι), R i j → x i ≤ x j} ↔ x ∈ ⋃ i, (fun x i_1 => x ((↑i).symm i_1)) ⁻¹' {x | StrictMono x}
    rw [Set.mem_iUnion]
    --> ⊢ x ∈ {x | ∀ (i j : ι), R i j → x i ≤ x j} ↔ ∃ i, x ∈ (fun x i_1 => x ((↑i).symm i_1)) ⁻¹' {x | StrictMono x}
    constructor
    --> ⊢ x ∈ {x | ∀ (i j : ι), R i j → x i ≤ x j} → ∃ i, x ∈ (fun x i_1 => x ((↑i).symm i_1)) ⁻¹' {x | StrictMono x}
    · intro h
      --> h : x ∈ {x | ∀ (i j : ι), R i j → x i ≤ x j}
      let _ := LinearOrder.lift' x hx
      let f := Fintype.orderIsoFinOfCardEq ι hN
      exact ⟨⟨f.symm.toEquiv, fun i j e => f.symm.monotone (h i j e)⟩, fun a b e => f.strictMono e⟩
    --> ⊢ (∃ i, x ∈ (fun x i_1 => x ((↑i).symm i_1)) ⁻¹' {x | StrictMono x}) → x ∈ {x | ∀ (i j : ι), R i j → x i ≤ x j}
    · rintro ⟨f, hf : StrictMono _⟩ i j e
      --> f : { f // ∀ (i j : ι), R i j → f i ≤ f j };  hf : StrictMono ((fun x i => x ((↑f).symm i)) x)
      --> i j : ι;  e : R i j  ⊢ x i ≤ x j
      simpa using hf.monotone (f.2 i j e)
  --> ⊢ Pairwise (Disjoint on fun f => (fun x i => x ((↑f).symm i)) ⁻¹' {x | StrictMono x})
  · refine fun f g e => Set.disjoint_left.2 fun x (hf : StrictMono (x ∘ _))
      (hg : StrictMono (x ∘ _)) => e ?_
    --> f g : { f // ∀ (i j : ι), R i j → f i ≤ f j };  e : f ≠ g;  x : ι → ℝ
    --> hf : StrictMono (x ∘ ⇑(↑f).symm);  hg : StrictMono (x ∘ ⇑(↑g).symm)  ⊢ f = g
    have h : StrictMono (f.1 ∘ g.1.symm) := fun a b e => hf.lt_iff_lt.1 (by simpa using hg e)
    exact Subtype.ext (Equiv.ext fun i => by simpa using congrFun h.eq_id (g.1 i))

theorem chance_eq (L : ℕ) : Problem.chance L = vol (sqr L) := by
  have hN : Fintype.card (Problem.square L) = L ^ 2 := by
    rw [Fintype.card_coe]; /-> ⊢ (Problem.square L).card = L ^ 2 -/ simp [Problem.square, sq]
  have h1 := congrArg ENNReal.toReal (cube_order hN fun _ _ => False)
  --> h1 : ((cube ↥(Problem.square L)) {x | ∀ (i j : ↥(Problem.square L)), False → x i ≤ x j}).toReal = (↑(Nat.card { f // ∀ (i j : ↥(Problem.square L)), False → f i ≤ f j }) * (cube (Fin (L ^ 2))) {x | StrictMono x}).toReal
  have h2 := congrArg ENNReal.toReal
    (cube_order hN fun x y => Even (x.1.1 + x.1.2) ∧ Problem.Adjacent x y)
  --> h2 : ((cube ↥(Problem.square L)) {x | ∀ (i j : ↥(Problem.square L)), Even ((↑i).1 + (↑i).2) ∧ Problem.Adjacent ↑i ↑j → x i ≤ x j}).toReal = (↑(Nat.card { f // ∀ (i j : ↥(Problem.square L)), Even ((↑i).1 + (↑i).2) ∧ Problem.Adjacent ↑i ↑j → f i ≤ f j }) * (cube (Fin (L ^ 2))) {x | StrictMono x}).toReal
  rw [show Nat.card _ = Problem.count L from Nat.card_congr (Equiv.subtypeEquivRight fun f =>
    forall₂_congr fun x y => and_imp.trans (forall₂_congr fun _ e =>
      (f.injective.ne (by rintro rfl; simp [Problem.Adjacent] at e)).le_iff_lt))] at h2
  --> h2 : … = (↑(Problem.count L) * …).toReal
  rw [Nat.card_congr (Equiv.subtypeUnivEquiv (by simp)), Nat.card_eq_fintype_card,
    Fintype.card_equiv (Fintype.equivFinOfCardEq hN), hN] at h1
  --> h1 : … = (↑(L ^ 2).factorial * …).toReal
  simp only [false_imp_iff, implies_true, Set.ofPred_true, measure_univ, toReal_mul, toReal_natCast,
    toReal_one] at h1 h2
  --> h1 : 1 = ↑(L ^ 2).factorial * ((cube (Fin (L ^ 2))) {x | StrictMono x}).toReal
  --> h2 : … = ↑(Problem.count L) * ((cube (Fin (L ^ 2))) {x | StrictMono x}).toReal
  rw [Problem.chance, div_eq_mul_inv, inv_eq_of_mul_eq_one_right h1.symm, ← h2]
  --> ⊢ ((cube ↥(Problem.square L)) {x | ∀ (i j : ↥(Problem.square L)), Even ((↑i).1 + (↑i).2) ∧ Problem.Adjacent ↑i ↑j → x i ≤ x j}).toReal = vol (sqr L)
  let f : Fin L × Fin L → Problem.square L := fun a => ⟨(a.1, a.2), by simp [Problem.square]⟩
  have hf : Injective f := fun a b h => by
    --> a b : Fin L × Fin L;  h : f a = f b  ⊢ a = b
    simpa [f, Prod.ext_iff, Fin.ext_iff] using congrArg Subtype.val h
  have hs : Surjective f := by
    rintro ⟨⟨i, j⟩, h⟩
    --> i j : ℤ;  h : (i, j) ∈ Problem.square L  ⊢ ∃ a, f a = ⟨(i, j), h⟩
    simp only [Problem.square, Finset.mem_product, Finset.mem_Ico] at h
    --> h : (0 ≤ i ∧ i < ↑L) ∧ 0 ≤ j ∧ j < ↑L  ⊢ ∃ a, f a = ⟨(i, j), h✝⟩
    exact ⟨(⟨i.toNat, by omega⟩, ⟨j.toNat, by omega⟩), by simp [f, h]⟩
  have hu := (Measure.measurePreserving_sub_left volume (1 : ℝ)).restrict_preimage
    (measurableSet_Icc (a := 0) (b := 1))
  --> hu : MeasurePreserving (fun t => 1 - t) (volume.restrict ((fun t => 1 - t) ⁻¹' Set.Icc 0 1)) (volume.restrict (Set.Icc 0 1))
  rw [Set.preimage_const_sub_Icc, sub_self, sub_zero] at hu
  --> hu : MeasurePreserving (fun t => 1 - t) (volume.restrict (Set.Icc 0 1)) (volume.restrict (Set.Icc 0 1))
  have hp := measurePreserving_pi (fun _ : Problem.square L => unit) (fun _ => unit)
    (f := fun x t => if Even (x.1.1 + x.1.2) then t else 1 - t) fun x => by
      --> x : ↥(Problem.square L)
      --> ⊢ MeasurePreserving (fun t => if Even ((↑x).1 + (↑x).2) then t else 1 - t) unit unit
      split_ifs; /-> h✝ : Even ((↑x).1 + (↑x).2)  ⊢ MeasurePreserving (fun t => t) unit unit -/ exacts [.id _, hu]
  --> hp : MeasurePreserving (fun a i => if Even ((↑i).1 + (↑i).2) then a i else 1 - a i) (Measure.pi fun x => unit) (Measure.pi fun x => unit)
  rw [vol, ← ((measurePreserving_inj hf).comp hp).measureReal_preimage
    (measurableSet_ok _).nullMeasurableSet, Measure.real, cube]
  --> ⊢ ((Measure.pi fun x => unit) …).toReal = ((Measure.pi fun x => unit) (((fun x i => x (f i)) ∘ fun a i => if Even ((↑i).1 + (↑i).2) then a i else 1 - a i) ⁻¹' {x | Ok (sqr L) x x})).toReal
  congr 2
  --> ⊢ … = … ⁻¹' {x | Ok (sqr L) x x}
  ext x
  --> x : ↥(Problem.square L) → ℝ
  --> ⊢ x ∈ {x | ∀ (i j : ↥(Problem.square L)), Even ((↑i).1 + (↑i).2) ∧ Problem.Adjacent ↑i ↑j → x i ≤ x j} ↔ x ∈ ((fun x i => x (f i)) ∘ fun a i => if Even ((↑i).1 + (↑i).2) then a i else 1 - a i) ⁻¹' {x | Ok (sqr L) x x}
  have e : ∀ a b, Problem.Adjacent (f a) (f b) ↔ sqr L a b ∨ sqr L b a := fun a b => by
    --> a b : Fin L × Fin L  ⊢ Problem.Adjacent ↑(f a) ↑(f b) ↔ sqr L a b ∨ sqr L b a
    simp only [f, Problem.Adjacent, sqr, Int.abs_eq_natAbs]; /-> ⊢ ↑(↑↑a.1 - ↑↑b.1).natAbs + ↑(↑↑a.2 - ↑↑b.2).natAbs = 1 ↔ (↑b.1 = ↑a.1 ∧ ↑b.2 = ↑a.2 + 1 ∨ ↑b.1 = ↑a.1 + 1 ∧ ↑b.2 = ↑a.2) ∨ ↑a.1 = ↑b.1 ∧ ↑a.2 = ↑b.2 + 1 ∨ ↑a.1 = ↑b.1 + 1 ∧ ↑a.2 = ↑b.2 -/ omega
  have e' : ∀ a b, sqr L a b → (Even ((f b).1.1 + (f b).1.2) ↔ ¬Even ((f a).1.1 + (f a).1.2)) :=
    fun a b => by simp only [f, sqr, Int.even_iff]; /-> a b : Fin L × Fin L  ⊢ ↑b.1 = ↑a.1 ∧ ↑b.2 = ↑a.2 + 1 ∨ ↑b.1 = ↑a.1 + 1 ∧ ↑b.2 = ↑a.2 → ((↑↑b.1 + ↑↑b.2) % 2 = 0 ↔ ¬(↑↑a.1 + ↑↑a.2) % 2 = 0) -/ omega
  simp only [Set.mem_ofPred_eq, Set.mem_preimage, hs.forall, e, Ok, comp]
  --> ⊢ (∀ (x_1 x_2 : Fin L × Fin L), Even ((↑(f x_1)).1 + (↑(f x_1)).2) ∧ (sqr L x_1 x_2 ∨ sqr L x_2 x_1) → x (f x_1) ≤ x (f x_2)) ↔ ∀ (i j : Fin L × Fin L), sqr L i j → ((if Even ((↑(f i)).1 + (↑(f i)).2) then x (f i) else 1 - x (f i)) + if Even ((↑(f j)).1 + (↑(f j)).2) then x (f j) else 1 - x (f j)) ≤ 1
  constructor
  --> ⊢ (∀ (x_1 x_2 : Fin L × Fin L), Even ((↑(f x_1)).1 + (↑(f x_1)).2) ∧ (sqr L x_1 x_2 ∨ sqr L x_2 x_1) → x (f x_1) ≤ x (f x_2)) → ∀ (i j : Fin L × Fin L), sqr L i j → ((if Even ((↑(f i)).1 + (↑(f i)).2) then x (f i) else 1 - x (f i)) + if Even ((↑(f j)).1 + (↑(f j)).2) then x (f j) else 1 - x (f j)) ≤ 1
  · intro h a b hab
    --> h : ∀ (x_1 x_2 : Fin L × Fin L), Even ((↑(f x_1)).1 + (↑(f x_1)).2) ∧ (sqr L x_1 x_2 ∨ sqr L x_2 x_1) → x (f x_1) ≤ x (f x_2)
    --> a b : Fin L × Fin L;  hab : sqr L a b
    --> ⊢ ((if Even ((↑(f a)).1 + (↑(f a)).2) then x (f a) else 1 - x (f a)) + if Even ((↑(f b)).1 + (↑(f b)).2) then x (f b) else 1 - x (f b)) ≤ 1
    simp only [e' a b hab]
    --> ⊢ (… + if ¬Even ((↑(f a)).1 + (↑(f a)).2) then x (f b) else 1 - x (f b)) ≤ 1
    split_ifs with ha
    --> ha : Even ((↑(f a)).1 + (↑(f a)).2)  ⊢ x (f a) + (1 - x (f b)) ≤ 1
    · linarith [h a b ⟨ha, .inl hab⟩]
    --> ha : ¬Even ((↑(f a)).1 + (↑(f a)).2)  ⊢ 1 - x (f a) + x (f b) ≤ 1
    · linarith [h b a ⟨(e' a b hab).2 ha, .inr hab⟩]
  --> ⊢ (∀ (i j : Fin L × Fin L), …) → ∀ (x_1 x_2 : Fin L × Fin L), Even ((↑(f x_1)).1 + (↑(f x_1)).2) ∧ (sqr L x_1 x_2 ∨ sqr L x_2 x_1) → x (f x_1) ≤ x (f x_2)
  · rintro h a b ⟨ha, hab | hab⟩ <;> have := h _ _ hab <;>
      rw [if_pos ha, if_neg (by have := e' _ _ hab; tauto)] at this <;> linarith

theorem frequently_near_value {ε : ℝ} (hε : 0 < ε) :
    ∃ᶠ L : ℕ in atTop, |Real.log (vol (sqr L)) / L ^ 2 - value| ≤ ε := by
  have a : IsBoundedUnder (· ≤ ·) atTop fun L : ℕ => Real.log (vol (sqr L)) / L ^ 2 :=
    isBoundedUnder_of ⟨0, fun L =>
      div_nonpos_of_nonpos_of_nonneg (Real.log_nonpos (vol_pos _).le measureReal_le_one) (by simp)⟩
  have b : IsCoboundedUnder (· ≤ ·) atTop fun L : ℕ => Real.log (vol (sqr L)) / L ^ 2 := by
    refine isCoboundedUnder_le_of_eventually_le (x := .log 2⁻¹) _ ?_
    --> ⊢ ∀ᶠ (i : ℕ) in atTop, Real.log 2⁻¹ ≤ Real.log (vol (sqr i)) / ↑i ^ 2
    filter_upwards [eventually_gt_atTop 0] with L hL
    --> L : ℕ;  hL : 0 < L  ⊢ Real.log 2⁻¹ ≤ Real.log (vol (sqr L)) / ↑L ^ 2
    rw [le_div_iff₀' (by positivity)]
    --> ⊢ ↑L ^ 2 * Real.log 2⁻¹ ≤ Real.log (vol (sqr L))
    simpa [sq] using Real.log_le_log (by positivity) (pow_le_vol (sqr L))
  simp only [value, chance_eq]
  --> ⊢ ∃ᶠ (L : ℕ) in atTop, |Real.log (vol (sqr L)) / ↑L ^ 2 - limsup (fun L => Real.log (vol (sqr L)) / ↑L ^ 2) atTop| ≤ ε
  exact ((frequently_lt_of_lt_limsup b (sub_lt_self _ hε)).and_eventually
    (eventually_lt_of_limsup_lt (lt_add_of_pos_right _ hε) a)).mono fun L h =>
      abs_le.2 ⟨by linarith [h.1], by linarith [h.2]⟩

theorem cyl_near_value {ε : ℝ} (hε : 0 < ε) : ∃ N, ∀ n ≥ N, ∀ M ≥ N,
    |Real.log (vol (cyl M (n + 1))) - M * (n + 1) * value| ≤ M * (n + 1) * (5 * ε) := by
  obtain ⟨L₀, hL₀⟩ := exists_nat_ge (2 / ε)
  --> L₀ : ℕ;  hL₀ : 2 / ε ≤ ↑L₀
  obtain ⟨L, hL, h⟩ := frequently_atTop.1 (frequently_near_value hε) (L₀ + 2)
  --> L : ℕ;  hL : L₀ + 2 ≤ L;  h : |Real.log (vol (sqr L)) / ↑L ^ 2 - value| ≤ ε
  obtain ⟨L, rfl⟩ : ∃ K, L = K + 2 := ⟨L - 2, by omega⟩
  grw [div_le_iff₀ hε, show L₀ ≤ L + 2 by omega] at hL₀
  --> hL₀ : 2 ≤ ↑(L + 2) * ε
  obtain ⟨N, hN⟩ := exists_nat_ge (2 * (L + 2) / ε)
  --> N : ℕ;  hN : 2 * (↑L + 2) / ε ≤ ↑N
  rw [div_le_iff₀ hε] at hN
  --> hN : 2 * (↑L + 2) ≤ ↑N * ε
  have key : ∀ M ≥ N + (L + 2), ∃ B : ℕ, (L + 2) * B + (L + 2) ≤ M ∧
      (B * L : ℝ) ≤ M ∧ M - B * L ≤ 2 * ε * M := by
    intro M hM
    --> M : ℕ;  hM : M ≥ N + (L + 2)
    obtain ⟨K, hK⟩ : ∃ K, M = K + (L + 2) := ⟨M - (L + 2), by omega⟩
    obtain ⟨B, a, b⟩ : ∃ B, (L + 2) * B ≤ K ∧ K < (L + 2) * B + (L + 2) :=
      ⟨_, Nat.mul_div_le K _, Nat.lt_mul_div_succ K (by simp)⟩
    have a' : ((L + 2) * B : ℝ) ≤ M := by norm_cast; /-> ⊢ (L + 2) * B ≤ M -/ omega
    have b' : (M : ℝ) ≤ (L + 2) * B + 2 * (L + 2) := by norm_cast; /-> ⊢ M ≤ (L + 2) * B + 2 * (L + 2) -/ omega
    grw [show N ≤ M by omega] at hN
    --> hN : 2 * (↑L + 2) ≤ ↑M * ε
    push_cast at hL₀
    --> hL₀ : 2 ≤ (↑L + 2) * ε
    exact ⟨B, by omega, by linarith [B.cast_nonneg (α := ℝ)],
      by linear_combination b' + hN + (B : ℝ) * hL₀ + ε * a'⟩
  refine ⟨N + (L + 2), fun n hn M hM => ?_⟩
  --> n : ℕ;  hn : n ≥ N + (L + 2);  M : ℕ;  hM : M ≥ N + (L + 2)
  obtain ⟨A, a1, -, a3⟩ := key (n + 1) (by omega)
  --> A : ℕ;  a1 : (L + 2) * A + (L + 2) ≤ n + 1;  a3 : ↑(n + 1) - ↑A * ↑L ≤ 2 * ε * ↑(n + 1)
  obtain ⟨B, b1, b2, b3⟩ := key M hM
  --> B : ℕ;  b1 : (L + 2) * B + (L + 2) ≤ M;  b2 : ↑B * ↑L ≤ ↑M;  b3 : ↑M - ↑B * ↑L ≤ 2 * ε * ↑M
  have t := cyl_tile (le_of_add_le_left a1) b1
  --> t : |Real.log (vol (cyl M (n + 1))) - ↑M * (↑n + 1) * (Real.log (vol (sqr (L + 2))) / (↑L + 2) ^ 2)| ≤ ↑M * (↑n + 1) - ↑B * ↑A * ↑L ^ 2
  push_cast at a3 h
  --> a3 : ↑n + 1 - ↑A * ↑L ≤ 2 * ε * (↑n + 1)
  --> h : |Real.log (vol (sqr (L + 2))) / (↑L + 2) ^ 2 - value| ≤ ε
  have u : (M * (n + 1) - B * A * L ^ 2 : ℝ) ≤ M * (n + 1) * (4 * ε) := by
    linear_combination (n + 1 : ℝ) * b3 + (B * L : ℝ) * a3 + 2 * ε * (n + 1) * b2
  rw [abs_le] at t h ⊢
  --> t : -(↑M * (↑n + 1) - ↑B * ↑A * ↑L ^ 2) ≤ … ∧ Real.log (vol (cyl M (n + 1))) - ↑M * (↑n + 1) * (Real.log (vol (sqr (L + 2))) / (↑L + 2) ^ 2) ≤ ↑M * (↑n + 1) - ↑B * ↑A * ↑L ^ 2
  --> h : -ε ≤ … ∧ Real.log (vol (sqr (L + 2))) / (↑L + 2) ^ 2 - value ≤ ε
  --> ⊢ -(↑M * (↑n + 1) * (5 * ε)) ≤ … ∧ Real.log (vol (cyl M (n + 1))) - ↑M * (↑n + 1) * value ≤ ↑M * (↑n + 1) * (5 * ε)
  exact ⟨by linear_combination t.1 + u + (M * (n + 1) : ℝ) * h.1,
    by linear_combination t.2 + u + (M * (n + 1) : ℝ) * h.2⟩

theorem nonpos_of_frequently {a K : ℝ} (h : ∀ N : ℕ, ∃ x : ℝ, N ≤ x ∧ x * a ≤ K) : a ≤ 0 := by
  by_contra! ha
  --> ha : 0 < a  ⊢ False
  obtain ⟨N, hN⟩ := exists_nat_gt (K / a)
  --> N : ℕ;  hN : K / a < ↑N
  obtain ⟨x, h1, h2⟩ := h N
  --> x : ℝ;  h1 : ↑N ≤ x;  h2 : x * a ≤ K
  linarith [(le_div_iff₀ ha).2 h2]

/-- With `s = 1` an upper bound, with `s = -1` a lower bound. -/
theorem value_of_logVol {s u C : ℝ} (hs : |s| = 1) (h : ∃ᶠ n : ℕ in atTop, ∃ K, ∀ j,
    s * logVol (zig (n + 1)) (2 ^ j) ≤ 2 ^ j * (2 * (n + 1) * u + C) + K) : s * value ≤ u := by
  refine le_of_forall_pos_le_add fun ε hε => sub_nonpos.1
    (nonpos_of_frequently (K := C / 2) fun N' => ?_)
  --> ε : ℝ;  hε : 0 < ε;  N' : ℕ  ⊢ ∃ x, ↑N' ≤ x ∧ x * (s * value - (u + ε)) ≤ C / 2
  obtain ⟨N, hN⟩ := cyl_near_value (ε := ε / 5) (by positivity)
  --> N : ℕ
  --> hN : ∀ n ≥ N, ∀ M ≥ N, |Real.log (vol (cyl M (n + 1))) - ↑M * (↑n + 1) * value| ≤ ↑M * (↑n + 1) * (5 * (ε / 5))
  obtain ⟨n, hn, K, hK⟩ := frequently_atTop.1 h (N + N')
  --> n : ℕ;  hn : N + N' ≤ n;  K : ℝ
  --> hK : ∀ (j : ℕ), s * logVol (zig (n + 1)) (2 ^ j) ≤ 2 ^ j * (2 * (↑n + 1) * u + C) + K
  refine ⟨n + 1, by norm_cast; omega, sub_nonpos.1 (nonpos_of_frequently (K := K) fun J => ?_)⟩
  --> J : ℕ  ⊢ ∃ x, ↑J ≤ x ∧ x * ((↑n + 1) * (s * value - (u + ε)) - C / 2) ≤ K
  obtain ⟨j, hj⟩ : ∃ j, N + J < 2 ^ j := ⟨_, Nat.lt_two_pow_self⟩
  refine ⟨2 * 2 ^ j, by norm_cast; omega, ?_⟩
  --> ⊢ 2 * 2 ^ j * ((↑n + 1) * (s * value - (u + ε)) - C / 2) ≤ K
  have a := hK j
  --> a : s * logVol (zig (n + 1)) (2 ^ j) ≤ 2 ^ j * (2 * (↑n + 1) * u + C) + K
  have b := hN n (by omega) (2 * 2 ^ j) (by omega)
  --> b : |Real.log (vol (cyl (2 * 2 ^ j) (n + 1))) - ↑(2 * 2 ^ j) * (↑n + 1) * value| ≤ ↑(2 * 2 ^ j) * (↑n + 1) * (5 * (ε / 5))
  rw [← logVol_zig, ← one_mul |_|, ← hs, ← abs_mul, hs] at b
  --> b : |s * (logVol (zig (n + 1)) (2 ^ j) - ↑(2 * 2 ^ j) * (↑n + 1) * value)| ≤ …
  push_cast at b
  --> b : |s * (logVol (zig (n + 1)) (2 ^ j) - 2 * 2 ^ j * (↑n + 1) * value)| ≤ 2 * 2 ^ j * (↑n + 1) * (5 * (ε / 5))
  linear_combination a + (abs_le.1 b).1

end
end Temple
end

section -- Temple.Torus
/-! The top eigenvalue `lam n` on a ring of `n = 2^k` sites gives `value` to within `(2/3)^n`. -/

namespace Temple
open MeasureTheory Function Filter Topology
noncomputable section

variable {α β γ δ : Type} [Fintype α] [Fintype β] [Fintype γ] [Fintype δ]

def tensor (A : γ → δ → Prop) (B : α → β → Prop) (u : γ × α) (v : δ × β) : Prop :=
  A u.1 v.1 ∧ B u.2 v.2

def pvol (adj : α → β → Prop) : ℝ := (poly adj .univ).toReal

theorem pvol_congr {A : α → β → Prop} {B : γ → δ → Prop} (e : α ≃ γ) (f : β ≃ δ)
    (h : ∀ i j, B (e i) (f j) ↔ A i j) : pvol A = pvol B := by
  simp only [pvol, poly, Measure.restrict_apply_univ]
  --> ⊢ (((cube α).prod (cube β)) {p | Ok A p.1 p.2}).toReal = (((cube γ).prod (cube δ)) {p | Ok B p.1 p.2}).toReal
  rw [← ((measurePreserving_inj e.injective).prod (measurePreserving_inj f.injective)).measure_preimage
    (measurable_ok _ measurable_fst measurable_snd).setOf.nullMeasurableSet]
  --> ⊢ (((cube γ).prod (cube δ)) ((Prod.map (fun x i => x (e i)) fun x i => x (f i)) ⁻¹' {a | Ok A a.1 a.2})).toReal = …
  simp [Ok, e.surjective.forall, f.surjective.forall, h]

theorem integral_comp_bdd {X Y : Type} [MeasurableSpace X] [MeasurableSpace Y] {μ : Measure X}
    {ν : Measure Y} {e : X → Y} (h : MeasurePreserving e μ ν) {f : Y → ℝ} (hf : Bdd f) :
    ∫ y, f y ∂ν = ∫ x, f (e x) ∂μ :=
  h.map_eq ▸ integral_map h.aemeasurable hf.1.aestronglyMeasurable

theorem pvol_tensor_zig (n : ℕ) [NeZero n] (adj : α → β → Prop) :
    pvol (tensor (zig n) adj) = ring (cube α) (fun x y => ip (cube β) (rk adj x) (rk adj y)) n := by
  classical
  have h : pvol (tensor (zig n) adj) = ∫ p, rk (tensor (zig n) adj) p.1 p.2 ∂(cube _).prod (cube _) := by
    rw [pvol, poly, Measure.restrict_apply_univ]
    --> ⊢ (((cube (Fin n × α)).prod (cube (Fin n × β))) {p | Ok (tensor (zig n) adj) p.1 p.2}).toReal = …
    exact (integral_indicator_one (measurable_ok _ measurable_fst measurable_snd).setOf).symm
  --> h : pvol (tensor (zig n) adj) = ∫ (p : (Fin n × α → ℝ) × (Fin n × β → ℝ)), rk (tensor (zig n) adj) p.1 p.2 ∂(cube (Fin n × α)).prod (cube (Fin n × β))
  rw [h, integral_prod _ (Bdd.integrable (by fun_prop)),
    integral_comp_bdd (measurePreserving_curry _ _).symm (by fun_prop), ring]
  --> ⊢ (∫ (x : Fin n → α → ℝ), ∫ (y : Fin n × β → ℝ), rk (tensor (zig n) adj) ((MeasurableEquiv.curry (Fin n) α ℝ).symm x, y).1 ((MeasurableEquiv.curry (Fin n) α ℝ).symm x, y).2 ∂cube (Fin n × β) ∂Measure.pi fun x => cube α) = ∫ (z : Fin n → α → ℝ), ∏ i, ip (cube β) (rk adj (z i)) (rk adj (z (i + 1))) ∂Measure.pi fun x => cube α
  congr 1; ext x
  --> x : Fin n → α → ℝ  ⊢ … = ∏ i, ip (cube β) (rk adj (x i)) (rk adj (x (i + 1)))
  unfold ip
  --> ⊢ … = ∏ i, ∫ (x_1 : β → ℝ), rk adj (x i) x_1 * rk adj (x (i + 1)) x_1 ∂cube β
  rw [integral_comp_bdd (measurePreserving_curry _ _).symm (by fun_prop),
    ← integral_fintype_prod_eq_prod]
  --> ⊢ (∫ (x_1 : Fin n → β → ℝ), rk (tensor (zig n) adj) (…, (MeasurableEquiv.curry (Fin n) β ℝ).symm x_1).1 (…, (MeasurableEquiv.curry (Fin n) β ℝ).symm x_1).2 ∂Measure.pi fun x => cube β) = ∫ (x_1 : Fin n → β → ℝ), ∏ i, rk adj (x i) (x_1 i) * rk adj (x (i + 1)) (x_1 i) ∂Measure.pi fun i => cube β
  congr 1; ext y
  --> y : Fin n → β → ℝ
  --> ⊢ rk (tensor (zig n) adj) (…, … y).1 (…, … y).2 = ∏ i, rk adj (x i) (y i) * rk adj (x (i + 1)) (y i)
  simp only [rk, boole_mul, ← ite_and, Fintype.prod_boole]
  --> ⊢ (if Ok (tensor (zig n) adj) (… x) (… y) then 1 else 0) = if ∀ (i : Fin n), Ok adj (x i) (y i) ∧ Ok adj (x (i + 1)) (y i) then 1 else 0
  refine @ite_congr _ _ _ _ _ _ _ (_) (_) (propext ⟨fun h t => ⟨fun i j e =>
    h (t, i) (t, j) ⟨.inl rfl, e⟩, fun i j e => h (t + 1, i) (t, j) ⟨.inr rfl, e⟩⟩, ?_⟩)
    (fun _ => rfl) fun _ => rfl
  --> ⊢ (∀ (i : Fin n), …) → Ok (tensor (zig n) adj) ((MeasurableEquiv.curry (Fin n) α ℝ).symm x) ((MeasurableEquiv.curry (Fin n) β ℝ).symm y)
  rintro h ⟨s, i⟩ ⟨t, j⟩ ⟨(rfl : s = t) | (rfl : s = t + 1), e⟩
  --> h : ∀ (i : Fin n), Ok adj (x i) (y i) ∧ Ok adj (x (i + 1)) (y i);  s : Fin n;  i : α;  j : β
  --> e : adj (s, i).2 (s, j).2
  --> ⊢ (MeasurableEquiv.curry (Fin n) α ℝ).symm x (s, i) + (MeasurableEquiv.curry (Fin n) β ℝ).symm y (s, j) ≤ 1
  exacts [(h _).1 i j e, (h _).2 i j e]

/-- `zig` with the second row reflected, which makes it symmetric. -/
def sym (n : ℕ) [NeZero n] (i j : Fin n) : Prop := zig n i (-j)

theorem row_sym (n : ℕ) [NeZero n] : Row (sym n) := by
  have h : flip (sym n) = sym n := by
    ext i j
    --> i j : Fin n  ⊢ flip (sym n) i j ↔ sym n i j
    simp only [flip, sym, zig, eq_neg_add_iff_add_eq, eq_neg_iff_add_eq_zero, add_comm i]
  exact ⟨h, fun u => h ▸ (Set.ncard_insert_le (-u) {-u + 1}).trans (by simp)⟩

theorem pvol_swap (n : ℕ) [NeZero n] (A : α → β → Prop) :
    pvol (tensor A (sym n)) = pvol (tensor (zig n) A) :=
  pvol_congr (.prodComm _ _) ((Equiv.prodComm _ _).trans ((Equiv.neg _).prodCongr (.refl _)))
    fun _ _ => and_comm

theorem pvol_sym (n : ℕ) [NeZero n] (A : α → β → Prop) :
    pvol (tensor A (sym n)) = pvol (tensor A (zig n)) :=
  (pvol_swap n A).trans (pvol_congr (.prodComm _ _) (.prodComm _ _) fun _ _ => and_comm)

/-- The partition function of a torus with `2 n m` sites. -/
def tor (n m : ℕ) [NeZero n] [NeZero m] : ℝ := ring (cube (Fin n)) (rk (sym n)) (2 * m)

def lam (n : ℕ) [NeZero n] : ℝ := (row_sym n).exists_perron.choose

section
variable (n m : ℕ) [NeZero n] [NeZero m]

def Om : (Fin n → ℝ) → ℝ := (row_sym n).exists_perron.choose_spec.choose

theorem perron : Perron (sym n) (lam n) (Om n) := (row_sym n).exists_perron.choose_spec.choose_spec

theorem tor_comm : tor n m = tor m n := by
  rw [tor, ← (row_sym n).ker.ring_sq, ← pvol_tensor_zig, pvol_swap, ← pvol_sym, pvol_tensor_zig,
    (row_sym m).ker.ring_sq, tor]

theorem lam_le_tor : lam n ^ (2 * m) ≤ tor n m := by
  obtain ⟨m, rfl⟩ := Nat.exists_eq_add_one_of_ne_zero (NeZero.ne m)
  --> ⊢ lam n ^ (2 * (m + 1)) ≤ tor n (m + 1)
  exact ((perron n).ring_bounds m).1

theorem tor_pos : 0 < tor n m := (pow_pos (perron n).pos _).trans_le (lam_le_tor n m)

theorem tor_le : tor n m ≤ lam n ^ (2 * m) * (1 + 4 * tor n 1 / lam n ^ 2 / 4 ^ m) := by
  obtain ⟨m, rfl⟩ := Nat.exists_eq_add_one_of_ne_zero (NeZero.ne m)
  --> ⊢ tor n (m + 1) ≤ lam n ^ (2 * (m + 1)) * (1 + 4 * tor n 1 / lam n ^ 2 / 4 ^ (m + 1))
  refine ((perron n).ring_bounds m).2.trans_eq ?_
  --> ⊢ lam n ^ (2 * (m + 1)) + (lam n ^ 2 / 4) ^ m * ring (cube (Fin n)) (rk (sym n)) 2 = …
  have := (perron n).pos
  --> this : 0 < lam n
  change _ + _ * tor n 1 = _
  --> ⊢ lam n ^ (2 * (m + 1)) + (lam n ^ 2 / 4) ^ m * tor n 1 = …
  rw [div_pow]
  --> ⊢ lam n ^ (2 * (m + 1)) + (lam n ^ 2) ^ m / 4 ^ m * tor n 1 = …
  field_simp
  --> ⊢ lam n ^ 2 * (lam n ^ (2 * (m + 1)) * 4 ^ m + (lam n ^ 2) ^ m * tor n 1) * 4 ^ (m + 1) = lam n ^ (2 * (m + 1)) * 4 ^ m * (lam n ^ 2 * 4 ^ (m + 1) + tor n 1 * 4)
  ring

theorem tor_double : tor (n * 2) m ≤ tor n m ^ 2 := by
  simp only [tor_comm _ m, mul_comm n]
  --> ⊢ tor m (2 * n) ≤ tor m n ^ 2
  exact (row_sym m).ker.ring_double n

theorem lam_double : lam (n * 2) ≤ lam n ^ 2 := by
  have := (perron n).pos
  --> this : 0 < lam n
  have := (perron (n * 2)).pos
  --> this : 0 < lam (n * 2)
  have := tor_pos n 1
  --> this : 0 < tor n 1
  by_contra! h
  --> h : lam n ^ 2 < lam (n * 2)  ⊢ False
  obtain ⟨m, hm⟩ := pow_unbounded_of_one_lt ((1 + 4 * tor n 1 / lam n ^ 2 / 1) ^ 2)
    ((one_lt_div (by positivity)).2 h)
  --> m : ℕ;  hm : (1 + 4 * tor n 1 / lam n ^ 2 / 1) ^ 2 < (lam (n * 2) / lam n ^ 2) ^ m
  refine hm.not_ge ((pow_le_pow_right₀ (n := 2 * (m + 1))
    ((one_le_div (by positivity)).2 h.le) (by omega)).trans ?_)
  --> ⊢ (lam (n * 2) / lam n ^ 2) ^ (2 * (m + 1)) ≤ (1 + 4 * tor n 1 / lam n ^ 2 / 1) ^ 2
  have := tor_pos n (m + 1)
  --> this : 0 < tor n (m + 1)
  grw [div_pow, lam_le_tor, tor_double, tor_le n (m + 1), ← one_le_pow₀ (by simp : (1 : ℝ) ≤ 4),
    pow_right_comm, mul_pow, mul_div_cancel_left₀ _ (by positivity)]

theorem logVol_sym (m : ℕ) : logVol (sym n) m = logVol (zig n) m :=
  congrArg Real.log <| pvol_sym n fun s t : Fin m => s.val = t ∨ s.val = t + 1

end

theorem value_of_lam {s u : ℝ} (hs : s = 1 ∨ s = -1) (k₀ : ℕ)
    (h : ∀ k ≥ k₀, s * Real.log (lam (2 ^ k)) ≤ 2 ^ k * u) : s * value ≤ u := by
  refine value_of_logVol (C := 0) ((abs_eq zero_le_one).2 hs) (frequently_atTop.2 fun N => ?_)
  --> N : ℕ
  --> ⊢ ∃ b, N ≤ b ∧ ∃ K, ∀ (j : ℕ), s * logVol (zig (b + 1)) (2 ^ j) ≤ 2 ^ j * (2 * (↑b + 1) * u + 0) + K
  obtain ⟨n, hn⟩ := Nat.exists_eq_add_one_of_ne_zero (NeZero.ne (2 ^ (k₀ + N)))
  --> n : ℕ;  hn : 2 ^ (k₀ + N) = n + 1
  refine ⟨n, by have := @Nat.lt_two_pow_self (k₀ + N); omega, ?_⟩
  --> ⊢ ∃ K, ∀ (j : ℕ), s * logVol (zig (n + 1)) (2 ^ j) ≤ 2 ^ j * (2 * (↑n + 1) * u + 0) + K
  have h := h (k₀ + N) (by simp)
  --> h : s * Real.log (lam (2 ^ (k₀ + N))) ≤ 2 ^ (k₀ + N) * u
  simp only [hn, show (2 : ℝ) ^ (k₀ + N) = n + 1 from mod_cast hn, ← logVol_sym] at h ⊢
  --> h : s * Real.log (lam (n + 1)) ≤ (↑n + 1) * u
  --> ⊢ ∃ K, ∀ (j : ℕ), s * logVol (sym (n + 1)) (2 ^ j) ≤ 2 ^ j * (2 * (↑n + 1) * u + 0) + K
  rcases hs with rfl | rfl
  --> h✝ : ∀ k ≥ k₀, 1 * Real.log (lam (2 ^ k)) ≤ 2 ^ k * u;  h : 1 * Real.log (lam (n + 1)) ≤ (↑n + 1) * u
  --> ⊢ ∃ K, ∀ (j : ℕ), 1 * logVol (sym (n + 1)) (2 ^ j) ≤ 2 ^ j * (2 * (↑n + 1) * u + 0) + K
  · obtain ⟨K, hK⟩ := (perron (n + 1)).logVol_le
    --> K : ℝ;  hK : ∀ (m : ℕ), logVol (sym (n + 1)) m ≤ ↑m * (2 * Real.log (lam (n + 1))) + K
    exact ⟨K, fun j => by have := hK (2 ^ j); push_cast at this; /-> j : ℕ;  this : logVol (sym (n + 1)) (2 ^ j) ≤ 2 ^ j * (2 * Real.log (lam (n + 1))) + K -/ linear_combination this + 2 ^ j * 2 * h⟩
  --> h✝ : ∀ k ≥ k₀, -1 * Real.log (lam (2 ^ k)) ≤ 2 ^ k * u
  --> h : -1 * Real.log (lam (n + 1)) ≤ (↑n + 1) * u
  --> ⊢ ∃ K, ∀ (j : ℕ), -1 * logVol (sym (n + 1)) (2 ^ j) ≤ 2 ^ j * (2 * (↑n + 1) * u + 0) + K
  · obtain ⟨K, hK⟩ := (perron (n + 1)).logVol_ge
    --> K : ℝ;  hK : ∀ (j : ℕ), 2 ^ j * (2 * Real.log (lam (n + 1))) + K ≤ logVol (sym (n + 1)) (2 ^ j)
    exact ⟨-K, fun j => by linear_combination hK j + 2 ^ j * 2 * h⟩

theorem value_le_lam (k : ℕ) : 2 ^ k * value ≤ Real.log (lam (2 ^ k)) := by
  rw [← le_div_iff₀' (by positivity), ← one_mul value]
  --> ⊢ 1 * value ≤ Real.log (lam (2 ^ k)) / 2 ^ k
  refine value_of_lam (.inl rfl) k (Nat.le_induction (le_of_eq (by field_simp)) fun j _ h => ?_)
  --> j : ℕ;  x✝ : k ≤ j;  h : 1 * Real.log (lam (2 ^ j)) ≤ 2 ^ j * (Real.log (lam (2 ^ k)) / 2 ^ k)
  --> ⊢ 1 * Real.log (lam (2 ^ (j + 1))) ≤ 2 ^ (j + 1) * (Real.log (lam (2 ^ k)) / 2 ^ k)
  have : Real.log (lam (2 ^ (j + 1))) ≤ _ := Real.log_le_log (perron _).pos (lam_double (2 ^ j))
  --> this : Real.log (lam (2 ^ (j + 1))) ≤ Real.log (lam (2 ^ j) ^ 2)
  rw [Real.log_pow] at this
  --> this : Real.log (lam (2 ^ (j + 1))) ≤ ↑2 * Real.log (lam (2 ^ j))
  linear_combination this + 2 * h

theorem integral_max {F G : ℝ → ℝ} (hF : Continuous F) (hG : Differentiable ℝ G) (G0 : G 0 = 0)
    (e : ∀ t, deriv G t = 2 * t * F t) {r : ℝ} (hr : 0 ≤ r) :
    ∫ y : Fin 2 → ℝ in Set.Icc 0 fun _ => r, F (max (y 0) (y 1)) = G r := by
  have hH := fun t => (hF.integral_hasStrictDerivAt r t).hasDerivAt
  --> hH : ∀ (t : ℝ), HasDerivAt (fun u => ∫ (x : ℝ) in r..u, F x) (F t) t
  have h1 := (volume_preserving_finTwoArrow ℝ).setIntegral_preimage_emb
    (MeasurableEquiv.measurableEmbedding _) (fun p => F (max p.1 p.2)) (Set.Icc 0 r ×ˢ Set.Icc 0 r)
  --> h1 : ∫ (x : Fin 2 → ℝ) in ⇑MeasurableEquiv.finTwoArrow ⁻¹' Set.Icc 0 r ×ˢ Set.Icc 0 r, F (max (MeasurableEquiv.finTwoArrow x).1 (MeasurableEquiv.finTwoArrow x).2) = ∫ (y : ℝ × ℝ) in Set.Icc 0 r ×ˢ Set.Icc 0 r, F (max y.1 y.2)
  rw [show _ ⁻¹' _ = Set.Icc (0 : Fin 2 → ℝ) fun _ => r by ext y; simp [Pi.le_def]] at h1
  --> h1 : ∫ (x : Fin 2 → ℝ) in Set.Icc 0 fun x => r, … = …
  refine h1.trans ?_
  --> ⊢ ∫ (y : ℝ × ℝ) in Set.Icc 0 r ×ˢ Set.Icc 0 r, F (max y.1 y.2) = G r
  rw [Measure.volume_eq_prod, setIntegral_prod _ (by
    --> ⊢ IntegrableOn (fun y => F (max y.1 y.2)) (Set.Icc 0 r ×ˢ Set.Icc 0 r) (volume.prod volume)
    rw [Set.Icc_prod_Icc]; /-> ⊢ IntegrableOn (fun y => F (max y.1 y.2)) (Set.Icc (0, 0) (r, r)) (volume.prod volume) -/ exact Continuous.integrableOn_Icc (by fun_prop))]
  --> ⊢ ∫ (x : ℝ) (y : ℝ) in Set.Icc 0 r, F (max (x, y).1 (x, y).2) = G r
  simp only [integral_Icc_eq_integral_Ioc, ← intervalIntegral.integral_of_le hr]
  --> ⊢ ∫ (x : ℝ) (y : ℝ) in 0..r, F (max x y) = G r
  rw [intervalIntegral.integral_congr (g := fun a => a * F a - ∫ t in r..a, F t),
    intervalIntegral.integral_eq_sub_of_hasDerivAt (fun a _ => ((hG a).hasDerivAt.fun_sub
      ((hasDerivAt_id' a).fun_mul (hH a))).congr_deriv (by rw [e]; /-> a : ℝ;  x✝ : a ∈ Set.uIcc 0 r  ⊢ 2 * a * F a - ((1 * ∫ (x : ℝ) in r..a, F x) + a * F a) = a * F a - ∫ (t : ℝ) in r..a, F t -/ ring))
      (Continuous.intervalIntegrable (by fun_prop) _ _)]
  --> ⊢ (G r - r * ∫ (x : ℝ) in r..r, F x) - (G 0 - 0 * ∫ (x : ℝ) in r..0, F x) = G r
  · simp [G0]
  --> ⊢ Set.EqOn (fun x => ∫ (y : ℝ) in 0..r, F (max x y)) (fun a => a * F a - ∫ (t : ℝ) in r..a, F t) (Set.uIcc 0 r)
  intro a ha
  --> a : ℝ;  ha : a ∈ Set.uIcc 0 r
  --> ⊢ (fun x => ∫ (y : ℝ) in 0..r, F (max x y)) a = (fun a => a * F a - ∫ (t : ℝ) in r..a, F t) a
  rw [Set.uIcc_of_le hr] at ha
  --> ha : a ∈ Set.Icc 0 r
  have hc : Continuous fun b => F (max a b) := by fun_prop
  dsimp only
  --> ⊢ ∫ (y : ℝ) in 0..r, F (max a y) = a * F a - ∫ (t : ℝ) in r..a, F t
  rw [← intervalIntegral.integral_add_adjacent_intervals (hc.intervalIntegrable 0 a)
    (hc.intervalIntegrable a r), intervalIntegral.integral_congr (g := fun _ => F a)
      (by simp +contextual [Set.EqOn, ha.1]), intervalIntegral.integral_congr (a := a) (g := F)
      (by simp +contextual [Set.EqOn, ha.2]), intervalIntegral.integral_symm r a]
  --> ⊢ (∫ (x : ℝ) in 0..a, F a) + -∫ (x : ℝ) in r..a, F x = a * F a - ∫ (t : ℝ) in r..a, F t
  simp [sub_eq_add_neg]

theorem T_two {f : (Fin 2 → ℝ) → ℝ} (F G : ℝ → ℝ) (hF : Continuous F) (hG : Differentiable ℝ G)
    (G0 : G 0 = 0) (e : ∀ t, deriv G t = 2 * t * F t)
    (hf : ∀ y ∈ Set.Icc 0 1, f y = F (max (y 0) (y 1))) :
    (∀ x ∈ Set.Icc 0 1, op (cube _) (rk (sym 2)) f x = G (1 - max (x 0) (x 1))) ∧
      ∫ y, f y ∂cube _ = G 1 := by
  refine ⟨fun x hx => ?_, by
    --> ⊢ ∫ (y : Fin 2 → ℝ), f y ∂cube (Fin 2) = G 1
    rw [cube_eq, setIntegral_congr_fun measurableSet_Icc hf]; /-> ⊢ ∫ (x : Fin 2 → ℝ) in Set.Icc 0 1, F (max (x 0) (x 1)) ∂volume = G 1 -/ exact integral_max hF hG G0 e zero_le_one⟩
  --> x : Fin 2 → ℝ;  hx : x ∈ Set.Icc 0 1  ⊢ op (cube (Fin 2)) (rk (sym 2)) f x = G (1 - max (x 0) (x 1))
  simp [Pi.le_def] at hx
  --> hx : (0 ≤ x 0 ∧ 0 ≤ x 1) ∧ x 0 ≤ 1 ∧ x 1 ≤ 1
  rw [← integral_max hF hG G0 e (by simp [hx]), ← transfer_eq, transfer, cube_eq,
    integral_congr_ae (ae_restrict_of_ae (ae_restrict_of_forall_mem measurableSet_Icc hf)),
    Measure.restrict_restrict' measurableSet_Icc]
  --> ⊢ ∫ (a : Fin 2 → ℝ) in {y | Ok (sym 2) x y} ∩ Set.Icc 0 1, F (max (a 0) (a 1)) ∂volume = ∫ (y : Fin 2 → ℝ) in Set.Icc 0 fun x_1 => 1 - max (x 0) (x 1), F (max (y 0) (y 1))
  congr 2
  --> ⊢ {y | Ok (sym 2) x y} ∩ Set.Icc 0 1 = Set.Icc 0 fun x_1 => 1 - max (x 0) (x 1)
  ext y
  --> y : Fin 2 → ℝ
  --> ⊢ y ∈ {y | Ok (sym 2) x y} ∩ Set.Icc 0 1 ↔ y ∈ Set.Icc 0 fun x_1 => 1 - max (x 0) (x 1)
  simp [Pi.le_def, Ok, sym, zig]
  --> ⊢ ((x 0 + y 0 ≤ 1 ∧ x 0 + y 1 ≤ 1) ∧ x 1 + y 0 ≤ 1 ∧ (1 = -1 → x 1 + y 1 ≤ 1)) ∧ (0 ≤ y 0 ∧ 0 ≤ y 1) ∧ y 0 ≤ 1 ∧ y 1 ≤ 1 ↔ (0 ≤ y 0 ∧ 0 ≤ y 1) ∧ y 0 ≤ 1 - max (x 0) (x 1) ∧ y 1 ≤ 1 - max (x 0) (x 1)
  grind

theorem two_sites : tor 2 1 = 1 / 6 ∧ lam 2 ≤ 0.343 := by
  have h0 : tor 2 1 = 1 / 6 := by
    have e : ∀ x y, rk (sym 2) x y * rk (sym 2) x y = rk (sym 2) x y * 1 := by simp +contextual [rk]
    refine ((row_sym 2).ker.ring_two_mul 0).trans ?_
    --> ⊢ ∫ (x : Fin 2 → ℝ), ip (cube (Fin 2)) (kpow (cube (Fin 2)) (rk (sym 2)) 0 x) (kpow (cube (Fin 2)) (rk (sym 2)) 0 x) ∂cube (Fin 2) = 1 / 6
    simp only [kpow, iterate_zero, id, ip, e]
    --> ⊢ ∫ (x : Fin 2 → ℝ), ∫ (x_1 : Fin 2 → ℝ), rk (sym 2) x x_1 * 1 ∂cube (Fin 2) ∂cube (Fin 2) = 1 / 6
    exact (T_two (fun t => (1 - t) ^ 2) (fun t => t ^ 2 - 4 * t ^ 3 / 3 + t ^ 4 / 2) (by fun_prop)
      (by fun_prop) (by simp) (fun t => by simp (disch := fun_prop); /-> t : ℝ  ⊢ 2 * t - 4 * (3 * t ^ 2) / 3 + 4 * t ^ 3 / 2 = 2 * t * (1 - t) ^ 2 -/ ring)
      (T_two (fun _ => 1) (· ^ 2) (by fun_prop) (by fun_prop) (by simp) (by simp)
        fun _ _ => rfl).1).2.trans (by norm_num)
  refine ⟨h0, ?_⟩
  --> ⊢ lam 2 ≤ 0.343
  let F := fun t : ℝ => -t ^ 4 + 6 * t ^ 3 - 8 * t ^ 2 + 2 * t + 1
  let G := fun t : ℝ => 12 * t ^ 5 / 5 - t ^ 6 / 3 - 4 * t ^ 4 + 4 * t ^ 3 / 3 + t ^ 2
  obtain ⟨f, hf, e⟩ : ∃ f : (Fin 2 → ℝ) → ℝ, Bdd f ∧ ∀ y ∈ Set.Icc 0 1, f y = F (max (y 0) (y 1)) :=
    ⟨fun y => F (min 1 |max (y 0) (y 1)|),
      .map ⟨by fun_prop, 1, fun y => by rw [abs_of_nonneg] <;> simp⟩ (by fun_prop),
      fun y hy => by simp [Pi.le_def] at hy; /-> y : Fin 2 → ℝ;  hy : (0 ≤ y 0 ∧ 0 ≤ y 1) ∧ y 0 ≤ 1 ∧ y 1 ≤ 1  ⊢ (fun y => F (min 1 |max (y 0) (y 1)|)) y = F (max (y 0) (y 1)) -/ simp [abs_of_nonneg, hy]⟩
  have e' := (T_two F G (by fun_prop) (by fun_prop) (by simp [G])
    (fun t => by simp (disch := fun_prop) [F, G]; ring) e).1
  --> e' : ∀ x ∈ Set.Icc 0 1, op (cube (Fin 2)) (rk (sym 2)) f x = G (1 - max (x 0) (x 1))
  have h := ((perron 2).temple hf).1
  --> h : 3 * lam 2 * ip (cube (Fin 2)) f (op (cube (Fin 2)) (rk (sym 2)) f) ≤ lam 2 ^ 2 * ip (cube (Fin 2)) f f + 2 * ip (cube (Fin 2)) (op (cube (Fin 2)) (rk (sym 2)) f) (op (cube (Fin 2)) (rk (sym 2)) f)
  rw [ip, ip, ip, (T_two (fun t => F t * G (1 - t)) (fun t => t ^ 12 / 18 - 16 * t ^ 11 / 55 -
      41 * t ^ 10 / 75 + 232 * t ^ 9 / 45 - 617 * t ^ 8 / 60 + 808 * t ^ 7 / 105 - 41 * t ^ 6 / 45 -
      8 * t ^ 5 / 75 - 8 * t ^ 4 / 5 + 8 * t ^ 3 / 15 + 2 * t ^ 2 / 5) (by fun_prop) (by fun_prop)
      (by simp) ?_ fun y hy => congrArg₂ (· * ·) (e y hy) (e' y hy)).2,
    (T_two (fun t => F t * F t) (fun t => t ^ 10 / 5 - 8 * t ^ 9 / 3 + 13 * t ^ 8 - 200 * t ^ 7 / 7 +
      86 * t ^ 6 / 3 - 8 * t ^ 5 - 6 * t ^ 4 + 8 * t ^ 3 / 3 + t ^ 2) (by fun_prop) (by fun_prop)
      (by simp) ?_ fun y hy => congrArg₂ (· * ·) (e y hy) (e y hy)).2,
    (T_two (fun t => G (1 - t) * G (1 - t)) (fun t => t ^ 14 / 63 + 8 * t ^ 13 / 195 -
      23 * t ^ 12 / 75 - 56 * t ^ 11 / 495 + 167 * t ^ 10 / 75 - 32 * t ^ 9 / 9 + 77 * t ^ 8 / 45 -
      16 * t ^ 7 / 175 + 4 * t ^ 6 / 5 - 64 * t ^ 5 / 75 + 4 * t ^ 2 / 25) (by fun_prop) (by fun_prop)
      (by simp) ?_ fun y hy => congrArg₂ (· * ·) (e' y hy) (e' y hy)).2] at h
  · have h1 := (lam_le_tor 2 1).trans_eq h0
    --> h1 : lam 2 ^ (2 * 1) ≤ 1 / 6
    norm_num at h h1
    --> h : 3 * lam 2 * (2333 / 23100) ≤ lam 2 ^ 2 * (31 / 105) + 2224 / 32175;  h1 : lam 2 ^ 2 ≤ 1 / 6
    have : lam 2 ≤ 1 / 2 := by nlinarith only [h1]
    nlinarith only [h, this]
  --> ⊢ ∀ (t : ℝ), deriv (fun t => t ^ 14 / 63 + 8 * t ^ 13 / 195 - 23 * t ^ 12 / 75 - 56 * t ^ 11 / 495 + 167 * t ^ 10 / 75 - 32 * t ^ 9 / 9 + 77 * t ^ 8 / 45 - 16 * t ^ 7 / 175 + 4 * t ^ 6 / 5 - 64 * t ^ 5 / 75 + 4 * t ^ 2 / 25) t = 2 * t * (G (1 - t) * G (1 - t))
  all_goals intro t; simp (disch := fun_prop) [F, G]; ring

theorem half_pow_le_lam (k : ℕ) : 2⁻¹ ^ 2 ^ k ≤ lam (2 ^ k) := by
  have h : Real.log 2⁻¹ ≤ value := le_of_forall_pos_le_add fun ε hε => by
    --> ε : ℝ;  hε : 0 < ε  ⊢ Real.log 2⁻¹ ≤ value + ε
    obtain ⟨L, hL, h⟩ := frequently_atTop.1 (frequently_near_value hε) 1
    --> L : ℕ;  hL : 1 ≤ L;  h : |Real.log (vol (sqr L)) / ↑L ^ 2 - value| ≤ ε
    grw [← le_of_abs_le h, add_sub_cancel, le_div_iff₀' (by positivity)]
    --> ⊢ ↑L ^ 2 * Real.log 2⁻¹ ≤ Real.log (vol (sqr L))
    simpa [sq] using Real.log_le_log (by positivity) (pow_le_vol (sqr L))
  grw [← Real.log_le_log_iff (by positivity) (perron _).pos, ← value_le_lam, ← h]
  --> ⊢ Real.log (2⁻¹ ^ 2 ^ k) ≤ 2 ^ k * Real.log 2⁻¹
  simp

theorem lam_le_value (k : ℕ) :
    Real.log (lam (2 ^ (k + 1))) ≤ 2 ^ (k + 1) * (value + (2 / 3) ^ 2 ^ (k + 1)) := by
  have h1 : ∀ k, tor (2 ^ (k + 1)) 1 ≤ (1 / 6) ^ 2 ^ k := fun k => by
    --> ⊢ tor (2 ^ (k + 1)) 1 ≤ (1 / 6) ^ 2 ^ k
    induction k with
    --> ⊢ tor (2 ^ (0 + 1)) 1 ≤ (1 / 6) ^ 2 ^ 0
    | zero => simpa using two_sites.1.le
    | succ k ih =>
      --> ih : tor (2 ^ (k + 1)) 1 ≤ (1 / 6) ^ 2 ^ k  ⊢ tor (2 ^ (k + 1 + 1)) 1 ≤ (1 / 6) ^ 2 ^ (k + 1)
      rw [pow_succ 2 k, pow_mul]
      --> ⊢ tor (2 ^ (k + 1 + 1)) 1 ≤ ((1 / 6) ^ 2 ^ k) ^ 2
      exact (tor_double (2 ^ (k + 1)) 1).trans (pow_le_pow_left₀ (tor_pos _ _).le ih 2)
  have h2 : ∀ k, 2 ^ k * (4 * Real.log (lam (2 ^ k)) - 2 * .log (lam (2 ^ (k + 1)))) ≤
      4 * (2 / 3) ^ 2 ^ k := fun k => by
    --> ⊢ 2 ^ k * (4 * Real.log (lam (2 ^ k)) - 2 * Real.log (lam (2 ^ (k + 1)))) ≤ 4 * (2 / 3) ^ 2 ^ k
    have := (perron (2 ^ k)).pos
    --> this : 0 < lam (2 ^ k)
    have := (perron (2 ^ (k + 1))).pos
    --> this : 0 < lam (2 ^ (k + 1))
    have e : 4 * tor (2 ^ (k + 1)) 1 / lam (2 ^ (k + 1)) ^ 2 / 4 ^ 2 ^ k ≤ 4 * (2 / 3) ^ 2 ^ k := by
      grw [h1, ← half_pow_le_lam, pow_succ' 2, pow_mul, pow_right_comm _ _ 2]
      --> ⊢ 4 * (1 / 6) ^ 2 ^ k / ((2⁻¹ ^ 2) ^ 2) ^ 2 ^ k / 4 ^ 2 ^ k ≤ 4 * (2 / 3) ^ 2 ^ k
      simp only [mul_div_assoc, ← div_pow]
      --> ⊢ 4 * (1 / 6 / (2⁻¹ ^ 2) ^ 2 / 4) ^ 2 ^ k ≤ 4 * (2 / 3) ^ 2 ^ k
      norm_num
    have h := ((lam_le_tor (2 ^ k) (2 ^ (k + 1))).trans_eq (tor_comm _ _)).trans (tor_le _ _)
    --> h : lam (2 ^ k) ^ (2 * 2 ^ (k + 1)) ≤ lam (2 ^ (k + 1)) ^ (2 * 2 ^ k) * (1 + 4 * tor (2 ^ (k + 1)) 1 / lam (2 ^ (k + 1)) ^ 2 / 4 ^ 2 ^ k)
    grw [e, add_comm 1, Real.add_one_le_exp] at h
    --> h : lam (2 ^ k) ^ (2 * 2 ^ (k + 1)) ≤ lam (2 ^ (k + 1)) ^ (2 * 2 ^ k) * Real.exp (4 * (2 / 3) ^ 2 ^ k)
    replace h := Real.log_le_log (by positivity) h
    --> h : Real.log (lam (2 ^ k) ^ (2 * 2 ^ (k + 1))) ≤ Real.log (lam (2 ^ (k + 1)) ^ (2 * 2 ^ k) * Real.exp (4 * (2 / 3) ^ 2 ^ k))
    simp (disch := positivity) only [Real.log_mul, Real.log_pow, Real.log_exp] at h
    --> h : ↑(2 * 2 ^ (k + 1)) * Real.log (lam (2 ^ k)) ≤ ↑(2 * 2 ^ k) * Real.log (lam (2 ^ (k + 1))) + 4 * (2 / 3) ^ 2 ^ k
    push_cast at h
    --> h : 2 * 2 ^ (k + 1) * Real.log (lam (2 ^ k)) ≤ 2 * 2 ^ k * Real.log (lam (2 ^ (k + 1))) + 4 * (2 / 3) ^ 2 ^ k
    linear_combination h
  rw [← div_le_iff₀' (by positivity), ← sub_le_iff_le_add, ← neg_le_neg_iff, ← neg_one_mul value]
  --> ⊢ -1 * value ≤ -(Real.log (lam (2 ^ (k + 1))) / 2 ^ (k + 1) - (2 / 3) ^ 2 ^ (k + 1))
  refine value_of_lam (.inr rfl) (k + 1) fun j hj => ?_
  --> j : ℕ;  hj : j ≥ k + 1
  --> ⊢ -1 * Real.log (lam (2 ^ j)) ≤ 2 ^ j * -(Real.log (lam (2 ^ (k + 1))) / 2 ^ (k + 1) - (2 / 3) ^ 2 ^ (k + 1))
  generalize e : Real.log (lam (2 ^ (k + 1))) / _ - _ = u
  --> u : ℝ;  e : Real.log (lam (2 ^ (k + 1))) / 2 ^ (k + 1) - (2 / 3) ^ 2 ^ (k + 1) = u
  --> ⊢ -1 * Real.log (lam (2 ^ j)) ≤ 2 ^ j * -u
  suffices 2 ^ j * (u + (2 / 3) ^ 2 ^ j) ≤ Real.log (lam (2 ^ j)) by
    --> this : 2 ^ j * (u + (2 / 3) ^ 2 ^ j) ≤ Real.log (lam (2 ^ j))
    linarith [show (0 : ℝ) ≤ 2 ^ j * (2 / 3) ^ 2 ^ j by positivity]
  induction j, hj using Nat.le_induction with
  --> ⊢ 2 ^ (k + 1) * (u + (2 / 3) ^ 2 ^ (k + 1)) ≤ Real.log (lam (2 ^ (k + 1)))
  | base => rw [← e, sub_add_cancel, mul_div_cancel₀ _ (by positivity)]
  | succ j hj ih =>
    --> hj : k + 1 ≤ j;  ih : 2 ^ j * (u + (2 / 3) ^ 2 ^ j) ≤ Real.log (lam (2 ^ j))
    --> ⊢ 2 ^ (j + 1) * (u + (2 / 3) ^ 2 ^ (j + 1)) ≤ Real.log (lam (2 ^ (j + 1)))
    have a : 2 ≤ 2 ^ j := Nat.le_self_pow (by omega) _
    have b : (2 / 3 : ℝ) ^ 2 ^ j ≤ (2 / 3) ^ 2 := pow_le_pow_of_le_one (by norm_num) (by norm_num) a
    have c : (0 : ℝ) < (2 / 3) ^ 2 ^ j := by positivity
    have d := h2 j
    --> d : 2 ^ j * (4 * Real.log (lam (2 ^ j)) - 2 * Real.log (lam (2 ^ (j + 1)))) ≤ 4 * (2 / 3) ^ 2 ^ j
    rify at a
    rw [show (2 / 3 : ℝ) ^ 2 ^ (j + 1) = ((2 / 3) ^ 2 ^ j) ^ 2 from pow_mul _ _ _]
    --> ⊢ 2 ^ (j + 1) * (u + ((2 / 3) ^ 2 ^ j) ^ 2) ≤ Real.log (lam (2 ^ (j + 1)))
    generalize (2 / 3 : ℝ) ^ 2 ^ j = q at *
    --> q : ℝ;  ih : 2 ^ j * (u + q) ≤ Real.log (lam (2 ^ j));  b : q ≤ (2 / 3) ^ 2;  c : 0 < q
    --> d : 2 ^ j * (4 * Real.log (lam (2 ^ j)) - 2 * Real.log (lam (2 ^ (j + 1)))) ≤ 4 * q
    --> ⊢ 2 ^ (j + 1) * (u + q ^ 2) ≤ Real.log (lam (2 ^ (j + 1)))
    grw [← le_div_iff₀' (by positivity), ← a] at d
    --> d : 4 * Real.log (lam (2 ^ j)) - 2 * Real.log (lam (2 ^ (j + 1))) ≤ 4 * q / 2
    linear_combination 2 * ih + d / 2 + 2 ^ (j + 1) * q * b + 10 / 9 * q * a + 11 / 9 * c

end
end Temple
end

section -- Exact.Law
/-! The law of a configuration, and maps that read independent parts of it. -/
set_option maxHeartbeats 200000

namespace Exact
open Temple MeasureTheory Finset Function
noncomputable section

variable {X U V U' V' : Type} [MeasurableSpace X] [LinearOrder X] [MeasurableSpace U] [MeasurableSpace V]
  [MeasurableSpace U'] [MeasurableSpace V'] {μ : Measure U} {ν : Measure V} {μ' : Measure U'} {ν' : Measure V'}
  [IsFiniteMeasure μ] [IsFiniteMeasure ν] [IsFiniteMeasure μ'] [IsFiniteMeasure ν'] {N : ℕ}

theorem preserving_of_mint {e : U → V} (he : Measurable e)
    (h : ∀ F : V → Mat 1, BddM F → mint μ (fun x => F (e x)) = mint ν F) : MeasurePreserving e μ ν := by
  refine ⟨he, Measure.ext fun s hs => ?_⟩
  --> s : Set V;  hs : MeasurableSet s  ⊢ (Measure.map e μ) s = ν s
  have k : Bdd fun x => ind (x ∈ s) := bdd_ind hs.mem
  have := congrArg (· 0 0) (h (fun x => ind (x ∈ s) • 1) (.smul k (.const _)))
  --> this : mint μ (fun x => ind (e x ∈ s) • 1) 0 0 = mint ν (fun x => ind (x ∈ s) • 1) 0 0
  simp only [mint_smul_const, ← integral_map he.aemeasurable k.1.aestronglyMeasurable] at this
  --> this : ((∫ (y : V), ind (y ∈ s) ∂Measure.map e μ) • 1) 0 0 = ((∫ (y : V), ind (y ∈ s) ∂ν) • 1) 0 0
  rw [← measureReal_eq_measureReal_iff, ← integral_indicator_one hs, ← integral_indicator_one hs]
  --> ⊢ ∫ (x : V), s.indicator 1 x ∂Measure.map e μ = ∫ (x : V), s.indicator 1 x ∂ν
  exact mul_right_cancel₀ one_ne_zero this

theorem preserving_left_comm : MeasurePreserving (fun p => (p.2.1, p.1, p.2.2)) (μ.prod (ν.prod μ')) (ν.prod (μ.prod μ')) :=
  ((measurePreserving_prodAssoc ν μ μ').comp (Measure.measurePreserving_swap.prod (.id μ'))).comp
    (measurePreserving_prodAssoc μ ν μ').symm

theorem preserving_shuffle : MeasurePreserving (fun p => ((p.1.1, p.2.1), p.1.2, p.2.2))
    ((μ.prod μ').prod (ν.prod ν')) ((μ.prod ν).prod (μ'.prod ν')) :=
  ((measurePreserving_prodAssoc μ ν _).symm.comp (.prod (.id μ) preserving_left_comm)).comp
    (measurePreserving_prodAssoc μ μ' _)

def entry (A : Mat N) (i j : Fin N) : ℝ := A i j

@[fun_prop] theorem bdd_entry {F : U → Mat N} {i j : U → Fin N} (hF : BddM F) (hi : Measurable i) (hj : Measurable j) :
    Bdd fun x => entry (F x) (i x) (j x) := by
  have : Bdd fun x => ∑ a, ∑ b, ind (i x = a) * ind (j x = b) * F x a b :=
    .sum _ fun a => .sum _ fun b => .mul (by fun_prop) (hF a b)
  simpa [ind, entry] using this

theorem integral_count_prod {I : Type} [MeasurableSpace I] [Fintype I] [MeasurableSingletonClass I] {G : (I × I) × U → ℝ}
    (hG : Bdd G) : ∫ p, G p ∂(Measure.count.prod .count).prod μ = ∫ u, ∑ i, ∑ j, G ((i, j), u) ∂μ := by
  simp [integral_prod_symm _ hG.integrable, integral_prod _ Integrable.of_finite]

def Loc {Y : Type} (f : Cfg X → Y) (S : Finset ℕ) : Prop := ∀ x x', (∀ g ∈ S, x g = x' g) → f x = f x'

def Marked (q : ℕ → ℕ) (S : Finset ℕ) (x : Cfg X) : Prop := ∀ g ∈ S, (x g).2 < q g

namespace Line
variable (L : Line X) {q q' : ℕ → ℕ} {S S' : Finset ℕ} {f : Cfg X → Mat N}

def cfg (q : ℕ → ℕ) (S : Finset ℕ) : Measure (Cfg X) :=
  (Measure.pi fun g : S => L.ν (q g)).map (updateFinset (fun _ => (L.top, 0)) S)

instance isFinite_cfg : IsFiniteMeasure (L.cfg q S) := by unfold cfg; /-> ⊢ IsFiniteMeasure (Measure.map (updateFinset (fun x => (L.top, 0)) S) (Measure.pi fun g => L.ν (q ↑g))) -/ infer_instance

theorem mint_cfg (hf : BddM f) : mint (L.cfg q S) f = L.I q S f fun _ => (L.top, 0) :=
  Matrix.ext fun i j => integral_map (by fun_prop) (hf i j).1.aestronglyMeasurable

theorem ae_marked (q : ℕ → ℕ) (S : Finset ℕ) : ∀ᵐ x ∂L.cfg q S, Marked q S x := by
  have h : ∀ n, ∀ᵐ p ∂L.ν n, p.2 < n := fun n => ae_finsetSum_measure_iff.2 fun m hm =>
    (ae_map_iff (by fun_prop) (measurableSet_lt (by fun_prop) (by fun_prop))).2 (by simp [mem_range.1 hm])
  refine S.eventually_all.2 fun g hg => (ae_map_iff (by fun_prop) (measurableSet_lt (by fun_prop) (by fun_prop))).2 ?_
  --> g : ℕ;  hg : g ∈ S
  --> ⊢ ∀ᵐ (x : ↥S → X × ℕ) ∂Measure.pi fun g => L.ν (q ↑g), (updateFinset (fun x => (L.top, 0)) S x g).2 < q g
  simp only [updateFinset, hg, dite_true]
  --> ⊢ ∀ᵐ (x : ↥S → X × ℕ) ∂Measure.pi fun g => L.ν (q ↑g), (x ⟨g, ⋯⟩).2 < q g
  exact (Measure.tendsto_eval_ae_ae (μ := fun g : S => L.ν (q g)) (i := ⟨g, hg⟩)).eventually (h _)

theorem loc_I (hf : BddM f) (h : Loc f (S' ∪ S)) : Loc (L.I q S f) S' := fun x x' e =>
  L.I_congr' ∅ hf hf fun y y' h1 h2 h3 => h _ _ fun g hg => by
    --> ⊢ y g = y' g
    have := h1.out g
    --> this : g ∉ S → y g = x g
    clear h h1 hf
    grind

structure Src (q : ℕ → ℕ) (S : Finset ℕ) (e : Cfg X → U) (μ : Measure U) : Prop where
  law : MeasurePreserving e (L.cfg q S) μ
  loc : Loc e S

theorem src_unit : L.Src q ∅ (fun _ => ()) (.dirac ()) :=
  ⟨preserving_of_mint (by fun_prop) fun F hF => by rw [L.mint_cfg (.const _)]; ext; simp [mint], fun _ _ _ => rfl⟩

theorem src_time {g : ℕ} (h : q g = 1) (r : ℕ) : L.Src q {g} (fun x => L.fl r (x g).1) L.μ :=
  ⟨preserving_of_mint (by fun_prop) fun F hF => by
    --> ⊢ (mint (L.cfg q {g}) fun x => F (L.fl r (x g).1)) = mint L.μ F
    rw [L.mint_cfg (by fun_prop), ← insert_empty, L.I_insert (by simp) (by fun_prop)]
    --> ⊢ (∑ m ∈ range (q g), mint L.μ fun s => L.I q ∅ (fun x => F (L.fl r (x g).1)) (update (fun x => (L.top, 0)) g (s, m))) = mint L.μ F
    simp [h, L.mint_fl], by simp +contextual [Loc]⟩

theorem Src.pair {L : Line X} {e : Cfg X → U} {e' : Cfg X → V} (h : L.Src q S e μ) (h' : L.Src q S' e' ν)
    (d : Disjoint S S') : L.Src q (S ∪ S') (fun x => (e x, e' x)) (μ.prod ν) := by
  have := h.law.measurable
  --> this : Measurable e
  have := h'.law.measurable
  --> this : Measurable e'
  refine ⟨preserving_of_mint (by fun_prop) fun F hF => ?_, fun x x' k =>
    Prod.ext (h.loc _ _ (forall_mem_union.1 k).1) (h'.loc _ _ (forall_mem_union.1 k).2)⟩
  --> F : U × V → Mat 1;  hF : BddM F
  --> ⊢ (mint (L.cfg q (S ∪ S')) fun x => F (e x, e' x)) = mint (μ.prod ν) F
  trans mint (L.cfg q S) fun x => mint (L.cfg q S') fun y => F (e x, e' y)
  --> ⊢ … = mint (L.cfg q S) fun x => mint (L.cfg q S') fun y => F (e x, e' y)
  · rw [L.mint_cfg (by fun_prop), L.mint_cfg (by fun_prop), L.I_union d (by fun_prop)]
    --> ⊢ (L.I q S (L.I q S' fun x => F (e x, e' x)) fun x => (L.top, 0)) = L.I q S (fun x => …) fun x => (L.top, 0)
    congr 1; funext x
    --> x : Cfg X  ⊢ L.I q S' (fun x => F (e x, e' x)) x = mint (L.cfg q S') fun y => F (e x, e' y)
    rw [L.mint_cfg (by fun_prop)]
    --> ⊢ L.I q S' (fun x => F (e x, e' x)) x = L.I q S' (fun y => F (e x, e' y)) fun x => (L.top, 0)
    exact L.I_congr' ∅ (by fun_prop) (by fun_prop) fun y y' h1 _ h3 => by
      --> y y' : Cfg X;  h1 : Gen q S' ∅ x y;  x✝ : ∀ h ∉ S', y' h = (L.top, 0);  h3 : ∀ g ∈ S', y' g = y g
      --> ⊢ F (e y, e' y) = F (e x, e' y')
      rw [h'.loc _ _ h3, h.loc y x fun g hg => h1.out g (disjoint_left.1 d hg)]
  --> ⊢ (mint (L.cfg q S) fun x => mint (L.cfg q S') fun y => F (e x, e' y)) = mint (μ.prod ν) F
  ext i j
  --> i j : Fin 1
  --> ⊢ mint (L.cfg q S) (fun x => mint (L.cfg q S') fun y => F (e x, e' y)) i j = mint (μ.prod ν) F i j
  simp only [mint, Matrix.of_apply]
  --> ⊢ ∫ (x : Cfg X), ∫ (x_1 : Cfg X), F (e x, e' x_1) i j ∂L.cfg q S' ∂L.cfg q S = ∫ (x : U × V), F x i j ∂μ.prod ν
  rw [integral_comp_bdd (h.law.prod h'.law) (hF i j), integral_prod _ ((hF i j).comp (by fun_prop)).integrable]
  --> ⊢ … = ∫ (x : Cfg X), ∫ (y : Cfg X), F (Prod.map e e' (x, y)) i j ∂L.cfg q S' ∂L.cfg q S
  rfl

def get (γ : ℕ → ℕ) (r : ℕ) (S : Finset ℕ) (x : Cfg X) : Cfg X := fun g =>
  if g ∈ S then (L.fl r (x (γ g)).1, (x (γ g)).2) else (L.top, 0)

@[fun_prop] theorem meas_get (γ : ℕ → ℕ) (r : ℕ) (S : Finset ℕ) : Measurable (L.get γ r S) :=
  measurable_pi_lambda _ fun g => .ite (.const _) (by fun_prop) (by fun_prop)

theorem src_get (γ : ℕ → ℕ) (r : ℕ) (hγ : ∀ g ∈ S, ∀ h ∈ S, γ g = γ h → g = h) (hq : ∀ g ∈ S, q' (γ g) = q g) :
    L.Src q' (S.image γ) (L.get γ r S) (L.cfg q S) := by
  refine ⟨preserving_of_mint (by fun_prop) fun F hF => ?_, fun x x' e => funext fun g => ?_⟩
  --> F : Cfg X → Mat 1;  hF : BddM F
  --> ⊢ (mint (L.cfg q' (image γ S)) fun x => F (L.get γ r S x)) = mint (L.cfg q S) F
  · rw [L.mint_cfg (by fun_prop), L.mint_cfg hF]
    --> ⊢ (L.I q' (image γ S) (fun x => F (L.get γ r S x)) fun x => (L.top, 0)) = L.I q S F fun x => (L.top, 0)
    refine L.I_relabel γ r ∅ hγ hq hF (by fun_prop) fun x x' h1 _ h3 => congrArg F (funext fun g => ?_)
    --> x x' : Cfg X;  h1 : Gen q S ∅ (fun x => (L.top, 0)) x;  x✝ : ∀ h ∉ image γ S, x' h = (L.top, 0)
    --> h3 : ∀ g ∈ S, x' (γ g) = (L.fl r (x g).1, (x g).2);  g : ℕ  ⊢ L.get γ r S x' g = x g
    by_cases hg : g ∈ S <;> simp [get, hg, h1.out, h3]
  --> x x' : Cfg X;  e : ∀ g ∈ image γ S, x g = x' g;  g : ℕ  ⊢ L.get γ r S x g = L.get γ r S x' g
  · simp +contextual only [get, forall_mem_image.1 e]

theorem Src.column {L : Line X} {e : Cfg X → U' × U × V} (h : L.Src q S e (μ'.prod (μ.prod ν))) :
    MeasurePreserving (fun p : (Fin N × Fin N) × Cfg X => ((e p.2).1, (p.1.1, (e p.2).2.1), p.1.2, (e p.2).2.2))
      ((Measure.count.prod .count).prod (L.cfg q S)) (μ'.prod ((Measure.count.prod μ).prod (Measure.count.prod ν))) :=
  ((MeasurePreserving.prod (.id μ') preserving_shuffle).comp preserving_left_comm).comp (.prod (.id _) h.law)

end Line
end
end Exact
end

section -- Temple.Ring
/-! Both bounds on `value` from trial functions of ANY sign on rings of 64, 128, …, 4096 sites. -/

namespace Temple
open MeasureTheory
noncomputable section

/-- The symmetric half-step transfer operator. -/
def TT {n : ℕ} [NeZero n] : ((Fin n → ℝ) → ℝ) → (Fin n → ℝ) → ℝ := op (cube _) (rk (sym n))

/-- `Z` is at most about `r ^ n`. -/
def Up (n : ℕ) (Z r : ℝ) : Prop := Z ≤ r ^ n * (1 + 0.9 ^ n)

/-- `Z` is at least about `r ^ n`. -/
def Lo (n : ℕ) (Z r : ℝ) : Prop := r ^ n * (1 - 0.9 ^ n) ≤ Z

theorem tiny_pow : (0.9 : ℝ) ^ 2 ^ 12 ≤ 1e-180 := by
  grw [show 2 ^ 12 = 256 * 16 from rfl, pow_mul, show (0.9 : ℝ) ^ 256 ≤ 2e-12 by norm_num]
  --> ⊢ 2e-12 ^ 16 ≤ 1e-180
  norm_num

/-- A rough **upper bound**. -/
theorem upper_half {a z b γ : ℝ} (ha : 0 < a) (hb : 0 ≤ b) (hz : 0.582 * a ≤ z)
    (hγ : a * b ≤ z ^ 2 * (1 + γ)) (γ0 : 1e-170 ≤ γ) (γ1 : γ ≤ 1e-9)
    (h : ∀ k, 6 ≤ k → k ≤ 12 → ∃ f : (Fin (2 ^ k) → ℝ) → ℝ, Bdd f ∧ Up (2 ^ k) (ip (cube _) f f) a ∧
      Lo (2 ^ k) (ip (cube _) f (TT f)) z ∧ Up (2 ^ k) (ip (cube _) (TT f) (TT f)) b) :
    value ≤ Real.log (z / a) + 5 * γ := by
  obtain ⟨r, rfl⟩ : ∃ r, z = r * a := ⟨_, (div_mul_cancel₀ z ha.ne').symm⟩
  --> ⊢ value ≤ Real.log (r * a / a) + 5 * γ
  replace hz := le_of_mul_le_mul_right hz ha
  --> hz : 0.582 ≤ r
  have r0 : 0 < r := lt_of_lt_of_le (by positivity) hz
  have g0 : 0 < γ := lt_of_lt_of_le (by positivity) γ0
  replace hγ : b ≤ r * r * a * (1 + γ) := le_of_mul_le_mul_left (by linear_combination hγ) ha
  choose x x0 hx using fun k => show ∃ x > 0, lam (2 ^ k) = x * r ^ 2 ^ k from
    ⟨_, div_pos (perron _).pos (by positivity), (div_mul_cancel₀ _ (by positivity)).symm⟩
  --> x : ℕ → ℝ;  x0 : ∀ (k : ℕ), x k > 0;  hx : ∀ (k : ℕ), lam (2 ^ k) = x k * r ^ 2 ^ k
  have h1 (k) (k1 : 6 ≤ k) (k2 : k ≤ 12) (x1 : x k ≤ 1.5) : x k ≤ 1 + (20000 * γ + 20 * 0.9 ^ 2 ^ k) := by
    obtain ⟨f, hf, hA, hZ, hB⟩ := h k k1 k2
    --> f : (Fin (2 ^ k) → ℝ) → ℝ;  hf : Bdd f;  hA : Up (2 ^ k) (ip (cube (Fin (2 ^ k))) f f) a
    --> hZ : Lo (2 ^ k) (ip (cube (Fin (2 ^ k))) f (TT f)) (r * a)
    --> hB : Up (2 ^ k) (ip (cube (Fin (2 ^ k))) (TT f) (TT f)) b
    replace h := ((perron _).temple hf).1
    --> h : 3 * lam (2 ^ k) * ip (cube (Fin (2 ^ k))) f (op (cube (Fin (2 ^ k))) (rk (sym (2 ^ k))) f) ≤ lam (2 ^ k) ^ 2 * ip (cube (Fin (2 ^ k))) f f + 2 * ip (cube (Fin (2 ^ k))) (op (cube (Fin (2 ^ k))) (rk (sym (2 ^ k))) f) (op (cube (Fin (2 ^ k))) (rk (sym (2 ^ k))) f)
    have := x0 k
    --> this : x k > 0
    have e : (1 + γ) ^ 2 ^ k ≤ 1 + 5000 * γ := by
      refine (pow_le_pow_right₀ (le_add_of_nonneg_right g0.le) (Nat.pow_le_pow_right two_pos k2)).trans ?_
      --> ⊢ (1 + γ) ^ 2 ^ 12 ≤ 1 + 5000 * γ
      grw [add_comm, Real.add_one_le_exp, ← Real.exp_nat_mul]
      --> ⊢ Real.exp (↑(2 ^ 12) * γ) ≤ 1 + 5000 * γ
      push_cast
      --> ⊢ Real.exp (4096 * γ) ≤ 1 + 5000 * γ
      linear_combination le_of_abs_le (Real.abs_exp_sub_one_sub_id_le (x := 4096 * γ)
        (by grw [abs_of_pos (by positivity), γ1]; norm_num)) + 4096 ^ 2 * γ * γ1 + (904 - 4096 ^ 2 / 10 ^ 9) * g0.le
    unfold Up Lo TT at *
    --> hA : ip (cube (Fin (2 ^ k))) f f ≤ a ^ 2 ^ k * (1 + 0.9 ^ 2 ^ k)
    --> hZ : (r * a) ^ 2 ^ k * (1 - 0.9 ^ 2 ^ k) ≤ ip (cube (Fin (2 ^ k))) f (op (cube (Fin (2 ^ k))) (rk (sym (2 ^ k))) f)
    --> hB : ip (cube (Fin (2 ^ k))) (op (cube (Fin (2 ^ k))) (rk (sym (2 ^ k))) f) (op (cube (Fin (2 ^ k))) (rk (sym (2 ^ k))) f) ≤ b ^ 2 ^ k * (1 + 0.9 ^ 2 ^ k)
    grw [hx, hA, ← hZ, hB, hγ, mul_pow _ (1 + γ), e] at h
    --> h : 3 * (x k * r ^ 2 ^ k) * ((r * a) ^ 2 ^ k * (1 - 0.9 ^ 2 ^ k)) ≤ (x k * r ^ 2 ^ k) ^ 2 * (a ^ 2 ^ k * (1 + 0.9 ^ 2 ^ k)) + 2 * ((r * r * a) ^ 2 ^ k * (1 + 5000 * γ) * (1 + 0.9 ^ 2 ^ k))
    simp only [mul_pow] at h
    --> h : 3 * (x k * r ^ 2 ^ k) * (r ^ 2 ^ k * a ^ 2 ^ k * (1 - 0.9 ^ 2 ^ k)) ≤ x k ^ 2 * (r ^ 2 ^ k) ^ 2 * (a ^ 2 ^ k * (1 + 0.9 ^ 2 ^ k)) + 2 * (r ^ 2 ^ k * r ^ 2 ^ k * a ^ 2 ^ k * (1 + 5000 * γ) * (1 + 0.9 ^ 2 ^ k))
    have d0 : (0 : ℝ) < 0.9 ^ 2 ^ k := by positivity
    clear * - h d0 x1 this γ1 g0 r0 ha
    generalize (0.9 : ℝ) ^ 2 ^ k = d, x k = x at *
    --> d x : ℝ;  x1 : x ≤ 1.5;  this : x > 0
    --> h : 3 * (x * r ^ 2 ^ k) * (r ^ 2 ^ k * a ^ 2 ^ k * (1 - d)) ≤ x ^ 2 * (r ^ 2 ^ k) ^ 2 * (a ^ 2 ^ k * (1 + d)) + 2 * (… * (1 + d))
    --> d0 : 0 < d  ⊢ x ≤ 1 + (20000 * γ + 20 * d)
    field_simp at h
    --> h : 3 * x * (1 - d) ≤ (1 + d) * (x ^ 2 + 2 * (1 + 5000 * γ))
    rcases le_total x 1 with l | l
    --> l : x ≤ 1
    · exact le_add_of_le_of_nonneg l (by positivity)
    --> l : 1 ≤ x
    linear_combination 2 * h + 2 * mul_le_mul_of_nonneg_left x1 (sub_nonneg.2 l) + d * ((2 * x + 9) * x1 + 20000 * γ1) + 2.49998 * d0.le
  have h2 : ∀ k, 6 ≤ k → k ≤ 12 → x k ≤ 1.5 := by
    refine Nat.le_induction (fun _ => ?_) fun k k1 ih k2 => ?_
    --> x✝ : 6 ≤ 12  ⊢ x 6 ≤ 1.5
    · have e : ∀ k, lam (2 ^ (k + 1)) ≤ 0.343 ^ 2 ^ k := fun k => by
        --> k : ℕ  ⊢ lam (2 ^ (k + 1)) ≤ 0.343 ^ 2 ^ k
        induction k with
        --> ⊢ lam (2 ^ (0 + 1)) ≤ 0.343 ^ 2 ^ 0
        | zero => simpa using two_sites.2
        | succ k ih =>
          --> ih : lam (2 ^ (k + 1)) ≤ 0.343 ^ 2 ^ k  ⊢ lam (2 ^ (k + 1 + 1)) ≤ 0.343 ^ 2 ^ (k + 1)
          exact ((lam_double (2 ^ (k + 1))).trans (pow_le_pow_left₀ (perron _).pos.le ih 2)).trans
            (pow_mul _ _ _).ge
      specialize e 5
      --> e : lam (2 ^ (5 + 1)) ≤ 0.343 ^ 2 ^ 5
      grw [hx, ← le_div_iff₀ (by positivity), ← hz] at e
      --> e : x (5 + 1) ≤ 0.343 ^ 2 ^ 5 / 0.582 ^ 2 ^ (5 + 1)
      exact e.trans (by norm_num)
    --> k : ℕ;  k1 : 6 ≤ k;  ih : k ≤ 12 → x k ≤ 1.5;  k2 : k + 1 ≤ 12  ⊢ x (k + 1) ≤ 1.5
    have e : lam (2 ^ (k + 1)) ≤ _ := lam_double (2 ^ k)
    --> e : lam (2 ^ (k + 1)) ≤ lam (2 ^ k) ^ 2
    rw [hx, hx, mul_pow, ← pow_mul] at e
    --> e : x (k + 1) * r ^ 2 ^ (k + 1) ≤ x k ^ 2 * r ^ (2 ^ k * 2)
    have := x0 k
    --> this : x k > 0
    grw [le_of_mul_le_mul_right e (by positivity), h1 k k1 (by omega) (ih (by omega)), γ1,
      pow_le_pow_of_le_one (a := (0.9 : ℝ)) (by norm_num) (by norm_num) (Nat.pow_le_pow_right two_pos k1)]
    --> ⊢ (1 + (20000 * 1e-9 + 20 * 0.9 ^ 2 ^ 6)) ^ 2 ≤ 1.5
    norm_num
  have e := congrArg Real.log (hx 12)
  --> e : Real.log (lam (2 ^ 12)) = Real.log (x 12 * r ^ 2 ^ 12)
  rw [Real.log_mul (x0 _).ne' (by positivity), Real.log_pow] at e
  --> e : Real.log (lam (2 ^ 12)) = Real.log (x 12) + ↑(2 ^ 12) * Real.log r
  have x1 := h1 12 (by decide) le_rfl (h2 12 (by decide) le_rfl)
  --> x1 : x 12 ≤ 1 + (20000 * γ + 20 * 0.9 ^ 2 ^ 12)
  grw [tiny_pow] at x1
  --> x1 : x 12 ≤ 1 + (20000 * γ + 20 * 1e-180)
  rw [mul_div_cancel_right₀ _ ha.ne']
  --> ⊢ value ≤ Real.log r + 5 * γ
  linear_combination (value_le_lam 12 + e + Real.log_le_sub_one_of_pos (x0 12) + x1 + 480 * γ0) / 4096

theorem lower_core {r t : ℝ} (r0 : 0 < r) (ht : |t| ≤ 1e-9)
    (h : ∀ x > 0, lam (2 ^ 12) = x * r ^ 2 ^ 12 → 1 + 4096 * t + (4096 * t) ^ 2 ≤ x) :
    Real.log r + t - 1e-180 ≤ value := by
  have := (perron (2 ^ 12)).pos
  --> this : 0 < lam (2 ^ 12)
  have h1 := le_of_abs_le (Real.abs_exp_sub_one_sub_id_le (x := 4096 * t)
    (by grw [abs_mul, ht]; /-> ⊢ |4096| * 1e-9 ≤ 1 -/ norm_num))
  --> h1 : Real.exp (4096 * t) - 1 - 4096 * t ≤ (4096 * t) ^ 2
  have h2 := h (lam (2 ^ 12) / r ^ 2 ^ 12) (by positivity) (div_mul_cancel₀ _ (by positivity)).symm
  --> h2 : 1 + 4096 * t + (4096 * t) ^ 2 ≤ lam (2 ^ 12) / r ^ 2 ^ 12
  have h3 : 4096 * t ≤ Real.log (lam (2 ^ 12) / r ^ 2 ^ 12) :=
    (Real.le_log_iff_exp_le (by positivity)).2 (le_trans (by linarith only [h1]) h2)
  have h4 : Real.log (lam (2 ^ 12)) ≤ 2 ^ 12 * (value + (2 / 3) ^ 2 ^ 12) := lam_le_value 11
  grw [Real.log_div this.ne' (by positivity), Real.log_pow, h4,
    show (2 / 3 : ℝ) ≤ 0.9 by norm_num, tiny_pow] at h3
  --> h3 : 4096 * t ≤ 2 ^ 12 * (value + 1e-180) - ↑(2 ^ 12) * Real.log r
  linear_combination h3 / 4096

/-- **Lower bound** from two norms. -/
theorem lower_full {a b : ℝ} (ha : 0 < a) (hb : 0 < b) {f : (Fin (2 ^ 12) → ℝ) → ℝ} (hf : Bdd f)
    (h0 : Up (2 ^ 12) (ip (cube _) f f) a) (h2 : Lo (2 ^ 12) (ip (cube _) (TT f) (TT f)) b) :
    Real.log (b / a) / 2 - 1e-179 ≤ value := by
  rw [← Real.log_sqrt (by positivity)]
  --> ⊢ Real.log √(b / a) - 1e-179 ≤ value
  refine le_trans (by linarith) (lower_core (r := √(b / a)) (t := -1e-180) (by positivity)
    (by norm_num) fun x x0 hx => ?_)
  --> x : ℝ;  x0 : x > 0;  hx : lam (2 ^ 12) = x * √(b / a) ^ 2 ^ 12
  --> ⊢ 1 + 4096 * -1e-180 + (4096 * -1e-180) ^ 2 ≤ x
  have h := (perron _).le f hf
  --> h : ip (cube (Fin (2 ^ 12))) (op (cube (Fin (2 ^ 12))) (rk (sym (2 ^ 12))) f) (op (cube (Fin (2 ^ 12))) (rk (sym (2 ^ 12))) f) ≤ lam (2 ^ 12) ^ 2 * ip (cube (Fin (2 ^ 12))) f f
  unfold Up Lo TT at *
  --> h0 : ip (cube (Fin (2 ^ 12))) f f ≤ a ^ 2 ^ 12 * (1 + 0.9 ^ 2 ^ 12)
  --> h2 : b ^ 2 ^ 12 * (1 - 0.9 ^ 2 ^ 12) ≤ ip (cube (Fin (2 ^ 12))) (op (cube (Fin (2 ^ 12))) (rk (sym (2 ^ 12))) f) (op (cube (Fin (2 ^ 12))) (rk (sym (2 ^ 12))) f)
  grw [← h2, h0, hx, tiny_pow, mul_pow, pow_right_comm, Real.sq_sqrt (by positivity), div_pow] at h
  --> h : b ^ 2 ^ 12 * (1 - 1e-180) ≤ x ^ 2 * (b ^ 2 ^ 12 / a ^ 2 ^ 12) * (a ^ 2 ^ 12 * (1 + 1e-180))
  clear * - h ha hb x0
  generalize 2 ^ 12 = n at h
  --> n : ℕ;  h : b ^ n * (1 - 1e-180) ≤ x ^ 2 * (b ^ n / a ^ n) * (a ^ n * (1 + 1e-180))
  field_simp at h
  --> h : 1 - 1e-180 ≤ x ^ 2 * (1 + 1e-180)
  nlinarith

end
end Temple
end

section -- Exact.Sing
/-! The top singular value of a kernel, from five moments of two trial vectors and the next singular value. -/
set_option maxHeartbeats 200000

namespace Exact
open Temple MeasureTheory Finset
noncomputable section

/-- `Z k` is the trace of the power `2 ^ k` of a positive operator whose largest eigenvalues are `η` and `y`. -/
structure Spec (Z : ℕ → ℝ) (η y : ℝ) : Prop where
  pos : 0 ≤ y
  le : y ≤ η
  low : ∀ k, η ^ 2 ^ (k + 1) + y ^ 2 ^ (k + 1) ≤ Z (k + 1)
  high : ∀ k, Z (k + 1) ≤ η ^ 2 ^ (k + 1) + y ^ (2 ^ (k + 1) - 2) * (Z 1 - η ^ 2)

theorem two_pow_eq (k : ℕ) : ∃ n ≥ k, 2 ^ (k + 1) = n + 2 :=
  ⟨2 ^ (k + 1) - 2, by have := @Nat.lt_two_pow_self (k + 1); /-> this : k + 1 < 2 ^ (k + 1)  ⊢ 2 ^ (k + 1) - 2 ≥ k ∧ 2 ^ (k + 1) = 2 ^ (k + 1) - 2 + 2 -/ omega⟩

theorem Spec.unique {Z : ℕ → ℝ} {η y η' y' : ℝ} (h : Spec Z η y) (h' : Spec Z η' y') : η = η' ∧ y ≤ y' := by
  have grow : ∀ {a b : ℝ} (C), 0 ≤ b → (∀ k, a ^ 2 ^ (k + 1) ≤ b ^ (2 ^ (k + 1) - 2) * C) → a ≤ b := fun {a b} C b0 h => by
    --> a b C : ℝ;  b0 : 0 ≤ b;  h : ∀ (k : ℕ), a ^ 2 ^ (k + 1) ≤ b ^ (2 ^ (k + 1) - 2) * C  ⊢ a ≤ b
    by_contra! lt
    --> lt : b < a  ⊢ False
    have a0 := b0.trans_lt lt
    --> a0 : 0 < a
    obtain ⟨k, hk⟩ := Filter.eventually_atTop.1 (((tendsto_pow_atTop_nhds_zero_of_lt_one (by positivity)
      ((div_lt_one a0).2 lt)).mul_const C).eventually_lt_const (u := a ^ 2) (by simp [a0]))
    --> k : ℕ;  hk : ∀ (b_1 : ℕ), k ≤ b_1 → (b / a) ^ b_1 * C < a ^ 2
    obtain ⟨n, hn, e⟩ := two_pow_eq k
    --> n : ℕ;  hn : n ≥ k;  e : 2 ^ (k + 1) = n + 2
    specialize hk n hn
    --> hk : (b / a) ^ n * C < a ^ 2
    rw [div_pow, div_mul_eq_mul_div, div_lt_iff₀' (by positivity), ← pow_add] at hk
    --> hk : b ^ n * C < a ^ (n + 2)
    exact hk.not_ge (by simpa [e] using h k)
  have top : ∀ {η y η' y'}, Spec Z η y → Spec Z η' y' → η ≤ η' := fun {η y η' y'} h h' =>
    grow (Z 1) (h'.pos.trans h'.le) fun k => by
      --> h✝ : Spec Z η✝ y✝;  h'✝ : Spec Z η'✝ y'✝;  k : ℕ  ⊢ η ^ 2 ^ (k + 1) ≤ η' ^ (2 ^ (k + 1) - 2) * Z 1
      have := h'.pos
      --> this : 0 ≤ y'
      have : 0 ≤ Z 1 - η' ^ 2 := by linear_combination h'.low 0 + sq_nonneg y'
      have a := (h.low k).trans (h'.high k)
      --> a : η ^ 2 ^ (k + 1) + y ^ 2 ^ (k + 1) ≤ η' ^ 2 ^ (k + 1) + y' ^ (2 ^ (k + 1) - 2) * (Z 1 - η' ^ 2)
      obtain ⟨n, -, e⟩ := two_pow_eq k
      --> n : ℕ;  e : 2 ^ (k + 1) = n + 2
      grw [← h.pos, h'.le] at a
      --> a : η ^ 2 ^ (k + 1) + 0 ^ 2 ^ (k + 1) ≤ η' ^ 2 ^ (k + 1) + η' ^ (2 ^ (k + 1) - 2) * (Z 1 - η' ^ 2)
      rw [e, Nat.add_sub_cancel] at a ⊢
      --> a : η ^ (n + 2) + 0 ^ (n + 2) ≤ η' ^ (n + 2) + η' ^ n * (Z 1 - η' ^ 2)  ⊢ η ^ (n + 2) ≤ η' ^ n * Z 1
      linear_combination a
  obtain rfl := (top h h').antisymm (top h' h)
  --> h' : Spec Z η y'  ⊢ η = η ∧ y ≤ y'
  exact ⟨rfl, grow _ h'.pos fun k => le_of_add_le_add_left ((h.low k).trans (h'.high k))⟩

/-- The five moments pin down `η`. -/
structure Rate (Z : ℕ → ℝ) (a b c a' b' η y : ℝ) : Prop extends Spec Z η y where
  gram : 0 ≤ a ∧ 0 ≤ b ∧ 0 ≤ a' ∧ 0 ≤ b' ∧ c ^ 2 ≤ a' * b ∧ a' ≤ η * a ∧ b' ≤ η * b
  temple : 0 < η → ∀ θ ≥ y, θ ≤ η → ∀ s ≥ 0, (1 + s) * (η * s + θ) * c ^ 2 ≤ (a' + η * s * a) * (s * b' + θ * b)

theorem det_add {k c d p q r s : ℝ} (hk : 0 ≤ k) (hp : 0 ≤ p) (hq : 0 ≤ q) (hr : 0 ≤ r) (hs : 0 ≤ s)
    (h₁ : k * c ^ 2 ≤ p * q) (h₂ : k * d ^ 2 ≤ r * s) : k * (c + d) ^ 2 ≤ (p + r) * (q + s) := by
  have : 2 * k * c * d ≤ p * s + q * r := le_of_sq_le_sq (by
    --> ⊢ (2 * k * c * d) ^ 2 ≤ (p * s + q * r) ^ 2
    linear_combination 4 * mul_le_mul h₁ h₂ (by positivity) (by positivity) + sq_nonneg (p * s - q * r))
    (by positivity)
  linarith

theorem det_rest {a b c a' b' η θ s : ℝ} (ha : 0 ≤ a) (hb : 0 ≤ b) (ha' : 0 ≤ a') (hb' : 0 ≤ b') (hs : 0 ≤ s)
    (θ0 : 0 ≤ θ) (θ1 : θ ≤ η) (h₁ : c ^ 2 ≤ a' * b) (h₂ : c ^ 2 ≤ a * b') (h₃ : a' ≤ θ * a) :
    (1 + s) * (η * s + θ) * c ^ 2 ≤ (a' + η * s * a) * (s * b' + θ * b) := by
  have := θ0.trans θ1
  --> this : 0 ≤ η
  have h : (η + θ) * c ^ 2 ≤ a' * b' + η * θ * a * b := by
    rcases ha.eq_or_lt with rfl | ha
    --> ha : 0 ≤ 0;  h₂ : c ^ 2 ≤ 0 * b';  h₃ : a' ≤ θ * 0  ⊢ (η + θ) * c ^ 2 ≤ a' * b' + η * θ * 0 * b
    · grw [h₂]; simp only [zero_mul, mul_zero]; /-> ⊢ 0 ≤ a' * b' + 0 -/ positivity
    --> ha : 0 < a
    have k₁ : 0 ≤ θ * a - a' := by linarith
    have k₂ : 0 ≤ η * a - a' := by grw [← θ1, k₁]
    exact le_of_mul_le_mul_left (by linear_combination (η * a + (θ * a - a')) * h₁ + a' * h₂ + b * mul_nonneg k₁ k₂) ha
  linear_combination s * h + θ * h₁ + η * s ^ 2 * h₂

variable {X Y X' Y' : Type} [MeasurableSpace X] [MeasurableSpace Y] [MeasurableSpace X'] [MeasurableSpace Y']
  {μ : Measure X} {ν : Measure Y} {μ' : Measure X'} {ν' : Measure Y'} [IsFiniteMeasure μ] [IsFiniteMeasure ν]
  [IsFiniteMeasure μ'] [IsFiniteMeasure ν'] {F : X → Y → ℝ} {n : ℕ} [NeZero n]

abbrev copies (μ : Measure X) (n : ℕ) : Measure (Fin n → X) := Measure.pi fun _ => μ

/-- The product of a kernel round a zigzag ring. -/
def zag (F : X → Y → ℝ) (a : Fin n → X) (b : Fin n → Y) : ℝ := ∏ i, F (a i) (b (-i)) * F (a i) (b (1 - i))

theorem zag_swap (F : X → Y → ℝ) (a : Fin n → X) (b : Fin n → Y) : zag F a b = zag (fun y x => F x y) b a := by
  simp only [zag, prod_mul_distrib]
  --> ⊢ (∏ x, F (a x) (b (-x))) * ∏ x, F (a x) (b (1 - x)) = (∏ x, F (a (-x)) (b x)) * ∏ x, F (a (1 - x)) (b x)
  exact congrArg₂ _ (Fintype.prod_equiv (.neg _) _ _ (by simp)) (Fintype.prod_equiv (.subLeft 1) _ _ (by simp))

theorem bdd_zag (hF : Bdd fun p : X × Y => F p.1 p.2) {a : X' → Fin n → X} {b : X' → Fin n → Y}
    (ha : Measurable a) (hb : Measurable b) : Bdd fun x => zag F (a x) (b x) :=
  .prod _ fun _ => (hF.comp (ha.eval.prodMk hb.eval)).mul (hF.comp (ha.eval.prodMk hb.eval))

def zags (μ : Measure X) (ν : Measure Y) (F : X → Y → ℝ) (n : ℕ) [NeZero n] : ℝ :=
  ∫ a, ∫ b, zag F a b ∂copies ν n ∂copies μ n

theorem zags_swap (hF : Bdd fun p : X × Y => F p.1 p.2) : zags μ ν F n = zags ν μ (fun y x => F x y) n := by
  simpa only [zags, zag_swap F] using Bdd.swap (F := zag (n := n) F) (bdd_zag hF measurable_fst measurable_snd)

theorem zags_eq : zags μ ν F n = ring μ (fun x x' => ip ν (F x) (F x')) n := by
  refine congrArg (integral _) (funext fun a => ?_)
  --> a : Fin n → X
  --> ⊢ ∫ (b : Fin n → Y), zag F a b ∂copies ν n = ∏ i, (fun x x' => ip ν (F x) (F x')) (a i) (a (i + 1))
  simp only [zag_swap F]
  --> ⊢ ∫ (b : Fin n → Y), zag (fun y x => F x y) b a ∂copies ν n = ∏ x, ip ν (F (a x)) (F (a (x + 1)))
  exact (integral_fintype_prod_eq_prod fun i y => F (a (-i)) y * F (a (1 - i)) y).trans
    (Fintype.prod_equiv (.neg _) _ _ (by simp [ip, neg_add_eq_sub]))

theorem ae_copies {P : X → Prop} (h : ∀ᵐ x ∂μ, P x) : ∀ᵐ a ∂copies μ n, ∀ i, P (a i) :=
  ae_all_iff.2 fun _ => Measure.tendsto_eval_ae_ae.eventually h

theorem integral_copies {e : X' → X} (he : MeasurePreserving e μ' μ) {G : (Fin n → X) → ℝ} (hG : Bdd G) :
    ∫ a, G a ∂copies μ n = ∫ a, G (fun i => e (a i)) ∂copies μ' n :=
  integral_comp_bdd (measurePreserving_pi _ _ fun _ => he) hG

theorem zags_comp {F' : X' → Y' → ℝ} {e : X' → X} {f : Y' → Y} (he : MeasurePreserving e μ' μ)
    (hf : MeasurePreserving f ν' ν) (hF : Bdd fun p : X × Y => F p.1 p.2) {P : X' → Prop} {Q : Y' → Prop}
    (hP : ∀ᵐ x ∂μ', P x) (hQ : ∀ᵐ y ∂ν', Q y) (h : ∀ x y, P x → Q y → F' x y = F (e x) (f y)) :
    zags μ' ν' F' n = zags μ ν F n := by
  rw [zags, zags, integral_copies he (.integral (bdd_zag hF measurable_fst measurable_snd))]
  --> ⊢ ∫ (a : Fin n → X'), ∫ (b : Fin n → Y'), zag F' a b ∂copies ν' n ∂copies μ' n = ∫ (a : Fin n → X'), ∫ (y : Fin n → Y), zag F (fun i => e (a i)) y ∂copies ν n ∂copies μ' n
  refine integral_congr_ae ((ae_copies hP).mono fun a ha => ?_)
  --> a : Fin n → X';  ha : ∀ (i : Fin n), P (a i)  ⊢ (fun a => …) a = (fun a => …) a
  dsimp only
  --> ⊢ ∫ (b : Fin n → Y'), zag F' a b ∂copies ν' n = ∫ (y : Fin n → Y), zag F (fun i => e (a i)) y ∂copies ν n
  rw [integral_copies hf (bdd_zag hF measurable_const measurable_id')]
  --> ⊢ … = ∫ (a_1 : Fin n → Y'), zag F (fun i => e (a i)) fun i => f (a_1 i) ∂copies ν' n
  exact integral_congr_ae ((ae_copies hQ).mono fun b hb => by simp only [zag, h, ha, hb])

/-- A positive semidefinite kernel. -/
structure PosKer (μ : Measure X) (E : X → X → ℝ) : Prop extends SymKer E where
  pos : ∀ f, Bdd f → 0 ≤ ip μ f (op μ E f)

theorem op_gram (hF : Bdd fun p : X × Y => F p.1 p.2) {f : X → ℝ} (hf : Bdd f) :
    op μ (fun x x' => ip ν (F x) (F x')) f = op ν F (op μ (flip F) f) :=
  funext fun x => (congrArg₂ _ (funext fun _ => ip_comm _ _) rfl).trans
    (ip_op (K := flip F) (hF.comp measurable_swap) (by fun_prop) hf).symm

theorem posKer_gram (hF : Bdd fun p : X × Y => F p.1 p.2) : PosKer μ fun x x' => ip ν (F x) (F x') :=
  ⟨⟨by fun_prop, fun _ _ => ip_comm _ _⟩, fun f hf => by
    --> ⊢ 0 ≤ ip μ f (op μ (fun x x' => ip ν (F x) (F x')) f)
    rw [op_gram hF hf, ip_op hF hf (by unfold flip; /-> ⊢ Bdd (op μ (fun b a => F a b) f) -/ fun_prop)]
    --> ⊢ 0 ≤ ip ν (op μ (fun y x => F x y) f) (op μ (flip F) f)
    exact ip_self_nonneg _ _⟩

/-- `E = N + η u uᵀ`, where `η` is the norm of `E`. -/
structure Deflation (μ : Measure X) (E N : X → X → ℝ) (η : ℝ) (u : X → ℝ) : Prop where
  pos : 0 ≤ η
  bdd : Bdd u
  rest : PosKer μ N
  unit : η = 0 ∨ ip μ u u = 1
  norm : ∀ f, Bdd f → ip μ (op μ E f) (op μ E f) ≤ η ^ 2 * ip μ f f
  eig : op μ E u = fun x => η * u x
  orth : ∀ {f}, Bdd f → ip μ u (op μ N f) = 0
  split : ∀ f, Bdd f → op μ E f = fun x => op μ N f x + η * ip μ u f * u x
  trace : ∀ n [NeZero n], ring μ E n = η ^ n + ring μ N n

theorem ip_le_of_sq {f g : X → ℝ} {c : ℝ} (hf : Bdd f) (hg : Bdd g) (c0 : 0 ≤ c) (h : ip μ g g ≤ c ^ 2 * ip μ f f) :
    ip μ f g ≤ c * ip μ f f :=
  have := ip_self_nonneg μ f
  le_of_sq_le_sq (by grw [ip_cauchy hf hg, h]; linarith) (by positivity)

theorem Deflation.next {E N N' : X → X → ℝ} {η y : ℝ} {u v : X → ℝ} (h : Deflation μ E N η u) (k : Deflation μ N N' y v) :
    y ≤ η ∧ (y = 0 ∨ ip μ v v = 1 ∧ ip μ u v = 0 ∧ op μ E v = fun x => y * v x) := by
  rcases eq_or_ne y 0 with rfl | y0
  --> k : Deflation μ N N' 0 v
  --> ⊢ 0 ≤ η ∧ (0 = 0 ∨ ip μ v v = 1 ∧ ip μ u v = 0 ∧ op μ E v = fun x => 0 * v x)
  · simp [h.pos]
  --> y0 : y ≠ 0
  have a := k.unit.resolve_left y0
  --> a : ip μ v v = 1
  have b : ip μ u v = 0 := by simpa [k.eig, ip_mul, y0] using h.orth k.bdd
  have c := h.split v k.bdd
  --> c : op μ E v = fun x => op μ N v x + η * ip μ u v * u x
  simp [b, k.eig] at c
  --> c : op μ E v = fun x => y * v x
  exact ⟨le_of_sq_le_sq (by simpa [c, ip_mul, mul_ip, a, sq] using h.norm v k.bdd) h.pos, .inr ⟨a, b, c⟩⟩

namespace PosKer
variable [IsSeparable μ] {E N N' : X → X → ℝ} {η y : ℝ} {u v : X → ℝ} (hE : PosKer μ E)
include hE

theorem deflate : ∃ N η u, Deflation μ E N η u := by
  obtain ⟨η, h1, h2⟩ := hE.exists_eigen μ
  --> η : ℝ;  h1 : ∀ (f : X → ℝ), Bdd f → ip μ (op μ E f) (op μ E f) ≤ η ^ 2 * ip μ f f
  --> h2 : η ≠ 0 → ∃ u, Bdd u ∧ ip μ u u = 1 ∧ op μ E u = fun x => η * u x
  have := hE.bdd
  --> this : Bdd fun p => E p.1 p.2
  have η0 : 0 ≤ η := (eq_or_ne η 0).elim Eq.ge fun h => (h2 h).elim fun u h => by simpa [h, ip_mul] using hE.pos u h.1
  rcases η0.eq_or_lt with rfl | η1
  --> h1 : ∀ (f : X → ℝ), Bdd f → ip μ (op μ E f) (op μ E f) ≤ 0 ^ 2 * ip μ f f
  --> h2 : 0 ≠ 0 → ∃ u, Bdd u ∧ ip μ u u = 1 ∧ op μ E u = fun x => 0 * u x;  η0 : 0 ≤ 0
  · exact ⟨E, 0, fun _ => 0, η0, .const 0, hE, .inl rfl, h1, by ext; simp [op, ip], by simp [ip], by simp, by simp +contextual [NeZero.ne]⟩
  --> η1 : 0 < η
  obtain ⟨u, hu, u1, eu⟩ := h2 η1.ne'
  --> u : X → ℝ;  hu : Bdd u;  u1 : ip μ u u = 1;  eu : op μ E u = fun x => η * u x
  obtain ⟨N, hN, e⟩ : ∃ N, SymKer N ∧ ∀ x, E x = fun y => N x y + η * u x * u y :=
    ⟨fun x y => E x y - η * u x * u y, ⟨by fun_prop, fun x y => by rw [hE.comm, mul_right_comm]⟩, by simp⟩
  have := hN.bdd
  --> this : Bdd fun p => N p.1 p.2
  have e1 : ∀ f, Bdd f → op μ E f = fun x => op μ N f x + η * ip μ u f * u x := fun f hf => by
    --> f : X → ℝ;  hf : Bdd f  ⊢ op μ E f = fun x => op μ N f x + η * ip μ u f * u x
    ext x; rw [op, e, op, mul_right_comm]; /-> x : X  ⊢ ip μ (fun y => N x y + η * u x * u y) f = ip μ (N x) f + η * u x * ip μ u f -/ ip_expand
  have e2 : op μ N u = fun _ => 0 := by simpa [eu, u1, funext_iff] using e1 u hu
  --> e2 : op μ N u = fun x => 0
  have e3 : ∀ {f}, Bdd f → ip μ u (op μ N f) = 0 := fun hf => by rw [hN.ip_op hu hf, e2]; /-> hf : Bdd f✝  ⊢ ip μ (fun x => 0) f✝ = 0 -/ simp [ip]
  have e4 : ∀ n x, kpow μ E n x = fun y => η ^ (n + 1) * u x * u y + kpow μ N n x y := fun n x => by
    --> n : ℕ;  x : X  ⊢ kpow μ E n x = fun y => η ^ (n + 1) * u x * u y + kpow μ N n x y
    induction n with
    --> ⊢ kpow μ E 0 x = fun y => η ^ (0 + 1) * u x * u y + kpow μ N 0 x y
    | zero => simpa [kpow, add_comm] using e x
    | succ n ih =>
      --> ih : kpow μ E n x = fun y => η ^ (n + 1) * u x * u y + kpow μ N n x y
      --> ⊢ kpow μ E (n + 1) x = fun y => η ^ (n + 1 + 1) * u x * u y + kpow μ N (n + 1) x y
      have : ip μ u (kpow μ N n x) = 0 := by
        cases n
        --> ih : kpow μ E 0 x = fun y => η ^ (0 + 1) * u x * u y + kpow μ N 0 x y  ⊢ ip μ u (kpow μ N 0 x) = 0
        exacts [(ip_comm _ _).trans (congrFun e2 x), by rw [kpow_succ, e3 (hN.bdd_row _ _)]]
      rw [kpow_succ, ih, op_add hE.bdd (by fun_prop) (hN.bdd_row _ _), op_mul, eu, e1 _ (hN.bdd_row _ _), this, kpow_succ]
      --> ⊢ (fun y => (fun y => η ^ (n + 1) * u x * (fun x => η * u x) y) y + (fun x_1 => op μ N (kpow μ N n x) x_1 + η * 0 * u x_1) y) = fun y => η ^ (n + 1 + 1) * u x * u y + op μ N (kpow μ N n x) y
      ext y; /-> y : X  ⊢ (fun y => η ^ (n + 1) * u x * (fun x => η * u x) y) y + (fun x_1 => op μ N (kpow μ N n x) x_1 + η * 0 * u x_1) y = η ^ (n + 1 + 1) * u x * u y + op μ N (kpow μ N n x) y -/ ring
  refine ⟨N, η, u, η0, hu, ⟨hN, fun f hf => ?_⟩, .inr u1, h1, eu, e3, e1, fun (n + 1) _ => ?_⟩
  --> f : X → ℝ;  hf : Bdd f  ⊢ 0 ≤ ip μ f (op μ N f)
  · have := hE.pos (fun x => f x - ip μ u f * u x) (by fun_prop)
    --> this : 0 ≤ ip μ (fun x => f x - ip μ u f * u x) (op μ E fun x => f x - ip μ u f * u x)
    simp only [op_sub hE.bdd hf (.mul (.const _) hu), op_mul, eu, e1 f hf] at this
    --> this : 0 ≤ ip μ (fun x => f x - ip μ u f * u x) fun y => op μ N f y + η * ip μ u f * u y - ip μ u f * (η * u y)
    ip_expand at this
    --> this : 0 ≤ ip μ f (op μ N f) - ip μ u f * ip μ u (op μ N f) + η * ip μ u f * (ip μ f u - ip μ u f * ip μ u u) - ip μ u f * (η * (ip μ f u - ip μ u f * ip μ u u))
    rw [e3 hf] at this
    --> this : 0 ≤ ip μ f (op μ N f) - ip μ u f * 0 + … - …
    linarith
  --> x✝¹ n : ℕ;  x✝ : NeZero (n + 1)  ⊢ ring μ E (n + 1) = η ^ (n + 1) + ring μ N (n + 1)
  have : Bdd fun x => kpow μ N n x x := (bdd_kpow hN.bdd n).comp₂ measurable_id measurable_id
  simp only [hE.ring_eq, hN.ring_eq, e4, mul_assoc]
  --> ⊢ ∫ (x : X), η ^ (n + 1) * (u x * u x) + kpow μ N n x x ∂μ = η ^ (n + 1) + ∫ (x : X), kpow μ N n x x ∂μ
  rw [Bdd.integral_add (by fun_prop) this, integral_const_mul, ← ip, u1, mul_one]

theorem ring_le (h : Deflation μ E N η u) (n : ℕ) : 0 ≤ ring μ E (n + 2) ∧ ring μ E (n + 2) ≤ η ^ n * ring μ E 2 := by
  have b := hE.bdd_row (μ := μ)
  --> b : ∀ (n : ℕ) (x : X), Bdd (kpow μ E n x)
  have d := fun n => (bdd_kpow (μ := μ) hE.bdd n).comp₂ measurable_id measurable_id
  --> d : ∀ (n : ℕ), Bdd fun y => kpow μ E n (id y) (id y)
  rw [hE.ring_eq, hE.ring_eq, ← integral_const_mul]
  --> ⊢ 0 ≤ ∫ (x : X), kpow μ E (n + 1) x x ∂μ ∧ ∫ (x : X), kpow μ E (n + 1) x x ∂μ ≤ ∫ (a : X), η ^ n * kpow μ E 1 a a ∂μ
  refine ⟨integral_nonneg fun x => ?_, Bdd.integral_mono (d _) (.mul (.const _) (d _)) fun x => ?_⟩
  --> x : X  ⊢ 0 x ≤ kpow μ E (n + 1) x x
  · obtain ⟨m, rfl | rfl⟩ := n.even_or_odd' <;> rw [two_mul]
    --> m : ℕ  ⊢ 0 x ≤ kpow μ E (m + m + 1) x x
    · exact (ip_self_nonneg _ _).trans_eq (hE.ip_kpow ..)
    --> m : ℕ  ⊢ 0 x ≤ kpow μ E (m + m + 1 + 1) x x
    · exact (hE.pos _ (b m x)).trans_eq (kpow_succ (μ := μ) m x ▸ hE.ip_kpow ..)
  --> x : X  ⊢ kpow μ E (n + 1) x x ≤ η ^ n * kpow μ E 1 x x
  have e := fun n => (hE.ip_kpow (μ := μ) 0 n x x).symm
  --> e : ∀ (n : ℕ), kpow μ E (0 + n + 1) x x = ip μ (kpow μ E 0 x) (kpow μ E n x)
  simp only [zero_add] at e
  --> e : ∀ (n : ℕ), kpow μ E (n + 1) x x = ip μ (kpow μ E 0 x) (kpow μ E n x)
  rw [e, e]
  --> ⊢ ip μ (kpow μ E 0 x) (kpow μ E n x) ≤ η ^ n * ip μ (kpow μ E 0 x) (kpow μ E 0 x)
  refine ip_le_of_sq (b _ _) (b _ _) (pow_nonneg h.pos _) ?_
  --> ⊢ ip μ (kpow μ E n x) (kpow μ E n x) ≤ (η ^ n) ^ 2 * ip μ (kpow μ E 0 x) (kpow μ E 0 x)
  induction n with
  --> ⊢ ip μ (kpow μ E 0 x) (kpow μ E 0 x) ≤ (η ^ 0) ^ 2 * ip μ (kpow μ E 0 x) (kpow μ E 0 x)
  | zero => simp
  --> ih : ip μ (kpow μ E n x) (kpow μ E n x) ≤ (η ^ n) ^ 2 * ip μ (kpow μ E 0 x) (kpow μ E 0 x)
  --> ⊢ ip μ (kpow μ E (n + 1) x) (kpow μ E (n + 1) x) ≤ (η ^ (n + 1)) ^ 2 * ip μ (kpow μ E 0 x) (kpow μ E 0 x)
  | succ n ih => grw [kpow_succ, h.norm _ (b _ _), ih]; /-> ⊢ η ^ 2 * ((η ^ n) ^ 2 * ip μ (kpow μ E 0 x) (kpow μ E 0 x)) ≤ … -/ exact le_of_eq (by ring)

theorem spec (h : Deflation μ E N η u) (k : Deflation μ N N' y v) : Spec (fun k => ring μ E (2 ^ k)) η y := by
  have : ∀ n [NeZero n], (∃ m, n = m + 2) → η ^ n + y ^ n ≤ ring μ E n ∧
      ring μ E n ≤ η ^ n + y ^ (n - 2) * (ring μ E 2 - η ^ 2) := by
    rintro _ _ ⟨n, rfl⟩
    --> n : ℕ
    --> ⊢ η ^ (n + 2) + y ^ (n + 2) ≤ ring μ E (n + 2) ∧ ring μ E (n + 2) ≤ η ^ (n + 2) + y ^ (n + 2 - 2) * (ring μ E 2 - η ^ 2)
    obtain ⟨_, _, _, l⟩ := k.rest.deflate
    --> l : Deflation μ N' w✝² w✝¹ w✝
    exact ⟨by simp [h.trace, k.trace, k.rest.ring_le l], by simp [h.trace, h.rest.ring_le k]⟩
  replace this := fun k => this (2 ^ (k + 1)) ((two_pow_eq k).imp fun _ h => h.2)
  --> this : ∀ (k : ℕ), η ^ 2 ^ (k + 1) + y ^ 2 ^ (k + 1) ≤ ring μ E (2 ^ (k + 1)) ∧ ring μ E (2 ^ (k + 1)) ≤ η ^ 2 ^ (k + 1) + y ^ (2 ^ (k + 1) - 2) * (ring μ E 2 - η ^ 2)
  exact ⟨k.pos, (h.next k).1, fun k => (this k).1, fun k => (this k).2⟩

theorem spectrum : ∃ (y : ℕ → ℝ) (N N' : _) (u v : _), Deflation μ E N (y 0) u ∧ Deflation μ N N' (y 1) v ∧
    Antitone y ∧ (∀ i, 0 ≤ y i) ∧ (∀ m, ∑ i ∈ range m, y i ^ 2 ≤ ring μ E 2) ∧
    ∀ n, Filter.Tendsto (fun m => ∑ i ∈ range m, y i ^ (n + 3)) .atTop (nhds (ring μ E (n + 3))) := by
  choose! next y u h using fun E (h : PosKer μ E) => h.deflate
  --> next : (X → X → ℝ) → X → X → ℝ;  y : (X → X → ℝ) → ℝ;  u : (X → X → ℝ) → X → ℝ
  --> h : ∀ (E : X → X → ℝ), PosKer μ E → Deflation μ E (next E) (y E) (u E)
  let N (i : ℕ) : X → X → ℝ := i.rec E fun _ => next
  have p : ∀ i, PosKer μ (N i) := Nat.rec hE fun _ ih => (h _ ih).rest
  replace h : ∀ i, Deflation μ (N i) (N (i + 1)) _ _ := fun i => h _ (p i)
  --> h : ∀ (i : ℕ), Deflation μ (N i) (N (i + 1)) (y (N i)) (u (N i))
  have e : ∀ n m, ∑ i ∈ range m, y (N i) ^ (n + 2) = ring μ E (n + 2) - ring μ (N m) (n + 2) := fun n m =>
    .trans (sum_congr rfl fun i _ => by simp [(h i).trace]) (sum_range_sub' (fun i => ring μ (N i) (n + 2)) m)
  have r := fun i => (p i).ring_le (h i)
  --> r : ∀ (i n : ℕ), 0 ≤ ring μ (N i) (n + 2) ∧ ring μ (N i) (n + 2) ≤ y (N i) ^ n * ring μ (N i) 2
  have s := fun m => (e 0 m).trans_le (sub_le_self _ (r m 0).1)
  --> s : ∀ (m : ℕ), ∑ i ∈ range m, y (N i) ^ (0 + 2) ≤ ring μ E (0 + 2)
  refine ⟨fun i => y (N i), _, _, _, _, h 0, h 1, antitone_nat_of_succ_le fun i => ((h i).next (h (i + 1))).1, fun i => (h i).pos, s, fun n => ?_⟩
  --> n : ℕ
  --> ⊢ Filter.Tendsto (fun m => ∑ i ∈ range m, (fun i => y (N i)) i ^ (n + 3)) Filter.atTop (nhds (ring μ E (n + 3)))
  have l := (((summable_of_sum_range_le (fun _ => sq_nonneg _) s).tendsto_atTop_zero.sqrt).pow (n + 1)).mul_const (ring μ E 2)
  --> l : Filter.Tendsto (fun x => √(y (N x) ^ 2) ^ (n + 1) * ring μ E 2) Filter.atTop (nhds (√0 ^ (n + 1) * ring μ E 2))
  simp [Real.sqrt_sq (h _).pos] at l
  --> l : Filter.Tendsto (fun x => y (N x) ^ (n + 1) * ring μ E 2) Filter.atTop (nhds 0)
  simpa [e] using (squeeze_zero (fun i => (r i (n + 1)).1) (fun i => (r i _).2.trans (mul_le_mul_of_nonneg_left
    (sub_nonneg.1 ((sum_nonneg fun _ _ => sq_nonneg _).trans_eq (e 0 i))) (pow_nonneg (h i).pos _))) l).const_sub (ring μ E (n + 3))

end PosKer

theorem rate [IsSeparable μ] (hF : Bdd fun p : X × Y => F p.1 p.2) {f : X → ℝ} {g : Y → ℝ} (hf : Bdd f) (hg : Bdd g) :
    ∃ η y, Rate (fun k => zags μ ν F (2 ^ k)) (ip μ f f) (ip ν g g) (ip μ f (op ν F g))
      (ip ν (op μ (flip F) f) (op μ (flip F) f)) (ip μ (op ν F g) (op ν F g)) η y := by
  have hE := posKer_gram (μ := μ) (ν := ν) hF
  --> hE : PosKer μ fun x x' => ip ν (F x) (F x')
  have hG : Bdd fun p : Y × X => flip F p.1 p.2 := hF.comp measurable_swap
  have adj : ∀ {f g}, Bdd f → Bdd g → ip μ f (op ν F g) = ip ν (op μ (flip F) f) g := ip_op hF
  have comp := fun {f} => op_gram (μ := μ) (ν := ν) (f := f) hF
  --> comp : ∀ {f : X → ℝ}, Bdd f → op μ (fun x x' => ip ν (F x) (F x')) f = op ν F (op μ (flip F) f)
  simp only [zags_eq]
  --> ⊢ ∃ η y, Rate (fun k => ring μ (fun x x' => ip ν (F x) (F x')) (2 ^ k)) (ip μ f f) (ip ν g g) (ip μ f (op ν F g)) … (ip μ (op ν F g) (op ν F g)) η y
  generalize (fun x x' => ip ν (F x) (F x')) = E, flip F = G at *
  --> E : X → X → ℝ;  G : Y → X → ℝ;  hE : PosKer μ E;  hG : Bdd fun p => G p.1 p.2
  --> adj : ∀ {f : X → ℝ} {g : Y → ℝ}, Bdd f → Bdd g → ip μ f (op ν F g) = ip ν (op μ G f) g
  --> comp : ∀ {f : X → ℝ}, Bdd f → op μ E f = op ν F (op μ G f)
  --> ⊢ ∃ η y, Rate (fun k => ring μ E (2 ^ k)) (ip μ f f) (ip ν g g) (ip μ f (op ν F g)) (ip ν (op μ G f) (op μ G f)) (ip μ (op ν F g) (op ν F g)) η y
  have nμ := ip_self_nonneg μ
  --> nμ : ∀ (f : X → ℝ), 0 ≤ ip μ f f
  have nν := ip_self_nonneg ν
  --> nν : ∀ (f : Y → ℝ), 0 ≤ ip ν f f
  have half : ∀ {f}, Bdd f → ip ν (op μ G f) (op μ G f) = ip μ f (op μ E f) :=
    fun hf => by rw [← adj hf (by fun_prop), ← comp hf]
  obtain ⟨N, η, u, h⟩ := hE.deflate
  --> N : X → X → ℝ;  η : ℝ;  u : X → ℝ;  h : Deflation μ E N η u
  obtain ⟨_, y, _, k⟩ := h.rest.deflate
  --> y : ℝ;  k : Deflation μ N w✝¹ y w✝
  have η0 := h.pos
  --> η0 : 0 ≤ η
  have e1 := fun f hf => (half hf).trans_le (ip_le_of_sq hf (bdd_op hE.bdd hf) η0 (h.norm f hf))
  --> e1 : ∀ (f : X → ℝ), Bdd f → ip ν (op μ G f) (op μ G f) ≤ η * ip μ f f
  have b0 := nν g
  --> b0 : 0 ≤ ip ν g g
  refine ⟨η, y, hE.spec h k, ⟨nμ _, nν _, nν _, nμ _, adj hf hg ▸ ip_cauchy (by fun_prop) hg, e1 f hf, ?_⟩, fun η1 θ θy θ1 s s0 => ?_⟩
  --> ⊢ ip μ (op ν F g) (op ν F g) ≤ η * ip ν g g
  · have hh := bdd_op (ν := ν) hF hg
    --> hh : Bdd (op ν F g)
    have := ip_cauchy (μ := ν) (bdd_op (ν := μ) hG hh) hg
    --> this : ip ν (op μ G (op ν F g)) g ^ 2 ≤ ip ν (op μ G (op ν F g)) (op μ G (op ν F g)) * ip ν g g
    grw [← adj hh hg, e1 _ hh] at this
    --> this : ip μ (op ν F g) (op ν F g) ^ 2 ≤ η * ip μ (op ν F g) (op ν F g) * ip ν g g
    rcases (nμ (op ν F g)).eq_or_lt with h | h
    --> h : 0 = ip μ (op ν F g) (op ν F g)
    · rw [← h]; /-> ⊢ 0 ≤ η * ip ν g g -/ positivity
    --> h : 0 < ip μ (op ν F g) (op ν F g)
    · exact le_of_mul_le_mul_left (by linear_combination this) h
  --> η1 : 0 < η;  θ : ℝ;  θy : θ ≥ y;  θ1 : θ ≤ η;  s : ℝ;  s0 : s ≥ 0
  --> ⊢ (1 + s) * (η * s + θ) * ip μ f (op ν F g) ^ 2 ≤ (ip ν (op μ G f) (op μ G f) + η * s * ip μ f f) * (s * ip μ (op ν F g) (op ν F g) + θ * ip ν g g)
  have hu := h.bdd
  --> hu : Bdd u
  have eu := h.eig
  --> eu : op μ E u = fun x => η * u x
  have u1 := h.unit.resolve_left η1.ne'
  --> u1 : ip μ u u = 1
  have θ0 := k.pos.trans θy
  --> θ0 : 0 ≤ θ
  have u2 := half hu
  --> u2 : ip ν (op μ G u) (op μ G u) = ip μ u (op μ E u)
  rw [eu, ip_mul, u1, mul_one] at u2
  --> u2 : ip ν (op μ G u) (op μ G u) = η
  rw [comp hu] at eu
  --> eu : op ν F (op μ G u) = fun x => η * u x
  have hv := bdd_op (ν := μ) hG hu
  --> hv : Bdd (op μ G u)
  obtain ⟨x, f, hf₁, f0, rfl⟩ : ∃ x f₁, Bdd f₁ ∧ ip μ u f₁ = 0 ∧ f = fun t => f₁ t + x * u t :=
    ⟨ip μ u f, fun t => f t - ip μ u f * u t, by fun_prop, by ip_expand; simp [u1], by simp⟩
  --> ⊢ (1 + s) * (η * s + θ) * ip μ (fun t => f t + x * u t) (op ν F g) ^ 2 ≤ (ip ν (op μ G fun t => f t + x * u t) (op μ G fun t => f t + x * u t) + η * s * ip μ (fun t => f t + x * u t) fun t => f t + x * u t) * …
  obtain ⟨y, g, hg₁, g0, rfl⟩ : ∃ y g₁, Bdd g₁ ∧ ip ν (op μ G u) g₁ = 0 ∧ g = fun t => g₁ t + y * op μ G u t :=
    ⟨ip ν (op μ G u) g / η, fun t => g t - ip ν (op μ G u) g / η * op μ G u t, by fun_prop,
      by ip_expand; simp [u2, η1.ne'], by simp⟩
  --> ⊢ (1 + s) * (η * s + θ) * ip μ (fun t => f t + x * u t) (op ν F fun t => g t + y * op μ G u t) ^ 2 ≤ … * (s * ip μ (op ν F fun t => g t + y * op μ G u t) (op ν F fun t => g t + y * op μ G u t) + θ * ip ν (fun t => g t + y * op μ G u t) fun t => g t + y * op μ G u t)
  replace hf := hf₁
  --> hf : Bdd f
  replace hg := hg₁
  --> hg : Bdd g
  have f1 : ip ν (op μ G f) (op μ G u) = 0 := by rw [← adj hf hv, eu, ip_mul, ip_comm, f0, mul_zero]
  have g1 := (adj hu hg).trans g0
  --> g1 : ip μ u (op ν F g) = 0
  have := nμ f; have := nν g; have := nμ (op ν F g); have := nν (op μ G f)
  --> this✝² : 0 ≤ ip μ f f;  this✝ : 0 ≤ ip μ (op ν F g) (op ν F g);  this : 0 ≤ ip ν (op μ G f) (op μ G f)
  have h := det_add (d := η * x * y) (r := (1 + s) * η * x ^ 2) (s := (η * s + θ) * η * y ^ 2)
    (by positivity) (by positivity) (by positivity) (by positivity) (by positivity)
    (det_rest (nμ f) (nν g) (nν _) (nμ _) s0 θ0 θ1 (adj hf hg ▸ ip_cauchy (by fun_prop) hg)
      (ip_cauchy hf (bdd_op (ν := ν) hF hg)) (by
        --> ⊢ ip ν (op μ G f) (op μ G f) ≤ θ * ip μ f f
        grw [θy, half hf, ← ip_le_of_sq hf (bdd_op h.rest.bdd hf) k.pos (k.norm f hf)]; simp [h.split f hf, f0])) (le_of_eq (by ring))
  --> h : (1 + s) * (η * s + θ) * (ip μ f (op ν F g) + η * x * y) ^ 2 ≤ (ip ν (op μ G f) (op μ G f) + η * s * ip μ f f + (1 + s) * η * x ^ 2) * (s * ip μ (op ν F g) (op ν F g) + θ * ip ν g g + (η * s + θ) * η * y ^ 2)
  ip_expand
  simp only [eu, ip_mul, mul_ip, ip_comm f u, ip_comm g (op μ G u), ip_comm (op μ G u) (op μ G f),
    ip_comm (op ν F g) u, f0, g0, f1, g1, u1, u2]
  --> ⊢ (1 + s) * (η * s + θ) * (ip μ f (op ν F g) + x * 0 + y * (η * 0 + x * (η * 1))) ^ 2 ≤ (ip ν (op μ G f) (op μ G f) + x * 0 + x * (0 + x * η) + η * s * (ip μ f f + x * 0 + x * (0 + x * 1))) * (s * (ip μ (op ν F g) (op ν F g) + y * (η * 0) + y * (η * 0 + y * (η * (η * 1)))) + θ * (ip ν g g + y * 0 + y * (0 + y * η)))
  linear_combination h

end
end Exact
end

section -- Exact.Half
/-! Patches as moments of a transverse kernel. -/

set_option maxHeartbeats 200000
set_option synthInstance.maxSize 2000

namespace Exact
open Temple MeasureTheory Matrix Finset Function
noncomputable section

namespace World
variable (W : World)

theorem sites_or (S T : ℕ) : W.sites (S ||| T) = W.sites S ∪ W.sites T := by ext; /-> ⊢ a✝ ∈ W.sites (S ||| T) ↔ a✝ ∈ W.sites S ∪ W.sites T -/ simp [mem_sites, and_or_left]

theorem sites_disjoint {S T : ℕ} (h : S &&& T = 0) : Disjoint (W.sites S) (W.sites T) :=
  disjoint_left.2 fun g a b => by simpa [W.mem_sites.1 a, W.mem_sites.1 b] using congrArg (·.testBit g) h

def Free (g h : ℕ) : Prop :=
  ∀ m < W.marks g, W.never (W.kill (W.node g m)) h 0 ∧ W.never (W.kill (W.node g m)) h 1
deriving Decidable

theorem free_sound {W : World} {S T : ℕ} (h : W.free S T) : ∀ g ∈ W.sites S, ∀ h ∈ W.sites T, W.Free g h := by
  unraw [free] at h
  --> h : ∀ i < W.n, S.testBit i = true → ∀ i_1 < W.n, T.testBit i_1 = true → ∀ i_2 < W.marks i, W.never (W.kill (W.base i + 2 * i_2)) i_1 0 = true ∧ W.never (W.kill (W.base i + 2 * i_2)) i_1 1 = true
  simpa only [mem_sites, and_imp] using! h

/-- Every constraint within `S` lies within one of the pieces `l`. -/
def Cover (S : Finset ℕ) (l : List (Finset ℕ)) : Prop :=
  (∀ T ∈ l, T ⊆ S) ∧ ∀ g ∈ S, ∀ h ∈ S, (∃ T ∈ l, g ∈ T ∧ h ∈ T) ∨ W.Free g h
deriving Decidable

/-- The matrices of `g` are products `Uᵀ U`. -/
def Psd (C : Circuit) (g : ℕ) : Prop := ∀ m < W.marks g, W.lab (W.node g m) / 4 < C.size ∧
  C.kind (W.lab (W.node g m) / 4) = 2 ∧ C.a (W.lab (W.node g m) / 4) = C.b (W.lab (W.node g m) / 4) ^^^ 1
deriving Decidable

end World

/-- The sites `S` behind the column `K`, which meets the ring at `a` and `a + 1 + n`. -/
structure Cap where (S K a n : ℕ)

namespace Cap
variable (K : Book) (W : World) (c d : Cap)

def Ok : Prop := c.K &&& c.S = 0 ∧ (∀ i < c.n + 2, (c.K ||| c.S).testBit ((c.a + i) % W.len)) ∧
  c.K.testBit (c.a % W.len) ∧ c.K.testBit ((c.a + 1 + c.n) % W.len) ∧
  W.Psd K.C (c.a % W.len) ∧ W.Psd K.C ((c.a + 1 + c.n) % W.len)
deriving Decidable

def Meets : Prop := c.Ok K W ∧ d.Ok K W ∧ d.K = c.K ∧ c.S &&& d.S = 0 ∧ c.K ||| (c.S ||| d.S) = 2 ^ W.n - 1 ∧
  W.free c.S d.S ∧ W.free d.S c.S ∧ d.a % W.len = (c.a + 1 + c.n) % W.len ∧ d.n + 1 + c.n + 1 = W.len
deriving Decidable

/-- `d` is `c` with one more column. -/
def Grows : Prop := c.Ok K W ∧ d.Ok K W ∧ d.S = c.K ||| c.S ∧ W.free c.S d.K ∧ W.free d.K c.S ∧
  c.a = d.a + 1 ∧ d.n = c.n + 2
deriving Decidable

def map (σ : Iso) : Cap := ⟨K.image σ c.S, K.image σ c.K,
  σ.fwd (if σ.act.testBit 0 then (c.a + 1 + c.n) % W.len else c.a % W.len), c.n⟩

def Maps (σ : Iso) : Prop := K.maps σ c.S (K.image σ c.S) ∧ K.maps σ c.K (K.image σ c.K)
deriving Decidable

end Cap

def Book.Arrow (K : Book) (s w w' : ℕ) : Prop := s < K.isos ∧ (K.iso s).src = w ∧ (K.iso s).dst = w'
deriving Decidable

theorem Book.Static.arrow {K : Book} (hK : K.Static) {s w w' : ℕ} (h : K.Arrow s w w') :
    K.IsoOk (K.iso s) (K.world w) (K.world w') := h.2.1 ▸ h.2.2 ▸ hK.isoOk h.1

/-- The world `w` consists of two mirror images of a cap. -/
structure Double where (w s t : ℕ)

def Double.Ok (K : Book) (w : ℕ) (c : Cap) (D : Double) : Prop :=
  K.Arrow D.s w D.w ∧ K.Arrow D.t w D.w ∧ c.Maps K (K.iso D.s) ∧ c.Maps K (K.iso D.t) ∧
    (c.map K (K.world w) (K.iso D.s)).Meets K (K.world D.w) (c.map K (K.world w) (K.iso D.t)) ∧
    (K.iso D.t).act = (K.iso D.s).act ^^^ 1 ∧ ∀ g ∈ (K.world w).sites c.K, (K.iso D.t).fwd g = (K.iso D.s).fwd g
deriving Decidable

/-- The world `w` consists of the caps `a` and `b` and one link; `a'` and `b'` include the link. -/
structure Cross where
  w : ℕ
  (a b a' b' : Cap)
  (aa bb aa' bb' : Double)

def Cross.Ok (K : Book) (X : Cross) : Prop :=
  X.a.Grows K (K.world X.w) X.a' ∧ X.b.Grows K (K.world X.w) X.b' ∧ X.a.Meets K (K.world X.w) X.b' ∧ X.a'.K = X.b.K ∧
    (X.b.a + 1 + X.b.n) % (K.world X.w).len = X.a'.a % (K.world X.w).len ∧
    X.aa.Ok K X.w X.a ∧ X.bb.Ok K X.w X.b ∧ X.aa'.Ok K X.w X.a' ∧ X.bb'.Ok K X.w X.b'
deriving Decidable

namespace Model
variable {K : Book} (M : Model K.C) {W W' : World} {Y : Type} [MeasurableSpace Y] {x x' : Cfg M.X}
  {S T : Finset ℕ} {c d : Cap} {σ : Iso}

theorem ok_cover {l : List (Finset ℕ)} (h : W.Cover S l) (hx : Marked W.marks S x) :
    M.Ok W S x ↔ ∀ T ∈ l, M.Ok W T x := by
  refine ⟨fun k T hT g hg a ha => k g (h.1 T hT hg) a (h.1 T hT ha), fun k g hg a ha => ?_⟩
  --> k : ∀ T ∈ l, M.Ok W T x;  g : ℕ;  hg : g ∈ S;  a : ℕ;  ha : a ∈ S  ⊢ g ≠ a → M.Pair W g a (x g) (x a)
  obtain ⟨T, hT, e⟩ | e := h.2 g hg a ha
  --> T : Finset ℕ;  hT : T ∈ l;  e : g ∈ T ∧ a ∈ T
  · exact k T hT g e.1 a e.2
  --> e : W.Free g a
  intro _ s _
  --> a✝¹ : g ≠ a;  s : Bool;  a✝ : Side s (x g).1 (x a).1
  --> ⊢ ¬(W.kill (W.node g (x g).2)).testBit (W.node a (x a).2 + s.toNat) = true
  rw [(W.never_eq _ a s).1 (by cases s <;> simp [e _ (hx g hg)]) _ (hx a ha)]
  --> ⊢ ¬false = true
  simp

theorem ok_free {A B : ℕ} (h : W.free A B) (h' : W.free B A) (hx : Marked W.marks (S ∪ (W.sites A ∪ W.sites B)) x) :
    M.Ok W (S ∪ (W.sites A ∪ W.sites B)) x ↔ M.Ok W (S ∪ W.sites A) x ∧ M.Ok W (S ∪ W.sites B) x := by
  replace h := W.free_sound h
  --> h : ∀ g ∈ W.sites A, ∀ h ∈ W.sites B, W.Free g h
  replace h' := W.free_sound h'
  --> h' : ∀ g ∈ W.sites B, ∀ h ∈ W.sites A, W.Free g h
  rw [M.ok_cover (l := [S ∪ W.sites A, S ∪ W.sites B]) _ hx] <;> simp [World.Cover]
  --> ⊢ (S ∪ W.sites A ⊆ S ∪ (W.sites A ∪ W.sites B) ∧ S ∪ W.sites B ⊆ S ∪ (W.sites A ∪ W.sites B)) ∧ ∀ (g : ℕ), g ∈ S ∨ g ∈ W.sites A ∨ g ∈ W.sites B → ∀ (h : ℕ), h ∈ S ∨ h ∈ W.sites A ∨ h ∈ W.sites B → ((g ∈ S ∨ g ∈ W.sites A) ∧ (h ∈ S ∨ h ∈ W.sites A) ∨ (g ∈ S ∨ g ∈ W.sites B) ∧ (h ∈ S ∨ h ∈ W.sites B)) ∨ W.Free g h
  clear hx
  grind

theorem loc_ok : Loc (M.Ok W S) S := fun x x' e => by simp +contextual only [Ok, e]

variable (W) in
def root (g : ℕ) (p : M.X × ℕ) : Mat M.N :=
  if p.2 < W.marks g then M.G (K.C.b (W.lab (W.node g p.2) / 4)) (M.L.fl (W.lab (W.node g p.2)) p.1) else 0

@[fun_prop] theorem bdd_root (g : ℕ) {p : Y → M.X × ℕ} (hp : Measurable p) : BddM fun y => M.root W g (p y) := by
  have : BddM fun y => ∑ m ∈ range (W.marks g), ind ((p y).2 = m) •
    M.G (K.C.b (W.lab (W.node g m) / 4)) (M.L.fl (W.lab (W.node g m)) (p y).1) := by fun_prop
  simpa [ind, root] using this

theorem letter_eq {g : ℕ} (h : W.Psd K.C g) (p : M.X × ℕ) : M.letter W g p = (M.root W g p)ᵀ * M.root W g p := by
  unfold letter root
  --> ⊢ (if p.2 < W.marks g then M.G (W.lab (W.node g p.2)) p.1 else 0) = (if p.2 < W.marks g then M.G (K.C.b (W.lab (W.node g p.2) / 4)) (M.L.fl (W.lab (W.node g p.2)) p.1) else 0)ᵀ * if p.2 < W.marks g then M.G (K.C.b (W.lab (W.node g p.2) / 4)) (M.L.fl (W.lab (W.node g p.2)) p.1) else 0
  split_ifs with k
  --> k : p.2 < W.marks g
  --> ⊢ M.G (W.lab (W.node g p.2)) p.1 = (M.G (K.C.b (W.lab (W.node g p.2) / 4)) (M.L.fl (W.lab (W.node g p.2)) p.1))ᵀ * …
  · obtain ⟨h1, h2, h3⟩ := h _ k
    --> h1 : W.lab (W.node g p.2) / 4 < K.C.size;  h2 : K.C.kind (W.lab (W.node g p.2) / 4) = 2
    --> h3 : K.C.a (W.lab (W.node g p.2) / 4) = K.C.b (W.lab (W.node g p.2) / 4) ^^^ 1
    rw [G_eq, M.mul _ h1 h2, h3, ← G, G_one]
    --> ⊢ tp (W.lab (W.node g p.2)) (… * …) = (M.G (K.C.b (W.lab (W.node g p.2) / 4)) (M.L.fl (W.lab (W.node g p.2)) p.1))ᵀ * M.G (K.C.b (W.lab (W.node g p.2) / 4)) (M.L.fl (W.lab (W.node g p.2)) p.1)
    simp [tp]
  --> k : ¬p.2 < W.marks g  ⊢ 0 = 0ᵀ * 0
  · simp

variable (W) in
def seg (a n : ℕ) (x : Cfg M.X) : Mat M.N :=
  M.root W (a % W.len) (x (a % W.len)) * M.walk W x n (a + 1) (x (a % W.len)).1 (x ((a + 1 + n) % W.len)).1 *
    (M.root W ((a + 1 + n) % W.len) (x ((a + 1 + n) % W.len)))ᵀ

@[fun_prop] theorem bdd_seg (a n : ℕ) {x : Y → Cfg M.X} (hx : Measurable x) : BddM fun y => M.seg W a n (x y) := by
  unfold seg; /-> ⊢ BddM fun y => M.root W (a % W.len) (x y (a % W.len)) * M.walk W (x y) n (a + 1) (x y (a % W.len)).1 (x y ((a + 1 + n) % W.len)).1 * (M.root W ((a + 1 + n) % W.len) (x y ((a + 1 + n) % W.len)))ᵀ -/ fun_prop

theorem seg_congr {a a' n : ℕ} (h : a % W.len = a' % W.len)
    (e : ∀ i < n + 2, x ((a + i) % W.len) = x' ((a + i) % W.len)) : M.seg W a n x = M.seg W a' n x' := by
  have h1 := Nat.ModEq.add_right 1 h
  --> h1 : a + 1 ≡ a' + 1 [MOD W.len]
  have h2 : _ = _ := h1.add_right n
  --> h2 : (a + 1 + n) % W.len = (a' + 1 + n) % W.len
  rw [seg, seg, ← h, ← h2, add_assoc a 1 n, e _ (by omega), show x (a % W.len) = _ from e 0 (by omega),
    M.walk_congr (x' := x') h1 fun i hi => by rw [add_assoc, e _ (by omega)]]
  --> ⊢ M.root W (a % W.len) (x' ((a + 0) % W.len)) * M.walk W x' n (a' + 1) (x' ((a + 0) % W.len)).1 (x' ((a + (1 + n)) % W.len)).1 * (M.root W ((a + (1 + n)) % W.len) (x' ((a + (1 + n)) % W.len)))ᵀ = M.root W (a % W.len) (x' (a % W.len)) * M.walk W x' n (a' + 1) (x' (a % W.len)).1 (x' ((a + (1 + n)) % W.len)).1 * (M.root W ((a + (1 + n)) % W.len) (x' ((a + (1 + n)) % W.len)))ᵀ
  rfl

theorem walk_add (n k a : ℕ) (s t : M.X) : M.walk W x (k + 1 + n) a s t = M.walk W x n a s (x ((a + n) % W.len)).1 *
    (M.letter W ((a + n) % W.len) (x ((a + n) % W.len)) * M.walk W x k (a + n + 1) (x ((a + n) % W.len)).1 t) := by
  rw [← M.walk_cut (t := (x ((a + n) % W.len)).1) _ _ _ (by simp), walk, M.E_self, one_mul]

theorem seg_add {a n : ℕ} (h : W.Psd K.C ((a + 1 + n) % W.len)) (k : ℕ) :
    M.seg W a (k + 1 + n) x = M.seg W a n x * M.seg W (a + 1 + n) k x := by
  simp only [seg, M.walk_add n, M.letter_eq h, mul_assoc, show a + 1 + (k + 1 + n) = a + 1 + n + 1 + k by omega]

theorem loop_seg {a n : ℕ} (h : W.Psd K.C (a % W.len)) (hn : n + 1 = W.len) : M.loop W x = trace (M.seg W a n x) := by
  rw [M.loop_rotate (by omega) a, seg, trace_mul_cycle, show a + 1 + n = a + W.len by omega, Nat.add_mod_right,
    ← M.letter_eq h]
  --> ⊢ trace (M.walk W x W.len a (x (a % W.len)).1 (x (a % W.len)).1) = (M.letter W (a % W.len) (x (a % W.len)) * M.walk W x n (a + 1) (x (a % W.len)).1 (x (a % W.len)).1).trace
  nth_rw 1 [← hn]
  --> ⊢ trace (M.walk W x (n + 1) a (x (a % W.len)).1 (x (a % W.len)).1) = …
  rw [walk, M.E_self, one_mul]

variable (W) in
def piece (S : Finset ℕ) (a n : ℕ) (x : Cfg M.X) : Mat M.N := ind (M.Ok W S x) • M.seg W a n x

@[fun_prop] theorem bdd_piece (a n : ℕ) {x : Y → Cfg M.X} (hx : Measurable x) :
    BddM fun y => M.piece W S a n (x y) := by unfold piece; /-> ⊢ BddM fun y => ind (M.Ok W S (x y)) • M.seg W a n (x y) -/ fun_prop

variable (W) in
def half (c : Cap) (x : Cfg M.X) : Mat M.N :=
  M.L.I W.marks (W.sites c.S) (M.piece W (W.sites c.K ∪ W.sites c.S) c.a c.n) x

@[fun_prop] theorem bdd_half {x : Y → Cfg M.X} (hx : Measurable x) : BddM fun y => M.half W c (x y) := by
  unfold half; /-> ⊢ BddM fun y => M.L.I W.marks (W.sites c.S) (M.piece W (W.sites c.K ∪ W.sites c.S) c.a c.n) (x y) -/ fun_prop

theorem _root_.Exact.Book.WorldOk.mem (hW : K.WorldOk W) {B a : ℕ} (h : B.testBit (a % W.len)) : a % W.len ∈ W.sites B :=
  W.mem_sites.2 ⟨(Nat.mod_lt _ hW.pos).trans_le hW.le, h⟩

theorem loc_piece (hW : K.WorldOk W) (h : c.Ok K W) :
    Loc (M.piece W (W.sites c.K ∪ W.sites c.S) c.a c.n) (W.sites c.K ∪ W.sites c.S) := fun x x' e => by
  --> ⊢ M.piece W (W.sites c.K ∪ W.sites c.S) c.a c.n x = M.piece W (W.sites c.K ∪ W.sites c.S) c.a c.n x'
  rw [piece, M.loc_ok x x' e, M.seg_congr rfl fun i hi => e _ (W.sites_or .. ▸ hW.mem (h.2.1 i hi)), piece]

theorem patch_cut (hW : K.WorldOk W) (h : c.Meets K W d) :
    M.patch W = ∫ x, trace (M.half W c x * M.half W d x) ∂M.L.cfg W.marks (W.sites c.K) := by
  obtain ⟨hc, hd, h1, h2, h3, h4, h5, h6, h7⟩ := h
  --> hc : Cap.Ok K W c;  hd : Cap.Ok K W d;  h1 : d.K = c.K;  h2 : c.S &&& d.S = 0
  --> h3 : c.K ||| (c.S ||| d.S) = 2 ^ W.n - 1;  h4 : W.free c.S d.S = true;  h5 : W.free d.S c.S = true
  --> h6 : d.a % W.len = (c.a + 1 + c.n) % W.len;  h7 : d.n + 1 + c.n + 1 = W.len
  have e : range W.n = W.sites c.K ∪ (W.sites c.S ∪ W.sites d.S) := by ext; /-> a✝ : ℕ  ⊢ a✝ ∈ range W.n ↔ a✝ ∈ W.sites c.K ∪ (W.sites c.S ∪ W.sites d.S) -/ simp [← W.sites_or, h3, W.mem_sites]
  have d1 := W.sites_disjoint hc.1
  --> d1 : Disjoint (W.sites c.K) (W.sites c.S)
  have d2 := W.sites_disjoint (h1 ▸ hd.1)
  --> d2 : Disjoint (W.sites c.K) (W.sites d.S)
  have d3 := W.sites_disjoint h2
  --> d3 : Disjoint (W.sites c.S) (W.sites d.S)
  rw [patch, e, M.L.trace_I_congr (f' := fun x => M.piece W (W.sites c.K ∪ W.sites c.S) c.a c.n x *
      M.piece W (W.sites d.K ∪ W.sites d.S) d.a d.n x) (by unfold cyc; fun_prop) (by fun_prop) fun x hx => ?_,
    M.L.I_union (by simp [d1, d2]) (by fun_prop), ← trace_mint (by fun_prop), M.L.mint_cfg (by fun_prop)]
  --> ⊢ trace (M.L.I W.marks (W.sites c.K) (M.L.I W.marks (W.sites c.S ∪ W.sites d.S) fun x => M.piece W (W.sites c.K ∪ W.sites c.S) c.a c.n x * M.piece W (W.sites d.K ∪ W.sites d.S) d.a d.n x) fun x => (M.L.top, 0)) = trace (M.L.I W.marks (W.sites c.K) (fun x => M.half W c x * M.half W d x) fun x => (M.L.top, 0))
  · congr 2; funext x
    --> x : Cfg M.X  ⊢ M.L.I W.marks (W.sites c.S ∪ W.sites d.S) (fun x => …) x = M.half W c x * M.half W d x
    rw [M.L.I_union d3 (by fun_prop), half, ← M.L.I_mul _ (by fun_prop)]
    --> ⊢ M.L.I W.marks (W.sites c.S) (M.L.I W.marks (W.sites d.S) fun x => …) x = M.L.I W.marks (W.sites c.S) (fun x_1 => M.piece W (W.sites c.K ∪ W.sites c.S) c.a c.n x_1 * M.half W d x) x
    refine M.L.I_congr ∅ (by fun_prop) (by fun_prop) fun y hy => ?_
    --> y : Cfg M.X;  hy : Gen W.marks (W.sites c.S) ∅ x y
    --> ⊢ M.L.I W.marks (W.sites d.S) (fun x => …) y = M.piece W (W.sites c.K ∪ W.sites c.S) c.a c.n y * M.half W d x
    rw [half, ← M.L.loc_I (by fun_prop) (M.loc_piece hW hd) y x fun g hg => hy.out g (disjoint_left.1 d1 (h1 ▸ hg)),
      ← M.L.mul_I _ (by fun_prop)]
    --> ⊢ … = M.L.I W.marks (W.sites d.S) (fun x => … * M.piece W (W.sites d.K ∪ W.sites d.S) d.a d.n x) y
    refine M.L.I_congr ∅ (by fun_prop) (by fun_prop) fun z hz => ?_
    --> z : Cfg M.X;  hz : Gen W.marks (W.sites d.S) ∅ y z
    --> ⊢ M.piece W (W.sites c.K ∪ W.sites c.S) c.a c.n z * M.piece W (W.sites d.K ∪ W.sites d.S) d.a d.n z = … * M.piece W (W.sites d.K ∪ W.sites d.S) d.a d.n z
    rw [M.loc_piece hW hc z y fun g hg => hz.out g (disjoint_left.1 (by simp [d2, d3]) hg)]
  --> x : Cfg M.X;  hx : Gen W.marks (W.sites c.K ∪ (W.sites c.S ∪ W.sites d.S)) ∅ (fun x => (M.L.top, 0)) x
  --> ⊢ trace (ind (M.Ok W (W.sites c.K ∪ (W.sites c.S ∪ W.sites d.S)) x) • M.cyc W M.L.top x) = (M.piece W (W.sites c.K ∪ W.sites c.S) c.a c.n x * M.piece W (W.sites d.K ∪ W.sites d.S) d.a d.n x).trace
  rw [piece, piece, smul_mul_smul_comm, ← ind_and, h1, ← M.ok_free h4 h5 hx.mark, M.seg_congr h6 fun _ _ => rfl,
    ← M.seg_add hc.2.2.2.2.2]
  --> ⊢ … = trace (ind (M.Ok W (W.sites c.K ∪ (W.sites c.S ∪ W.sites d.S)) x) • M.seg W c.a (d.n + 1 + c.n) x)
  simp [cyc, M.loop_seg hc.2.2.2.2.1 h7]

theorem half_step (hW : K.WorldOk W) (h : c.Grows K W d) (hx : Marked W.marks (W.sites d.K) x) {z : Cfg M.X → Cfg M.X}
    (hz : Measurable z) (z1 : ∀ y, ∀ g ∈ W.sites c.K, z y g = y g) (z2 : ∀ y, ∀ g ∈ W.sites d.K, z y g = x g) :
    M.half W d x = mint (M.L.cfg W.marks (W.sites c.K)) fun y => ind (M.Ok W (W.sites c.K ∪ W.sites d.K) (z y)) •
      (M.seg W d.a 0 (z y) * M.half W c y * M.seg W (c.a + 1 + c.n) 0 (z y)) := by
  obtain ⟨hc, hd, h1, h2, h3, h4, h5⟩ := h
  --> hc : Cap.Ok K W c;  hd : Cap.Ok K W d;  h1 : d.S = c.K ||| c.S;  h2 : W.free c.S d.K = true
  --> h3 : W.free d.K c.S = true;  h4 : c.a = d.a + 1;  h5 : d.n = c.n + 2
  have d1 := W.sites_disjoint hc.1
  --> d1 : Disjoint (W.sites c.K) (W.sites c.S)
  have d2 := W.sites_disjoint hd.1
  --> d2 : Disjoint (W.sites d.K) (W.sites d.S)
  rw [h1, W.sites_or, disjoint_union_right] at d2
  --> d2 : Disjoint (W.sites d.K) (W.sites c.K) ∧ Disjoint (W.sites d.K) (W.sites c.S)
  rw [M.L.mint_cfg (by fun_prop), half, h1, W.sites_or, M.L.I_union d1 (by fun_prop)]
  --> ⊢ M.L.I W.marks (W.sites c.K) (M.L.I W.marks (W.sites c.S) (M.piece W (W.sites d.K ∪ (W.sites c.K ∪ W.sites c.S)) d.a d.n)) x = M.L.I W.marks (W.sites c.K) (fun y => …) fun x => (M.L.top, 0)
  refine M.L.I_congr' ∅ (by fun_prop) (by fun_prop) fun y y' hy _ y1 => ?_
  --> y y' : Cfg M.X;  hy : Gen W.marks (W.sites c.K) ∅ x y;  x✝ : ∀ h ∉ W.sites c.K, y' h = (M.L.top, 0)
  --> y1 : ∀ g ∈ W.sites c.K, y' g = y g
  --> ⊢ M.L.I W.marks (W.sites c.S) … y = ind (M.Ok W (W.sites c.K ∪ W.sites d.K) (z y')) • (M.seg W d.a 0 (z y') * M.half W c y' * M.seg W (c.a + 1 + c.n) 0 (z y'))
  rw [half, ← M.L.mul_I _ (by fun_prop), ← M.L.I_mul _ (by fun_prop), ← M.L.I_smul]
  --> ⊢ … = M.L.I W.marks (W.sites c.S) (fun x => … • (M.seg W d.a 0 (z y') * M.piece W (W.sites c.K ∪ W.sites c.S) c.a c.n x * M.seg W (c.a + 1 + c.n) 0 (z y'))) y'
  refine M.L.I_congr' ∅ (by fun_prop) (by fun_prop) fun u u' hu u1 u2 => ?_
  --> u u' : Cfg M.X;  hu : Gen W.marks (W.sites c.S) ∅ y u;  u1 : ∀ h ∉ W.sites c.S, u' h = y' h
  --> u2 : ∀ g ∈ W.sites c.S, u' g = u g
  --> ⊢ M.piece W … d.a d.n u = … • (M.seg W d.a 0 (z y') * M.piece W (W.sites c.K ∪ W.sites c.S) c.a c.n u' * M.seg W (c.a + 1 + c.n) 0 (z y'))
  have e1 : ∀ g ∈ W.sites c.K, u g = y g := fun g hg => hu.out g (disjoint_left.1 d1 hg)
  have e2 : ∀ g ∈ W.sites d.K, u g = x g := fun g hg =>
    (hu.out g (disjoint_left.1 d2.2 hg)).trans (hy.out g (disjoint_left.1 d2.1 hg))
  have e : ∀ g ∈ W.sites c.K ∪ W.sites d.K, z y' g = u g := by
    rw [forall_mem_union]; /-> ⊢ (∀ a ∈ W.sites c.K, z y' a = u a) ∧ ∀ a ∈ W.sites d.K, z y' a = u a -/ simp +contextual only [z1, z2, e1, e2, y1, implies_true, and_self]
  have e' := fun {a} (h : c.K.testBit (a % W.len) ∨ d.K.testBit (a % W.len)) => e _ (mem_union.2 (h.imp hW.mem hW.mem))
  --> e' : ∀ {a : ℕ}, c.K.testBit (a % W.len) = true ∨ d.K.testBit (a % W.len) = true → z y' (a % W.len) = u (a % W.len)
  rw [M.loc_ok _ _ e, M.seg_congr (x' := u) rfl, M.seg_congr (x := z y') (x' := u) rfl, M.loc_piece hW hc u' u
    (forall_mem_union.2 ⟨fun g hg => by rw [u1 g (disjoint_left.1 d1 hg), y1 g hg, e1 g hg], u2⟩), piece, piece,
    union_comm, union_assoc, M.ok_free h2 h3, show d.n = 0 + 1 + c.n + 1 + 0 by omega, M.seg_add, add_zero, ← h4,
    M.seg_add hc.2.2.2.2.2, and_comm, ind_and]
  --> ⊢ (ind (M.Ok W (W.sites c.K ∪ W.sites d.K) u) * ind (M.Ok W (W.sites c.K ∪ W.sites c.S) u)) • (M.seg W d.a 0 u * (M.seg W c.a c.n u * M.seg W (c.a + 1 + c.n) 0 u)) = ind (M.Ok W (W.sites c.K ∪ W.sites d.K) u) • (M.seg W d.a 0 u * ind (M.Ok W (W.sites c.K ∪ W.sites c.S) u) • M.seg W c.a c.n u * M.seg W (c.a + 1 + c.n) 0 u)
  · simp [mul_assoc, mul_smul]
  --> ⊢ W.Psd K.C ((d.a + 1 + 0) % W.len)
  · simpa [h4] using hc.2.2.2.2.1
  --> ⊢ Marked W.marks (W.sites c.K ∪ (W.sites c.S ∪ W.sites d.K)) u
  · simp +contextual only [Marked, forall_mem_union, e1, e2]
    --> ⊢ (∀ a ∈ W.sites c.K, (y a).2 < W.marks a) ∧ (∀ a ∈ W.sites c.S, (u a).2 < W.marks a) ∧ ∀ a ∈ W.sites d.K, (x a).2 < W.marks a
    exact ⟨hy.mark, hu.mark, hx⟩
  --> ⊢ ∀ i < 0 + 2, z y' ((c.a + 1 + c.n + i) % W.len) = u ((c.a + 1 + c.n + i) % W.len)
  all_goals intro i hi; apply e'; interval_cases i
  --> i : ℕ;  hi : 0 < 0 + 2
  --> ⊢ c.K.testBit ((c.a + 1 + c.n + 0) % W.len) = true ∨ d.K.testBit ((c.a + 1 + c.n + 0) % W.len) = true
  · exact .inl hc.2.2.2.1
  --> i : ℕ;  hi : 1 < 0 + 2
  --> ⊢ c.K.testBit ((c.a + 1 + c.n + 1) % W.len) = true ∨ d.K.testBit ((c.a + 1 + c.n + 1) % W.len) = true
  · exact .inr (by rw [← hd.2.2.2.1]; congr 2; /-> ⊢ c.a + 1 + c.n + 1 = d.a + 1 + d.n -/ omega)
  --> i : ℕ;  hi : 0 < 0 + 2
  --> ⊢ c.K.testBit ((d.a + 0) % W.len) = true ∨ d.K.testBit ((d.a + 0) % W.len) = true
  · exact .inr hd.2.2.1
  --> i : ℕ;  hi : 1 < 0 + 2
  --> ⊢ c.K.testBit ((d.a + 1) % W.len) = true ∨ d.K.testBit ((d.a + 1) % W.len) = true
  · exact .inl (h4 ▸ hc.2.2.1)

section
variable (h : K.IsoOk σ W W')
include h

theorem root_img {g : ℕ} (hg : g < W.len) (e : M.Img σ W x x' g) :
    M.root W' (σ.fwd g) (x' (σ.fwd g)) = M.root W g (x g) := by
  have k := h.site g e.dom
  --> k : K.SiteOk σ W W' g (σ.fwd g)
  simp only [root, e.eq, k.marks, e.mark, if_true]
  --> ⊢ M.G (K.C.b (W'.lab (W'.node (σ.fwd g) (x g).2) / 4)) (M.L.fl (W'.lab (W'.node (σ.fwd g) (x g).2)) (M.L.fl σ.act (x g).1)) = M.G (K.C.b (W.lab (W.node g (x g).2) / 4)) (M.L.fl (W.lab (W.node g (x g).2)) (x g).1)
  rcases k.lab _ e.mark hg with k | ⟨k, -⟩
  --> k : W'.lab (W'.node (σ.fwd g) (x g).2) = W.lab (W.node g (x g).2) ^^^ σ.act
  · rw [k, xor_div_four _ h.act, fl_xor, M.L.fl_fl]
  --> k : W'.lab (W'.node (σ.fwd g) (x g).2) ^^^ 1 = W.lab (W.node g (x g).2) ^^^ σ.act
  · rw [← Nat.xor_xor_cancel_right (W'.lab _) 1, k, xor_div_four _ (by simp), xor_div_four _ h.act, fl_xor, fl_xor]
    --> ⊢ M.G … (M.L.fl (W.lab (W.node g (x g).2)) (M.L.fl σ.act (M.L.fl 1 (M.L.fl σ.act (x g).1)))) = M.G (K.C.b (W.lab (W.node g (x g).2) / 4)) …
    congr 2; /-> ⊢ M.L.fl σ.act (M.L.fl 1 (M.L.fl σ.act (x g).1)) = (x g).1 -/ exact M.L.fl_fl ..

theorem seg_img {a n : ℕ} (e : ∀ i < n + 2, M.Img σ W x x' ((a + i) % W.len)) :
    M.seg W' (σ.fwd (if σ.act.testBit 0 then (a + 1 + n) % W.len else a % W.len)) n x' = tp σ.act (M.seg W a n x) := by
  have lt := fun a => Nat.mod_lt a h.src.pos
  --> lt : ∀ (a : ℕ), a % W.len < W.len
  have e0 : M.Img σ W x x' (a % W.len) := e 0 (by simp)
  have e1 : ∀ i ≤ n, M.Img σ W x x' ((a + 1 + i) % W.len) := fun i hi => add_assoc a 1 i ▸ e _ (by omega)
  have e2 := e1 n le_rfl
  --> e2 : M.Img σ W x x' ((a + 1 + n) % W.len)
  have md := fun {a} (e : M.Img σ W x x' (a % W.len)) => Nat.mod_eq_of_lt ((h.site _ e.dom).ring.2 (lt _))
  --> md : ∀ {a : ℕ}, M.Img σ W x x' (a % W.len) → σ.fwd (a % W.len) % W'.len = σ.fwd (a % W.len)
  have nx := h.along (a := a) (fun i hi => (e i hi).dom) (n + 1) (by simp)
  --> nx : (σ.fwd (if σ.act.testBit 0 = true then (a + (n + 2 - 1)) % W.len else a % W.len) + (n + 1)) % W'.len = σ.fwd ((a + if σ.act.testBit 0 = true then n + 2 - 1 - (n + 1) else n + 1) % W.len)
  simp only [show n + 2 - 1 = n + 1 from rfl, Nat.sub_self] at nx
  --> nx : (σ.fwd (if σ.act.testBit 0 = true then (a + (n + 1)) % W.len else a % W.len) + (n + 1)) % W'.len = σ.fwd ((a + if σ.act.testBit 0 = true then 0 else n + 1) % W.len)
  simp only [add_comm n 1, ← add_assoc] at nx
  --> nx : (σ.fwd (if σ.act.testBit 0 = true then (a + 1 + n) % W.len else a % W.len) + 1 + n) % W'.len = σ.fwd ((a + if σ.act.testBit 0 = true then 0 else 1 + n) % W.len)
  unfold tp seg
  split_ifs at nx ⊢ with hσ <;> simp only [← add_assoc, add_zero] at nx <;>
    simp only [nx, md e0, md e2, M.root_img h (lt _) e0, M.root_img h (lt _) e2] <;> rw [e0.eq, e2.eq]
  --> hσ : σ.act.testBit 0 = true;  nx : (σ.fwd ((a + 1 + n) % W.len) + 1 + n) % W'.len = σ.fwd (a % W.len)
  --> ⊢ (long)
  · rw [h.walk_rev M hσ ((h.site _ e2.dom).rev (lt _) hσ).2.1 _ fun i hi => e1 i hi.le]
    --> ⊢ M.root W ((a + 1 + n) % W.len) (x ((a + 1 + n) % W.len)) * (M.walk W x n (a + 1) (x (a % W.len)).1 (x ((a + 1 + n) % W.len)).1)ᵀ * (M.root W (a % W.len) (x (a % W.len)))ᵀ = (M.root W (a % W.len) (x (a % W.len)) * M.walk W x n (a + 1) (x (a % W.len)).1 (x ((a + 1 + n) % W.len)).1 * (M.root W ((a + 1 + n) % W.len) (x ((a + 1 + n) % W.len)))ᵀ)ᵀ
    · simp [mul_assoc]
    --> ⊢ ∀ (k : ℕ), n = k + 1 → (σ.fwd ((a + 1 + n) % W.len) + 1) % W'.len = σ.fwd ((a + 1 + k) % W.len)
    rintro n rfl
    --> e : ∀ i < n + 1 + 2, M.Img σ W x x' ((a + i) % W.len)
    --> e1 : ∀ i ≤ n + 1, M.Img σ W x x' ((a + 1 + i) % W.len)
    --> e2 : M.Img σ W x x' ((a + 1 + (n + 1)) % W.len)
    --> nx : (σ.fwd ((a + 1 + (n + 1)) % W.len) + 1 + (n + 1)) % W'.len = σ.fwd (a % W.len)
    --> ⊢ (σ.fwd ((a + 1 + (n + 1)) % W.len) + 1) % W'.len = σ.fwd ((a + 1 + n) % W.len)
    have k := ((h.site _ (e1 n (by simp)).dom).rev (lt _) hσ).2.2
    --> k : σ.dom.testBit (((a + 1 + n) % W.len + 1) % W.len) = true → (σ.fwd (((a + 1 + n) % W.len + 1) % W.len) + 1) % W'.len = σ.fwd ((a + 1 + n) % W.len)
    rw [Nat.mod_add_mod] at k
    --> k : σ.dom.testBit ((a + 1 + n + 1) % W.len) = true → (σ.fwd ((a + 1 + n + 1) % W.len) + 1) % W'.len = σ.fwd ((a + 1 + n) % W.len)
    exact k (W.mem_sites.1 e2.dom).2
  --> hσ : ¬σ.act.testBit 0 = true;  nx : (σ.fwd (a % W.len) + 1 + n) % W'.len = σ.fwd ((a + 1 + n) % W.len)
  --> ⊢ (long)
  · have k := (h.site _ e0.dom).fwd (lt _) hσ
    --> k : W'.bond (σ.fwd (a % W.len)) = K.du σ.act (W.bond (a % W.len)) ∧ W'.bond ((σ.fwd (a % W.len) + 1) % W'.len) = K.du σ.act (W.bond ((a % W.len + 1) % W.len)) ∧ (σ.dom.testBit ((a % W.len + 1) % W.len) = true → (σ.fwd (a % W.len) + 1) % W'.len = σ.fwd ((a % W.len + 1) % W.len))
    --> ⊢ (long)
    rw [Nat.mod_add_mod] at k
    --> k : … ∧ … = K.du σ.act (W.bond ((a + 1) % W.len)) ∧ (σ.dom.testBit ((a + 1) % W.len) = true → (σ.fwd (a % W.len) + 1) % W'.len = σ.fwd ((a + 1) % W.len))
    --> ⊢ (long)
    rw [h.walk_fwd M hσ k.2.1 (fun _ => k.2.2 (W.mem_sites.1 (e 1 (by simp)).dom).2) fun i hi => e1 i hi.le]

theorem img_get {g : ℕ} (hS : S ⊆ W.sites σ.dom) (hx : Marked W'.marks (S.image σ.fwd) x') (hg : g ∈ S)
    (e : x g = M.L.get σ.fwd σ.act S x' g) : M.Img σ W x x' g :=
  ⟨hS hg, by simpa [e, Line.get, hg, (h.site g (hS hg)).marks] using hx _ (mem_image_of_mem _ hg),
    by simp [e, Line.get, hg]⟩

theorem src_iso (hS : S ⊆ W.sites σ.dom) : M.L.Src W'.marks (S.image σ.fwd) (M.L.get σ.fwd σ.act S) (M.L.cfg W.marks S) :=
  M.L.src_get _ _ (fun _ a _ b => h.inj (hS a) (hS b)) fun g hg => (h.site g (hS hg)).marks

theorem half_img (hc : c.Ok K W) (hσ : c.Maps K σ) (hx : Marked W'.marks ((W.sites c.K).image σ.fwd) x) :
    M.half W' (c.map K W σ) x = tp σ.act (M.half W c (M.L.get σ.fwd σ.act (W.sites c.K) x)) := by
  have hS := h.maps hσ.1
  --> hS : K.Maps σ c.S (K.image σ c.S)
  have hK := h.maps hσ.2
  --> hK : K.Maps σ c.K (K.image σ c.K)
  simp only [half, Cap.map, ← M.L.I_tp, sites_img h hS, sites_img h hK, ← image_union]
  --> ⊢ M.L.I W'.marks (image σ.fwd (W.sites c.S)) (M.piece W' (image σ.fwd (W.sites c.K ∪ W.sites c.S)) (σ.fwd (if σ.act.testBit 0 = true then (c.a + 1 + c.n) % W.len else c.a % W.len)) c.n) x = M.L.I W.marks (W.sites c.S) (fun x => tp σ.act (M.piece W (W.sites c.K ∪ W.sites c.S) c.a c.n x)) …
  refine M.L.I_relabel _ σ.act ∅ (fun g hg k hk => h.inj (sites_dom hS hg) (sites_dom hS hk))
    (fun g hg => (h.site g (sites_dom hS hg)).marks) (by fun_prop) (by fun_prop) fun y y' hy h1 h2 => ?_
  --> y y' : Cfg M.X;  hy : Gen W.marks (W.sites c.S) ∅ (M.L.get σ.fwd σ.act (W.sites c.K) x) y
  --> h1 : ∀ h ∉ image σ.fwd (W.sites c.S), y' h = x h
  --> h2 : ∀ g ∈ W.sites c.S, y' (σ.fwd g) = (M.L.fl σ.act (y g).1, (y g).2)
  --> ⊢ M.piece W' … … c.n y' = tp σ.act (M.piece W (W.sites c.K ∪ W.sites c.S) c.a c.n y)
  have k : ∀ g ∈ W.sites c.K ∪ W.sites c.S, M.Img σ W y y' g := by
    refine forall_mem_union.2 ⟨fun g hg => ?_, fun g hg => ⟨sites_dom hS hg, hy.mark g hg, h2 g hg⟩⟩
    --> g : ℕ;  hg : g ∈ W.sites c.K
    have n := disjoint_left.1 (W.sites_disjoint hc.1) hg
    --> n : g ∉ W.sites c.S
    have e := M.img_get h (fun _ => sites_dom hK) hx hg (hy.out g n)
    --> e : M.Img σ W y x g
    exact ⟨e.dom, e.mark, (h1 _ (by rwa [← sites_img h hS, mem_img h hS e.dom])).trans e.eq⟩
  rw [piece, piece, tp_smul, M.ok_img h k, M.seg_img h fun i hi => k _ (W.sites_or .. ▸ h.src.mem (hc.2.1 i hi))]

end

theorem get_congr {τ : Iso} (h : ∀ g ∈ S, τ.fwd g = σ.fwd g) (e : τ.act = σ.act ^^^ 1) :
    M.L.get τ.fwd τ.act S x = M.L.get σ.fwd σ.act S x := by
  funext g; simp +contextual only [Line.get, h, e, fl_xor]; /-> g : ℕ  ⊢ (if g ∈ S then (M.L.fl σ.act (M.L.fl 1 (x (σ.fwd g)).1), (x (σ.fwd g)).2) else (M.L.top, 0)) = if g ∈ S then (M.L.fl σ.act (x (σ.fwd g)).1, (x (σ.fwd g)).2) else (M.L.top, 0) -/ rfl

theorem patch_double (hK : K.Static) {w : ℕ} {D : Double} (hc : c.Ok K (K.world w)) (h : D.Ok K w c) :
    M.patch (K.world D.w) = ∫ x, trace (M.half (K.world w) c x * (M.half (K.world w) c x)ᵀ)
      ∂M.L.cfg (K.world w).marks ((K.world w).sites c.K) := by
  obtain ⟨hσ, hτ, h1, h2, h3, h4, h5⟩ := h
  --> hσ : K.Arrow D.s w D.w;  hτ : K.Arrow D.t w D.w;  h1 : Cap.Maps K c (K.iso D.s)
  --> h2 : Cap.Maps K c (K.iso D.t)
  --> h3 : Cap.Meets K (K.world D.w) (Cap.map K (K.world w) c (K.iso D.s)) (Cap.map K (K.world w) c (K.iso D.t))
  --> h4 : (K.iso D.t).act = (K.iso D.s).act ^^^ 1
  --> h5 : ∀ g ∈ (K.world w).sites c.K, (K.iso D.t).fwd g = (K.iso D.s).fwd g
  replace hσ := hK.arrow hσ
  --> hσ : K.IsoOk (K.iso D.s) (K.world w) (K.world D.w)
  rw [M.patch_cut hσ.dst h3, integral_comp_bdd (M.src_iso hσ fun _ => sites_dom (hσ.maps h1.2)).law (by fun_prop),
    show (K.world D.w).sites (Cap.map ..).K = _ from sites_img hσ (hσ.maps h1.2)]
  refine integral_congr_ae ((M.L.ae_marked _ _).mono fun x hx => ?_)
  --> x : Cfg M.X;  hx : Marked (K.world D.w).marks (image (K.iso D.s).fwd ((K.world w).sites c.K)) x
  --> ⊢ (fun x => (M.half (K.world D.w) (Cap.map K (K.world w) c (K.iso D.s)) x * M.half (K.world D.w) (Cap.map K (K.world w) c (K.iso D.t)) x).trace) x = (fun x => (M.half (K.world w) c (M.L.get (K.iso D.s).fwd (K.iso D.s).act ((K.world w).sites c.K) x) * (M.half (K.world w) c (M.L.get (K.iso D.s).fwd (K.iso D.s).act ((K.world w).sites c.K) x))ᵀ).trace) x
  simp only [M.half_img hσ hc h1 hx, M.half_img (hK.arrow hτ) hc h2 (image_congr h5 ▸ hx), M.get_congr h5 h4]
  --> ⊢ (tp (K.iso D.s).act … * tp (K.iso D.t).act (M.half (K.world w) c (M.L.get (K.iso D.s).fwd (K.iso D.s).act ((K.world w).sites c.K) x))).trace = (M.half (K.world w) c (M.L.get (K.iso D.s).fwd (K.iso D.s).act ((K.world w).sites c.K) x) * (M.half (K.world w) c (M.L.get (K.iso D.s).fwd (K.iso D.s).act ((K.world w).sites c.K) x))ᵀ).trace
  simp only [h4, tp, Nat.testBit_xor]
  cases (K.iso D.s).act.testBit 0
  exacts [rfl, trace_mul_comm _ _]

abbrev Col := (Fin M.N × Fin M.N) × Cfg M.X

abbrev col (W : World) (S : Finset ℕ) : Measure M.Col := (Measure.count.prod .count).prod (M.L.cfg W.marks S)

def mix (S : Finset ℕ) (x y : Cfg M.X) : Cfg M.X := fun g => if g ∈ S then x g else y g

@[fun_prop] theorem meas_mix {x y : Y → Cfg M.X} (hx : Measurable x) (hy : Measurable y) :
    Measurable fun p => M.mix S (x p) (y p) := measurable_pi_lambda _ fun _ => .ite (.const _) hx.eval hy.eval

/-- The kernel between the columns `S` and `T`. The ring leaves `S` at `a`, and `T` at `b`. -/
def ker (W : World) (S T : Finset ℕ) (a b : ℕ) (p q : M.Col) : ℝ :=
  ind (M.Ok W (S ∪ T) (M.mix S p.2 q.2)) *
    (entry (M.seg W a 0 (M.mix S p.2 q.2)) p.1.1 q.1.1 * entry (M.seg W b 0 (M.mix S p.2 q.2)) q.1.2 p.1.2)

def strip (X : Cross) (n : ℕ) [NeZero n] : ℝ :=
  zags (M.col (K.world X.w) ((K.world X.w).sites X.a.K)) (M.col (K.world X.w) ((K.world X.w).sites X.b.K))
    (M.ker (K.world X.w) ((K.world X.w).sites X.a.K) ((K.world X.w).sites X.b.K) (X.a.a + 1 + X.a.n) X.a'.a) n

theorem rate_cross (hK : K.Static) {X : Cross} (h : X.Ok K) :
    ∃ η y, Rate (fun k => M.strip X (2 ^ k)) (M.patch (K.world X.aa.w)) (M.patch (K.world X.bb.w)) (M.patch (K.world X.w))
      (M.patch (K.world X.aa'.w)) (M.patch (K.world X.bb'.w)) η y := by
  obtain ⟨ha, hb, hm, h1, h2, k1, k2, k3, k4⟩ := h
  --> ha : Cap.Grows K (K.world X.w) X.a X.a';  hb : Cap.Grows K (K.world X.w) X.b X.b'
  --> hm : Cap.Meets K (K.world X.w) X.a X.b';  h1 : X.a'.K = X.b.K
  --> h2 : (X.b.a + 1 + X.b.n) % (K.world X.w).len = X.a'.a % (K.world X.w).len
  --> k1 : Double.Ok K X.w X.a X.aa;  k2 : Double.Ok K X.w X.b X.bb;  k3 : Double.Ok K X.w X.a' X.aa'
  --> k4 : Double.Ok K X.w X.b' X.bb'
  have hW := (hK.arrow k1.1).src
  --> hW : K.WorldOk (K.world X.w)
  have h3 := hm.2.2.1
  --> h3 : X.b'.K = X.a.K
  rw [M.patch_double hK ha.1 k1, M.patch_double hK hb.1 k2, M.patch_double hK ha.2.1 k3, M.patch_double hK hb.2.1 k4,
    M.patch_cut hW hm, h1, h3]
  unfold strip at *
  generalize K.world X.w = W at *
  --> W : World;  ha : Cap.Grows K W X.a X.a';  hb : Cap.Grows K W X.b X.b';  hm : Cap.Meets K W X.a X.b'
  --> h2 : (X.b.a + 1 + X.b.n) % W.len = X.a'.a % W.len;  hW : K.WorldOk W  ⊢ (long)
  have d := W.sites_disjoint ha.2.1.1
  --> d : Disjoint (W.sites X.a'.K) (W.sites X.a'.S)  ⊢ (long)
  rw [ha.2.2.1, W.sites_or, disjoint_union_right, h1] at d
  --> d : Disjoint (W.sites X.b.K) (W.sites X.a.K) ∧ Disjoint (W.sites X.b.K) (W.sites X.a.S)  ⊢ (long)
  obtain ⟨η, y, h⟩ := rate (μ := M.col W (W.sites X.a.K)) (ν := M.col W (W.sites X.b.K))
    (F := M.ker W (W.sites X.a.K) (W.sites X.b.K) (X.a.a + 1 + X.a.n) X.a'.a)
    (f := fun p => entry (M.half W X.a p.2) p.1.2 p.1.1) (g := fun p => entry (M.half W X.b p.2) p.1.1 p.1.2)
    (by unfold ker; fun_prop) (by fun_prop) (by fun_prop)
  --> η y : ℝ  ⊢ (long)
  refine ⟨η, y, ?_⟩
  generalize hf : op (M.col W (W.sites X.a.K)) _ _ = f at h
  --> f : M.Col → ℝ
  --> hf : (op (M.col W (W.sites X.a.K)) (flip (M.ker W (W.sites X.a.K) (W.sites X.b.K) (X.a.a + 1 + X.a.n) X.a'.a)) fun p => entry (M.half W X.a p.2) p.1.2 p.1.1) = f
  --> ⊢ (long)
  generalize hg : op (M.col W (W.sites X.b.K)) _ _ = g at h
  --> g : M.Col → ℝ
  --> hg : (op (M.col W (W.sites X.b.K)) (M.ker W (W.sites X.a.K) (W.sites X.b.K) (X.a.a + 1 + X.a.n) X.a'.a) fun p => entry (M.half W X.b p.2) p.1.1 p.1.2) = g
  --> ⊢ (long)
  have bf : Bdd f := by subst hf; unfold ker flip; /-> ⊢ Bdd (op (M.col W (W.sites X.a.K)) (fun b a => (fun p q => ind (M.Ok W (W.sites X.a.K ∪ W.sites X.b.K) (M.mix (W.sites X.a.K) p.2 q.2)) * (entry (M.seg W (X.a.a + 1 + X.a.n) 0 (M.mix (W.sites X.a.K) p.2 q.2)) p.1.1 q.1.1 * entry (M.seg W X.a'.a 0 (M.mix (W.sites X.a.K) p.2 q.2)) q.1.2 p.1.2)) a b) fun p => entry (M.half W X.a p.2) p.1.2 p.1.1) -/ fun_prop
  have bg : Bdd g := by subst hg; unfold ker; /-> ⊢ Bdd (op (M.col W (W.sites X.b.K)) (fun p q => ind (M.Ok W (W.sites X.a.K ∪ W.sites X.b.K) (M.mix (W.sites X.a.K) p.2 q.2)) * (entry (M.seg W (X.a.a + 1 + X.a.n) 0 (M.mix (W.sites X.a.K) p.2 q.2)) p.1.1 q.1.1 * entry (M.seg W X.a'.a 0 (M.mix (W.sites X.a.K) p.2 q.2)) q.1.2 p.1.2)) fun p => entry (M.half W X.b p.2) p.1.1 p.1.2) -/ fun_prop
  have ef := (M.L.ae_marked W.marks (W.sites X.b.K)).mono fun x hx i j => show f ((i, j), x) = M.half W X.a' x j i by
    rw [← hf, M.half_step hW ha (h1 ▸ hx) (z := (M.mix (W.sites X.a.K) · x)) (by fun_prop) (fun _ _ h => if_pos h)
      fun _ _ h => if_neg (disjoint_left.1 d.1 (h1 ▸ h))]
    --> ⊢ op (M.col W (W.sites X.a.K)) (flip (M.ker W (W.sites X.a.K) (W.sites X.b.K) (X.a.a + 1 + X.a.n) X.a'.a)) (fun p => entry (M.half W X.a p.2) p.1.2 p.1.1) ((i, j), x) = mint (M.L.cfg W.marks (W.sites X.a.K)) (fun y => ind (M.Ok W (W.sites X.a.K ∪ W.sites X.a'.K) (M.mix (W.sites X.a.K) y x)) • (M.seg W X.a'.a 0 (M.mix (W.sites X.a.K) y x) * M.half W X.a y * M.seg W (X.a.a + 1 + X.a.n) 0 (M.mix (W.sites X.a.K) y x))) j i
    refine (integral_count_prod (by unfold ker flip; fun_prop)).trans (congrArg (integral _) (funext fun y => ?_))
    --> y : Cfg M.X  ⊢ ∑ i_1, ∑ j_1, flip … ((i, j), x) ((i_1, j_1), y) * … ((i_1, j_1), y) = … y j i
    simp only [flip, ker, entry, h1, Matrix.smul_apply, Matrix.mul_apply, smul_eq_mul, sum_mul, mul_sum]
    exact sum_congr rfl fun _ _ => sum_congr rfl fun _ _ => by ring
  --> ef : ∀ᵐ (x : Cfg M.X) ∂M.L.cfg W.marks (W.sites X.b.K), ∀ (i j : Fin M.N), f ((i, j), x) = M.half W X.a' x j i
  --> ⊢ (long)
  have eg := (M.L.ae_marked W.marks (W.sites X.a.K)).mono fun x hx i j => show g ((i, j), x) = M.half W X.b' x i j by
    rw [← hg, M.half_step hW hb (h3 ▸ hx) (z := M.mix (W.sites X.a.K) x) (by fun_prop)
      (fun _ _ h => if_neg (disjoint_left.1 d.1 h)) fun _ _ h => if_pos (h3 ▸ h)]
    --> ⊢ op (M.col W (W.sites X.b.K)) (M.ker W (W.sites X.a.K) (W.sites X.b.K) (X.a.a + 1 + X.a.n) X.a'.a) (fun p => entry (M.half W X.b p.2) p.1.1 p.1.2) ((i, j), x) = mint (M.L.cfg W.marks (W.sites X.b.K)) (fun y => ind (M.Ok W (W.sites X.b.K ∪ W.sites X.b'.K) (M.mix (W.sites X.a.K) x y)) • (M.seg W X.b'.a 0 (M.mix (W.sites X.a.K) x y) * M.half W X.b y * M.seg W (X.b.a + 1 + X.b.n) 0 (M.mix (W.sites X.a.K) x y))) i j
    refine (integral_count_prod (by unfold ker; fun_prop)).trans (congrArg (integral _) (funext fun y => ?_))
    --> y : Cfg M.X
    --> ⊢ ∑ i_1, ∑ j_1, M.ker W (W.sites X.a.K) (W.sites X.b.K) (X.a.a + 1 + X.a.n) X.a'.a ((i, j), x) ((i_1, j_1), y) * … ((i_1, j_1), y) = … y i j
    simp only [ker, entry, h3, Matrix.smul_apply, Matrix.mul_apply, smul_eq_mul, sum_mul, mul_sum]
    rw [sum_comm, union_comm, M.seg_congr h2 fun _ _ => rfl, M.seg_congr hm.2.2.2.2.2.2.2.1 fun _ _ => rfl]
    exact sum_congr rfl fun _ _ => sum_congr rfl fun _ _ => by ring
  --> eg : ∀ᵐ (x : Cfg M.X) ∂M.L.cfg W.marks (W.sites X.a.K), ∀ (i j : Fin M.N), g ((i, j), x) = M.half W X.b' x i j
  --> ⊢ (long)
  clear hf hg
  convert h using 1 <;> refine .trans (integral_congr_ae ?_) (integral_count_prod (by fun_prop)).symm
  --> ⊢ (fun x => (M.half W X.a x * (M.half W X.a x)ᵀ).trace) =ᵐ[M.L.cfg W.marks (W.sites X.a.K)] fun a => ∑ i, ∑ j, (fun p => entry (M.half W X.a p.2) p.1.2 p.1.1) ((i, j), a) * (fun p => entry (M.half W X.a p.2) p.1.2 p.1.1) ((i, j), a)
  · exact .of_forall fun x => by dsimp only; rw [sum_comm]; /-> x : Cfg M.X  ⊢ … = ∑ y, ∑ x_1, entry (M.half W X.a x) y x_1 * entry (M.half W X.a x) y x_1 -/ rfl
  --> ⊢ (fun x => (M.half W X.b x * (M.half W X.b x)ᵀ).trace) =ᵐ[M.L.cfg W.marks (W.sites X.b.K)] fun a => ∑ i, ∑ j, (fun p => entry (M.half W X.b p.2) p.1.1 p.1.2) ((i, j), a) * (fun p => entry (M.half W X.b p.2) p.1.1 p.1.2) ((i, j), a)
  · rfl
  --> ⊢ (fun x => (M.half W X.a x * M.half W X.b' x).trace) =ᵐ[M.L.cfg W.marks (W.sites X.a.K)] fun a => ∑ i, ∑ j, (fun p => entry (M.half W X.a p.2) p.1.2 p.1.1) ((i, j), a) * g ((i, j), a)
  · exact eg.mono fun x e => by simp only [e]; rw [sum_comm]; /-> x : Cfg M.X;  e : ∀ (i j : Fin M.N), g ((i, j), x) = M.half W X.b' x i j  ⊢ (M.half W X.a x * M.half W X.b' x).trace = ∑ y, ∑ x_1, entry (M.half W X.a x) y x_1 * M.half W X.b' x x_1 y -/ rfl
  --> ⊢ (fun x => (M.half W X.a' x * (M.half W X.a' x)ᵀ).trace) =ᵐ[M.L.cfg W.marks (W.sites X.b.K)] fun a => ∑ i, ∑ j, f ((i, j), a) * f ((i, j), a)
  · exact ef.mono fun x e => by simp only [e]; rw [sum_comm]; /-> x : Cfg M.X;  e : ∀ (i j : Fin M.N), f ((i, j), x) = M.half W X.a' x j i  ⊢ (M.half W X.a' x * (M.half W X.a' x)ᵀ).trace = ∑ y, ∑ x_1, M.half W X.a' x y x_1 * M.half W X.a' x y x_1 -/ rfl
  --> ⊢ (fun x => (M.half W X.b' x * (M.half W X.b' x)ᵀ).trace) =ᵐ[M.L.cfg W.marks (W.sites X.a.K)] fun a => ∑ i, ∑ j, g ((i, j), a) * g ((i, j), a)
  · exact eg.mono fun x e => by simp only [e]; /-> x : Cfg M.X;  e : ∀ (i j : Fin M.N), g ((i, j), x) = M.half W X.b' x i j  ⊢ (M.half W X.b' x * (M.half W X.b' x)ᵀ).trace = ∑ x_1, ∑ x_2, M.half W X.b' x x_1 x_2 * M.half W X.b' x x_1 x_2 -/ rfl

end Model
end
end Exact
end

section -- Exact.Ladder
/-! A trial function made of half links, and its three moments as rings of ladders. -/
set_option maxHeartbeats 200000

namespace Exact
open Temple MeasureTheory Finset
noncomputable section

variable {C D U V U' V' : Type} [MeasurableSpace C] [MeasurableSpace D] [MeasurableSpace U] [MeasurableSpace V]
  [MeasurableSpace U'] [MeasurableSpace V'] {γ : Measure C} {δ : Measure D} (μ : Measure U) (ν : Measure V)
  (μ' : Measure U') (ν' : Measure V') [IsFiniteMeasure γ] [IsFiniteMeasure δ] [IsFiniteMeasure μ]
  [IsFiniteMeasure ν] [IsFiniteMeasure μ'] [IsFiniteMeasure ν'] {n : ℕ} [NeZero n]

theorem integral_copies_prod {G : (Fin n → U × V) → ℝ} (hG : Bdd G) :
    ∫ a, G a ∂copies (μ.prod ν) n = ∫ a, ∫ b, G (fun i => (a i, b i)) ∂copies ν n ∂copies μ n := by
  have h := (measurePreserving_arrowProdEquivProdArrow U V (Fin n) (fun _ => μ) fun _ => ν).symm
  --> h : MeasurePreserving (⇑(MeasurableEquiv.arrowProdEquivProdArrow U V (Fin n)).symm) ((Measure.pi fun i => μ).prod (Measure.pi fun i => ν)) (Measure.pi fun i => μ.prod ν)
  rw [← h.integral_comp', integral_prod _ (hG.comp h.measurable).integrable]
  --> ⊢ (∫ (x : Fin n → U), ∫ (y : Fin n → V), G ((MeasurableEquiv.arrowProdEquivProdArrow U V (Fin n)).symm (x, y)) ∂Measure.pi fun i => ν ∂Measure.pi fun i => μ) = …
  rfl

def wing (f : C × U → D × V → ℝ) (c : Fin n → C) (d : Fin n → D) : ℝ :=
  ∫ u, ∫ v, zag f (fun i => (c i, u i)) (fun i => (d i, v i)) ∂copies ν n ∂copies μ n

theorem zags_prod {f : C × U → D × V → ℝ} (hf : Bdd fun p : _ × _ => f p.1 p.2) :
    zags (γ.prod μ) (δ.prod ν) f n = ∫ c, ∫ d, wing μ ν f c d ∂copies δ n ∂copies γ n := by
  rw [zags, integral_copies_prod _ _ (.integral (bdd_zag hf measurable_fst measurable_snd))]
  --> ⊢ ∫ (a : Fin n → C), ∫ (b : Fin n → U), ∫ (y : Fin n → D × V), zag f (fun i => (a i, b i)) y ∂copies (δ.prod ν) n ∂copies μ n ∂copies γ n = …
  simp only [integral_copies_prod _ _ (bdd_zag hf measurable_const measurable_id')]
  --> ⊢ ∫ (a : Fin n → C), ∫ (b : Fin n → U), ∫ (a_1 : Fin n → D), ∫ (b_1 : Fin n → V), zag f (fun i => (a i, b i)) fun i => (a_1 i, b_1 i) ∂copies ν n ∂copies δ n ∂copies μ n ∂copies γ n = …
  exact congrArg (integral _) (funext fun c => Bdd.swap (.integral (bdd_zag hf (by fun_prop) (by fun_prop))))

def ladder (g : C → D → ℝ) (f : C × U → D × V → ℝ) (f' : C × U' → D × V' → ℝ) (x : C × U × U') (y : D × V × V') : ℝ :=
  g x.1 y.1 * (f (x.1, x.2.1) (y.1, y.2.1) * f' (x.1, x.2.2) (y.1, y.2.2))

section
variable {g : C → D → ℝ} {f : C × U → D × V → ℝ} {f' : C × U' → D × V' → ℝ} (hg : Bdd fun p : _ × _ => g p.1 p.2)
  (hf : Bdd fun p : _ × _ => f p.1 p.2) (hf' : Bdd fun p : _ × _ => f' p.1 p.2)
include hg hf hf'

theorem bdd_ladder : Bdd fun p : _ × _ => ladder g f f' p.1 p.2 := by unfold ladder; /-> ⊢ Bdd fun p => g p.1.1 p.2.1 * (f (p.1.1, p.1.2.1) (p.2.1, p.2.2.1) * f' (p.1.1, p.1.2.2) (p.2.1, p.2.2.2)) -/ fun_prop

theorem zags_ladder : zags (γ.prod (μ.prod μ')) (δ.prod (ν.prod ν')) (ladder g f f') n =
    ∫ c, ∫ d, zag g c d * (wing μ ν f c d * wing μ' ν' f' c d) ∂copies δ n ∂copies γ n := by
  have h := bdd_ladder hg hf hf'
  --> h : Bdd fun p => ladder g f f' p.1 p.2
  rw [zags_prod _ _ h]
  --> ⊢ ∫ (c : Fin n → C), ∫ (d : Fin n → D), wing (μ.prod μ') (ν.prod ν') (ladder g f f') c d ∂copies δ n ∂copies γ n = …
  refine congrArg (integral _) (funext fun c => congrArg (integral _) (funext fun d => ?_))
  --> c : Fin n → C;  d : Fin n → D
  --> ⊢ wing (μ.prod μ') (ν.prod ν') (ladder g f f') c d = zag g c d * (wing μ ν f c d * wing μ' ν' f' c d)
  rw [wing, integral_copies_prod, wing, ← integral_mul_const, ← integral_const_mul]
  case hG => exact .integral (bdd_zag h (by fun_prop) (by fun_prop))
  --> ⊢ ∫ (a : Fin n → U), ∫ (b : Fin n → U'), ∫ (v : Fin n → V × V'), zag (ladder g f f') (fun i => (c i, (fun i => (a i, b i)) i)) fun i => (d i, v i) ∂copies (ν.prod ν') n ∂copies μ' n ∂copies μ n = ∫ (a : Fin n → U), zag g c d * ((∫ (v : Fin n → V), zag f (fun i => (c i, a i)) fun i => (d i, v i) ∂copies ν n) * wing μ' ν' f' c d) ∂copies μ n
  refine congrArg (integral _) (funext fun u => ?_)
  --> u : Fin n → U
  --> ⊢ ∫ (b : Fin n → U'), ∫ (v : Fin n → V × V'), zag (ladder g f f') (fun i => (c i, (fun i => (u i, b i)) i)) fun i => (d i, v i) ∂copies (ν.prod ν') n ∂copies μ' n = zag g c d * ((∫ (v : Fin n → V), zag f (fun i => (c i, u i)) fun i => (d i, v i) ∂copies ν n) * wing μ' ν' f' c d)
  rw [wing, ← integral_const_mul, ← integral_const_mul]
  --> ⊢ … = ∫ (a : Fin n → U'), zag g c d * (… * ∫ (v : Fin n → V'), zag f' (fun i => (c i, a i)) fun i => (d i, v i) ∂copies ν' n) ∂copies μ' n
  refine congrArg (integral _) (funext fun u' => ?_)
  --> u' : Fin n → U'
  --> ⊢ ∫ (v : Fin n → V × V'), zag (ladder g f f') (fun i => (c i, (fun i => (u i, u' i)) i)) fun i => (d i, v i) ∂copies (ν.prod ν') n = zag g c d * (… * ∫ (v : Fin n → V'), zag f' (fun i => (c i, u' i)) fun i => (d i, v i) ∂copies ν' n)
  rw [integral_copies_prod, ← integral_mul_const]
  case hG => exact bdd_zag h (by fun_prop) (by fun_prop)
  --> ⊢ ∫ (a : Fin n → V), ∫ (b : Fin n → V'), zag (ladder g f f') … fun i => (d i, (fun i => (a i, b i)) i) ∂copies ν' n ∂copies ν n = zag g c d * ∫ (a : Fin n → V), (zag f (fun i => (c i, u i)) fun i => (d i, a i)) * … ∂copies ν n
  simp only [← integral_const_mul, zag, ladder, ← prod_mul_distrib]
  refine congrArg (integral _) (funext fun v => congrArg (integral _) (funext fun v' =>
    prod_congr rfl fun i _ => by ring))

end

variable {X : Type} [MeasurableSpace X] [LinearOrder X] (L : Line X)

def psi (f : X → U → V → ℝ) (t : Fin n → X) : ℝ :=
  ∫ u, ∫ v, zag (fun p : X × U => f p.1 p.2) (fun i => (t i, u i)) v ∂copies ν n ∂copies μ n

theorem bdd_psi {f : X → U → V → ℝ} (hf : Bdd fun p : (X × U) × V => f p.1.1 p.1.2 p.2) :
    Bdd (psi (n := n) μ ν f) :=
  .integral (.integral (bdd_zag hf (by fun_prop) (by fun_prop)))

def Invariant {X : Type} (f : (Fin n → X) → ℝ) : Prop := ∀ d (x : Fin n → X), f (fun i => x (i + d)) = f x

theorem integral_reindex {ι κ : Type} [Fintype ι] [Fintype κ] (e : ι ≃ κ) (F : (ι → C) → ℝ) :
    ∫ z, F z ∂Measure.pi (fun _ => γ) = ∫ z, F (fun i => z (e i)) ∂Measure.pi fun _ : κ => γ :=
  ((measurePreserving_piCongrLeft (fun _ => γ) e).symm.integral_comp' F).symm

theorem invariant_psi (f : X → U → V → ℝ) : Invariant (psi (n := n) μ ν f) := fun d _ =>
  (integral_reindex (.addRight d) _).trans <| congrArg (integral _) <| funext fun _ =>
  (integral_reindex (.subRight d) _).trans <| congrArg (integral _) <| funext fun _ =>
  Fintype.prod_equiv (.addRight d) _ _ fun _ => by simp only [Equiv.coe_addRight, Equiv.subRight_apply, sub_sub, neg_add']

theorem wing_left (f : X → U → V → ℝ) (e : C → X) (c : Fin n → C) (d : Fin n → D) :
    wing μ ν (fun x y => f (e x.1) x.2 y.2) c d = psi μ ν f fun i => e (c i) := rfl

theorem wing_right {f : X → U → V → ℝ} (hf : Bdd fun p : (X × U) × V => f p.1.1 p.1.2 p.2) (c : Fin n → C)
    (d : Fin n → X) : wing ν μ (fun x y => f y.1 y.2 x.2) c d = psi μ ν f d := by
  rw [psi, Bdd.swap]
  swap
  --> ⊢ Bdd fun p => zag (fun p => f p.1 p.2) (fun i => (d i, p.1 i)) p.2
  · exact bdd_zag hf (by fun_prop) (by fun_prop)
  --> ⊢ … = ∫ (y : Fin n → V), ∫ (x : Fin n → U), zag (fun p => f p.1 p.2) (fun i => (d i, x i)) y ∂copies μ n ∂copies ν n
  simp only [zag_swap fun p : X × U => f p.1 p.2]
  --> ⊢ … = ∫ (y : Fin n → V), ∫ (x : Fin n → U), zag (fun y x => f x.1 x.2 y) y fun i => (d i, x i) ∂copies μ n ∂copies ν n
  rfl

namespace Line

/-- The hard-core constraint, for the times `1 - x` and `1 - y`. -/
def core (s t : X) : ℝ := ind ¬s ≤ L.flip t

theorem core_comm (s t : X) : L.core s t = L.core t s := by rw [core, ← L.flip_le, L.flip_flip, core]

theorem bdd_core : Bdd fun p : X × X => L.core p.1 p.2 :=
  bdd_ind (L.meas_le.comp (measurable_id.prodMap L.meas_flip)).not

def step : ((Fin n → X) → ℝ) → (Fin n → X) → ℝ := op (copies L.μ n) (zag L.core)

theorem exists_trial {ψ : (Fin n → X) → ℝ} (hψ : Bdd ψ) (inv : Invariant ψ) : ∃ f : (Fin n → ℝ) → ℝ, Bdd f ∧ Invariant f ∧
    ip (cube _) f f = ip (copies L.μ n) ψ ψ ∧ ip (cube _) f (TT f) = ip (copies L.μ n) ψ (L.step ψ) ∧
    ip (cube _) (TT f) (TT f) = ip (copies L.μ n) (L.step ψ) (L.step ψ) := by
  have h : MeasurePreserving (fun t => L.time (L.flip t)) L.μ unit := L.time_μ.comp L.flip_μ
  obtain ⟨f, hf, inv, e⟩ : ∃ f : (Fin n → ℝ) → ℝ, Bdd f ∧ Invariant f ∧ ∀ᵐ t ∂copies L.μ n, (f fun i => L.time (L.flip (t i))) = ψ t := by
    obtain ⟨b, hb, e⟩ := L.back
    --> b : ℝ → X;  hb : Measurable b;  e : ∀ᵐ (t : X) ∂L.μ, b (L.time t) = t
    exact ⟨fun x => ψ fun i => L.flip (b (x i)), hψ.comp (by fun_prop), fun d x => inv d fun i => L.flip (b (x i)),
      (ae_copies (L.flip_μ.quasiMeasurePreserving.ae e)).mono fun t e => by simp only [e, L.flip_flip]⟩
  have hT : Bdd (TT f) := by unfold TT; /-> ⊢ Bdd (op (cube (Fin n)) (rk (sym n)) f) -/ fun_prop
  have k : ∀ s : Fin n → X, (TT f fun i => L.time (L.flip (s i))) = L.step ψ s := fun s => by
    --> s : Fin n → X  ⊢ (TT f fun i => L.time (L.flip (s i))) = L.step ψ s
    refine (integral_copies h (by fun_prop)).trans (integral_congr_ae ?_)
    --> ⊢ (fun a => (rk (sym n) (fun i => L.time (L.flip (s i))) fun i => L.time (L.flip (a i))) * f fun i => L.time (L.flip (a i))) =ᵐ[copies L.μ n] fun x => zag L.core s x * ψ x
    have : ∀ᵐ t ∂L.μ, ∀ i, L.time (L.flip t) ≠ L.time (s i) :=
      ae_all_iff.2 fun i => h.quasiMeasurePreserving.ae (ae_restrict_of_ae (Measure.ae_ne _ _))
    filter_upwards [e, ae_copies this] with t e ne
    --> t : Fin n → X;  e : (f fun i => L.time (L.flip (t i))) = ψ t
    --> ne : ∀ (i i_1 : Fin n), L.time (L.flip (t i)) ≠ L.time (s i_1)
    --> ⊢ ((rk (sym n) (fun i => L.time (L.flip (s i))) fun i => L.time (L.flip (t i))) * f fun i => L.time (L.flip (t i))) = zag L.core s t * ψ t
    have : ∀ i j, ¬s i ≤ L.flip (t j) ↔ L.time (L.flip (s i)) + L.time (L.flip (t j)) ≤ 1 := fun i j => by
      --> i j : Fin n  ⊢ ¬s i ≤ L.flip (t j) ↔ L.time (L.flip (s i)) + L.time (L.flip (t j)) ≤ 1
      have := @L.time_mono (s i) (L.flip (t j))
      --> this : s i ≤ L.flip (t j) → L.time (s i) ≤ L.time (L.flip (t j))
      have := @L.time_mono (L.flip (t j)) (s i)
      --> this : L.flip (t j) ≤ s i → L.time (L.flip (t j)) ≤ L.time (s i)
      have := ne j i
      --> this : L.time (L.flip (t j)) ≠ L.time (s i)
      rw [L.time_flip (s i)]
      --> ⊢ ¬s i ≤ L.flip (t j) ↔ 1 - L.time (s i) + L.time (L.flip (t j)) ≤ 1
      clear e ne hT hf h
      --> e : ∀ᵐ (t : Fin n → X) ∂copies L.μ n, (f fun i => L.time (L.flip (t i))) = ψ t
      grind
    simp only [e, zag, core, this, ← ind_and, ← ind_forall]
    --> ⊢ … * ψ t = ind (∀ i ∈ univ, L.time (L.flip (s i)) + L.time (L.flip (t (-i))) ≤ 1 ∧ L.time (L.flip (s i)) + L.time (L.flip (t (1 - i))) ≤ 1) * ψ t
    refine congrArg (ind · * _) (propext (forall_congr' fun i => ?_))
    --> i : Fin n
    --> ⊢ (∀ (j : Fin n), sym n i j → (fun i => L.time (L.flip (s i))) i + (fun i => L.time (L.flip (t i))) j ≤ 1) ↔ i ∈ univ → …
    have e : ∀ j, sym n i j ↔ j = -i ∨ j = 1 - i := fun j =>
      or_congr (eq_comm.trans neg_eq_iff_eq_neg) (eq_neg_add_iff_add_eq.trans eq_sub_iff_add_eq.symm)
    simp [e]
  refine ⟨f, hf, inv, ?_, ?_, ?_⟩ <;>
    exact (integral_copies h (by fun_prop)).trans (integral_congr_ae (e.mono fun t e => by simp only [e, k]))

theorem step_sq {ψ : (Fin n → X) → ℝ} (hψ : Bdd ψ) :
    ∫ c, ∫ d, zag (fun (c : X × X) d => L.core c.1 d * L.core c.2 d) c d * ((ψ fun i => (c i).1) * ψ fun i => (c i).2)
      ∂copies L.μ n ∂copies (L.μ.prod L.μ) n = ip (copies L.μ n) (L.step ψ) (L.step ψ) := by
  have := L.bdd_core
  --> this : Bdd fun p => L.core p.1 p.2
  rw [Bdd.swap]
  swap
  --> ⊢ Bdd fun p => zag … p.1 p.2 * ((ψ fun i => (p.1 i).1) * ψ fun i => (p.1 i).2)
  · unfold zag; /-> ⊢ Bdd fun p => (∏ i, … (p.1 i) (p.2 (-i)) * (fun c d => L.core c.1 d * L.core c.2 d) (p.1 i) (p.2 (1 - i))) * … -/ fun_prop
  --> ⊢ ∫ (y : Fin n → X), ∫ (x : Fin n → X × X), zag … x y * ((ψ fun i => (x i).1) * ψ fun i => (x i).2) ∂copies (L.μ.prod L.μ) n ∂copies L.μ n = …
  refine congrArg (integral _) (funext fun d => ?_)
  --> d : Fin n → X
  --> ⊢ ∫ (x : Fin n → X × X), zag … x d * … ∂copies (L.μ.prod L.μ) n = L.step ψ d * L.step ψ d
  rw [integral_copies_prod, step, op, ip, ← integral_mul_const]
  case hG => unfold zag; /-> ⊢ Bdd fun x => (∏ i, … (x i) (d (-i)) * (fun c d => L.core c.1 d * L.core c.2 d) (x i) (d (1 - i))) * … -/ fun_prop
  --> ⊢ ∫ (a : Fin n → X), ∫ (b : Fin n → X), zag … (fun i => (a i, b i)) d * ((ψ fun i => ((fun i => (a i, b i)) i).1) * ψ fun i => ((fun i => (a i, b i)) i).2) ∂copies L.μ n ∂copies L.μ n = ∫ (a : Fin n → X), zag L.core d a * ψ a * ∫ (x : Fin n → X), zag L.core d x * ψ x ∂copies L.μ n ∂copies L.μ n
  simp only [← integral_const_mul, zag_swap L.core d]
  --> ⊢ ∫ (a : Fin n → X), ∫ (b : Fin n → X), … * ((ψ fun i => a i) * ψ fun i => b i) ∂copies L.μ n ∂copies L.μ n = ∫ (a : Fin n → X), ∫ (a_1 : Fin n → X), zag (fun y x => L.core x y) a d * ψ a * (zag (fun y x => L.core x y) a_1 d * ψ a_1) ∂copies L.μ n ∂copies L.μ n
  simp only [zag, L.core_comm (d _), prod_mul_distrib]
  exact congrArg (integral _) (funext fun v => congrArg (integral _) (funext fun v' => by ring))

end Line

/-- The numbers `m` are moments of the three strips `A`, `B` and `C`. Only one of `c` and `d` is among them. -/
def Strips (wide : ℕ) (m A B C : ℕ → ℝ) : Prop :=
  ∃ c d d' η₀ y₀ η₁ y₁ η₂ y₂, Rate A (m 0) (m 1) (m 2) (m 3) (m 4) η₀ y₀ ∧ Rate B (m 2) (m 2) c d d' η₁ y₁ ∧
    Rate C (m 12) (m 13) d (m 15) (m 16) η₂ y₂ ∧ (if wide = 0 then c else d) = m 14 ∧
    A 1 = m 5 ∧ η₀ ^ 2 + y₀ ^ 2 ≤ m 17

def Moments (wide : ℕ) (m : ℕ → ℝ) : Prop := ∃ f : ∀ k, (Fin (2 ^ k) → ℝ) → ℝ, (∀ k, Bdd (f k)) ∧ Invariant (f 6) ∧
  Strips wide m (fun k => ip (cube _) (f k) (f k)) (fun k => ip (cube _) (f k) (TT (f k))) fun k => ip (cube _) (TT (f k)) (TT (f k))

theorem Line.moments {m : ℕ → ℝ} (ψ : ∀ k, (Fin (2 ^ k) → X) → ℝ) (hψ : ∀ k, Bdd (ψ k)) (inv : ∀ k, Invariant (ψ k)) {wide : ℕ}
    (h : Strips wide m (fun k => ip (copies L.μ _) (ψ k) (ψ k)) (fun k => ip (copies L.μ _) (ψ k) (L.step (ψ k)))
      fun k => ip (copies L.μ _) (L.step (ψ k)) (L.step (ψ k))) : Moments wide m := by
  choose f hf inv e using fun k => L.exists_trial (hψ k) (inv k)
  --> f : (k : ℕ) → (Fin (2 ^ k) → ℝ) → ℝ;  hf : ∀ (k : ℕ), Bdd (f k);  inv : ∀ (k : ℕ), Invariant (f k)
  --> e : ∀ (k : ℕ), ip (cube (Fin (2 ^ k))) (f k) (f k) = ip (copies L.μ (2 ^ k)) (ψ k) (ψ k) ∧ ip (cube (Fin (2 ^ k))) (f k) (TT (f k)) = ip (copies L.μ (2 ^ k)) (ψ k) (L.step (ψ k)) ∧ ip (cube (Fin (2 ^ k))) (TT (f k)) (TT (f k)) = ip (copies L.μ (2 ^ k)) (L.step (ψ k)) (L.step (ψ k))
  exact ⟨f, hf, inv 6, by simpa only [e] using h⟩

end
end Exact
end

section -- Exact.Link
/-! The three transverse kernels are ladders of one half link. -/

set_option maxHeartbeats 200000
set_option synthInstance.maxSize 2000

namespace Exact
open Temple MeasureTheory Matrix Finset Function
noncomputable section

/-- After the flip `r`, the only constraint between `g` and `h` is that `h` is earlier. -/
def World.Edge (W : World) (r g h : ℕ) : Prop := W.marks g = 1 ∧ g < W.n ∧ h < W.n ∧ g ≠ h ∧
  ∀ k < W.marks h, ∀ s : Bool, (W.kill (W.node g 0)).testBit (W.node h k + s.toNat) = (s ^^ r.testBit 1)
deriving Decidable

/-- The half link joins the sites `A ∋ 0` and `B ∋ 1` of the world `w`. The physical site lies above `b ∈ B`. -/
structure Wing where
  (w b : ℕ)
  (A B : Finset ℕ)

/-- Isomorphism `s` puts the half link at the ring site `a` of the world `w`. -/
def Wing.At (K : Book) (T : Wing) (w s a : ℕ) : Prop :=
  K.Arrow s T.w w ∧ T.A ∪ T.B ⊆ (K.world T.w).sites (K.iso s).dom ∧ T.b ∈ T.B ∧
    (∀ i < 2, (0 + i) % (K.world T.w).len ∈ T.A ∪ T.B) ∧
    (K.iso s).fwd (if (K.iso s).act.testBit 0 then 1 % (K.world T.w).len else 0) = a % (K.world w).len
deriving Decidable

def Split (S C U V : Finset ℕ) : Prop := S = C ∪ (U ∪ V) ∧ Disjoint C (U ∪ V) ∧ Disjoint U V
deriving Decidable

/-- Two half links `s` and `t`, whose physical sites `c` and `d` are equal or next to `m`. -/
structure Ladder extends Cross where (s t c d m : ℕ)

namespace Ladder
variable (K : Book) (T : Wing) (X : Ladder)

abbrev W := K.world X.w
abbrev S := (X.W K).sites X.a.K
abbrev S' := (X.W K).sites X.b.K

def Ok : Prop := T.At K X.w X.s (X.a.a + 1 + X.a.n) ∧ T.At K X.w X.t X.a'.a ∧
  (X.W K).Edge (K.iso X.s).act X.c ((K.iso X.s).fwd T.b) ∧ (X.W K).Edge (K.iso X.t).act X.d ((K.iso X.t).fwd T.b) ∧
  ¬(K.iso X.s).act.testBit 0 ∧ Disjoint (X.S K) (X.S' K) ∧ (X.W K).Cover (X.S K ∪ X.S' K)
    [(T.A ∪ T.B).image (K.iso X.s).fwd, {X.c, (K.iso X.s).fwd T.b}, (T.A ∪ T.B).image (K.iso X.t).fwd,
      {X.d, (K.iso X.t).fwd T.b}, {X.c, X.m}, {X.d, X.m}]
deriving Decidable

def Parts (r : ℕ) (C D U V : Finset ℕ) : Prop := X.Ok K T ∧ (K.iso X.t).act = r ^^^ (K.iso X.s).act ∧
  Split (X.S K) C (T.A.image (K.iso X.s).fwd) (U.image (K.iso X.t).fwd) ∧
  Split (X.S' K) D (T.B.image (K.iso X.s).fwd) (V.image (K.iso X.t).fwd) ∧ U ∪ V = T.A ∪ T.B
deriving Decidable

def Zero : Prop := X.Parts K T 1 {X.c} ∅ T.A T.B ∧ X.d = X.c ∧ X.m = X.c
deriving Decidable

def One : Prop := X.Parts K T 2 {X.c} {X.d} T.B T.A ∧ X.m = X.d ∧ (X.W K).Edge (K.iso X.s).act X.c X.m
deriving Decidable

def Two : Prop := X.Parts K T 1 ({X.c} ∪ {X.d}) {X.m} T.A T.B ∧ X.c ≠ X.d ∧ (X.W K).marks X.m = 1 ∧
  (X.W K).Edge (K.iso X.s).act X.c X.m ∧ (X.W K).Edge (K.iso X.s).act X.d X.m
deriving Decidable

end Ladder

namespace Model
variable {K : Book} (M : Model K.C) {W : World} {T : Wing} {X : Ladder} {z : Cfg M.X} {n : ℕ} [NeZero n]
  {Y Y' : Type} [MeasurableSpace Y] [MeasurableSpace Y']

theorem ok_edge (hW : K.WorldOk W) {r g h : ℕ} (e : W.Edge r g h) (hz : Marked W.marks {g, h} z) :
    M.Ok W {g, h} z ↔ ¬M.L.fl r (z g).1 ≤ M.L.fl r (z h).1 := by
  obtain ⟨h1, h2, h3, h4, h5⟩ := e
  --> h1 : W.marks g = 1;  h2 : g < W.n;  h3 : h < W.n;  h4 : g ≠ h
  --> h5 : ∀ k < W.marks h, ∀ (s : Bool), (W.kill (W.node g 0)).testBit (W.node h k + s.toNat) = (s ^^ r.testBit 1)
  simp [Marked] at hz
  --> hz : (z g).2 < W.marks g ∧ (z h).2 < W.marks h
  trans M.Pair W g h (z g) (z h)
  --> ⊢ M.Ok W {g, h} z ↔ M.Pair W g h (z g) (z h)
  · simpa [Ok, h4, h4.symm] using Pair.symm hW h2 h3 hz.1 hz.2
  --> ⊢ M.Pair W g h (z g) (z h) ↔ ¬M.L.fl r (z g).1 ≤ M.L.fl r (z h).1
  simp only [Pair, show (z g).2 = 0 by omega, h5 _ hz.2, Line.fl]
  --> ⊢ (∀ (s : Bool), Side s (z g).1 (z h).1 → ¬(s ^^ r.testBit 1) = true) ↔ ¬(if r.testBit 1 = true then M.L.flip (z g).1 else (z g).1) ≤ if r.testBit 1 = true then M.L.flip (z h).1 else (z h).1
  cases r.testBit 1 <;> simp [-not_le, M.L.flip_le]

@[simp] theorem ok_singleton (g : ℕ) : M.Ok W {g} z := by simp [Ok]

abbrev Leg := Fin M.N × Cfg M.X

abbrev leg (T : Wing) (S : Finset ℕ) : Measure M.Leg := Measure.count.prod (M.L.cfg (K.world T.w).marks S)

abbrev read (s : ℕ) := M.L.get (K.iso s).fwd (K.iso s).act

def link (T : Wing) (t : M.X) (u v : M.Leg) : ℝ :=
  ind (¬t ≤ (v.2 T.b).1) * entry (M.piece (K.world T.w) (T.A ∪ T.B) 0 0 (M.mix T.A u.2 v.2)) u.1 v.1

@[fun_prop] theorem bdd_link {t : Y → M.X} {u v : Y → M.Leg} (ht : Measurable t) (hu : Measurable u)
    (hv : Measurable v) : Bdd fun y => M.link T (t y) (u y) (v y) := by unfold link; /-> ⊢ Bdd fun y => (ind ¬t y ≤ ((v y).2 T.b).1) * entry (M.piece (K.world T.w) (T.A ∪ T.B) 0 0 (M.mix T.A (u y).2 (v y).2)) (u y).1 (v y).1 -/ fun_prop

def trial (T : Wing) (n : ℕ) [NeZero n] : (Fin n → M.X) → ℝ := psi (M.leg T T.A) (M.leg T T.B) (M.link T)

theorem bdd_trial : Bdd (M.trial T n) := bdd_psi _ _ (by fun_prop)

variable (hK : K.Static)
include hK

theorem link_img {w s a : ℕ} (h : T.At K w s a) (hz : Marked (K.world w).marks ((T.A ∪ T.B).image (K.iso s).fwd) z)
    (t : M.X) (i j : Fin M.N) : M.link T t (i, M.read s T.A z) (j, M.read s T.B z) =
      ind (¬t ≤ M.L.fl (K.iso s).act (z ((K.iso s).fwd T.b)).1) *
        (ind (M.Ok (K.world w) ((T.A ∪ T.B).image (K.iso s).fwd) z) * tp (K.iso s).act (M.seg (K.world w) a 0 z) i j) := by
  obtain ⟨h, h1, h2, h3, h4⟩ := h
  --> h : K.Arrow s T.w w;  h1 : T.A ∪ T.B ⊆ (K.world T.w).sites (K.iso s).dom;  h2 : T.b ∈ T.B
  --> h3 : ∀ i < 2, (0 + i) % (K.world T.w).len ∈ T.A ∪ T.B
  --> h4 : (K.iso s).fwd (if (K.iso s).act.testBit 0 = true then 1 % (K.world T.w).len else 0) = a % (K.world w).len
  replace h := hK.arrow h
  --> h : K.IsoOk (K.iso s) (K.world T.w) (K.world w)
  have e := fun g hg => M.img_get (g := g) (x := M.mix T.A (M.read s T.A z) (M.read s T.B z)) h h1 hz hg (by
    --> g : ℕ;  hg : g ∈ T.A ∪ T.B
    --> ⊢ M.mix T.A (M.read s T.A z) (M.read s T.B z) g = M.L.get (K.iso s).fwd (K.iso s).act (T.A ∪ T.B) z g
    simp only [mix, Line.get]; clear * - hg; /-> ⊢ (if g ∈ T.A then if g ∈ T.A then (M.L.fl (K.iso s).act (z ((K.iso s).fwd g)).1, (z ((K.iso s).fwd g)).2) else (M.L.top, 0) else if g ∈ T.B then (M.L.fl (K.iso s).act (z ((K.iso s).fwd g)).1, (z ((K.iso s).fwd g)).2) else (M.L.top, 0)) = if g ∈ T.A ∪ T.B then (M.L.fl (K.iso s).act (z ((K.iso s).fwd g)).1, (z ((K.iso s).fwd g)).2) else (M.L.top, 0) -/ grind)
  --> e : ∀ g ∈ T.A ∪ T.B, M.Img (K.iso s) (K.world T.w) (M.mix T.A (M.read s T.A z) (M.read s T.B z)) z g
  rw [M.seg_congr ((congrArg (· % _) h4).trans (Nat.mod_mod _ _)).symm fun _ _ => rfl, M.ok_img h e]
  --> ⊢ … = … * (ind (M.Ok (K.world T.w) (T.A ∪ T.B) (M.mix T.A (M.read s T.A z) (M.read s T.B z))) * tp (K.iso s).act (M.seg (K.world w) ((K.iso s).fwd (if (K.iso s).act.testBit 0 = true then 1 % (K.world T.w).len else 0)) 0 z) i j)
  erw [M.seg_img h (n := 0) fun i hi => e _ (h3 i hi)]
  --> ⊢ … = … * (… * tp (K.iso s).act (tp (K.iso s).act (M.seg (K.world T.w) 0 0 (M.mix T.A (M.read s T.A z) (M.read s T.B z)))) i j)
  unfold tp
  --> ⊢ … = … * (… * (if (K.iso s).act.testBit 0 = true then (if (K.iso s).act.testBit 0 = true then …ᵀ else M.seg (K.world T.w) 0 0 (M.mix T.A (M.read s T.A z) (M.read s T.B z)))ᵀ else if (K.iso s).act.testBit 0 = true then (M.seg (K.world T.w) 0 0 (M.mix T.A (M.read s T.A z) (M.read s T.B z)))ᵀ else M.seg (K.world T.w) 0 0 (M.mix T.A (M.read s T.A z) (M.read s T.B z))) i j)
  split <;> exact congrArg (ind · * _) (by simp [Line.get, h2])

theorem strip_eq {r : ℕ} {C D U V : Finset ℕ} (h : X.Parts K T r C D U V) {γ : Measure Y} {δ : Measure Y'}
    [IsFiniteMeasure γ] [IsFiniteMeasure δ] {e : Cfg M.X → Y} {e' : Cfg M.X → Y'} (he : M.L.Src (X.W K).marks C e γ)
    (he' : M.L.Src (X.W K).marks D e' δ) (g : Y → Y' → ℝ) (c : Y → M.X) (f : Y × M.Leg → Y' × M.Leg → ℝ)
    (hc : ∀ z, c (e z) = M.L.fl (K.iso X.s).act (z X.c).1)
    (hf : ∀ z i j, f (e z, i, M.read X.t U z) (e' z, j, M.read X.t V z) = tp r (of fun i j =>
      M.link T (M.L.fl r (M.L.fl (K.iso X.s).act (z X.d).1)) (i, M.read X.t T.A z) (j, M.read X.t T.B z)) j i)
    (hg : ∀ z, Marked (X.W K).marks {X.c, X.m} z → Marked (X.W K).marks {X.d, X.m} z →
      g (e z) (e' z) = ind (M.Ok (X.W K) {X.c, X.m} z) * ind (M.Ok (X.W K) {X.d, X.m} z))
    (bg : Bdd fun p : _ × _ => g p.1 p.2 := by fun_prop) (bc : Measurable c := by fun_prop)
    (bf : Bdd fun p : _ × _ => f p.1 p.2 := by fun_prop) :
    M.strip X.toCross n = ∫ x, ∫ y, zag g x y * (M.trial T n (fun i => c (x i)) * wing (M.leg T U) (M.leg T V) f x y)
      ∂copies δ n ∂copies γ n := by
  obtain ⟨⟨hs, ht, es, et, h1, d, cov⟩, h2, p, q, h3⟩ := h
  --> hs : Wing.At K T X.w X.s (X.a.a + 1 + X.a.n);  ht : Wing.At K T X.w X.t X.a'.a
  --> es : (Ladder.W K X).Edge (K.iso X.s).act X.c ((K.iso X.s).fwd T.b)
  --> et : (Ladder.W K X).Edge (K.iso X.t).act X.d ((K.iso X.t).fwd T.b)
  --> h1 : ¬(K.iso X.s).act.testBit 0 = true;  d : Disjoint (Ladder.S K X) (Ladder.S' K X)
  --> cov : (Ladder.W K X).Cover (Ladder.S K X ∪ Ladder.S' K X) [image (K.iso X.s).fwd (T.A ∪ T.B), {X.c, (K.iso X.s).fwd T.b}, image (K.iso X.t).fwd (T.A ∪ T.B), {X.d, (K.iso X.t).fwd T.b}, {X.c, X.m}, {X.d, X.m}]
  --> h2 : (K.iso X.t).act = r ^^^ (K.iso X.s).act
  --> p : Split (Ladder.S K X) C (image (K.iso X.s).fwd T.A) (image (K.iso X.t).fwd U)
  --> q : Split (Ladder.S' K X) D (image (K.iso X.s).fwd T.B) (image (K.iso X.t).fwd V)
  --> h3 : U ∪ V = T.A ∪ T.B
  have hσ := hK.arrow hs.1
  --> hσ : K.IsoOk (K.iso X.s) (K.world T.w) (K.world X.w)
  have hτ := hK.arrow ht.1
  --> hτ : K.IsoOk (K.iso X.t) (K.world T.w) (K.world X.w)
  have a := union_subset_iff.1 hs.2.1
  --> a : T.A ⊆ (K.world T.w).sites (K.iso X.s).dom ∧ T.B ⊆ (K.world T.w).sites (K.iso X.s).dom
  have b := union_subset_iff.1 (h3 ▸ ht.2.1)
  --> b : U ⊆ (K.world T.w).sites (K.iso X.t).dom ∧ V ⊆ (K.world T.w).sites (K.iso X.t).dom
  replace p := p.1 ▸ he.pair ((M.src_iso hσ a.1).pair (M.src_iso hτ b.1) p.2.2) p.2.1
  --> p : M.L.Src (Ladder.W K X).marks (Ladder.S K X) (fun x => (e x, M.L.get (K.iso X.s).fwd (K.iso X.s).act T.A x, M.L.get (K.iso X.t).fwd (K.iso X.t).act U x)) (γ.prod ((M.L.cfg (K.world T.w).marks T.A).prod (M.L.cfg (K.world T.w).marks U)))
  replace q := q.1 ▸ he'.pair ((M.src_iso hσ a.2).pair (M.src_iso hτ b.2) q.2.2) q.2.1
  --> q : M.L.Src (Ladder.W K X).marks (Ladder.S' K X) (fun x => (e' x, M.L.get (K.iso X.s).fwd (K.iso X.s).act T.B x, M.L.get (K.iso X.t).fwd (K.iso X.t).act V x)) (δ.prod ((M.L.cfg (K.world T.w).marks T.B).prod (M.L.cfg (K.world T.w).marks V)))
  refine .trans (zags_comp p.column q.column (bdd_ladder bg (by fun_prop) bf)
    (Measure.quasiMeasurePreserving_snd.ae (M.L.ae_marked _ _)) (Measure.quasiMeasurePreserving_snd.ae (M.L.ae_marked _ _))
    fun ⟨i, x⟩ ⟨j, y⟩ hx hy => ?_) (zags_ladder _ _ _ _ (f := fun x y => M.link T (c x.1) x.2 y.2) bg (by fun_prop) bf)
  --> x✝¹ x✝ : M.Col;  i : Fin M.N × Fin M.N;  x : Cfg M.X
  --> hx : Marked (K.world X.w).marks ((K.world X.w).sites X.a.K) (i, x).2;  j : Fin M.N × Fin M.N
  --> y : Cfg M.X;  hy : Marked (K.world X.w).marks ((K.world X.w).sites X.b.K) (j, y).2  ⊢ (long)
  replace p := p.loc x (M.mix (X.S K) x y) fun _ h => (if_pos h).symm
  --> p : … = (e (M.mix (Ladder.S K X) x y), M.L.get (K.iso X.s).fwd (K.iso X.s).act T.A (M.mix (Ladder.S K X) x y), M.L.get (K.iso X.t).fwd (K.iso X.t).act U (M.mix (Ladder.S K X) x y))
  --> ⊢ (long)
  replace q := q.loc y (M.mix (X.S K) x y) fun _ h => (if_neg (disjoint_right.1 d h)).symm
  --> q : (e' y, M.L.get (K.iso X.s).fwd (K.iso X.s).act T.B y, M.L.get (K.iso X.t).fwd (K.iso X.t).act V y) = (e' (M.mix (Ladder.S K X) x y), M.L.get (K.iso X.s).fwd (K.iso X.s).act T.B (M.mix (Ladder.S K X) x y), M.L.get (K.iso X.t).fwd (K.iso X.t).act V (M.mix (Ladder.S K X) x y))
  --> ⊢ (long)
  have hz : Marked (X.W K).marks (X.S K ∪ X.S' K) (M.mix (X.S K) x y) := fun g hg => by
    --> hg✝ : ∀ (z : Cfg M.X), Marked (Ladder.W K X).marks {X.c, X.m} z → Marked (Ladder.W K X).marks {X.d, X.m} z → g✝ (e z) (e' z) = ind (M.Ok (Ladder.W K X) {X.c, X.m} z) * ind (M.Ok (Ladder.W K X) {X.d, X.m} z)
    --> bg : Bdd fun p => g✝ p.1 p.2;  g : ℕ;  hg : g ∈ Ladder.S K X ∪ Ladder.S' K X
    --> ⊢ (M.mix (Ladder.S K X) x y g).2 < (Ladder.W K X).marks g
    unfold mix; split
    --> h✝ : g ∈ Ladder.S K X  ⊢ (x g).2 < (Ladder.W K X).marks g
    exacts [hx g ‹_›, hy g ((mem_union.1 hg).resolve_left ‹_›)]
  simp only [Prod.mk.injEq] at p q
  --> p : e x = e (M.mix (Ladder.S K X) x y) ∧ … = … ∧ M.L.get (K.iso X.t).fwd (K.iso X.t).act U x = …
  --> q : e' y = e' (M.mix (Ladder.S K X) x y) ∧ … = … ∧ M.L.get (K.iso X.t).fwd (K.iso X.t).act V y = …
  --> ⊢ (long)
  simp only [ker, ladder, p, q]
  generalize M.mix (X.S K) x y = z at hz
  --> z : Cfg M.X;  hz : Marked (Ladder.W K X).marks (Ladder.S K X ∪ Ladder.S' K X) z  ⊢ (long)
  have m : ∀ S ∈ _, Marked (X.W K).marks S z := fun S h g hg => hz g (cov.1 S h hg)
  --> m : ∀ S ∈ [image (K.iso X.s).fwd (T.A ∪ T.B), {X.c, (K.iso X.s).fwd T.b}, image (K.iso X.t).fwd (T.A ∪ T.B), {X.d, (K.iso X.t).fwd T.b}, {X.c, X.m}, {X.d, X.m}], Marked (Ladder.W K X).marks S z
  --> ⊢ (long)
  simp only [List.forall_mem_cons] at m
  --> m : Marked (Ladder.W K X).marks (image (K.iso X.s).fwd (T.A ∪ T.B)) z ∧ Marked (Ladder.W K X).marks {X.c, (K.iso X.s).fwd T.b} z ∧ Marked (Ladder.W K X).marks (image (K.iso X.t).fwd (T.A ∪ T.B)) z ∧ Marked (Ladder.W K X).marks {X.d, (K.iso X.t).fwd T.b} z ∧ Marked (Ladder.W K X).marks {X.c, X.m} z ∧ Marked (Ladder.W K X).marks {X.d, X.m} z ∧ ∀ x ∈ [], Marked (Ladder.W K X).marks x z
  --> ⊢ (long)
  obtain ⟨m1, m2, m3, m4, m5, m6, -⟩ := m
  --> m1 : Marked (Ladder.W K X).marks (image (K.iso X.s).fwd (T.A ∪ T.B)) z
  --> m2 : Marked (Ladder.W K X).marks {X.c, (K.iso X.s).fwd T.b} z
  --> m3 : Marked (Ladder.W K X).marks (image (K.iso X.t).fwd (T.A ∪ T.B)) z
  --> m4 : Marked (Ladder.W K X).marks {X.d, (K.iso X.t).fwd T.b} z
  --> m5 : Marked (Ladder.W K X).marks {X.c, X.m} z;  m6 : Marked (Ladder.W K X).marks {X.d, X.m} z
  --> ⊢ (long)
  simp only [hf, hc, hg z m5 m6, M.link_img hK hs m1, M.link_img hK ht m3, M.ok_cover cov hz, List.forall_mem_cons,
    ind_and, M.ok_edge hσ.dst es m2, M.ok_edge hσ.dst et m4]
  simp only [h2, fl_xor, tp, Nat.testBit_xor, Bool.eq_false_iff.2 h1, Bool.xor_false, entry]
  cases r.testBit 0 <;> simp <;> ring

theorem strip_zero (h : X.Zero K T) : M.strip X.toCross n = ip (copies M.L.μ n) (M.trial T n) (M.trial T n) := by
  rw [M.strip_eq hK h.1 (M.L.src_time h.1.1.2.2.1.1 _) M.L.src_unit (fun _ _ => 1) id (fun x y => M.link T x.1 x.2 y.2)
    (fun _ => rfl) (fun _ _ _ => by rw [h.2.1]; rfl) (by simp [h.2])]
  --> ⊢ ∫ (x : Fin n → M.X), ∫ (y : Fin n → Unit), zag (fun x x_1 => 1) x y * ((M.trial T n fun i => id (x i)) * wing (M.leg T T.A) (M.leg T T.B) (fun x y => M.link T x.1 x.2 y.2) x y) ∂copies (Measure.dirac ()) n ∂copies M.L.μ n = …
  simp [zag, wing_left _ _ _ fun t => t, ip, trial]

theorem strip_one (h : X.One K T) :
    M.strip X.toCross n = ip (copies M.L.μ n) (M.trial T n) (M.L.step (M.trial T n)) := by
  rw [M.strip_eq hK h.1 (M.L.src_time h.2.2.1 _) (M.L.src_time h.1.1.2.2.2.1.1 (2 ^^^ (K.iso X.s).act)) M.L.core id
    (fun x y => M.link T y.1 y.2 x.2) (fun _ => rfl) (fun _ _ _ => by rw [fl_xor]; rfl) (fun z a _ => ?_) M.L.bdd_core]
  --> ⊢ ∫ (x : Fin n → M.X), ∫ (y : Fin n → M.X), zag M.L.core x y * ((M.trial T n fun i => id (x i)) * wing (M.leg T T.B) (M.leg T T.A) (fun x y => M.link T y.1 y.2 x.2) x y) ∂copies M.L.μ n ∂copies M.L.μ n = …
  · simp only [wing_right _ _ (f := M.link T) (by fun_prop), mul_left_comm (zag ..), integral_const_mul]
    --> ⊢ ∫ (x : Fin n → M.X), (M.trial T n fun i => id (x i)) * ∫ (a : Fin n → M.X), zag M.L.core x a * psi (M.leg T T.A) (M.leg T T.B) (M.link T) a ∂copies M.L.μ n ∂copies M.L.μ n = …
    rfl
  --> z : Cfg M.X;  a : Marked (Ladder.W K X).marks {X.c, X.m} z
  --> x✝ : Marked (Ladder.W K X).marks {X.d, X.m} z
  --> ⊢ M.L.core (M.L.fl (K.iso X.s).act (z X.c).1) (M.L.fl (2 ^^^ (K.iso X.s).act) (z X.d).1) = ind (M.Ok (Ladder.W K X) {X.c, X.m} z) * ind (M.Ok (Ladder.W K X) {X.d, X.m} z)
  rw [M.ok_edge (hK.arrow h.1.1.1.1).dst h.2.2 a, fl_xor, Line.core, show M.L.flip = M.L.fl 2 from rfl]
  --> ⊢ (ind ¬M.L.fl (K.iso X.s).act (z X.c).1 ≤ M.L.fl 2 (M.L.fl 2 (M.L.fl (K.iso X.s).act (z X.d).1))) = (ind ¬M.L.fl (K.iso X.s).act (z X.c).1 ≤ M.L.fl (K.iso X.s).act (z X.m).1) * …
  simp [h.2.1]

theorem strip_two (h : X.Two K T) :
    M.strip X.toCross n = ip (copies M.L.μ n) (M.L.step (M.trial T n)) (M.L.step (M.trial T n)) := by
  obtain ⟨h, h1, h2, h3, h4⟩ := h
  --> h : Ladder.Parts K T X 1 ({X.c} ∪ {X.d}) {X.m} T.A T.B;  h1 : X.c ≠ X.d
  --> h2 : (Ladder.W K X).marks X.m = 1;  h3 : (Ladder.W K X).Edge (K.iso X.s).act X.c X.m
  --> h4 : (Ladder.W K X).Edge (K.iso X.s).act X.d X.m
  have := M.L.bdd_core
  --> this : Bdd fun p => M.L.core p.1 p.2
  have hW := (hK.arrow h.1.1.1).dst
  --> hW : K.WorldOk (K.world X.w)
  refine (M.strip_eq hK h ((M.L.src_time h3.1 _).pair (M.L.src_time h4.1 (K.iso X.s).act) (disjoint_singleton.2 h1))
    (M.L.src_time h2 (2 ^^^ (K.iso X.s).act)) (fun c d => M.L.core c.1 d * M.L.core c.2 d) Prod.fst
    (fun x y => M.link T x.1.2 x.2 y.2) (fun _ => rfl) (fun _ _ _ => rfl) fun z a b => ?_).trans (M.L.step_sq M.bdd_trial)
  --> z : Cfg M.X;  a : Marked (Ladder.W K X).marks {X.c, X.m} z
  --> b : Marked (Ladder.W K X).marks {X.d, X.m} z
  --> ⊢ M.L.core (M.L.fl (K.iso X.s).act (z X.c).1, M.L.fl (K.iso X.s).act (z X.d).1).1 (M.L.fl (2 ^^^ (K.iso X.s).act) (z X.m).1) * M.L.core (M.L.fl (K.iso X.s).act (z X.c).1, M.L.fl (K.iso X.s).act (z X.d).1).2 (M.L.fl (2 ^^^ (K.iso X.s).act) (z X.m).1) = ind (M.Ok (Ladder.W K X) {X.c, X.m} z) * ind (M.Ok (Ladder.W K X) {X.d, X.m} z)
  simp only [M.ok_edge hW h3 a, M.ok_edge hW h4 b, fl_xor, Line.core, show M.L.flip = M.L.fl 2 from rfl, M.L.fl_fl]

end Model
end
end Exact
end

section -- Exact.Fan
/-! The sum of the two largest squared singular values is subadditive over blocks. The blocks of the first strip are
`Q t ⊗ Q t`, and traces of powers of `Q t` bound that sum for them. -/
set_option maxHeartbeats 200000

namespace Exact
open Temple MeasureTheory Finset
noncomputable section

variable {X U V : Type} [MeasurableSpace X] [LinearOrder X] [MeasurableSpace U] [MeasurableSpace V] {μ : Measure U}
  {ν : Measure V} [IsFiniteMeasure μ] [IsFiniteMeasure ν] {n : ℕ} {E N N' : U → U → ℝ} {η y b c q : ℝ} {u v h : U → ℝ}

/-- The two largest squared singular values add up to at most `q`. -/
def Fan (μ : Measure U) (E : U → U → ℝ) (q : ℝ) : Prop := ∀ {u v u' v'}, Bdd u → Bdd v → Bdd u' → Bdd v' →
  2 * (ip μ v (op μ E u) + ip μ v' (op μ E u')) ≤
    q + ip μ v v * ip μ u u + 2 * (ip μ v v' * ip μ u u') + ip μ v' v' * ip μ u' u'

/-- `Eᵀ E ≤ b + c h hᵀ`. -/
structure Peak (μ : Measure U) (E : U → U → ℝ) (b c : ℝ) (h : U → ℝ) : Prop where
  ker : Bdd fun p : U × U => E p.1 p.2
  bdd : Bdd h
  b0 : 0 ≤ b
  c0 : 0 ≤ c
  unit : c = 0 ∨ ip μ h h = 1
  le : ∀ {f}, Bdd f → ip μ (op μ E f) (op μ E f) ≤ b * ip μ f f + c * (ip μ f h * ip μ f h)

theorem Deflation.peak (hE : SymKer E) (h : Deflation μ E N η u) (k : Deflation μ N N' y v) : Peak μ E (y ^ 2) (η ^ 2 - y ^ 2) u := by
  have le := (h.next k).1
  --> le : y ≤ η
  have hu := h.bdd
  --> hu : Bdd u
  have hN := h.rest.bdd
  --> hN : Bdd fun p => N p.1 p.2
  have z : η = 0 → y = 0 := fun e => (e ▸ le).antisymm k.pos
  refine ⟨hE.bdd, hu, sq_nonneg y, sub_nonneg.2 (pow_le_pow_left₀ k.pos le 2), h.unit.imp_left (by simp +contextual [z]), fun {f} hf => ?_⟩
  --> f : U → ℝ;  hf : Bdd f
  --> ⊢ ip μ (op μ E f) (op μ E f) ≤ y ^ 2 * ip μ f f + (η ^ 2 - y ^ 2) * (ip μ f u * ip μ f u)
  obtain e | e := h.unit
  --> e : η = 0
  · simpa [z, e] using h.norm f hf
  --> e : ip μ u u = 1
  have o : op μ N u = fun _ => 0 := by simpa [h.eig, e, funext_iff] using h.split u hu
  --> o : op μ N u = fun x => 0
  have a := k.norm _ (hf.sub (.mul (.const (ip μ u f)) hu))
  --> a : ip μ (op μ N fun x => f x - ip μ u f * u x) (op μ N fun x => f x - ip μ u f * u x) ≤ y ^ 2 * ip μ (fun x => f x - ip μ u f * u x) fun x => f x - ip μ u f * u x
  simp only [op_sub hN hf (.mul (.const _) hu), op_mul, o, mul_zero, sub_zero] at a
  --> a : (ip μ (fun y => op μ N f y) fun y => op μ N f y) ≤ …
  rw [h.split f hf]
  --> ⊢ (ip μ (fun x => op μ N f x + η * ip μ u f * u x) fun x => op μ N f x + η * ip μ u f * u x) ≤ …
  ip_expand at a ⊢
  --> a : … ≤ y ^ 2 * (ip μ f f - ip μ u f * ip μ u f - ip μ u f * (ip μ f u - ip μ u f * ip μ u u))
  --> ⊢ ip μ (op μ N f) (op μ N f) + η * ip μ u f * ip μ u (op μ N f) + η * ip μ u f * (ip μ (op μ N f) u + η * ip μ u f * ip μ u u) ≤ …
  simp only [ip_comm _ u, h.orth hf, e] at a ⊢
  --> a : … ≤ y ^ 2 * (ip μ f f - ip μ u f * ip μ u f - ip μ u f * (ip μ u f - ip μ u f * 1))
  --> ⊢ ip μ (op μ N f) (op μ N f) + η * ip μ u f * 0 + η * ip μ u f * (0 + η * ip μ u f * 1) ≤ y ^ 2 * ip μ f f + (η ^ 2 - y ^ 2) * (ip μ u f * ip μ u f)
  linear_combination a

theorem Deflation.fan (h : Deflation μ E N η u) (k : Deflation μ N N' y v) (f : Fan μ E q) : η ^ 2 + y ^ 2 ≤ q := by
  specialize f h.bdd (.mul (.const η) h.bdd) k.bdd (.mul (.const y) k.bdd)
  --> f : 2 * (ip μ (fun x => η * u x) (op μ E u) + ip μ (fun x => y * v x) (op μ E v)) ≤ q + (ip μ (fun x => η * u x) fun x => η * u x) * ip μ u u + 2 * ((ip μ (fun x => η * u x) fun x => y * v x) * ip μ u v) + (ip μ (fun x => y * v x) fun x => y * v x) * ip μ v v
  simp only [ip_mul, mul_ip, h.eig] at f
  --> f : 2 * (η * (η * ip μ u u) + y * ip μ v (op μ E v)) ≤ q + η * (η * ip μ u u) * ip μ u u + 2 * (y * (η * ip μ u v) * ip μ u v) + y * (y * ip μ v v) * ip μ v v
  obtain a | a := h.unit <;> obtain b | b := (h.next k).2 <;> simp only [a, b, ip_mul] at f ⊢ <;> linear_combination f

theorem Peak.fan (p : Peak μ E b c h) (le : 2 * b + c ≤ q) : Fan μ E q := fun {u v u' v'} hu hv hu' hv' => by
  --> ⊢ 2 * (ip μ v (op μ E u) + ip μ v' (op μ E u')) ≤ q + ip μ v v * ip μ u u + 2 * (ip μ v v' * ip μ u u') + ip μ v' v' * ip μ u' u'
  obtain ⟨hE, hh, b0, c0, h1, p⟩ := p
  --> hE : Bdd fun p => E p.1 p.2;  hh : Bdd h;  b0 : 0 ≤ b;  c0 : 0 ≤ c;  h1 : c = 0 ∨ ip μ h h = 1
  --> p : ∀ {f : U → ℝ}, Bdd f → ip μ (op μ E f) (op μ E f) ≤ b * ip μ f f + c * (ip μ f h * ip μ f h)
  have div : ∀ {u f}, Bdd u → Bdd f → ∃ k, ip μ u f = k * ip μ u u := fun hu hf =>
    ⟨_, (div_mul_cancel_of_imp fun e => by simpa [e] using ip_cauchy (μ := μ) hu hf).symm⟩
  have one : ∀ {u v}, Bdd u → Bdd v → ∃ k, ip μ u h = k * ip μ u u ∧
      2 * ip μ v (op μ E u) ≤ ip μ v v * ip μ u u + (b + c * k ^ 2 * ip μ u u) := fun {u v} hu hv =>
    have := ip_self_nonneg μ u; have := ip_self_nonneg μ v
    (div hu hh).imp fun k e => ⟨e, two_mul_le_add_of_sq_le_mul (by positivity) (by positivity) (by
      --> hu✝ : Bdd u✝;  hv✝ : Bdd v✝;  this✝ : 0 ≤ ip μ u u;  this : 0 ≤ ip μ v v;  k : ℝ
      --> e : ip μ u h = k * ip μ u u
      --> ⊢ ip μ v (op μ E u) ^ 2 ≤ ip μ v v * ip μ u u * (b + c * k ^ 2 * ip μ u u)
      grw [ip_cauchy hv (bdd_op hE hu), p hu, e]; /-> ⊢ ip μ v v * (b * ip μ u u + c * (k * ip μ u u * (k * ip μ u u))) ≤ … -/ exact le_of_eq (by ring))⟩
  obtain ⟨k, w, hw, o, rfl⟩ : ∃ k w, Bdd w ∧ ip μ u w = 0 ∧ u' = fun x => w x + k * u x :=
    (div hu hu').imp fun k e => ⟨fun x => u' x - k * u x, by fun_prop, by ip_expand; simp [e], by simp⟩
  --> ⊢ 2 * (ip μ v (op μ E u) + ip μ v' (op μ E fun x => w x + k * u x)) ≤ q + ip μ v v * ip μ u u + 2 * (ip μ v v' * ip μ u fun x => w x + k * u x) + ip μ v' v' * ip μ (fun x => w x + k * u x) fun x => w x + k * u x
  obtain ⟨i, e, r⟩ := one hu (hv.add (.mul (.const k) hv'))
  --> i : ℝ;  e : ip μ u h = i * ip μ u u
  --> r : 2 * ip μ (fun x => v x + k * v' x) (op μ E u) ≤ (ip μ (fun x => v x + k * v' x) fun x => v x + k * v' x) * ip μ u u + (b + c * i ^ 2 * ip μ u u)
  obtain ⟨j, e', r'⟩ := one hw hv'
  --> j : ℝ;  e' : ip μ w h = j * ip μ w w
  --> r' : 2 * ip μ v' (op μ E w) ≤ ip μ v' v' * ip μ w w + (b + c * j ^ 2 * ip μ w w)
  have s := ip_self_nonneg μ fun x => h x - i * u x - j * w x
  --> s : 0 ≤ ip μ (fun x => h x - i * u x - j * w x) fun x => h x - i * u x - j * w x
  replace h1 : c * ip μ h h = c := by obtain e | e := h1 <;> simp [e]
  ip_expand at r s ⊢
  --> r : 2 * (ip μ v (op μ E u) + k * ip μ v' (op μ E u)) ≤ (ip μ v v + k * ip μ v' v + k * (ip μ v v' + k * ip μ v' v')) * ip μ u u + (b + c * i ^ 2 * ip μ u u)
  --> s : 0 ≤ ip μ h h - i * ip μ u h - j * ip μ w h - i * (ip μ h u - i * ip μ u u - j * ip μ w u) - j * (ip μ h w - i * ip μ u w - j * ip μ w w)
  --> ⊢ 2 * (ip μ v (op μ E u) + (ip μ v' (op μ E w) + k * ip μ v' (op μ E u))) ≤ q + ip μ v v * ip μ u u + 2 * (ip μ v v' * (ip μ u w + k * ip μ u u)) + ip μ v' v' * (ip μ w w + k * ip μ u w + k * (ip μ w u + k * ip μ u u))
  simp only [ip_comm h, ip_comm w u, ip_comm v' v, o, e, e'] at r s ⊢
  --> r : … ≤ (ip μ v v + k * ip μ v v' + k * (ip μ v v' + k * ip μ v' v')) * ip μ u u + (b + c * i ^ 2 * ip μ u u)
  --> s : 0 ≤ ip μ h h - i * (i * ip μ u u) - j * (j * ip μ w w) - i * (i * ip μ u u - i * ip μ u u - j * 0) - j * (j * ip μ w w - i * 0 - j * ip μ w w)
  --> ⊢ … ≤ q + ip μ v v * ip μ u u + 2 * (ip μ v v' * (0 + k * ip μ u u)) + ip μ v' v' * (ip μ w w + k * 0 + k * (0 + k * ip μ u u))
  linear_combination r + r' + c * s + h1 + le

theorem ip_prod {f g : V × U → ℝ} (hf : Bdd f) (hg : Bdd g) :
    ip (ν.prod μ) f g = ∫ t, ip μ (fun x => f (t, x)) (fun x => g (t, x)) ∂ν := integral_prod _ (hf.mul hg).integrable

theorem ip_tensor (u v u' v' : U → ℝ) :
    ip (μ.prod μ) (fun p => u p.1 * v p.2) (fun p => u' p.1 * v' p.2) = ip μ u u' * ip μ v v' := by
  simp only [ip, ← integral_prod_mul, mul_mul_mul_comm (u _) (v _)]

theorem Peak.tensor (p : Peak μ E b c h) :
    Peak (μ.prod μ) (fun x y => E x.1 y.1 * E x.2 y.2) (b * (b + c)) (c * (b + c)) fun x => h x.1 * h x.2 := by
  obtain ⟨hE, hh, b0, c0, h1, p⟩ := p
  --> hE : Bdd fun p => E p.1 p.2;  hh : Bdd h;  b0 : 0 ≤ b;  c0 : 0 ≤ c;  h1 : c = 0 ∨ ip μ h h = 1
  --> p : ∀ {f : U → ℝ}, Bdd f → ip μ (op μ E f) (op μ E f) ≤ b * ip μ f f + c * (ip μ f h * ip μ f h)
  refine ⟨by fun_prop, by fun_prop, by positivity, by positivity, by obtain e | e := h1 <;> simp [ip_tensor, e], fun {f} hf => ?_⟩
  --> f : U × U → ℝ;  hf : Bdd f
  --> ⊢ ip (μ.prod μ) (op (μ.prod μ) (fun x y => E x.1 y.1 * E x.2 y.2) f) (op (μ.prod μ) (fun x y => E x.1 y.1 * E x.2 y.2) f) ≤ b * (b + c) * ip (μ.prod μ) f f + c * (b + c) * ((ip (μ.prod μ) f fun x => h x.1 * h x.2) * ip (μ.prod μ) f fun x => h x.1 * h x.2)
  have rows : ∀ K : U → U → ℝ, (Bdd fun p : U × U => K p.1 p.2) → ∫ y, ip μ (op μ K (E y)) (op μ K (E y)) ∂μ ≤
      b * ∫ x, ip μ (K x) (K x) ∂μ + c * ip μ (op μ K h) (op μ K h) := fun K hK => by
    --> K : U → U → ℝ;  hK : Bdd fun p => K p.1 p.2
    --> ⊢ ∫ (y : U), ip μ (op μ K (E y)) (op μ K (E y)) ∂μ ≤ b * ∫ (x : U), ip μ (K x) (K x) ∂μ + c * ip μ (op μ K h) (op μ K h)
    refine le_trans ?_ ((Bdd.integral_mono (μ := μ) (by unfold op; fun_prop) (by fun_prop) fun x => p (f := K x) (by fun_prop)).trans ?_)
    --> ⊢ ∫ (y : U), ip μ (op μ K (E y)) (op μ K (E y)) ∂μ ≤ ∫ (x : U), ip μ (op μ E (K x)) (op μ E (K x)) ∂μ
    · unfold op; simp only [ip_comm (E _)]; /-> ⊢ ∫ (y : U), ip μ (fun x => ip μ (K x) (E y)) fun x => ip μ (K x) (E y) ∂μ ≤ ∫ (x : U), ip μ (fun x_1 => ip μ (K x) (E x_1)) fun x_1 => ip μ (K x) (E x_1) ∂μ -/ exact (Bdd.swap (by fun_prop)).le
    --> ⊢ ∫ (x : U), b * ip μ (K x) (K x) + c * (ip μ (K x) h * ip μ (K x) h) ∂μ ≤ …
    · simp (disch := fun_prop) only [Bdd.integral_add, integral_const_mul]; /-> ⊢ b * ∫ (a : U), ip μ (K a) (K a) ∂μ + c * ∫ (a : U), ip μ (K a) h * ip μ (K a) h ∂μ ≤ b * ∫ (a : U), ip μ (K a) (K a) ∂μ + c * ip μ (op μ K h) (op μ K h) -/ rfl
  obtain ⟨K, rfl⟩ : ∃ K : U → U → ℝ, f = fun p => K p.1 p.2 := ⟨f.curry, rfl⟩
  --> ⊢ ip (μ.prod μ) (op (μ.prod μ) (fun x y => E x.1 y.1 * E x.2 y.2) fun p => K p.1 p.2) (op (μ.prod μ) (fun x y => E x.1 y.1 * E x.2 y.2) fun p => K p.1 p.2) ≤ (b * (b + c) * ip (μ.prod μ) (fun p => K p.1 p.2) fun p => K p.1 p.2) + c * (b + c) * ((ip (μ.prod μ) (fun p => K p.1 p.2) fun x => h x.1 * h x.2) * ip (μ.prod μ) (fun p => K p.1 p.2) fun x => h x.1 * h x.2)
  obtain ⟨w, hw, ew⟩ : ∃ w, Bdd w ∧ ∀ {g}, Bdd g → ip μ h (op μ K g) = ip μ w g := ⟨_, by fun_prop, ip_op hf hh⟩
  obtain ⟨t, ht, tt, ft, e⟩ : ∃ t : _ → _ → U × U → ℝ, (∀ {u v}, Bdd u → Bdd v → Bdd (t u v)) ∧
      (∀ u v u' v', ip (μ.prod μ) (t u v) (t u' v') = ip μ u u' * ip μ v v') ∧
      (∀ {u v}, Bdd u → Bdd v → ip (μ.prod μ) (fun p => K p.1 p.2) (t u v) = ip μ u (op μ K v)) ∧
      ∀ u v, (fun p => u p.1 * v p.2) = t u v :=
    ⟨_, fun _ _ => by fun_prop, ip_tensor, fun _ _ => by
      --> x✝¹ : Bdd u✝;  x✝ : Bdd v✝
      --> ⊢ (ip (μ.prod μ) (fun p => K p.1 p.2) fun p => u✝ p.1 * v✝ p.2) = ip μ u✝ (op μ K v✝)
      rw [ip_prod hf (by fun_prop)]; simp only [op, ip, ← integral_const_mul, mul_left_comm], fun _ _ => rfl⟩
  --> t : (U → ℝ) → (U → ℝ) → U × U → ℝ;  ht : ∀ {u v : U → ℝ}, Bdd u → Bdd v → Bdd (t u v)
  --> tt : ∀ (u v u' v' : U → ℝ), ip (μ.prod μ) (t u v) (t u' v') = ip μ u u' * ip μ v v'
  --> ft : ∀ {u v : U → ℝ}, Bdd u → Bdd v → ip (μ.prod μ) (fun p => K p.1 p.2) (t u v) = ip μ u (op μ K v)
  --> e : ∀ (u v : U → ℝ), (fun p => u p.1 * v p.2) = t u v
  have hv := bdd_op (ν := μ) hf hh
  --> hv : Bdd (op μ K h)
  have s : c * (ip μ w w + ip μ (op μ K h) (op μ K h)) ≤ c * (∫ x, ip μ (K x) (K x) ∂μ + ip μ w h ^ 2) := by
    obtain rfl | h1 := h1
    --> c0 : 0 ≤ 0
    --> p : ∀ {f : U → ℝ}, Bdd f → ip μ (op μ E f) (op μ E f) ≤ b * ip μ f f + 0 * (ip μ f h * ip μ f h)
    --> rows : ∀ (K : U → U → ℝ), (Bdd fun p => K p.1 p.2) → … ≤ b * ∫ (x : U), ip μ (K x) (K x) ∂μ + 0 * ip μ (op μ K h) (op μ K h)
    --> ⊢ 0 * (ip μ w w + ip μ (op μ K h) (op μ K h)) ≤ 0 * (∫ (x : U), ip μ (K x) (K x) ∂μ + ip μ w h ^ 2)
    · simp
    --> h1 : ip μ h h = 1
    have := ht hh hw; have := ht hv hh; have := ht hh hh
    --> this✝¹ : Bdd (t h w);  this✝ : Bdd (t (op μ K h) h);  this : Bdd (t h h)
    have s := ip_self_nonneg (μ.prod μ) fun p => K p.1 p.2 - t h w p - t (op μ K h) h p + ip μ w h * t h h p
    --> s : 0 ≤ ip (μ.prod μ) (fun p => K p.1 p.2 - t h w p - t (op μ K h) h p + ip μ w h * t h h p) fun p => K p.1 p.2 - t h w p - t (op μ K h) h p + ip μ w h * t h h p
    ip_expand at s
    simp only [tt, ip_comm (t _ _) fun p => K p.1 p.2, ft, hh, hw, hv, ip_comm (op μ K h) h, ew, h1, ip_comm h w] at s
    --> s : 0 ≤ (ip (μ.prod μ) (fun x => K x.1 x.2) fun x => K x.1 x.2) - ip μ w w - ip μ (op μ K h) (op μ K h) + ip μ w h * ip μ w h - (ip μ w w - 1 * ip μ w w - ip μ w h * ip μ w h + ip μ w h * (1 * ip μ w h)) - (ip μ (op μ K h) (op μ K h) - ip μ w h * ip μ w h - ip μ (op μ K h) (op μ K h) * 1 + ip μ w h * (ip μ w h * 1)) + ip μ w h * (ip μ w h - 1 * ip μ w h - ip μ w h * 1 + ip μ w h * (1 * 1))
    rw [ip_prod hf hf] at s
    --> s : 0 ≤ ∫ (t : U), ip μ (fun x => K (t, x).1 (t, x).2) fun x => K (t, x).1 (t, x).2 ∂μ - ip μ w w - ip μ (op μ K h) (op μ K h) + ip μ w h * ip μ w h - … - … + …
    linear_combination c * s
  have r := rows (fun y => op μ K (E y)) (by unfold op; /-> ⊢ Bdd fun p => ip μ (K p.2) (E p.1) -/ fun_prop)
  --> r : ∫ (y : U), ip μ (op μ (fun y => op μ K (E y)) (E y)) (op μ (fun y => op μ K (E y)) (E y)) ∂μ ≤ b * ∫ (x : U), ip μ (op μ K (E x)) (op μ K (E x)) ∂μ + c * ip μ (op μ (fun y => op μ K (E y)) h) (op μ (fun y => op μ K (E y)) h)
  rw [show op μ _ h = op μ E w from funext fun y => by rw [op, ip_comm, ew (by fun_prop), ip_comm, op]] at r
  --> r : … ≤ … + c * ip μ (op μ E w) (op μ E w)
  rw [e, ft hh hh, ew hh, ip_prod hf hf, show op (μ.prod μ) _ _ = fun x : U × U => ip μ (op μ K (E x.2)) (E x.1) from
    funext fun x => by rw [op, ip_comm, e, ft (by fun_prop) (by fun_prop), ip_comm]]
  --> ⊢ (ip (μ.prod μ) (fun x => ip μ (op μ K (E x.2)) (E x.1)) fun x => ip μ (op μ K (E x.2)) (E x.1)) ≤ b * (b + c) * ∫ (t : U), ip μ (fun x => K (t, x).1 (t, x).2) fun x => K (t, x).1 (t, x).2 ∂μ + c * (b + c) * (ip μ w h * ip μ w h)
  refine ((integral_prod _ (Bdd.integrable (by unfold op; fun_prop))).trans_le r).trans ?_
  --> ⊢ b * ∫ (x : U), ip μ (op μ K (E x)) (op μ K (E x)) ∂μ + c * ip μ (op μ E w) (op μ E w) ≤ …
  linear_combination b * rows K hf + c * p hw + b * s

theorem Fan.blocks {E : V × U → V × U → ℝ} {q : V × V → ℝ} (hE : Bdd fun p : _ × _ => E p.1 p.2)
    (hq : Bdd q) (h : ∀ s t, Fan μ (fun x y => E (s, x) (t, y)) (q (s, t))) :
    Fan (ν.prod μ) E (∫ s, ∫ t, q (s, t) ∂ν ∂ν) := fun {u v u' v'} hu hv hu' hv' => by
  --> ⊢ 2 * (ip (ν.prod μ) v (op (ν.prod μ) E u) + ip (ν.prod μ) v' (op (ν.prod μ) E u')) ≤ ∫ (s : V), ∫ (t : V), q (s, t) ∂ν ∂ν + ip (ν.prod μ) v v * ip (ν.prod μ) u u + 2 * (ip (ν.prod μ) v v' * ip (ν.prod μ) u u') + ip (ν.prod μ) v' v' * ip (ν.prod μ) u' u'
  have e : ∀ {u v}, Bdd u → Bdd v → ∃ G : V → V → ℝ, (Bdd fun p : V × V => G p.1 p.2) ∧
      (∀ s t, ip μ (fun x => v (s, x)) (op μ (fun x y => E (s, x) (t, y)) fun y => u (t, y)) = G s t) ∧
      ip (ν.prod μ) v (op (ν.prod μ) E u) = ∫ s, ∫ t, G s t ∂ν ∂ν := fun {u v} hu hv => by
    --> hu✝ : Bdd u✝;  hv✝ : Bdd v✝
    --> ⊢ ∃ G, (Bdd fun p => G p.1 p.2) ∧ (∀ (s t : V), ip μ (fun x => v (s, x)) (op μ (fun x y => E (s, x) (t, y)) fun y => u (t, y)) = G s t) ∧ ip (ν.prod μ) v (op (ν.prod μ) E u) = ∫ (s : V), ∫ (t : V), G s t ∂ν ∂ν
    refine ⟨_, ?_, fun _ _ => rfl, (ip_prod hv (by fun_prop)).trans (congrArg (integral _) (funext fun s => ?_))⟩ <;> unfold op
    --> ⊢ Bdd fun p => ip μ (fun x => v (p.1, x)) fun x => ip μ ((fun x y => E (p.1, x) (p.2, y)) x) fun y => u (p.2, y)
    · fun_prop
    --> s : V
    --> ⊢ (ip μ (fun x => v (s, x)) fun x => ip (ν.prod μ) (E (s, x)) u) = ∫ (t : V), ip μ (fun x => v (s, x)) fun x => ip μ ((fun x y => E (s, x) (t, y)) x) fun y => u (t, y) ∂ν
    simp (disch := fun_prop) only [ip_prod]
    --> ⊢ (ip μ (fun x => v (s, x)) fun x => ∫ (t : V), ip μ (fun x_1 => E (s, x) (t, x_1)) fun x => u (t, x) ∂ν) = ∫ (t : V), ip μ (fun x => v (s, x)) fun x => ip μ (fun y => E (s, x) (t, y)) fun y => u (t, y) ∂ν
    exact .trans (by simp only [integral_const_mul]; rfl) (Bdd.swap (by fun_prop))
  obtain ⟨G, _, a, b⟩ := e hu hv
  --> G : V → V → ℝ;  left✝ : Bdd fun p => G p.1 p.2
  --> a : ∀ (s t : V), ip μ (fun x => v (s, x)) (op μ (fun x y => E (s, x) (t, y)) fun y => u (t, y)) = G s t
  --> b : ip (ν.prod μ) v (op (ν.prod μ) E u) = ∫ (s : V), ∫ (t : V), G s t ∂ν ∂ν
  obtain ⟨G', _, a', b'⟩ := e hu' hv'
  --> G' : V → V → ℝ;  left✝ : Bdd fun p => G' p.1 p.2
  --> a' : ∀ (s t : V), ip μ (fun x => v' (s, x)) (op μ (fun x y => E (s, x) (t, y)) fun y => u' (t, y)) = G' s t
  --> b' : ip (ν.prod μ) v' (op (ν.prod μ) E u') = ∫ (s : V), ∫ (t : V), G' s t ∂ν ∂ν
  have m (t : V) : Measurable fun x : U => (t, x) := by fun_prop
  replace h := fun s t => h s t (hu.comp (m t)) (hv.comp (m s)) (hu'.comp (m t)) (hv'.comp (m s))
  simp only [a, a'] at h
  --> h : ∀ (s t : V), 2 * (G s t + G' s t) ≤ (q (s, t) + (ip μ (fun y => v (s, y)) fun y => v (s, y)) * ip μ (fun y => u (t, y)) fun y => u (t, y)) + 2 * ((ip μ (fun y => v (s, y)) fun y => v' (s, y)) * ip μ (fun y => u (t, y)) fun y => u' (t, y)) + (ip μ (fun y => v' (s, y)) fun y => v' (s, y)) * ip μ (fun y => u' (t, y)) fun y => u' (t, y)
  simpa (disch := fun_prop) only [b, b', Bdd.integral_add, integral_const_mul, integral_mul_const, ← ip_prod] using
    Bdd.integral_mono (μ := ν) (by fun_prop) (by fun_prop) fun s => Bdd.integral_mono (μ := ν) (by fun_prop) (by fun_prop) (h s)

theorem PosKer.fan [IsSeparable μ] (hE : PosKer μ E) {κ : ℝ} (κ0 : 0 < κ) : Fan (μ.prod μ) (fun x y => E x.1 y.1 * E x.2 y.2)
    (pairSum κ (ring μ E 2) (ring μ E 3) (ring μ E 4) (ring μ E 5)) := by
  obtain ⟨y, N, N', u, v, h, k, an, y0, s, l⟩ := hE.spectrum
  --> y : ℕ → ℝ;  N N' : U → U → ℝ;  u v : U → ℝ;  h : Deflation μ E N (y 0) u
  --> k : Deflation μ N N' (y 1) v;  an : Antitone y;  y0 : ∀ (i : ℕ), 0 ≤ y i
  --> s : ∀ (m : ℕ), ∑ i ∈ range m, y i ^ 2 ≤ ring μ E 2
  --> l : ∀ (n : ℕ), Filter.Tendsto (fun m => ∑ i ∈ range m, y i ^ (n + 3)) Filter.atTop (nhds (ring μ E (n + 3)))
  let T (n : ℕ) [NeZero n] := ring μ E n - (y 0 ^ n + y 1 ^ n)
  apply (h.peak hE.1 k).tensor.fan
  --> ⊢ 2 * (y 1 ^ 2 * (y 1 ^ 2 + (y 0 ^ 2 - y 1 ^ 2))) + (y 0 ^ 2 - y 1 ^ 2) * (y 1 ^ 2 + (y 0 ^ 2 - y 1 ^ 2)) ≤ pairSum κ (ring μ E 2) (ring μ E 3) (ring μ E 4) (ring μ E 5)
  refine le_trans (le_of_eq (by ring)) ((le_pairSum (p := T 2) (q := T 3) (r := T 4) (s := T 5) k.pos (h.next k).1 κ0
    fun i j e u v => ?_).trans (by simp [T]))
  --> h : Deflation μ E N (y 0) u✝;  k : Deflation μ N N' (y 1) v✝;  i j : ℝ
  --> e : ∀ y_1 ∈ Set.Icc 0 (y 1), 0 ≤ i + j * y_1;  u v : ℝ
  --> ⊢ 0 ≤ i * (u ^ 2 * T 2 + 2 * u * v * T 3 + v ^ 2 * T 4) + j * (u ^ 2 * T 3 + 2 * u * v * T 4 + v ^ 2 * T 5)
  have i0 : 0 ≤ i := by simpa using e 0 ⟨le_rfl, k.pos⟩
  replace l := fun n c => ((l n).sub_const (y 0 ^ (n + 3) + y 1 ^ (n + 3))).const_mul c
  --> l : ∀ (n : ℕ) (c : ℝ), Filter.Tendsto (fun x => c * (∑ i ∈ range x, y i ^ (n + 3) - (y 0 ^ (n + 3) + y 1 ^ (n + 3)))) Filter.atTop (nhds (c * (ring μ E (n + 3) - (y 0 ^ (n + 3) + y 1 ^ (n + 3)))))
  refine ge_of_tendsto (((((l 0 _).const_add _).add (l 1 _)).const_mul _).add ((((l 0 _).add (l 1 _)).add (l 2 _)).const_mul _))
    (Filter.eventually_atTop.2 ⟨2, fun m hm => ?_⟩)
  --> m : ℕ;  hm : 2 ≤ m
  --> ⊢ 0 ≤ i * (u ^ 2 * T 2 + 2 * u * v * (∑ i ∈ range m, y i ^ (0 + 3) - (y 0 ^ (0 + 3) + y 1 ^ (0 + 3))) + v ^ 2 * (∑ i ∈ range m, y i ^ (1 + 3) - (y 0 ^ (1 + 3) + y 1 ^ (1 + 3)))) + j * (u ^ 2 * (∑ i ∈ range m, y i ^ (0 + 3) - (y 0 ^ (0 + 3) + y 1 ^ (0 + 3))) + 2 * u * v * (∑ i ∈ range m, y i ^ (1 + 3) - (y 0 ^ (1 + 3) + y 1 ^ (1 + 3))) + v ^ 2 * (∑ i ∈ range m, y i ^ (2 + 3) - (y 0 ^ (2 + 3) + y 1 ^ (2 + 3))))
  unfold T
  --> ⊢ 0 ≤ i * (u ^ 2 * (ring μ E 2 - (y 0 ^ 2 + y 1 ^ 2)) + … + …) + …
  grw [← s m]
  --> ⊢ 0 ≤ i * (u ^ 2 * (∑ i ∈ range m, y i ^ 2 - (y 0 ^ 2 + y 1 ^ 2)) + … + …) + …
  induction m, hm using Nat.le_induction with simp only [sum_range_succ, sum_range_zero]
  | base => simp
  | succ m hm ih => linear_combination ih + (y m * (u + v * y m)) ^ 2 * e (y m) ⟨y0 m, an (by omega)⟩

namespace Line
variable (L : Line X)

theorem Src.pi {L : Line X} {q : ℕ → ℕ} {S : Fin n → Finset ℕ} {e : Fin n → Cfg X → U} (h : ∀ i, L.Src q (S i) (e i) μ)
    (d : ∀ i j, i ≠ j → Disjoint (S i) (S j)) : L.Src q (univ.biUnion S) (fun x i => e i x) (copies μ n) := by
  induction n with refine ⟨?_, fun x x' k => funext fun i => (h i).loc _ _ fun g hg => k g (mem_biUnion.2 ⟨i, mem_univ _, hg⟩)⟩
  --> S : Fin 0 → Finset ℕ;  e : Fin 0 → Cfg X → U;  h : ∀ (i : Fin 0), L.Src q (S i) (e i) μ
  --> d : ∀ (i j : Fin 0), i ≠ j → Disjoint (S i) (S j)
  --> ⊢ MeasurePreserving (fun x i => e i x) (L.cfg q (univ.biUnion S)) (copies μ 0)
  | zero => convert! (measurePreserving_pi_empty fun _ : Fin 0 => μ).symm.comp L.src_unit.law
  | succ n ih =>
    --> ih : ∀ {S : Fin n → Finset ℕ} {e : Fin n → Cfg X → U}, (∀ (i : Fin n), L.Src q (S i) (e i) μ) → (∀ (i j : Fin n), i ≠ j → Disjoint (S i) (S j)) → L.Src q (univ.biUnion S) (fun x i => e i x) (copies μ n)
    --> S : Fin (n + 1) → Finset ℕ;  e : Fin (n + 1) → Cfg X → U
    --> h : ∀ (i : Fin (n + 1)), L.Src q (S i) (e i) μ
    --> d : ∀ (i j : Fin (n + 1)), i ≠ j → Disjoint (S i) (S j)
    --> ⊢ MeasurePreserving (fun x i => e i x) (L.cfg q (univ.biUnion S)) (copies μ (n + 1))
    convert (measurePreserving_piFinSuccAbove (fun _ => μ) 0).symm.comp ((h 0).pair (ih (fun i => h i.succ)
      fun i j e => d _ _ (by simpa)) ((disjoint_biUnion_right ..).2 fun i _ => d _ _ i.succ_ne_zero.symm)).law using 2
    --> x✝ : Cfg X
    --> ⊢ (fun i => e i x✝) = (⇑(MeasurableEquiv.piFinSuccAbove (fun x => U) 0).symm ∘ fun x => (e 0 x, fun i => e i.succ x)) x✝
    · ext i; /-> i : Fin (n + 1)  ⊢ e i x✝ = (⇑(MeasurableEquiv.piFinSuccAbove (fun x => U) 0).symm ∘ fun x => (e 0 x, fun i => e i.succ x)) x✝ i -/ cases i using Fin.cases <;> simp
    --> ⊢ univ.biUnion S = S 0 ∪ univ.biUnion fun i => S i.succ
    · ext; /-> ⊢ a✝ ∈ univ.biUnion S ↔ a✝ ∈ S 0 ∪ univ.biUnion fun i => S i.succ -/ simp [Fin.exists_fin_succ]

theorem integral_min {f : X → ℝ} (hf : Bdd f) : (Bdd fun p : X × X => f (min p.1 p.2)) ∧
    ∫ s, ∫ t, f (min s t) ∂L.μ ∂L.μ = ∫ t, 2 * ((1 - L.time t) * f t) ∂L.μ := by
  obtain ⟨J, hJ, eJ⟩ : ∃ J : X → X → ℝ, Bdd (fun p : X × X => J p.1 p.2) ∧ ∀ t s, J t s = ind (t ≤ s) :=
    ⟨fun t s => ind (t ≤ s), bdd_ind L.meas_le, fun _ _ => rfl⟩
  have a : ∀ t, ∫ s, J t s ∂L.μ = 1 - L.time t := fun t => by
    --> t : X  ⊢ ∫ (s : X), J t s ∂L.μ = 1 - L.time t
    simpa [← L.integral_fl 2 fun s => ind (s ≤ _), show L.fl 2 = L.flip from rfl, L.flip_le, eJ, L.time_flip]
      using L.integral_le (f := fun _ => 1) measurable_const (L.flip t)
  have e : ∀ s, ∫ t, f (min s t) ∂L.μ = ∫ t, J s t * f s + J t s * f t ∂L.μ := fun s =>
    integral_congr_ae ((L.ae_ne s).mono fun t h => by obtain h | h := h.lt_or_gt <;> simp [eJ, h.le, h.not_ge])
  refine ⟨by simp only [min_def, apply_ite f]; exact .ite L.meas_le (by fun_prop) (by fun_prop), ?_⟩
  --> ⊢ ∫ (s : X), ∫ (t : X), f (min s t) ∂L.μ ∂L.μ = ∫ (t : X), 2 * ((1 - L.time t) * f t) ∂L.μ
  simp (disch := fun_prop) only [e, Bdd.integral_add, Bdd.swap (F := fun s t => J t s * f t), integral_mul_const, a, two_mul]

theorem norm_psi [MeasurableSpace.CountablyGenerated X] [MeasurableSpace.CountablyGenerated U] {f : X → U → V → ℝ}
    (hf : Bdd fun p : (X × U) × V => f p.1.1 p.1.2 p.2) {Q : X → U → U → ℝ}
    (e : ∀ s t u u', ip ν (f s u) (f t u') = Q (min s t) u u') {Z : ℕ → ℝ} (h : Spec Z η y)
    (eZ : ∀ k, Z k = ip (copies L.μ (2 ^ k)) (psi μ ν f) (psi μ ν f)) :
    Z 1 = ∫ t, 2 * ((1 - L.time t) * ring μ (Q t) 2 ^ 2) ∂L.μ ∧ η ^ 2 + y ^ 2 ≤ ∫ t, 2 * ((1 - L.time t) *
      pairSum (1 + 9 * (1 - L.time t) ^ 4) (ring μ (Q t) 2) (ring μ (Q t) 3) (ring μ (Q t) 4) (ring μ (Q t) 5)) ∂L.μ := by
  obtain ⟨f, rfl⟩ : ∃ g : (X × U) × V → ℝ, f = fun t u v => g ((t, u), v) := ⟨fun p => f p.1.1 p.1.2 p.2, rfl⟩
  change Bdd f at hf
  dsimp only at e
  --> e : ∀ (s t : X) (u u' : U), (ip ν (fun v => f ((s, u), v)) fun v => f ((t, u'), v)) = Q (min s t) u u'
  have hQ : ∀ t, PosKer μ (Q t) := fun t => by
    --> t : X  ⊢ PosKer μ (Q t)
    simpa only [e, min_self] using posKer_gram (μ := μ) (ν := ν) (F := fun u v => f ((t, u), v)) (by fun_prop)
  have hs : ∀ n [NeZero n], Bdd fun t => ring μ (Q t) n := fun n _ => by
    --> n : ℕ;  x✝ : NeZero n  ⊢ Bdd fun t => ring μ (Q t) n
    simpa only [e, min_self] using show Bdd fun t => ring μ (fun u u' => ip ν (fun v => f ((t, u), v)) fun v => f ((t, u'), v)) n by
      unfold ring; /-> ⊢ Bdd fun t => ∫ (z : Fin n → U), ∏ i, … (z i) (z (i + 1)) ∂Measure.pi fun x => μ -/ fun_prop
  have hl : Bdd fun p : (X × U) × Unit × V => f (p.1, p.2.2) := by fun_prop
  obtain ⟨E, hE, eE, rfl⟩ : ∃ E, PosKer (L.μ.prod (μ.prod μ)) E ∧
      (∀ s t x y, E (s, x) (t, y) = Q (min s t) x.1 y.1 * Q (min s t) x.2 y.2) ∧ Z = fun k => ring (L.μ.prod (μ.prod μ)) E (2 ^ k) := by
    let l (x : X × U) (y : Unit × V) := f (x, y.2)
    refine ⟨_, posKer_gram (ν := (Measure.dirac ()).prod (ν.prod ν)) (bdd_ladder (g := fun _ _ => 1) (f := l) (f' := l) (.const 1) hl hl),
      fun s t x y => ?_, funext fun k => ?_⟩
    --> h : Spec Z η y✝;  s t : X;  x y : U × U
    --> ⊢ ip ((Measure.dirac ()).prod (ν.prod ν)) (ladder (fun x x_1 => 1) l l (s, x)) (ladder (fun x x_1 => 1) l l (t, y)) = …
    · rw [ip_prod, integral_dirac, ← e, ← e, ← ip_tensor] <;> unfold ladder <;> simp only [l, one_mul] <;> fun_prop
    --> k : ℕ
    --> ⊢ Z k = ring (L.μ.prod (μ.prod μ)) (fun x x' => ip ((Measure.dirac ()).prod (ν.prod ν)) (ladder (fun x x_1 => 1) l l x) (ladder (fun x x_1 => 1) l l x')) (2 ^ k)
    · rw [← zags_eq, zags_ladder _ _ _ _ (.const 1) hl hl, eZ]
      --> ⊢ ip (copies L.μ (2 ^ k)) (psi μ ν fun t u v => f ((t, u), v)) (psi μ ν fun t u v => f ((t, u), v)) = ∫ (c : Fin (2 ^ k) → X), ∫ (d : Fin (2 ^ k) → Unit), zag (fun x x_1 => 1) c d * (wing μ ν l c d * wing μ ν l c d) ∂copies (Measure.dirac ()) (2 ^ k) ∂copies L.μ (2 ^ k)
      simp [l, zag, wing, psi, ip]
  --> ⊢ (fun k => ring (L.μ.prod (μ.prod μ)) E (2 ^ k)) 1 = … ∧ …
  constructor
  --> ⊢ (fun k => ring (L.μ.prod (μ.prod μ)) E (2 ^ k)) 1 = ∫ (t : X), 2 * ((1 - L.time t) * ring μ (Q t) 2 ^ 2) ∂L.μ
  · have := hE.bdd
    --> this : Bdd fun p => E p.1 p.2
    refine (hE.ring_two_mul 0).trans (.trans ?_ (L.integral_min ((hs 2).pow 2)).2)
    --> ⊢ ∫ (x : X × U × U), ip (L.μ.prod (μ.prod μ)) (kpow (L.μ.prod (μ.prod μ)) E 0 x) (kpow (L.μ.prod (μ.prod μ)) E 0 x) ∂L.μ.prod (μ.prod μ) = ∫ (s : X), ∫ (t : X), ring μ (Q (min s t)) 2 ^ 2 ∂L.μ ∂L.μ
    change ∫ x, ip _ (E x) (E x) ∂_ = _
    --> ⊢ ∫ (x : X × U × U), ip (L.μ.prod (μ.prod μ)) (E x) (E x) ∂L.μ.prod (μ.prod μ) = …
    rw [integral_prod _ (Bdd.integrable (by fun_prop))]
    --> ⊢ ∫ (x : X), ∫ (y : U × U), ip (L.μ.prod (μ.prod μ)) (E (x, y)) (E (x, y)) ∂μ.prod μ ∂L.μ = …
    refine congrArg (integral _) (funext fun s => ?_)
    --> s : X  ⊢ ∫ (y : U × U), ip (L.μ.prod (μ.prod μ)) (E (s, y)) (E (s, y)) ∂μ.prod μ = …
    simp (disch := fun_prop) only [ip_prod (ν := L.μ)]
    --> ⊢ ∫ (y : U × U), ∫ (t : X), ip (μ.prod μ) (fun x => E (s, y) (t, x)) fun x => E (s, y) (t, x) ∂L.μ ∂μ.prod μ = …
    rw [Bdd.swap (by fun_prop)]
    --> ⊢ ∫ (y : X), ∫ (x : U × U), ip (μ.prod μ) (fun x_1 => E (s, x) (y, x_1)) fun x_1 => E (s, x) (y, x_1) ∂μ.prod μ ∂L.μ = …
    simp only [eE, ip_tensor, sq, (hQ _).ring_two_mul 0, ← integral_prod_mul]
    --> ⊢ ∫ (y : X), ∫ (x : U × U), ip μ (Q (min s y) x.1) (Q (min s y) x.1) * ip μ (Q (min s y) x.2) (Q (min s y) x.2) ∂μ.prod μ ∂L.μ = ∫ (t : X), ∫ (z : U × U), ip μ (kpow μ (Q (min s t)) 0 z.1) (kpow μ (Q (min s t)) 0 z.1) * ip μ (kpow μ (Q (min s t)) 0 z.2) (kpow μ (Q (min s t)) 0 z.2) ∂μ.prod μ ∂L.μ
    rfl
  --> ⊢ η ^ 2 + y ^ 2 ≤ ∫ (t : X), 2 * ((1 - L.time t) * pairSum (1 + 9 * (1 - L.time t) ^ 4) (ring μ (Q t) 2) (ring μ (Q t) 3) (ring μ (Q t) 4) (ring μ (Q t) 5)) ∂L.μ
  obtain ⟨N, η', u, d⟩ := hE.deflate
  --> N : X × U × U → X × U × U → ℝ;  η' : ℝ;  u : X × U × U → ℝ
  --> d : Deflation (L.μ.prod (μ.prod μ)) E N η' u
  obtain ⟨N', y', v, d'⟩ := d.rest.deflate
  --> N' : X × U × U → X × U × U → ℝ;  y' : ℝ;  v : X × U × U → ℝ
  --> d' : Deflation (L.μ.prod (μ.prod μ)) N N' y' v
  obtain ⟨rfl, le⟩ := h.unique (hE.spec d d')
  --> le : y ≤ y';  d : Deflation (L.μ.prod (μ.prod μ)) E N η u
  have a : Bdd fun t => pairSum (1 + 9 * (1 - L.time t) ^ 4) (ring μ (Q t) 2) (ring μ (Q t) 3) (ring μ (Q t) 4)
      (ring μ (Q t) 5) := by
    have := hs 2; have := hs 3; have := hs 4; have := hs 5
    --> this✝² : Bdd fun t => ring μ (Q t) 2;  this✝¹ : Bdd fun t => ring μ (Q t) 3
    --> this✝ : Bdd fun t => ring μ (Q t) 4;  this : Bdd fun t => ring μ (Q t) 5
    unfold pairSum; fun_prop
  obtain ⟨c, i⟩ := L.integral_min a
  --> c : Bdd fun p => pairSum (1 + 9 * (1 - L.time (min p.1 p.2)) ^ 4) (ring μ (Q (min p.1 p.2)) 2) (ring μ (Q (min p.1 p.2)) 3) (ring μ (Q (min p.1 p.2)) 4) (ring μ (Q (min p.1 p.2)) 5)
  --> i : ∫ (s : X), ∫ (t : X), pairSum (1 + 9 * (1 - L.time (min s t)) ^ 4) (ring μ (Q (min s t)) 2) (ring μ (Q (min s t)) 3) (ring μ (Q (min s t)) 4) (ring μ (Q (min s t)) 5) ∂L.μ ∂L.μ = ∫ (t : X), 2 * ((1 - L.time t) * pairSum (1 + 9 * (1 - L.time t) ^ 4) (ring μ (Q t) 2) (ring μ (Q t) 3) (ring μ (Q t) 4) (ring μ (Q t) 5)) ∂L.μ
  have := h.pos
  --> this : 0 ≤ y
  grw [le, d.fan d' (Fan.blocks hE.bdd c fun s t => by simp only [eE]; exact (hQ _).fan (by positivity)), i]

end Line
end
end Exact
end

section -- Exact.Disc
/-! The trial function on a short ring at equal times, as a box of a world. -/

set_option maxHeartbeats 200000
set_option synthInstance.maxSize 2000

namespace Exact
open Temple MeasureTheory Matrix Finset
noncomputable section

/-- The half links `s i` and `t i` fill the ring of the world `w`. In the box, the first hidden sites are early. -/
structure Disc (k : ℕ) extends Claim where (s t : Fin k → ℕ)

namespace Disc
variable {n : ℕ} [NeZero n] (K : Book) (T : Wing) (D : Disc n)

abbrev f (i : Fin n) := (K.iso (D.s i)).fwd
def U (S : Finset ℕ) := univ.biUnion fun i => S.image (D.f K i)

def Turn (i : Fin n) : Prop := T.At K D.w (D.s i) (2 * i) ∧ T.At K D.w (D.t i) (2 * i + 1) ∧
  (K.iso (D.s i)).act = 0 ∧ (K.iso (D.t i)).act = 1 ∧ (∀ g ∈ T.A, (K.iso (D.t i)).fwd g = D.f K (i + 1) g) ∧
  (∀ g ∈ T.B, (K.iso (D.t i)).fwd g = D.f K i g) ∧
  ∀ S ∈ [T.A, T.B], ∀ j, i ≠ j → Disjoint (S.image (D.f K i)) (S.image (D.f K j))
deriving Decidable

def Ok : Prop := zeta%
  let W := K.world D.w
  let S := W.sites D.box
  (∀ i, D.Turn K T i) ∧ S = D.U K T.A ∪ D.U K T.B ∧ Disjoint (D.U K T.A) (D.U K T.B) ∧
  (∀ g < W.len, W.Psd K.C g ∧ g ∈ S) ∧ 2 * n = W.len ∧
  W.Cover S ((List.ofFn D.s ++ .ofFn D.t).map fun s => (T.A ∪ T.B).image (K.iso s).fwd) ∧
  ∀ g ∈ S, ∀ m < W.marks g, D.box.testBit (W.node g m) ∧ (D.box.testBit (W.node g m + 1) ↔ ∀ i, g ≠ D.f K i T.b)
deriving Decidable

end Disc

namespace Model
variable {n : ℕ} [NeZero n] {K : Book} (M : Model K.C) {T : Wing} {D : Disc n} {z : Cfg M.X}

theorem loop_links {W : World} (len : 2 * n = W.len) (psd : ∀ a, W.Psd K.C (a % W.len)) : M.loop W z =
    ∫ p, ∏ i : Fin n, M.seg W (2 * i) 0 z (p.1 i) (p.2 i) * M.seg W (2 * i + 1) 0 z (p.2 i) (p.1 (i + 1))
      ∂(copies .count n).prod (copies .count n) := by
  have k := fun a n k => congrFun₂ (M.seg_add (x := z) (a := a) (n := n) (psd _) k)
  --> k : ∀ (a n k : ℕ) (a_1 b : Fin M.N), M.seg W a (k + 1 + n) z a_1 b = (M.seg W a n z * M.seg W (a + 1 + n) k z) a_1 b
  trans ∫ u, ∏ i : Fin n, M.seg W (2 * i) 1 z (u i) (u (i + 1)) ∂copies .count n
  swap
  --> ⊢ ∫ (u : Fin n → Fin M.N), ∏ i, M.seg W (2 * ↑i) 1 z (u i) (u (i + 1)) ∂copies Measure.count n = …
  · rw [integral_prod _ .of_finite]
    --> ⊢ … = ∫ (x : Fin n → Fin M.N), ∫ (y : Fin n → Fin M.N), ∏ i, M.seg W (2 * ↑i) 0 z ((x, y).1 i) ((x, y).2 i) * M.seg W (2 * ↑i + 1) 0 z ((x, y).2 i) ((x, y).1 (i + 1)) ∂copies Measure.count n ∂copies Measure.count n
    simp only [k _ 0 0, Matrix.mul_apply, ← integral_count, ← integral_fintype_prod_eq_prod]
  --> ⊢ M.loop W z = ∫ (u : Fin n → Fin M.N), ∏ i, M.seg W (2 * ↑i) 1 z (u i) (u (i + 1)) ∂copies Measure.count n
  obtain ⟨n, rfl⟩ := Nat.exists_eq_add_one_of_ne_zero (NeZero.ne n)
  --> len : 2 * (n + 1) = W.len
  --> ⊢ M.loop W z = ∫ (u : Fin (n + 1) → Fin M.N), … ∂copies Measure.count (n + 1)
  have c : ∀ n a x y, ∫ u, ∏ i : Fin (n + 1), M.seg W (2 * (i + a)) 1 z (Fin.cons (α := fun _ => _) x u i)
      (Fin.snoc (α := fun _ => _) u y i) ∂copies .count n = M.seg W (2 * a) (2 * n + 1) z x y := fun n a x y => by
    --> len : 2 * (n✝ + 1) = W.len;  a : ℕ;  x y : Fin M.N
    --> ⊢ ∫ (u : Fin n → Fin M.N), ∏ i, M.seg W (2 * (↑i + a)) 1 z (Fin.cons x u i) (Fin.snoc u y i) ∂copies Measure.count n = M.seg W (2 * a) (2 * n + 1) z x y
    induction n generalizing a x with
    --> len : 2 * (n + 1) = W.len
    --> ⊢ ∫ (u : Fin 0 → Fin M.N), … ∂copies Measure.count 0 = M.seg W (2 * a) (2 * 0 + 1) z x y
    | zero => simp [Fin.snoc, Measure.real]
    | succ n ih =>
      --> ih : ∀ (a : ℕ) (x : Fin M.N), ∫ (u : Fin n → Fin M.N), ∏ i, M.seg W (2 * (↑i + a)) 1 z (Fin.cons x u i) (Fin.snoc u y i) ∂copies Measure.count n = M.seg W (2 * a) (2 * n + 1) z x y
      --> ⊢ ∫ (u : Fin (n + 1) → Fin M.N), … ∂copies Measure.count (n + 1) = M.seg W (2 * a) (2 * (n + 1) + 1) z x y
      refine (integral_cons ⟨.of_discrete, Finite.exists_le _⟩).trans (.trans ?_ (k _ 1 (2 * n + 1) x y).symm)
      --> ⊢ ∫ (x_1 : Fin M.N), ∫ (z_1 : Fin n → Fin M.N), ∏ i, M.seg W (2 * (↑i + a)) 1 z (Fin.cons x (Fin.cons x_1 z_1) i) (Fin.snoc (Fin.cons x_1 z_1) y i) ∂Measure.pi fun x => Measure.count ∂Measure.count = (M.seg W (2 * a) 1 z * M.seg W (2 * a + 1 + 1) (2 * n + 1) z) x y
      simp only [← Fin.cons_snoc_eq_snoc_cons, Fin.prod_univ_succ (n := n + 1), Fin.cons_zero, Fin.cons_succ, Fin.val_succ,
        Fin.val_zero, zero_add, Nat.succ_add_eq_add_succ _ a, integral_const_mul, ih, integral_count]
      --> ⊢ ∑ x_1, M.seg W (2 * a) 1 z x x_1 * M.seg W (2 * a.succ) (2 * n + 1) z x_1 y = …
      rfl
  rw [M.loop_seg (n := 2 * n + 1) (psd (2 * 0)) len, integral_cons ⟨.of_discrete, Finite.exists_le _⟩]
  --> ⊢ trace (M.seg W (2 * 0) (2 * n + 1) z) = ∫ (x : Fin M.N), ∫ (z_1 : Fin n → Fin M.N), ∏ i, M.seg W (2 * ↑i) 1 z (Fin.cons x z_1 i) (Fin.cons x z_1 (i + 1)) ∂Measure.pi fun x => Measure.count ∂Measure.count
  simp only [trace, Matrix.diag, ← c n]
  --> ⊢ ∑ i, ∫ (u : Fin n → Fin M.N), ∏ i_1, M.seg W (2 * (↑i_1 + 0)) 1 z (Fin.cons i u i_1) (Fin.snoc u i i_1) ∂copies Measure.count n = …
  simp [Fin.snoc_eq_cons_rotate]

def gram (T : Wing) (t : M.X) (u u' : M.Leg) : ℝ := ip (M.leg T T.B) (M.link T t u) (M.link T t u')

theorem ip_link (s t : M.X) (u u' : M.Leg) : ip (M.leg T T.B) (M.link T s u) (M.link T t u') = M.gram T (min s t) u u' :=
  congrArg (integral _) (funext fun v => by
    --> ⊢ M.link T s u v * M.link T t u' v = M.link T (min s t) u v * M.link T (min s t) u' v
    by_cases a : s ≤ (v.2 T.b).1 <;> by_cases b : t ≤ (v.2 T.b).1 <;> simp [link, a, b])

variable (hK : K.Static) (h : D.Ok K T)
include hK h

theorem necklace (hz : Marked (K.world D.w).marks ((K.world D.w).sites D.box) z) (t : M.X) : zeta%
    let l (p : (Fin n → _) × (Fin n → _)) (i j) := M.link T t (p.1 i, M.read (D.s i) T.A z) (p.2 j, M.read (D.s j) T.B z)
    ∫ p, ∏ i, l p i i * l p (i + 1) i ∂(copies .count n).prod (copies .count n) =
      ind (M.In (K.world D.w) D.box t z) * M.loop (K.world D.w) z := by
  obtain ⟨h, eS, -, psd, len, cov, box⟩ := h
  --> h : ∀ (i : Fin n), Disc.Turn K T D i
  --> eS : (K.world D.w).sites D.box = Disc.U K D T.A ∪ Disc.U K D T.B
  --> psd : ∀ g < (K.world D.w).len, (K.world D.w).Psd K.C g ∧ g ∈ (K.world D.w).sites D.box
  --> len : 2 * n = (K.world D.w).len
  --> cov : (K.world D.w).Cover ((K.world D.w).sites D.box) (List.map (fun s => image (K.iso s).fwd (T.A ∪ T.B)) (List.ofFn D.s ++ List.ofFn D.t))
  --> box : ∀ g ∈ (K.world D.w).sites D.box, ∀ m < (K.world D.w).marks g, D.box.testBit ((K.world D.w).node g m) = true ∧ (D.box.testBit ((K.world D.w).node g m + 1) = true ↔ ∀ (i : Fin n), g ≠ Disc.f K D i T.b)
  simp only [Disc.Turn, forall_and] at h
  obtain ⟨hs, ht, a0, a1, eA, eB, -⟩ := h
  --> hs : ∀ (x : Fin n), Wing.At K T D.w (D.s x) (2 * ↑x)
  --> ht : ∀ (x : Fin n), Wing.At K T D.w (D.t x) (2 * ↑x + 1);  a0 : ∀ (x : Fin n), (K.iso (D.s x)).act = 0
  --> a1 : ∀ (x : Fin n), (K.iso (D.t x)).act = 1
  --> eA : ∀ (x : Fin n), ∀ g ∈ T.A, (K.iso (D.t x)).fwd g = Disc.f K D (x + 1) g
  --> eB : ∀ (x : Fin n), ∀ g ∈ T.B, (K.iso (D.t x)).fwd g = Disc.f K D x g
  replace box : (∀ g ∈ (K.world D.w).sites D.box, M.Fit (K.world D.w) D.box g t (z g)) ↔ ∀ i, ¬t ≤ (z (D.f K i T.b)).1 := by
    simp +contextual [Fit, fun g hg => box g hg _ (hz g hg), -not_le]
    --> ⊢ (∀ g ∈ (K.world D.w).sites D.box, t ≤ (z g).1 → ∀ (i : Fin n), ¬g = Disc.f K D i T.b) ↔ …
    exact ⟨fun e i k => e _ (eS ▸ mem_union_right _ (mem_biUnion.2 ⟨i, mem_univ _, mem_image_of_mem _ (hs i).2.2.1⟩)) k i rfl,
      by clear * -; /-> ⊢ (∀ (i : Fin n), ¬t ≤ (z (Disc.f K D i T.b)).1) → ∀ g ∈ (K.world D.w).sites D.box, … -/ grind⟩
  have m : ∀ S ∈ _, Marked _ S z := fun S h g hg => hz g (cov.1 S h hg)
  --> m : ∀ S ∈ List.map (fun s => image (K.iso s).fwd (T.A ∪ T.B)) (List.ofFn D.s ++ List.ofFn D.t), Marked (K.world D.w).marks S z
  replace cov := M.ok_cover cov hz
  --> cov : M.Ok (K.world D.w) ((K.world D.w).sites D.box) z ↔ ∀ T_1 ∈ List.map … (List.ofFn D.s ++ List.ofFn D.t), M.Ok (K.world D.w) T_1 z
  simp only [List.forall_mem_map, List.forall_mem_append, List.forall_mem_ofFn_iff] at m cov
  --> m : (∀ (j : Fin n), Marked (K.world D.w).marks (image (K.iso (D.s j)).fwd (T.A ∪ T.B)) z) ∧ ∀ (j : Fin n), Marked (K.world D.w).marks (image (K.iso (D.t j)).fwd (T.A ∪ T.B)) z
  --> cov : … ↔ (∀ (j : Fin n), M.Ok (K.world D.w) (image (K.iso (D.s j)).fwd (T.A ∪ T.B)) z) ∧ ∀ (j : Fin n), M.Ok (K.world D.w) (image (K.iso (D.t j)).fwd (T.A ∪ T.B)) z
  have e := fun i => M.link_img hK (ht i) (m.2 i)
  --> e : ∀ (i : Fin n) (t : M.X) (i_1 j : Fin M.N), M.link T t (i_1, M.read (D.t i) T.A z) (j, M.read (D.t i) T.B z) = (ind ¬t ≤ M.L.fl (K.iso (D.t i)).act (z ((K.iso (D.t i)).fwd T.b)).1) * (ind (M.Ok (K.world D.w) (image (K.iso (D.t i)).fwd (T.A ∪ T.B)) z) * tp (K.iso (D.t i)).act (M.seg (K.world D.w) (2 * ↑i + 1) 0 z) i_1 j)
  simp only [read, fun i => M.get_congr (x := z) (eA i) (by simp [a0, a1]), eB _ _ (hs 0).2.2.1,
    fun i => M.get_congr (x := z) (eB i) (by simp [a0, a1])] at e
  --> e : ∀ (i : Fin n) (t : M.X) (i_1 j : Fin M.N), M.link T t (i_1, M.L.get (K.iso (D.s (i + 1))).fwd (K.iso (D.s (i + 1))).act T.A z) (j, M.L.get (K.iso (D.s i)).fwd (K.iso (D.s i)).act T.B z) = (ind ¬t ≤ M.L.fl (K.iso (D.t i)).act (z (Disc.f K D i T.b)).1) * …
  rw [M.loop_links len fun g => (psd _ (Nat.mod_lt g (hK.arrow (hs 0).1).dst.pos)).1, In, ← and_self_right, box]
  --> ⊢ … = ind ((M.Ok (K.world D.w) ((K.world D.w).sites D.box) z ∧ ∀ (i : Fin n), ¬t ≤ (z (Disc.f K D i T.b)).1) ∧ ∀ (i : Fin n), ¬t ≤ (z (Disc.f K D i T.b)).1) * ∫ (p : (Fin n → Fin M.N) × (Fin n → Fin M.N)), ∏ i, M.seg (K.world D.w) (2 * ↑i) 0 z (p.1 i) (p.2 i) * M.seg (K.world D.w) (2 * ↑i + 1) 0 z (p.2 i) (p.1 (i + 1)) ∂(copies Measure.count n).prod (copies Measure.count n)
  have : ∀ p : Fin n → Prop, ind (∀ i, p i) = ∏ i, ind (p i) := by simp [← ind_forall]
  simp only [← integral_const_mul, e, M.link_img hK (hs _) (m.1 _), cov, ind_and, this,
    ← prod_mul_distrib, a0, a1, tp_zero, tp_one, transpose_apply, M.L.fl_zero, show M.L.fl 1 = id from rfl, id]
  congr! 3
  --> x✝¹ : (Fin n → Fin M.N) × (Fin n → Fin M.N);  x✝ : Fin n;  a✝ : x✝ ∈ univ  ⊢ (long)
  ring

theorem val_box (t : M.X) :
    trace (M.val (K.world D.w) D.box (M.cyc (K.world D.w)) 0 t) = ring (M.leg T T.A) (M.gram T t) n := by
  have hσ := fun i => hK.arrow (h.1 i).1.1
  --> hσ : ∀ (i : Fin n), K.IsoOk (K.iso (D.s i)) (K.world T.w) (K.world D.w)
  have a := fun i => union_subset_iff.1 (h.1 i).1.2.1
  --> a : ∀ (i : Fin n), T.A ⊆ (K.world T.w).sites (K.iso (D.s i)).dom ∧ T.B ⊆ (K.world T.w).sites (K.iso (D.s i)).dom
  have d := fun S hS i => (h.1 i).2.2.2.2.2.2 S hS
  --> d : ∀ S ∈ [T.A, T.B], ∀ (i j : Fin n), i ≠ j → Disjoint (image (Disc.f K D i) S) (image (Disc.f K D j) S)
  have p := h.2.1 ▸ Line.Src.pair (S := D.U K T.A) (S' := D.U K T.B) (.pi (fun i => M.src_iso (hσ i) (a i).1) (d _ (by simp)))
    (.pi (fun i => M.src_iso (hσ i) (a i).2) (d _ (by simp))) h.2.2.1
  --> p : M.L.Src (K.world D.w).marks ((K.world D.w).sites D.box) (fun x => (fun i => M.L.get (K.iso (D.s i)).fwd (K.iso (D.s i)).act T.A x, fun i => M.L.get (K.iso (D.s i)).fwd (K.iso (D.s i)).act T.B x)) ((copies (M.L.cfg (K.world T.w).marks T.A) n).prod (copies (M.L.cfg (K.world T.w).marks T.B) n))
  have q := fun S => (measurePreserving_arrowProdEquivProdArrow (Fin M.N) _ (Fin n) (fun _ => .count)
    fun _ => M.L.cfg (K.world T.w).marks S).symm
  --> q : ∀ (S : Finset ℕ), MeasurePreserving (⇑(MeasurableEquiv.arrowProdEquivProdArrow (Fin M.N) (Cfg M.X) (Fin n)).symm) ((Measure.pi fun i => Measure.count).prod (Measure.pi fun i => M.L.cfg (K.world T.w).marks S)) (Measure.pi fun i => Measure.count.prod (M.L.cfg (K.world T.w).marks S))
  replace p := (((q _).prod (q _)).comp preserving_shuffle).comp (.prod (.id _) p.law)
  have dep := M.dep_cyc (hσ 0).dst.pos fun g hg => (h.2.2.2.1 g hg).2
  --> dep : M.Dep (M.cyc (K.world D.w)) (Membership.mem ((K.world D.w).sites D.box))
  have := dep.bdd
  --> this : BddM fun p => M.cyc (K.world D.w) p.1 p.2
  rw [val, M.L.loc_I (S' := ∅) (by fun_prop) _ _ (fun _ => (M.L.top, 0)) (by simp), ← M.L.mint_cfg (by fun_prop),
    trace_mint (by fun_prop)]
  swap
  --> ⊢ Loc (fun x => ind (M.In (K.world D.w) D.box t x) • M.cyc (K.world D.w) t x) (∅ ∪ (K.world D.w).sites D.box)
  · rw [empty_union]
    --> ⊢ Loc (fun x => ind (M.In (K.world D.w) D.box t x) • M.cyc (K.world D.w) t x) ((K.world D.w).sites D.box)
    intro x x' e
    --> x x' : Cfg M.X;  e : ∀ g ∈ (K.world D.w).sites D.box, x g = x' g
    --> ⊢ … x = (fun x => ind (M.In (K.world D.w) D.box t x) • M.cyc (K.world D.w) t x) x'
    simp +contextual only [dep.eq _ x x' e, In, Ok, e]
  --> ⊢ ∫ (x : Cfg M.X), trace (ind (M.In (K.world D.w) D.box t x) • M.cyc (K.world D.w) t x) ∂M.L.cfg (K.world D.w).marks ((K.world D.w).sites D.box) = ring (M.leg T T.A) (M.gram T t) n
  have bd : Bdd fun p : (Fin n → _) × (Fin n → _) => ∏ i, M.link T t (p.1 i) (p.2 i) * M.link T t (p.1 (i + 1)) (p.2 i) := by fun_prop
  --> bd : Bdd fun p => ∏ i, M.link T t (p.1 i) (p.2 i) * M.link T t (p.1 (i + 1)) (p.2 i)
  refine .trans (integral_congr_ae ((M.L.ae_marked _ _).mono fun z hz => .trans (by simp [cyc]) (M.necklace hK h hz t).symm)) <|
    (integral_prod_symm _ (bd.comp p.measurable).integrable).symm.trans <| (integral_comp_bdd p bd).symm.trans <|
    (integral_prod _ bd.integrable).trans <| congrArg (integral _) (funext fun u => ?_)
  --> u : Fin n → M.Leg
  --> ⊢ (∫ (y : Fin n → M.Leg), ∏ i, M.link T t ((u, y).1 i) ((u, y).2 i) * M.link T t ((u, y).1 (i + 1)) ((u, y).2 i) ∂Measure.pi fun i => Measure.count.prod (M.L.cfg (K.world T.w).marks T.B)) = ∏ i, M.gram T t (u i) (u (i + 1))
  exact integral_fintype_prod_eq_prod fun i v => M.link T t (u i) v * M.link T t (u (i + 1)) v

end Model
end
end Exact
end

section -- Exact.Cert
/-! The outputs of a certified circuit are the moments of a trial function. -/

set_option maxHeartbeats 200000
set_option synthInstance.maxSize 2000

namespace Exact
open Temple MeasureTheory Matrix Finset Function
noncomputable section

namespace Circuit
variable (C : Circuit)

def IsGate (r k : ℕ) : Prop := r % 4 = 0 ∧ r / 4 < C.size ∧ C.kind (r / 4) = k
deriving Decidable

def mono (s : Fin 4 → ℕ) (a : Fin 4) : List (Fin 4) → ℕ → Bool
  | [], r => r = s a
  | j :: l, r => C.IsGate r 3 ∧ C.a (r / 4) = s j ∧ mono s a l (C.b (r / 4))

/-- Term `i` is `k / 2 ^ 19` times the polynomial with Bernstein coefficients `p`, times the `s j` for `j` in `a :: l`. -/
def Power (s : Fin 4 → ℕ) (i : ℕ) (k : ℤ) (p : List ℤ) (a : Fin 4) (l : List (Fin 4)) : Prop := zeta%
  let c := C.coef i
  C.den c ≠ 0 ∧ C.deg c = p.length ∧ (∀ j < p.length + 1, (C.pos c j - C.neg c j) * 2 ^ 19 = k * p.getD j 0 * C.den c) ∧
    C.mono s a l (C.term i)
deriving Decidable

def Sums (s : Fin 4 → ℕ) : Prop := zeta%
  let P (i) := C.Power s (C.a (C.out 17 / 4) + i) (sosCoef i)
  let p : List ℤ := [10, 4, 6, 4, 1]
  let q : List ℤ := [100, 80, 136, 128, 88, 56, 28, 8, 1]
  C.IsGate (C.out 5) 1 ∧ C.b (C.out 5 / 4) = 1 ∧ C.Power s (C.a (C.out 5 / 4)) (2 ^ 20) [1] 0 [0] ∧
  C.IsGate (C.out 17) 1 ∧ C.b (C.out 17 / 4) = 9 ∧ P 0 [1] 0 [0] ∧ P 1 p 2 [0] ∧ P 2 p 1 [1] ∧
  P 3 q 3 [1] ∧ P 4 q 2 [2] ∧ P 5 p 0 [0, 0] ∧ P 6 q 0 [2, 0] ∧ P 7 q 1 [0, 1] ∧ P 8 q 0 [0, 0, 0]
deriving Decidable

end Circuit

/-- The box is a sum of products of claims. The site `F.self` is a dummy. -/
def Book.Event (K : Book) (w : ℕ) (F : Claim) : Prop := zeta%
  let E : Ctx := ⟨K, K.claims, 1, F.tally⟩
  let W := K.world w
  F.self < W.n ∧ 0 < W.marks F.self ∧ F.box < 2 ^ K.width ∧ ¬F.box.testBit F.self ∧ F.val / 4 < K.C.size ∧
    K.C.row (F.val / 4) = 0 ∧
    E.complete (join (E.pinned 2 w F.self 0 0 W.len F.box (fstc F.code)) (E.expandTr 99 F.val (E.finish 3) [] [] (sndc F.code)))
deriving Decidable

def Disc.Gives {n : ℕ} [NeZero n] (K : Book) (T : Wing) (D : Disc n) : Prop := D.Ok K T ∧ K.Event D.w D.1
deriving Decidable

/-- The worlds `w ∈ rooted` are evaluated. -/
structure Cert where
  root : ℕ → Root
  T : Wing
  (D₂ : Disc 2) (D₃ : Disc 3) (D₄ : Disc 4) (D₅ : Disc 5)
  (X₀ X₁ X₂ : Ladder)
  wide : ℕ
  rooted : List ℕ

namespace Cert
variable (K : Book) (Z : Cert)

def Out (w i : ℕ) : Prop := w ∈ Z.rooted ∧ w < K.worlds ∧ (Z.root w).out = K.C.out i
deriving Decidable

def Outs (X : Cross) (i : ℕ) : Prop := X.Ok K ∧ Z.Out K X.aa.w i ∧ Z.Out K X.bb.w (i + 1) ∧
  Z.Out K X.aa'.w (i + 3) ∧ Z.Out K X.bb'.w (i + 4)
deriving Decidable

def Rings : Prop := Z.D₂.Gives K Z.T ∧ Z.D₃.Gives K Z.T ∧ Z.D₄.Gives K Z.T ∧ Z.D₅.Gives K Z.T ∧
  K.C.Sums ![Z.D₂.val, Z.D₃.val, Z.D₄.val, Z.D₅.val]
deriving Decidable

def Ok : Prop := Z.Rings K ∧ Z.X₀.Zero K Z.T ∧ Z.X₁.One K Z.T ∧ Z.X₂.Two K Z.T ∧
    Z.Outs K Z.X₀.1 0 ∧ Z.X₁.1.Ok K ∧ Z.Outs K Z.X₂.1 12 ∧
    Z.Out K Z.X₀.w 2 ∧ Z.Out K Z.X₁.aa.w 2 ∧ Z.Out K Z.X₁.bb.w 2 ∧ Z.X₁.aa'.w = Z.X₂.w ∧
    Z.Out K (if Z.wide = 0 then Z.X₁.w else Z.X₂.w) 14
deriving Decidable

end Cert

namespace Model
section
variable {C : Circuit} (M : Model C) {r : ℕ}

/-- `r` is the scalar function `f`. -/
def Is (r : ℕ) (f : M.X → ℝ) : Prop := ∀ t, M.G r t = single 0 0 (f t)

theorem G_gate {k : ℕ} (h : C.IsGate r k) (t : M.X) : M.G r t = M.V (r / 4) t := by
  rw [G_eq, ← tp_mod, ← fl_mod, h.1]; /-> ⊢ tp 0 (M.V (r / 4) (M.L.fl 0 t)) = M.V (r / 4) t -/ rfl

variable {M}

theorem is_power {s} {f : Fin 4 → M.X → ℝ} (h : ∀ j, M.Is (s j) (f j)) ⦃i k p a l⦄ (d : C.Power s i k p a l) (t : M.X) :
    C.poly (C.coef i) (M.L.time t) * trace (M.G (C.term i) t) = (∑ j ∈ range (p.length + 1),
      k * p.getD j 0 / 2 ^ 19 * M.L.time t ^ j * (1 - M.L.time t) ^ (p.length - j)) * l.foldr (f · t * ·) (f a t) := by
  obtain ⟨a0, b, c, d⟩ := d
  --> a0 : C.den (C.coef i) ≠ 0;  b : C.deg (C.coef i) = p.length
  --> c : ∀ j < p.length + 1, (↑(C.pos (C.coef i) j) - ↑(C.neg (C.coef i) j)) * 2 ^ 19 = k * p.getD j 0 * ↑(C.den (C.coef i))
  --> d : C.mono s a l (C.term i) = true
  congr 1
  --> ⊢ C.poly (C.coef i) (M.L.time t) = ∑ j ∈ range (p.length + 1), …
  · rw [Circuit.poly, b, sum_div]
    --> ⊢ ∑ i_1 ∈ range (p.length + 1), (↑(C.pos (C.coef i) i_1) - ↑(C.neg (C.coef i) i_1)) * M.L.time t ^ i_1 * (1 - M.L.time t) ^ (p.length - i_1) / ↑(C.den (C.coef i)) = …
    refine sum_congr rfl fun j hj => ?_
    --> j : ℕ;  hj : j ∈ range (p.length + 1)
    --> ⊢ (↑(C.pos (C.coef i) j) - ↑(C.neg (C.coef i) j)) * M.L.time t ^ j * (1 - M.L.time t) ^ (p.length - j) / ↑(C.den (C.coef i)) = …
    rw [← (div_eq_div_iff (a := (C.pos (C.coef i) j - C.neg (C.coef i) j : ℝ)) (c := k * p.getD j 0) (d := 2 ^ 19)
      (Nat.cast_ne_zero.2 a0) (by simp)).2 (mod_cast c j (mem_range.1 hj))]
    --> ⊢ … = (↑(C.pos (C.coef i) j) - ↑(C.neg (C.coef i) j)) / ↑(C.den (C.coef i)) * M.L.time t ^ j * (1 - M.L.time t) ^ (p.length - j)
    ring
  --> ⊢ trace (M.G (C.term i) t) = List.foldr (fun x1 x2 => f x1 t * x2) (f a t) l
  suffices M.G (C.term i) t = single 0 0 (l.foldr (f · t * ·) (f a t)) by simp [this]
  generalize C.term i = r at d
  --> r : ℕ;  d : C.mono s a l r = true
  --> ⊢ M.G r t = single 0 0 (List.foldr (fun x1 x2 => f x1 t * x2) (f a t) l)
  induction l generalizing r with replace d := of_decide_eq_true d
  --> d : r = s a  ⊢ M.G r t = single 0 0 (List.foldr (fun x1 x2 => f x1 t * x2) (f a t) [])
  | nil => exact d ▸ h a t
  | cons j l ih =>
    --> j : Fin 4
    --> ih : ∀ (r : ℕ), C.mono s a l r = true → M.G r t = single 0 0 (List.foldr (fun x1 x2 => f x1 t * x2) (f a t) l)
    --> d : C.IsGate r 3 ∧ C.a (r / 4) = s j ∧ C.mono s a l (C.b (r / 4)) = true
    --> ⊢ M.G r t = single 0 0 (List.foldr (fun x1 x2 => f x1 t * x2) (f a t) (j :: l))
    rw [M.G_gate d.1, M.dot _ d.1.2.1 d.1.2.2, ← G]
    --> ⊢ single 0 0 (M.G (C.a (r / 4)) t * M.G (C.b (r / 4)) t).trace = …
    simp [d.2.1, h j t, ih _ d.2.2]

variable (M) in
def out (i : ℕ) : ℝ := ∫ t, trace (M.G (C.out i) t) ∂M.L.μ

end

variable {K : Book} (hK : K.Static) (hc : ∀ j < K.claims, K.claimOk j)
include hK hc

attribute [local irreducible] join Ctx.expandTr Ctx.pinned Ctx.finish

theorem event_eq (M : Model K.C) {n : ℕ} [NeZero n] {T : Wing} {D : Disc n} (h : D.Gives K T) :
    M.Is D.val fun t => ring (M.leg T T.A) (M.gram T t) n := fun t => by
  --> ⊢ M.G D.val t = single 0 0 ((fun t => ring (M.leg T T.A) (M.gram T t) n) t)
  obtain ⟨hT, h1, h2, h3, h4, h5, h6, h⟩ := h
  --> hT : Disc.Ok K T D;  h1 : D.self < (K.world D.w).n;  h2 : 0 < (K.world D.w).marks D.self
  --> h3 : D.box < 2 ^ K.width;  h4 : ¬D.box.testBit D.self = true;  h5 : D.val / 4 < K.C.size
  --> h6 : K.C.row (D.val / 4) = 0
  --> h : { K := K, bound := K.claims, level := 1, tally := D.tally }.complete (join ({ K := K, bound := K.claims, level := 1, tally := D.tally }.pinned 2 D.w D.self 0 0 (K.world D.w).len D.box (fstc D.code)) ({ K := K, bound := K.claims, level := 1, tally := D.tally }.expandTr 99 D.val ({ K := K, bound := K.claims, level := 1, tally := D.tally }.finish 3) [] [] (sndc D.code))) = true
  have hW := (hK.arrow (hT.1 0).1.1).dst
  --> hW : K.WorldOk (K.world D.w)
  obtain ⟨Γ, e⟩ := Env.exists_env (E := ⟨K, K.claims, 1, D.tally⟩) hK (M.known hK hc) h
  --> Γ : Env { K := K, bound := K.claims, level := 1, tally := D.tally } M
  --> e : ∀ (F : M.X → Mat M.N), Γ.Tok (join ({ K := K, bound := K.claims, level := 1, tally := D.tally }.pinned 2 D.w D.self 0 0 (K.world D.w).len D.box (fstc D.code)) ({ K := K, bound := K.claims, level := 1, tally := D.tally }.expandTr 99 D.val ({ K := K, bound := K.claims, level := 1, tally := D.tally }.finish 3) [] [] (sndc D.code))) F → M.Null { K := K, bound := K.claims, level := 1, tally := D.tally }.level F
  replace e := (e _ ((Γ.pinned ⟨hW, h1, h2, h3, by simp [World.mem_sites, h4], fun _ g hg _ =>
    (hT.2.2.2.1 g hg).2⟩ hW.pos le_rfl).join (Γ.expandTr one_ne_zero _ _))).2.1 rfl t
  --> e : trace ((fun t => M.scal 2 [] t • M.val (….K.world D.w) D.box (Env.weight … M D.w 0 (….K.world D.w).len) 0 t + M.scal 3 [] t • M.G D.val t) t) = 0
  simp [Env.weight, zz, add_neg_eq_zero, M.val_box hK hT] at e
  --> e : ring (M.leg T T.A) (M.gram T t) n = trace (M.G D.val t)
  dsimp only
  --> ⊢ M.G D.val t = single 0 0 (ring (M.leg T T.A) (M.gram T t) n)
  rw [e, M.mem_corner.1 (M.G_corner h5 h6 t)]

theorem moments {Z : Cert} (hr : ∀ w ∈ Z.rooted, K.RootOk w (Z.root w)) (h : Z.Ok K) (M : Model K.C) :
    Moments Z.wide M.out := by
  obtain ⟨⟨s2, s3, s4, s5, a, b, d, a', b', d0, d1, d2, d3, d4, d5, d6, d7, d8⟩, l0, l1, l2, o0, o1, o2, w0, w1, w2, w3, w4⟩ := h
  --> s2 : Disc.Gives K Z.T Z.D₂;  s3 : Disc.Gives K Z.T Z.D₃;  s4 : Disc.Gives K Z.T Z.D₄
  --> s5 : Disc.Gives K Z.T Z.D₅;  a : K.C.IsGate (K.C.out 5) 1;  b : K.C.b (K.C.out 5 / 4) = 1
  --> d : K.C.Power ![Z.D₂.val, Z.D₃.val, Z.D₄.val, Z.D₅.val] (K.C.a (K.C.out 5 / 4)) (2 ^ 20) [1] 0 [0]
  --> a' : K.C.IsGate (K.C.out 17) 1;  b' : K.C.b (K.C.out 17 / 4) = 9
  --> d0 : K.C.Power ![Z.D₂.val, Z.D₃.val, Z.D₄.val, Z.D₅.val] (K.C.a (K.C.out 17 / 4) + 0) (sosCoef 0) [1] 0 [0]
  --> d1 : K.C.Power ![Z.D₂.val, Z.D₃.val, Z.D₄.val, Z.D₅.val] (K.C.a (K.C.out 17 / 4) + 1) (sosCoef 1) [10, 4, 6, 4, 1] 2 [0]
  --> d2 : K.C.Power ![Z.D₂.val, Z.D₃.val, Z.D₄.val, Z.D₅.val] (K.C.a (K.C.out 17 / 4) + 2) (sosCoef 2) [10, 4, 6, 4, 1] 1 [1]
  --> d3 : K.C.Power ![Z.D₂.val, Z.D₃.val, Z.D₄.val, Z.D₅.val] (K.C.a (K.C.out 17 / 4) + 3) (sosCoef 3) [100, 80, 136, 128, 88, 56, 28, 8, 1] 3 [1]
  --> d4 : K.C.Power ![Z.D₂.val, Z.D₃.val, Z.D₄.val, Z.D₅.val] (K.C.a (K.C.out 17 / 4) + 4) (sosCoef 4) [100, 80, 136, 128, 88, 56, 28, 8, 1] 2 [2]
  --> d5 : K.C.Power ![Z.D₂.val, Z.D₃.val, Z.D₄.val, Z.D₅.val] (K.C.a (K.C.out 17 / 4) + 5) (sosCoef 5) [10, 4, 6, 4, 1] 0 [0, 0]
  --> d6 : K.C.Power ![Z.D₂.val, Z.D₃.val, Z.D₄.val, Z.D₅.val] (K.C.a (K.C.out 17 / 4) + 6) (sosCoef 6) [100, 80, 136, 128, 88, 56, 28, 8, 1] 0 [2, 0]
  --> d7 : K.C.Power ![Z.D₂.val, Z.D₃.val, Z.D₄.val, Z.D₅.val] (K.C.a (K.C.out 17 / 4) + 7) (sosCoef 7) [100, 80, 136, 128, 88, 56, 28, 8, 1] 1 [0, 1]
  --> d8 : K.C.Power ![Z.D₂.val, Z.D₃.val, Z.D₄.val, Z.D₅.val] (K.C.a (K.C.out 17 / 4) + 8) (sosCoef 8) [100, 80, 136, 128, 88, 56, 28, 8, 1] 0 [0, 0, 0]
  --> l0 : Ladder.Zero K Z.T Z.X₀;  l1 : Ladder.One K Z.T Z.X₁;  l2 : Ladder.Two K Z.T Z.X₂
  --> o0 : Cert.Outs K Z Z.X₀.toCross 0;  o1 : Cross.Ok K Z.X₁.toCross;  o2 : Cert.Outs K Z Z.X₂.toCross 12
  --> w0 : Cert.Out K Z Z.X₀.w 2;  w1 : Cert.Out K Z Z.X₁.aa.w 2;  w2 : Cert.Out K Z Z.X₁.bb.w 2
  --> w3 : Z.X₁.aa'.w = Z.X₂.w;  w4 : Cert.Out K Z (if Z.wide = 0 then Z.X₁.w else Z.X₂.w) 14
  have p : ∀ {w i}, Z.Out K w i → M.patch (K.world w) = M.out i := fun h => by
    --> w✝ i✝ : ℕ;  h : Cert.Out K Z w✝ i✝  ⊢ M.patch (K.world w✝) = M.out i✝
    rw [M.patch_eq hK hc h.2.1 (hr _ h.1), h.2.2, out]
  have r : ∀ {X i z}, Z.Outs K X i → (∀ k, M.strip X (2 ^ k) = z k) →
      ∃ η y, Rate z (M.out i) (M.out (i + 1)) (M.patch (K.world X.w)) (M.out (i + 3)) (M.out (i + 4)) η y :=
    fun ⟨h, h0, h1, h3, h4⟩ e => by
      --> X✝ : Cross;  i✝ : ℕ;  z✝ : ℕ → ℝ;  x✝ : Cert.Outs K Z X✝ i✝;  e : ∀ (k : ℕ), M.strip X✝ (2 ^ k) = z✝ k
      --> h : Cross.Ok K X✝;  h0 : Cert.Out K Z X✝.aa.w i✝;  h1 : Cert.Out K Z X✝.bb.w (i✝ + 1)
      --> h3 : Cert.Out K Z X✝.aa'.w (i✝ + 3);  h4 : Cert.Out K Z X✝.bb'.w (i✝ + 4)
      --> ⊢ ∃ η y, Rate z✝ (M.out i✝) (M.out (i✝ + 1)) (M.patch (K.world X✝.w)) (M.out (i✝ + 3)) (M.out (i✝ + 4)) η y
      rw [← funext e, ← p h0, ← p h1, ← p h3, ← p h4]
      --> ⊢ ∃ η y, Rate (fun x => M.strip X✝ (2 ^ x)) (M.patch (K.world X✝.aa.w)) (M.patch (K.world X✝.bb.w)) (M.patch (K.world X✝.w)) (M.patch (K.world X✝.aa'.w)) (M.patch (K.world X✝.bb'.w)) η y
      exact M.rate_cross hK h
  obtain ⟨_, _, r0⟩ := r o0 fun _ => M.strip_zero hK l0
  --> w✝¹ w✝ : ℝ
  --> r0 : Rate (fun x => ip (copies M.L.μ (2 ^ x)) (M.trial Z.T (2 ^ x)) (M.trial Z.T (2 ^ x))) (M.out 0) (M.out (0 + 1)) (M.patch (K.world Z.X₀.w)) (M.out (0 + 3)) (M.out (0 + 4)) w✝¹ w✝
  obtain ⟨_, _, r1⟩ := M.rate_cross hK o1
  --> r0 : Rate … (M.out 0) (M.out (0 + 1)) (M.patch (K.world Z.X₀.w)) (M.out (0 + 3)) (M.out (0 + 4)) w✝³ w✝²
  --> r1 : Rate (fun k => M.strip Z.X₁.toCross (2 ^ k)) (M.patch (K.world Z.X₁.aa.w)) (M.patch (K.world Z.X₁.bb.w)) (M.patch (K.world Z.X₁.w)) (M.patch (K.world Z.X₁.aa'.w)) (M.patch (K.world Z.X₁.bb'.w)) w✝¹ w✝
  obtain ⟨_, _, r2⟩ := r o2 fun _ => M.strip_two hK l2
  --> r0 : Rate … (M.out 0) (M.out (0 + 1)) (M.patch (K.world Z.X₀.w)) (M.out (0 + 3)) (M.out (0 + 4)) w✝⁵ w✝⁴
  --> r1 : Rate … (M.patch (K.world Z.X₁.aa.w)) (M.patch (K.world Z.X₁.bb.w)) (M.patch (K.world Z.X₁.w)) (M.patch (K.world Z.X₁.aa'.w)) (M.patch (K.world Z.X₁.bb'.w)) w✝³ w✝²
  --> r2 : Rate (fun x => ip (copies M.L.μ (2 ^ x)) (M.L.step (M.trial Z.T (2 ^ x))) (M.L.step (M.trial Z.T (2 ^ x)))) (M.out 12) (M.out (12 + 1)) (M.patch (K.world Z.X₂.w)) (M.out (12 + 3)) (M.out (12 + 4)) w✝¹ w✝
  simp only [M.strip_one hK l1, p w1, p w2, w3] at r1
  --> r1 : Rate (fun k => ip (copies M.L.μ (2 ^ k)) (M.trial Z.T (2 ^ k)) (M.L.step (M.trial Z.T (2 ^ k)))) (M.out 2) (M.out 2) (M.patch (K.world Z.X₁.w)) (M.patch (K.world Z.X₂.w)) (M.patch (K.world Z.X₁.bb'.w)) w✝³ w✝²
  obtain ⟨e, le⟩ := M.L.norm_psi (μ := M.leg Z.T Z.T.A) (f := M.link Z.T) (by fun_prop) M.ip_link r0.1 fun _ => rfl
  --> e : ip (copies M.L.μ (2 ^ 1)) (M.trial Z.T (2 ^ 1)) (M.trial Z.T (2 ^ 1)) = ∫ (t : M.X), 2 * ((1 - M.L.time t) * ring (M.leg Z.T Z.T.A) (M.gram Z.T t) 2 ^ 2) ∂M.L.μ
  --> le : w✝⁵ ^ 2 + w✝⁴ ^ 2 ≤ ∫ (t : M.X), 2 * ((1 - M.L.time t) * pairSum (1 + 9 * (1 - M.L.time t) ^ 4) (ring (M.leg Z.T Z.T.A) (M.gram Z.T t) 2) (ring (M.leg Z.T Z.T.A) (M.gram Z.T t) 3) (ring (M.leg Z.T Z.T.A) (M.gram Z.T t) 4) (ring (M.leg Z.T Z.T.A) (M.gram Z.T t) 5)) ∂M.L.μ
  have v := is_power (M := M) (s := ![Z.D₂.val, Z.D₃.val, Z.D₄.val, Z.D₅.val])
    (f := fun j t => ring (M.leg Z.T Z.T.A) (M.gram Z.T t) (j + 2)) fun j => by
      --> j : Fin 4
      --> ⊢ M.Is (![Z.D₂.val, Z.D₃.val, Z.D₄.val, Z.D₅.val] j) fun t => ring (M.leg Z.T Z.T.A) (M.gram Z.T t) (↑j + 2)
      fin_cases j
      --> ⊢ M.Is (… ((fun i => i) ⟨0, ⋯⟩)) fun t => ring (M.leg Z.T Z.T.A) (M.gram Z.T t) (↑((fun i => i) ⟨0, ⋯⟩) + 2)
      exacts [M.event_eq hK hc s2, M.event_eq hK hc s3, M.event_eq hK hc s4, M.event_eq hK hc s5]
  refine M.L.moments _ (fun _ => M.bdd_trial) (fun _ => invariant_psi _ _ _) ⟨_, _, _, _, _, _, _, _, _, p w0 ▸ r0, r1, r2, ?_, e.trans ?_, le.trans_eq ?_⟩
  --> ⊢ (if Z.wide = 0 then M.patch (K.world Z.X₁.w) else M.patch (K.world Z.X₂.w)) = M.out 14
  · rw [← p w4]; /-> ⊢ … = M.patch (K.world (if Z.wide = 0 then Z.X₁.w else Z.X₂.w)) -/ split <;> rfl
  --> ⊢ ∫ (t : M.X), 2 * ((1 - M.L.time t) * ring (M.leg Z.T Z.T.A) (M.gram Z.T t) 2 ^ 2) ∂M.L.μ = M.out 5
  · refine congrArg (integral _) (funext fun t => ?_)
    --> t : M.X
    --> ⊢ 2 * ((1 - M.L.time t) * ring (M.leg Z.T Z.T.A) (M.gram Z.T t) 2 ^ 2) = trace (M.G (K.C.out 5) t)
    rw [M.G_gate a, M.lin _ a.2.1 a.2.2, ← G]
    --> ⊢ … = trace (∑ i ∈ range (K.C.b (K.C.out 5 / 4)), K.C.poly (K.C.coef (K.C.a (K.C.out 5 / 4) + i)) (M.L.time t) • M.G (K.C.term (K.C.a (K.C.out 5 / 4) + i)) t)
    simp [b, sum_range_succ, v d]
    --> ⊢ … = 1048576 / 2 ^ 19 * (1 - M.L.time t) * (ring (M.leg Z.T Z.T.A) (M.gram Z.T t) 2 * ring (M.leg Z.T Z.T.A) (M.gram Z.T t) 2)
    ring
  --> ⊢ ∫ (t : M.X), 2 * ((1 - M.L.time t) * pairSum (1 + 9 * (1 - M.L.time t) ^ 4) (ring (M.leg Z.T Z.T.A) (M.gram Z.T t) 2) (ring (M.leg Z.T Z.T.A) (M.gram Z.T t) 3) (ring (M.leg Z.T Z.T.A) (M.gram Z.T t) 4) (ring (M.leg Z.T Z.T.A) (M.gram Z.T t) 5)) ∂M.L.μ = M.out 17
  refine congrArg (integral _) (funext fun t => ?_)
  --> t : M.X  ⊢ … = trace (M.G (K.C.out 17) t)
  rw [M.G_gate a', M.lin _ a'.2.1 a'.2.2, ← G]
  --> ⊢ … = trace (∑ i ∈ range (K.C.b (K.C.out 17 / 4)), K.C.poly (K.C.coef (K.C.a (K.C.out 17 / 4) + i)) (M.L.time t) • M.G (K.C.term (K.C.a (K.C.out 17 / 4) + i)) t)
  simp [b', sum_range_succ, v (i := K.C.a _) d0, v d1, v d2, v d3, v d4, v d5, v d6, v d7, v d8, pairSum]
  ring

end Model
end
end Exact
end

section -- Exact.Inst
/-! Valid data give a model: the line is the disjoint union of the bins. -/

set_option maxHeartbeats 200000

namespace Exact
open Temple MeasureTheory Matrix Finset Function
noncomputable section

def Pt (n : ℕ) := Fin n ×ₗ Set.Icc (-1 : ℝ) 1
deriving LinearOrder

namespace Pt
variable {n : ℕ} (s t : Pt n)

instance meas : MeasurableSpace (Pt n) := (inferInstance : MeasurableSpace (Fin n × Set.Icc (-1 : ℝ) 1))
instance borel : StandardBorelSpace (Pt n) :=
  have := (measurableSet_Icc (a := (-1 : ℝ)) (b := 1)).standardBorel
  (inferInstance : StandardBorelSpace (Fin n × Set.Icc (-1 : ℝ) 1))

def k : ℕ := t.1
def x : ℝ := t.2
def mk (k : Fin n) (y : ℝ) : Pt n := (k, Set.projIcc _ _ (by simp) y)
def flip : Pt n := (t.1.rev, ⟨-t.2, by grind⟩)

theorem k_lt : t.k < n := t.1.2
theorem x_mem : t.x ∈ Set.Icc (-1) 1 := t.2.2
@[simp] theorem mk_k (k : Fin n) (y : ℝ) : (mk k y).k = k := rfl
theorem mk_x (k : Fin n) {y : ℝ} (h : y ∈ Set.Icc (-1) 1) : (mk k y).x = y := by
  simp only [mk, x, Set.projIcc_of_mem _ h]
@[simp] theorem flip_k : t.flip.k = n - 1 - t.k := Nat.sub_right_comm n t.k 1
@[simp] theorem flip_x : t.flip.x = -t.x := rfl

theorem ext_iff : s = t ↔ s.k = t.k ∧ s.x = t.x := Prod.ext_iff.trans (and_congr Fin.ext_iff Subtype.ext_iff)

theorem le_iff : s ≤ t ↔ s.k < t.k ∨ s.k = t.k ∧ s.x ≤ t.x :=
  Prod.Lex.le_iff.trans (or_congr_right (and_congr_left' Fin.ext_iff))

@[fun_prop] theorem meas_k : Measurable (@k n) := (measurable_of_countable Fin.val).comp measurable_fst
@[fun_prop] theorem meas_x : Measurable (@x n) := measurable_subtype_coe.comp measurable_snd
@[fun_prop] theorem meas_mk (k : Fin n) : Measurable (mk k) := measurable_const.prodMk continuous_projIcc.measurable
@[fun_prop] theorem meas_flip : Measurable (@flip n) :=
  Measurable.prodMk ((measurable_of_countable Fin.rev).comp measurable_fst) (.subtype_mk meas_x.neg)

theorem bdd {f : ℕ → ℝ → ℝ} (hf : ∀ k, Continuous (f k)) : Bdd fun t : Pt n => f t.k t.x := by
  have : Bdd fun t : Pt n => ∑ k ∈ range n, ind (t.k = k) * f k t.x :=
    .sum _ fun k => .mul (by fun_prop) (.map ⟨meas_x, 1, fun t => abs_le.2 t.x_mem⟩ (hf k))
  simpa [ind, k_lt] using this

end Pt

namespace Data
variable {N : ℕ} (D : Data N)

def μ : Measure (Pt D.bins) :=
  ∑ k : Fin D.bins, (D.half k).toNNReal • (volume.restrict (Set.Ioc (-1) 1)).map (Pt.mk k)

instance isFinite : IsFiniteMeasure D.μ := by unfold μ; /-> ⊢ IsFiniteMeasure (∑ k, (D.half ↑k).toNNReal • Measure.map (Pt.mk k) (volume.restrict (Set.Ioc (-1) 1))) -/ infer_instance

def path (β k l : ℕ) : Mat N := ((List.Ico k l).map (D.T β)).prod

@[simp] theorem path_nil (β : ℕ) {k l : ℕ} (h : l ≤ k) : D.path β k l = 1 := by simp [path, List.Ico.eq_nil_of_le h]

theorem path_succ (β : ℕ) {k l : ℕ} (h : k ≤ l) : D.path β k (l + 1) = D.path β k l * D.T β l := by
  simp [path, List.Ico.succ_top h]

theorem path_mul (β : ℕ) {k l m : ℕ} (h : k ≤ l) (h' : l ≤ m) : D.path β k l * D.path β l m = D.path β k m := by
  simp [path, ← List.Ico.append_consecutive h h']

def E (β k l : ℕ) : Mat N := D.path β k l * (D.path β l k)ᵀ

theorem int_eq (r c : ℕ) (F : Fn N) (k : ℕ) (x : ℝ) :
    D.int r c F k x = ∑ l ∈ range k, (D.path r l k)ᵀ * D.part F l 1 * D.path c l k + D.part F k x := by
  induction k generalizing x with
  --> ⊢ D.int r c F 0 x = ∑ l ∈ range 0, (D.path r l 0)ᵀ * D.part F l 1 * D.path c l 0 + D.part F 0 x
  | zero => simp [int]
  | succ k ih => 
    --> ih : ∀ (x : ℝ), D.int r c F k x = ∑ l ∈ range k, (D.path r l k)ᵀ * D.part F l 1 * D.path c l k + D.part F k x
    --> ⊢ D.int r c F (k + 1) x = ∑ l ∈ range (k + 1), (D.path r l (k + 1))ᵀ * D.part F l 1 * D.path c l (k + 1) + D.part F (k + 1) x
    rw [int, ih, sum_range_succ]
    --> ⊢ (D.T r k)ᵀ * (∑ l ∈ range k, (D.path r l k)ᵀ * D.part F l 1 * D.path c l k + D.part F k 1) * D.T c k + D.part F (k + 1) x = ∑ x ∈ range k, (D.path r x (k + 1))ᵀ * D.part F x 1 * D.path c x (k + 1) + (D.path r k (k + 1))ᵀ * D.part F k 1 * D.path c k (k + 1) + D.part F (k + 1) x
    simp [sum_range, path_succ, mul_add, add_mul, mul_sum, sum_mul, mul_assoc]

@[fun_prop] theorem continuous_part {F : Fn N} (h : ∀ k, Continuous (F k)) (k : ℕ) : Continuous (D.part F k) :=
  continuous_matrix fun i j =>
    (intervalIntegral.continuous_primitive ((h k).matrix_elem i j).intervalIntegrable _).const_mul _

theorem continuous_ref {G : ℕ → Fn N} (h : ∀ n k, Continuous (G n k)) (r k : ℕ) : Continuous (D.ref G r k) := by
  unfold ref; /-> ⊢ Continuous fun x => have A := if r / 2 % 2 = 0 then G (r / 4) k x else G (r / 4) (D.bins - 1 - k) (-x); if r % 2 = 0 then A else Aᵀ -/ split_ifs <;> fun_prop

end Data

namespace Circuit.Valid
variable {N : ℕ} [NeZero N] {C : Circuit} {D : Data N} (h : C.Valid D)
include h

theorem continuous_val (n k : ℕ) : Continuous (C.val D n k) := by
  have e := D.continuous_ref (G := fun m => if _ : m < n then C.val D m else 0) fun m k => by
    --> m : ℕ  ⊢ Continuous ((if x : m < n then C.val D m else 0) k)
    split; /-> h✝ : m < n  ⊢ Continuous (C.val D m k) -/ exacts [continuous_val m k, continuous_const]
  --> e : ∀ (r k : ℕ), Continuous (D.ref (fun m => if x : m < n then C.val D m else 0) r k)
  rw [val]
  --> ⊢ Continuous (C.step D (fun m => if x : m < n then C.val D m else 0) n k)
  unfold step Data.time
  generalize D.ref _ = G at e
  --> G : ℕ → Fn N;  e : ∀ (r k : ℕ), Continuous (G r k)
  --> ⊢ Continuous fun x => if C.kind n = 0 then D.M n k x else if C.kind n = 1 then ∑ i ∈ range (C.b n), C.poly (C.coef (C.a n + i)) (2 * ∑ i ∈ range k, D.half i + D.half k * (1 + x)) • G (C.term (C.a n + i)) k x else if C.kind n = 2 then G (C.a n) k x * G (C.b n) k x else if C.kind n = 3 then single 0 0 (G (C.a n) k x * G (C.b n) k x).trace else D.int (C.row n) (C.col n) (G (C.a n)) k x
  have := fun r => D.continuous_part (e r)
  --> this : ∀ (r k : ℕ), Continuous (D.part (G r) k)
  have := continuous_matrix (h.cont n k)
  --> this : Continuous (D.M n k)
  have : Continuous fun c => (single 0 0 c : Mat N) := continuous_matrix fun _ _ => .if_const _ continuous_id continuous_const
  simp only [D.int_eq]
  --> ⊢ Continuous fun x => if C.kind n = 0 then D.M n k x else if C.kind n = 1 then … else if C.kind n = 2 then G (C.a n) k x * G (C.b n) k x else if C.kind n = 3 then … else ∑ l ∈ range k, (D.path (C.row n) l k)ᵀ * D.part (G (C.a n)) l 1 * D.path (C.col n) l k + D.part (G (C.a n)) k x
  split_ifs <;> fun_prop

theorem integral_eq {f : Pt D.bins → ℝ} (hf : Bdd f) :
    ∫ t, f t ∂D.μ = ∑ k : Fin D.bins, D.half k * ∫ y in -1..1, f (.mk k y) := by
  rw [Data.μ, integral_finsetSum_measure fun _ _ => hf.integrable]
  --> ⊢ ∑ i, ∫ (a : Pt D.bins), f a ∂(D.half ↑i).toNNReal • Measure.map (Pt.mk i) (volume.restrict (Set.Ioc (-1) 1)) = …
  simp [integral_map (Pt.meas_mk _).aemeasurable hf.1.aestronglyMeasurable, NNReal.smul_def, (h.half_pos _ _).le,
    intervalIntegral.integral_of_le]

theorem integral_bins {f : ℕ → ℝ → ℝ} (hf : Bdd fun t : Pt D.bins => f t.k t.x) :
    ∫ t, f t.k t.x ∂D.μ = ∑ k ∈ range D.bins, D.half k * ∫ y in -1..1, f k y := by
  rw [h.integral_eq hf, sum_range]
  --> ⊢ ∑ k, D.half ↑k * ∫ (y : ℝ) in -1..1, f (Pt.mk k y).k (Pt.mk k y).x = ∑ i, D.half ↑i * ∫ (y : ℝ) in -1..1, f (↑i) y
  exact sum_congr rfl fun k _ => congrArg _ (intervalIntegral.integral_congr fun y hy => by
    --> k : Fin D.bins;  x✝ : k ∈ univ;  y : ℝ;  hy : y ∈ Set.uIcc (-1) 1
    --> ⊢ f (Pt.mk k y).k (Pt.mk k y).x = f (↑k) y
    rw [Pt.mk_x k (by simpa using hy), Pt.mk_k])

theorem mint_le {F : Fn N} (hF : ∀ k, Continuous (F k)) (t : Pt D.bins) :
    mint D.μ (fun s => ind (s ≤ t) • F s.k s.x) = ∑ l ∈ range t.k, D.part F l 1 + D.part F t.k t.x := by
  ext i j
  --> i j : Fin N
  --> ⊢ mint D.μ (fun s => ind (s ≤ t) • F s.k s.x) i j = (∑ l ∈ range t.k, D.part F l 1 + D.part F t.k t.x) i j
  simp only [Pt.le_iff]
  --> ⊢ mint D.μ (fun s => ind (s.k < t.k ∨ s.k = t.k ∧ s.x ≤ t.x) • F s.k s.x) i j = …
  refine (h.integral_bins (f := fun k x => ind (k < t.k ∨ k = t.k ∧ x ≤ t.x) * F k x i j)
    (.mul (by fun_prop) (Pt.bdd fun k => (hF k).matrix_elem i j))).trans ?_
  --> ⊢ ∑ k ∈ range D.bins, D.half k * ∫ (y : ℝ) in -1..1, ind (k < t.k ∨ k = t.k ∧ y ≤ t.x) * F k y i j = …
  rw [← sum_subset (range_subset_range.2 t.k_lt) fun k _ e => by simp at e; simp [e.ne', e.not_gt], sum_range_succ]
  --> ⊢ (∑ x ∈ range t.k, D.half x * ∫ (y : ℝ) in -1..1, ind (x < t.k ∨ x = t.k ∧ y ≤ t.x) * F x y i j) + D.half t.k * ∫ (y : ℝ) in -1..1, ind (t.k < t.k ∨ t.k = t.k ∧ y ≤ t.x) * F t.k y i j = …
  simp [sum_range, Data.part, Matrix.sum_apply, ← intervalIntegral.integral_indicator t.x_mem, Set.indicator, ind]

theorem time_flip (t : Pt D.bins) : D.time t.flip.k t.flip.x = 1 - D.time t.k t.x := by
  have lt := t.k_lt
  --> lt : t.k < D.bins
  have e := h.half_sum
  --> e : 2 * ∑ k ∈ range D.bins, D.half k = 1
  rw [show D.bins = D.bins - 1 - t.k + 1 + t.k by omega, sum_range_add, sum_range_succ, ← sum_range_reflect _ t.k,
    sum_congr (s₁ := range t.k) (g := D.half) rfl fun i hi => by
      --> e : 2 * (∑ x ∈ range (D.bins - 1 - t.k), D.half x + D.half (D.bins - 1 - t.k) + ∑ j ∈ range t.k, D.half (D.bins - 1 - t.k + 1 + (t.k - 1 - j))) = 1
      --> i : ℕ;  hi : i ∈ range t.k  ⊢ D.half (D.bins - 1 - t.k + 1 + (t.k - 1 - i)) = D.half i
      rw [mem_range] at hi; rw [← h.half_rev i (by omega)]; congr 1; omega] at e
  --> e : 2 * (∑ x ∈ range (D.bins - 1 - t.k), D.half x + D.half (D.bins - 1 - t.k) + (range t.k).sum D.half) = 1
  simp only [Data.time, t.flip_k, t.flip_x, h.half_rev _ lt] at e ⊢
  --> e : 2 * (∑ x ∈ range (D.bins - 1 - t.k), D.half x + D.half t.k + (range t.k).sum D.half) = 1
  --> ⊢ 2 * ∑ x ∈ range (D.bins - 1 - t.k), D.half x + D.half t.k * (1 + -t.x) = 1 - (2 * ∑ x ∈ range t.k, D.half x + D.half t.k * (1 + t.x))
  linarith

theorem time_mono : Monotone fun t : Pt D.bins => D.time t.k t.x := fun s t e => by
  --> ⊢ (fun t => D.time t.k t.x) s ≤ (fun t => D.time t.k t.x) t
  have := h.half_pos _ s.k_lt
  --> this : 0 < D.half s.k
  have := h.half_pos _ t.k_lt
  --> this : 0 < D.half t.k
  simp only [Data.time]
  --> ⊢ 2 * ∑ i ∈ range s.k, D.half i + D.half s.k * (1 + s.x) ≤ 2 * ∑ i ∈ range t.k, D.half i + D.half t.k * (1 + t.x)
  obtain e | e := (s.le_iff t).1 e
  --> e : s.k < t.k
  · grw [s.x_mem.2, ← t.x_mem.1, ← sum_le_sum_of_subset_of_nonneg (range_subset_range.2 e)
      fun i hi _ => (h.half_pos i ((mem_range.1 hi).trans t.k_lt)).le, sum_range_succ]
    --> ⊢ 2 * ∑ i ∈ range s.k, D.half i + D.half s.k * (1 + 1) ≤ 2 * (∑ x ∈ range s.k, D.half x + D.half s.k) + D.half t.k * (1 + -1)
    linarith
  --> e : s.k = t.k ∧ s.x ≤ t.x
  · grw [e.1, e.2]

theorem time_nonneg (t : Pt D.bins) : 0 ≤ D.time t.k t.x := by
  have := h.half_pos _ t.k_lt
  --> this : 0 < D.half t.k
  grw [Data.time, ← t.x_mem.1, ← sum_nonneg fun i hi => (h.half_pos i ((mem_range.1 hi).trans t.k_lt)).le]
  --> ⊢ 0 ≤ 2 * 0 + D.half t.k * (1 + -1)
  simp

theorem time_μ : MeasurePreserving (fun t => D.time t.k t.x) D.μ (volume.restrict (Set.Icc 0 1)) := by
  have m := (Pt.bdd (n := D.bins) (f := D.time) (by unfold Data.time; fun_prop)).1
  --> m : Measurable fun t => D.time t.k t.x
  refine preserving_of_mint m fun F hF => Matrix.ext fun i j => ?_
  --> F : ℝ → Mat 1;  hF : BddM F;  i j : Fin 1
  --> ⊢ mint D.μ (fun x => F (D.time x.k x.x)) i j = mint (volume.restrict (Set.Icc 0 1)) F i j
  have e := intervalIntegral.sum_integral_adjacent_intervals (μ := volume) (a := fun k => 2 * ∑ i ∈ range k, D.half i)
    (n := D.bins) fun _ _ => ⟨(hF i j).integrable, (hF i j).integrable⟩
  --> e : ∑ k ∈ range D.bins, ∫ (x : ℝ) in 2 * ∑ i ∈ range k, D.half i..2 * ∑ i ∈ range (k + 1), D.half i, F x i j = ∫ (x : ℝ) in 2 * ∑ i ∈ range 0, D.half i..2 * ∑ i ∈ range D.bins, D.half i, F x i j
  rw [h.half_sum, sum_range_zero, mul_zero, intervalIntegral.integral_of_le zero_le_one, ← integral_Icc_eq_integral_Ioc] at e
  --> e : … = ∫ (t : ℝ) in Set.Icc 0 1, F t i j ∂volume
  refine (h.integral_bins (f := fun k x => F (D.time k x) i j) ((hF i j).comp m)).trans (.trans (sum_congr rfl fun k _ => ?_) e)
  --> k : ℕ;  x✝ : k ∈ range D.bins
  --> ⊢ D.half k * ∫ (y : ℝ) in -1..1, F (D.time k y) i j = ∫ (x : ℝ) in 2 * ∑ i ∈ range k, D.half i..2 * ∑ i ∈ range (k + 1), D.half i, F x i j
  simp only [Data.time, mul_add, ← add_assoc, sum_range_succ]
  --> ⊢ D.half k * ∫ (y : ℝ) in -1..1, F (2 * ∑ i ∈ range k, D.half i + D.half k * 1 + D.half k * y) i j = ∫ (x : ℝ) in 2 * ∑ i ∈ range k, D.half i..2 * ∑ i ∈ range k, D.half i + 2 * D.half k, F x i j
  convert! intervalIntegral.mul_integral_comp_add_mul (f := (F · i j)) _ _ using 2 <;> ring

theorem bins_pos : 0 < D.bins := Nat.pos_of_ne_zero fun e => by simpa [e] using h.half_sum

def line : Line (Pt D.bins) where
  μ := D.μ
  finite := inferInstance
  top := .mk ⟨D.bins - 1, Nat.sub_one_lt_of_lt h.bins_pos⟩ 1
  flip := Pt.flip
  time t := D.time t.k t.x
  le_top t := by have := t.k_lt; simp [Pt.le_iff, Pt.mk_x, t.x_mem.2]; /-> this : t.k < D.bins  ⊢ t.k < D.bins - 1 ∨ t.k = D.bins - 1 -/ omega
  ae_ne t := (h.time_μ.quasiMeasurePreserving.ae (ae_restrict_of_ae (Measure.ae_ne _ (D.time t.k t.x)))).mono (by grind)
  meas_le := by simp only [Pt.le_iff]; /-> ⊢ Measurable fun p => p.1.k < p.2.k ∨ p.1.k = p.2.k ∧ p.1.x ≤ p.2.x -/ fun_prop
  flip_flip t := by have := t.k_lt; simp [Pt.ext_iff]; /-> this : t.k < D.bins  ⊢ D.bins - 1 - (D.bins - 1 - t.k) = t.k -/ omega
  flip_le s t := by have := t.k_lt; have := s.k_lt; simp only [Pt.le_iff, Pt.flip_k, Pt.flip_x]; /-> this✝ : t.k < D.bins;  this : s.k < D.bins  ⊢ D.bins - 1 - s.k < D.bins - 1 - t.k ∨ D.bins - 1 - s.k = D.bins - 1 - t.k ∧ -s.x ≤ -t.x ↔ t.k < s.k ∨ t.k = s.k ∧ t.x ≤ s.x -/ grind
  flip_μ := preserving_of_mint Pt.meas_flip fun F hF => Matrix.ext fun i j => by
    --> ⊢ mint D.μ (fun x => F x.flip) i j = mint D.μ F i j
    simp only [mint, of_apply, h.integral_eq ((hF i j).comp Pt.meas_flip), h.integral_eq (hF i j)]
    --> ⊢ ∑ k, D.half ↑k * ∫ (y : ℝ) in -1..1, F (Pt.mk k y).flip i j = ∑ k, D.half ↑k * ∫ (y : ℝ) in -1..1, F (Pt.mk k y) i j
    refine Fintype.sum_equiv Fin.revPerm _ _ fun k => ?_
    --> k : Fin D.bins  ⊢ … = D.half ↑(Fin.revPerm k) * ∫ (y : ℝ) in -1..1, F (Pt.mk (Fin.revPerm k) y) i j
    congr 1
    --> ⊢ D.half ↑k = D.half ↑(Fin.revPerm k)
    · exact (h.half_rev _ k.2).symm.trans (congrArg _ (Nat.sub_right_comm ..))
    --> ⊢ ∫ (y : ℝ) in -1..1, F (Pt.mk k y).flip i j = ∫ (y : ℝ) in -1..1, F (Pt.mk (Fin.revPerm k) y) i j
    refine .trans (intervalIntegral.integral_congr fun y hy => congrArg (F · i j) ?_)
      ((intervalIntegral.integral_comp_neg fun y => F (.mk k.rev y) i j).trans (by simp))
    --> y : ℝ;  hy : y ∈ Set.uIcc (-1) 1  ⊢ (Pt.mk k y).flip = Pt.mk k.rev (-y)
    simp at hy
    --> hy : -1 ≤ y ∧ y ≤ 1
    simp [Pt.ext_iff, Pt.mk_x, hy, neg_le (a := y)]; /-> ⊢ D.bins - 1 - ↑k = D.bins - (↑k + 1) -/ omega
  time_flip := h.time_flip
  time_mem t := ⟨h.time_nonneg t, sub_nonneg.1 (h.time_flip t ▸ h.time_nonneg t.flip)⟩
  time_mono := h.time_mono
  time_μ := h.time_μ
  back := by
    --> ⊢ ∃ f, Measurable f ∧ ∀ᵐ (t : Pt D.bins) ∂D.μ, f (D.time t.k t.x) = t
    have c := Set.countable_range fun k : Fin D.bins => D.time k (Pt.mk k (-1)).x
    --> c : (Set.range fun k => D.time (↑k) (Pt.mk k (-1)).x).Countable
    have m := h.time_μ.measurable c.measurableSet.compl
    --> m : MeasurableSet ((fun t => D.time t.k t.x) ⁻¹' (Set.range fun k => D.time (↑k) (Pt.mk k (-1)).x)ᶜ)
    have := m.standardBorel
    --> this : StandardBorelSpace ↑((fun t => D.time t.k t.x) ⁻¹' (Set.range fun k => D.time (↑k) (Pt.mk k (-1)).x)ᶜ)
    have k := (h.time_μ.measurable.comp (MeasurableEmbedding.subtype_coe m).measurable).measurableEmbedding <|
      .of_lt_imp_ne <| by
        --> ⊢ ∀ (x y : { x // x ∈ (fun t => D.time t.k t.x) ⁻¹' (Set.range fun k => D.time (↑k) (Pt.mk k (-1)).x)ᶜ }), x < y → ((fun t => D.time t.k t.x) ∘ Subtype.val) x ≠ ((fun t => D.time t.k t.x) ∘ Subtype.val) y
        rintro ⟨s, _⟩ ⟨t, ht⟩ (lt : s < t) e
        --> s : Pt D.bins
        --> property✝ : s ∈ (fun t => D.time t.k t.x) ⁻¹' (Set.range fun k => D.time (↑k) (Pt.mk k (-1)).x)ᶜ
        --> t : Pt D.bins
        --> ht : t ∈ (fun t => D.time t.k t.x) ⁻¹' (Set.range fun k => D.time (↑k) (Pt.mk k (-1)).x)ᶜ;  lt : s < t
        --> e : ((fun t => D.time t.k t.x) ∘ Subtype.val) ⟨s, property✝⟩ = ((fun t => D.time t.k t.x) ∘ Subtype.val) ⟨t, ht⟩
        --> ⊢ False
        obtain k | k := (s.le_iff t).1 lt.le
        --> k : s.k < t.k
        · exact ht ⟨t.1, (@time_mono _ _ _ _ h (.mk t.1 (-1)) t ((Pt.le_iff _ _).2 (.inr ⟨rfl, by simp [Pt.mk_x, t.x_mem.1]⟩))).antisymm
            (e.ge.trans (h.time_mono ((Pt.le_iff _ _).2 (.inl k))))⟩
        --> k : s.k = t.k ∧ s.x ≤ t.x
        exact lt.ne (by simpa [Pt.ext_iff, Data.time, k.1, (h.half_pos _ t.k_lt).ne'] using e)
    --> k : MeasurableEmbedding ((fun t => D.time t.k t.x) ∘ Subtype.val)
    obtain ⟨f, hf, e⟩ := k.exists_measurable_extend measurable_subtype_coe fun _ => ⟨.mk ⟨0, h.bins_pos⟩ 0⟩
    --> f : ℝ → Pt D.bins;  hf : Measurable f;  e : f ∘ (fun t => D.time t.k t.x) ∘ Subtype.val = Subtype.val
    exact ⟨f, hf, (h.time_μ.quasiMeasurePreserving.ae (c.ae_notMem _)).mono fun t ht => congrFun e ⟨t, ht⟩⟩

theorem path_dual {β k l : ℕ} (hβ : β < C.spaces) (hl : l < D.bins) :
    D.path (C.dual β) (D.bins - 1 - l) (D.bins - 1 - k) = (D.path β k l)ᵀ := by
  by_cases e : l ≤ k
  --> e : l ≤ k
  · rw [D.path_nil _ e, D.path_nil _ (by omega), transpose_one]
  --> e : ¬l ≤ k
  obtain ⟨m, hm⟩ := Nat.exists_eq_add_one.2 (show 0 < l by omega)
  --> m : ℕ;  hm : l = m + 1
  rw [hm, D.path_succ _ (by omega), transpose_mul, ← path_dual hβ (by omega), Data.path, List.Ico.eq_cons (by omega),
    List.map_cons, List.prod_cons, h.dual β hβ _ (by omega), Data.path]
  --> ⊢ (D.T β (D.bins - 2 - (D.bins - 1 - (m + 1))))ᵀ * (List.map (D.T (C.dual β)) (List.Ico (D.bins - 1 - (m + 1) + 1) (D.bins - 1 - k))).prod = (D.T β m)ᵀ * (List.map (D.T (C.dual β)) (List.Ico (D.bins - 1 - m) (D.bins - 1 - k))).prod
  congr <;> omega
termination_by l
decreasing_by omega

theorem path_zero {k l : ℕ} (hl : l < D.bins) : D.path 0 k l = 1 ∨ D.path 0 k l = single 0 0 1 := by
  induction l with
  --> hl : 0 < D.bins  ⊢ D.path 0 k 0 = 1 ∨ D.path 0 k 0 = single 0 0 1
  | zero => simp
  | succ l ih =>
    --> ih : l < D.bins → D.path 0 k l = 1 ∨ D.path 0 k l = single 0 0 1;  hl : l + 1 < D.bins
    --> ⊢ D.path 0 k (l + 1) = 1 ∨ D.path 0 k (l + 1) = single 0 0 1
    refine (le_or_gt k l).elim (fun e => .inr ?_) fun e => .inl (D.path_nil _ e)
    --> e : k ≤ l  ⊢ D.path 0 k (l + 1) = single 0 0 1
    obtain k | k := ih (by omega) <;> simp [D.path_succ _ e, h.scalar l (by omega), k]

theorem ref_eq (G : ℕ → Fn N) (r : ℕ) (t : Pt D.bins) : h.line.ref (fun n t => G n t.k t.x) r t = D.ref G r t.k t.x := by
  rcases Nat.mod_two_eq_zero_or_one r with a | a <;> rcases Nat.mod_two_eq_zero_or_one (r / 2) with b | b <;>
    simp [Line.ref, Data.ref, tp, Line.fl, Nat.testBit_eq_decide_div_mod_eq, a, b, show h.line.flip = Pt.flip from rfl]

def model (wf : C.Wf) : Model C where
  X := Pt D.bins
  N := N
  L := h.line
  V n t := C.val D n t.k t.x
  E β s t := D.E β s.k t.k
  wf := wf
  V_bdd n i j := Pt.bdd fun k => (h.continuous_val n k).matrix_elem i j
  E_bdd β i j := by
    --> ⊢ Bdd fun x => (fun p => D.E β p.1.k p.2.k) x i j
    have : Bdd fun p : Pt D.bins × Pt D.bins => entry (of fun k l : Fin D.bins => D.E β k l i j) p.1.1 p.2.1 :=
      bdd_entry (.const _) (Measurable.fst measurable_fst) (Measurable.fst measurable_snd)
    exact this
  E_self := by simp [Data.E]
  E_symm := by simp [Data.E]
  E_mul β s t u a b := by
    --> ⊢ D.E β s.k t.k * D.E β t.k u.k = D.E β s.k u.k
    rw [Pt.le_iff] at a b
    --> a : s.k < t.k ∨ s.k = t.k ∧ s.x ≤ t.x;  b : t.k < u.k ∨ t.k = u.k ∧ t.x ≤ u.x
    simp [Data.E, D.path_mul, show s.k ≤ t.k ∧ t.k ≤ u.k ∧ s.k ≤ u.k by omega]
  E_flip β hβ s t := by
    --> ⊢ D.E (C.dual β) (h.line.flip s).k (h.line.flip t).k = D.E β s.k t.k
    simp only [Data.E, show h.line.flip = Pt.flip from rfl, Pt.flip_k, h.path_dual hβ (Pt.k_lt _)]
    --> ⊢ (D.path β t.k s.k)ᵀ * (D.path β s.k t.k)ᵀᵀ = D.path β s.k t.k * (D.path β t.k s.k)ᵀ
    obtain e | e := le_total s.k t.k <;> simp [e]
  E_zero s t c := by
    --> ⊢ D.E 0 t.k s.k * single 0 0 c * D.E 0 s.k t.k = single 0 0 c
    obtain a | a := h.path_zero (k := s.k) t.k_lt <;> obtain b | b := h.path_zero (k := t.k) s.k_lt <;> simp [Data.E, a, b]
  symm n hn a b t := by simpa [wf.val_eq D hn, step, a] using h.symm n hn a b _ t.k_lt _
  psd n hn a b t := by simpa [wf.val_eq D hn, step, a] using h.psd n hn a b _ t.k_lt _ t.x_mem
  lin n hn a t := by simp [wf.val_eq D hn, step, a, h.ref_eq]; /-> ⊢ ∑ i ∈ range (C.b n), C.poly (C.coef (C.a n + i)) (D.time t.k t.x) • D.ref (C.val D) (C.term (C.a n + i)) t.k t.x = ∑ x ∈ range (C.b n), C.poly (C.coef (C.a n + x)) (h.line.time t) • D.ref (C.val D) (C.term (C.a n + x)) t.k t.x -/ rfl
  mul n hn a t := by simp [wf.val_eq D hn, step, a, h.ref_eq]
  dot n hn a t := by simp [wf.val_eq D hn, step, a, h.ref_eq]
  int n hn a t := by
    --> ⊢ C.val D n t.k t.x = mint h.line.μ fun s => ind (s ≤ t) • (D.E (C.row n) t.k s.k * h.line.ref (fun n t => C.val D n t.k t.x) (C.a n) s * D.E (C.col n) s.k t.k)
    have c := D.continuous_ref h.continuous_val (C.a n)
    --> c : ∀ (k : ℕ), Continuous (D.ref (C.val D) (C.a n) k)
    simp [wf.val_eq D hn, step, a, h.ref_eq]
    --> ⊢ D.int (C.row n) (C.col n) (D.ref (C.val D) (C.a n)) t.k t.x = mint h.line.μ fun s => ind (s ≤ t) • (D.E (C.row n) t.k s.k * D.ref (C.val D) (C.a n) s.k s.x * D.E (C.col n) s.k t.k)
    generalize D.ref _ _ = F at c
    --> F : Fn N;  c : ∀ (k : ℕ), Continuous (F k)
    --> ⊢ D.int (C.row n) (C.col n) F t.k t.x = mint h.line.μ fun s => ind (s ≤ t) • (D.E (C.row n) t.k s.k * F s.k s.x * D.E (C.col n) s.k t.k)
    have e : ∀ (A B : ℕ → Mat N) k x, D.part (fun k x => A k * F k x * B k) k x = A k * D.part F k x * B k :=
      fun A B k x => by
        --> A B : ℕ → Mat N;  k : ℕ;  x : ℝ
        --> ⊢ D.part (fun k x => A k * F k x * B k) k x = A k * D.part F k x * B k
        ext i j
        --> i j : Fin N  ⊢ D.part (fun k x => A k * F k x * B k) k x i j = (A k * D.part F k x * B k) i j
        have := fun i j => (c k).matrix_elem i j
        --> this : ∀ (i j : Fin N), Continuous fun x => F k x i j
        simp (disch := exact fun _ _ => Continuous.intervalIntegrable (by fun_prop) _ _) only [Data.part, of_apply,
          Matrix.mul_apply, intervalIntegral.integral_finsetSum, intervalIntegral.integral_mul_const,
          intervalIntegral.integral_const_mul]
        --> ⊢ D.half k * ∑ x_1, (∑ x_2, A k i x_2 * ∫ (x : ℝ) in -1..x, F k x x_2 x_1) * B k x_1 j = ∑ j_1, (∑ j, A k i j * (D.half k * ∫ (y : ℝ) in -1..x, F k y j j_1)) * B k j_1 j
        simp only [mul_sum, sum_mul, mul_assoc, mul_left_comm (D.half k)]
    refine .trans ?_ (h.mint_le (F := fun k x => D.E _ t.k k * F k x * D.E _ k t.k) (by fun_prop) t).symm
    --> ⊢ D.int (C.row n) (C.col n) F t.k t.x = ∑ l ∈ range t.k, D.part (fun k x => D.E (C.row n) t.k k * F k x * D.E (C.col n) k t.k) l 1 + D.part (fun k x => D.E (C.row n) t.k k * F k x * D.E (C.col n) k t.k) t.k t.x
    simp only [D.int_eq, e]
    --> ⊢ ∑ l ∈ range t.k, (D.path (C.row n) l t.k)ᵀ * D.part F l 1 * D.path (C.col n) l t.k + D.part F t.k t.x = ∑ x ∈ range t.k, D.E (C.row n) t.k x * D.part F x 1 * D.E (C.col n) x t.k + D.E (C.row n) t.k t.k * D.part F t.k t.x * D.E (C.col n) t.k t.k
    simp [Data.E, sum_range]

theorem out_eq (wf : C.Wf) {i : ℕ} (hi : i < 18) : (h.model wf).out i = C.output D i := by
  refine .trans (congrArg (integral _) (funext fun t => ?_))
    (h.integral_bins (Pt.bdd fun k => (D.continuous_ref h.continuous_val _ k).matrix_elem 0 0))
  --> t : (h.model wf).X
  --> ⊢ trace ((h.model wf).G (C.out i) t) = D.ref (C.val D) (C.out i) (Pt.k t) (Pt.x t) 0 0
  rw [← ((h.model wf).mem_corner.1 ((h.model wf).G_corner (wf.out i hi).1 (wf.out i hi).2 t)).trans (h.ref_eq _ _ t)]
  --> ⊢ trace ((h.model wf).G (C.out i) t) = single 0 0 (trace ((h.model wf).G (C.out i) t)) 0 0
  exact (single_apply_same ..).symm

end Circuit.Valid

/-- The circuit with further gates, which only the proof uses. -/
abbrev Circuit.resize (C : Circuit) (size coefs : ℕ) : Circuit := { C with size, coefs }

theorem Circuit.Wf.moments {C : Circuit} {n c w N : ℕ} [NeZero N] {D : Data N} (wf : C.Wf) (wf' : (C.resize n c).Wf)
    (h : C.Valid D) (le : C.size ≤ n) (e : ∀ i < n, C.kind i = 0 → i < C.size)
    (k : (C.resize n c).Valid D → Moments w ((C.resize n c).output D)) : Moments w (C.output D) := by
  have : ∀ i < 18, (C.resize n c).output D i = C.output D i := fun i hi => by
    --> i : ℕ;  hi : i < 18  ⊢ (C.resize n c).output D i = C.output D i
    rw [output, D.ref_congr (wf.eq_val D (fun _ h => wf'.val_eq D (h.trans_le le)) _ (wf.out i hi).1), output]
  specialize k { h with symm := fun i a b => h.symm i (e i a b) b, psd := fun i a b => h.psd i (e i a b) b }
  --> k : Moments w ((C.resize n c).output D)
  generalize (C.resize n c).output D = m at *
  --> m : ℕ → ℝ;  k : Moments w m;  this : ∀ i < 18, m i = C.output D i
  simpa +decide only [Moments, Strips, this] using k

theorem Book.Static.moments {K : Book} {Z : Cert} (hK : K.Static) (hc : ∀ j < K.claims, K.claimOk j)
    (hr : ∀ w ∈ Z.rooted, K.RootOk w (Z.root w)) (hZ : Z.Ok K) (wf : K.C.Wf) {N : ℕ} [NeZero N] {D : Data N}
    (h : K.C.Valid D) : Moments Z.wide (K.C.output D) := by
  simpa +decide only [Moments, Strips, h.out_eq] using (h.model wf).moments hK hc hr hZ

end
end Exact
end

section -- Exact.Narrow
/-! Bounds for narrow rings from bounds for wide ones. -/

namespace Exact
open Temple MeasureTheory

variable {a y u x : ℝ} {k n : ℕ} [NeZero n]

theorem le_root (h : y ^ n ≤ a) : y ≤ Real.exp (Real.log a / n) :=
  le_of_pow_le_pow_left₀ (NeZero.ne n) (Real.exp_pos _).le (by
    --> ⊢ y ^ n ≤ Real.exp (Real.log a / ↑n) ^ n
    grw [h, ← Real.exp_nat_mul, mul_div_cancel₀ _ (NeZero.ne _), ← Real.le_exp_log])

theorem tor_succ (m : ℕ) : tor n (m + 1 + 1) ≤ lam n ^ 2 / 4 * (tor n (m + 1) + 3 * (lam n ^ (m + 1)) ^ 2) := by
  have h := perron n
  --> h : Perron (sym n) (lam n) (Om n)
  have := h.bdd
  --> this : Bdd (Om n)
  have hk := h.row.ker.bdd_row (μ := cube _)
  --> hk : ∀ (n_1 : ℕ) (x : Fin n → ℝ), Bdd (kpow (cube (Fin n)) (rk (sym n)) n_1 x)
  have hb := bdd_kpow (μ := cube _) h.row.ker.bdd
  --> hb : ∀ (n_1 : ℕ), Bdd fun p => kpow (cube (Fin n)) (rk (sym n)) n_1 p.1 p.2
  have e : ∀ x, ip (cube _) (Om n) (kpow (cube _) (rk (sym n)) m x) = lam n ^ (m + 1) * Om n x := fun x => by
    --> x : Fin n → ℝ
    --> ⊢ ip (cube (Fin n)) (Om n) (kpow (cube (Fin n)) (rk (sym n)) m x) = lam n ^ (m + 1) * Om n x
    induction m with
    --> ⊢ ip (cube (Fin n)) (Om n) (kpow (cube (Fin n)) (rk (sym n)) 0 x) = lam n ^ (0 + 1) * Om n x
    | zero => simpa using! (ip_comm _ _).trans (congrFun h.eig x)
    --> ih : ip (cube (Fin n)) (Om n) (kpow (cube (Fin n)) (rk (sym n)) m x) = lam n ^ (m + 1) * Om n x
    --> ⊢ ip (cube (Fin n)) (Om n) (kpow (cube (Fin n)) (rk (sym n)) (m + 1) x) = lam n ^ (m + 1 + 1) * Om n x
    | succ m ih => rw [kpow_succ, h.ip_T (hk _ _), ih]; /-> ⊢ lam n * (lam n ^ (m + 1) * Om n x) = lam n ^ (m + 1 + 1) * Om n x -/ ring
  --> e : ∀ (x : Fin n → ℝ), ip (cube (Fin n)) (Om n) (kpow (cube (Fin n)) (rk (sym n)) m x) = lam n ^ (m + 1) * Om n x
  have b := fun m => bdd_ip (ν := cube _) (hb m) (hb m)
  --> b : ∀ (m : ℕ), Bdd fun x => ip (cube (Fin n)) (kpow (cube (Fin n)) (rk (sym n)) m x) (kpow (cube (Fin n)) (rk (sym n)) m x)
  have g := fun x => h.gap (hk m x)
  --> g : ∀ (x : Fin n → ℝ), ip (cube (Fin n)) (op (cube (Fin n)) (rk (sym n)) (kpow (cube (Fin n)) (rk (sym n)) m x)) (op (cube (Fin n)) (rk (sym n)) (kpow (cube (Fin n)) (rk (sym n)) m x)) ≤ lam n ^ 2 / 4 * (ip (cube (Fin n)) (kpow (cube (Fin n)) (rk (sym n)) m x) (kpow (cube (Fin n)) (rk (sym n)) m x) + 3 * ip (cube (Fin n)) (Om n) (kpow (cube (Fin n)) (rk (sym n)) m x) ^ 2)
  simp only [e, ← kpow_succ, mul_pow, sq (Om n _)] at g
  --> g : ∀ (x : Fin n → ℝ), ip (cube (Fin n)) (kpow (cube (Fin n)) (rk (sym n)) (m + 1) x) (kpow (cube (Fin n)) (rk (sym n)) (m + 1) x) ≤ lam n ^ 2 / 4 * (… + 3 * ((lam n ^ (m + 1)) ^ 2 * (Om n x * Om n x)))
  simp only [tor, h.row.ker.ring_two_mul]
  --> ⊢ ∫ (x : Fin n → ℝ), ip (cube (Fin n)) (kpow (cube (Fin n)) (rk (sym n)) (m + 1) x) (kpow (cube (Fin n)) (rk (sym n)) (m + 1) x) ∂cube (Fin n) ≤ lam n ^ 2 / 4 * (∫ (x : Fin n → ℝ), ip (cube (Fin n)) (kpow (cube (Fin n)) (rk (sym n)) m x) (kpow (cube (Fin n)) (rk (sym n)) m x) ∂cube (Fin n) + 3 * (lam n ^ (m + 1)) ^ 2)
  refine (Bdd.integral_mono (b _) (.mul (.const _) ((b m).add (by fun_prop))) g).trans_eq ?_
  --> ⊢ ∫ (x : Fin n → ℝ), lam n ^ 2 / 4 * (… + 3 * ((lam n ^ (m + 1)) ^ 2 * (Om n x * Om n x))) ∂cube (Fin n) = lam n ^ 2 / 4 * (∫ (x : Fin n → ℝ), ip (cube (Fin n)) (kpow (cube (Fin n)) (rk (sym n)) m x) (kpow (cube (Fin n)) (rk (sym n)) m x) ∂cube (Fin n) + 3 * (lam n ^ (m + 1)) ^ 2)
  rw [integral_const_mul, (b m).integral_add (by fun_prop), integral_const_mul, integral_const_mul, ← ip, h.norm, mul_one]

noncomputable def torus (k m : ℕ) (x u : ℝ) : ℝ := x ^ (2 * m) * (x ^ (2 * k) + (u - x ^ (2 * k)) * 0.25 ^ m)

theorem tor_add (hx : lam n ≤ x) (hu : tor n (k + 1) ≤ u) (m : ℕ) : tor (m + k + 1) n ≤ torus (k + 1) m x u := by
  have := (perron n).pos
  --> this : 0 < lam n
  rw [tor_comm, torus]
  --> ⊢ tor n (m + k + 1) ≤ x ^ (2 * m) * (x ^ (2 * (k + 1)) + (u - x ^ (2 * (k + 1))) * 0.25 ^ m)
  induction m with
  --> ⊢ tor n (0 + k + 1) ≤ x ^ (2 * 0) * (x ^ (2 * (k + 1)) + (u - x ^ (2 * (k + 1))) * 0.25 ^ 0)
  | zero => simpa
  | succ m ih =>
    --> ih : tor n (m + k + 1) ≤ x ^ (2 * m) * (x ^ (2 * (k + 1)) + (u - x ^ (2 * (k + 1))) * 0.25 ^ m)
    --> ⊢ tor n (m + 1 + k + 1) ≤ x ^ (2 * (m + 1)) * (x ^ (2 * (k + 1)) + (u - x ^ (2 * (k + 1))) * 0.25 ^ (m + 1))
    have := tor_pos n (m + k + 1)
    --> this : 0 < tor n (m + k + 1)
    simp only [add_right_comm m 1]
    --> ⊢ tor n (m + k + 1 + 1) ≤ x ^ (2 * (m + 1)) * (x ^ (2 * (k + 1)) + (u - x ^ (2 * (k + 1))) * 0.25 ^ (m + 1))
    grw [tor_succ, hx, hx, ih]
    --> ⊢ x ^ 2 / 4 * (x ^ (2 * m) * (x ^ (2 * (k + 1)) + (u - x ^ (2 * (k + 1))) * 0.25 ^ m) + 3 * (x ^ (m + k + 1)) ^ 2) ≤ …
    exact le_of_eq (by ring)

noncomputable def halve (m : ℕ) (x : ℝ) : ℝ :=
  Real.exp (Real.log (torus 2 m x (torus 1 (2 * m + 3) 0.343 (1 / 6))) / (2 * (2 * m + 4) : ℕ))

theorem lam_halve (m : ℕ) (h : lam (2 * m + 4) ≤ x) : lam (m + 2) ≤ halve m x :=
  le_root ((lam_le_tor _ _).trans (tor_add (k := 1) h (tor_add (k := 0) two_sites.2 two_sites.1.le (2 * m + 3)) m))

theorem lam_32 (h : value ≤ u) : lam 32 ≤ halve 30 (halve 62 (Real.exp (128 * (u + 3e-23)))) :=
  lam_halve 30 (lam_halve 62 (Real.le_exp_of_log_le ((lam_le_value 6).trans (by linear_combination 128 * h))))

end Exact
end

section -- Exact.Final
/-! From enclosures of the moments to bounds on the value. -/

set_option maxHeartbeats 200000

namespace Exact
open Temple MeasureTheory

def Upto (f : ℕ → Bool) (n : ℕ) : Prop := ∀ i < n, f i

theorem Upto.zero {f : ℕ → Bool} : Upto f 0 := nofun

theorem Upto.add {f : ℕ → Bool} {a a' n : ℕ} (h : Upto f a') (k : between f a n) (e : Nat.beq a' a) : Upto f (a + n) := by
  unraw [between] at k e
  --> k : ∀ i < n, f (a + i) = true;  e : a' = a
  exact fun i hi => (lt_or_ge i a).elim ((e ▸ h) i) fun e => by simpa [e] using k (i - a) (by omega)

noncomputable def Tab.ifs (t : Tab ℕ) (f : ℕ → ℕ) (i : ℕ) : ℕ := t.rec f fun k _ _ l r => if i < k * 32 then l else r

theorem Tab.ifs_eq (t : Tab ℕ) (f : ℕ → ℕ) (i : ℕ) : t.ifs f i = f (t.find (i / 32)) := by
  induction t with
  --> ⊢ (leaf a✝).ifs f i = f ((leaf a✝).find (i / 32))
  | leaf => rfl
  | node k l r a b =>
    --> k : ℕ;  l r : Tab ℕ;  a : l.ifs f i = f (l.find (i / 32));  b : r.ifs f i = f (r.find (i / 32))
    --> ⊢ (node k l r).ifs f i = f ((node k l r).find (i / 32))
    unraw [ifs, find] at a b ⊢
    --> a : rec f (fun k x x_1 l r => if i < k * 32 then l else r) l = f (rec (fun a => a) (fun k x x_1 l r => if k ≤ i / 32 then r else l) l)
    --> b : rec f (fun k x x_1 l r => if i < k * 32 then l else r) r = f (rec (fun a => a) (fun k x x_1 l r => if k ≤ i / 32 then r else l) r)
    --> ⊢ (if i < k * 32 then rec f (fun k x x_1 l r => if i < k * 32 then l else r) l else rec f (fun k x x_1 l r => if i < k * 32 then l else r) r) = f (if k ≤ i / 32 then rec (fun a => a) (fun k x x_1 l r => if k ≤ i / 32 then r else l) r else rec (fun a => a) (fun k x x_1 l r => if k ≤ i / 32 then r else l) l)
    split_ifs <;> omega

theorem within {m v e : ℝ} (h : |m - v| ≤ e) : v - e ≤ m ∧ m ≤ v + e := by
  constructor <;> linarith [abs_le.1 h]

theorem max_sq_le {l m : ℝ} (h : l ≤ m) : max l 0 ^ 2 ≤ m ^ 2 := by
  grw [← sq_abs m, ← max_le (h.trans (le_abs_self m)) (abs_nonneg m)]

variable {Z : ℕ → ℝ} {T : ℝ → ℝ} {a b c a' b' η y l₂ l₃ l₄ u u₀ u₁ u₃ u₄ lo θ s x z hi : ℝ} {k n : ℕ} [NeZero n]

theorem step_le {f : (Fin n → ℝ) → ℝ} (hf : Bdd f) (hx : lam n ≤ x) (h : ip (cube _) f f ≤ u) :
    ip (cube _) (TT f) (TT f) ≤ x ^ 2 * u :=
  ((perron n).le f hf).trans (mul_le_mul (pow_le_pow_left₀ (perron n).pos.le hx 2) h (ip_self_nonneg _ _) (sq_nonneg x))

theorem Spec.down (h : Spec Z η y) (l0 : 0 < lo) (le : lo ≤ η) (hk : 0 < k := by omega) : Lo (2 ^ k) (Z k) lo := by
  obtain ⟨k, rfl⟩ := Nat.exists_eq_add_one.2 hk
  --> hk : 0 < k + 1  ⊢ Lo (2 ^ (k + 1)) (Z (k + 1)) lo
  grw [Lo, ← h.low k, ← le, ← pow_nonneg h.pos, sub_le_self _ (by positivity), mul_one, add_zero]

theorem Rate.mid (h : Rate Z a b c a' b' η y) (h₁ : b ≤ u₁) (h₂ : lo ≤ if k = 0 then c else a') :
    (if k = 0 then max lo 0 ^ 2 / u₁ else lo) ≤ a' := by
  obtain ⟨-, b0, a1, -, h, -⟩ := h.gram
  --> b0 : 0 ≤ b;  a1 : 0 ≤ a';  h : c ^ 2 ≤ a' * b
  split_ifs at *
  --> h✝ : k = 0;  h₂ : lo ≤ c  ⊢ max lo 0 ^ 2 / u₁ ≤ a'
  exacts [div_le_of_le_mul₀ (b0.trans h₁) a1 (by grw [max_sq_le h₂, h, h₁]), h₂]

theorem Rate.below (h : Rate Z a b c a' b' η y) (h₀ : a ≤ u₀) (h₃ : l₃ ≤ a') : l₃ / u₀ ≤ η :=
  have η0 := h.pos.trans h.le
  div_le_of_le_mul₀ (h.gram.1.trans h₀) η0 (by grw [h₃, h.gram.2.2.2.2.2.1, h₀])

/-- `η` is at least `lo`, stands out from the spectrum, and is at most `T θ` if `y ≤ θ`. -/
structure Pinch (Z : ℕ → ℝ) (η y lo u : ℝ) (T : ℝ → ℝ) : Prop extends Spec Z η y where
  l0 : 0 < lo
  ge : lo ≤ η
  two : Z 1 ≤ u
  small : u ≤ 1.81 * lo ^ 2
  top : ∀ {θ}, y ≤ θ → θ / lo ≤ 0.9 → η ≤ T θ

theorem Rate.pinch (h : Rate Z a b c a' b' η y) (h₀ : a ≤ u₀) (h₁ : b ≤ u₁) (h₂ : l₂ ≤ c) (h₃ : l₃ ≤ a' ∧ a' ≤ u₃)
    (h₄ : l₄ ≤ b' ∧ b' ≤ u₄) (h₅ : Z 1 ≤ u) (elo : lo = max (l₃ / u₀) (l₄ / u₁)) (ez : z = (1 + s) * max l₂ 0 ^ 2)
    (eT : ∀ θ, T θ = lo + (s * ((u₃ + lo * s * u₀) * u₄ - lo * z) + θ * ((u₃ + lo * s * u₀) * u₁ - z)) /
      (s * (z - u₀ * (s * u₄ + θ * u₁))))
    (ok : 0 < lo ∧ u ≤ 1.81 * lo ^ 2 ∧ 0 < s ∧ u₀ * (s * u₄ + 0.9 * lo * u₁) < z) : Pinch Z η y lo u T := by
  obtain ⟨a0, b0, a1, b1, -, -, k⟩ := h.gram
  --> a0 : 0 ≤ a;  b0 : 0 ≤ b;  a1 : 0 ≤ a';  b1 : 0 ≤ b';  k : b' ≤ η * b
  obtain ⟨l0, sm, s0, lt⟩ := ok
  --> l0 : 0 < lo;  sm : u ≤ 1.81 * lo ^ 2;  s0 : 0 < s;  lt : u₀ * (s * u₄ + 0.9 * lo * u₁) < z
  have u0 := a0.trans h₀
  --> u0 : 0 ≤ u₀
  have u1 := b0.trans h₁
  --> u1 : 0 ≤ u₁
  have u3 := a1.trans h₃.2
  --> u3 : 0 ≤ u₃
  have η0 := h.pos.trans h.le
  --> η0 : 0 ≤ η
  have le : lo ≤ η := elo ▸ max_le (h.below h₀ h₃.1) (div_le_of_le_mul₀ u1 η0 (by grw [h₄.1, k, h₁]))
  refine ⟨h.1, l0, le, h₅, sm, fun {θ} θy θ1 => ?_⟩
  --> θ : ℝ;  θy : y ≤ θ;  θ1 : θ / lo ≤ 0.9  ⊢ η ≤ T θ
  have θ0 := h.pos.trans θy
  --> θ0 : 0 ≤ θ
  rw [div_le_iff₀ l0] at θ1
  --> θ1 : θ ≤ 0.9 * lo
  have k := h.temple (l0.trans_le le) θ θy (by linarith) s s0.le
  --> k : (1 + s) * (η * s + θ) * c ^ 2 ≤ (a' + η * s * a) * (s * b' + θ * b)
  grw [← max_sq_le h₂, h₃.2, h₀, h₄.2, h₁] at k
  --> k : (1 + s) * (η * s + θ) * max l₂ 0 ^ 2 ≤ (u₃ + η * s * u₀) * (s * u₄ + θ * u₁)
  rw [eT, ← sub_le_iff_le_add', le_div_iff₀ (mul_pos s0 (sub_pos.2 (by grw [θ1]; exact lt))), ez]
  --> ⊢ (η - lo) * (s * ((1 + s) * max l₂ 0 ^ 2 - u₀ * (s * u₄ + θ * u₁))) ≤ s * ((u₃ + lo * s * u₀) * u₄ - lo * ((1 + s) * max l₂ 0 ^ 2)) + θ * ((u₃ + lo * s * u₀) * u₁ - (1 + s) * max l₂ 0 ^ 2)
  linear_combination k

namespace Pinch
variable (p : Pinch Z η y lo u T)
include p

theorem next (h : η ^ n + y ^ n ≤ a) : y ≤ Real.exp (Real.log (a - lo ^ n) / n) :=
  le_root (by linear_combination h + pow_le_pow_left₀ p.l0.le p.ge n)

theorem rough : y ≤ 0.9 * lo :=
  le_of_sq_le_sq (by linear_combination p.low 0 + p.two + p.small + pow_le_pow_left₀ p.l0.le p.ge 2) (by linarith [p.l0])

theorem lt (h : η ≤ hi) : 0 < hi := p.l0.trans_le (p.ge.trans h)

theorem above (h : η ≤ hi) (θy : y ≤ θ) (k : ℕ) : Z (k + 1) ≤ hi ^ 2 ^ (k + 1) + θ ^ (2 ^ (k + 1) - 2) * (u - lo ^ 2) := by
  have := p.pos; have := p.l0; have := p.lt le_rfl; have := p.pos.trans θy
  --> this✝² : 0 ≤ y;  this✝¹ : 0 < lo;  this✝ : 0 < η;  this : 0 ≤ θ
  have : 0 ≤ Z 1 - η ^ 2 := by linear_combination p.low 0 + sq_nonneg y
  grw [p.high k, θy, p.two, ← h, p.ge]

theorem up (h : η ≤ hi) (hk : 0 < k := by omega) : Up (2 ^ k) (Z k) hi := by
  obtain ⟨k, rfl⟩ := Nat.exists_eq_add_one.2 hk
  --> hk : 0 < k + 1  ⊢ Up (2 ^ (k + 1)) (Z (k + 1)) hi
  obtain ⟨n, -, e⟩ := two_pow_eq k
  --> n : ℕ;  e : 2 ^ (k + 1) = n + 2
  have := p.l0
  --> this : 0 < lo
  grw [Up, p.above h p.rough, e, Nat.add_sub_cancel, show u - lo ^ 2 ≤ (0.9 * lo) ^ 2 by linear_combination p.small,
    ← pow_add, p.ge.trans h, mul_pow]
  --> ⊢ hi ^ (n + 2) + 0.9 ^ (n + 2) * hi ^ (n + 2) ≤ hi ^ (n + 2) * (1 + 0.9 ^ (n + 2))
  linarith

end Pinch
end Exact
end

section -- Maj.Good
/-! Relations `S a α`, "`a` has the majorant `α`", that can be tested with linear functionals. -/

namespace Maj
open Finset Coll
open Band (xi In)
open scoped Real
noncomputable section

variable {E F U V : Type} [NormedAddCommGroup E] [NormedSpace ℂ E] [NormedAddCommGroup F] [NormedSpace ℂ F]
  [AddCommGroup U] [Module ℝ U] [AddCommGroup V] [Module ℝ V] {S : E → U → Prop} {a b : E} {α β : U} {r t Y : ℝ} {C c L : ℕ}

def Small (z : ℂ) (r : ℝ) : Prop := ‖z‖ ≤ r

def Hom (S : E → U → Prop) (T : F → V → Prop) (L : E →L[ℂ] F) (l : U →ₗ[ℝ] V) : Prop := ∀ ⦃a α⦄, S a α → T (L a) (l α)

class Good (S : E → U → Prop) : Prop where
  test : ∀ {a α}, (∀ L l, Hom S Small L l → ‖L a‖ ≤ l α) → S a α

instance goodSmall : Good Small := ⟨fun H => H (.id ℂ ℂ) .id fun _ _ => id⟩

instance goodHom {T : F → V → Prop} [Good T] : Good (Hom S T) :=
  ⟨fun H a α h => Good.test fun L l k => H (L ∘L .apply ℂ F a) (l ∘ₗ .applyₗ α) fun _ _ j => k (j h)⟩

namespace Good
variable [Good S]

theorem zero : S 0 0 := test (by simp)

theorem add (h : S a α) (k : S b β) : S (a + b) (α + β) := test fun _ _ H => by simpa using norm_add_le_of_le (H h) (H k)

theorem smul (h : S a α) {c : ℂ} (k : ‖c‖ ≤ r) : S (c • a) (r • α) := test fun _ _ H => by simpa using norm_mul_le_of_le k (H h)

theorem rsmul (h : S a α) (k : |t| ≤ r) : S (t • a) (r • α) := smul (c := t) h (by simpa)

theorem mono (h : S a α) (k : S 0 (β - α)) : S a β := by simpa using add h k

theorem sum {ι : Type} {s : Finset ι} {a : ι → E} {α : ι → U} (h : ∀ i ∈ s, S (a i) (α i)) : S (∑ i ∈ s, a i) (∑ i ∈ s, α i) :=
  test fun _ _ H => by simpa using norm_sum_le_of_le s fun i hi => H (h i hi)

theorem comb {a : ℕ → E} {c w : ℕ → ℝ} (h : ∀ n < L, S (a n) (w n • α)) (k : S 0 α) (l : ∑ n ∈ range L, |c n| * w n ≤ r) :
    S (∑ n ∈ range L, c n • a n) (r • α) :=
  mono (sum fun n hn => rsmul (h n (mem_range.1 hn)) le_rfl) (by
    --> ⊢ S 0 (r • α - ∑ i ∈ range L, |c i| • w i • α)
    simpa [sub_smul, sum_smul, mul_smul] using rsmul k (abs_of_nonneg (sub_nonneg.2 l)).le)

theorem nonneg (h : S a α) : S 0 α := by simpa using rsmul (t := 0) (r := 1) h (by simp)

theorem scale (h : S 0 α) (k : 0 ≤ r) : S 0 (r • α) := nonneg (rsmul h (abs_of_nonneg k).le)

theorem plus (h : S 0 α) (k : S 0 β) : S 0 (α + β) := nonneg (add h k)

theorem lsmul : Hom Small (Hom S S) (.lsmul ℂ ℂ) (.lsmul ℝ U) := fun _ _ k _ _ h => smul h k

end Good

/-- `a` is below an increasing line at `t`, and the line is below `lo` at 0 and below `hi` at 1. -/
def Lin (S : E → U → Prop) (t : ℝ) (a : E) (lo hi : U) : Prop :=
  ∃ α δ e f, lo = α + e ∧ hi = α + δ + f ∧ S a (α + t • δ) ∧ S 0 α ∧ S 0 δ ∧ S 0 e ∧ S 0 f

namespace Lin
open Good

variable [Good S]

theorem intro (h : S a (α + t • (β - α))) (p : S 0 α) (q : S 0 (β - α)) : Lin S t a α β := ⟨_, _, 0, 0, by simp, by simp, h, p, q, zero, zero⟩

theorem const (h : S a α) : Lin S t a α α := intro (by simpa) (nonneg h) (by simp [zero])

theorem mono {α' β'} (x : S 0 (α' - α)) (y : S 0 (β' - β)) : Lin S t a α β → Lin S t a α' β'
  | ⟨_, _, _, _, u, v, h, p, q, e, f⟩ => ⟨_, _, _, _, by simp [← add_assoc, ← u], by simp [← add_assoc, ← v], h, p, q, plus e x, plus f y⟩

theorem add {α' β'} : Lin S t a α β → Lin S t b α' β' → Lin S t (a + b) (α + α') (β + β') := by
  rintro ⟨_, _, _, _, rfl, rfl, h, p, q, e, f⟩ ⟨_, _, _, _, rfl, rfl, h', p', q', e', f'⟩
  --> h : S a (w✝⁷ + t • w✝⁶);  p : S 0 w✝⁷;  q : S 0 w✝⁶;  e : S 0 w✝⁵;  f : S 0 w✝⁴
  --> h' : S b (w✝³ + t • w✝²);  p' : S 0 w✝³;  q' : S 0 w✝²;  e' : S 0 w✝¹;  f' : S 0 w✝
  --> ⊢ Lin S t (a + b) (w✝⁷ + w✝⁵ + (w✝³ + w✝¹)) (w✝⁷ + w✝⁶ + w✝⁴ + (w✝³ + w✝² + w✝))
  refine ⟨_, _, _, _, ?_, ?_, (congrArg _ ?_).mp (Good.add h h'), plus p p', plus q q', plus e e', plus f f'⟩ <;> module

theorem le (l : t ≤ 1) : Lin S t a α β → S a β
  | ⟨_, _, _, _, _, v, h, _, q, _, f⟩ => Good.mono h (by convert plus (scale q (sub_nonneg.2 l)) f using 1; rw [v]; /-> ⊢ w✝³ + w✝² + w✝ - (w✝³ + t • w✝²) = (1 - t) • w✝² + w✝ -/ module)

theorem bilin {G W : Type} [NormedAddCommGroup G] [NormedSpace ℂ G] [AddCommGroup W] [Module ℝ W] {T : F → V → Prop} {P : G → W → Prop} [Good T] [Good P]
    {L l b α' β'} (H : Hom S (Hom T P) L l) (m : t ∈ unitInterval) : Lin S t a α β → Lin T t b α' β' → Lin P t (L a b) (l α α') (l β β') := by
  rintro ⟨_, _, _, _, rfl, rfl, h, p, q, e, f⟩ ⟨_, _, _, _, rfl, rfl, h', p', q', e', f'⟩
  --> h : S a (w✝⁷ + t • w✝⁶);  p : S 0 w✝⁷;  q : S 0 w✝⁶;  e : S 0 w✝⁵;  f : S 0 w✝⁴
  --> h' : T b (w✝³ + t • w✝²);  p' : T 0 w✝³;  q' : T 0 w✝²;  e' : T 0 w✝¹;  f' : T 0 w✝
  --> ⊢ Lin P t ((L a) b) ((l (w✝⁷ + w✝⁵)) (w✝³ + w✝¹)) ((l (w✝⁷ + w✝⁶ + w✝⁴)) (w✝³ + w✝² + w✝))
  have o {x y} (a : S 0 x) (b : T 0 y) := nonneg (H a b)
  --> o : ∀ {x : U} {y : V}, S 0 x → T 0 y → P 0 ((l x) y)
  refine ⟨_, _, _, _, ?_, ?_, Good.mono (H h h') ((congrArg _ ?_).mp (scale (o q q') (mul_nonneg m.1 (sub_nonneg.2 m.2)))), o p p',
    plus (o p q') (o q (plus p' q')), plus (o p e') (o e (plus p' e')), plus (o (plus p q) f') (o f (plus (plus p' q') f'))⟩ <;>
    simp only [map_add, map_smul, LinearMap.add_apply, LinearMap.smul_apply] <;> module

/-- The trapezoid rule. -/
theorem climb {g G : ℝ → E} {γ} (d : ∀ t, HasDerivAt G (g t) t) (h : ∀ t ∈ unitInterval, Lin S t (g t) α β) (k : S (G 0) γ) (m : t ∈ unitInterval) :
    Lin S t (G t) γ (γ + (2⁻¹ : ℝ) • (α + β)) := by
  refine intro (test fun L l H => ?_) (nonneg k) ?_ <;> rw [add_sub_cancel_left]
  swap
  --> ⊢ S 0 (2⁻¹ • (α + β))
  · obtain ⟨_, _, _, _, rfl, rfl, -, p, q, e, f⟩ := h t m
    --> h : ∀ t ∈ unitInterval, Lin S t (g t) (w✝³ + w✝¹) (w✝³ + w✝² + w✝);  p : S 0 w✝³;  q : S 0 w✝²
    --> e : S 0 w✝¹;  f : S 0 w✝  ⊢ S 0 (2⁻¹ • (w✝³ + w✝¹ + (w✝³ + w✝² + w✝)))
    exact scale (plus (plus p e) (plus (plus p q) f)) (by simp)
  --> L : E →L[ℂ] ℂ;  l : U →ₗ[ℝ] ℝ;  H : Hom S Small L l  ⊢ ‖L (G t)‖ ≤ l (γ + t • 2⁻¹ • (α + β))
  have D (t) := (L.restrictScalars ℝ).hasFDerivAt.comp_hasDerivAt t (d t)
  --> D : ∀ (t : ℝ), HasDerivAt (⇑(ContinuousLinearMap.restrictScalars ℝ L) ∘ G) ((ContinuousLinearMap.restrictScalars ℝ L) (g t)) t
  let x := min (l α) (l β)
  have u : x ≤ l α := min_le_left ..
  have v : 0 ≤ l β - x := sub_nonneg.2 (min_le_right ..)
  refine (image_norm_le_of_norm_deriv_right_le_deriv_boundary (fun y _ => (D y).continuousAt.continuousWithinAt) (fun y _ => (D y).hasDerivWithinAt) ?_
    (fun y => (((hasDerivAt_pow 2 y).mul_const ((l β - x) / 2)).add (hasDerivAt_mul_const x)).add_const (l γ)) (fun y m => ?_) m).trans ?_
  --> ⊢ ‖(⇑(ContinuousLinearMap.restrictScalars ℝ L) ∘ G) 0‖ ≤ ((fun y => y ^ 2 * ((l β - x) / 2)) + fun x_1 => x_1 * x) 0 + l γ
  · simpa [Small] using H k
  --> y : ℝ;  m : y ∈ Set.Ico 0 1
  --> ⊢ ‖(ContinuousLinearMap.restrictScalars ℝ L) (g y)‖ ≤ ↑2 * y ^ (2 - 1) * ((l β - x) / 2) + x
  · obtain ⟨a, d, e, f, rfl, rfl, h, -, q, e, f⟩ := h y ⟨m.1, m.2.le⟩
    --> a d : U;  h✝ : ∀ t ∈ unitInterval, Lin S t (g t) (a + e✝) (a + d + f✝);  u : x ≤ l (a + e✝)
    --> v : 0 ≤ l (a + d + f✝) - x;  h : S (g y) (a + y • d);  q : S 0 d;  e : S 0 e✝;  f : S 0 f✝
    --> ⊢ ‖(ContinuousLinearMap.restrictScalars ℝ L) (g y)‖ ≤ ↑2 * y ^ (2 - 1) * ((l (a + d + f✝) - x) / 2) + x
    replace q := H q; replace e := H e; replace f := H f; replace h := H h
    --> q : Small (L 0) (l d);  e : Small (L 0) (l e✝);  f : Small (L 0) (l f✝)
    --> h : Small (L (g y)) (l (a + y • d))
    simp [Small] at q e f h ⊢
    --> q : 0 ≤ l d;  e : 0 ≤ l e✝;  f : 0 ≤ l f✝;  h : ‖L (g y)‖ ≤ l a + y * l d
    --> ⊢ ‖L (g y)‖ ≤ 2 * y * ((l a + l d + l f✝ - x) / 2) + x
    have : l a ≤ x := by simp [x, e]; /-> ⊢ l a ≤ l a + l d + l f✝ -/ linarith
    nlinarith only [this, m.1, m.2, h, f]
  --> ⊢ ((fun y => y ^ 2 * ((l β - x) / 2)) + fun x_1 => x_1 * x) t + l γ ≤ l (γ + t • 2⁻¹ • (α + β))
  · simp; /-> ⊢ t ^ 2 * ((l β - x) / 2) + t * x + l γ ≤ l γ + (t * (2⁻¹ * l α) + t * (2⁻¹ * l β)) -/ nlinarith only [u, m.1, mul_nonneg v (mul_nonneg m.1 (sub_nonneg.2 m.2))]

theorem mul {x y : ℂ} {a b c d} (m : t ∈ unitInterval) : Lin Small t x a b → Lin Small t y c d → Lin Small t (x * y) (a * c) (b * d) := bilin lsmul m

theorem pow {x : ℂ} {a b} (m : t ∈ unitInterval) (h : Lin Small t x a b) : ∀ n : ℕ, Lin Small t (x ^ n) (a ^ n) (b ^ n)
  | 0 => const (by simp [Small])
  | n + 1 => by simpa only [pow_succ] using mul m (pow m h n) h

theorem sum {a : ℕ → E} {α β : ℕ → U} (h : ∀ i, Lin S t (a i) (α i) (β i)) : ∀ n, Lin S t (∑ i ∈ range n, a i) (∑ i ∈ range n, α i) (∑ i ∈ range n, β i)
  | 0 => const zero
  | n + 1 => by simpa only [sum_range_succ] using (sum h n).add (h n)

theorem hypot {z : ℂ} {a b c d : ℝ} (k : t ∈ unitInterval) (p : 0 ≤ a) (q : a ≤ b) (r : 0 ≤ c) (s : c ≤ d)
    (h : ‖z‖ ≤ √(((1 - t) * a + t * b) ^ 2 + ((1 - t) * c + t * d) ^ 2)) : Lin Small t z √(a ^ 2 + c ^ 2) √(b ^ 2 + d ^ 2) := by
  refine intro (h.trans ?_) (by simp [Small]) (norm_zero.trans_le (sub_nonneg.2 (by gcongr)))
  --> ⊢ √(((1 - t) * a + t * b) ^ 2 + ((1 - t) * c + t * d) ^ 2) ≤ √(a ^ 2 + c ^ 2) + t • (√(b ^ 2 + d ^ 2) - √(a ^ 2 + c ^ 2))
  simp only [← Complex.norm_add_mul_I]
  --> ⊢ ‖↑((1 - t) * a + t * b) + ↑((1 - t) * c + t * d) * Complex.I‖ ≤ ‖↑a + ↑c * Complex.I‖ + t • (‖↑b + ↑d * Complex.I‖ - ‖↑a + ↑c * Complex.I‖)
  exact le_of_eq_of_le (congrArg _ (by simp; ring)) ((convexOn_univ_norm.2 (x := a + c * Complex.I) trivial (y := b + d * .I) trivial (sub_nonneg.2 k.2) k.1 (by simp)).trans_eq (by simp; /-> ⊢ (1 - t) * ‖↑a + ↑c * Complex.I‖ + t * ‖↑b + ↑d * Complex.I‖ = ‖↑a + ↑c * Complex.I‖ + t * … -/ ring))

theorem convex {a b : ℝ} (p : 0 ≤ a) (q : a ≤ b) (k : t ∈ unitInterval) :
    (a + t * (b - a)).sinh ≤ (1 - t) * a.sinh + t * b.sinh ∧ (a + t * (b - a)).cosh ≤ (1 - t) * a.cosh + t * b.cosh := by
  have c {f} (d : Differentiable ℝ f) (m : MonotoneOn (deriv f) (.Ici 0)) :=
    ((m.mono interior_subset).convexOn_of_deriv (convex_Ici 0) d.continuous.continuousOn d.differentiableOn).2 p (p.trans q) (sub_nonneg.2 k.2) k.1 (by simp)
  --> c : ∀ {f : ℝ → ℝ}, Differentiable ℝ f → MonotoneOn (deriv f) (Set.Ici 0) → f ((1 - t) • a + t • b) ≤ (1 - t) • f a + t • f b
  rw [show a + t * (b - a) = (1 - t) * a + t * b by ring]
  --> ⊢ Real.sinh ((1 - t) * a + t * b) ≤ … ∧ Real.cosh ((1 - t) * a + t * b) ≤ …
  exact ⟨c Real.differentiable_sinh (Real.deriv_sinh ▸ Real.cosh_strictMonoOn.monotoneOn), c Real.differentiable_cosh (Real.deriv_cosh ▸ Real.sinh_strictMono.monotone.monotoneOn _)⟩

theorem speed {a b u m : ℝ} (p : 0 ≤ a) (q : a ≤ b) (h : |u.sin| ≤ m) (k : t ∈ unitInterval) :
    Lin Small t (-Complex.sin (u + (a + t * (b - a) : ℝ) * .I)) √(a.sinh ^ 2 + m ^ 2) √(b.sinh ^ 2 + m ^ 2) := by
  have := k.1; have := sub_nonneg.2 q
  --> this✝ : 0 ≤ t;  this : 0 ≤ b - a
  have f (v : ℝ) : ‖Complex.sin (u + v * .I)‖ = √(v.sinh ^ 2 + |u.sin| ^ 2) := by
    rw [Complex.sin_add_mul_I]; norm_cast
    --> ⊢ ‖↑(Real.sin u * Real.cosh v) + ↑(Real.cos u * Real.sinh v) * Complex.I‖ = …
    rw [Complex.norm_add_mul_I, mul_pow, mul_pow, Real.cosh_sq, Real.cos_sq', sq_abs]; /-> ⊢ √(Real.sin u ^ 2 * (Real.sinh v ^ 2 + 1) + (1 - Real.sin u ^ 2) * Real.sinh v ^ 2) = √(Real.sinh v ^ 2 + Real.sin u ^ 2) -/ ring_nf
  exact hypot k (by simpa) (by simpa) ((abs_nonneg _).trans h) le_rfl (by grw [norm_neg, f, h, (convex p q k).1, ← add_mul, sub_add_cancel, one_mul])

end Lin

@[simp] theorem xi_zero : xi C 0 = -1 := by simp [xi]

theorem xi_sub (hC : 0 < C) (h : c ≤ C) : xi C (C - c) = -xi C c := by simp [xi, h, sub_mul, mul_div_cancel₀, hC.ne']

theorem xi_mono {t : ℝ} (a : 0 ≤ r) (b : r ≤ t) (d : t ≤ C) : -Real.cos (r * (π / C)) ≤ -Real.cos (t * (π / C)) := by
  refine neg_le_neg (Real.cos_le_cos_of_nonneg_of_le_pi (by positivity) ?_ (by gcongr))
  --> ⊢ t * (π / ↑C) ≤ π
  grw [d, mul_div_left_comm, div_self_le_one, mul_one]

theorem in_cos (h : c < C) (a : c ≤ t) (b : t ≤ (c + 1 : ℕ)) : In C c (-Real.cos (t * (π / C))) :=
  have d := Nat.cast_le (α := ℝ).2 h
  ⟨h, xi_mono c.cast_nonneg a (b.trans d), xi_mono (c.cast_nonneg.trans a) b d⟩

theorem in_right (h : c < C) : In C c (xi C (c + 1)) := in_cos h (by simp) le_rfl

theorem in_one (h : 0 < C) : In C (C - 1) 1 := by
  convert in_right (C := C) (c := C - 1) (by simpa)
  --> ⊢ 1 = xi C (C - 1 + 1)
  simpa [Nat.sub_add_cancel h] using (xi_sub h h.le).symm

theorem in_abs (h : In C c t) : |t| ≤ 1 :=
  abs_le.2 ⟨le_trans (neg_le_neg (Real.cos_le_one _)) h.2.1, h.2.2.trans (neg_le.2 (Real.neg_one_le_cos _))⟩

def wide (C c : ℕ) := √(1 - max 0 (max (xi C c) (-xi C (c + 1))) ^ 2)

theorem in_sin (h : In C c t.cos) : |t.sin| ≤ wide C c := by
  rw [Real.abs_sin_eq_sqrt_one_sub_cos_sq, ← sq_abs, wide]
  --> ⊢ √(1 - |Real.cos t| ^ 2) ≤ √(1 - max 0 (max (xi C c) (-xi C (c + 1))) ^ 2)
  gcongr
  --> ⊢ max 0 (max (xi C c) (-xi C (c + 1))) ≤ |Real.cos t|
  grind

theorem in_neg (h : In C c t) : In C (C - 1 - c) (-t) := by
  have a := xi_sub (by omega) h.1.le
  --> a : xi C (C - c) = -xi C c
  have b := xi_sub (c := c + 1) (by omega) h.1
  --> b : xi C (C - (c + 1)) = -xi C (c + 1)
  rw [In, show C - 1 - c + 1 = C - c by omega, show C - 1 - c = C - (c + 1) by omega]
  --> ⊢ C - (c + 1) < C ∧ xi C (C - (c + 1)) ≤ -t ∧ -t ≤ xi C (C - c)
  grind

theorem exists_in_le (h : c < C) (a : -1 ≤ t) (b : t ≤ xi C (c + 1)) : ∃ d ≤ c, In C d t := by
  induction c with
  --> h : 0 < C;  b : t ≤ xi C (0 + 1)  ⊢ ∃ d ≤ 0, In C d t
  | zero => exact ⟨0, le_rfl, h, by simpa, b⟩
  | succ c ih =>
    --> ih : c < C → t ≤ xi C (c + 1) → ∃ d ≤ c, In C d t;  h : c + 1 < C;  b : t ≤ xi C (c + 1 + 1)
    --> ⊢ ∃ d ≤ c + 1, In C d t
    obtain d | d := le_total t (xi C (c + 1))
    --> d : t ≤ xi C (c + 1)
    · exact (ih (by omega) d).imp fun r h => ⟨by omega, h.2⟩
    --> d : xi C (c + 1) ≤ t
    · exact ⟨_, le_rfl, h, d, b⟩

theorem exists_in (hC : 0 < C) (h : |t| ≤ 1) : ∃ c, In C c t :=
  (exists_in_le (in_one hC).1 (abs_le.1 h).1 ((abs_le.1 h).2.trans (in_one hC).2.2)).imp fun _ => And.right

/-- Cauchy's estimate, with the mean over the sectors. -/
theorem cauchy {a : ℕ → ℂ} {m : ℕ → ℝ} (hC : 0 < C) (h : ∀ c u, In C c (Real.cos u) → ‖∑ n ∈ range L, ch n (pt u Y) * a n‖ ≤ m c)
    {n} (hn : n < L) : ‖a n‖ ≤ cw Y n * ∑ c ∈ range C, (C : ℝ)⁻¹ * m c := by
  let F (u : ℝ) := Complex.exp (n * Complex.I * u) * ∑ n ∈ range L, ch n (pt u Y) * a n
  have I (u v) := (show Continuous F by unfold F ch pt; fun_prop).intervalIntegrable (μ := MeasureTheory.volume) u v
  --> I : ∀ (u v : ℝ), IntervalIntegrable F MeasureTheory.volume u v
  have half (σ : ℝ) (e : |σ| = 1) : ‖∫ u in π..π + σ * π, F u‖ ≤ ∑ c ∈ range C, m c * (π / C) := by
    refine le_of_eq_of_le ?_ (norm_sum_le_of_le _ (f := fun c : ℕ => ∫ u in π + σ * (π / C) * c..π + σ * (π / C) * (c + 1 : ℕ), F u) fun c hc => ?_)
    --> ⊢ ‖∫ (u : ℝ) in π..π + σ * π, F u‖ = ‖∑ b ∈ range C, ∫ (u : ℝ) in π + σ * (π / ↑C) * ↑b..π + σ * (π / ↑C) * ↑(b + 1), F u‖
    · rw [intervalIntegral.sum_integral_adjacent_intervals (a := fun c => π + σ * (π / C) * c) fun _ _ => I ..]
      --> ⊢ ‖∫ (u : ℝ) in π..π + σ * π, F u‖ = ‖∫ (x : ℝ) in π + σ * (π / ↑C) * ↑0..π + σ * (π / ↑C) * ↑C, F x‖
      simp [mul_assoc, hC.ne']
    --> c : ℕ;  hc : c ∈ range C
    --> ⊢ ‖∫ (u : ℝ) in π + σ * (π / ↑C) * ↑c..π + σ * (π / ↑C) * ↑(c + 1), F u‖ ≤ m c * (π / ↑C)
    rw [← intervalIntegral.smul_integral_comp_add_mul, norm_smul, mul_comm, norm_mul, Real.norm_eq_abs, e, one_mul, Real.norm_of_nonneg (by positivity)]
    --> ⊢ ‖∫ (x : ℝ) in ↑c..↑(c + 1), F (π + σ * (π / ↑C) * x)‖ * (π / ↑C) ≤ m c * (π / ↑C)
    gcongr
    --> ⊢ ‖∫ (x : ℝ) in ↑c..↑(c + 1), F (π + σ * (π / ↑C) * x)‖ ≤ m c
    refine (intervalIntegral.norm_integral_le_of_norm_le_const (C := m c) fun t ht => ?_).trans (by simp)
    --> t : ℝ;  ht : t ∈ Set.uIoc ↑c ↑(c + 1)  ⊢ ‖F (π + σ * (π / ↑C) * t)‖ ≤ m c
    rw [Set.uIoc_of_le (by simp)] at ht
    --> ht : t ∈ Set.Ioc ↑c ↑(c + 1)
    refine le_trans (by simp [F, Complex.norm_exp]) (h c (π + σ * (π / C) * t) ?_)
    --> ⊢ In C c (Real.cos (π + σ * (π / ↑C) * t))
    obtain rfl | rfl := eq_or_eq_neg_of_abs_eq e <;> simpa [Real.cos_add, mul_comm t] using in_cos (mem_range.1 hc) ht.1.le ht.2
  have := norm_sub_le_of_le (half 1 (by simp)) (half (-1) (by simp))
  --> this : ‖(∫ (u : ℝ) in π..π + 1 * π, F u) - ∫ (u : ℝ) in π..π + -1 * π, F u‖ ≤ ∑ c ∈ range C, m c * (π / ↑C) + ∑ c ∈ range C, m c * (π / ↑C)
  simp only [intervalIntegral.integral_interval_sub_left (I ..) (I ..), neg_mul, one_mul, add_neg_cancel, ← two_mul] at this
  --> this : ‖∫ (u : ℝ) in 0..2 * π, F u‖ ≤ 2 * ∑ c ∈ range C, m c * (π / ↑C)
  simp only [F, mul_sum (range L), ← mul_assoc, ch_pt] at this
  --> this : ‖∫ (u : ℝ) in 0..2 * π, ∑ x ∈ range L, Complex.exp (↑n * Complex.I * ↑u) * pt (↑x * u) (↑x * Y) * a x‖ ≤ 2 * ∑ c ∈ range C, m c * (π / ↑C)
  rw [intervalIntegral.integral_finsetSum fun _ _ => Continuous.intervalIntegrable (by unfold pt; fun_prop) _ _] at this
  --> this : ‖∑ i ∈ range L, ∫ (x : ℝ) in 0..2 * π, Complex.exp (↑n * Complex.I * ↑x) * pt (↑i * x) (↑i * Y) * a i‖ ≤ 2 * ∑ c ∈ range C, m c * (π / ↑C)
  simp only [intervalIntegral.integral_mul_const, integral_exp_pt, ite_mul, zero_mul, sum_ite_eq] at this
  --> this : ‖if n ∈ range L then ↑(π * (rexp (↑n * Y) + if n = 0 then 1 else 0)) * a n else 0‖ ≤ 2 * ∑ c ∈ range C, m c * (π / ↑C)
  rw [if_pos (by simpa), norm_mul, Complex.norm_of_nonneg (by positivity), ← sum_mul] at this
  --> this : π * (rexp (↑n * Y) + if n = 0 then 1 else 0) * ‖a n‖ ≤ 2 * ((∑ i ∈ range C, m i) * (π / ↑C))
  have p : 0 ≤ (if n = 0 then 1 else 0) * ‖a n‖ * C := by positivity
  rw [cw, Real.exp_neg, inv_pow, ← Real.exp_nat_mul, ← mul_sum]
  --> ⊢ ‖a n‖ ≤ 2 * (rexp (↑n * Y))⁻¹ * ((↑C)⁻¹ * ∑ i ∈ range C, m i)
  field_simp at this ⊢
  --> this : (rexp (↑n * Y) + if n = 0 then 1 else 0) * ‖a n‖ * ↑C ≤ 2 * ∑ i ∈ range C, m i
  --> ⊢ rexp (↑n * Y) * ‖a n‖ * ↑C ≤ 2 * ∑ i ∈ range C, m i
  linarith

theorem finite {f : ℂ → E} (hf : IsPoly f) : ∃ (L : ℕ) (a : ℕ → E), f = fun z => ∑ n ∈ range L, ch n z • a n := by
  obtain ⟨a, ha⟩ := hf.finsupp
  --> a : ℕ →₀ E;  ha : ∀ (z : ℂ), f z = a.sum fun n c => ch n z • c
  obtain ⟨L, h⟩ := a.support.exists_nat_subset_range
  --> L : ℕ;  h : a.support ⊆ range L
  exact ⟨L, a, funext fun z => by rw [ha, Finsupp.sum_of_support_subset _ h _ (by simp)]⟩

theorem series_le (hY : 0 < Y) {a : ℕ → ℝ} (h0 : ∀ n, 0 ≤ a n) (h : ∀ n, a n ≤ r) (L m) :
    ∑ n ∈ range L, a n * cw Y n ≤ ∑ n ∈ range m, a n * cw Y n + r * tail Y m := by
  have p (n) := (cw_pos Y n).le
  --> p : ∀ (n : ℕ), 0 ≤ cw Y n
  have := (h0 0).trans (h 0)
  --> this : 0 ≤ r
  grw [sum_le_sum_of_subset_of_nonneg (range_mono (L.le_add_left m)) fun n _ _ => mul_nonneg (h0 n) (p n),
    ← sum_range_add_sum_Ico _ (m.le_add_right L), sum_le_sum (s := Ico _ _) fun n _ => mul_le_mul_of_nonneg_right (h n) (p n)]
  --> ⊢ ∑ k ∈ range m, a k * cw Y k + ∑ i ∈ Ico m (m + L), r * cw Y i ≤ ∑ n ∈ range m, a n * cw Y n + r * tail Y m
  simp only [tail, cw, ← mul_sum]
  --> ⊢ ∑ k ∈ range m, a k * (2 * rexp (-Y) ^ k) + r * (2 * ∑ i ∈ Ico m (m + L), rexp (-Y) ^ i) ≤ ∑ n ∈ range m, a n * (2 * rexp (-Y) ^ n) + r * (2 * rexp (-Y) ^ m / (1 - rexp (-Y)))
  grw [geom_sum_Ico_le_of_lt_one (by positivity) (by simpa), mul_div_assoc]

def chQ (k : ℕ) (t : ℝ) := chI k 1 - chI k t

def pair (k n : ℕ) := (chQ (k + n) (-1) + chQ (k - n + (n - k)) (-1)) / 2

def moment (k n : ℕ) := chI k 1 * chQ n (-1) - (pair (k + 1) n / (2 * (k + 1)) - if k = 1 then 0 else pair (k - 1 + (1 - k)) n / (2 * (k - 1)))

@[fun_prop] theorem continuous_chQ (k) : Continuous (chQ k) := by unfold chQ chI; /-> ⊢ Continuous fun t => (Real.cos ((↑k + 1) * Real.arccos 1) / (2 * (↑k + 1)) - if k = 1 then 0 else Real.cos ((↑k - 1) * Real.arccos 1) / (2 * (↑k - 1))) - (Real.cos ((↑k + 1) * Real.arccos t) / (2 * (↑k + 1)) - if k = 1 then 0 else Real.cos ((↑k - 1) * Real.arccos t) / (2 * (↑k - 1))) -/ split <;> fun_prop

theorem abs_chQ (h : |t| ≤ 1) (k n) : |chQ k t * chR n t| ≤ 2 := by
  grw [abs_mul, abs_chR, chQ, ← integral_chR _ h abs_one.le, ← Real.norm_eq_abs, intervalIntegral.norm_integral_le_of_norm_le_const fun t _ => abs_chR k t, abs_sub, h]
  --> ⊢ 1 * (|1| + 1) * 1 ≤ 2
  norm_num

theorem integral_chQ (k n) : ∫ t in -1..1, chQ k t * chR n t = moment k n := by
  have c (k n : ℕ) (t) : Real.cos ((k - n) * Real.arccos t) = chR (k - n + (n - k)) t := by
    obtain l | l := le_total k n <;> simp [chR, l]
    --> l : k ≤ n  ⊢ Real.cos ((↑k - ↑n) * Real.arccos t) = Real.cos ((↑n - ↑k) * Real.arccos t)
    simp [← Real.cos_neg ((k - n) * _), ← neg_mul]
  have i (n) : _ = chQ n (-1) := integral_chR n (by simp) abs_one.le
  --> i : ∀ (n : ℕ), ∫ (x : ℝ) in -1..1, chR n x = chQ n (-1)
  have p (k) : ∫ t in -1..1, chR k t * chR n t = pair k n := by
    rw [pair, ← i, ← i, ← intervalIntegral.integral_add ((continuous_chR _).intervalIntegrable ..) ((continuous_chR _).intervalIntegrable ..), ← intervalIntegral.integral_div]
    --> ⊢ ∫ (t : ℝ) in -1..1, chR k t * chR n t = ∫ (x : ℝ) in -1..1, (chR (k + n) x + chR (k - n + (n - k)) x) / 2
    simp only [← c]
    --> ⊢ … = ∫ (x : ℝ) in -1..1, (chR (k + n) x + Real.cos ((↑k - ↑n) * Real.arccos x)) / 2
    simp [chR, add_mul, sub_mul, Real.cos_add, Real.cos_sub]
  replace c := Nat.cast_one (R := ℝ) ▸ c k 1
  --> c : ∀ (t : ℝ), Real.cos ((↑k - 1) * Real.arccos t) = chR (k - 1 + (1 - k)) t
  have e (t) : chQ k t * chR n t = chI k 1 * chR n t - (chR (k + 1) t * chR n t / (2 * (k + 1)) - chR (k - 1 + (1 - k)) t * chR n t / (2 * (k - 1))) := by
    rw [chQ, chI.eq_1 k t, c, chR.eq_1 (k + 1)]; /-> ⊢ (chI k 1 - (Real.cos ((↑k + 1) * Real.arccos t) / (2 * (↑k + 1)) - if k = 1 then 0 else chR (k - 1 + (1 - k)) t / (2 * (↑k - 1)))) * chR n t = chI k 1 * chR n t - (Real.cos (↑(k + 1) * Real.arccos t) * chR n t / (2 * (↑k + 1)) - …) -/ split_ifs with h <;> simp [h] <;> ring
  simp (disch := exact Continuous.intervalIntegrable (by fun_prop) ..) only [e, intervalIntegral.integral_sub]
  --> ⊢ (∫ (x : ℝ) in -1..1, chI k 1 * chR n x) - ((∫ (x : ℝ) in -1..1, chR (k + 1) x * chR n x / (2 * (↑k + 1))) - ∫ (x : ℝ) in -1..1, chR (k - 1 + (1 - k)) x * chR n x / (2 * (↑k - 1))) = moment k n
  by_cases h : k = 1 <;> simp [moment, p, i, h]

section
variable {N : ℕ} {x α : ℕ → ℝ} {u v : ℝ} (hu : |u| ≤ 1) (hv : |v| ≤ 1)
include hu hv

theorem abs_dft (n) : |dft N x α u v n| ≤ ∑ j ∈ range N, |α j| + 2 := by
  rw [dft, ← integral_chR _ hu hv]
  --> ⊢ |∑ j ∈ range N, α j * chR n (x j) - ∫ (x : ℝ) in u..v, chR n x| ≤ ∑ j ∈ range N, |α j| + 2
  refine norm_sub_le_of_le (E := ℝ) (norm_sum_le_of_le _ fun j _ => ?_) ?_
  --> j : ℕ;  x✝ : j ∈ range N  ⊢ ‖α j * chR n (x j)‖ ≤ |α j|
  · simpa using norm_mul_le_of_le (le_refl ‖α j‖) (abs_chR n (x j))
  --> ⊢ ‖∫ (x : ℝ) in u..v, chR n x‖ ≤ 2
  · grw [intervalIntegral.norm_integral_le_of_norm_le_const fun t _ => abs_chR n t, abs_sub, hu, hv]
    --> ⊢ 1 * (1 + 1) ≤ 2
    norm_num

theorem le_dsum (hY : 0 < Y) (L m) : ∑ n ∈ range L, |dft N x α u v n| * cw Y n ≤ dsum N x α u v Y m :=
  series_le hY (fun _ => abs_nonneg _) (abs_dft hu hv) L m

theorem dfc_sum [CompleteSpace E] (hx : ∀ j < N, |x j| ≤ 1) (a : ℕ → E) :
    dfc N x α u v (fun z => ∑ n ∈ range L, ch n z • a n) = ∑ n ∈ range L, dft N x α u v n • a n := by
  simpa [sub_eq_zero] using dfc_sub (f := fun z => ∑ n ∈ range L, ch n z • a n) (M := 0) (m := L) (a := a) (α := α)
    (by unfold ch; fun_prop) hx hu hv fun t h => by simp [ch_real _ h]

end
end
end Maj
end

section -- Maj.Rule
/-! A collocation rule on `[-1, 1]`, and majorants of polynomials on the sets `(sector, band)`. -/

namespace Maj
open Finset Coll
open Band (xi In)
open scoped Real
noncomputable section

structure Rule where
  (N C S : ℕ)
  (x w y : ℕ → ℝ)
  J : ℕ → ℕ → ℝ
  (m k : ℕ)
  c1 : ℝ

namespace Rule
variable (R : Rule) (s r : ℕ × ℕ)

def sets := range R.C ×ˢ range R.S

def Mem (t : ℝ) (z : ℂ) : Prop := s.2 < R.S ∧ t ∈ unitInterval ∧ ∃ u, In R.C s.1 (Real.cos u) ∧ pt u (R.y s.2 + t * (R.y (s.2 + 1) - R.y s.2)) = z

abbrev At (i : ℕ) : Prop := s.2 = 0 ∧ In R.C s.1 (R.x i)

def mir := (R.C - 1 - s.1, s.2)

def speed : ℝ := √(Real.sinh (R.y (s.2 + 1)) ^ 2 + wide R.C s.1 ^ 2)

/-- The weight of `r` in the path from `-1` to the top of `s`. -/
def path : ℝ := (if r.2 = 0 ∧ r.1 ≤ s.1 then xi R.C (r.1 + 1) - xi R.C r.1 else 0) +
  if r.1 = s.1 ∧ r.2 ≤ s.2 then (R.y (min (r.2 + 1) s.2 + 1) - R.y r.2) * R.speed r / 2 else 0

def W : ℝ := ∑ i ∈ range R.N, if R.At s i then R.w i else 0

def top : ℝ := if s.2 = R.S - 1 then 1 / R.C else 0

abbrev Y := R.y R.S

def c0 : ℝ := dsum R.N R.x R.w (-1) 1 R.Y R.m

def d2 (k n : ℕ) : ℝ :=
  ∑ i ∈ range R.N, (R.w i * chR k (R.x i) * dft R.N R.x (R.J i) (-1) (R.x i) n - R.w i * chQ k (R.x i) * chR n (R.x i)) + moment k n

def b2 : ℝ := ∑ i ∈ range R.N, R.w i * (∑ j ∈ range R.N, |R.J i j| + 4) + 4

def c2 : ℝ := ∑ k ∈ range R.m, (∑ n ∈ range R.m, |R.d2 k n| * cw R.Y n + R.b2 * tail R.Y R.m) * cw R.Y k + R.b2 * tail R.Y 0 * tail R.Y R.m

structure Ok : Prop where
  C_pos : 0 < R.C
  S_gt : 1 < R.S
  y0 : R.y 0 = 0
  y1 : R.y 1 = 0
  Y_pos : 0 < R.Y
  y_le : ∀ j < R.S, R.y j ≤ R.y (j + 1)
  x_le : ∀ i < R.N, |R.x i| ≤ 1
  w_pos : ∀ i < R.N, 0 < R.w i
  x_rev : ∀ i < R.N, R.x i = -R.x (R.N - 1 - i)
  w_rev : ∀ i < R.N, R.w i = R.w (R.N - 1 - i)
  J_le : ∀ i < R.N, ∀ j < R.N, |R.J i j| ≤ R.w j * (0.1 + if i = j ∨ R.x j ≤ R.x i then 1 else 0)
  up : ∀ i < R.N, dsum R.N R.x (R.J i) (-1) (R.x i) R.Y R.m ≤ R.c1
  dn : ∀ j < R.N, dsum R.N R.x (fun i => R.w i * R.J i j / R.w j) (R.x j) 1 R.Y R.k ≤ R.c1

variable {R s r} {z : ℂ} {t : ℝ} {c j : ℕ}

@[simp] theorem mem_sets : s ∈ R.sets ↔ s.1 < R.C ∧ s.2 < R.S := by simp [sets]

theorem Mem.sets : R.Mem s t z → s ∈ R.sets | ⟨a, _, _, b, _⟩ => mem_sets.2 ⟨b.1, a⟩

theorem Mem.neg : R.Mem s t z → R.Mem (R.mir s) t (-z)
  | ⟨a, c, u, b, e⟩ => ⟨a, c, u + π, Real.cos_add_pi u ▸ in_neg b, by simp [← e, pt, mir, add_right_comm _ (π : ℂ), Complex.cos_add_pi]⟩

theorem sum_mir (f : ℕ × ℕ → ℕ × ℕ → ℝ) : ∑ s ∈ R.sets, f (R.mir s) s = ∑ s ∈ R.sets, f s (R.mir s) := by
  apply sum_nbij' R.mir R.mir <;> grind [mir, mem_sets]

theorem top_nonneg : 0 ≤ R.top s := by unfold top; /-> ⊢ 0 ≤ if s.2 = R.S - 1 then 1 / ↑R.C else 0 -/ positivity

variable (h : R.Ok)
include h

theorem Ok.real (a : In R.C c t) : R.Mem (c, 0) 0 t :=
  ⟨h.S_gt.pos, by simp, Real.arccos t, by rwa [Real.cos_arccos (abs_le.1 (in_abs a)).1 (abs_le.1 (in_abs a)).2], by simpa [h.y0] using pt_arccos (in_abs a)⟩

theorem Ok.node (a : R.At s j) : R.Mem s 0 (R.x j) := by simpa only [← a.1] using h.real a.2

theorem Ok.nonempty (a : s ∈ R.sets) : ∃ z, R.Mem s 0 z := by
  rw [mem_sets] at a
  --> a : s.1 < R.C ∧ s.2 < R.S
  obtain ⟨-, c, u, b, -⟩ := h.real (in_right a.1)
  --> c : 0 ∈ unitInterval;  u : ℝ;  b : In R.C (s.1, 0).1 (Real.cos u)
  exact ⟨_, a.2, c, u, b, rfl⟩

theorem Ok.y_mono (a : c ≤ j) (b : j ≤ R.S) : R.y c ≤ R.y j := by
  induction a with
  --> b : c ≤ R.S  ⊢ R.y c ≤ R.y c
  | refl => rfl
  --> a✝ : c.le m✝;  ih : m✝ ≤ R.S → R.y c ≤ R.y m✝;  b : m✝.succ ≤ R.S  ⊢ R.y c ≤ R.y m✝.succ
  | step _ ih => exact (ih (by omega)).trans (h.y_le _ b)

theorem Ok.y_nonneg (a : j ≤ R.S) : 0 ≤ R.y j := h.y0 ▸ h.y_mono j.zero_le a

theorem Ok.le_c2 (K L) : ∑ k ∈ range K, (∑ n ∈ range L, |R.d2 k n| * cw R.Y n) * cw R.Y k ≤ R.c2 := by
  have p (n) := (cw_pos R.Y n).le
  --> p : ∀ (n : ℕ), 0 ≤ cw R.Y n
  have d (k n) : |R.d2 k n| ≤ R.b2 := by
    refine norm_add_le_of_le (E := ℝ) (norm_sum_le_of_le _ fun i hi => ?_) ?_
    --> i : ℕ;  hi : i ∈ range R.N
    --> ⊢ ‖R.w i * chR k (R.x i) * dft R.N R.x (R.J i) (-1) (R.x i) n - R.w i * chQ k (R.x i) * chR n (R.x i)‖ ≤ R.w i * (∑ j ∈ range R.N, |R.J i j| + 4)
    · have w := h.w_pos i (mem_range.1 hi)
      --> w : 0 < R.w i
      have x := h.x_le i (mem_range.1 hi)
      --> x : |R.x i| ≤ 1
      grw [Real.norm_eq_abs, mul_assoc, mul_assoc, ← mul_sub, abs_mul, abs_sub, abs_chQ x, abs_mul, abs_chR, abs_dft (by simp) x, abs_of_pos w]
      --> ⊢ R.w i * (1 * (∑ j ∈ range R.N, |R.J i j| + 2) + 2) ≤ R.w i * (∑ j ∈ range R.N, |R.J i j| + 4)
      linarith
    --> ⊢ ‖moment k n‖ ≤ 4
    · grw [← integral_chQ, intervalIntegral.norm_integral_le_of_norm_le_const fun t m => abs_chQ (by clear * - m; grind [Set.mem_uIoc]) k n]
      --> ⊢ 2 * |1 - -1| ≤ 4
      norm_num
  replace d (k) := series_le h.Y_pos (fun _ => abs_nonneg _) (d k) L
  --> d : ∀ (k m : ℕ), ∑ n ∈ range L, |R.d2 k n| * cw R.Y n ≤ ∑ n ∈ range m, |R.d2 k n| * cw R.Y n + R.b2 * tail R.Y m
  exact (series_le h.Y_pos (fun k => sum_nonneg fun n _ => mul_nonneg (abs_nonneg _) (p n)) (fun k => (d k 0).trans_eq (zero_add _)) K R.m).trans
    (add_le_add (sum_le_sum fun k _ => mul_le_mul_of_nonneg_right (d ..) (p k)) le_rfl)

theorem Ok.path {f P : ℂ → ℂ} {μ : ℕ × ℕ → ℝ} (P0 : P (-1) = 0) (d : ∀ z, HasDerivAt P (f z) z)
    (hf : ∀ {c t}, In R.C c t → ‖f t‖ ≤ μ (c, 0)) (a : In R.C c t) : ‖P t‖ ≤ ∑ r ∈ R.sets, R.path (c, 0) r * μ r := by
  have key {c t} (a : In R.C c t) {K : ℕ × ℕ → ℝ} (b : ‖P (xi R.C c)‖ ≤ ∑ r ∈ R.sets, K r * μ r)
      (e : ∀ r, R.path (c, 0) r = K r + if r = (c, 0) then xi R.C (c + 1) - xi R.C c else 0) : ‖P t‖ ≤ ∑ r ∈ R.sets, R.path (c, 0) r * μ r := by
    have := (norm_nonneg _).trans (hf a)
    --> this : 0 ≤ μ (c, 0)
    have c := norm_image_sub_le_of_norm_deriv_le_segment' (fun t _ => (d t).comp_ofReal.hasDerivWithinAt) (fun t b => hf ⟨a.1, b.1, b.2.le⟩) t a.2
    --> a✝ : In R.C c✝¹ t✝;  a : In R.C c✝ t;  b : ‖P ↑(xi R.C c✝)‖ ≤ ∑ r ∈ R.sets, K r * μ r
    --> e : ∀ (r : ℕ × ℕ), R.path (c✝, 0) r = K r + if r = (c✝, 0) then xi R.C (c✝ + 1) - xi R.C c✝ else 0
    --> this : 0 ≤ μ (c✝, 0);  c : ‖P ↑t - P ↑(xi R.C c✝)‖ ≤ μ (c✝, 0) * (t - xi R.C c✝)
    --> ⊢ ‖P ↑t‖ ≤ ∑ r ∈ R.sets, R.path (c✝, 0) r * μ r
    replace c := c.trans (mul_le_mul_of_nonneg_left (sub_le_sub_right a.2.2 _) this)
    --> c : ‖P ↑t - P ↑(xi R.C c✝)‖ ≤ μ (c✝, 0) * (xi R.C (c✝ + 1) - xi R.C c✝)
    simpa [e, add_mul, sum_add_distrib, (h.real a).sets, mul_comm (μ _)] using norm_add_le_of_le b c
  have y := h.y1.trans h.y0.symm
  --> y : R.y 1 = R.y 0
  induction c generalizing t with
  --> a : In R.C 0 t  ⊢ ‖P ↑t‖ ≤ ∑ r ∈ R.sets, R.path (0, 0) r * μ r
  | zero => exact key a (K := fun _ => 0) (by simp [P0]) (by clear * - y; simp +contextual [Rule.path, y]; /-> ⊢ ∀ (a b : ℕ), (if b = 0 ∧ a = 0 then xi R.C 1 + 1 else 0) = if a = 0 ∧ b = 0 then xi R.C 1 + 1 else 0 -/ grind)
  --> ih : ∀ {t : ℝ}, In R.C c t → ‖P ↑t‖ ≤ ∑ r ∈ R.sets, R.path (c, 0) r * μ r;  a : In R.C (c + 1) t
  --> ⊢ ‖P ↑t‖ ≤ ∑ r ∈ R.sets, R.path (c + 1, 0) r * μ r
  | succ c ih => exact key a (ih (in_right (by omega))) (by clear * - y; simp +contextual [Rule.path, y]; /-> ⊢ ∀ (a b : ℕ), (if b = 0 ∧ a ≤ c + 1 then xi R.C (a + 1) - xi R.C a else 0) = (if b = 0 ∧ a ≤ c then xi R.C (a + 1) - xi R.C a else 0) + if a = c + 1 ∧ b = 0 then xi R.C (c + 1 + 1) - xi R.C (c + 1) else 0 -/ grind)

end Rule

variable {E F G U V W : Type} [NormedAddCommGroup E] [NormedSpace ℂ E] [NormedAddCommGroup F] [NormedSpace ℂ F] [NormedAddCommGroup G] [NormedSpace ℂ G]
  [AddCommGroup U] [Module ℝ U] [AddCommGroup V] [Module ℝ V] [AddCommGroup W] [Module ℝ W]
  {R : Rule} {S : E → U → Prop} {T : F → V → Prop} {P : G → W → Prop} {f : ℂ → E} {μ : ℕ × ℕ → U} [Good S] [Good T] [Good P]

structure Sup (R : Rule) (S : E → U → Prop) (f : ℂ → E) (μ : ℕ × ℕ → U) : Prop where
  poly : IsPoly f
  lin : ∀ {s t z}, R.Mem s t z → Lin S t (f z) (μ (s.1, s.2 - 1)) (μ s)

namespace Sup

theorem le {s t z} (a : Sup R S f μ) (m : R.Mem s t z) : S (f z) (μ s) := (a.lin m).le m.2.1.2

theorem const {a α} (h : S a α) : Sup R S (fun _ => a) fun _ => α := ⟨.const a, fun _ => .const h⟩

theorem flip (a : Sup R S f μ) : Sup R S (fun z => f (-z)) fun s => μ (R.mir s) := ⟨a.poly.flip, (a.lin ·.neg)⟩

theorem bilin {L l g ν} (a : Sup R S f μ) (b : Sup R T g ν) (H : Hom S (Hom T P) L l) : Sup R P (fun z => L (f z) (g z)) fun s => l (μ s) (ν s) :=
  ⟨a.poly.bilin L b.poly, fun m => .bilin H m.2.1 (a.lin m) (b.lin m)⟩

theorem act {L l} (a : Sup R S f μ) (b : Sup R (Hom S T) L l) : Sup R T (fun z => L z (f z)) fun s => l s (μ s) :=
  b.bilin a (L := .id ℂ _) (l := .id) fun _ _ => id

variable (a : Sup R S f μ) (h : R.Ok)
include a h

theorem expand : S 0 (∑ r ∈ R.sets, R.top r • μ r) ∧ ∃ (L : ℕ) (b : ℕ → E), (f = fun z => ∑ n ∈ range L, ch n z • b n) ∧
    ∀ n < L, S (b n) (cw R.Y n • ∑ r ∈ R.sets, R.top r • μ r) := by
  obtain ⟨L, b, rfl⟩ := finite a.poly
  --> L : ℕ;  b : ℕ → E;  a : Sup R S (fun z => ∑ n ∈ range L, ch n z • b n) μ
  --> ⊢ S 0 (∑ r ∈ R.sets, R.top r • μ r) ∧ ∃ L_1 b_1, ((fun z => ∑ n ∈ range L, ch n z • b n) = fun z => ∑ n ∈ range L_1, ch n z • b_1 n) ∧ ∀ n < L_1, S (b_1 n) …
  refine ⟨Good.nonneg (Good.sum (a := (R.top · • 0)) fun r hr => (h.nonempty hr).elim fun _ m => Good.rsmul (Good.nonneg (a.le m)) (abs_of_nonneg Rule.top_nonneg).le),
    L, b, rfl, fun n hn => Good.test fun Q q H => ?_⟩
  --> n : ℕ;  hn : n < L;  Q : E →L[ℂ] ℂ;  q : U →ₗ[ℝ] ℝ;  H : Hom S Small Q q
  --> ⊢ ‖Q (b n)‖ ≤ q (cw R.Y n • ∑ r ∈ R.sets, R.top r • μ r)
  have e := Nat.sub_add_cancel h.S_gt.le
  --> e : R.S - 1 + 1 = R.S
  have l : R.S - 1 < R.S := by omega
  refine (cauchy (Y := R.Y) (a := fun n => Q (b n)) (m := fun c => q (μ (c, R.S - 1))) h.C_pos (fun c u k => ?_) hn).trans ?_
  --> c : ℕ;  u : ℝ;  k : In R.C c (Real.cos u)
  --> ⊢ ‖∑ n ∈ range L, ch n (pt u R.Y) * Q (b n)‖ ≤ q (μ (c, R.S - 1))
  · simpa [e, Small] using H (a.le (s := (c, _)) ⟨l, unitInterval.one_mem, u, k, rfl⟩)
  --> ⊢ cw R.Y n * ∑ c ∈ range R.C, (↑R.C)⁻¹ * q (μ (c, R.S - 1)) ≤ q (cw R.Y n • ∑ r ∈ R.sets, R.top r • μ r)
  · simp only [map_smul, map_sum]
    --> ⊢ cw R.Y n * ∑ c ∈ range R.C, (↑R.C)⁻¹ * q (μ (c, R.S - 1)) ≤ cw R.Y n • ∑ x ∈ R.sets, R.top x • q (μ x)
    simp [Rule.sets, sum_product, Rule.top, l]

variable [CompleteSpace E]

theorem up : ∃ P : ℂ → E, (∀ u : ℝ, P u = ∫ t in -1..u, f t) ∧ Sup R S P fun s => ∑ r ∈ R.sets, R.path s r • μ r := by
  obtain ⟨P, p, P0, d⟩ := a.poly.primitive (-1)
  --> P : ℂ → E;  p : Coll.IsPoly P;  P0 : P (-1) = 0;  d : ∀ (z : ℂ), HasDerivAt P (f z) z
  refine ⟨P, by simp [integral_of_deriv a.poly.continuous d, P0], p, ?_⟩
  --> ⊢ ∀ {s : ℕ × ℕ} {t : ℝ} {z : ℂ}, R.Mem s t z → Lin S t (P z) (∑ r ∈ R.sets, R.path (s.1, s.2 - 1) r • μ r) (∑ r ∈ R.sets, R.path s r • μ r)
  rintro ⟨c, j⟩ t _ ⟨l : j < _, m, u, b, rfl⟩
  --> c j : ℕ;  t : ℝ;  l : j < R.S;  m : t ∈ unitInterval;  u : ℝ;  b : In R.C (c, j).1 (Real.cos u)
  --> ⊢ Lin S t (P (pt u (R.y (c, j).2 + t * (R.y ((c, j).2 + 1) - R.y (c, j).2)))) (∑ r ∈ R.sets, R.path ((c, j).1, (c, j).2 - 1) r • μ r) (∑ r ∈ R.sets, R.path (c, j) r • μ r)
  induction j generalizing t with
  | zero =>
    --> l : 0 < R.S;  b : In R.C (c, 0).1 (Real.cos u)
    --> ⊢ Lin S t (P (pt u (R.y (c, 0).2 + t * (R.y ((c, 0).2 + 1) - R.y (c, 0).2)))) (∑ r ∈ R.sets, R.path ((c, 0).1, (c, 0).2 - 1) r • μ r) (∑ r ∈ R.sets, R.path (c, 0) r • μ r)
    refine .const (Good.test fun L l H => ?_)
    --> L : E →L[ℂ] ℂ;  l : U →ₗ[ℝ] ℝ;  H : Hom S Small L l
    --> ⊢ ‖L (P (pt u (R.y (c, 0).2 + t * (R.y ((c, 0).2 + 1) - R.y (c, 0).2))))‖ ≤ l (∑ r ∈ R.sets, R.path ((c, 0).1, (c, 0).2 - 1) r • μ r)
    simpa [h.y0, h.y1, pt_zero] using h.path (P := L ∘ P) (μ := l ∘ μ) (by simp [P0]) (fun z => L.hasFDerivAt.comp_hasDerivAt z (d z)) (H <| a.le <| h.real ·) b
  | succ j ih =>
    --> ih : ∀ {t : ℝ}, j < R.S → t ∈ unitInterval → In R.C (c, j).1 (Real.cos u) → Lin S t (P (pt u (R.y (c, j).2 + t * (R.y ((c, j).2 + 1) - R.y (c, j).2)))) (∑ r ∈ R.sets, R.path ((c, j).1, (c, j).2 - 1) r • μ r) (∑ r ∈ R.sets, R.path (c, j) r • μ r)
    --> l : j + 1 < R.S;  b : In R.C (c, j + 1).1 (Real.cos u)
    --> ⊢ Lin S t (P (pt u (R.y (c, j + 1).2 + t * (R.y ((c, j + 1).2 + 1) - R.y (c, j + 1).2)))) (∑ r ∈ R.sets, R.path ((c, j + 1).1, (c, j + 1).2 - 1) r • μ r) (∑ r ∈ R.sets, R.path (c, j + 1) r • μ r)
    have k := Nat.lt_of_succ_lt l
    --> k : j < R.S
    have y := h.y_le _ l
    --> y : R.y (j + 1) ≤ R.y (j + 1 + 1)
    have D (t) := (d _).scomp t ((Complex.hasDerivAt_cos _).comp t
      ((((hasDerivAt_mul_const (R.y (j + 1 + 1) - R.y (j + 1))).const_add (R.y (j + 1))).ofReal_comp.mul_const .I).const_add (u : ℂ)))
    --> D : ∀ (t : ℝ), HasDerivAt (P ∘ Complex.cos ∘ fun x => ↑u + ↑(R.y (j + 1) + x * (R.y (j + 1 + 1) - R.y (j + 1))) * Complex.I) ((-Complex.sin (↑u + ↑(R.y (j + 1) + t * (R.y (j + 1 + 1) - R.y (j + 1))) * Complex.I) * (↑(R.y (j + 1 + 1) - R.y (j + 1)) * Complex.I)) • f ((Complex.cos ∘ fun x => ↑u + ↑(R.y (j + 1) + x * (R.y (j + 1 + 1) - R.y (j + 1))) * Complex.I) t)) t
    refine (congrArg _ ?_).mp (Lin.climb D (fun t m => .bilin Good.lsmul m (.bilin Good.lsmul m
      (show Lin _ _ _ (R.speed (c, j)) (R.speed (c, j + 1)) from .speed (h.y_nonneg l.le) y (in_sin b) m)
      (.const (α := R.y (j + 1 + 1) - R.y (j + 1)) ?_)) (a.lin (s := (c, j + 1)) ⟨l, m, u, b, rfl⟩)) (by simpa [pt] using (ih k unitInterval.one_mem b).le le_rfl) m)
    --> ⊢ ∑ r ∈ R.sets, … + 2⁻¹ • (((LinearMap.lsmul ℝ U) (((LinearMap.lsmul ℝ ℝ) (R.speed (c, j))) (R.y (j + 1 + 1) - R.y (j + 1)))) (μ ((c, j + 1).1, (c, j + 1).2 - 1)) + ((LinearMap.lsmul ℝ U) (((LinearMap.lsmul ℝ ℝ) (R.speed (c, j + 1))) (R.y (j + 1 + 1) - R.y (j + 1)))) (μ (c, j + 1))) = ∑ r ∈ R.sets, R.path (c, j + 1) r • μ r
    · have e (r) : R.path (c, j + 1) r = R.path (c, j) r + ((if r = (c, j) then 1 else 0) + if r = (c, j + 1) then 1 else 0) * ((R.y (j + 1 + 1) - R.y (j + 1)) * R.speed r / 2) := by
        clear * -; unfold Rule.path; /-> ⊢ ((if r.2 = 0 ∧ r.1 ≤ (c, j + 1).1 then xi R.C (r.1 + 1) - xi R.C r.1 else 0) + if r.1 = (c, j + 1).1 ∧ r.2 ≤ (c, j + 1).2 then (R.y (min (r.2 + 1) (c, j + 1).2 + 1) - R.y r.2) * R.speed r / 2 else 0) = ((if r.2 = 0 ∧ r.1 ≤ (c, j).1 then xi R.C (r.1 + 1) - xi R.C r.1 else 0) + if r.1 = (c, j).1 ∧ r.2 ≤ (c, j).2 then (R.y (min (r.2 + 1) (c, j).2 + 1) - R.y r.2) * R.speed r / 2 else 0) + … -/ grind
      simp [e, add_mul, add_smul, sum_add_distrib, b.1, l, k]
      --> ⊢ 2⁻¹ • (R.speed (c, j) * (R.y (j + 1 + 1) - R.y (j + 1))) • μ (c, j) + 2⁻¹ • (R.speed (c, j + 1) * (R.y (j + 1 + 1) - R.y (j + 1))) • μ (c, j + 1) = ((R.y (j + 1 + 1) - R.y (j + 1)) * R.speed (c, j) / 2) • μ (c, j) + ((R.y (j + 1 + 1) - R.y (j + 1)) * R.speed (c, j + 1) / 2) • μ (c, j + 1)
      module
    --> m✝ : t✝ ∈ unitInterval
    --> ⊢ Small (↑(R.y (j + 1 + 1) - R.y (j + 1)) * Complex.I) (R.y (j + 1 + 1) - R.y (j + 1))
    · simp [Small, -Complex.ofReal_sub, abs_of_nonneg (sub_nonneg.2 y)]

theorem dn : ∃ P : ℂ → E, (∀ u : ℝ, P u = ∫ t in u..1, f t) ∧ Sup R S P fun s => ∑ r ∈ R.sets, R.path (R.mir s) r • μ (R.mir r) := by
  obtain ⟨P, e, b⟩ := a.flip.up h
  --> P : ℂ → E;  e : ∀ (u : ℝ), P ↑u = ∫ (t : ℝ) in -1..u, f (-↑t)
  --> b : Sup R S P fun s => ∑ r ∈ R.sets, R.path s r • μ (R.mir r)
  exact ⟨_, fun u => by simpa [intervalIntegral.integral_comp_neg fun t => f t, ← Complex.ofReal_neg] using e (-u), b.flip⟩

theorem first {α u v m c} (hu : |u| ≤ 1) (hv : |v| ≤ 1) (hc : dsum R.N R.x α u v R.Y m ≤ c) :
    S (dfc R.N R.x α u v f) (c • ∑ r ∈ R.sets, R.top r • μ r) := by
  obtain ⟨p, L, b, rfl, k⟩ := a.expand h
  --> p : S 0 (∑ r ∈ R.sets, R.top r • μ r);  L : ℕ;  b : ℕ → E
  --> k : ∀ n < L, S (b n) (cw R.Y n • ∑ r ∈ R.sets, R.top r • μ r)
  --> a : Sup R S (fun z => ∑ n ∈ range L, ch n z • b n) μ
  --> ⊢ S (dfc R.N R.x α u v fun z => ∑ n ∈ range L, ch n z • b n) (c • ∑ r ∈ R.sets, R.top r • μ r)
  rw [dfc_sum hu hv h.x_le]
  --> ⊢ S (∑ n ∈ range L, dft R.N R.x α u v n • b n) (c • ∑ r ∈ R.sets, R.top r • μ r)
  exact Good.comb k p ((le_dsum hu hv h.Y_pos ..).trans hc)

/-- Against a smooth test function, the error of `J` is of second order, and mostly that of `w` on `Q f`. -/
theorem second {q κ} (b : Sup R (Hom S Small) q κ) {Q : ℂ → E →L[ℂ] ℂ} (e : ∀ u : ℝ, Q u = ∫ t in u..1, q t) :
    ‖∑ i ∈ range R.N, R.w i • q (R.x i) (dfc R.N R.x (R.J i) (-1) (R.x i) f) - dfc R.N R.x R.w (-1) 1 fun z => Q z (f z)‖ ≤
    R.c2 * (∑ r ∈ R.sets, R.top r • κ r) (∑ r ∈ R.sets, R.top r • μ r) := by
  obtain ⟨p, L, u, rfl, hu⟩ := a.expand h
  --> p : S 0 (∑ r ∈ R.sets, R.top r • μ r);  L : ℕ;  u : ℕ → E
  --> hu : ∀ n < L, S (u n) (cw R.Y n • ∑ r ∈ R.sets, R.top r • μ r)
  --> a : Sup R S (fun z => ∑ n ∈ range L, ch n z • u n) μ
  --> ⊢ ‖∑ i ∈ range R.N, R.w i • (q ↑(R.x i)) (dfc R.N R.x (R.J i) (-1) (R.x i) fun z => ∑ n ∈ range L, ch n z • u n) - dfc R.N R.x R.w (-1) 1 fun z => (Q z) ((fun z => ∑ n ∈ range L, ch n z • u n) z)‖ ≤ …
  obtain ⟨q, K, v, rfl, hv⟩ := b.expand h
  --> q : Hom S Small 0 (∑ r ∈ R.sets, R.top r • κ r);  K : ℕ;  v : ℕ → E →L[ℂ] ℂ
  --> hv : ∀ n < K, Hom S Small (v n) (cw R.Y n • ∑ r ∈ R.sets, R.top r • κ r)
  --> b : Sup R (Hom S Small) (fun z => ∑ n ∈ range K, ch n z • v n) κ
  --> e : ∀ (u : ℝ), Q ↑u = ∫ (t : ℝ) in u..1, (fun z => ∑ n ∈ range K, ch n z • v n) ↑t
  --> ⊢ ‖∑ i ∈ range R.N, R.w i • ((fun z => ∑ n ∈ range K, ch n z • v n) ↑(R.x i)) … - …‖ ≤ …
  generalize ∑ r ∈ R.sets, R.top r • κ r = κ, ∑ r ∈ R.sets, R.top r • μ r = μ at *
  --> a : Sup R S (fun z => ∑ n ∈ range L, ch n z • u n) μ✝
  --> b : Sup R (Hom S Small) (fun z => ∑ n ∈ range K, ch n z • v n) κ✝;  κ : U →ₗ[ℝ] ℝ;  μ : U;  p : S 0 μ
  --> hu : ∀ n < L, S (u n) (cw R.Y n • μ);  q : Hom S Small 0 κ
  --> hv : ∀ n < K, Hom S Small (v n) (cw R.Y n • κ)  ⊢ … ≤ R.c2 * κ μ
  have := (norm_nonneg _).trans (q p)
  --> this : 0 ≤ κ μ
  grw [← h.le_c2 K L]
  --> ⊢ … ≤ (∑ k ∈ range K, (∑ n ∈ range L, |R.d2 k n| * cw R.Y n) * cw R.Y k) * κ μ
  refine le_of_eq_of_le (congrArg _ ?_) ((norm_sum_le_of_le (range K) fun k hk => hv k (mem_range.1 hk) (Good.comb (c := R.d2 k) hu p le_rfl)).trans_eq ?_)
  --> ⊢ (… - …) = ∑ b ∈ range K, (v b) (∑ n ∈ range L, R.d2 b n • u n)
  · replace e {t : ℝ} (l : |t| ≤ 1) : Q t (∑ n ∈ range L, ch n t • u n) = ∑ k ∈ range K, ∑ n ∈ range L, (chQ k t * chR n t) • v k (u n) := by
      have := dfc_sum (N := 0) (L := K) (x := 0) (α := 0) l abs_one.le nofun v
      --> this : (dfc 0 0 0 t 1 fun z => ∑ n ∈ range K, ch n z • v n) = ∑ n ∈ range K, dft 0 0 0 t 1 n • v n
      simp [dfc, dft, -neg_sub, ← e] at this
      --> this : Q ↑t = ∑ x ∈ range K, (chI x 1 - chI x t) • v x
      simp [this, ch_real _ l, chQ, sum_comm (s := range L), mul_assoc, mul_left_comm]
    rw [dfc, ← sub_add, ← sum_sub_distrib, intervalIntegral.integral_congr fun t m => e (by simpa [abs_le] using m)]
    --> ⊢ ∑ x ∈ range R.N, (R.w x • (… ↑(R.x x)) (dfc R.N R.x (R.J x) (-1) (R.x x) …) - R.w x • (Q ↑(R.x x)) (… ↑(R.x x))) + ∫ (x : ℝ) in -1..1, ∑ k ∈ range K, ∑ n ∈ range L, (chQ k x * chR n x) • (v k) (u n) = …
    simp (disch := exact fun _ _ => Continuous.intervalIntegrable (by fun_prop) ..) only [intervalIntegral.integral_finsetSum]
    --> ⊢ ∑ x ∈ range R.N, (R.w x • (∑ n ∈ range K, ch n ↑(R.x x) • v n) … - R.w x • (Q ↑(R.x x)) (∑ n ∈ range L, ch n ↑(R.x x) • u n)) + ∑ x ∈ range K, ∑ i ∈ range L, ∫ (x_1 : ℝ) in -1..1, (chQ x x_1 * chR i x_1) • (v x) (u i) = …
    simp only [intervalIntegral.integral_smul_const, integral_chQ, Rule.d2, map_sum (v _), (v _).map_smul_of_tower]
    --> ⊢ … + ∑ x ∈ range K, ∑ x_1 ∈ range L, moment x x_1 • (v x) (u x_1) = ∑ b ∈ range K, ∑ x ∈ range L, (∑ i ∈ range R.N, (R.w i * chR b (R.x i) * dft R.N R.x (R.J i) (-1) (R.x i) x - R.w i * chQ b (R.x i) * chR x (R.x i)) + moment b x) • (v b) (u x)
    simp only [add_smul, sum_add_distrib, sum_smul, sum_comm (t := range R.N)]
    --> ⊢ … = ∑ y ∈ range R.N, ∑ x ∈ range K, ∑ x_1 ∈ range L, (R.w y * chR x (R.x y) * dft R.N R.x (R.J y) (-1) (R.x y) x_1 - R.w y * chQ x (R.x y) * chR x_1 (R.x y)) • (v x) (u x_1) + ∑ x ∈ range K, ∑ x_1 ∈ range L, moment x x_1 • (v x) (u x_1)
    refine congrArg (· + _) (sum_congr rfl fun i hi => ?_)
    --> i : ℕ;  hi : i ∈ range R.N
    --> ⊢ R.w i • (∑ n ∈ range K, ch n ↑(R.x i) • v n) (dfc R.N R.x (R.J i) (-1) (R.x i) …) - R.w i • (Q ↑(R.x i)) (∑ n ∈ range L, ch n ↑(R.x i) • u n) = ∑ x ∈ range K, ∑ x_1 ∈ range L, (R.w i * chR x (R.x i) * dft R.N R.x (R.J i) (-1) (R.x i) x_1 - R.w i * chQ x (R.x i) * chR x_1 (R.x i)) • (v x) (u x_1)
    have l := h.x_le i (mem_range.1 hi)
    --> l : |R.x i| ≤ 1
    rw [e l, dfc_sum (by simp) l h.x_le]
    --> ⊢ R.w i • … (∑ n ∈ range L, dft R.N R.x (R.J i) (-1) (R.x i) n • u n) - R.w i • ∑ k ∈ range K, ∑ n ∈ range L, (chQ k (R.x i) * chR n (R.x i)) • (v k) (u n) = …
    simp [ch_real _ l, sum_comm (s := range L), sub_mul, mul_sum, mul_assoc, mul_left_comm]
  --> ⊢ ∑ b ∈ range K, (cw R.Y b • κ) ((∑ n ∈ range L, |R.d2 b n| * cw R.Y n) • μ) = …
  · simp only [map_smul, LinearMap.smul_apply, smul_eq_mul, sum_mul (range K), mul_assoc]

end Sup
end
end Maj
end

section -- Maj.Rel
/-! Node values that approximate a polynomial. `B 0` is a majorant of the polynomial, `B 1` of the error at the nodes (first order),
and `B 2` of the error against smooth test functions (second order). -/

namespace Maj
open Finset Coll
open Band (xi In)
noncomputable section

variable {E F G U V W : Type} [NormedAddCommGroup E] [NormedSpace ℂ E] [NormedAddCommGroup F] [NormedSpace ℂ F]
  [NormedAddCommGroup G] [NormedSpace ℂ G] [AddCommGroup U] [Module ℝ U] [AddCommGroup V] [Module ℝ V] [AddCommGroup W] [Module ℝ W]
  {R : Rule} {S : E → U → Prop} {T : F → V → Prop} {P : G → W → Prop} {f f' : ℂ → E} {e e' g g' : ℕ → E} {η ν ν' : ℕ × ℕ → U}
  {B B' : ℕ → ℕ × ℕ → U} [Good S] [Good T] [Good P]

def Nod (R : Rule) (S : E → U → Prop) (e : ℕ → E) (η : ℕ × ℕ → U) : Prop := ∀ ⦃s i⦄, i < R.N → R.At s i → S (e i) (η s)

def Weak (R : Rule) (S : E → U → Prop) (e : ℕ → E) (ν : ℕ × ℕ → U) : Prop :=
  ∀ ⦃q κ⦄, Sup R (Hom S Small) q κ → ‖∑ i ∈ range R.N, R.w i • q (R.x i) (e i)‖ ≤ ∑ s ∈ R.sets, κ s (ν s)

theorem Rule.Ok.sum_le (h : R.Ok) {u : ℕ → ℂ} {v} (a : Nod R Small u v) {α : ℕ → ℝ} {β : ℕ × ℕ → ℝ} (p : ∀ s, 0 ≤ β s)
    (b : ∀ i < R.N, ∃ c, In R.C c (R.x i) ∧ |α i| ≤ R.w i * β (c, 0)) : ‖∑ i ∈ range R.N, α i • u i‖ ≤ ∑ s ∈ R.sets, R.W s * β s * v s := by
  simp only [Rule.W, sum_mul, sum_comm (s := R.sets)]
  --> ⊢ ‖∑ i ∈ range R.N, α i • u i‖ ≤ ∑ y ∈ range R.N, ∑ x ∈ R.sets, (if R.At x y then R.w y else 0) * β x * v x
  refine norm_sum_le_of_le _ fun i hi => ?_
  --> i : ℕ;  hi : i ∈ range R.N  ⊢ ‖α i • u i‖ ≤ ∑ x ∈ R.sets, (if R.At x i then R.w i else 0) * β x * v x
  rw [mem_range] at hi
  --> hi : i < R.N
  obtain ⟨c, m, l⟩ := b i hi
  --> c : ℕ;  m : In R.C c (R.x i);  l : |α i| ≤ R.w i * β (c, 0)
  have m : R.At (c, 0) i := ⟨rfl, m⟩
  refine le_trans ?_ (single_le_sum (fun s _ => ?_) (h.node m).sets)
  --> ⊢ ‖α i • u i‖ ≤ (if R.At (c, 0) i then R.w i else 0) * β (c, 0) * v (c, 0)
  · rw [if_pos m]; /-> ⊢ ‖α i • u i‖ ≤ R.w i * β (c, 0) * v (c, 0) -/ exact norm_mul_le_of_le (a₁ := (α i : ℂ)) (by simpa) (a hi m) |>.trans' (by simp)
  --> s : ℕ × ℕ;  x✝ : s ∈ R.sets  ⊢ 0 ≤ (if R.At s i then R.w i else 0) * β s * v s
  split_ifs with m
  --> m : R.At s i  ⊢ 0 ≤ R.w i * β s * v s
  exacts [mul_nonneg (mul_nonneg (h.w_pos i hi).le (p s)) ((norm_nonneg _).trans (a hi m)), by simp]

theorem Rule.Ok.quad_le (h : R.Ok) {u : ℕ → ℂ} {v} (a : Nod R Small u v) : ‖∑ i ∈ range R.N, R.w i • u i‖ ≤ ∑ s ∈ R.sets, R.W s * v s := by
  simpa using h.sum_le a (α := R.w) (fun _ => zero_le_one) fun i hi =>
    (exists_in h.C_pos (h.x_le i hi)).imp fun _ m => ⟨m, by simp [abs_of_pos (h.w_pos i hi)]⟩

theorem Nod.weak (a : Nod R S e η) (h : R.Ok) : Weak R S e fun s => R.W s • η s := fun q κ b => by
  --> ⊢ ‖∑ i ∈ range R.N, R.w i • (q ↑(R.x i)) (e i)‖ ≤ ∑ s ∈ R.sets, (κ s) ((fun s => R.W s • η s) s)
  simpa using h.quad_le fun s i hi m => b.le (h.node m) (a hi m)

theorem Weak.add (a : Weak R S e ν) (b : Weak R S e' ν') : Weak R S (fun i => e i + e' i) fun s => ν s + ν' s :=
  fun q κ c => by simpa [sum_add_distrib] using norm_add_le_of_le (a c) (b c)

theorem Weak.act {L l} (a : Weak R S e ν) (b : Sup R (Hom S T) L l) : Weak R T (fun i => L (R.x i) (e i)) fun s => l s (ν s) := fun q κ c => by
  --> ⊢ ‖∑ i ∈ range R.N, R.w i • (q ↑(R.x i)) ((fun i => (L ↑(R.x i)) (e i)) i)‖ ≤ ∑ s ∈ R.sets, (κ s) ((fun s => (l s) (ν s)) s)
  obtain ⟨M, e⟩ : ∃ M : (F →L[ℂ] ℂ) →L[ℂ] (E →L[ℂ] F) →L[ℂ] E →L[ℂ] ℂ, ∀ x y z, M x y z = x (y z) := ⟨.compL ℂ E F ℂ, by simp⟩
  --> ⊢ ‖∑ i ∈ range R.N, R.w i • (q ↑(R.x i)) ((fun i => (L ↑(R.x i)) (e✝ i)) i)‖ ≤ …
  simpa [e] using a (c.bilin b (P := Hom S Small) (L := M) (l := LinearMap.llcomp ℝ U V ℝ) fun _ _ c _ _ b _ _ k => by simpa [e] using c (b k))

structure Rel (R : Rule) (S : E → U → Prop) (f : ℂ → E) (g : ℕ → E) (B : ℕ → ℕ × ℕ → U) : Prop where
  sup : Sup R S f (B 0)
  nod : Nod R S (fun i => g i - f (R.x i)) (B 1)
  weak : Weak R S (fun i => g i - f (R.x i)) (B 2)

namespace Rule
variable (R)

def Slot (x : ℕ) (s : ℕ × ℕ) : Prop := x < 4 ∧ s ∈ R.sets ∧ (x % 2 = 0 ∨ s.2 = 0) ∧ (x ≠ 3 ∨ s.1 = R.C - 1)

def wt (x : ℕ) (s : ℕ × ℕ) : ℝ := if x = 2 then R.W s else 1

def nodB (μ : ℕ × ℕ → U) (η : U) (x : ℕ) (s : ℕ × ℕ) : U := R.wt x s • if x = 0 then μ s else η

def mulB (l : U → V → W) (A : ℕ → ℕ × ℕ → U) (B : ℕ → ℕ × ℕ → V) (x : ℕ) (s : ℕ × ℕ) : W :=
  l (A 0 s) (B x s) + if x = 0 then 0 else l (A x s) (B 0 s) + R.wt x s • l (A 1 s) (B 1 s)

/-- `x = 3` is the error of the integral over the whole bin. -/
def ker (x : ℕ) (s : ℕ × ℕ) (y : ℕ) (r : ℕ × ℕ) : ℝ :=
  if y = 0 then if x = 0 then R.path s r else (if x = 1 then R.c1 else if x = 2 then R.top s * R.c2 + R.path (R.mir r) (R.mir s) * R.c0 else R.c0) * R.top r
  else if y = 1 then if x = 1 then R.W r * (0.1 + if r.1 ≤ s.1 then 1 else 0) else if x = 2 then R.top s * R.c1 * R.W r else 0
  else if x = 2 then R.path (R.mir r) (R.mir s) else if x = 3 then 1 else 0

def intB (B : ℕ → ℕ × ℕ → U) (x : ℕ) (s : ℕ × ℕ) : U := ∑ y ∈ range 3, ∑ r ∈ R.sets, R.ker x s y r • B y r

end Rule

namespace Rel

theorem of_nod {μ η} (h : R.Ok) (a : Sup R S f μ) (b : ∀ i < R.N, S (g i - f (R.x i)) η) : Rel R S f g (R.nodB μ η) := by
  have b : Nod R S _ fun _ => η := fun _ i hi _ => b i hi
  --> b : Nod R S (fun i => g i - f ↑(R.x i)) fun x => η
  unfold Rule.nodB Rule.wt
  --> ⊢ Rel R S f g fun x s => (if x = 2 then R.W s else 1) • if x = 0 then μ s else η
  exact ⟨by simpa, by simpa, b.weak h⟩

theorem act {L l} (a : Rel R S f g B) (h : R.Ok) (b : Sup R (Hom S T) L l) :
    Rel R T (fun z => L z (f z)) (fun i => L (R.x i) (g i)) fun x s => l s (B x s) :=
  ⟨a.sup.act b, fun s i hi m => by simpa using b.le (h.node m) (a.nod hi m), by simpa using a.weak.act b⟩

theorem bilin {L l f' g' B'} (a : Rel R S f g B) (b : Rel R T f' g' B') (h : R.Ok) (H : Hom S (Hom T P) L l) :
    Rel R P (fun z => L (f z) (f' z)) (fun i => L (g i) (g' i)) (R.mulB (l · ·) B B') := by
  have e (f g : E) (f' g' : F) : L g g' - L f f' = L f (g' - f') + (L (g - f) f' + L (g - f) (g' - f')) := by simp only [map_sub, _root_.sub_apply]; /-> ⊢ (L g) g' - (L f) f' = (L f) g' - (L f) f' + ((L g) f' - (L f) f' + ((L g) g' - (L f) g' - ((L g) f' - (L f) f'))) -/ abel
  have n : Nod R P _ _ := fun s i hi m => H (a.nod hi m) (b.nod hi m)
  --> n : Nod R P (fun i => (L ((fun i => g i - f ↑(R.x i)) i)) ((fun i => g' i - f' ↑(R.x i)) i)) fun s => (l (B 1 s)) (B' 1 s)
  have u := a.sup.act (.const H)
  --> u : Sup R (Hom T P) (fun z => L (f z)) fun s => l (B 0 s)
  have v := b.sup.act (.const (show Hom T (Hom S P) L.flip l.flip from fun _ _ b _ _ a => H a b))
  --> v : Sup R (Hom S P) (fun z => L.flip (f' z)) fun s => l.flip (B' 0 s)
  unfold Rule.mulB
  --> ⊢ Rel R P (fun z => (L (f z)) (f' z)) (fun i => (L (g i)) (g' i)) fun x s => (fun x1 x2 => (l x1) x2) (B 0 s) (B' x s) + if x = 0 then 0 else (fun x1 x2 => (l x1) x2) (B x s) (B' 0 s) + R.wt x s • (fun x1 x2 => (l x1) x2) (B 1 s) (B' 1 s)
  refine ⟨by simpa using b.sup.act u, fun s i hi m => ?_, ?_⟩ <;> simp only [e]
  --> s : ℕ × ℕ;  i : ℕ;  hi : i < R.N;  m : R.At s i
  --> ⊢ P ((L (f ↑(R.x i))) (g' i - f' ↑(R.x i)) + ((L (g i - f ↑(R.x i))) (f' ↑(R.x i)) + (L (g i - f ↑(R.x i))) (g' i - f' ↑(R.x i)))) ((l (B 0 s)) (B' 1 s) + if 1 = 0 then 0 else (l (B 1 s)) (B' 0 s) + R.wt 1 s • (l (B 1 s)) (B' 1 s))
  · exact Good.add (u.le (h.node m) (b.nod hi m)) (Good.add (v.le (h.node m) (a.nod hi m)) ((one_smul ℝ (l _ _)).symm ▸ n hi m))
  --> ⊢ Weak R P (fun i => (L (f ↑(R.x i))) (g' i - f' ↑(R.x i)) + ((L (g i - f ↑(R.x i))) (f' ↑(R.x i)) + (L (g i - f ↑(R.x i))) (g' i - f' ↑(R.x i)))) fun s => (l (B 0 s)) (B' 2 s) + if 2 = 0 then 0 else (l (B 2 s)) (B' 0 s) + R.wt 2 s • (l (B 1 s)) (B' 1 s)
  · exact (b.weak.act u).add ((a.weak.act v).add (n.weak h))

theorem flip (a : Rel R S f g B) (h : R.Ok) : Rel R S (fun z => f (-z)) (fun i => g (R.N - 1 - i)) fun x s => B x (R.mir s) := by
  refine ⟨a.sup.flip, fun s i hi m => ?_, fun q κ b => ?_⟩
  --> s : ℕ × ℕ;  i : ℕ;  hi : i < R.N;  m : R.At s i
  --> ⊢ S ((fun i => g (R.N - 1 - i) - f (-↑(R.x i))) i) (B 1 (R.mir s))
  · simpa [h.x_rev i hi] using @a.nod (R.mir s) (R.N - 1 - i) (by omega) ⟨m.1, by simpa [h.x_rev i hi, Rule.mir] using in_neg m.2⟩
  --> q : ℂ → E →L[ℂ] ℂ;  κ : ℕ × ℕ → U →ₗ[ℝ] ℝ;  b : Sup R (Hom S Small) q κ
  --> ⊢ ‖∑ i ∈ range R.N, R.w i • (q ↑(R.x i)) ((fun i => g (R.N - 1 - i) - f (-↑(R.x i))) i)‖ ≤ ∑ s ∈ R.sets, (κ s) (B 2 (R.mir s))
  · rw [← Rule.sum_mir fun s r => κ s (B 2 r)]
    --> ⊢ … ≤ ∑ s ∈ R.sets, (κ (R.mir s)) (B 2 s)
    refine le_of_eq_of_le ?_ (a.weak b.flip)
    --> ⊢ … = ‖∑ i ∈ range R.N, R.w i • (q (-↑(R.x i))) ((fun i => g i - f ↑(R.x i)) i)‖
    symm
    --> ⊢ … = ‖∑ i ∈ range R.N, R.w i • (q ↑(R.x i)) ((fun i => g (R.N - 1 - i) - f (-↑(R.x i))) i)‖
    rw [← sum_range_reflect]
    --> ⊢ ‖∑ j ∈ range R.N, R.w (R.N - 1 - j) • (q (-↑(R.x (R.N - 1 - j)))) ((fun i => g i - f ↑(R.x i)) (R.N - 1 - j))‖ = …
    congr! 2 with i hi
    --> i : ℕ;  hi : i ∈ range R.N
    --> ⊢ R.w (R.N - 1 - i) • (q (-↑(R.x (R.N - 1 - i)))) ((fun i => g i - f ↑(R.x i)) (R.N - 1 - i)) = …
    simp [h.x_rev i (mem_range.1 hi), h.w_rev i (mem_range.1 hi)]

theorem zero : Rel R S (fun _ => 0) (fun _ => 0) fun _ _ => 0 := ⟨.const Good.zero, by simp [Nod, Good.zero], by simp [Weak]⟩

theorem mono (a : Rel R S f g B) (h : R.Ok) (c : ∀ x < 3, ∀ s, R.Slot x s → S 0 (B' x s - B x s)) : Rel R S f g B' :=
  ⟨⟨a.sup.poly, fun m => (a.sup.lin m).mono (c 0 (by simp) _ ⟨by simp, Rule.mem_sets.2 ((Rule.mem_sets.1 m.sets).imp_right tsub_lt_of_lt), by simp⟩)
      (c 0 (by simp) _ ⟨by simp, m.sets, by simp⟩)⟩,
    fun s i hi m => Good.mono (a.nod hi m) (c 1 (by simp) s ⟨by simp, (h.node m).sets, by simp [m.1]⟩),
    fun q κ b => (a.weak b).trans (sum_le_sum fun s m => by
      --> ⊢ (κ s) (B 2 s) ≤ (κ s) (B' 2 s)
      simpa [Small] using b.le (h.nonempty m).choose_spec (c 2 (by simp) s ⟨by simp, m, by simp⟩))⟩

theorem add (a : Rel R S f g B) (b : Rel R S f' g' B') :
    Rel R S (fun z => f z + f' z) (fun i => g i + g' i) fun x s => B x s + B' x s := by
  refine ⟨⟨a.sup.poly.add b.sup.poly, fun m => (a.sup.lin m).add (b.sup.lin m)⟩, ?_, ?_⟩ <;> simp only [add_sub_add_comm]
  --> ⊢ Nod R S (fun i => g i - f ↑(R.x i) + (g' i - f' ↑(R.x i))) fun s => B 1 s + B' 1 s
  exacts [fun s i hi m => Good.add (a.nod hi m) (b.nod hi m), a.weak.add b.weak]

variable [CompleteSpace E]

theorem total (a : Rel R S f g B) (h : R.Ok) (s) : S (∑ i ∈ range R.N, R.w i • g i - ∫ t in -1..1, f (t : ℝ)) (R.intB B 3 s) := by
  have : S (∑ i ∈ range R.N, R.w i • (g i - f (R.x i))) (∑ s ∈ R.sets, B 2 s) := Good.test fun L l H => by simpa using a.weak (.const H)
  simpa [dfc, smul_sub, Rule.intB, Rule.ker, sum_range_succ, smul_sum, mul_smul] using
    Good.add (a.sup.first h (by simp) (by simp) (c := R.c0) le_rfl) this

theorem integ (a : Rel R S f g B) (h : R.Ok) : ∃ P : ℂ → E, (∀ u : ℝ, P u = ∫ t in -1..u, f t) ∧
    Rel R S P (fun i => ∑ j ∈ range R.N, R.J i j • g j) (R.intB B) := by
  obtain ⟨P, I, p⟩ := a.sup.up h
  --> P : ℂ → E;  I : ∀ (u : ℝ), P ↑u = ∫ (t : ℝ) in -1..u, f ↑t
  --> p : Sup R S P fun s => ∑ r ∈ R.sets, R.path s r • B 0 r
  have e (i) : ∑ j ∈ range R.N, R.J i j • g j - P (R.x i) =
      dfc R.N R.x (R.J i) (-1) (R.x i) f + ∑ j ∈ range R.N, R.J i j • (g j - f (R.x j)) := by simp [dfc, smul_sub, I]
  unfold Rule.intB
  --> ⊢ ∃ P, … ∧ Rel R S P … fun x s => ∑ y ∈ range 3, ∑ r ∈ R.sets, R.ker x s y r • B y r
  refine ⟨P, I, ?_, fun s i hi m => ?_, fun q κ b => ?_⟩ <;>
    simp +decide only [e, sum_range_succ, sum_range_zero, zero_add, Rule.ker, if_true, if_false]
  --> ⊢ Sup R S P fun s => ∑ x ∈ R.sets, R.path s x • B 0 x + ∑ x ∈ R.sets, 0 • B 1 x + ∑ x ∈ R.sets, 0 • B 2 x
  · simpa
  --> s : ℕ × ℕ;  i : ℕ;  hi : i < R.N;  m : R.At s i
  --> ⊢ S (dfc R.N R.x (R.J i) (-1) (R.x i) f + ∑ j ∈ range R.N, R.J i j • (g j - f ↑(R.x j))) (∑ x ∈ R.sets, (R.c1 * R.top x) • B 0 x + ∑ x ∈ R.sets, (R.W x * (0.1 + if x.1 ≤ s.1 then 1 else 0)) • B 1 x + ∑ x ∈ R.sets, 0 • B 2 x)
  · simp only [zero_smul, sum_const_zero, add_zero, mul_smul R.c1, ← smul_sum]
    --> ⊢ S … (R.c1 • ∑ x ∈ R.sets, R.top x • B 0 x + …)
    refine Good.add (a.sup.first h (by simp) (h.x_le i hi) (h.up i hi)) (Good.test fun L l H => ?_)
    --> L : E →L[ℂ] ℂ;  l : U →ₗ[ℝ] ℝ;  H : Hom S Small L l
    --> ⊢ ‖L (∑ j ∈ range R.N, R.J i j • (g j - f ↑(R.x j)))‖ ≤ l (∑ x ∈ R.sets, …)
    simp only [map_sum, map_smul, L.map_smul_of_tower]
    --> ⊢ ‖∑ x ∈ range R.N, R.J i x • L (g x - f ↑(R.x x))‖ ≤ ∑ x ∈ R.sets, … • l (B 1 x)
    refine h.sum_le (fun _ _ hj m => H (a.nod hj m)) (fun _ => by positivity) fun j hj => ?_
    --> j : ℕ;  hj : j < R.N
    --> ⊢ ∃ c, In R.C c (R.x j) ∧ |R.J i j| ≤ R.w j * (0.1 + if (c, 0).1 ≤ s.1 then 1 else 0)
    obtain ⟨c, k, l⟩ : ∃ c, In R.C c (R.x j) ∧ (i = j ∨ R.x j ≤ R.x i → c ≤ s.1) := by
      by_cases l : R.x j ≤ R.x i
      --> H : Hom S Small L l✝;  l : R.x j ≤ R.x i
      · exact (exists_in_le m.2.1 (abs_le.1 (h.x_le j hj)).1 (l.trans m.2.2.2)).imp fun r h => ⟨h.2, fun _ => h.1⟩
      --> H : Hom S Small L l✝;  l : ¬R.x j ≤ R.x i
      · exact (exists_in h.C_pos (h.x_le j hj)).imp fun r h => ⟨h, by rintro (rfl | k); /-> r : ℕ;  hj : i < R.N;  l : ¬R.x i ≤ R.x i;  h : In R.C r (R.x i)  ⊢ r ≤ s.1 -/ exacts [(l le_rfl).elim, (l k).elim]⟩
    refine ⟨c, k, (h.J_le i hi j hj).trans (mul_le_mul_of_nonneg_left ?_ (h.w_pos j hj).le)⟩
    --> ⊢ (0.1 + if i = j ∨ R.x j ≤ R.x i then 1 else 0) ≤ 0.1 + if (c, 0).1 ≤ s.1 then 1 else 0
    clear * - l; grind
  --> q : ℂ → E →L[ℂ] ℂ;  κ : ℕ × ℕ → U →ₗ[ℝ] ℝ;  b : Sup R (Hom S Small) q κ
  --> ⊢ ‖∑ x ∈ range R.N, R.w x • (q ↑(R.x x)) (dfc R.N R.x (R.J x) (-1) (R.x x) f + ∑ j ∈ range R.N, R.J x j • (g j - f ↑(R.x j)))‖ ≤ ∑ x ∈ R.sets, (κ x) (∑ x_1 ∈ R.sets, ((R.top x * R.c2 + R.path (R.mir x_1) (R.mir x) * R.c0) * R.top x_1) • B 0 x_1 + ∑ x_1 ∈ R.sets, (R.top x * R.c1 * R.W x_1) • B 1 x_1 + ∑ x_1 ∈ R.sets, R.path (R.mir x_1) (R.mir x) • B 2 x_1)
  obtain ⟨Q, eQ, c⟩ := b.dn h
  --> Q : ℂ → E →L[ℂ] ℂ;  eQ : ∀ (u : ℝ), Q ↑u = ∫ (t : ℝ) in u..1, q ↑t
  --> c : Sup R (Hom S Small) Q fun s => ∑ r ∈ R.sets, R.path (R.mir s) r • κ (R.mir r)
  refine le_of_eq_of_le (congrArg _ ?_) ((norm_add_le_of_le (norm_add_le_of_le (a.sup.second h b eQ) ((a.sup.act c).first h (by simp) (by simp) (c := R.c0) le_rfl)) (norm_add_le_of_le
    (h.quad_le fun s j hj m => b.first h (h.x_le j hj) (by simp) (h.dn j hj) (a.nod hj m)) (a.weak c))).trans_eq (.symm ?_))
  --> ⊢ … = ((∑ i ∈ range R.N, R.w i • (q ↑(R.x i)) (dfc R.N R.x (R.J i) (-1) (R.x i) f) - dfc R.N R.x R.w (-1) 1 fun z => (Q z) (f z)) + dfc R.N R.x R.w (-1) 1 fun z => (Q z) (f z)) + (∑ i ∈ range R.N, R.w i • (dfc R.N R.x (fun i_1 => R.w i_1 * R.J i_1 i / R.w i) (R.x i) 1 q) ((fun i => g i - f ↑(R.x i)) i) + ∑ i ∈ range R.N, R.w i • (Q ↑(R.x i)) ((fun i => g i - f ↑(R.x i)) i))
  · simp only [map_add, smul_add, sum_add_distrib, sub_add_cancel]
    --> ⊢ ∑ x ∈ range R.N, R.w x • (q ↑(R.x x)) (dfc R.N R.x (R.J x) (-1) (R.x x) f) + ∑ x ∈ range R.N, R.w x • (q ↑(R.x x)) (∑ j ∈ range R.N, R.J x j • (g j - f ↑(R.x j))) = … + (∑ x ∈ range R.N, R.w x • (dfc R.N R.x (fun i => R.w i * R.J i x / R.w x) (R.x x) 1 q) (g x - f ↑(R.x x)) + ∑ x ∈ range R.N, R.w x • (Q ↑(R.x x)) (g x - f ↑(R.x x)))
    refine congrArg _ ?_
    --> ⊢ ∑ x ∈ range R.N, R.w x • (q ↑(R.x x)) (∑ j ∈ range R.N, R.J x j • (g j - f ↑(R.x j))) = ∑ x ∈ range R.N, R.w x • (dfc R.N R.x (fun i => R.w i * R.J i x / R.w x) (R.x x) 1 q) (g x - f ↑(R.x x)) + ∑ x ∈ range R.N, R.w x • (Q ↑(R.x x)) (g x - f ↑(R.x x))
    simp only [map_sum, smul_sum, ← sum_add_distrib]
    --> ⊢ ∑ x ∈ range R.N, ∑ x_1 ∈ range R.N, R.w x • (q ↑(R.x x)) (R.J x x_1 • (g x_1 - f ↑(R.x x_1))) = ∑ x ∈ range R.N, (… + …)
    rw [sum_comm]
    --> ⊢ ∑ y ∈ range R.N, ∑ x ∈ range R.N, R.w x • (q ↑(R.x x)) (R.J x y • (g y - f ↑(R.x y))) = …
    refine sum_congr rfl fun j hj => ?_
    --> j : ℕ;  hj : j ∈ range R.N
    --> ⊢ ∑ x ∈ range R.N, R.w x • (q ↑(R.x x)) (R.J x j • (g j - f ↑(R.x j))) = R.w j • (dfc R.N R.x (fun i => R.w i * R.J i j / R.w j) (R.x j) 1 q) (g j - f ↑(R.x j)) + R.w j • (Q ↑(R.x j)) (g j - f ↑(R.x j))
    generalize g j - f (R.x j) = e
    --> e : E  ⊢ ∑ x ∈ range R.N, R.w x • (q ↑(R.x x)) (R.J x j • e) = R.w j • … e + R.w j • (Q ↑(R.x j)) e
    simp [-Complex.real_smul, ← smul_add, dfc, eQ, smul_sum, smul_smul, mul_div_cancel₀ _ (h.w_pos j (mem_range.1 hj)).ne']
  --> ⊢ … = R.c2 * (∑ r ∈ R.sets, R.top r • κ r) (∑ r ∈ R.sets, R.top r • B 0 r) + R.c0 • ∑ r ∈ R.sets, R.top r • (∑ r_1 ∈ R.sets, R.path (R.mir r) r_1 • κ (R.mir r_1)) (B 0 r) + (∑ s ∈ R.sets, R.W s * (R.c1 • ∑ r ∈ R.sets, R.top r • κ r) (B 1 s) + ∑ s ∈ R.sets, (∑ r ∈ R.sets, R.path (R.mir s) r • κ (R.mir r)) (B 2 s))
  · simp only [add_mul, add_smul, map_add, sum_add_distrib, add_assoc, map_sum, map_smul, LinearMap.smul_apply, LinearMap.sum_apply, smul_sum, mul_sum]
    refine congrArg₂ _ ?_ (congrArg₂ _ ?_ (congrArg₂ _ ?_ ?_)) <;> refine sum_comm.trans (sum_congr rfl fun r _ => ?_)
    pick_goal 2
    --> r : ℕ × ℕ;  x✝ : r ∈ R.sets
    --> ⊢ ∑ x ∈ R.sets, (R.path (R.mir r) (R.mir x) * R.c0 * R.top r) • (κ x) (B 0 r) = ∑ x ∈ R.sets, R.c0 • R.top r • R.path (R.mir r) x • (κ (R.mir x)) (B 0 r)
    · exact (Rule.sum_mir fun s t => (R.path (R.mir r) s * R.c0 * R.top r) • κ t (B 0 r)).trans (sum_congr rfl fun _ _ => by simp only [smul_eq_mul]; /-> x✝ : x✝¹ ∈ R.sets  ⊢ R.path (R.mir r) x✝¹ * R.c0 * R.top r * (κ (R.mir x✝¹)) (B 0 r) = R.c0 * (R.top r * (R.path (R.mir r) x✝¹ * (κ (R.mir x✝¹)) (B 0 r))) -/ ring)
    --> r : ℕ × ℕ;  x✝ : r ∈ R.sets
    --> ⊢ ∑ x ∈ R.sets, (R.top x * R.c2 * R.top r) • (κ x) (B 0 r) = ∑ i ∈ R.sets, R.c2 * R.top r • R.top i • (κ i) (B 0 r)
    iterate 2 exact sum_congr rfl fun _ _ => by simp only [smul_eq_mul]; ring
    --> r : ℕ × ℕ;  x✝ : r ∈ R.sets
    --> ⊢ ∑ x ∈ R.sets, R.path (R.mir r) (R.mir x) • (κ x) (B 2 r) = ∑ x ∈ R.sets, R.path (R.mir r) x • (κ (R.mir x)) (B 2 r)
    exact Rule.sum_mir fun s t => R.path (R.mir r) s • κ t (B 2 r)

end Rel
end
end Maj
end

section -- Maj.Main
/-! The distance between a circuit and its discretisation, from a table of majorants. -/

namespace Maj
open Finset Exact Coll
open Band (xi In CMat cx Polar opp dual Advice Norms Below)
open scoped Matrix Matrix.Norms.L2Operator
noncomputable section

def edge (u h x y : ℝ) : ℝ := u + h * (min x 0 + max x 0 * y.cosh)

def far (C : ℕ) (u h : ℝ) (c : ℕ) (y : ℝ) : ℝ :=
  √(max 0 (max (edge u h (xi C (c + 1)) y) (edge (-u) h (-xi C c) y)) ^ 2 + (h * (wide C c * y.sinh)) ^ 2)

def Rule.rad (R : Rule) (u h : ℝ) (s : ℕ × ℕ) : ℝ := far R.C u h s.1 (R.y (s.2 + 1))

theorem Rule.Ok.rad {R : Rule} (ok : R.Ok) {s r z} (m : R.Mem s r z) (u : ℝ) {h : ℝ} (h0 : 0 ≤ h) :
    Lin Small r (u + h * z) (R.rad u h (s.1, s.2 - 1)) (R.rad u h s) := by
  obtain ⟨k, m, t, i, rfl⟩ := m
  --> k : s.2 < R.S;  m : r ∈ unitInterval;  t : ℝ;  i : In R.C s.1 (Real.cos t)
  --> ⊢ Lin Small r (↑u + ↑h * pt t (R.y s.2 + r * (R.y (s.2 + 1) - R.y s.2))) (R.rad u h (s.1, s.2 - 1)) (R.rad u h s)
  have p := ok.y_nonneg k.le
  --> p : 0 ≤ R.y s.2
  have q := ok.y_le _ k
  --> q : R.y s.2 ≤ R.y (s.2 + 1)
  simp only [Rule.rad, show R.y (s.2 - 1 + 1) = R.y s.2 by cases s.2 <;> simp [ok.y0, ok.y1]]
  --> ⊢ Lin Small r … (far R.C u h s.1 (R.y s.2)) (far R.C u h s.1 (R.y (s.2 + 1)))
  generalize R.y s.2 = a, R.y (s.2 + 1) = b at p q
  --> a b : ℝ;  p : 0 ≤ a;  q : a ≤ b
  --> ⊢ Lin Small r (↑u + ↑h * pt t (a + r * (b - a))) (far R.C u h s.1 a) (far R.C u h s.1 b)
  have := m.1; have := sub_nonneg.2 m.2; have := sub_nonneg.2 q; have : 0 ≤ wide R.C s.1 := Real.sqrt_nonneg _
  obtain ⟨sh, ch⟩ := Lin.convex p q m
  --> sh : Real.sinh (a + r * (b - a)) ≤ (1 - r) * Real.sinh a + r * Real.sinh b
  --> ch : Real.cosh (a + r * (b - a)) ≤ (1 - r) * Real.cosh a + r * Real.cosh b
  have v0 : 0 ≤ a + r * (b - a) := by positivity
  generalize a + _ = v at v0 sh ch
  --> v : ℝ;  v0 : 0 ≤ v;  sh : Real.sinh v ≤ (1 - r) * Real.sinh a + r * Real.sinh b
  --> ch : Real.cosh v ≤ (1 - r) * Real.cosh a + r * Real.cosh b
  --> ⊢ Lin Small r (↑u + ↑h * pt t v) (far R.C u h s.1 a) (far R.C u h s.1 b)
  have e (u) {x y} (l : x ≤ y) : u + h * (x * v.cosh) ≤ (1 - r) * edge u h y a + r * edge u h y b := by
    grw [l, ← congr($(min_add_max y 0 |>.trans (add_zero y)) * v.cosh), add_mul, mul_le_of_one_le_right (min_le_right y 0) v.one_le_cosh, ch, edge, edge]
    --> ⊢ u + h * (min y 0 + max y 0 * ((1 - r) * Real.cosh a + r * Real.cosh b)) ≤ (1 - r) * (u + h * (min y 0 + max y 0 * Real.cosh a)) + r * (u + h * (min y 0 + max y 0 * Real.cosh b))
    linarith
  refine .hypot m (by simp) (by unfold edge; grw [Real.cosh_le_cosh.2 (abs_le_abs_of_nonneg p q)]) (by positivity) (by gcongr; simpa) ?_
  --> ⊢ ‖↑u + ↑h * pt t v‖ ≤ √(((1 - r) * max 0 (max (edge u h (xi R.C (s.1 + 1)) a) (edge (-u) h (-xi R.C s.1) a)) + r * max 0 (max (edge u h (xi R.C (s.1 + 1)) b) (edge (-u) h (-xi R.C s.1) b))) ^ 2 + ((1 - r) * (h * (wide R.C s.1 * Real.sinh a)) + r * (h * (wide R.C s.1 * Real.sinh b))) ^ 2)
  rw [show u + h * pt t v = (u + h * (t.cos * v.cosh) : ℝ) + (h * (-t.sin * v.sinh) : ℝ) * .I by simp [pt, Complex.cos_add_mul_I]; ring, Complex.norm_add_mul_I]
  --> ⊢ √((u + h * (Real.cos t * Real.cosh v)) ^ 2 + (h * (-Real.sin t * Real.sinh v)) ^ 2) ≤ …
  refine Real.sqrt_le_sqrt (add_le_add ?_ ?_) <;> refine sq_le_sq.2 (le_trans ?_ (le_abs_self _))
  --> ⊢ |u + h * (Real.cos t * Real.cosh v)| ≤ … + …
  · grw [← le_max_right 0, ← le_max_right 0, abs_le', neg_add, ← mul_neg, ← neg_mul, e _ i.2.2, e _ (neg_le_neg i.2.1)]
    constructor <;> gcongr <;> simp
  --> ⊢ |h * (-Real.sin t * Real.sinh v)| ≤ … + …
  · grw [abs_mul, abs_mul, abs_neg, in_sin i, abs_of_nonneg h0, abs_of_nonneg (by positivity), sh]
    --> ⊢ h * (wide R.C s.1 * ((1 - r) * Real.sinh a + r * Real.sinh b)) ≤ …
    linarith

def polyB (C : Circuit) (c : ℕ) (u v : ℝ) : ℝ :=
  (∑ i ∈ range (C.deg c + 1), if C.pos c i = C.neg c i then 0 else |(C.pos c i - C.neg c i : ℝ)| * u ^ i * v ^ (C.deg c - i)) / C.den c

theorem Rule.Ok.scalar {R : Rule} (ok : R.Ok) (C : Circuit) (c : ℕ) (u : ℝ) {h : ℝ} (h0 : 0 ≤ h) :
    ∃ f : ℂ → ℂ, (∀ x : ℝ, f x = C.poly c (u + h * (1 + x))) ∧ Sup R Small f fun s => polyB C c (R.rad (u + h) h s) (R.rad (u + h - 1) h s) := by
  let t (u : ℝ) : Polynomial ℂ := .C ↑u + .C ↑h * .X
  refine ⟨_, ?_, .base (∑ i ∈ range (C.deg c + 1), (C.pos c i - C.neg c i) * t (u + h) ^ i * (-t (u + h - 1)) ^ (C.deg c - i)) (C.den c : ℂ)⁻¹, fun m => ?_⟩
  --> ⊢ ∀ (x : ℝ), Polynomial.eval (↑x) (∑ i ∈ range (C.deg c + 1), (↑(C.pos c i) - ↑(C.neg c i)) * t (u + h) ^ i * (-t (u + h - 1)) ^ (C.deg c - i)) • (↑(C.den c))⁻¹ = ↑(C.poly c (u + h * (1 + x)))
  · simp [t, Polynomial.eval_finsetSum, Circuit.poly]; ring_nf; /-> ⊢ ∀ (x : ℝ), True -/ simp
  --> s✝ : ℕ × ℕ;  z✝ : ℂ;  m : R.Mem s✝ t✝ z✝
  --> ⊢ Lin Small t✝ (Polynomial.eval z✝ (∑ i ∈ range (C.deg c + 1), (↑(C.pos c i) - ↑(C.neg c i)) * t (u + h) ^ i * (-t (u + h - 1)) ^ (C.deg c - i)) • (↑(C.den c))⁻¹) (polyB C c (R.rad (u + h) h (s✝.1, s✝.2 - 1)) (R.rad (u + h - 1) h (s✝.1, s✝.2 - 1))) (polyB C c (R.rad (u + h) h s✝) (R.rad (u + h - 1) h s✝))
  simp only [Polynomial.eval_finsetSum, polyB, div_eq_mul_inv, Polynomial.eval_mul, Polynomial.eval_pow]
  refine .mul m.2.1 (.sum (fun i => ?_) _) (.const (by simp [Small]))
  --> i : ℕ  ⊢ (long)
  split_ifs with e
  --> e : C.pos c i = C.neg c i
  --> ⊢ Lin Small t✝ (Polynomial.eval z✝ (↑(C.pos c i) - ↑(C.neg c i)) * Polynomial.eval z✝ (t (u + h)) ^ i * Polynomial.eval z✝ (-t (u + h - 1)) ^ (C.deg c - i)) 0 0
  · exact .const (by simp [e, Small])
  --> e : ¬C.pos c i = C.neg c i
  --> ⊢ Lin Small t✝ (Polynomial.eval z✝ (↑(C.pos c i) - ↑(C.neg c i)) * Polynomial.eval z✝ (t (u + h)) ^ i * Polynomial.eval z✝ (-t (u + h - 1)) ^ (C.deg c - i)) (|↑(C.pos c i) - ↑(C.neg c i)| * R.rad (u + h) h (s✝.1, s✝.2 - 1) ^ i * R.rad (u + h - 1) h (s✝.1, s✝.2 - 1) ^ (C.deg c - i)) (|↑(C.pos c i) - ↑(C.neg c i)| * R.rad (u + h) h s✝ ^ i * R.rad (u + h - 1) h s✝ ^ (C.deg c - i))
  refine .mul m.2.1 (.mul m.2.1 (.const ?_) (.pow m.2.1 ?_ _)) (.pow m.2.1 ?_ _)
  --> ⊢ Small (Polynomial.eval z✝ (↑(C.pos c i) - ↑(C.neg c i))) |↑(C.pos c i) - ↑(C.neg c i)|
  · simpa [Small] using (Complex.norm_real (C.pos c i - C.neg c i)).le
  --> ⊢ Lin Small t✝ (Polynomial.eval z✝ (t (u + h))) (R.rad (u + h) h (s✝.1, s✝.2 - 1)) (R.rad (u + h) h s✝)
  · simpa [t] using ok.rad m (u + h) h0
  --> ⊢ Lin Small t✝ (Polynomial.eval z✝ (-t (u + h - 1))) (R.rad (u + h - 1) h (s✝.1, s✝.2 - 1)) (R.rad (u + h - 1) h s✝)
  · simpa [t] using Lin.mul (x := -1) m.2.1 (.const (le_refl _)) (ok.rad m (u + h - 1) h0)

variable {N : ℕ} {R : Rule} {S T P : CMat N → Mat 3 → Prop}

instance goodPolar : Good (Polar S) where
  test H := ⟨fun a b => by simpa using H 0 (Matrix.entryLinearMap ℝ ℝ a b) fun _ _ k => by simpa [Small] using k.1 a b,
    fun G g k => H (Matrix.traceLinearMap _ ℂ ℂ ∘ₗ .mulRight ℂ G).toContinuousLinearMap (Matrix.traceLinearMap _ ℝ ℝ ∘ₗ .mulRight ℝ g)
      fun _ _ h => h.2 G g k⟩

/-- `Rel` for real matrices. -/
def Near (R : Rule) (S : CMat N → Mat 3 → Prop) (F : ℝ → Mat N) (G : ℕ → Mat N) (B : ℕ → ℕ × ℕ → Mat 3) : Prop :=
  ∃ f : ℂ → CMat N, (∀ x : ℝ, f x = cx (F x)) ∧ Rel R S f (fun i => cx (G i)) B

def dotL (K : Type) [Field K] (N : ℕ) [NeZero N] := (LinearMap.mul K (Matrix (Fin N) (Fin N) K)).compr₂
  (Matrix.singleLinearMap K (0 : Fin N) (0 : Fin N) ∘ₗ Matrix.traceLinearMap _ K K)

namespace Near
variable {F F' : ℝ → Mat N} {G G' : ℕ → Mat N} {B B' : ℕ → ℕ × ℕ → Mat 3} [Good S] [Good T] [Good P]

theorem const (h : R.Ok) {F G : Mat N} {μ η} (a : S (cx F) μ) (b : S (cx (G - F)) η) : Near R S (fun _ => F) (fun _ => G) (R.nodB (fun _ => μ) η) :=
  ⟨_, fun _ => rfl, .of_nod h (.const a) fun _ _ => by simpa using b⟩

theorem bilin (h : R.Ok) {L : CMat N →ₗ[ℂ] CMat N →ₗ[ℂ] CMat N} (l : Mat 3 →ₗ[ℝ] Mat 3 →ₗ[ℝ] Mat 3) (m : Mat N → Mat N → Mat N)
    (c : ∀ A B, cx (m A B) = L (cx A) (cx B)) (H : ∀ {A a B b}, S A a → T B b → P (L A B) (l a b)) : Near R S F G B → Near R T F' G' B' →
    Near R P (fun x => m (F x) (F' x)) (fun i => m (G i) (G' i)) (R.mulB (l · ·) B B')
  | ⟨f, e, a⟩, ⟨f', e', b⟩ => ⟨fun z => L (f z) (f' z), by simp [e, e', c], by
    --> ⊢ Rel R P (fun z => (L (f z)) (f' z)) (fun i => cx ((fun i => m (G i) (G' i)) i)) (R.mulB (fun x1 x2 => (l x1) x2) B B')
    simp only [c]; /-> ⊢ Rel R P (fun z => (L (f z)) (f' z)) (fun i => (L (cx (G i))) (cx (G' i))) … -/ exact a.bilin (L := L.toContinuousBilinearMap) b h fun _ _ a _ _ b => H a b⟩

theorem transpose (h : R.Ok) (H : ∀ {A a}, S A a → T Aᵀ aᵀ) : Near R S F G B → Near R T (fun x => (F x)ᵀ) (fun i => (G i)ᵀ) fun x s => (B x s)ᵀ
  | ⟨f, e, a⟩ => ⟨fun z => (f z)ᵀ, fun x => congrArg _ (e x), a.act h (.const (a := (Matrix.transposeLinearEquiv _ _ ℂ ℂ).toLinearMap.toContinuousLinearMap)
    (α := (Matrix.transposeLinearEquiv _ _ ℝ ℝ).toLinearMap) @H)⟩

theorem flip (h : R.Ok) : Near R S F G B → Near R S (fun x => F (-x)) (fun i => G (R.N - 1 - i)) fun x s => B x (R.mir s)
  | ⟨f, e, a⟩ => ⟨_, by simp [← e], a.flip h⟩

theorem one (h : R.Ok) : Near R S F G B → S (cx (F 1)) (B 0 (R.C - 1, 0))
  | ⟨_, e, a⟩ => e 1 ▸ a.sup.le (h.real (in_one h.C_pos))

theorem cx_integral {f : ℂ → CMat N} (p : IsPoly f) (e : ∀ x : ℝ, f x = cx (F x)) (u v : ℝ) :
    ∫ t in u..v, f t = cx (.of fun i j => ∫ y in u..v, F y i j) := …  -- left out, as it's much like another proof

theorem add : Near R S F G B → Near R S F' G' B' → Near R S (fun x => F x + F' x) (fun i => G i + G' i) fun x s => B x s + B' x s
  | ⟨f, e, a⟩, ⟨f', e', b⟩ => ⟨fun z => f z + f' z, by simp [e, e'], by simpa using a.add b⟩

theorem sum {n : ℕ} {F : ℕ → ℝ → Mat N} {G : ℕ → ℕ → Mat N} {B : ℕ → ℕ → ℕ × ℕ → Mat 3} (a : ∀ j < n, Near R S (F j) (G j) (B j)) :
    Near R S (fun x => ∑ j ∈ range n, F j x) (fun i => ∑ j ∈ range n, G j i) fun x s => ∑ j ∈ range n, B j x s := by
  induction n with
  --> a : ∀ j < 0, Near R S (F j) (G j) (B j)
  --> ⊢ Near R S (fun x => ∑ j ∈ range 0, F j x) (fun i => ∑ j ∈ range 0, G j i) fun x s => ∑ j ∈ range 0, B j x s
  | zero => exact ⟨fun _ => 0, by simp, by simpa using Rel.zero⟩
  --> ih : (∀ j < n, Near R S (F j) (G j) (B j)) → Near R S (fun x => ∑ j ∈ range n, F j x) (fun i => ∑ j ∈ range n, G j i) fun x s => ∑ j ∈ range n, B j x s
  --> a : ∀ j < n + 1, Near R S (F j) (G j) (B j)
  --> ⊢ Near R S (fun x => ∑ j ∈ range (n + 1), F j x) (fun i => ∑ j ∈ range (n + 1), G j i) fun x s => ∑ j ∈ range (n + 1), B j x s
  | succ n ih => simpa only [sum_range_succ] using (ih fun j _ => a j (by omega)).add (a n (by omega))

theorem smul (h : R.Ok) {c : ℝ → ℝ} {κ} : Near R S F G B → (∃ f : ℂ → ℂ, (∀ x : ℝ, f x = c x) ∧ Sup R Small f κ) →
    Near R S (fun x => c x • F x) (fun i => c (R.x i) • G i) fun x s => κ s • B x s
  | ⟨f, e, a⟩, ⟨f', e', b⟩ => ⟨fun z => f' z • f z, by simp [e, e'], by
    --> ⊢ Rel R S (fun z => f' z • f z) (fun i => cx ((fun i => c (R.x i) • G i) i)) fun x s => κ s • B x s
    simpa [e'] using a.act (T := S) (l := fun s => .lsmul ℝ _ (κ s)) h (b.act (.const Good.lsmul))⟩

theorem integ (h : R.Ok) : Near R S F G B → Near R S (fun x => .of fun i j => ∫ y in -1..x, F y i j) (fun i => ∑ j ∈ range R.N, R.J i j • G j) (R.intB B) ∧
    ∀ s, S (cx (∑ j ∈ range R.N, R.w j • G j - .of fun i j => ∫ y in -1..1, F y i j)) (R.intB B 3 s)
  | ⟨f, e, a⟩ => by
    --> ⊢ Near R S (fun x => Matrix.of fun i j => ∫ (y : ℝ) in -1..x, F y i j) (fun i => ∑ j ∈ range R.N, R.J i j • G j) (R.intB B) ∧ ∀ (s : ℕ × ℕ), S (cx (∑ j ∈ range R.N, R.w j • G j - Matrix.of fun i j => ∫ (y : ℝ) in -1..1, F y i j)) (R.intB B 3 s)
    obtain ⟨P, eP, b⟩ := a.integ h
    --> P : ℂ → CMat N;  eP : ∀ (u : ℝ), P ↑u = ∫ (t : ℝ) in -1..u, f ↑t
    --> b : Rel R S P (fun i => ∑ j ∈ range R.N, R.J i j • cx (G j)) (R.intB B)
    have c := cx_integral a.sup.poly e
    --> c : ∀ (u v : ℝ), ∫ (t : ℝ) in u..v, f ↑t = cx (Matrix.of fun i j => ∫ (y : ℝ) in u..v, F y i j)
    exact ⟨⟨P, by simp [eP, c], by simpa⟩, by simpa [c] using a.total h⟩

end Near

def bin (r n k : ℕ) : ℕ := if r / 2 % 2 = 0 then k else n - 1 - k

def turn (r : ℕ) (g : Mat 3) : Mat 3 := if r % 2 = 0 then g else gᵀ

def tr (r : ℕ) : ℕ := r + 1 - 2 * (r % 2)

structure Cert extends Advice where
  grids : ℕ
  (m k : ℕ → ℕ)
  c1 : ℕ → ℝ
  /-- Gate, bin, which majorant, set. -/
  B : ℕ → ℕ → ℕ → ℕ × ℕ → Mat 3
  /-- The value and the error of an integral at the start of a bin. -/
  start : ℕ → ℕ → ℕ → Mat 3

namespace Cert
variable (Z : Cert) (I : Input) (C : Circuit) (N : ℕ)

def rule (g : ℕ) : Rule := ⟨I.nodes g, Z.C, Z.S, I.x g, I.w g, Z.y g, I.J g, Z.m g, Z.k g, Z.c1 g⟩

def pol (c k : ℕ) (s : ℕ × ℕ) : ℝ :=
  let u := 2 * ∑ i ∈ range k, I.half i + I.half k
  polyB C c ((Z.rule I (I.grid k)).rad u (I.half k) s) ((Z.rule I (I.grid k)).rad (u - 1) (I.half k) s)

def ref (r k x : ℕ) (s : ℕ × ℕ) : Mat 3 := turn r (Z.B (r / 4) (bin r I.bins k) x (bin r Z.C s.1, s.2))

def step (n k : ℕ) : ℕ → ℕ × ℕ → Mat 3 :=
  let R := Z.rule I (I.grid k)
  if Z.leaf n = 1 then R.nodB (fun s => Z.μ n k s.1 s.2) (.of fun _ _ => Z.η n k)
  else if C.kind n = 1 then fun x s => ∑ j ∈ range (C.b n), Z.pol I C (C.coef (C.a n + j)) k s • Z.ref I (C.term (C.a n + j)) k x s
  else if C.kind n / 2 = 1 then R.mulB (fun g h => if C.kind n = 2 then g * h else .single 0 0 (g * h).trace) (Z.ref I (C.a n) k) (Z.ref I (C.b n) k)
  else fun x s => R.nodB (fun _ => Z.start n k 0) (Z.start n k 1) x s + I.half k • R.intB (Z.ref I (C.a n) k) x s

def Use (n r σ τ : ℕ) : Prop := r / 4 < n ∧ Z.leaf (r / 4) ≠ 2 ∧ Z.sort r = σ ∧ Z.sort (tr r) = τ

def Typed (n σ τ a b : ℕ) : Prop := Z.sort (4 * n + 2) = dual σ ∧ Z.sort (4 * n + 3) = dual τ ∧ (C.row n ≠ 0 ∨ Z.leaf n ≠ 2 ∧ σ = 0 ∧ τ = 0) ∧
  (Z.leaf n = 2 ∨ Z.leaf n = 1 ∨ C.kind n = 1 ∧ (∀ i < b, Z.Use n (C.term (a + i)) σ τ) ∨
    C.kind n = 2 ∧ Z.Use n a σ (Z.sort (tr a)) ∧ Z.Use n b (opp (Z.sort (tr a))) τ ∨
    C.kind n = 3 ∧ σ = 0 ∧ τ = 0 ∧ Z.Use n a (Z.sort a) (Z.sort (tr a)) ∧ Z.Use n b (opp (Z.sort (tr a))) (opp (Z.sort a)) ∨
    C.kind n = 4 ∧ σ < 4 ∧ τ < 4 ∧ Z.space σ = C.row n ∧ Z.space τ = C.col n ∧ Z.Use n a σ τ)

structure Ok : Prop where
  rules : ∀ g < Z.grids, (Z.rule I g).Ok
  half : 2 * ∑ k ∈ range I.bins, I.half k = 1
  bin : ∀ k < I.bins, 0 < I.half k ∧ I.half (I.bins - 1 - k) = I.half k ∧ I.grid k < Z.grids ∧
    I.grid (I.bins - 1 - k) = I.grid k ∧ I.dim 0 k = 1
  dim : ∀ s < C.spaces, ∀ k < I.bins, I.dim s k ≤ N ∧ I.dim (C.dual s) k = I.dim s (I.bins - 1 - k)
  scalar : ∀ k < I.bins - 1, I.T 0 k 0 0 = 1
  trans : ∀ k < I.bins - 1, ∀ s < C.spaces,
    ∀ i < I.dim (C.dual s) k, ∀ j < I.dim (C.dual s) (k + 1), I.T (C.dual s) k i j = I.T s (I.bins - 2 - k) j i
  symm : ∀ k < I.bins, ∀ n < C.size, C.kind n ≠ 0 ∨ C.a n = 0 ∨ C.a n = 1 ∧ C.col n = C.row n ∧
    ∀ d < I.len n k, ∀ i < I.dim (C.row n) k, ∀ j < i, I.A n k d i j = I.A n k d j i
  typed : ∀ n < C.size, Z.Typed C n (Z.sort (4 * n)) (Z.sort (4 * n + 1)) (C.a n) (C.b n)

structure Table : Prop where
  step : ∀ n < C.size, Z.leaf n ≠ 2 → ∀ k < I.bins, ∀ x, (x < 3 ∨ C.kind n = 4) → ∀ s, (Z.rule I (I.grid k)).Slot x s → Below (Z.step I C n k x s) (Z.B n k x s)
  zero : ∀ n p, Below 0 (Z.start n 0 p)
  wall : ∀ n < C.size, Z.leaf n ≠ 2 → Z.leaf n ≠ 1 → C.kind n = 4 → ∀ k < I.bins - 1, ∀ p < 2,
    Below ((Z.t (Z.sort (4 * n)) k)ᵀ * Z.B n k (3 * p) (Z.C - 1, 0) * Z.t (Z.sort (4 * n + 1)) k) (Z.start n (k + 1) p)

variable {Z I C N} (h : Z.Ok I C N)
include h

theorem Ok.ok {k : ℕ} (hk : k < I.bins) : (Z.rule I (I.grid k)).Ok := h.rules _ (h.bin k hk).2.2.1

variable [Bend]

theorem Ok.part {S} [Good S] {F : Fn N} {G : Tab N} {B k} (hk : k < I.bins) (H : Near (Z.rule I (I.grid k)) S (F k) (G k) B) :
    Near (Z.rule I (I.grid k)) S ((I.bent C N).part F k) (fun i => I.quad (I.J (I.grid k) i) G k) (fun x s => I.half k • (Z.rule I (I.grid k)).intB B x s) ∧
    ∀ s, S (cx (I.quad (I.w (I.grid k)) G k - (I.bent C N).part F k 1)) (I.half k • (Z.rule I (I.grid k)).intB B 3 s) := by
  obtain ⟨a, b⟩ := H.integ (h.ok hk)
  --> a : Near (Z.rule I (I.grid k)) S (fun x => Matrix.of fun i j => ∫ (y : ℝ) in -1..x, F k y i j) (fun i => ∑ j ∈ range (Z.rule I (I.grid k)).N, (Z.rule I (I.grid k)).J i j • G k j) ((Z.rule I (I.grid k)).intB B)
  --> b : ∀ (s : ℕ × ℕ), S (cx (∑ j ∈ range (Z.rule I (I.grid k)).N, (Z.rule I (I.grid k)).w j • G k j - Matrix.of fun i j => ∫ (y : ℝ) in -1..1, F k y i j)) ((Z.rule I (I.grid k)).intB B 3 s)
  have p := (abs_of_pos (h.bin k hk).1).le
  --> p : |I.half k| ≤ I.half k
  refine ⟨a.smul (h.ok hk) (c := fun _ => I.half k) ⟨fun _ => I.half k, by simp, .const (by simpa [Small])⟩, fun s => ?_⟩
  --> s : ℕ × ℕ
  have := Good.rsmul (b s) p
  --> this : S (I.half k • cx (∑ j ∈ range (Z.rule I (I.grid k)).N, (Z.rule I (I.grid k)).w j • G k j - Matrix.of fun i j => ∫ (y : ℝ) in -1..1, F k y i j)) (I.half k • (Z.rule I (I.grid k)).intB B 3 s)
  rwa [← map_smul, smul_sub] at this

variable [NeZero N]

theorem Ok.valid : C.Valid (I.bent C N) where
  half_pos k hk := (h.bin k hk).1
  half_sum := h.half
  half_rev k hk := (h.bin k hk).2.1
  cont n k i j := by simp only [Input.bent, Matrix.sum_apply, Matrix.smul_apply]; /-> ⊢ Continuous fun x => ∑ x_1 ∈ range (I.len n k), Polynomial.eval x (Bend.T (I.grid k) x_1) • I.coef C N n k x_1 i j -/ fun_prop
  symm n hn a b k hk x := by
    --> ⊢ ((I.bent C N).M n k x)ᵀ = (I.bent C N).M n k x
    obtain _ | _ | ⟨-, e, H⟩ := h.symm k hk n hn <;> try omega
    --> e : C.col n = C.row n
    --> H : ∀ d < I.len n k, ∀ i < I.dim (C.row n) k, ∀ j < i, I.A n k d i j = I.A n k d j i
    simp only [Input.bent, Matrix.transpose_sum, Matrix.transpose_smul]
    --> ⊢ ∑ i ∈ range (I.len n k), Polynomial.eval x (Bend.T (I.grid k) i) • (I.coef C N n k i)ᵀ = ∑ d ∈ range (I.len n k), Polynomial.eval x (Bend.T (I.grid k) d) • I.coef C N n k d
    congr! 2 with d hd
    --> d : ℕ;  hd : d ∈ range (I.len n k)  ⊢ (I.coef C N n k d)ᵀ = I.coef C N n k d
    ext i j
    --> i j : Fin N  ⊢ (I.coef C N n k d)ᵀ i j = I.coef C N n k d i j
    have := H d (mem_range.1 hd)
    --> this : ∀ i < I.dim (C.row n) k, ∀ j < i, I.A n k d i j = I.A n k d j i
    simp only [Input.coef, pad, e, Matrix.transpose_apply, Matrix.of_apply]
    --> ⊢ (if ↑j < I.dim (C.row n) k then if ↑i < I.dim (C.row n) k then I.A n k d ↑j ↑i else 0 else 0) = if ↑i < I.dim (C.row n) k then if ↑j < I.dim (C.row n) k then I.A n k d ↑i ↑j else 0 else 0
    grind
  psd n hn a b k hk := by obtain _ | _ | ⟨_, -⟩ := h.symm k hk n hn <;> omega
  dual s hs k (hk : k < I.bins - 1) := by
    --> ⊢ (I.bent C N).T (C.dual s) k = ((I.bent C N).T s ((I.bent C N).bins - 2 - k))ᵀ
    have H := h.trans k hk s hs
    --> H : ∀ i < I.dim (C.dual s) k, ∀ j < I.dim (C.dual s) (k + 1), I.T (C.dual s) k i j = I.T s (I.bins - 2 - k) j i
    ext i j
    --> i j : Fin N  ⊢ (I.bent C N).T (C.dual s) k i j = ((I.bent C N).T s ((I.bent C N).bins - 2 - k))ᵀ i j
    simp only [Input.bent, Input.trans, pad, Matrix.transpose_apply, Matrix.of_apply, (h.dim s hs k (by omega)).2,
      (h.dim s hs (k + 1) (by omega)).2, show I.bins - 1 - (k + 1) = I.bins - 2 - k by omega,
      show I.bins - 2 - k + 1 = I.bins - 1 - k by omega] at H ⊢
    --> H : ∀ i < I.dim s (I.bins - 1 - k), ∀ j < I.dim s (I.bins - 2 - k), …
    --> ⊢ (if ↑i < I.dim s (I.bins - 1 - k) then if ↑j < I.dim s (I.bins - 2 - k) then I.T (C.dual s) k ↑i ↑j else 0 else 0) = if ↑j < I.dim s (I.bins - 2 - k) then if ↑i < I.dim s (I.bins - 1 - k) then I.T s (I.bins - 2 - k) ↑j ↑i else 0 else 0
    grind
  scalar k (hk : k < I.bins - 1) := by
    --> ⊢ (I.bent C N).T 0 k = Matrix.single 0 0 1
    ext i j
    --> i j : Fin N  ⊢ (I.bent C N).T 0 k i j = Matrix.single 0 0 1 i j
    simp +contextual [Input.bent, Input.trans, pad, (h.bin k (by omega)).2.2.2.2, (h.bin (k + 1) (by omega)).2.2.2.2,
      h.scalar k hk, Matrix.single, ite_and, eq_comm]

variable {M : ℕ → ℕ → ℕ → CMat N → Mat 3 → Prop} (m : Norms I C Z.toAdvice M)
include m

theorem Ok.ref {F : ℕ → Fn N} {G : ℕ → Tab N} {n r σ τ k : ℕ} (hn : n ≤ C.size)
    (H : ∀ i < n, Z.leaf i ≠ 2 → ∀ k < I.bins, Near (Z.rule I (I.grid k)) (M k (Z.sort (4 * i)) (Z.sort (4 * i + 1))) (F i k) (G i k) (Z.B i k))
    (u : Z.Use n r σ τ) (hk : k < I.bins) : Near (Z.rule I (I.grid k)) (M k σ τ) ((I.bent C N).ref F r k) (I.ref G r k) (Z.ref I r k) := by
  obtain ⟨hr, l, rfl, rfl⟩ := u
  --> hr : r / 4 < n;  l : Z.leaf (r / 4) ≠ 2
  --> ⊢ Near (Z.rule I (I.grid k)) (M k (Z.sort r) (Z.sort (tr r))) ((I.bent C N).ref F r k) (I.ref G r k) (Z.ref I r k)
  have good (k σ τ) : Good (M k σ τ) := m.closed .. ▸ goodPolar
  obtain ⟨u, v, -⟩ := h.typed _ (hr.trans_le hn)
  --> u : Z.sort (4 * (r / 4) + 2) = dual (Z.sort (4 * (r / 4)))
  --> v : Z.sort (4 * (r / 4) + 3) = dual (Z.sort (4 * (r / 4) + 1))
  have a := H _ hr l k hk
  --> a : Near (Z.rule I (I.grid k)) (M k (Z.sort (4 * (r / 4))) (Z.sort (4 * (r / 4) + 1))) (F (r / 4) k) (G (r / 4) k) (Z.B (r / 4) k)
  have b := ((h.bin k hk).2.2.2.1 ▸ H _ hr l (I.bins - 1 - k) (by omega)).flip (h.ok hk)
  --> b : Near (Z.rule I (I.grid k)) (M (I.bins - 1 - k) (Z.sort (4 * (r / 4))) (Z.sort (4 * (r / 4) + 1))) (fun x => F (r / 4) (I.bins - 1 - k) (-x)) (fun i => G (r / 4) (I.bins - 1 - k) ((Z.rule I (I.grid k)).N - 1 - i)) fun x s => Z.B (r / 4) (I.bins - 1 - k) x ((Z.rule I (I.grid k)).mir s)
  rw [← m.mirror k hk, ← u, ← v] at b
  --> b : Near (Z.rule I (I.grid k)) (M k (Z.sort (4 * (r / 4) + 2)) (Z.sort (4 * (r / 4) + 3))) … … …
  have e (i j) {F G B} (a : Near (Z.rule I (I.grid k)) (M k (Z.sort i) (Z.sort j)) F G B) (e : i = r ∧ j = r + 1 - 2 * (r % 2) := by omega) :
    Near (Z.rule I (I.grid k)) (M k (Z.sort r) (Z.sort (tr r))) F G B := by obtain ⟨rfl, rfl⟩ := e; exact a
  unfold Data.ref Input.ref Cert.ref turn Maj.bin
  split_ifs
  --> h✝¹ : r / 2 % 2 = 0;  h✝ : r % 2 = 0
  --> ⊢ Near (Z.rule I (I.grid k)) (M k (Z.sort r) (Z.sort (tr r))) (fun x => have A := F (r / 4) k x; A) (fun i => have A := G (r / 4) k i; A) fun x s => Z.B (r / 4) k x (s.1, s.2)
  exacts [e _ _ a, e _ _ (a.transpose (h.ok hk) m.transpose), e _ _ b, e _ _ (b.transpose (h.ok hk) m.transpose)]

variable (t : Z.Table I C) (w : C.Wf)
include t w

theorem Ok.all (n : ℕ) (hn : n < C.size) (l : Z.leaf n ≠ 2) (k) (hk : k < I.bins) :
    Near (Z.rule I (I.grid k)) (M k (Z.sort (4 * n)) (Z.sort (4 * n + 1))) (C.val (I.bent C N) n k) (I.val C N n k) (Z.B n k) := by
  induction n using Nat.strong_induction_on generalizing k with | _ n ih
  --> ih : ∀ m < n, m < C.size → Z.leaf m ≠ 2 → ∀ k < I.bins, Near (Z.rule I (I.grid k)) (M k (Z.sort (4 * m)) (Z.sort (4 * m + 1))) (C.val (I.bent C N) m k) (I.val C N m k) (Z.B m k)
  have good (k σ τ) : Good (M k σ τ) := m.closed .. ▸ goodPolar
  have pos {k σ τ g g'} (a : Below g g') : M k σ τ 0 (g' - g) := by
    rw [← m.closed]
    --> ⊢ Polar (Polar (M k σ τ)) 0 (g' - g)
    have p (i j) := sub_nonneg.2 (a i j)
    --> p : ∀ (i j : Fin 3), 0 ≤ g' i j - g i j
    exact ⟨p, fun _ _ b => le_trans (by simp) (sum_nonneg fun i _ => by exact sum_nonneg (s := univ) fun j _ => mul_nonneg (p i j) (b.1 j i))⟩
  have R {r σ τ k} := h.ref m (r := r) (σ := σ) (τ := τ) (k := k) hn.le fun i hi => ih i hi (hi.trans hn)
  --> R : ∀ {r σ τ k : ℕ}, Z.Use n r σ τ → k < I.bins → Near (Z.rule I (I.grid k)) (M k σ τ) ((I.bent C N).ref (C.val (I.bent C N)) r k) (I.ref (I.val C N) r k) (Z.ref I r k)
  have up {k σ τ F G} (hk : k < I.bins) : Near (Z.rule I (I.grid k)) (M k σ τ) F G (Z.step I C n k) → Near (Z.rule I (I.grid k)) (M k σ τ) F G (Z.B n k) :=
    fun ⟨f, e, a⟩ => ⟨f, e, a.mono (h.ok hk) fun x hx s v => pos (t.step n hn l k hk x (.inl hx) s v)⟩
  have ok := h.ok hk
  --> ok : (Z.rule I (I.grid k)).Ok
  by_cases l1 : Z.leaf n = 1
  --> l1 : Z.leaf n = 1
  · obtain ⟨f, p, e, b⟩ := m.leaf n hn l1 k hk
    --> f : ℂ → CMat N;  p : Band.Entire f;  e : ∀ (x : ℝ), cx (C.val (I.bent C N) n k x) = f ↑x
    --> b : ∀ (c j : ℕ), j < Z.S → ∀ (u : ℝ), In Z.C c (Real.cos u) → Below 0 (Z.μ n k c (j - 1)) ∧ Below (Z.μ n k c (j - 1)) (Z.μ n k c j) ∧ ∀ t ∈ unitInterval, M k (Z.sort (4 * n)) (Z.sort (4 * n + 1)) (f (pt u (Z.y (I.grid k) j + t * (Z.y (I.grid k) (j + 1) - Z.y (I.grid k) j)))) (Z.μ n k c (j - 1) + t • (Z.μ n k c j - Z.μ n k c (j - 1)))
    refine up hk ⟨f, (e · |>.symm), ?_⟩
    --> ⊢ Rel (Z.rule I (I.grid k)) … f (fun i => cx (I.val C N n k i)) (Z.step I C n k)
    simp only [step, if_pos l1]
    --> ⊢ Rel (Z.rule I (I.grid k)) … f (fun i => cx (I.val C N n k i)) ((Z.rule I (I.grid k)).nodB (fun s => Z.μ n k s.1 s.2) (Matrix.of fun x x_1 => Z.η n k))
    exact .of_nod ok ⟨p, fun ⟨j, t, u, c, e⟩ => have ⟨x, y, z⟩ := b _ _ j u c; .intro (e ▸ z _ t) (by simpa using pos x) (pos y)⟩
      (by simpa only [map_sub, e, rule] using m.node n hn l1 k hk)
  --> l1 : ¬Z.leaf n = 1
  have wall := t.wall n hn l l1
  --> wall : C.kind n = 4 → ∀ k < I.bins - 1, ∀ p < 2, Below ((Z.t (Z.sort (4 * n)) k)ᵀ * Z.B n k (3 * p) (Z.C - 1, 0) * Z.t (Z.sort (4 * n + 1)) k) (Z.start n (k + 1) p)
  obtain ⟨e, u⟩ | ⟨e, u, v⟩ | ⟨e, σ, τ, u, v⟩ | ⟨e, σ, τ, r, c, u⟩ := ((h.typed n hn).2.2.2.resolve_left l).resolve_left l1
  --> e : C.kind n = 1;  u : ∀ i < C.b n, Z.Use n (C.term (C.a n + i)) (Z.sort (4 * n)) (Z.sort (4 * n + 1))
  all_goals
    rw [w.val_eq _ hn, I.val_eq N w hn]
    unfold Circuit.step Input.step
    simp +decide only [step, e, l1, if_true, if_false] at up ⊢
  --> up : ∀ {k σ τ : ℕ} {F : ℝ → Mat N} {G : ℕ → Mat N}, k < I.bins → (Near (Z.rule I (I.grid k)) (M k σ τ) F G fun x s => ∑ j ∈ range (C.b n), Z.pol I C (C.coef (C.a n + j)) k s • Z.ref I (C.term (C.a n + j)) k x s) → …
  --> ⊢ Near (Z.rule I (I.grid k)) … (fun x => ∑ i ∈ range (C.b n), C.poly (C.coef (C.a n + i)) ((I.bent C N).time k x) • (I.bent C N).ref (C.val (I.bent C N)) (C.term (C.a n + i)) k x) (fun i => ∑ j ∈ range (C.b n), C.poly (C.coef (C.a n + j)) (I.time k (I.x (I.grid k) i)) • I.ref (I.val C N) (C.term (C.a n + j)) k i) (Z.B n k)
  · exact up hk (.sum fun j hj => (R (u j hj) hk).smul ok (ok.scalar C _ _ (h.bin k hk).1.le))
  --> e : C.kind n = 2;  u : Z.Use n (C.a n) (Z.sort (4 * n)) (Z.sort (tr (C.a n)))
  --> v : Z.Use n (C.b n) (opp (Z.sort (tr (C.a n)))) (Z.sort (4 * n + 1))
  --> up : ∀ {k σ τ : ℕ} {F : ℝ → Mat N} {G : ℕ → Mat N}, k < I.bins → Near (Z.rule I (I.grid k)) (M k σ τ) F G ((Z.rule I (I.grid k)).mulB (fun g h => g * h) (Z.ref I (C.a n) k) (Z.ref I (C.b n) k)) → …
  --> ⊢ Near (Z.rule I (I.grid k)) … (fun x => (I.bent C N).ref (C.val (I.bent C N)) (C.a n) k x * (I.bent C N).ref (C.val (I.bent C N)) (C.b n) k x) (fun i => I.ref (I.val C N) (C.a n) k i * I.ref (I.val C N) (C.b n) k i) (Z.B n k)
  · exact up hk (.bilin ok (L := .mul ℂ _) (.mul ℝ _) (· * ·) (map_mul cx) m.mul (R u hk) (R v hk))
  --> e : C.kind n = 3;  σ : Z.sort (4 * n) = 0;  τ : Z.sort (4 * n + 1) = 0
  --> u : Z.Use n (C.a n) (Z.sort (C.a n)) (Z.sort (tr (C.a n)))
  --> v : Z.Use n (C.b n) (opp (Z.sort (tr (C.a n)))) (opp (Z.sort (C.a n)))
  --> up : ∀ {k σ τ : ℕ} {F : ℝ → Mat N} {G : ℕ → Mat N}, k < I.bins → Near (Z.rule I (I.grid k)) (M k σ τ) F G ((Z.rule I (I.grid k)).mulB (fun g h => Matrix.single 0 0 (g * h).trace) (Z.ref I (C.a n) k) (Z.ref I (C.b n) k)) → …
  --> ⊢ Near (Z.rule I (I.grid k)) … (fun x => Matrix.single 0 0 ((I.bent C N).ref (C.val (I.bent C N)) (C.a n) k x * (I.bent C N).ref (C.val (I.bent C N)) (C.b n) k x).trace) (fun i => Matrix.single 0 0 (I.ref (I.val C N) (C.a n) k i * I.ref (I.val C N) (C.b n) k i).trace) (Z.B n k)
  · rw [σ, τ]
    --> ⊢ Near (Z.rule I (I.grid k)) (M k 0 0) … … (Z.B n k)
    refine up hk (.bilin ok (L := dotL ℂ N) (dotL ℝ 3) (fun A B => .single 0 0 (A * B).trace) (fun A B => ?_) (fun a b => ?_) (R u hk) (R v hk))
    --> A B : Mat N  ⊢ cx (Matrix.single 0 0 (A * B).trace) = ((dotL ℂ N) (cx A)) (cx B)
    · change _ = Matrix.single 0 0 (cx A * cx B).trace
      --> ⊢ cx (Matrix.single 0 0 (A * B).trace) = Matrix.single 0 0 (cx A * cx B).trace
      ext; /-> i✝ j✝ : Fin N  ⊢ cx (Matrix.single 0 0 (A * B).trace) i✝ j✝ = Matrix.single 0 0 (cx A * cx B).trace i✝ j✝ -/ simp [Matrix.single, Matrix.trace, Matrix.mul_apply, apply_ite Complex.ofReal]
    --> A✝ : CMat N;  a✝ : Mat 3;  B✝ : CMat N;  b✝ : Mat 3
    --> a : M k (Z.sort (C.a n)) (Z.sort (tr (C.a n))) A✝ a✝
    --> b : M k (opp (Z.sort (tr (C.a n)))) (opp (Z.sort (C.a n))) B✝ b✝
    --> ⊢ M k 0 0 (((dotL ℂ N) A✝) B✝) (((dotL ℝ 3) a✝) b✝)
    · simpa [dotL] using Good.smul (m.scalar k) (m.trace a b)
  --> e : C.kind n = 4;  σ : Z.sort (4 * n) < 4;  τ : Z.sort (4 * n + 1) < 4
  --> r : Z.space (Z.sort (4 * n)) = C.row n;  c : Z.space (Z.sort (4 * n + 1)) = C.col n
  --> u : Z.Use n (C.a n) (Z.sort (4 * n)) (Z.sort (4 * n + 1))
  --> up : ∀ {k σ τ : ℕ} {F : ℝ → Mat N} {G : ℕ → Mat N}, k < I.bins → (Near (Z.rule I (I.grid k)) (M k σ τ) F G fun x s => (Z.rule I (I.grid k)).nodB (fun x => Z.start n k 0) (Z.start n k 1) x s + I.half k • (Z.rule I (I.grid k)).intB (Z.ref I (C.a n) k) x s) → …
  --> ⊢ Near (Z.rule I (I.grid k)) … (fun x => (I.bent C N).int (C.row n) (C.col n) ((I.bent C N).ref (C.val (I.bent C N)) (C.a n)) k x) (fun i => I.start (C.row n) (C.col n) (I.ref (I.val C N) (C.a n)) k + I.quad (I.J (I.grid k) i) (I.ref (I.val C N) (C.a n)) k) (Z.B n k)
  replace R {k} (hk : k < I.bins) := h.part hk (R u hk)
  generalize (I.bent C N).ref _ _ = F, I.ref (I.val C N) _ = G at R
  --> F : Fn N;  G : Tab N
  --> R : ∀ {k : ℕ}, k < I.bins → (Near (Z.rule I (I.grid k)) (M k (Z.sort (4 * n)) (Z.sort (4 * n + 1))) ((I.bent C N).part F k) (fun i => I.quad (I.J (I.grid k) i) G k) fun x s => I.half k • (Z.rule I (I.grid k)).intB (Z.ref I (C.a n) k) x s) ∧ ∀ (s : ℕ × ℕ), M k (Z.sort (4 * n)) (Z.sort (4 * n + 1)) (cx (I.quad (I.w (I.grid k)) G k - (I.bent C N).part F k 1)) (I.half k • (Z.rule I (I.grid k)).intB (Z.ref I (C.a n) k) 3 s)
  --> ⊢ Near (Z.rule I (I.grid k)) … (fun x => (I.bent C N).int (C.row n) (C.col n) F k x) (fun i => I.start (C.row n) (C.col n) G k + I.quad (I.J (I.grid k) i) G k) (Z.B n k)
  have key {k} (hk : k < I.bins) {F0} (a : M k (Z.sort (4 * n)) (Z.sort (4 * n + 1)) (cx F0) (Z.start n k 0))
      (b : M k (Z.sort (4 * n)) (Z.sort (4 * n + 1)) (cx (I.start (C.row n) (C.col n) G k - F0)) (Z.start n k 1)) :=
    And.intro (up hk ((Near.const (h.ok hk) a b).add (R hk).1)) <| Good.mono (β := Z.B n k 3 (Z.C - 1, 0)) (Good.add b ((R hk).2 (Z.C - 1, 0))) <| pos <| by
      --> hk✝ : k✝ < I.bins;  ok : (Z.rule I (I.grid k✝)).Ok;  F0 : Mat N
      --> a : M k (Z.sort (4 * n)) (Z.sort (4 * n + 1)) (cx F0) (Z.start n k 0)
      --> b : M k (Z.sort (4 * n)) (Z.sort (4 * n + 1)) (cx (I.start (C.row n) (C.col n) G k - F0)) (Z.start n k 1)
      --> ⊢ Below (Z.start n k 1 + I.half k • (Z.rule I (I.grid k)).intB (Z.ref I (C.a n) k) 3 (Z.C - 1, 0)) (Z.B n k 3 (Z.C - 1, 0))
      simpa [step, e, l1, Rule.nodB, Rule.wt] using t.step n hn l k hk 3 (.inr e) (Z.C - 1, 0) ⟨by simp, (ok.real (in_one ok.C_pos)).sets, .inr rfl, .inr rfl⟩
  simp only [← map_add, ← add_sub_add_comm] at key
  refine And.left (b := M k (Z.sort (4 * n)) (Z.sort (4 * n + 1))
    (cx (I.start (C.row n) (C.col n) G k + I.quad (I.w (I.grid k)) G k - (I.bent C N).int (C.row n) (C.col n) F k 1)) (Z.B n k 3 (Z.C - 1, 0))) ?_
  --> ⊢ … ∧ M k (Z.sort (4 * n)) (Z.sort (4 * n + 1)) (cx (I.start (C.row n) (C.col n) G k + I.quad (I.w (I.grid k)) G k - (I.bent C N).int (C.row n) (C.col n) F k 1)) (Z.B n k 3 (Z.C - 1, 0))
  clear ok
  induction k with
  --> hk : 0 < I.bins
  --> ⊢ Near (Z.rule I (I.grid 0)) (M 0 (Z.sort (4 * n)) (Z.sort (4 * n + 1))) (fun x => (I.bent C N).int (C.row n) (C.col n) F 0 x) (fun i => I.start (C.row n) (C.col n) G 0 + I.quad (I.J (I.grid 0) i) G 0) (Z.B n 0) ∧ M 0 (Z.sort (4 * n)) (Z.sort (4 * n + 1)) (cx (I.start (C.row n) (C.col n) G 0 + I.quad (I.w (I.grid 0)) G 0 - (I.bent C N).int (C.row n) (C.col n) F 0 1)) (Z.B n 0 3 (Z.C - 1, 0))
  | zero => simpa only [Data.int, zero_add] using key hk (F0 := 0) (by simpa using pos (t.zero n 0)) (by simpa [Input.start] using pos (t.zero n 1))
  | succ k ih =>
    --> ih : k < I.bins → Near (Z.rule I (I.grid k)) (M k (Z.sort (4 * n)) (Z.sort (4 * n + 1))) (fun x => (I.bent C N).int (C.row n) (C.col n) F k x) (fun i => I.start (C.row n) (C.col n) G k + I.quad (I.J (I.grid k) i) G k) (Z.B n k) ∧ M k (Z.sort (4 * n)) (Z.sort (4 * n + 1)) (cx (I.start (C.row n) (C.col n) G k + I.quad (I.w (I.grid k)) G k - (I.bent C N).int (C.row n) (C.col n) F k 1)) (Z.B n k 3 (Z.C - 1, 0))
    --> hk : k + 1 < I.bins  ⊢ (long)
    obtain ⟨a, b⟩ := ih (by omega)
    --> a : Near (Z.rule I (I.grid k)) (M k (Z.sort (4 * n)) (Z.sort (4 * n + 1))) (fun x => (I.bent C N).int (C.row n) (C.col n) F k x) (fun i => I.start (C.row n) (C.col n) G k + I.quad (I.J (I.grid k) i) G k) (Z.B n k)
    --> b : M k (Z.sort (4 * n)) (Z.sort (4 * n + 1)) (cx (I.start (C.row n) (C.col n) G k + I.quad (I.w (I.grid k)) G k - (I.bent C N).int (C.row n) (C.col n) F k 1)) (Z.B n k 3 (Z.C - 1, 0))
    --> ⊢ (long)
    have lt : k < I.bins - 1 := by omega
    have T {A} (p hp a) := Good.mono (m.step k lt _ σ _ τ (G := cx A) a) (pos (wall e k lt p hp))
    --> T : ∀ {A : Mat N}, ∀ p < 2, M k (Z.sort (4 * n)) (Z.sort (4 * n + 1)) (cx A) (Z.B n k (3 * p) (Z.C - 1, 0)) → M (k + 1) (Z.sort (4 * n)) (Z.sort (4 * n + 1)) ((cx (I.trans N (Z.space (Z.sort (4 * n))) k))ᵀ * cx A * cx (I.trans N (Z.space (Z.sort (4 * n + 1))) k)) (Z.start n (k + 1) p)
    --> ⊢ (long)
    simp only [r, c, ← Band.cx_transpose, ← map_mul] at T
    --> T : ∀ {A : Mat N}, ∀ p < 2, … → M (k + 1) (Z.sort (4 * n)) (Z.sort (4 * n + 1)) (cx ((I.trans N (C.row n) k)ᵀ * A * I.trans N (C.col n) k)) (Z.start n (k + 1) p)
    --> ⊢ (long)
    exact key hk (T 0 (by simp) (a.one (h.ok (by omega)))) (by have := T 1 (by simp) b; rwa [mul_sub, sub_mul] at this)

theorem Ok.output {i : ℕ} (u : Z.Use C.size (C.out i) 0 0) : |I.output C N i - C.output (I.bent C N) i| ≤
    ∑ k ∈ range I.bins, I.half k * (Z.rule I (I.grid k)).intB (Z.ref I (C.out i) k) 3 (0, 0) 0 0 := by
  rw [Input.output, Circuit.output, show (I.bent C N).bins = I.bins from rfl, ← sum_sub_distrib]
  --> ⊢ |∑ x ∈ range I.bins, (I.quad (I.w (I.grid x)) (I.ref (I.val C N) (C.out i)) x 0 0 - (I.bent C N).part ((I.bent C N).ref (C.val (I.bent C N)) (C.out i)) x 1 0 0)| ≤ …
  refine (abs_sum_le_sum_abs _ _).trans (sum_le_sum fun k hk => ?_)
  --> k : ℕ;  hk : k ∈ range I.bins
  --> ⊢ |I.quad (I.w (I.grid k)) (I.ref (I.val C N) (C.out i)) k 0 0 - (I.bent C N).part … k 1 0 0| ≤ …
  rw [mem_range] at hk
  --> hk : k < I.bins
  have : Good (M k 0 0) := m.closed .. ▸ goodPolar
  exact (Complex.norm_real _).ge.trans (m.entry ((h.part hk (h.ref m le_rfl (h.all m t w) u hk)).2 _)).1

theorem Ok.bound {n k i : ℕ} (hn : n < C.size) (r : C.row n = 0) (hk : k < I.bins) (hi : i < I.nodes (I.grid k)) {b : ℝ}
    (H : ∀ x s, (Z.rule I (I.grid k)).Slot x s → Z.B n k x s 0 0 ≤ b) : |I.val C N n k i 0 0| ≤ 2 * b := by
  obtain ⟨l, σ, τ⟩ := (h.typed n hn).2.2.1.neg_resolve_left r
  --> l : Z.leaf n ≠ 2;  σ : Z.sort (4 * n) = 0;  τ : Z.sort (4 * n + 1) = 0
  obtain ⟨f, -, a⟩ := h.all m t w n hn l k hk
  --> f : ℂ → CMat N
  --> a : Rel (Z.rule I (I.grid k)) (M k (Z.sort (4 * n)) (Z.sort (4 * n + 1))) f (fun i => cx (I.val C N n k i)) (Z.B n k)
  obtain ⟨c, u⟩ := exists_in (h.ok hk).C_pos ((h.ok hk).x_le i hi)
  --> c : ℕ;  u : In (Z.rule I (I.grid k)).C c ((Z.rule I (I.grid k)).x i)
  have v := (h.ok hk).real u
  --> v : (Z.rule I (I.grid k)).Mem (c, 0) 0 ↑((Z.rule I (I.grid k)).x i)
  rw [σ, τ] at a
  --> a : Rel (Z.rule I (I.grid k)) (M k 0 0) f (fun i => cx (I.val C N n k i)) (Z.B n k)
  have : Good (M k 0 0) := m.closed .. ▸ goodPolar
  simpa [two_mul] using norm_add_le_of_le ((m.entry (a.sup.le v)).1.trans (H _ _ ⟨by simp, v.sets, by simp⟩))
    ((m.entry (@a.nod (c, 0) i hi ⟨rfl, u⟩)).1.trans (H _ _ ⟨by simp, v.sets, by simp⟩))

end Cert
end
end Maj
end

section -- Maj.Word
/-! Arithmetic on packed logarithms, rounded up. -/

namespace Maj.Run
open Numerics Finset Exact
open scoped Matrix
noncomputable section

variable {x y z s : ℕ} {c : ℝ} {g g' : Fin 3 → ℝ}

theorem val_nonneg (x) : 0 ≤ cVal x := Real.exp_nonneg _

theorem val_one : cVal cOne = 1 := by simp [cVal]

theorem val_sub {r : ℝ} (h : r = (x - y - cOne) / 8192) : r.exp ≤ cVal (x - y) := by
  have : (x : ℝ) ≤ (x - y : ℕ) + y := mod_cast le_tsub_add
  exact Real.exp_le_exp.2 (by linarith)

theorem val_add (h : Facts) (x y) : cVal x + cVal y ≤ cVal (cAdd x y) := by
  wlog l : y ≤ x generalizing x y
  --> this : ∀ (x y : ℕ), y ≤ x → cVal x + cVal y ≤ cVal (cAdd x y);  l : ¬y ≤ x
  · simpa only [cAdd, add_comm (cVal x), max_comm x, min_comm x] using this y x (by omega)
  --> l : y ≤ x
  rw [cAdd, max_eq_left l, min_eq_right l]
  --> ⊢ cVal x + cVal y ≤ cVal (x + cInc (min ((x - y) / 16) 4700))
  have a := (facts% h cInc).1.1 (min ((x - y) / 16) 4700) (by omega)
  --> a : 1 + Real.exp (-(↑(min ((x - y) / 16) 4700) / 512)) ≤ Real.exp (↑(cInc (min ((x - y) / 16) 4700)) / 8192)
  have b : 16 * min ((x - y) / 16) 4700 + y ≤ x := by omega
  generalize min ((x - y) / 16) 4700 = d at a b
  --> d : ℕ;  a : 1 + Real.exp (-(↑d / 512)) ≤ Real.exp (↑(cInc d) / 8192);  b : 16 * d + y ≤ x
  --> ⊢ cVal x + cVal y ≤ cVal (x + cInc d)
  rify at b
  --> b : 16 * ↑d + ↑y ≤ ↑x
  refine le_trans ?_ ((mul_le_mul_of_nonneg_left a (val_nonneg x)).trans ?_) <;> simp only [cVal, mul_add, mul_one, ← Real.exp_add, Nat.cast_add] <;>
    simp only [add_le_add_iff_left, Real.exp_le_exp] <;> linarith

def vec (w : ℕ) (b : Fin 3) : ℝ := cVal (cGet w b)

def mat (w : ℕ → ℕ) : Mat 3 := .of fun a => vec (w a)

def Row (g : Fin 3 → ℝ) (w : ℕ) : Prop := ∀ b : Fin 3, cGet w b < 2097151 → g b ≤ vec w b

theorem get_pack (f : ℕ → ℕ) (b : Fin 3) : cGet (cPack (f 0) (f 1) (f 2)) b = min (f b) 2097151 := by
  have l (i) : min (f i) 2097151 < 2097152 := by omega
  unfold cGet cPack
  --> ⊢ (if ↑b = 0 then min (f 0) 2097151 + 2097152 * (min (f 1) 2097151 + 2097152 * min (f 2) 2097151) else if ↑b = 1 then (min (f 0) 2097151 + 2097152 * (min (f 1) 2097151 + 2097152 * min (f 2) 2097151)) / 2097152 else (min (f 0) 2097151 + 2097152 * (min (f 1) 2097151 + 2097152 * min (f 2) 2097151)) / 2097152 / 2097152) % 2097152 = min (f ↑b) 2097151
  generalize 2097152 = B, 2097151 = M at l
  --> B M : ℕ;  l : ∀ (i : ℕ), min (f i) M < B
  --> ⊢ (if ↑b = 0 then min (f 0) M + B * (min (f 1) M + B * min (f 2) M) else if ↑b = 1 then (min (f 0) M + B * (min (f 1) M + B * min (f 2) M)) / B else (min (f 0) M + B * (min (f 1) M + B * min (f 2) M)) / B / B) % B = min (f ↑b) M
  fin_cases b <;> simp [Nat.add_mul_div_left _ _ (l 0).pos, Nat.div_eq_of_lt (l _), Nat.mod_eq_of_lt (l _)]

theorem vec_row (t) (w : ℕ → ℕ) (a : Fin 3) : vec (cRow t (w 0) (w 1) (w 2) a) = turn t (mat w) a := by
  unfold cRow turn
  --> ⊢ vec (if t % 2 = 0 then if ↑a = 0 then w 0 else if ↑a = 1 then w 1 else w 2 else cPack (cGet (w 0) ↑a) (cGet (w 1) ↑a) (cGet (w 2) ↑a)) = (if t % 2 = 0 then mat w else (mat w)ᵀ) a
  split
  --> h✝ : t % 2 = 0  ⊢ vec (if ↑a = 0 then w 0 else if ↑a = 1 then w 1 else w 2) = mat w a
  · exact congrArg vec (by fin_cases a <;> rfl)
  --> h✝ : ¬t % 2 = 0  ⊢ vec (cPack (cGet (w 0) ↑a) (cGet (w 1) ↑a) (cGet (w 2) ↑a)) = (mat w)ᵀ a
  · exact funext fun b => congrArg cVal ((get_pack (fun b => cGet (w b) a) b).trans (by unfold cGet; /-> b : Fin 3  ⊢ min ((if ↑a = 0 then w ↑b else if ↑a = 1 then w ↑b / 2097152 else w ↑b / 2097152 / 2097152) % 2097152) 2097151 = (if ↑a = 0 then w ↑b else if ↑a = 1 then w ↑b / 2097152 else w ↑b / 2097152 / 2097152) % 2097152 -/ omega))

theorem vec_col (t) (w : ℕ → ℕ) (a : Fin 3) : vec (cRow (t + 1) (w 0) (w 1) (w 2) a) = fun b => turn t (mat w) b a := by
  rw [vec_row, turn, turn]
  --> ⊢ (if (t + 1) % 2 = 0 then mat w else (mat w)ᵀ) a = fun b => (if t % 2 = 0 then mat w else (mat w)ᵀ) b a
  split_ifs <;> first | omega | rfl

theorem dot_le (h : Facts) (a : c ≤ cVal s) (p : 0 ≤ g) (b : g ≤ vec x) : c * (g ⬝ᵥ vec y) ≤ cVal (cDot s x y) := by
  have e (i) : vec x i * vec y i = cVal 0 * cVal (cGet x i + cGet y i) := by simp only [vec, cVal, ← Real.exp_add]; /-> ⊢ Real.exp ((↑(cGet x ↑i) - ↑cOne) / 8192 + (↑(cGet y ↑i) - ↑cOne) / 8192) = Real.exp ((↑0 - ↑cOne) / 8192 + (↑(cGet x ↑i + cGet y ↑i) - ↑cOne) / 8192) -/ exact congrArg _ (by push_cast; /-> ⊢ (↑(cGet x ↑i) - ↑cOne) / 8192 + (↑(cGet y ↑i) - ↑cOne) / 8192 = (0 - ↑cOne) / 8192 + (↑(cGet x ↑i) + ↑(cGet y ↑i) - ↑cOne) / 8192 -/ ring)
  have q : 0 ≤ vec y := fun _ => val_nonneg _
  have := val_nonneg s
  --> this : 0 ≤ cVal s
  have := val_nonneg 0
  --> this : 0 ≤ cVal 0
  have := dotProduct_nonneg_of_nonneg p q
  --> this : 0 ≤ g ⬝ᵥ vec y
  grw [a, dotProduct_le_dotProduct_of_nonneg_right b q, dotProduct, sum_congr rfl fun _ _ => e .., ← mul_sum, Fin.sum_univ_three, add_assoc, val_add h, val_add h]
  --> ⊢ cVal s * (cVal 0 * cVal (cAdd (cGet x ↑0 + cGet y ↑0) (cAdd (cGet x ↑1 + cGet y ↑1) (cGet x ↑2 + cGet y ↑2)))) ≤ cVal (cDot s x y)
  rw [cVal, cVal, cVal, ← Real.exp_add, ← Real.exp_add, cDot]
  --> ⊢ Real.exp ((↑s - ↑cOne) / 8192 + ((↑0 - ↑cOne) / 8192 + (↑… - ↑cOne) / 8192)) ≤ cVal (s + cAdd (cGet x 0 + cGet y 0) (cAdd (cGet x 1 + cGet y 1) (cGet x 2 + cGet y 2)) - 2 * cOne)
  exact val_sub (by simp only [Fin.val_zero, Fin.val_one, Fin.val_two]; push_cast; /-> ⊢ (↑s - ↑cOne) / 8192 + ((0 - ↑cOne) / 8192 + (↑(cAdd (cGet x 0 + cGet y 0) …) - ↑cOne) / 8192) = (↑s + ↑(cAdd (cGet x 0 + cGet y 0) (cAdd (cGet x 1 + cGet y 1) (cGet x 2 + cGet y 2))) - 2 * ↑cOne - ↑cOne) / 8192 -/ ring)

def fold (L : ℕ) (t : ℕ → ℕ) : ℕ → ℕ → ℕ
  | 0, _ => 0
  | m + 1, i => if L ≤ i then 0 else cPlus (t i) (fold L t m (i + 1))

def op (kind : ℕ) (g h : Mat 3) : Mat 3 := if kind = 2 then g * h else .single 0 0 (g * h).trace

def prod (kind a s r : ℕ) (u : ℕ → ℕ) (t : ℕ) (v : ℕ → ℕ) := cProd kind a s r (u 0) (u 1) (u 2) t (v 0) (v 1) (v 2)

namespace Row

theorem zero : Row 0 x := fun _ _ => val_nonneg _

theorem pack (f : ℕ → ℕ) (h : ∀ b : Fin 3, g b ≤ cVal (f b)) : Row g (cPack (f 0) (f 1) (f 2)) := fun b => by
  --> ⊢ cGet (cPack (f 0) (f 1) (f 2)) ↑b < 2097151 → g b ≤ vec (cPack (f 0) (f 1) (f 2)) b
  rw [vec, get_pack]
  --> ⊢ min (f ↑b) 2097151 < 2097151 → g b ≤ cVal (min (f ↑b) 2097151)
  exact fun l => (h b).trans_eq (congrArg _ (by omega))

theorem scale (a : c ≤ cVal s) : Row (c • vec x) (cScale s x) := pack (fun b => s + cGet x b - cOne) fun b => by
  --> ⊢ (c • vec x) b ≤ cVal (s + cGet x ↑b - cOne)
  refine (mul_le_mul_of_nonneg_right a (val_nonneg _)).trans ((Real.exp_add ..).ge.trans (val_sub ?_))
  --> ⊢ (↑s - ↑cOne) / 8192 + (↑(cGet x ↑b) - ↑cOne) / 8192 = (↑(s + cGet x ↑b) - ↑cOne - ↑cOne) / 8192
  push_cast; /-> ⊢ (↑s - ↑cOne) / 8192 + (↑(cGet x ↑b) - ↑cOne) / 8192 = (↑s + ↑(cGet x ↑b) - ↑cOne - ↑cOne) / 8192 -/ ring

variable (h : Facts)
include h

theorem plus (a : Row g x) (b : Row g' y) : Row (g + g') (cPlus x y) := fun i l => by
  --> ⊢ (g + g') i ≤ vec (cPlus x y) i
  have m : cAdd (cGet x i) (cGet y i) < 2097151 := by rw [cPlus, get_pack fun i => cAdd (cGet x i) (cGet y i)] at l; /-> l : min (cAdd (cGet x ↑i) (cGet y ↑i)) 2097151 < 2097151 -/ omega
  rw [cAdd] at m
  --> m : max (cGet x ↑i) (cGet y ↑i) + cInc (min ((max (cGet x ↑i) (cGet y ↑i) - min (cGet x ↑i) (cGet y ↑i)) / 16) 4700) < 2097151
  exact (add_le_add (a i (by omega)) (b i (by omega))).trans (pack (g := vec x + vec y) (fun i => cAdd (cGet x i) (cGet y i)) (fun _ => val_add h ..) i l)

theorem sum {L t} {g : ℕ → Fin 3 → ℝ} (l : L ≤ 16) (a : ∀ i < L, Row (g i) (t i)) : Row (∑ i ∈ range L, g i) (fold L t 16 0) := by
  suffices ∀ m i, L ≤ m + i → Row (∑ i ∈ Ico i L, g i) (fold L t m i) from range_eq_Ico L ▸ this 16 0 l
  intro m
  --> m : ℕ  ⊢ ∀ (i : ℕ), L ≤ m + i → Row (∑ i ∈ Ico i L, g i) (fold L t m i)
  induction m <;> intro i l <;> obtain c | c := le_or_gt L i <;> try simp only [Ico_eq_empty_of_le c, sum_empty, zero]
  --> i : ℕ;  l : L ≤ 0 + i;  c : i < L  ⊢ Row (∑ i ∈ Ico i L, g i) (fold L t 0 i)
  · omega
  --> a✝ : ∀ (i : ℕ), L ≤ n✝ + i → Row (∑ i ∈ Ico i L, g i) (fold L t n✝ i);  i : ℕ;  l : L ≤ n✝ + 1 + i
  --> c : i < L  ⊢ Row (∑ i ∈ Ico i L, g i) (fold L t (n✝ + 1) i)
  next m ih => rw [fold, if_neg c.not_ge, sum_eq_sum_Ico_succ_bot c]; /-> ih : ∀ (i : ℕ), L ≤ m + i → Row (∑ i ∈ Ico i L, g i) (fold L t m i);  l : L ≤ m + 1 + i  ⊢ Row (g i + ∑ k ∈ Ico (i + 1) L, g k) (cPlus (t i) (fold L t m (i + 1))) -/ exact plus h (a i c) (ih _ (by omega))

theorem mul (a : c ≤ cVal s) (p : 0 ≤ g) (b : g ≤ vec x) (t) (w : ℕ → ℕ) : Row (c • (g ᵥ* turn t (mat w))) (cMul s x t (w 0) (w 1) (w 2)) :=
  pack (fun i => cDot s x (cRow (t + 1) (w 0) (w 1) (w 2) i)) fun i => le_of_eq_of_le (by rw [vec_col]; rfl) (dot_le h a p b)

theorem prod {kind r u t v} {a : Fin 3} (l : c ≤ cVal s) : Row ((c • op kind (turn r (mat u)) (turn t (mat v))) a) (prod kind a s r u t v) := by
  have p {x} : 0 ≤ vec x := fun _ => val_nonneg _
  unfold op Run.prod cProd
  --> ⊢ Row ((c • if kind = 2 then turn r (mat u) * turn t (mat v) else Matrix.single 0 0 (turn r (mat u) * turn t (mat v)).trace) a) (if kind = 2 then cMul s (cRow r (u 0) (u 1) (u 2) ↑a) t (v 0) (v 1) (v 2) else cTrace s r (u 0) (u 1) (u 2) t (v 0) (v 1) (v 2))
  split
  --> h✝ : kind = 2
  --> ⊢ Row ((c • (turn r (mat u) * turn t (mat v))) a) (cMul s (cRow r (u 0) (u 1) (u 2) ↑a) t (v 0) (v 1) (v 2))
  · have := mul h (x := cRow r (u 0) (u 1) (u 2) a) l p le_rfl t v
    --> this : Row (c • vec (cRow r (u 0) (u 1) (u 2) ↑a) ᵥ* turn t (mat v)) (cMul s (cRow r (u 0) (u 1) (u 2) ↑a) t (v 0) (v 1) (v 2))
    rwa [vec_row] at this
  --> h✝ : ¬kind = 2  ⊢ Row ((c • …) a) (cTrace s r (u 0) (u 1) (u 2) t (v 0) (v 1) (v 2))
  let e (a) := cDot s (cRow r (u 0) (u 1) (u 2) a) (cRow (t + 1) (v 0) (v 1) (v 2) a)
  refine pack (fun b => if b = 0 then cAdd (e 0) (cAdd (e 1) (e 2)) else 0) fun b => ?_
  --> b : Fin 3  ⊢ … a b ≤ cVal (if ↑b = 0 then cAdd (e 0) (cAdd (e 1) (e 2)) else 0)
  rw [Matrix.smul_single, Matrix.single_apply]
  --> ⊢ (if 0 = a ∧ 0 = b then c • … else 0) ≤ …
  split
  --> h✝ : 0 = a ∧ 0 = b
  --> ⊢ c • (turn r (mat u) * turn t (mat v)).trace ≤ cVal (if ↑b = 0 then cAdd (e 0) (cAdd (e 1) (e 2)) else 0)
  · have k (a : Fin 3) : c * (turn r (mat u) * turn t (mat v)) a a ≤ cVal (e a) := le_of_eq_of_le (by rw [vec_col, vec_row]; rfl) (dot_le h l p le_rfl)
    grw [if_pos (by omega), ← val_add h, ← val_add h, Matrix.trace_fin_three, add_assoc, smul_add, smul_add]
    --> ⊢ c • (turn r (mat u) * turn t (mat v)) 0 0 + (c • (turn r (mat u) * turn t (mat v)) 1 1 + c • (turn r (mat u) * turn t (mat v)) 2 2) ≤ cVal (e 0) + (cVal (e 1) + cVal (e 2))
    exact add_le_add (k 0) (add_le_add (k 1) (k 2))
  --> h✝ : ¬(0 = a ∧ 0 = b)  ⊢ 0 ≤ cVal (if ↑b = 0 then cAdd (e 0) (cAdd (e 1) (e 2)) else 0)
  · exact val_nonneg _

end Row
end
end Maj.Run
end

section -- Maj.Glue
/-! The assertions of h1/tab.txt say `Cert.Ok` and `Cert.Table`. -/

namespace Maj.Run
open Numerics Numerics.cAll Numerics.cUnit Finset Coll
open Band (Below)
open scoped Matrix
noncomputable section
set_option maxHeartbeats 400000

abbrev C : Exact.Circuit := ⟨xSize, xSpaces, xCoefs, xKind, xA, xB, xRow, xCol, xTerm, xCoef, xDeg, xDen, xPos, xNeg, xDual, xOut⟩
abbrev I : Input := ⟨iBins, iHalf, iDim, iT, iLen, iA, iGrid, iNodes, iX, iW, iJ, iTau⟩
abbrev A : Band.Advice := ⟨cC, cS, cY, cSpace, cSort, cLeaf, fun s k => .of fun a b => cExp (cT s k a b),
  fun n k c j => .of fun a b => cExp (cMu n k c j a b), fun n k => cExp (cEta n k)⟩
abbrev Z : Cert := ⟨A, iGrids, cM, cK, cC1, fun n k x s => mat (cB n k (cPos x s.1 s.2)), fun n k p => mat (cB n k (p + 2))⟩
abbrev R (k) := Z.rule I (iGrid k)

theorem sinh_eq (x) : cSinh x = Real.sinh x := (Real.sinh_eq x).symm
theorem cosh_eq (x) : cCosh x = Real.cosh x := (Real.cosh_eq x).symm
theorem ch_eq {g n i} (h : i ∈ range (iNodes g)) : cCh g n i = chR n (iX g i) := if_pos (mem_range.1 h)
theorem flag {p} {_ : Decidable p} : (if p then 0 else 1) = 0 ↔ p := by simp

theorem sum_eq (g c i u v m) : cSum g c i u v m = dsum (iNodes g) (iX g)
    (fun j => if c = 0 then iW g j else if c = 1 then iJ g i j else iW g j * iJ g j i / iW g i) u v (cY g cS) m := by
  simp +contextual only [cSum, ch_eq]; rfl

theorem c0_eq (g) : cC0 g = (Z.rule I g).c0 := sum_eq ..
theorem c2_eq (g) : cC2 g = (Z.rule I g).c2 := by simp +contextual only [cC2, ch_eq]; rfl
theorem ker_eq (g x c j y d i) : cKer g x c j y d i = (Z.rule I g).ker x (c, j) y (d, i) := by simp only [cKer, cUp, cSpeed, sinh_eq, c0_eq, c2_eq]; rfl
theorem pol_eq (e k s) : Z.pol I C e k s = polyB C e (cRad k s.1 s.2 0) (cRad k s.1 s.2 1) := by
  simp only [cRad, cFar, cEdge, sinh_eq, cosh_eq, Nat.cast_zero, Nat.cast_one, sub_zero]; rfl

def word (n k r y c j b : ℕ) := if r / 4 < n then cB (r / 4) (cBin r iBins k) (cPos y (cBin r cC c) j) b else 0
def row (n k a r y c j : ℕ) := let w := word n k r y c j; cRow r (w 0) (w 1) (w 2) a
def src (n k p a q : ℕ) := if 2 < q % 8 then if q / 8 < p then cB n k (q / 8) a else 0 else row n k a (xA n) (q % 8) (q / 8 % 64) (q / 512)

def body (n k p a x c j : ℕ) :=
  let mul (s y z) := prod (xKind n) a s (xA n) (word n k (xA n) y c j) (xB n) (word n k (xB n) z c j)
  let leaf (b) := cNod k x c j + (if x = 0 then cMu n k c j a b else cEta n k) - cBias
  let last (b) := if k = 0 then 0 else if p < 2 then cB n (k - 1) (cPos (3 * p) (cC - 1) 0) b else cB n k (p - 2) b
  let wall (b) := cWall (cSort (4 * n + 1 - p / 2)) (k - 1) b a
  if cLeaf n = 2 ∨ 2 < x ∧ xKind n ≠ 4 then 0 else if cLeaf n = 1 then cPack (leaf 0) (leaf 1) (leaf 2)
  else if xKind n / 2 = 1 then if xKind n = 3 ∧ a ≠ 0 then 0 else
    cPlus (mul cOne 0 x) (if x = 0 then 0 else cPlus (mul cOne x 0) (if j = 0 then mul (cNod k x c j) 1 1 else 0))
  else if p < 4 then cMul cOne (cPack (wall 0) (wall 1) (wall 2)) 1 (last 0) (last 1) (last 2)
  else fold (if xKind n = 1 then xB n else min (cInfo p / 32768) 16) (fun e => if xKind n = 1
    then cScale (cPol (xCoef (xA n + e)) k c j) (row n k a (xTerm (xA n + e)) x c j) else cScale (cCo (iGrid k) p e) (src n k p a (cSrc p e))) 16 0

theorem cB_eq (n k p a) : cB n k p a = body n k p a (cInfo p % 8) (cInfo p / 8 % 64) (cInfo p / 512 % 64) := by rw [cB.eq_def]; rfl

variable {n k p r x y c j : ℕ} {s : ℕ × ℕ} {a b : Fin 3}

theorem ref_eq (l : r / 4 < n) : Z.ref I r k y s = turn r (mat (word n k r y s.1 s.2)) := by unfold word; simp only [if_pos l]; /-> ⊢ Z.ref I r k y s = turn r (mat fun b => cB (r / 4) (cBin r iBins k) (cPos y (cBin r cC s.1) s.2) b) -/ rfl

theorem row_eq (l : r / 4 < n) : vec (row n k a r y c j) = Z.ref I r k y (c, j) a := by rw [ref_eq l]; /-> ⊢ vec (row n k (↑a) r y c j) = turn r (mat (word n k r y (c, j).1 (c, j).2)) a -/ exact vec_row ..

theorem slot {P : ℕ → ℕ → ℕ → Prop} (v : (R k).Slot x s) (H : ∀ x < 4, ∀ c < cC, ∀ j < cS, cSlots x c j = 0 ∨ P x c j) : P x s.1 s.2 :=
  (H x v.1 _ (Rule.mem_sets.1 v.2.1).1 _ (Rule.mem_sets.1 v.2.1).2).resolve_left fun e => one_ne_zero ((if_pos v.2.2).symm.trans e)

variable (h : Facts)
include h

theorem ok : Z.Ok I C iN := by
  obtain ⟨r, h1, h2, h3, h4, h5, h6, h7, -⟩ := facts% h cSum
  --> r : ∀ g < iGrids, 0 < cC ∧ 1 < cS ∧ cY g 0 = 0 ∧ cY g 1 = 0 ∧ 0 < cY g cS ∧ (∀ j < cS, cY g j ≤ cY g (j + 1)) ∧ ∀ i < iNodes g, |iX g i| ≤ 1 ∧ 0 < iW g i ∧ iX g i = -iX g (iNodes g - 1 - i) ∧ iW g i = iW g (iNodes g - 1 - i) ∧ (∀ j < iNodes g, |iJ g i j| ≤ iW g j * (0.1 + if i = j ∨ iX g j ≤ iX g i then 1 else 0)) ∧ cSum g 1 i (-1) (iX g i) (cM g) ≤ cC1 g ∧ cSum g 2 i (iX g i) 1 (cK g) ≤ cC1 g
  --> h1 : 2 * ∑ k ∈ range iBins, iHalf k = 1
  --> h2 : ∀ k < iBins, 0 < iHalf k ∧ iHalf (iBins - 1 - k) = iHalf k ∧ iGrid k < iGrids ∧ iGrid (iBins - 1 - k) = iGrid k ∧ iDim 0 k = 1
  --> h3 : ∀ s < xSpaces, ∀ k < iBins, iDim s k ≤ iN ∧ iDim (xDual s) k = iDim s (iBins - 1 - k)
  --> h4 : ∀ k < iBins - 1, iT 0 k 0 0 = 1
  --> h5 : ∀ k < iBins - 1, ∀ s < xSpaces, ∀ i < iDim (xDual s) k, ∀ j < iDim (xDual s) (k + 1), iT (xDual s) k i j = iT s (iBins - 2 - k) j i
  --> h6 : ∀ k < iBins, ∀ n < xSize, xKind n ≠ 0 ∨ xA n = 0 ∨ xA n = 1 ∧ xCol n = xRow n ∧ ∀ d < iLen n k, ∀ i < iDim (xRow n) k, ∀ j < i, iA n k d i j = iA n k d j i
  --> h7 : ∀ n < xSize, cTyped n (cSort (4 * n)) (cSort (4 * n + 1)) (xA n) (xB n) = 0 ∧ (xKind n ≠ 1 ∨ xB n ≤ 16 ∧ ∀ i < xB n, xCoef (xA n + i) < xCoefs)
  simp only [cTyped, cUse, flag, -eq_self] at h7
  refine ⟨fun g hg => ?_, h1, h2, h3, h4, h5, h6, fun n hn => (h7 n hn).1⟩
  --> g : ℕ;  hg : g < Z.grids  ⊢ (Z.rule I g).Ok
  obtain ⟨a, b, c, d, e, f, r⟩ := r g hg
  --> a : 0 < cC;  b : 1 < cS;  c : cY g 0 = 0;  d : cY g 1 = 0;  e : 0 < cY g cS
  --> f : ∀ j < cS, cY g j ≤ cY g (j + 1)
  --> r : ∀ i < iNodes g, |iX g i| ≤ 1 ∧ 0 < iW g i ∧ iX g i = -iX g (iNodes g - 1 - i) ∧ iW g i = iW g (iNodes g - 1 - i) ∧ (∀ j < iNodes g, |iJ g i j| ≤ iW g j * (0.1 + if i = j ∨ iX g j ≤ iX g i then 1 else 0)) ∧ cSum g 1 i (-1) (iX g i) (cM g) ≤ cC1 g ∧ cSum g 2 i (iX g i) 1 (cK g) ≤ cC1 g
  simp only [forall_and, sum_eq] at r
  obtain ⟨e1, e2, e3, e4, e5, e6, e7⟩ := r
  --> r : ∀ g < iGrids, 0 < cC ∧ 1 < cS ∧ cY g 0 = 0 ∧ cY g 1 = 0 ∧ 0 < cY g cS ∧ (∀ j < cS, cY g j ≤ cY g (j + 1)) ∧ …
  --> e1 : ∀ x < iNodes g, |iX g x| ≤ 1;  e2 : ∀ x < iNodes g, 0 < iW g x
  --> e3 : ∀ x < iNodes g, iX g x = -iX g (iNodes g - 1 - x)
  --> e4 : ∀ x < iNodes g, iW g x = iW g (iNodes g - 1 - x)
  --> e5 : ∀ x < iNodes g, ∀ j < iNodes g, |iJ g x j| ≤ iW g j * (0.1 + if x = j ∨ iX g j ≤ iX g x then 1 else 0)
  --> e6 : ∀ x < iNodes g, dsum (iNodes g) (iX g) (fun j => if 1 = 0 then iW g j else if True then iJ g x j else iW g j * iJ g j x / iW g x) (-1) (iX g x) (cY g cS) (cM g) ≤ cC1 g
  --> e7 : ∀ x < iNodes g, dsum (iNodes g) (iX g) (fun j => if 2 = 0 then iW g j else if 2 = 1 then iJ g x j else iW g j * iJ g j x / iW g x) (iX g x) 1 (cY g cS) (cK g) ≤ cC1 g
  exact ⟨a, b, c, d, e, f, e1, e2, e3, e4, e5, e6, e7⟩

theorem pol_le {e u v p q} (he : e < xCoefs) (a : √p ≤ cVal u) (b : √q ≤ cVal v) : polyB C e √p √q ≤ cVal (cPoly e (xDeg e) u v (xDeg e + 1)) := by
  suffices H : ∀ n ≤ xDeg e + 1, ∑ i ∈ range n, √p ^ i * √q ^ (xDeg e - i) * cCoef e i ≤ cVal (cPoly e (xDeg e) u v n) from
    ((sum_div ..).trans (sum_congr rfl fun i _ => by rw [ite_eq_right_iff.2 fun z => by rw [z]; simp, cCoef]; ring)).trans_le (H _ le_rfl)
  --> ⊢ ∀ n ≤ xDeg e + 1, ∑ i ∈ range n, √p ^ i * √q ^ (xDeg e - i) * cCoef e i ≤ cVal (cPoly e (xDeg e) u v n)
  intro n l
  --> n : ℕ;  l : n ≤ xDeg e + 1
  induction n with
  --> l : 0 ≤ xDeg e + 1
  --> ⊢ ∑ i ∈ range 0, √p ^ i * √q ^ (xDeg e - i) * cCoef e i ≤ cVal (cPoly e (xDeg e) u v 0)
  | zero => exact val_nonneg _
  | succ n ih =>
    --> ih : n ≤ xDeg e + 1 → ∑ i ∈ range n, √p ^ i * √q ^ (xDeg e - i) * cCoef e i ≤ cVal (cPoly e (xDeg e) u v n)
    --> l : n + 1 ≤ xDeg e + 1
    --> ⊢ ∑ i ∈ range (n + 1), √p ^ i * √q ^ (xDeg e - i) * cCoef e i ≤ cVal (cPoly e (xDeg e) u v (n + 1))
    rw [sum_range_succ, cPoly, if_neg n.add_one_ne_zero, Nat.add_sub_cancel]
    --> ⊢ ∑ x ∈ range n, √p ^ x * √q ^ (xDeg e - x) * cCoef e x + √p ^ n * √q ^ (xDeg e - n) * cCoef e n ≤ cVal (cAdd (cPoly e (xDeg e) u v n) (cCoefLog e n + n * u + (xDeg e - n) * v - xDeg e * cOne))
    refine (add_le_add (ih (by omega)) ?_).trans (val_add h ..)
    --> ⊢ √p ^ n * √q ^ (xDeg e - n) * cCoef e n ≤ cVal (cCoefLog e n + n * u + (xDeg e - n) * v - xDeg e * cOne)
    have c := (facts% h cCoefLog).1 e he n l
    --> c : cCoef e n ≤ cVal (cCoefLog e n)
    unfold cVal at a b c
    --> a : √p ≤ Real.exp ((↑u - ↑cOne) / 8192);  b : √q ≤ Real.exp ((↑v - ↑cOne) / 8192)
    --> c : cCoef e n ≤ Real.exp ((↑(cCoefLog e n) - ↑cOne) / 8192)
    grw [c, a, b, ← Real.exp_nat_mul, ← Real.exp_nat_mul, ← Real.exp_add, ← Real.exp_add]
    --> ⊢ Real.exp (↑n * ((↑u - ↑cOne) / 8192) + ↑(xDeg e - n) * ((↑v - ↑cOne) / 8192) + (↑(cCoefLog e n) - ↑cOne) / 8192) ≤ …
    exact val_sub (by push_cast [Nat.le_of_lt_succ l]; /-> ⊢ ↑n * ((↑u - ↑cOne) / 8192) + (↑(xDeg e) - ↑n) * ((↑v - ↑cOne) / 8192) + (↑(cCoefLog e n) - ↑cOne) / 8192 = (↑(cCoefLog e n) + ↑n * ↑u + (↑(xDeg e) - ↑n) * ↑v - ↑(xDeg e) * ↑cOne - ↑cOne) / 8192 -/ ring)

theorem bins (k) (hk : k < iBins) : mBin k = 0 := by simpa using (facts% h cAll).1 (k + 1) (by simpa)

theorem all : (∀ n < xSize, ∀ k < iBins, ∀ p < cP, (∀ a < 3, cLargest (cB n k p a) < 2097151) ∧ (xRow n ≠ 0 ∨ cGet (cB n k p 0) 0 ≤ 1122304 + cOne)) ∧
    ∀ i < 18, ∑ k ∈ range iBins, iHalf k * (R k).intB (Z.ref I (xOut i) k) 3 (0, 0) 0 0 ≤ cErr i := by
  have := (facts% h cAll).1 0 (by simp)
  --> this : (if 0 = 0 then cAll else mBin (0 - 1)) = 0
  have e (r g) : turn r g 0 0 = g 0 0 := by unfold turn; /-> ⊢ (if r % 2 = 0 then g else gᵀ) 0 0 = g 0 0 -/ split <;> rfl
  simp only [cAll, if_true, flag, ker_eq] at this
  --> this : (∀ n < xSize, ∀ k < iBins, ∀ p < cP, (∀ a < 3, cLargest (cB n k p a) < 2097151) ∧ (xRow n ≠ 0 ∨ cGet (cB n k p 0) 0 ≤ 1122304 + cOne)) ∧ ∀ i < 18, ∑ x ∈ range iBins, iHalf x * ∑ x_1 ∈ range 3, ∑ x_2 ∈ range cC, ∑ x_3 ∈ range cS, (Z.rule I (iGrid x)).ker 3 (0, 0) x_1 (x_2, x_3) * cVal (cGet (cB (xOut i / 4) (cBin (xOut i) iBins x) (cPos x_1 (cBin (xOut i) cC x_2) x_3) 0) 0) ≤ cErr i
  simp only [Rule.intB, Matrix.sum_apply, Matrix.smul_apply, Cert.ref, e, Rule.sets, sum_product]
  --> ⊢ … ∧ ∀ i < 18, ∑ x ∈ range iBins, iHalf x * ∑ x_1 ∈ range 3, ∑ x_2 ∈ range (R x).C, ∑ x_3 ∈ range (R x).S, (R x).ker 3 (0, 0) x_1 (x_2, x_3) • mat (cB (xOut i / 4) (bin (xOut i) iBins x) (cPos x_1 (bin (xOut i) cC x_2) x_3)) 0 0 ≤ cErr i
  exact this

theorem le_cB (hn : n < xSize) (hk : k < iBins) (hp : p < cP) {g} (H : Row g (body n k p a (cInfo p % 8) (cInfo p / 8 % 64) (cInfo p / 512 % 64))) (b) :
    g b ≤ mat (cB n k p) a b := by
  rw [← cB_eq] at H
  --> H : Row g (cB n k p ↑a)
  have := ((all h).1 n hn k hk p hp).1 a a.2
  --> this : cLargest (cB n k p ↑a) < 2097151
  simp only [cLargest, max_lt_iff] at this
  --> this : cGet (cB n k p ↑a) 0 < 2097151 ∧ cGet (cB n k p ↑a) 1 < 2097151 ∧ cGet (cB n k p ↑a) 2 < 2097151
  exact H b (by fin_cases b; /-> ⊢ cGet (cB n k p ↑a) ↑((fun i => i) ⟨0, ⋯⟩) < 2097151 -/ exacts [this.1, this.2.1, this.2.2])

section
variable (hn : n < xSize) (l2 : cLeaf n ≠ 2) (l1 : cLeaf n ≠ 1) (e : xKind n = 4)
include hn l2 l1 e

theorem wall (hk : k < iBins - 1) (hp : p < 4) :
    Below (mat (fun b => if p < 2 then cB n k (cPos (3 * p) (cC - 1) 0) b else cB n (k + 1) (p - 2) b) * A.t (cSort (4 * n + 1 - p / 2)) k)ᵀ (mat (cB n (k + 1) p)) := by
  obtain ⟨P, B, W⟩ := (facts% h cWall).1
  --> P : 4 ≤ cP;  B : cBias = 4194304
  --> W : ∀ s < 4, ∀ k < iBins - 1, ∀ a < 3, ∀ b < 3, cWall s k a b < 2097151
  have σ : cSort (4 * n + 1 - p / 2) < 4 := by
    have := ((ok h).typed n hn).2.2.2
    simp [e, l1, l2] at this
    --> this : cSort (4 * n) < 4 ∧ cSort (4 * n + 1) < 4 ∧ cSpace (cSort (4 * n)) = xRow n ∧ cSpace (cSort (4 * n + 1)) = xCol n ∧ Z.Use n (xA n) (cSort (4 * n)) (cSort (4 * n + 1))
    interval_cases p <;> simp [this]
  refine fun a => le_cB h hn (by omega) (by omega) ?_
  --> a : Fin 3  ⊢ Row (… a) (body n (k + 1) p (↑a) (cInfo p % 8) (cInfo p / 8 % 64) (cInfo p / 512 % 64))
  simp +decide only [body, e, l1, l2, hp, if_true, if_false, and_false, k.add_one_ne_zero, Nat.add_sub_cancel]
  generalize cSort _ = τ at σ
  --> τ : ℕ;  σ : τ < 4
  --> ⊢ Row ((… * Matrix.of fun a b => cExp (cT τ k ↑a ↑b))ᵀ a) (cMul cOne (cPack (cWall τ k 0 ↑a) (cWall τ k 1 ↑a) (cWall τ k 2 ↑a)) 1 (if p < 2 then cB n k (cPos (3 * p) (cC - 1) 0) 0 else cB n (k + 1) (p - 2) 0) (if p < 2 then cB n k (cPos (3 * p) (cC - 1) 0) 1 else cB n (k + 1) (p - 2) 1) (if p < 2 then cB n k (cPos (3 * p) (cC - 1) 0) 2 else cB n (k + 1) (p - 2) 2))
  convert Row.mul h (g := fun b => cExp (cT τ k b a)) val_one.ge (fun _ => Real.exp_nonneg _) (fun b => ?_) 1
    fun b => if p < 2 then cB n k (cPos (3 * p) (cC - 1) 0) b else cB n (k + 1) (p - 2) b using 1
  --> ⊢ … a = 1 • (fun b => cExp (cT τ k ↑b ↑a)) ᵥ* turn 1 (mat fun b => if p < 2 then cB n k (cPos (3 * p) (cC - 1) 0) b else cB n (k + 1) (p - 2) b)
  · rw [one_smul]; ext; simp only [Matrix.transpose_apply, Matrix.mul_apply, mul_comm (mat _ _ _)]; /-> ⊢ ∑ x, Matrix.of (fun a b => cExp (cT τ k ↑a ↑b)) x a * mat (fun b => …) x✝ x = ((fun b => cExp (cT τ k ↑b ↑a)) ᵥ* …) x✝ -/ rfl
  --> b : Fin 3
  --> ⊢ (fun b => cExp (cT τ k ↑b ↑a)) b ≤ vec (cPack (cWall τ k 0 ↑a) (cWall τ k 1 ↑a) (cWall τ k 2 ↑a)) b
  · rw [vec, get_pack (cWall τ k · a), min_eq_left (W τ σ k hk b b.2 a a.2).le, cWall]
    --> ⊢ (fun b => cExp (cT τ k ↑b ↑a)) b ≤ cVal (cT τ k ↑b ↑a + cOne - cBias)
    exact val_sub (by push_cast [B]; /-> ⊢ ↑(cT τ k ↑b ↑a) / 8192 - 512 = (↑(cT τ k ↑b ↑a) + ↑cOne - 4194304 - ↑cOne) / 8192 -/ ring)

theorem integral (hk : k < iBins) (l : xA n / 4 < n) (v : (R k).Slot x s) :
    Below ((R k).nodB (fun _ => Z.start n k 0) (Z.start n k 1) x s + iHalf k • (R k).intB (Z.ref I (xA n) k) x s) (Z.B n k x s) := fun a b => by
  --> ⊢ ((R k).nodB (fun x => Z.start n k 0) (Z.start n k 1) x s + iHalf k • (R k).intB (Z.ref I (xA n) k) x s) a b ≤ Z.B n k x s a b
  obtain ⟨F, hF⟩ : ∃ F : ℕ × ℕ × ℕ → ℝ, ∀ q, F q = if q.1 = 3 then mat (cB n k (q.2.2 + 2)) a b else Z.ref I (xA n) k q.1 q.2 a b := ⟨_, fun _ => rfl⟩
  have F0 (q) : 0 ≤ F q := by rw [hF, ← row_eq l]; /-> ⊢ 0 ≤ if q.1 = 3 then mat (cB n k (q.2.2 + 2)) a b else vec (row n k (↑a) (xA n) q.1 q.2.1 q.2.2) b -/ split <;> exact val_nonneg _
  have one {P : ℕ × ℕ × ℕ → Prop} [DecidablePred P] {S} (r) {z} (e : F r = z) (u : ∀ q, P q → q = r) : ∑ q ∈ S, (if P q then 1 else 0) * F q ≤ z := by
    simpa [sum_filter, e] using sum_le_sum_of_subset_of_nonneg (s := S.filter P) (t := {r}) (fun q m => mem_singleton.2 (u q (mem_filter.1 m).2)) fun q _ _ => F0 q
  have run (p) (hp : p < cP) : ∑ q ∈ range 4 ×ˢ (R k).sets, cD q.1 q.2.1 q.2.2 (iGrid k) p * F q ≤ mat (cB n k p) a b := by
    induction p using Nat.strong_induction_on with | _ p ih
    --> ih : ∀ m < p, m < cP → ∑ q ∈ range 4 ×ˢ (R k).sets, cD q.1 q.2.1 q.2.2 (iGrid k) m * F q ≤ mat (cB n k m) a b
    simp only [cD.eq_def _ _ _ _ p]
    --> ⊢ ∑ x ∈ range 4 ×ˢ (R k).sets, (if p < 4 then if x.1 = 3 ∧ x.2.1 = 0 ∧ x.2.2 + 2 = p then 1 else 0 else ∑ x_1 ∈ range (min (cInfo p / 32768) 16), cCoVal (iGrid k) p x_1 * if 2 < cSrc p x_1 % 8 then if cSrc p x_1 / 8 < p then cD x.1 x.2.1 x.2.2 (iGrid k) (cSrc p x_1 / 8) else 0 else if x.1 = cSrc p x_1 % 8 ∧ x.2.1 = cSrc p x_1 / 8 % 64 ∧ x.2.2 = cSrc p x_1 / 512 then 1 else 0) * F x ≤ mat (cB n k p) a b
    by_cases c : p < 4 <;> simp only [c, if_true, if_false]
    --> c : p < 4
    --> ⊢ ∑ x ∈ range 4 ×ˢ (R k).sets, (if x.1 = 3 ∧ x.2.1 = 0 ∧ x.2.2 + 2 = p then 1 else 0) * F x ≤ mat (cB n k p) a b
    · by_cases d : 2 ≤ p
      --> d : 2 ≤ p
      · exact one (3, 0, p - 2) (by simp [hF, d]) (by clear * -; /-> ⊢ ∀ (q : ℕ × ℕ × ℕ), q.1 = 3 ∧ q.2.1 = 0 ∧ q.2.2 + 2 = p → q = (3, 0, p - 2) -/ grind)
      --> d : ¬2 ≤ p
      · exact (sum_eq_zero fun _ _ => by rw [if_neg (by omega), zero_mul]).trans_le (val_nonneg _)
    --> c : ¬p < 4
    --> ⊢ ∑ x ∈ range 4 ×ˢ (R k).sets, (∑ x_1 ∈ range (min (cInfo p / 32768) 16), …) * F x ≤ mat (cB n k p) a b
    refine le_trans ?_ (le_cB h hn hk hp (g := ∑ i ∈ range (min (cInfo p / 32768) 16), cCoVal (iGrid k) p i • vec (src n k p a (cSrc p i))) ?_ b)
    --> ⊢ … ≤ (∑ i ∈ range (min (cInfo p / 32768) 16), cCoVal (iGrid k) p i • vec (src n k p (↑a) (cSrc p i))) b
    · simp only [sum_mul, sum_comm (t := range _), mul_assoc, ← mul_sum, Finset.sum_apply]
      --> ⊢ ∑ x ∈ range (min (cInfo p / 32768) 16), cCoVal (iGrid k) p x * ∑ i ∈ range 4 ×ˢ (R k).sets, (if 2 < cSrc p x % 8 then if cSrc p x / 8 < p then cD i.1 i.2.1 i.2.2 (iGrid k) (cSrc p x / 8) else 0 else if i.1 = cSrc p x % 8 ∧ i.2.1 = cSrc p x / 8 % 64 ∧ i.2.2 = cSrc p x / 512 then 1 else 0) * F i ≤ ∑ c ∈ range (min (cInfo p / 32768) 16), (cCoVal (iGrid k) p c • vec (src n k p (↑a) (cSrc p c))) b
      refine sum_le_sum fun i _ => mul_le_mul_of_nonneg_left ?_ (val_nonneg _)
      --> i : ℕ;  x✝ : i ∈ range (min (cInfo p / 32768) 16)
      --> ⊢ ∑ i_1 ∈ range 4 ×ˢ (R k).sets, (if 2 < cSrc p i % 8 then if cSrc p i / 8 < p then cD i_1.1 i_1.2.1 i_1.2.2 (iGrid k) (cSrc p i / 8) else 0 else if i_1.1 = cSrc p i % 8 ∧ i_1.2.1 = cSrc p i / 8 % 64 ∧ i_1.2.2 = cSrc p i / 512 then 1 else 0) * F i_1 ≤ vec (src n k p (↑a) (cSrc p i)) b
      generalize cSrc p i = q
      --> q : ℕ
      --> ⊢ ∑ i ∈ range 4 ×ˢ (R k).sets, (if 2 < q % 8 then if q / 8 < p then cD i.1 i.2.1 i.2.2 (iGrid k) (q / 8) else 0 else if i.1 = q % 8 ∧ i.2.1 = q / 8 % 64 ∧ i.2.2 = q / 512 then 1 else 0) * F i ≤ vec (src n k p (↑a) q) b
      unfold src
      --> ⊢ … ≤ vec (if 2 < q % 8 then if q / 8 < p then cB n k (q / 8) ↑a else 0 else row n k (↑a) (xA n) (q % 8) (q / 8 % 64) (q / 512)) b
      split_ifs with u w
      --> u : 2 < q % 8;  w : q / 8 < p
      --> ⊢ ∑ x ∈ range 4 ×ˢ (R k).sets, cD x.1 x.2.1 x.2.2 (iGrid k) (q / 8) * F x ≤ vec (cB n k (q / 8) ↑a) b
      · exact ih _ w (w.trans hp)
      --> u : 2 < q % 8;  w : ¬q / 8 < p  ⊢ ∑ x ∈ range 4 ×ˢ (R k).sets, 0 * F x ≤ vec 0 b
      · exact le_trans (by simp) (val_nonneg _)
      --> u : ¬2 < q % 8
      --> ⊢ ∑ x ∈ range 4 ×ˢ (R k).sets, (if x.1 = q % 8 ∧ x.2.1 = q / 8 % 64 ∧ x.2.2 = q / 512 then 1 else 0) * F x ≤ vec (row n k (↑a) (xA n) (q % 8) (q / 8 % 64) (q / 512)) b
      · exact one (q % 8, q / 8 % 64, q / 512) (by rw [hF, if_neg (by omega), row_eq l]) (by clear * -; /-> ⊢ ∀ (q_1 : ℕ × ℕ × ℕ), q_1.1 = q % 8 ∧ q_1.2.1 = q / 8 % 64 ∧ q_1.2.2 = q / 512 → q_1 = (q % 8, q / 8 % 64, q / 512) -/ grind)
    --> ⊢ Row (∑ i ∈ range (min (cInfo p / 32768) 16), cCoVal (iGrid k) p i • vec (src n k p (↑a) (cSrc p i))) (body n k p (↑a) (cInfo p % 8) (cInfo p / 8 % 64) (cInfo p / 512 % 64))
    · simp +decide only [body, e, l1, l2, c, if_false, and_false]
      --> ⊢ Row … (fold (min (cInfo p / 32768) 16) (fun e => cScale (cCo (iGrid k) p e) (src n k p (↑a) (cSrc p e))) 16 0)
      exact .sum h (min_le_right ..) fun _ _ => .scale le_rfl
  refine le_trans (le_of_eq_of_le ?_ (sum_le_sum fun q m => mul_le_mul_of_nonneg_right (b := if q.1 = 3 then if q.2.1 = 0 ∧ q.2.2 = min x 1 then
    (R k).wt x s else 0 else iHalf k * cKer (iGrid k) x s.1 s.2 q.1 q.2.1 q.2.2) ?_ (F0 q))) (run _ (slot v (facts% h cPos).1).2.1)
  --> ⊢ … = ∑ i ∈ range 4 ×ˢ (R k).sets, (if i.1 = 3 then if i.2.1 = 0 ∧ i.2.2 = min x 1 then (R k).wt x s else 0 else iHalf k * cKer (iGrid k) x s.1 s.2 i.1 i.2.1 i.2.2) * F i
  · have o := (ok h).ok hk
    --> o : (Z.rule I (I.grid k)).Ok
    rw [sum_product, sum_range_succ, sum_eq_single_of_mem (s := (R k).sets) (0, min x 1) (Rule.mem_sets.2 ⟨o.C_pos, min_lt_of_right_lt o.S_gt⟩)
      fun q _ u => by rw [if_pos rfl, if_neg (mt Prod.ext_iff.2 u), zero_mul], Matrix.add_apply, add_comm]
    refine congrArg₂ _ ?_ ?_
    --> ⊢ (iHalf k • (R k).intB (Z.ref I (xA n) k) x s) a b = ∑ x_1 ∈ range 3, ∑ y ∈ (R k).sets, (if (x_1, y).1 = 3 then if (x_1, y).2.1 = 0 ∧ (x_1, y).2.2 = min x 1 then (R k).wt x s else 0 else iHalf k * cKer (iGrid k) x s.1 s.2 (x_1, y).1 (x_1, y).2.1 (x_1, y).2.2) * F (x_1, y)
    · simp only [Rule.intB, Matrix.sum_apply, Matrix.smul_apply, smul_eq_mul, mul_sum]
      --> ⊢ ∑ x_1 ∈ range 3, ∑ i ∈ (R k).sets, iHalf k * ((R k).ker x s x_1 i * Z.ref I (xA n) k x_1 i a b) = ∑ x_1 ∈ range 3, ∑ x_2 ∈ (R k).sets, (if x_1 = 3 then if x_2.1 = 0 ∧ x_2.2 = min x 1 then (R k).wt x s else 0 else iHalf k * cKer (iGrid k) x s.1 s.2 x_1 x_2.1 x_2.2) * F (x_1, x_2)
      exact sum_congr rfl fun y m => by simp only [hF, (mem_range.1 m).ne, if_false, ker_eq, mul_assoc]
    --> ⊢ (R k).nodB (fun x => Z.start n k 0) (Z.start n k 1) x s a b = (if (3, 0, min x 1).1 = 3 then if (3, 0, min x 1).2.1 = 0 ∧ (3, 0, min x 1).2.2 = min x 1 then (R k).wt x s else 0 else iHalf k * cKer (iGrid k) x s.1 s.2 (3, 0, min x 1).1 (3, 0, min x 1).2.1 (3, 0, min x 1).2.2) * F (3, 0, min x 1)
    · cases x <;> simp [hF, Rule.nodB]
  --> q : ℕ × ℕ × ℕ;  m : q ∈ range 4 ×ˢ (R k).sets
  --> ⊢ (if q.1 = 3 then if q.2.1 = 0 ∧ q.2.2 = min x 1 then (R k).wt x s else 0 else iHalf k * cKer (iGrid k) x s.1 s.2 q.1 q.2.1 q.2.2) ≤ cD q.1 q.2.1 q.2.2 (iGrid k) (cPos x s.1 s.2)
  · simp only [mem_product, mem_range, Rule.mem_sets] at m
    --> m : q.1 < 4 ∧ q.2.1 < (R k).C ∧ q.2.2 < (R k).S
    exact slot v (flag.1 ((facts% h cUnit).1 k hk _ m.1 _ m.2.1 _ m.2.2))

end

theorem table : Z.Table I C where
  zero _ _ _ _ := val_nonneg _
  wall n hn l2 l1 e k hk p hp a b := by
    --> ⊢ ((Z.t (Z.sort (4 * n)) k)ᵀ * Z.B n k (3 * p) (Z.C - 1, 0) * Z.t (Z.sort (4 * n + 1)) k) a b ≤ Z.start n (k + 1) p a b
    have u := wall h hn l2 l1 e hk (p := p) (by omega)
    --> u : Below ((mat fun b => if p < 2 then cB n k (cPos (3 * p) (cC - 1) 0) b else cB n (k + 1) (p - 2) b) * A.t (cSort (4 * n + 1 - p / 2)) k)ᵀ (mat (cB n (k + 1) p))
    have v := wall h hn l2 l1 e hk (p := p + 2) (by omega)
    --> v : Below ((mat fun b => if p + 2 < 2 then cB n k (cPos (3 * (p + 2)) (cC - 1) 0) b else cB n (k + 1) (p + 2 - 2) b) * A.t (cSort (4 * n + 1 - (p + 2) / 2)) k)ᵀ (mat (cB n (k + 1) (p + 2)))
    simp only [hp, if_true, if_neg (show ¬p + 2 < 2 by omega), Nat.div_eq_of_lt hp, p.add_div_right two_pos] at u v
    --> u : Below ((mat fun b => cB n k (cPos (3 * p) (cC - 1) 0) b) * Matrix.of fun a b => cExp (cT (cSort (4 * n + 1 - 0)) k ↑a ↑b))ᵀ (mat (cB n (k + 1) p))
    --> v : Below ((mat fun b => cB n (k + 1) (p + 2 - 2) b) * Matrix.of fun a b => cExp (cT (cSort (4 * n + 1 - (0 + 1))) k ↑a ↑b))ᵀ (mat (cB n (k + 1) (p + 2)))
    rw [Matrix.mul_assoc]
    --> ⊢ ((Z.t (Z.sort (4 * n)) k)ᵀ * (Z.B n k (3 * p) (Z.C - 1, 0) * Z.t (Z.sort (4 * n + 1)) k)) a b ≤ Z.start n (k + 1) p a b
    refine le_trans ?_ (v a b)
    --> ⊢ … ≤ ((mat fun b => cB n (k + 1) (p + 2 - 2) b) * Matrix.of fun a b => cExp (cT (cSort (4 * n + 1 - (0 + 1))) k ↑a ↑b))ᵀ a b
    rw [Matrix.transpose_apply, Matrix.mul_apply, Matrix.mul_apply]
    --> ⊢ ∑ j, (Z.t (Z.sort (4 * n)) k)ᵀ a j * … j b ≤ ∑ j, mat (fun b => cB n (k + 1) (p + 2 - 2) b) b j * Matrix.of (fun a b => …) j a
    exact sum_le_sum fun c _ => (mul_comm ..).trans_le (mul_le_mul_of_nonneg_right (u b c) (Real.exp_nonneg _))
  step n hn (l2 : cLeaf n ≠ 2) k hk x (hx : x < 3 ∨ xKind n = 4) s v := by
    --> ⊢ Below (Z.step I C n k x s) (Z.B n k x s)
    obtain ⟨p4, hp, e1, e2, e3⟩ := slot v (facts% h cPos).1
    --> p4 : 4 ≤ cPos x s.1 s.2;  hp : cPos x s.1 s.2 < cP;  e1 : cInfo (cPos x s.1 s.2) % 8 = x
    --> e2 : cInfo (cPos x s.1 s.2) / 8 % 64 = s.1;  e3 : cInfo (cPos x s.1 s.2) / 512 % 64 = s.2
    obtain ⟨pol, nod⟩ := (facts% h cRadLog).1 k hk _ (Rule.mem_sets.1 v.2.1).1 _ (Rule.mem_sets.1 v.2.1).2
    --> pol : ∀ e < 2, cRad k s.1 s.2 e ≤ cVal (cRadLog k s.1 s.2 e)
    --> nod : ∀ x < 4, cWt (iGrid k) x s.1 s.2 ≤ cVal (cNod k x s.1 s.2)
    replace nod : (R k).wt x s ≤ _ := nod x v.1
    --> nod : (R k).wt x s ≤ cVal (cNod k x s.1 s.2)
    have go {g : Exact.Mat 3} (H : ∀ a : Fin 3, Row (g a) (body n k (cPos x s.1 s.2) a x s.1 s.2)) : Below g (Z.B n k x s) :=
      fun a => le_cB h hn hk hp (by rw [e1, e2, e3]; /-> g : Exact.Mat 3;  H : ∀ (a : Fin 3), Row (g a) (body n k (cPos x s.1 s.2) (↑a) x s.1 s.2);  a : Fin 3  ⊢ Row (g a) (body n k (cPos x s.1 s.2) (↑a) x s.1 s.2) -/ exact H a)
    have t := ((ok h).typed n hn).2.2.2.resolve_left l2
    simp only [body, if_neg (show ¬(cLeaf n = 2 ∨ 2 < x ∧ xKind n ≠ 4) by omega), if_neg p4.not_gt] at go
    by_cases l1 : cLeaf n = 1 <;> simp only [Cert.step, l1, if_true, if_false, false_or] at go t ⊢
    --> l1 : cLeaf n = 1
    --> go : ∀ {g : Exact.Mat 3}, (∀ (a : Fin 3), Row (g a) (cPack ((cNod k x s.1 s.2 + if x = 0 then cMu n k s.1 s.2 (↑a) 0 else cEta n k) - cBias) ((cNod k x s.1 s.2 + if x = 0 then cMu n k s.1 s.2 (↑a) 1 else cEta n k) - cBias) ((cNod k x s.1 s.2 + if x = 0 then cMu n k s.1 s.2 (↑a) 2 else cEta n k) - cBias))) → Below g (mat (cB n k (cPos x s.1 s.2)))
    --> ⊢ Below ((Z.rule I (iGrid k)).nodB (fun s => Matrix.of fun a b => cExp (cMu n k s.1 s.2 ↑a ↑b)) (Matrix.of fun x x_1 => cExp (cEta n k)) x s) (mat (cB n k (cPos x s.1 s.2)))
    · refine go fun a => .pack (fun b => cNod k x s.1 s.2 + (if x = 0 then cMu n k s.1 s.2 a b else cEta n k) - cBias) fun b => ?_
      --> a b : Fin 3
      --> ⊢ (Z.rule I (iGrid k)).nodB … … x s a b ≤ cVal ((cNod k x s.1 s.2 + if x = 0 then cMu n k s.1 s.2 ↑a ↑b else cEta n k) - cBias)
      unfold Rule.nodB
      --> ⊢ ((Z.rule I (iGrid k)).wt x s • if x = 0 then … s else Matrix.of fun x x_1 => cExp (cEta n k)) a b ≤ …
      split <;> exact (mul_le_mul_of_nonneg_right nod (Real.exp_nonneg _)).trans ((Real.exp_add ..).ge.trans (val_sub (by push_cast [(facts% h cWall).1.2.1]; ring)))
    --> l1 : ¬cLeaf n = 1  ⊢ (long)
    obtain ⟨e, u⟩ | ⟨e, d, u, w⟩ | ⟨e, u⟩ : _ ∨ xKind n / 2 = 1 ∧ xKind n ≠ 1 ∧ xA n / 4 < n ∧ xB n / 4 < n ∨ xKind n = 4 ∧ xA n / 4 < n :=
      t.imp_right (by clear * -; unfold Cert.Use; omega)
    --> e : xKind n = 1;  u : ∀ i < xB n, Z.Use n (xTerm (xA n + i)) (cSort (4 * n)) (cSort (4 * n + 1))
    --> ⊢ (long)
    · simp +decide only [e, if_true, if_false] at go ⊢
      --> go : ∀ {g : Exact.Mat 3}, (∀ (a : Fin 3), Row (g a) (fold (xB n) (fun e => cScale (cPol (xCoef (xA n + e)) k s.1 s.2) (row n k (↑a) (xTerm (xA n + e)) x s.1 s.2)) 16 0)) → Below g (mat (cB n k (cPos x s.1 s.2)))
      --> ⊢ Below (∑ x_1 ∈ range (xB n), Z.pol I C (xCoef (xA n + x_1)) k s • Z.ref I (xTerm (xA n + x_1)) k x s) (mat (cB n k (cPos x s.1 s.2)))
      obtain ⟨l, c⟩ := ((facts% h cTyped).1 n hn).2.neg_resolve_left e
      --> l : xB n ≤ 16;  c : ∀ i < xB n, xCoef (xA n + i) < xCoefs
      refine go fun a => ?_
      --> a : Fin 3
      --> ⊢ Row (… a) (fold (xB n) (fun e => cScale (cPol (xCoef (xA n + e)) k s.1 s.2) (row n k (↑a) (xTerm (xA n + e)) x s.1 s.2)) 16 0)
      have key {g : ℕ → Exact.Mat 3} {S w} (H : Row (∑ i ∈ S, g i a) w) : Row ((∑ i ∈ S, g i) a) w := fun b l => by
        --> g : ℕ → Exact.Mat 3;  S : Finset ℕ;  w : ℕ;  H : Row (∑ i ∈ S, g i a) w;  b : Fin 3
        --> l : cGet w ↑b < 2097151  ⊢ (∑ i ∈ S, g i) a b ≤ vec w b
        simpa only [Matrix.sum_apply, Finset.sum_apply] using H b l
      refine key (.sum h l fun i hi => ?_)
      --> i : ℕ;  hi : i < xB n
      --> ⊢ Row ((Z.pol I C (xCoef (xA n + i)) k s • Z.ref I (xTerm (xA n + i)) k x s) a) (cScale (cPol (xCoef (xA n + i)) k s.1 s.2) (row n k (↑a) (xTerm (xA n + i)) x s.1 s.2))
      convert Row.scale (c := Z.pol I C (xCoef (xA n + i)) k s) _ using 1
      --> ⊢ … a = Z.pol I C (xCoef (xA n + i)) k s • vec …
      · rw [row_eq (u i hi).1]; /-> ⊢ … = Z.pol I C (xCoef (xA n + i)) k s • Z.ref I (xTerm (xA n + i)) k x (s.1, s.2) a -/ rfl
      --> ⊢ Z.pol I C (xCoef (xA n + i)) k s ≤ cVal (cPol (xCoef (xA n + i)) k s.1 s.2)
      · exact (pol_eq ..).trans_le (pol_le h (c i hi) (pol 0 two_pos) (pol 1 one_lt_two))
    --> e : xKind n / 2 = 1;  d : xKind n ≠ 1;  u : xA n / 4 < n;  w : xB n / 4 < n  ⊢ (long)
    · simp only [e, d, if_true, if_false] at go ⊢
      --> ⊢ Below ((Z.rule I (iGrid k)).mulB (fun g h => if xKind n = 2 then g * h else Matrix.single 0 0 (g * h).trace) (Z.ref I (xA n) k) (Z.ref I (xB n) k) x s) (mat (cB n k (cPos x s.1 s.2)))
      simp only [Rule.mulB, ref_eq u, ref_eq w, ← op.eq_1]
      refine go fun a => ?_
      --> a : Fin 3  ⊢ (long)
      by_cases c : xKind n = 3 ∧ (a : ℕ) ≠ 0
      --> c : xKind n = 3 ∧ ↑a ≠ 0  ⊢ (long)
      · convert Row.zero
        --> ⊢ (op (xKind n) (turn (xA n) (mat (word n k (xA n) 0 s.1 s.2))) (turn (xB n) (mat (word n k (xB n) x s.1 s.2))) + if x = 0 then 0 else op (xKind n) (turn (xA n) (mat (word n k (xA n) x s.1 s.2))) (turn (xB n) (mat (word n k (xB n) 0 s.1 s.2))) + (Z.rule I (iGrid k)).wt x s • op (xKind n) (turn (xA n) (mat (word n k (xA n) 1 s.1 s.2))) (turn (xB n) (mat (word n k (xB n) 1 s.1 s.2)))) a = 0
        ext b
        --> b : Fin 3
        --> ⊢ (op (xKind n) (turn (xA n) (mat (word n k (xA n) 0 s.1 s.2))) (turn (xB n) (mat (word n k (xB n) x s.1 s.2))) + if x = 0 then 0 else op (xKind n) (turn (xA n) (mat (word n k (xA n) x s.1 s.2))) (turn (xB n) (mat (word n k (xB n) 0 s.1 s.2))) + (Z.rule I (iGrid k)).wt x s • op (xKind n) (turn (xA n) (mat (word n k (xA n) 1 s.1 s.2))) (turn (xB n) (mat (word n k (xB n) 1 s.1 s.2)))) a b = 0 b
        have : 0 ≠ a := by omega
        split <;> simp [op, c.1, this]
      --> c : ¬(xKind n = 3 ∧ ↑a ≠ 0)  ⊢ (long)
      have one {r u t v} := @Row.prod _ _ h (xKind n) r u t v a val_one.ge
      --> one : ∀ {r : ℕ} {u : ℕ → ℕ} {t : ℕ} {v : ℕ → ℕ}, Row ((1 • op (xKind n) (turn r (mat u)) (turn t (mat v))) a) (prod (xKind n) (↑a) cOne r u t v)
      --> ⊢ (long)
      simp only [one_smul] at one
      --> one : ∀ {r : ℕ} {u : ℕ → ℕ} {t : ℕ} {v : ℕ → ℕ}, Row (op (xKind n) (turn r (mat u)) (turn t (mat v)) a) (prod (xKind n) (↑a) cOne r u t v)
      --> ⊢ (long)
      rw [if_neg c]
      refine .plus h one ?_
      split_ifs with x0 j0
      --> x0 : x = 0  ⊢ Row (0 a) 0
      exacts [.zero, .plus h one (.prod h nod), .plus h one (by
        --> x0 : ¬x = 0;  j0 : ¬s.2 = 0
        --> ⊢ Row (((Z.rule I (iGrid k)).wt x s • op (xKind n) (turn (xA n) (mat (word n k (xA n) 1 s.1 s.2))) (turn (xB n) (mat (word n k (xB n) 1 s.1 s.2)))) a) 0
        obtain ⟨_, -, _, -⟩ := v
        --> left✝¹ : x < 4;  left✝ : x % 2 = 0 ∨ s.2 = 0
        simp only [Rule.wt, Rule.W, Rule.At, j0, show x = 2 by omega, if_true, false_and, if_false, sum_const_zero, zero_smul]; /-> ⊢ Row (0 a) 0 -/ exact .zero)]
    --> e : xKind n = 4;  u : xA n / 4 < n  ⊢ (long)
    · simp +decide only [e, if_false]
      --> ⊢ Below ((Z.rule I (iGrid k)).nodB (fun x => mat (cB n k (0 + 2))) (mat (cB n k (1 + 2))) x s + iHalf k • (Z.rule I (iGrid k)).intB (Z.ref I (xA n) k) x s) (mat (cB n k (cPos x s.1 s.2)))
      exact integral h hn l2 l1 e hk u v

variable [NeZero iN] [Bend]

theorem valid : C.Valid (I.bent C iN) := (ok h).valid

variable (w : C.Wf) {M} (m : Band.Norms (N := iN) I C A M)
include w m

theorem output (i) (hi : i < 18) : |I.output C iN i - C.output (I.bent C iN) i| ≤ cErr i :=
  ((ok h).output m (table h) w (flag.1 ((facts% h cUse).1 i hi))).trans ((all h).2 i hi)

theorem bound (n) (hn : n < xSize) (r : xRow n = 0) (k) (hk : k < iBins) (i) (hi : i < iNodes (iGrid k)) : |I.val C iN n k i 0 0| ≤ 2 ^ 200 := by
  refine ((ok h).bound m (table h) w hn r hk hi fun x s v => Real.exp_le_exp.2 ?_).trans (facts% h cInc).1.2
  --> x : ℕ;  s : ℕ × ℕ;  v : (Z.rule I (I.grid k)).Slot x s
  --> ⊢ (↑(cGet (cB n k (cPos x s.1 s.2) ↑0) ↑0) - ↑cOne) / 8192 ≤ 137
  have := ((all h).1 n hn k hk _ (slot v (facts% h cPos).1).2.1).2.neg_resolve_left r
  --> this : cGet (cB n k (cPos x s.1 s.2) 0) 0 ≤ 1122304 + cOne
  rify at this
  --> this : ↑(cGet (cB n k (cPos x s.1 s.2) 0) 0) ≤ 1122304 + ↑cOne
  simp only [Fin.val_zero]
  --> ⊢ (↑(cGet (cB n k (cPos x s.1 s.2) 0) 0) - ↑cOne) / 8192 ≤ 137
  linarith

end
end Maj.Run
end

section -- Plus.Space
/-! Bounded functions as an inner product space, and a ring of kernels with two defects. -/
set_option maxHeartbeats 200000

namespace Plus
open Temple Exact MeasureTheory Finset RealInnerProductSpace
noncomputable section

section
variable {E : Type} [SeminormedAddCommGroup E] [InnerProductSpace ℝ E] (A : ℕ → E →ₗ[ℝ] E) (w : ℕ → E) (θ δ : ℝ)

/-- `w 0` is nearly the top eigenvector of `A 0`, and `w a` is nearly `A 0 ⋯ A 0 A 1 (w 0)`. -/
structure Orbit : Prop where
  symm : (A 0).IsSymmetric
  unit : ‖w 0‖ = 1
  small : 0 ≤ θ ∧ θ ≤ 0.54 ∧ δ ≤ 1e-6
  rest : ∀ v, ‖A 0 v - ⟪w 0, v⟫ • w 0‖ ≤ θ * ‖v‖
  le : ∀ t < 2, ∀ v, ‖A (t + 1) v‖ ≤ ‖v‖
  fix : ‖A 0 (w 0) - w 0‖ ≤ δ
  miss : ∑ a ∈ range 64, ‖A (1 - a) (w a) - w (a + 1)‖ ≤ 100 * δ

variable {A w θ δ}

theorem norm_split {r : E} (h : ‖r‖ = 1) (v : E) : ‖v‖ ^ 2 = |⟪r, v⟫| ^ 2 + ‖v - ⟪r, v⟫ • r‖ ^ 2 := by
  simp [norm_sub_sq_real, inner_smul_right, norm_smul, h, real_inner_comm]
  --> ⊢ ‖v‖ ^ 2 = ⟪r, v⟫ ^ 2 + (‖v‖ ^ 2 - 2 * (⟪r, v⟫ * ⟪r, v⟫) + ⟪r, v⟫ ^ 2)
  ring

theorem norm_rest {r : E} (h : ‖r‖ = 1) (v : E) : ‖v - ⟪r, v⟫ • r‖ ≤ ‖v‖ :=
  le_of_sq_le_sq (by simp [norm_split h v, sq_nonneg]) (norm_nonneg _)

namespace Orbit
variable (h : Orbit A w θ δ)
include h

theorem pos : 0 ≤ δ := (norm_nonneg _).trans h.fix

theorem part {a : ℕ} (ha : a ≤ 64) : ∑ a ∈ range a, ‖A (1 - a) (w a) - w (a + 1)‖ ≤ 100 * δ :=
  (sum_le_sum_of_subset_of_nonneg (range_mono ha) (by simp)).trans h.miss

theorem along (v : E) : |⟪w 0, A 0 v⟫ - ⟪w 0, v⟫| ≤ δ * ‖v‖ := by
  grw [← h.symm _ _, ← inner_sub_left, abs_real_inner_le_norm, h.fix]

theorem coef (v : E) : |⟪w 0, v⟫| ≤ ‖v‖ := by grw [abs_real_inner_le_norm, h.unit, one_mul]

theorem across (v : E) : ‖A 0 v - ⟪w 0, A 0 v⟫ • w 0‖ ≤ θ * ‖v - ⟪w 0, v⟫ • w 0‖ + 2 * δ * ‖v‖ := by
  have k := norm_sub_le_of_le (norm_add_le_of_le (h.rest (v - ⟪w 0, v⟫ • w 0)) (norm_smul_le ⟪w 0, v⟫ (A 0 (w 0) - w 0)))
    (norm_smul_le (⟪w 0, A 0 v⟫ - ⟪w 0, v⟫) (w 0))
  --> k : ‖(A 0) (v - ⟪w 0, v⟫ • w 0) - ⟪w 0, v - ⟪w 0, v⟫ • w 0⟫ • w 0 + ⟪w 0, v⟫ • ((A 0) (w 0) - w 0) - (⟪w 0, (A 0) v⟫ - ⟪w 0, v⟫) • w 0‖ ≤ θ * ‖v - ⟪w 0, v⟫ • w 0‖ + ‖⟪w 0, v⟫‖ * ‖(A 0) (w 0) - w 0‖ + ‖⟪w 0, (A 0) v⟫ - ⟪w 0, v⟫‖ * ‖w 0‖
  grw [Real.norm_eq_abs, Real.norm_eq_abs, h.along, h.coef, h.fix, h.unit] at k
  --> k : … ≤ θ * ‖v - ⟪w 0, v⟫ • w 0‖ + ‖v‖ * δ + δ * ‖v‖ * 1
  refine le_trans (congrArg norm ?_).le (k.trans_eq (by ring))
  --> ⊢ (A 0) v - ⟪w 0, (A 0) v⟫ • w 0 = (A 0) (v - ⟪w 0, v⟫ • w 0) - ⟪w 0, v - ⟪w 0, v⟫ • w 0⟫ • w 0 + ⟪w 0, v⟫ • ((A 0) (w 0) - w 0) - (⟪w 0, (A 0) v⟫ - ⟪w 0, v⟫) • w 0
  simp [inner_sub_right, inner_smul_right, h.unit]
  --> ⊢ (A 0) v - ⟪w 0, (A 0) v⟫ • w 0 = (A 0) v - ⟪w 0, v⟫ • (A 0) (w 0) + ⟪w 0, v⟫ • ((A 0) (w 0) - w 0) - (⟪w 0, (A 0) v⟫ - ⟪w 0, v⟫) • w 0
  module

theorem norm_le {t : ℕ} (ht : t < 3) (v : E) : ‖A t v‖ ≤ 1.000003 * ‖v‖ := by
  obtain _ | t := t
  --> ht : 0 < 3  ⊢ ‖(A 0) v‖ ≤ 1.000003 * ‖v‖
  · obtain ⟨-, a, b⟩ := h.small
    --> a : θ ≤ 0.54;  b : δ ≤ 1e-6
    have c := h.across v
    --> c : ‖(A 0) v - ⟪w 0, (A 0) v⟫ • w 0‖ ≤ θ * ‖v - ⟪w 0, v⟫ • w 0‖ + 2 * δ * ‖v‖
    have d := sub_le_iff_le_add.1 ((abs_sub_abs_le_abs_sub _ _).trans (h.along v))
    --> d : |⟪w 0, (A 0) v⟫| ≤ δ * ‖v‖ + |⟪w 0, v⟫|
    grw [b] at c d
    --> c : ‖(A 0) v - ⟪w 0, (A 0) v⟫ • w 0‖ ≤ θ * ‖v - ⟪w 0, v⟫ • w 0‖ + 2 * 1e-6 * ‖v‖
    --> d : |⟪w 0, (A 0) v⟫| ≤ 1e-6 * ‖v‖ + |⟪w 0, v⟫|
    grw [show θ ≤ 1 by linarith only [a]] at c
    --> c : ‖(A 0) v - ⟪w 0, (A 0) v⟫ • w 0‖ ≤ 1 * ‖v - ⟪w 0, v⟫ • w 0‖ + 2 * 1e-6 * ‖v‖
    refine le_of_sq_le_sq ?_ (by positivity)
    --> ⊢ ‖(A 0) v‖ ^ 2 ≤ (1.000003 * ‖v‖) ^ 2
    grw [norm_split h.unit, c, d]
    --> ⊢ (1e-6 * ‖v‖ + |⟪w 0, v⟫|) ^ 2 + (1 * ‖v - ⟪w 0, v⟫ • w 0‖ + 2 * 1e-6 * ‖v‖) ^ 2 ≤ (1.000003 * ‖v‖) ^ 2
    linear_combination -norm_split h.unit v + 2e-6 * ‖v‖ * (h.coef v + 2 * norm_rest h.unit v) + 4e-12 * sq_nonneg ‖v‖
  --> ht : t + 1 < 3  ⊢ ‖(A (t + 1)) v‖ ≤ 1.000003 * ‖v‖
  · linear_combination h.le t (by omega) v + 3e-6 * norm_nonneg v

theorem grow (u : ℕ → E) (s : ℕ) (hs : s < 3) {n : ℕ} (hn : n ≤ 128) :
    ‖u n‖ ≤ 1.001 * (‖u 0‖ + ∑ m ∈ range n, ‖A (s - m) (u m) - u (m + 1)‖) := by
  grw [← show (1.000003 : ℝ) ^ n ≤ 1.001 from (pow_le_pow_right₀ (by norm_num) hn).trans (by norm_num)]
  --> ⊢ ‖u n‖ ≤ 1.000003 ^ n * (‖u 0‖ + ∑ m ∈ range n, ‖(A (s - m)) (u m) - u (m + 1)‖)
  clear hn
  induction n with
  --> ⊢ ‖u 0‖ ≤ 1.000003 ^ 0 * (‖u 0‖ + ∑ m ∈ range 0, ‖(A (s - m)) (u m) - u (m + 1)‖)
  | zero => simp
  | succ n ih =>
    --> ih : ‖u n‖ ≤ 1.000003 ^ n * (‖u 0‖ + ∑ m ∈ range n, ‖(A (s - m)) (u m) - u (m + 1)‖)
    --> ⊢ ‖u (n + 1)‖ ≤ 1.000003 ^ (n + 1) * (‖u 0‖ + ∑ m ∈ range (n + 1), ‖(A (s - m)) (u m) - u (m + 1)‖)
    grw [norm_le_norm_add_norm_sub (A (s - n) (u n)) (u (n + 1)), h.norm_le (by omega), ih, sum_range_succ]
    --> ⊢ 1.000003 * (1.000003 ^ n * (‖u 0‖ + ∑ m ∈ range n, ‖(A (s - m)) (u m) - u (m + 1)‖)) + ‖(A (s - n)) (u n) - u (n + 1)‖ ≤ 1.000003 ^ (n + 1) * (‖u 0‖ + (∑ x ∈ range n, ‖(A (s - x)) (u x) - u (x + 1)‖ + ‖(A (s - n)) (u n) - u (n + 1)‖))
    linear_combination ‖A (s - n) (u n) - u (n + 1)‖ * one_le_pow₀ (a := (1.000003 : ℝ)) (n := n + 1) (by norm_num)

theorem forget {v : ℕ → E} {b : ℕ} (hb : b ≤ 128) (hθ : θ ^ b ≤ δ) (e : ∀ m < b, v (m + 1) = A 0 (v m)) :
    ‖v b - ⟪w 0, v 0⟫ • w 0‖ ≤ 135 * δ * ‖v 0‖ := by
  obtain ⟨θ0, θ1, -⟩ := h.small
  --> θ0 : 0 ≤ θ;  θ1 : θ ≤ 0.54
  have δ0 := h.pos
  --> δ0 : 0 ≤ δ
  have p := mul_nonneg δ0 (norm_nonneg (v 0))
  --> p : 0 ≤ δ * ‖v 0‖
  have k : ∀ m ≤ b, |⟪w 0, v m⟫ - ⟪w 0, v 0⟫| ≤ m * (1.001 * δ * ‖v 0‖) ∧ ‖v m - ⟪w 0, v m⟫ • w 0‖ ≤ (θ ^ m + 5 * δ) * ‖v 0‖ := by
    intro m hm
    --> m : ℕ;  hm : m ≤ b
    induction m with
    --> hm : 0 ≤ b
    --> ⊢ |⟪w 0, v 0⟫ - ⟪w 0, v 0⟫| ≤ ↑0 * (1.001 * δ * ‖v 0‖) ∧ ‖v 0 - ⟪w 0, v 0⟫ • w 0‖ ≤ (θ ^ 0 + 5 * δ) * ‖v 0‖
    | zero => exact ⟨by simp, by linear_combination norm_rest h.unit (v 0) + 5 * p⟩
    | succ m ih =>
      --> ih : m ≤ b → |⟪w 0, v m⟫ - ⟪w 0, v 0⟫| ≤ ↑m * (1.001 * δ * ‖v 0‖) ∧ ‖v m - ⟪w 0, v m⟫ • w 0‖ ≤ (θ ^ m + 5 * δ) * ‖v 0‖
      --> hm : m + 1 ≤ b
      --> ⊢ |⟪w 0, v (m + 1)⟫ - ⟪w 0, v 0⟫| ≤ ↑(m + 1) * (1.001 * δ * ‖v 0‖) ∧ ‖v (m + 1) - ⟪w 0, v (m + 1)⟫ • w 0‖ ≤ (θ ^ (m + 1) + 5 * δ) * ‖v 0‖
      obtain ⟨a, c⟩ := ih (by omega)
      --> a : |⟪w 0, v m⟫ - ⟪w 0, v 0⟫| ≤ ↑m * (1.001 * δ * ‖v 0‖)
      --> c : ‖v m - ⟪w 0, v m⟫ • w 0‖ ≤ (θ ^ m + 5 * δ) * ‖v 0‖
      have d := h.grow v 0 three_pos (n := m) (by omega)
      --> d : ‖v m‖ ≤ 1.001 * (‖v 0‖ + ∑ m ∈ range m, ‖(A (0 - m)) (v m) - v (m + 1)‖)
      rw [sum_eq_zero fun i hi => by simp [e i ((mem_range.1 hi).trans hm)]] at d
      --> d : ‖v m‖ ≤ 1.001 * (‖v 0‖ + 0)
      constructor
      --> ⊢ |⟪w 0, v (m + 1)⟫ - ⟪w 0, v 0⟫| ≤ ↑(m + 1) * (1.001 * δ * ‖v 0‖)
      · grw [abs_sub_le _ ⟪w 0, v m⟫, a, e m hm, h.along, d]; push_cast; /-> ⊢ δ * (1.001 * (‖v 0‖ + 0)) + ↑m * (1.001 * δ * ‖v 0‖) ≤ (↑m + 1) * (1.001 * δ * ‖v 0‖) -/ linarith only
      --> ⊢ ‖v (m + 1) - ⟪w 0, v (m + 1)⟫ • w 0‖ ≤ (θ ^ (m + 1) + 5 * δ) * ‖v 0‖
      · grw [e m hm, h.across, c, d]; /-> ⊢ θ * ((θ ^ m + 5 * δ) * ‖v 0‖) + 2 * δ * (1.001 * (‖v 0‖ + 0)) ≤ (θ ^ (m + 1) + 5 * δ) * ‖v 0‖ -/ linear_combination 5 * δ * ‖v 0‖ * θ1 + 0.298 * p
  obtain ⟨a, c⟩ := k b le_rfl
  --> a : |⟪w 0, v b⟫ - ⟪w 0, v 0⟫| ≤ ↑b * (1.001 * δ * ‖v 0‖)
  --> c : ‖v b - ⟪w 0, v b⟫ • w 0‖ ≤ (θ ^ b + 5 * δ) * ‖v 0‖
  grw [norm_sub_le_norm_sub_add_norm_sub _ (⟪w 0, v b⟫ • w 0), c, ← sub_smul, norm_smul, Real.norm_eq_abs, a, h.unit, hθ, hb]
  --> ⊢ (δ + 5 * δ) * ‖v 0‖ + ↑128 * (1.001 * δ * ‖v 0‖) * 1 ≤ 135 * δ * ‖v 0‖
  push_cast
  --> ⊢ (δ + 5 * δ) * ‖v 0‖ + 128 * (1.001 * δ * ‖v 0‖) * 1 ≤ 135 * δ * ‖v 0‖
  linarith only [p]

theorem follow {v : ℕ → E} {a b : ℕ} (ha : a ≤ 64) (hb : b ≤ 128) (hθ : θ ^ b ≤ δ)
    (e : ∀ m, v (m + 1) = A ((if m = b then 1 else 0) + if m = b + a then 1 else 0) (v m)) :
    ‖v (b + a + 1) - ⟪w 0, v 0⟫ • A (1 - a + 1) (w a)‖ ≤ 240 * δ * ‖v 0‖ := by
  have k := h.grow (fun m => v (b + m) - ⟪w 0, v 0⟫ • w m) 1 (by decide) (n := a) (by omega)
  --> k : ‖v (b + a) - ⟪w 0, v 0⟫ • w a‖ ≤ 1.001 * (‖v (b + 0) - ⟪w 0, v 0⟫ • w 0‖ + ∑ m ∈ range a, ‖(A (1 - m)) (v (b + m) - ⟪w 0, v 0⟫ • w m) - (v (b + (m + 1)) - ⟪w 0, v 0⟫ • w (m + 1))‖)
  rw [sum_congr rfl (g := fun m => |⟪w 0, v 0⟫| * ‖A (1 - m) (w m) - w (m + 1)‖) fun m hm => by
    --> m : ℕ;  hm : m ∈ range a
    --> ⊢ ‖(A (1 - m)) (v (b + m) - ⟪w 0, v 0⟫ • w m) - (v (b + (m + 1)) - ⟪w 0, v 0⟫ • w (m + 1))‖ = |⟪w 0, v 0⟫| * ‖(A (1 - m)) (w m) - w (m + 1)‖
    rw [← add_assoc, e, show ite _ 1 0 + ite _ 1 0 = 1 - m by clear * - hm; grind]
    --> ⊢ ‖… - ((A (1 - m)) (v (b + m)) - ⟪w 0, v 0⟫ • w (m + 1))‖ = …
    simp [← smul_sub, norm_smul, norm_sub_rev]] at k
  --> k : ‖v (b + a) - ⟪w 0, v 0⟫ • w a‖ ≤ 1.001 * (‖v (b + 0) - ⟪w 0, v 0⟫ • w 0‖ + ∑ m ∈ range a, |⟪w 0, v 0⟫| * ‖(A (1 - m)) (w m) - w (m + 1)‖)
  grw [← mul_sum, h.coef, h.part ha, add_zero,
    h.forget hb hθ fun m hm => by rw [e, if_neg hm.ne, if_neg (by omega)]] at k
  --> k : ‖v (b + a) - ⟪w 0, v 0⟫ • w a‖ ≤ 1.001 * (135 * δ * ‖v 0‖ + ‖v 0‖ * (100 * δ))
  grw [e, show ite _ 1 0 + ite _ 1 0 = 1 - a + 1 by cases a <;> simp, ← map_smul, ← map_sub, h.norm_le (by omega), k]
  --> ⊢ 1.000003 * (1.001 * (135 * δ * ‖v 0‖ + ‖v 0‖ * (100 * δ))) ≤ 240 * δ * ‖v 0‖
  linarith only [mul_nonneg h.pos (norm_nonneg (v 0))]

theorem close {a : ℕ} (ha : a ≤ 64) : |⟪A 0 (w 0), A 0 (A (1 - a + 1) (w a))⟫ - ⟪w 0, A (1 - a + 1) (w a)⟫| ≤ 5 * δ := by
  have δ0 := h.pos
  --> δ0 : 0 ≤ δ
  have k : ‖A (1 - a + 1) (w a)‖ ≤ 2 := by
    grw [h.norm_le (by omega), h.grow w 1 (by decide) (by omega), h.part ha, h.unit, h.small.2.2]
    --> ⊢ 1.000003 * (1.001 * (1 + 100 * 1e-6)) ≤ 2
    norm_num
  grw [h.symm _ _, abs_sub_le _ ⟪w 0, A 0 (A (1 - a + 1) (w a))⟫, h.along, h.along, h.norm_le three_pos, k]
  --> ⊢ δ * (1.000003 * 2) + δ * 2 ≤ 5 * δ
  linarith only [δ0]

end Orbit
end

variable {X Y : Type} [MeasurableSpace X] [MeasurableSpace Y] {μ : Measure X} [IsFiniteMeasure μ]

def bounded (X : Type) [MeasurableSpace X] : Submodule ℝ (X → ℝ) :=
  ⟨⟨⟨{f | Bdd f}, Bdd.add⟩, Bdd.const 0⟩, fun c _ => (Bdd.const c).mul⟩

def Fn (μ : Measure X) : Type := bounded X
deriving AddCommGroup, Module ℝ

abbrev Ker (μ : Measure X) := Fn (μ.prod μ)

namespace Fn

def mk (μ : Measure X) (f : X → ℝ) (h : Bdd f := by fun_prop) : Fn μ := ⟨f, h⟩

def get (f : Fn μ) : X → ℝ := f.1

instance coeFun : CoeFun (Fn μ) fun _ => X → ℝ := ⟨get⟩

@[fun_prop] theorem bdd (f : Fn μ) : Bdd f := f.2
@[ext] theorem ext {f g : Fn μ} (h : ∀ x, f x = g x) : f = g := Subtype.ext (funext h)
@[simp] theorem mk_apply {f h x} : mk μ f h x = f x := rfl
@[simp] theorem sub_apply {f g : Fn μ} {x} : (f - g) x = f x - g x := rfl
@[simp] theorem smul_apply {c : ℝ} {f : Fn μ} {x} : (c • f) x = c * f x := rfl
@[simp] theorem sum_apply {ι : Type} {S : Finset ι} {f : ι → Fn μ} {x} : (∑ i ∈ S, f i) x = ∑ i ∈ S, f i x :=
  map_sum (AddMonoidHom.mk' (get · x) fun _ _ => rfl) f S

abbrev core : PreInnerProductSpace.Core ℝ (Fn μ) :=
  ⟨⟨fun f g => ip μ f g⟩, fun _ _ => ip_comm _ _, fun _ => ip_self_nonneg _ _, fun f g h => add_ip h.2 f.2 g.2, fun _ _ => mul_ip⟩

instance seminormed : SeminormedAddCommGroup (Fn μ) := InnerProductSpace.Core.toSeminormedAddCommGroup (c := core)
instance space : InnerProductSpace ℝ (Fn μ) := .ofCore core

theorem inner_def (f g : Fn μ) : ⟪f, g⟫ = ∫ x, f x * g x ∂μ := rfl

def row (K : Ker μ) (x : X) : Fn μ := mk μ fun y => K (x, y)

def act (K : Ker μ) : Fn μ →ₗ[ℝ] Fn μ :=
  ⟨⟨fun f => mk μ fun x => ∫ y, K (x, y) * f y ∂μ, fun f g => ext fun x => inner_add_right (𝕜 := ℝ) (K.row x) f g⟩,
    fun c f => ext fun x => inner_smul_right (K.row x) f c⟩

theorem act_apply (K : Ker μ) (f : Fn μ) (x : X) : K.act f x = ⟪K.row x, f⟫ := rfl

theorem smul_act (c : ℝ) (K : Ker μ) (f : Fn μ) : (c • K).act f = c • K.act f := ext fun x => inner_smul_left (K.row x) f c

def Symm (K : Ker μ) : Prop := ∀ x y, K (x, y) = K (y, x)

theorem Symm.act {K : Ker μ} (h : K.Symm) : K.act.IsSymmetric := fun f g =>
  (SymKer.ip_op (E := fun x y => K (x, y)) ⟨K.2, h⟩ f.2 g.2).symm

theorem inner_rows (K L : Ker μ) : ⟪K, L⟫ = ∫ x, ⟪K.row x, L.row x⟫ ∂μ := integral_prod _ (K.bdd.mul L.2).integrable

theorem norm_act (K : Ker μ) (f : Fn μ) : ‖K.act f‖ ≤ ‖K‖ * ‖f‖ := by
  refine le_of_sq_le_sq ?_ (by positivity)
  --> ⊢ ‖(act K) f‖ ^ 2 ≤ (‖K‖ * ‖f‖) ^ 2
  simp only [mul_pow, ← real_inner_self_eq_norm_sq, inner_rows, ← integral_mul_const]
  --> ⊢ ⟪(act K) f, (act K) f⟫ ≤ ∫ (a : X), ⟪row K a, row K a⟫ * ⟪f, f⟫ ∂μ
  exact Bdd.integral_mono (by fun_prop) (.mul (.integral (K.bdd.mul K.2)) (.const _)) fun x =>
    real_inner_mul_inner_self_le (K.row x) f

theorem deflate (K : Ker μ) {r : Fn μ} {θ : ℝ} (θ0 : 0 ≤ θ) (r1 : ‖r‖ = 1) (e : ⟪r, K.act r⟫ = 1) (h : ‖K‖ ^ 2 ≤ 1 + θ ^ 2)
    (v : Fn μ) : ‖K.act v - ⟪r, v⟫ • r‖ ≤ θ * ‖v‖ := by
  obtain ⟨R, a⟩ : ∃ R : Ker μ, ∀ x, R.row x = r x • r := ⟨mk _ fun p => r p.1 * r p.2, fun _ => rfl⟩
  have b : ∀ v, R.act v = ⟪r, v⟫ • r := fun v => by ext; /-> x✝ : X  ⊢ ((act R) v).get x✝ = (⟪r, v⟫ • r).get x✝ -/ simp [act_apply, a, inner_smul_left, mul_comm]
  have c : ∀ K : Ker μ, ⟪K, R⟫ = ⟪r, K.act r⟫ := fun K => by simp only [inner_rows, a, inner_smul_right]; /-> e : ⟪r, (act K✝) r⟫ = 1;  h : ‖K✝‖ ^ 2 ≤ 1 + θ ^ 2  ⊢ ∫ (x : X), r.get x * ⟪row K x, r⟫ ∂μ = ⟪r, (act K) r⟫ -/ rfl
  grw [← b, ← show (K - R).act v = K.act v - R.act v from ext fun x => inner_sub_left (𝕜 := ℝ) (K.row x) (R.row x) v,
    norm_act, le_of_sq_le_sq (a := ‖K - R‖) ?_ θ0]
  --> ⊢ ‖K - R‖ ^ 2 ≤ θ ^ 2
  simp only [norm_sub_sq_real, ← real_inner_self_eq_norm_sq R, c, b, e]
  --> ⊢ ‖K‖ ^ 2 - 2 * 1 + ⟪r, ⟪r, r⟫ • r⟫ ≤ θ ^ 2
  simp [r1]
  --> ⊢ ‖K‖ ^ 2 - 2 + 1 ≤ θ ^ 2
  linarith only [h]

end Fn

def cyc {n : ℕ} [NeZero n] (K : Fin n → Ker μ) : ℝ := ∫ z, ∏ i, K i (z i, z (i + 1)) ∂copies μ n

theorem cyc_rotate {n : ℕ} [NeZero n] (K : Fin n → Ker μ) (c : Fin n) : cyc (fun i => K (i + c)) = cyc K :=
  (integral_reindex (.addRight c) _).trans (congrArg (integral _) (funext fun z =>
    Fintype.prod_equiv (.addRight c) _ _ (by simp [add_right_comm])))

def walk (K : ℕ → Ker μ) (y : X) : ℕ → Fn μ
  | 0 => .mk μ fun x => K 0 (x, y)
  | n + 1 => (K (n + 1)).act (walk K y n)

theorem bdd_walk (K : ℕ → Ker μ) : ∀ n, Bdd fun p : X × X => walk K p.2 n p.1 :=
  Nat.rec (K 0).2 fun n ih => .integral (.mul (by fun_prop) (ih.comp (measurable_snd.prodMk measurable_fst.snd)))

theorem walk_eq (K : ℕ → Ker μ) (n : ℕ) (x y : X) : walk K y n x = ∫ z, ∏ i : Fin (n + 1),
    K (n - i) (Fin.cons (α := fun _ => X) x z i, Fin.snoc (α := fun _ => X) z y i) ∂copies μ n := by
  induction n generalizing x with
  --> ⊢ (walk K y 0).get x = ∫ (z : Fin 0 → X), ∏ i, Fn.get (K (0 - ↑i)) (Fin.cons x z i, Fin.snoc z y i) ∂copies μ 0
  | zero => simp [Fin.snoc, Measure.real, walk]
  | succ n ih =>
    --> ih : ∀ (x : X), (walk K y n).get x = ∫ (z : Fin n → X), ∏ i, Fn.get (K (n - ↑i)) (Fin.cons x z i, Fin.snoc z y i) ∂copies μ n
    --> ⊢ (walk K y (n + 1)).get x = ∫ (z : Fin (n + 1) → X), ∏ i, Fn.get (K (n + 1 - ↑i)) (Fin.cons x z i, Fin.snoc z y i) ∂copies μ (n + 1)
    rw [integral_cons]
    --> ⊢ (walk K y (n + 1)).get x = ∫ (x_1 : X), ∫ (z : Fin n → X), ∏ i, Fn.get (K (n + 1 - ↑i)) (Fin.cons x (Fin.cons x_1 z) i, Fin.snoc (Fin.cons x_1 z) y i) ∂Measure.pi fun x => μ ∂μ
    · simp only [← Fin.cons_snoc_eq_snoc_cons, Fin.prod_univ_succ (n := n + 1), Fin.cons_zero,
        Fin.cons_succ, integral_const_mul, Fin.val_succ, Nat.add_sub_add_right, ← ih]
      --> ⊢ (walk K y (n + 1)).get x = ∫ (x_1 : X), Fn.get (K (n + 1 - ↑0)) (x, x_1) * (walk K y n).get x_1 ∂μ
      rfl
    --> ⊢ Bdd fun z => ∏ i, Fn.get (K (n + 1 - ↑i)) (Fin.cons x z i, Fin.snoc z y i)
    refine .prod _ fun i => (K _).bdd.comp (.prodMk ?_ ?_)
    --> i : Fin (n + 1 + 1)  ⊢ Measurable fun z => Fin.cons x z i
    · cases i using Fin.cases <;> simp only [Fin.cons_zero, Fin.cons_succ] <;> fun_prop
    --> i : Fin (n + 1 + 1)  ⊢ Measurable fun z => Fin.snoc z y i
    · cases i using Fin.lastCases <;> simp only [Fin.snoc_last, Fin.snoc_castSucc] <;> fun_prop

theorem cyc_eq (K : ℕ → Ker μ) (n : ℕ) : cyc (fun i : Fin (n + 1) => K (n - i)) = ∫ x, walk K x n x ∂μ := by
  rw [cyc, integral_cons (by fun_prop)]
  --> ⊢ ∫ (x : X), ∫ (z : Fin n → X), ∏ i, Fn.get (K (n - ↑i)) (Fin.cons x z i, Fin.cons x z (i + 1)) ∂Measure.pi fun x => μ ∂μ = ∫ (x : X), (walk K x n).get x ∂μ
  simp [walk_eq, Fin.snoc_eq_cons_rotate]

def spot {n : ℕ} (i p : Fin n) : ℕ := if p = i then 1 else 0

def flawed {n : ℕ} [NeZero n] (K : ℕ → Ker μ) (i j : Fin n) : ℝ := cyc fun p => K (spot i p + spot j p)

theorem flawed_smul {n : ℕ} [NeZero n] (c : ℝ) (K : ℕ → Ker μ) (i j : Fin n) :
    flawed (c • K ·) i j = c ^ n * flawed K i j := by simp [flawed, cyc, prod_mul_distrib, integral_const_mul]

theorem Orbit.ring {K : ℕ → Ker μ} {w : ℕ → Fn μ} {θ δ : ℝ} (h : Orbit (fun t => (K t).act) w θ δ) (s : (K 0).Symm)
    (hK : ‖K 0‖ ^ 2 ≤ 1.3) {n a : ℕ} [NeZero n] (n0 : 6 ≤ n) (n1 : n ≤ 128) (hθ : θ ^ (n / 2 - 3) ≤ δ) (i j : Fin n)
    (ha : a = min (j - i).val (n - (j - i).val)) : |flawed K i j - ⟪w 0, (K (1 - a + 1)).act (w a)⟫| ≤ 320 * δ := by
  have a1 : 2 * a ≤ n := by omega
  replace ha : (j - i).val = a ∨ (i - j).val = a := by
    simp only [← neg_sub j i, Fin.val_neg, Fin.ext_iff, Fin.val_zero]
    --> ⊢ ↑(j - i) = a ∨ (if ↑(j - i) = 0 then 0 else n - ↑(j - i)) = a
    split <;> omega
  wlog e : (j - i).val = a generalizing i j
  --> this : ∀ (i j : Fin n), ↑(j - i) = a ∨ ↑(i - j) = a → ↑(j - i) = a → |flawed K i j - ⟪w 0, (Fn.act (K (1 - a + 1))) (w a)⟫| ≤ 320 * δ
  --> e : ¬↑(j - i) = a
  · simpa only [flawed, add_comm (spot i _)] using this j i ha.symm (ha.resolve_left e)
  --> e : ↑(j - i) = a
  obtain ⟨b, rfl⟩ : ∃ b, n = b + a + 2 + 1 := ⟨n - a - 3, by omega⟩
  let L := fun m => K ((if m = b + 1 then 1 else 0) + if m = b + a + 1 then 1 else 0)
  have k : flawed K i j = ∫ x, walk L x (b + a + 2) x ∂μ := by
    rw [← cyc_eq, flawed, ← cyc_rotate _ (i - 1)]
    --> ⊢ (cyc fun i_1 => K (spot i (i_1 + (i - 1)) + spot j (i_1 + (i - 1)))) = cyc fun i => L (b + a + 2 - ↑i)
    refine congrArg cyc (funext fun p => congrArg K ?_)
    --> p : Fin (b + a + 2 + 1)
    --> ⊢ spot i (p + (i - 1)) + spot j (p + (i - 1)) = (if b + a + 2 - ↑p = b + 1 then 1 else 0) + if b + a + 2 - ↑p = b + a + 1 then 1 else 0
    simp only [spot, ← eq_sub_iff_add_eq, ← sub_add, sub_self, zero_add]
    --> ⊢ ((if p = 1 then 1 else 0) + if p = j - i + 1 then 1 else 0) = …
    simp only [Fin.ext_iff, Fin.val_add, e, Fin.val_one, Nat.mod_eq_of_lt (show a + 1 < b + a + 2 + 1 by omega)]
    --> ⊢ ((if ↑p = 1 then 1 else 0) + if ↑p = a + 1 then 1 else 0) = …
    clear * -
    grind
  have δ0 := h.pos
  --> δ0 : 0 ≤ δ
  have a2 : a ≤ 64 := by omega
  replace hθ : θ ^ b ≤ δ := (pow_le_pow_of_le_one h.small.1 (h.small.2.1.trans (by norm_num)) (by omega)).trans hθ
  refine (abs_sub_le _ _ _).trans ((add_le_add (b := 240 * δ * ‖K 0‖ ^ 2) ?_ (h.close a2)).trans (by grw [hK]; /-> ⊢ 240 * δ * 1.3 + 5 * δ ≤ 320 * δ -/ linarith only [δ0]))
  --> ⊢ |flawed K i j - ⟪(Fn.act (K 0)) (w 0), (Fn.act (K 0)) ((Fn.act (K (1 - a + 1))) (w a))⟫| ≤ 240 * δ * ‖K 0‖ ^ 2
  rw [k, Fn.inner_def, ← Bdd.integral_sub ((bdd_walk L _).comp (measurable_id'.prodMk measurable_id')) (by fun_prop),
    ← real_inner_self_eq_norm_sq, Fn.inner_rows, ← integral_const_mul, ← Real.norm_eq_abs]
  --> ⊢ ‖∫ (x : X), (walk L (x, x).2 (b + a + 2)).get (x, x).1 - ((Fn.act (K 0)) (w 0)).get x * ((Fn.act (K 0)) ((Fn.act (K (1 - a + 1))) (w a))).get x ∂μ‖ ≤ ∫ (a : X), 240 * δ * ⟪Fn.row (K 0) a, Fn.row (K 0) a⟫ ∂μ
  refine norm_integral_le_of_norm_le ((Bdd.integral ((K 0).bdd.mul (K 0).2)).integrable.const_mul _) (.of_forall fun x => ?_)
  --> x : X  ⊢ ‖…‖ ≤ 240 * δ * ⟪Fn.row (K 0) x, Fn.row (K 0) x⟫
  have c := abs_real_inner_le_norm ((K 0).row x) (walk L x (b + a + 1) - ⟪w 0, walk L x 0⟫ • (K (1 - a + 1)).act (w a))
  --> c : |⟪Fn.row (K 0) x, walk L x (b + a + 1) - ⟪w 0, walk L x 0⟫ • (Fn.act (K (1 - a + 1))) (w a)⟫| ≤ ‖Fn.row (K 0) x‖ * ‖walk L x (b + a + 1) - ⟪w 0, walk L x 0⟫ • (Fn.act (K (1 - a + 1))) (w a)‖
  grw [h.follow a2 (by omega) hθ fun m => by simp [walk, L],
    show walk L x 0 = (K 0).row x from Fn.ext fun y => s y x, inner_sub_right, inner_smul_right, real_inner_comm _ (w 0)] at c
  --> c : |⟪Fn.row (K 0) x, walk L x (b + a + 1)⟫ - ⟪Fn.row (K 0) x, w 0⟫ * ⟪Fn.row (K 0) x, (Fn.act (K (1 - a + 1))) (w a)⟫| ≤ ‖Fn.row (K 0) x‖ * (240 * δ * ‖Fn.row (K 0) x‖)
  rw [walk, show L (b + a + 1 + 1) = K 0 from congrArg K (by simp; omega), real_inner_self_eq_norm_sq]
  --> ⊢ ‖((Fn.act (K 0)) (walk L (x, x).2 (b + a + 1))).get (x, x).1 - …‖ ≤ 240 * δ * ‖Fn.row (K 0) x‖ ^ 2
  exact c.trans_eq (by ring)

end
end Plus
end

section -- Plus.Count
/-! The trace of `T ^ 8` on the functions of period 8 is known from narrow rings. It leaves no room for a large positive eigenvalue. -/
set_option maxHeartbeats 200000

namespace Plus
open Temple Exact MeasureTheory Finset RealInnerProductSpace
noncomputable section

section
variable {E : Type} [SeminormedAddCommGroup E] [InnerProductSpace ℝ E] {T : E →ₗ[ℝ] E} {ι : Type} [Fintype ι]
  {e : ι → E} {n : ι → ℝ} {U : E → Prop} {V : Submodule ℝ E} {A ε β l : ℝ} {f g u : E}

def Apart (e : ι → E) (n : ι → ℝ) : Prop := ∀ i, 0 < n i ∧ ∑ j, |⟪e i, e j⟫| ≤ n i

theorem Apart.self (h : Apart e n) (i : ι) : ⟪e i, e i⟫ ≤ n i :=
  (le_abs_self _).trans ((single_le_sum (fun j _ => abs_nonneg ⟪e i, e j⟫) (mem_univ i)).trans (h i).2)

theorem Apart.selberg (h : Apart e n) (k : E) : ∑ i, ⟪k, e i⟫ * ⟪k, e i⟫ / n i ≤ ⟪k, k⟫ := by
  obtain ⟨c, hc⟩ : ∃ c : ι → ℝ, ∀ i, ⟪k, e i⟫ = c i * n i := ⟨_, fun i => (div_mul_cancel₀ _ (h i).1.ne').symm⟩
  have a := sum_le_sum fun i (_ : i ∈ univ) => sum_le_sum fun j (_ : j ∈ univ) =>
    show 2 * ⟪c i • e i, c j • e j⟫ ≤ c i * (c i * |⟪e i, e j⟫|) + c j * (c j * |⟪e j, e i⟫|) by
      rw [real_inner_smul_left, inner_smul_right, real_inner_comm (e i)]
      --> ⊢ 2 * (c i * (c j * ⟪e i, e j⟫)) ≤ c i * (c i * |⟪e i, e j⟫|) + c j * (c j * |⟪e i, e j⟫|)
      linear_combination ((c i + c j) ^ 2 * le_abs_self ⟪e i, e j⟫ + (c i - c j) ^ 2 * neg_le_abs ⟪e i, e j⟫) / 2
  --> a : ∑ i, ∑ i_1, 2 * ⟪c i • e i, c i_1 • e i_1⟫ ≤ ∑ i, ∑ i_1, (c i * (c i * |⟪e i, e i_1⟫|) + c i_1 * (c i_1 * |⟪e i_1, e i⟫|))
  simp only [sum_add_distrib] at a
  --> a : … ≤ ∑ x, ∑ x_1, c x * (c x * |⟪e x, e x_1⟫|) + ∑ x, ∑ x_1, c x_1 * (c x_1 * |⟪e x_1, e x⟫|)
  nth_rw 3 [sum_comm] at a
  --> a : … ≤ … + ∑ y, ∑ x, c y * (c y * |⟪e y, e x⟫|)
  simp only [← mul_sum, ← inner_sum, ← sum_inner] at a
  --> a : 2 * ⟪∑ i, c i • e i, ∑ i, c i • e i⟫ ≤ ∑ x, c x * (c x * ∑ i, |⟪e x, e i⟫|) + ∑ x, c x * (c x * ∑ i, |⟪e x, e i⟫|)
  have b := sum_le_sum fun i (_ : i ∈ univ) => mul_le_mul_of_nonneg_left (h i).2 (mul_self_nonneg (c i))
  --> b : ∑ i, c i * c i * ∑ j, |⟪e i, e j⟫| ≤ ∑ i, c i * c i * n i
  have d := real_inner_self_nonneg (x := k - ∑ i, c i • e i)
  --> d : 0 ≤ ⟪k - ∑ i, c i • e i, k - ∑ i, c i • e i⟫
  rw [real_inner_sub_sub_self, inner_sum] at d
  --> d : 0 ≤ ⟪k, k⟫ - 2 * ∑ i, ⟪k, c i • e i⟫ + ⟪∑ i, c i • e i, ∑ i, c i • e i⟫
  simp only [inner_smul_right, hc, mul_assoc] at b d
  --> b : ∑ x, c x * (c x * ∑ j, |⟪e x, e j⟫|) ≤ ∑ x, c x * (c x * n x)
  --> d : 0 ≤ ⟪k, k⟫ - 2 * ∑ x, c x * (c x * n x) + ⟪∑ i, c i • e i, ∑ i, c i • e i⟫
  simp only [mul_div_assoc ⟪k, _⟫, mul_comm ⟪k, _⟫]
  --> ⊢ ∑ x, ⟪k, e x⟫ / n x * ⟪k, e x⟫ ≤ ⟪k, k⟫
  simp only [hc, mul_div_cancel_right₀ _ (h _).1.ne']
  --> ⊢ ∑ x, c x * (c x * n x) ≤ ⟪k, k⟫
  linarith only [a, b, d]

theorem jensen (hT : T.IsSymmetric) (h0 : 0 < A) (h : ⟪f, f⟫ ≤ A) (k : ℕ) :
    (⟪f, T f⟫ / A) ^ (2 * 2 ^ k) ≤ ⟪(T ^ 2 ^ k) f, (T ^ 2 ^ k) f⟫ / A := by
  have b (g : E) : (⟪f, g⟫ / A) ^ 2 ≤ ⟪g, g⟫ / A := by
    have := real_inner_self_nonneg (x := g)
    --> this : 0 ≤ ⟪g, g⟫
    grw [sq, div_mul_div_comm, real_inner_mul_inner_self_le, h, mul_div_mul_left _ _ h0.ne']
  induction k with
  --> ⊢ (⟪f, T f⟫ / A) ^ (2 * 2 ^ 0) ≤ ⟪(T ^ 2 ^ 0) f, (T ^ 2 ^ 0) f⟫ / A
  | zero => exact b _
  | succ k ih =>
    --> ih : (⟪f, T f⟫ / A) ^ (2 * 2 ^ k) ≤ ⟪(T ^ 2 ^ k) f, (T ^ 2 ^ k) f⟫ / A
    --> ⊢ (⟪f, T f⟫ / A) ^ (2 * 2 ^ (k + 1)) ≤ ⟪(T ^ 2 ^ (k + 1)) f, (T ^ 2 ^ (k + 1)) f⟫ / A
    have := (even_two_mul (2 ^ k)).pow_nonneg (⟪f, T f⟫ / A)
    --> this : 0 ≤ (⟪f, T f⟫ / A) ^ (2 * 2 ^ k)
    grw [← b, pow_mul', pow_succ' 2, ih, hT.pow _ f _, two_mul, pow_add T]
    --> ⊢ (⟪f, (T ^ 2 ^ k) ((T ^ 2 ^ k) f)⟫ / A) ^ 2 ≤ (⟪f, (T ^ 2 ^ k * T ^ 2 ^ k) f⟫ / A) ^ 2
    rfl

def Budget (T : E →ₗ[ℝ] E) (U : E → Prop) (A : ℝ) : Prop :=
  ∀ (ι : Type) [Fintype ι] (e : ι → E) (n : ι → ℝ), Apart e n → (∀ i, U (e i)) → ∑ i, (⟪e i, T (e i)⟫ / n i) ^ 8 ≤ A

theorem Budget.spend (h : Budget T U A) (a : Apart e n) (m : ∀ i, U (e i)) {U' : E → Prop}
    (o : ∀ f, U' f → U f ∧ ∀ i, ⟪e i, f⟫ = 0) : Budget T U' (A - ∑ i, (⟪e i, T (e i)⟫ / n i) ^ 8) := fun κ _ e' n' a' m' => by
  --> ⊢ ∑ i, (⟪e' i, T (e' i)⟫ / n' i) ^ 8 ≤ A - ∑ i, (⟪e i, T (e i)⟫ / n i) ^ 8
  choose p q using fun i => o _ (m' i)
  --> p : ∀ (i : κ), U (e' i);  q : ∀ (i : κ) (i_1 : ι), ⟪e i_1, e' i⟫ = 0
  refine le_sub_iff_add_le'.2 (le_trans (by simp) (h _ (Sum.elim e e') (Sum.elim n n') ?_ (Sum.forall.2 ⟨m, p⟩)))
  --> ⊢ Apart (Sum.elim e e') (Sum.elim n n')
  rintro (i | i)
  --> i : ι
  --> ⊢ 0 < Sum.elim n n' (Sum.inl i) ∧ ∑ j, |⟪Sum.elim e e' (Sum.inl i), Sum.elim e e' j⟫| ≤ Sum.elim n n' (Sum.inl i)
  · simpa [q] using a i
  --> i : κ
  --> ⊢ 0 < Sum.elim n n' (Sum.inr i) ∧ ∑ j, |⟪Sum.elim e e' (Sum.inr i), Sum.elim e e' j⟫| ≤ Sum.elim n n' (Sum.inr i)
  · simpa [real_inner_comm (e _) (e' _), q] using a' i

theorem Budget.one (h : Budget T U A) (p : 0 < ⟪u, u⟫) (m : U u) :
    Budget T (fun f => U f ∧ ⟪u, f⟫ = 0) (A - (⟪u, T u⟫ / ⟪u, u⟫) ^ 8) := by
  simpa only [Fintype.sum_unique] using h.spend (e := fun _ : Unit => u) (fun _ => ⟨p, by simp⟩) (fun _ => m)
    fun f (h : U f ∧ _) => ⟨h.1, fun _ => h.2⟩

theorem null_or (f : E) : (∀ g, ⟪f, g⟫ = 0) ∨ 0 < ⟪f, f⟫ :=
  (norm_nonneg f).eq_or_lt'.imp (fun h g => inner_eq_zero_of_left g h) fun h => by simp [h]

theorem project (p : 0 < ⟪u, u⟫) (hu : u ∈ V) (hf : f ∈ V) : ∃ g, ∃ c : ℝ, (g ∈ V ∧ ⟪u, g⟫ = 0) ∧ f = g + c • u :=
  ⟨_, ⟪u, f⟫ / ⟪u, u⟫, ⟨V.sub_mem hf (V.smul_mem _ hu), by
    --> ⊢ ⟪u, f - (⟪u, f⟫ / ⟪u, u⟫) • u⟫ = 0
    rw [inner_sub_right, inner_smul_right, div_mul_cancel₀ _ p.ne', sub_self]⟩, (sub_add_cancel _ _).symm⟩

theorem Budget.plane (h : Budget T (· ∈ V) A) (hT : T.IsSymmetric) (hA : A ≤ ε ^ 8 + β ^ 8) (ε0 : 0 ≤ ε) (β0 : 0 ≤ β)
    (hg : g ∈ V) (g0 : 0 < ⟪g, g⟫) (g1 : ε * ⟪g, g⟫ ≤ -⟪g, T g⟫) (hf : f ∈ V) : ⟪f, T f⟫ ≤ β * ⟪f, f⟫ := by
  have k {u v} (hu : u ∈ V) (hv : v ∈ V) (o : ⟪u, v⟫ = 0) (u0 : 0 < ⟪u, u⟫) (u1 : ε * ⟪u, u⟫ ≤ -⟪u, T u⟫) :
      ⟪v, T v⟫ ≤ β * ⟪v, v⟫ := (null_or v).elim (fun e => by simp only [e, mul_zero, le_rfl]) fun v0 => by
    --> u v : E;  hu : u ∈ V;  hv : v ∈ V;  o : ⟪u, v⟫ = 0;  u0 : 0 < ⟪u, u⟫;  u1 : ε * ⟪u, u⟫ ≤ -⟪u, T u⟫
    --> v0 : 0 < ⟪v, v⟫  ⊢ ⟪v, T v⟫ ≤ β * ⟪v, v⟫
    have a := (h.one u0 hu).one v0 ⟨hv, o⟩ Empty 0 0 nofun nofun
    --> a : ∑ i, (⟪0 i, T (0 i)⟫ / 0 i) ^ 8 ≤ A - (⟪u, T u⟫ / ⟪u, u⟫) ^ 8 - (⟪v, T v⟫ / ⟪v, v⟫) ^ 8
    grw [hA, (le_div_iff₀ u0).2 u1, Fintype.sum_empty] at a
    --> a : 0 ≤ (-⟪u, T u⟫ / ⟪u, u⟫) ^ 8 + β ^ 8 - (⟪u, T u⟫ / ⟪u, u⟫) ^ 8 - (⟪v, T v⟫ / ⟪v, v⟫) ^ 8
    exact (div_le_iff₀ v0).1 (le_of_pow_le_pow_left₀ (n := 8) (by decide) β0 (by linear_combination a))
  obtain ⟨f, c, ⟨m, o⟩, rfl⟩ := project g0 hg hf
  --> c : ℝ;  m : f ∈ V;  o : ⟪g, f⟫ = 0;  hf : f + c • g ∈ V
  --> ⊢ ⟪f + c • g, T (f + c • g)⟫ ≤ β * ⟪f + c • g, f + c • g⟫
  have a := k hg m o g0 g1
  --> a : ⟪f, T f⟫ ≤ β * ⟪f, f⟫
  have b := k (V.sub_mem (V.smul_mem ⟪f, f⟫ hg) (V.smul_mem (c * ⟪g, g⟫) m)) hf
  --> b : ⟪⟪f, f⟫ • g - (c * ⟪g, g⟫) • f, f + c • g⟫ = 0 → 0 < ⟪⟪f, f⟫ • g - (c * ⟪g, g⟫) • f, ⟪f, f⟫ • g - (c * ⟪g, g⟫) • f⟫ → ε * ⟪⟪f, f⟫ • g - (c * ⟪g, g⟫) • f, ⟪f, f⟫ • g - (c * ⟪g, g⟫) • f⟫ ≤ -⟪⟪f, f⟫ • g - (c * ⟪g, g⟫) • f, T (⟪f, f⟫ • g - (c * ⟪g, g⟫) • f)⟫ → ⟪f + c • g, T (f + c • g)⟫ ≤ β * ⟪f + c • g, f + c • g⟫
  simp only [map_add, map_sub, map_smul, inner_add_left, inner_add_right, inner_sub_left, inner_sub_right, real_inner_smul_left,
    inner_smul_right, real_inner_comm g f, o, ← hT g f, real_inner_comm f (T g)] at b ⊢
  --> ⊢ ⟪f, T f⟫ + c * ⟪f, T g⟫ + c * (⟪f, T g⟫ + c * ⟪g, T g⟫) ≤ β * (⟪f, f⟫ + c * 0 + c * (0 + c * ⟪g, g⟫))
  rcases null_or f with e | f0
  --> e : ∀ (g : E), ⟪f, g⟫ = 0
  · simp only [e]; /-> ⊢ 0 + c * 0 + c * (0 + c * ⟪g, T g⟫) ≤ β * (0 + c * 0 + c * (0 + c * ⟪g, g⟫)) -/ linear_combination c ^ 2 * (g1 + (ε + β) * g0.le)
  --> f0 : 0 < ⟪f, f⟫
  refine le_of_not_gt fun lt => (b (by ring) ?_ ?_).not_gt lt
  --> lt : β * (⟪f, f⟫ + c * 0 + c * (0 + c * ⟪g, g⟫)) < ⟪f, T f⟫ + c * ⟪f, T g⟫ + c * (⟪f, T g⟫ + c * ⟪g, T g⟫)
  --> ⊢ 0 < ⟪f, f⟫ * (⟪f, f⟫ * ⟪g, g⟫ - c * ⟪g, g⟫ * 0) - c * ⟪g, g⟫ * (⟪f, f⟫ * 0 - c * ⟪g, g⟫ * ⟪f, f⟫)
  · linear_combination ⟪f, f⟫ * (⟪f, f⟫ + c ^ 2 * ⟪g, g⟫) * g0
  --> lt : β * (⟪f, f⟫ + c * 0 + c * (0 + c * ⟪g, g⟫)) < ⟪f, T f⟫ + c * ⟪f, T g⟫ + c * (⟪f, T g⟫ + c * ⟪g, T g⟫)
  --> ⊢ ε * (⟪f, f⟫ * (⟪f, f⟫ * ⟪g, g⟫ - c * ⟪g, g⟫ * 0) - c * ⟪g, g⟫ * (⟪f, f⟫ * 0 - c * ⟪g, g⟫ * ⟪f, f⟫)) ≤ -(⟪f, f⟫ * (⟪f, f⟫ * ⟪g, T g⟫ - c * ⟪g, g⟫ * ⟪f, T g⟫) - c * ⟪g, g⟫ * (⟪f, f⟫ * ⟪f, T g⟫ - c * ⟪g, g⟫ * ⟪f, T f⟫))
  · linear_combination (⟪f, f⟫ + c ^ 2 * ⟪g, g⟫) * (⟪f, f⟫ * g1 + ⟪g, g⟫ * a) + ⟪f, f⟫ * ⟪g, g⟫ * lt

theorem Budget.temple (h : Budget T (· ∈ V) A) (hT : T.IsSymmetric) (hA : A - l ^ 8 ≤ ε ^ 8 + β ^ 8) (ε0 : 0 < ε) (β0 : 0 ≤ β)
    (β1 : β ≤ l) (hu : u ∈ V) (u0 : 0 < ⟪u, u⟫) (e : T u = l • u) {n : ℝ} (n0 : 0 < n) (hg : g ∈ V) (g0 : ⟪g, g⟫ ≤ n)
    (g1 : ε * n ≤ -⟪g, T g⟫) (hf : f ∈ V) : l * (⟪f, T f⟫ - β * ⟪f, f⟫) ≤ ⟪T f, T f⟫ - β * ⟪f, T f⟫ := by
  obtain ⟨f, c, a, rfl⟩ := project u0 hu hf
  --> c : ℝ;  a : f ∈ V ∧ ⟪u, f⟫ = 0;  hf : f + c • u ∈ V
  --> ⊢ l * (⟪f + c • u, T (f + c • u)⟫ - β * ⟪f + c • u, f + c • u⟫) ≤ ⟪T (f + c • u), T (f + c • u)⟫ - β * ⟪f + c • u, T (f + c • u)⟫
  obtain ⟨g, d, b, rfl⟩ := project u0 hu hg
  --> d : ℝ;  b : g ∈ V ∧ ⟪u, g⟫ = 0;  hg : g + d • u ∈ V;  g0 : ⟪g + d • u, g + d • u⟫ ≤ n
  --> g1 : ε * n ≤ -⟪g + d • u, T (g + d • u)⟫
  replace h := h.one u0 hu
  --> h : Budget T (fun f => f ∈ V ∧ ⟪u, f⟫ = 0) (A - (⟪u, T u⟫ / ⟪u, u⟫) ^ 8)
  have l0 := β0.trans β1
  --> l0 : 0 ≤ l
  simp only [map_add, map_smul, inner_add_left, inner_add_right, real_inner_smul_left, inner_smul_right, e, ← hT u f, ← hT u g,
    real_inner_comm u f, real_inner_comm u g, real_inner_comm u (T f), a.2, b.2, mul_div_cancel_right₀ _ u0.ne'] at h g0 g1 ⊢
  --> h : Budget T (fun f => f ∈ V ∧ ⟪u, f⟫ = 0) (A - l ^ 8)
  --> g0 : ⟪g, g⟫ + d * 0 + d * (0 + d * ⟪u, u⟫) ≤ n
  --> g1 : ε * n ≤ -(⟪g, T g⟫ + d * (l * 0) + d * (l * (0 + d * ⟪u, u⟫)))
  --> ⊢ l * (⟪f, T f⟫ + c * (l * 0) + c * (l * (0 + c * ⟪u, u⟫)) - β * (⟪f, f⟫ + c * 0 + c * (0 + c * ⟪u, u⟫))) ≤ ⟪T f, T f⟫ + c * (l * (l * 0)) + c * (l * (l * 0 + c * (l * ⟪u, u⟫))) - β * (⟪f, T f⟫ + c * (l * 0) + c * (l * (0 + c * ⟪u, u⟫)))
  have k := Budget.plane (V := V ⊓ (innerₗ E u).ker) h hT hA ε0.le β0 b ((null_or g).resolve_left fun z =>
    (mul_pos ε0 n0).not_ge (by linear_combination g1 - z (T g) + l * d ^ 2 * u0.le))
    (by linear_combination g1 + ε * g0 + (l + ε) * d ^ 2 * u0.le) a
  --> k : ⟪f, T f⟫ ≤ β * ⟪f, f⟫
  have p := real_inner_self_nonneg (x := β • f - T f)
  --> p : 0 ≤ ⟪β • f - T f, β • f - T f⟫
  simp only [real_inner_sub_sub_self, real_inner_smul_left, inner_smul_right] at p
  --> p : 0 ≤ β * (β * ⟪f, f⟫) - 2 * (β * ⟪f, T f⟫) + ⟪T f, T f⟫
  linear_combination p + mul_le_mul_of_nonneg_left k (sub_nonneg.2 β1)

end

theorem Apart.bessel {X ι : Type} [MeasurableSpace X] {μ : Measure X} [IsFiniteMeasure μ] [Fintype ι] {e : ι → Fn μ} {n : ι → ℝ}
    (h : Apart e n) (K : Ker μ) : ∑ i, ⟪K.act (e i), K.act (e i)⟫ / n i ≤ ⟪K, K⟫ := by
  simp only [Fn.inner_rows, Fn.inner_def (K.act _), ← integral_div]
  --> ⊢ ∑ x, ∫ (a : X), ((Fn.act K) (e x)).get a * ((Fn.act K) (e x)).get a / n x ∂μ ≤ ∫ (x : X), ⟪Fn.row K x, Fn.row K x⟫ ∂μ
  rw [← integral_finsetSum _ fun _ _ => Bdd.integrable (by fun_prop)]
  --> ⊢ ∫ (a : X), ∑ i, ((Fn.act K) (e i)).get a * ((Fn.act K) (e i)).get a / n i ∂μ ≤ …
  exact Bdd.integral_mono (by fun_prop) (.integral (K.bdd.mul K.2)) fun x => h.selberg (K.row x)

variable {n r n' r' : ℕ} [NeZero n] [NeZero r] [NeZero n'] [NeZero r'] (d d' : Fin n) (x y : Fin n → ℝ) (f g : Fn (cube (Fin n))) (m : ℕ)

def fit (a b : ℝ) : ℝ := ind (a + b ≤ 1)

@[fun_prop] theorem bdd_fit {X : Type} [MeasurableSpace X] {a b : X → ℝ} (ha : Measurable a) (hb : Measurable b) :
    Bdd fun x => fit (a x) (b x) := bdd_ind ((ha.add hb).le' measurable_const)

theorem rk_sym : rk (sym n) x y = ∏ i, fit (x i) (y (-i)) * fit (x (i + 1)) (y (-i)) := by
  simp only [fit, ← ind_and, ← ind_forall]
  --> ⊢ rk (sym n) x y = ind (∀ i ∈ univ, x i + y (-i) ≤ 1 ∧ x (i + 1) + y (-i) ≤ 1)
  exact congrArg ind (propext (forall_comm.trans (neg_surjective.forall.trans (by simp [Temple.sym, zig]))))

abbrev turn : Fin n → ℝ := fun i => x (i + d)

def shift : Fn (cube (Fin n)) →ₗ[ℝ] Fn (cube (Fin n)) :=
  ⟨⟨fun f => .mk _ (fun x => f (turn d x)) (f.bdd.comp (by fun_prop)), fun _ _ => rfl⟩, fun _ _ => rfl⟩

def hop : Ker (cube (Fin n)) := .mk _ fun p => rk (sym n) p.1 p.2

def hops : Ker (cube (Fin n)) := .mk _ fun p => ∫ y, hop (p.1, y) * hop (p.2, y) ∂cube _

theorem hop_symm : (hop (n := n)).act.IsSymmetric := Fn.Symm.act (row_sym n).ker.comm

theorem hops_symm : (hops (n := n)).Symm := fun x y => real_inner_comm (hop.row y) (hop.row x)

theorem hops_act : hops.act f = hop.act (hop.act f) := Fn.ext fun x =>
  (congrArg (⟪·, f⟫) (Fn.ext (f := hops.row x) (g := hop.act (hop.row x)) (hops_symm x))).trans (hop_symm (hop.row x) f)

theorem inner_shift : ⟪shift d f, shift d g⟫ = ⟪f, g⟫ := (integral_reindex (.addRight d) fun x => f x * g x).symm

theorem shift_shift : shift d (shift d' f) = shift (d' + d) f :=
  Fn.ext fun x => congrArg f (funext fun _ => congrArg x (add_assoc ..))

theorem shift_zero : shift 0 f = f := Fn.ext fun x => congrArg f (funext fun _ => congrArg x (add_zero _))

theorem row_turn : hop.row (turn d x) = shift d (hop.row x) := Fn.ext fun y =>
  (rk_sym _ _).trans (.trans (Fintype.prod_equiv (.addRight d) _ _ (by simp [turn, add_right_comm])) (rk_sym _ _).symm)

theorem hop_shift : shift d (hop.act (shift d f)) = hop.act f := Fn.ext fun x =>
  (congrArg (⟪·, _⟫) (row_turn d x)).trans (inner_shift ..)

theorem hops_shift : Function.Commute (shift d) hops.act := fun f => by
  --> ⊢ (shift d) ((Fn.act hops) f) = (Fn.act hops) ((shift d) f)
  rw [hops_act, hops_act, ← hop_shift d f, hop_shift]

abbrev ray := walk (fun _ => hops) x m

theorem ray_eq : ray x m = hops.act^[m] (hop.act (hop.row x)) := by
  induction m with
  --> ⊢ ray x 0 = (⇑(Fn.act hops))^[0] ((Fn.act hop) (Fn.row hop x))
  | zero => rfl
  --> ih : ray x m = (⇑(Fn.act hops))^[m] ((Fn.act hop) (Fn.row hop x))
  --> ⊢ ray x (m + 1) = (⇑(Fn.act hops))^[m + 1] ((Fn.act hop) (Fn.row hop x))
  | succ m ih => rw [Function.iterate_succ_apply', ← ih]; /-> ⊢ ray x (m + 1) = (Fn.act hops) (ray x m) -/ rfl

theorem ray_turn : shift d (ray (turn d x) m) = ray x m := by
  rw [ray_eq, (hops_shift d).iterate_right, row_turn, hop_shift, ray_eq]

theorem inner_ray : ⟪ray x m, f⟫ = hops.act^[m + 1] f x := by
  rw [ray_eq, ← Module.End.pow_apply, hops_symm.act.pow, hop_symm, Function.iterate_succ_apply', hops_act, Module.End.pow_apply]
  --> ⊢ ⟪Fn.row hop x, (Fn.act hop) ((⇑(Fn.act hops))^[m] f)⟫ = ((Fn.act hop) ((Fn.act hop) ((⇑(Fn.act hops))^[m] f))).get x
  rfl

def beam : Ker (cube (Fin n)) := .mk _ (fun p => shift d (ray p.1 m) p.2)
  ((bdd_walk _ m).comp (g := fun p : _ × _ => (turn d p.2, p.1)) (by fun_prop))

def twist : ℝ := ∫ x, ray (turn d x) (m + 1 + m) x ∂cube _

theorem inner_beam : ⟪beam d m, beam d' m⟫ = twist (d - d') m := by
  refine (Fn.inner_rows ..).trans (congrArg (integral _) (funext fun x => ?_))
  --> x : Fin n → ℝ
  --> ⊢ ⟪Fn.row (beam d m) x, Fn.row (beam d' m) x⟫ = (ray (turn (d - d') x) (m + 1 + m)).get x
  rw [ray_eq, Function.iterate_add_apply, ← ray_eq, ← inner_ray, eq_comm, ← inner_shift (d - d'), ray_turn, ← inner_shift d',
    shift_shift, sub_add_cancel]
  --> ⊢ ⟪(shift d) (ray x m), (shift d') (ray x m)⟫ = ⟪Fn.row (beam d m) x, Fn.row (beam d' m) x⟫
  rfl

theorem twist_neg : twist (-d) m = twist d m := by rw [← zero_sub, ← inner_beam, real_inner_comm, inner_beam, sub_zero]

theorem twist_zero : twist (0 : Fin n) m = tor n (m + 1 + m + 1) :=
  .trans (by unfold twist turn; simp only [add_zero]) ((cyc_eq (fun _ => hops) _).symm.trans ((row_sym n).ker.ring_sq _))

theorem twist_add (h : -d' = d') : twist d m + twist (d + d') m ≤ tor n (m + 1 + m + 1) + twist d' m := by
  have k := real_inner_self_nonneg (x := beam (d + d') m + beam d m - (beam d' m + beam 0 m))
  --> k : 0 ≤ ⟪beam (d + d') m + beam d m - (beam d' m + beam 0 m), beam (d + d') m + beam d m - (beam d' m + beam 0 m)⟫
  rw [real_inner_sub_sub_self, real_inner_add_add_self, real_inner_add_add_self] at k
  --> k : 0 ≤ ⟪beam (d + d') m, beam (d + d') m⟫ + 2 * ⟪beam (d + d') m, beam d m⟫ + ⟪beam d m, beam d m⟫ - 2 * ⟪beam (d + d') m + beam d m, beam d' m + beam 0 m⟫ + (⟪beam d' m, beam d' m⟫ + 2 * ⟪beam d' m, beam 0 m⟫ + ⟪beam 0 m, beam 0 m⟫)
  simp only [inner_add_left, inner_add_right, inner_beam, sub_self, twist_zero, sub_zero, add_sub_cancel_left,
    add_sub_cancel_right, sub_eq_add_neg d d', h] at k
  --> k : 0 ≤ tor n (m + 1 + m + 1) + 2 * twist d' m + tor n (m + 1 + m + 1) - 2 * (twist d m + twist (d + d') m + (twist (d + d') m + twist d m)) + (tor n (m + 1 + m + 1) + 2 * twist d' m + tor n (m + 1 + m + 1))
  linarith only [k]

theorem twist_le : twist d m ≤ tor n (m + 1 + m + 1) := by
  simpa [twist_zero, ← two_mul] using twist_add d 0 m neg_zero

def face (a b c d : ℝ) : ℝ := ∫ t, fit a t * fit b t * (fit c t * fit d t) ∂unit

def east (v : Fin r × Fin n) := (v.1, v.2 + 1)
def north (v : Fin r × Fin n) := (v.1 + 1, v.2 + if v.1.val + 1 = r then d else 0)

def grid (r : ℕ) [NeZero r] : ℝ := ∫ z, ∏ v : Fin r × Fin n, face (z v) (z (east v)) (z (north d v)) (z (north d (east v))) ∂cube _

theorem twist_eq : twist d m = grid d (m + 1 + m + 1) := by
  have e (x y : Fin n → ℝ) : hops (x, y) = ∏ i, face (x i) (x (i + 1)) (y i) (y (i + 1)) :=
    (integral_reindex (.neg _) _).trans (.trans (by simp only [hop, Fn.mk_apply, rk_sym, ← prod_mul_distrib,
      Equiv.neg_apply, neg_neg]) (integral_fintype_prod_eq_prod _))
  rw [grid, integral_comp_bdd (measurePreserving_curry _ _).symm (by unfold face; fun_prop), integral_cons (by unfold face; fun_prop), twist]
  generalize m + 1 + m = m
  simp only [walk_eq, e, Fintype.prod_prod_type]
  refine congrArg (integral _) (funext fun x => congrArg (integral _) (funext fun z => prod_congr rfl fun t _ => ?_))
  --> x : Fin n → ℝ;  z : Fin m → Fin n → ℝ;  t : Fin (m + 1);  x✝ : t ∈ univ  ⊢ (long)
  rw [show Fin.snoc (α := fun _ => _) z (turn d x) t = turn (if t.val + 1 = m + 1 then d else 0) (Fin.snoc (α := fun _ => _) z x t) by
    ext; cases t using Fin.lastCases <;> simp [turn, ne_of_lt], Fin.snoc_eq_cons_rotate]
  simp only [finRotate_apply]
  rfl

def transpose (v : Fin r' × Fin n') : Fin r × Fin n := (.ofNat r v.2, .ofNat n (v.1 + v.2 / r * d))

/-- A twisted torus, read in the other direction. -/
theorem twist_dual (d' : Fin n') (m' : ℕ) (h : (m + 1 + m + 1) * n = (m' + 1 + m' + 1) * n' ∧ ∀ (t : Fin (m + 1 + m + 1)) i,
    letI v := transpose (r := m' + 1 + m' + 1) d' (t, i)
    transpose d v = (t, i) ∧ transpose d' (east (t, i)) = north d' v ∧ transpose d' (north d (t, i)) = east v := by decide +kernel) :
    twist d m = twist d' m' := by
  choose a b c using fun v : _ × _ => h.2 v.1 v.2
  --> a : ∀ (v : Fin (m + 1 + m + 1) × Fin n), transpose d (transpose d' (v.1, v.2)) = (v.1, v.2)
  --> b : ∀ (v : Fin (m + 1 + m + 1) × Fin n), transpose d' (east (v.1, v.2)) = north d' (transpose d' (v.1, v.2))
  --> c : ∀ (v : Fin (m + 1 + m + 1) × Fin n), transpose d' (north d (v.1, v.2)) = east (transpose d' (v.1, v.2))
  have e := (Fintype.bijective_iff_injective_and_card (transpose d')).2 ⟨Function.LeftInverse.injective a, by simpa using h.1⟩
  --> e : Function.Bijective (transpose d')
  rw [twist_eq, twist_eq]
  --> ⊢ grid d (m + 1 + m + 1) = grid d' (m' + 1 + m' + 1)
  refine (integral_reindex (.ofBijective _ e) _).trans (congrArg (integral _) (funext fun z => Fintype.prod_bijective _ e _ _ fun v => ?_))
  --> z : Fin (m' + 1 + m' + 1) × Fin n' → ℝ;  v : Fin (m + 1 + m + 1) × Fin n
  --> ⊢ face ((fun i => z ((Equiv.ofBijective (transpose d') e) i)) v) ((fun i => z ((Equiv.ofBijective (transpose d') e) i)) (east v)) ((fun i => z ((Equiv.ofBijective (transpose d') e) i)) (north d v)) ((fun i => z ((Equiv.ofBijective (transpose d') e) i)) (north d (east v))) = face (z (transpose d' v)) (z (east (transpose d' v))) (z (north d' (transpose d' v))) (z (north d' (east (transpose d' v))))
  simp only [Equiv.ofBijective_apply, b, c, face]
  --> ⊢ ∫ (t : ℝ), fit (z (transpose d' v)) t * fit (z (north d' (transpose d' (v.1, v.2)))) t * (fit (z (east (transpose d' (v.1, v.2)))) t * fit (z (east (north d' (transpose d' (v.1, v.2))))) t) ∂unit = ∫ (t : ℝ), fit (z (transpose d' v)) t * fit (z (east (transpose d' v))) t * (fit (z (north d' (transpose d' v))) t * fit … t) ∂unit
  refine congrArg (integral _) (funext fun t => (mul_mul_mul_comm ..).trans ?_)
  --> t : ℝ
  --> ⊢ fit (z (transpose d' v)) t * … * (fit (z …) t * fit (z (east (north d' (transpose d' (v.1, v.2))))) t) = …
  simp only [east, north, add_right_comm _ (1 : Fin n')]
  rfl

def period : ℝ := (tor 64 4 + 3 * tor 8 32 + 4 * tor 16 16) / 8

theorem budget : Budget hop.act (fun f => ∀ i : Fin 8, shift (.ofNat 64 (8 * i)) f = f) period := fun ι _ e n h p => by
  --> ⊢ ∑ i, (⟪e i, (Fn.act hop) (e i)⟫ / n i) ^ 8 ≤ period
  obtain ⟨K, hK⟩ : ∃ K, K = ∑ i : Fin 8, beam (.ofNat 64 (8 * i)) 1 := ⟨_, rfl⟩
  have a : ⟪K, K⟫ ≤ 64 * period := by
    have b (i : Fin 8) : ⟪beam (.ofNat 64 (8 * i)) 1, K⟫ = ∑ i : Fin 8, twist (.ofNat 64 (8 * i)) 1 := by
      rw [hK, inner_sum]
      --> ⊢ ∑ i_1, ⟪beam (Fin.ofNat 64 (8 * ↑i)) 1, beam (Fin.ofNat 64 (8 * ↑i_1)) 1⟫ = …
      exact Fintype.sum_equiv (.subLeft i) _ _ fun j => (inner_beam ..).trans (congrArg (twist · 1) (by clear * -; /-> j : Fin 8  ⊢ Fin.ofNat 64 (8 * ↑i) - Fin.ofNat 64 (8 * ↑j) = Fin.ofNat 64 (8 * ↑((Equiv.subLeft i) j)) -/ decide +revert +kernel))
    nth_rw 1 [hK]
    --> ⊢ ⟪∑ i, beam (Fin.ofNat 64 (8 * ↑i)) 1, K⟫ ≤ 64 * period
    simp only [sum_inner, b, Fin.sum_const]
    --> ⊢ 8 • ∑ i, twist (Fin.ofNat 64 (8 * ↑i)) 1 ≤ 64 * period
    rw [nsmul_eq_mul, show ∑ i : Fin 8, twist (.ofNat 64 (8 * i)) 1 = letI w := (twist (n := 64) · 1)
      w 0 + w 8 + w 16 + w (-40) + w 32 + w 40 + w (-16) + w (-8) from Fin.sum_univ_eight _]
    --> ⊢ ↑8 * ((fun x => twist x 1) 0 + (fun x => twist x 1) 8 + (fun x => twist x 1) 16 + (fun x => twist x 1) (-40) + (fun x => twist x 1) 32 + (fun x => twist x 1) 40 + (fun x => twist x 1) (-16) + (fun x => twist x 1) (-8)) ≤ 64 * period
    simp only [twist_neg, period]
    --> ⊢ ↑8 * (twist 0 1 + twist 8 1 + twist 16 1 + twist 40 1 + twist 32 1 + twist 40 1 + twist 16 1 + twist 8 1) ≤ 64 * ((tor 64 4 + 3 * tor 8 32 + 4 * tor 16 16) / 8)
    linear_combination 8 * (twist_zero (n := 64) 1 + twist_dual (32 : Fin 64) 1 (4 : Fin 8) 15 + twist_le (4 : Fin 8) 15) + 16 *
      (twist_dual (8 : Fin 64) 1 (4 : Fin 32) 3 + twist_dual (40 : Fin 64) 1 (4 + 16 : Fin 32) 3 + twist_add (4 : Fin 32) 16 3 rfl + tor_comm 32 8 +
      twist_dual (16 : Fin 32) 3 (8 : Fin 16) 7 + twist_le (8 : Fin 16) 7 + twist_dual (16 : Fin 64) 1 (4 : Fin 16) 7 + twist_le (4 : Fin 16) 7)
  have b (i) : K.act (e i) = (8 : ℝ) • (hop.act ^ 2 ^ 2) (e i) := Fn.ext fun x => by
    --> i : ι;  x : Fin 64 → ℝ  ⊢ ((Fn.act K) (e i)).get x = (8 • (Fn.act hop ^ 2 ^ 2) (e i)).get x
    rw [Fn.act_apply, show K.row x = ∑ i : Fin 8, shift (.ofNat 64 (8 * i)) (ray x 1) by ext; simp [hK, Fn.row, beam], sum_inner,
      sum_eq_card_nsmul fun j _ => (congrArg _ (p i j).symm).trans (inner_shift ..), inner_ray]
    --> ⊢ #univ • ((⇑(Fn.act hops))^[1 + 1] (e i)).get x = (8 • (Fn.act hop ^ 2 ^ 2) (e i)).get x
    simp [hops_act, Module.End.pow_apply]
  have c := (h.bessel K).trans a
  --> c : ∑ i, ⟪(Fn.act K) (e i), (Fn.act K) (e i)⟫ / n i ≤ 64 * period
  simp only [b, real_inner_smul_left, inner_smul_right, mul_div_assoc, ← mul_sum] at c
  --> c : 8 * (8 * ∑ i, ⟪(Fn.act hop ^ 2 ^ 2) (e i), (Fn.act hop ^ 2 ^ 2) (e i)⟫ / n i) ≤ 64 * period
  exact (sum_le_sum fun i _ => jensen hop_symm (h i).1 (h.self i) 2).trans (by linarith only [c])

def fixed : Submodule ℝ (Fn (cube (Fin n))) :=
  ⟨⟨⟨{f | ∀ d, shift d f = f}, fun a b d => by rw [map_add, a, b]⟩, fun _ => rfl⟩, fun _ _ a d => by rw [map_smul, a]⟩

theorem exists_fixed : ∃ u ∈ fixed (n := n), 0 < ⟪u, u⟫ ∧ hop.act u = lam n • u := by
  have h := perron n
  --> h : Perron (sym n) (lam n) (Om n)
  let Ω := Fn.mk (cube _) _ h.bdd
  refine ⟨∑ d, shift d Ω, fun d => ?_, (null_or _).resolve_left fun e => (e Ω).not_gt ?_, ?_⟩
  --> d : Fin n  ⊢ (shift d) (∑ d, (shift d) Ω) = ∑ d, (shift d) Ω
  · rw [map_sum]; /-> ⊢ ∑ x, (shift d) ((shift x) Ω) = ∑ d, (shift d) Ω -/ exact Fintype.sum_equiv (.addRight d) _ _ fun _ => shift_shift ..
  --> e : ∀ (g : Fn (cube (Fin n))), ⟪∑ d, (shift d) Ω, g⟫ = 0  ⊢ 0 < ⟪∑ d, (shift d) Ω, Ω⟫
  · rw [sum_inner]
    --> ⊢ 0 < ∑ i, ⟪(shift i) Ω, Ω⟫
    exact sum_pos' (fun _ _ => integral_nonneg fun _ => mul_nonneg (h.nonneg _) (h.nonneg _))
      ⟨0, mem_univ _, by rw [shift_zero]; /-> ⊢ 0 < ⟪Ω, Ω⟫ -/ exact one_pos.trans_le h.norm.ge⟩
  --> ⊢ (Fn.act hop) (∑ d, (shift d) Ω) = lam n • ∑ d, (shift d) Ω
  rw [map_sum, smul_sum]
  --> ⊢ ∑ x, (Fn.act hop) ((shift x) Ω) = ∑ x, lam n • (shift x) Ω
  refine Fintype.sum_equiv (.neg _) _ _ fun d => ?_
  --> d : Fin n  ⊢ (Fn.act hop) ((shift d) Ω) = lam n • (shift ((Equiv.neg (Fin n)) d)) Ω
  rw [← hop_shift (-d), shift_shift, add_neg_cancel, shift_zero, ← map_smul]
  --> ⊢ (shift (-d)) ((Fn.act hop) Ω) = (shift ((Equiv.neg (Fin n)) d)) (lam n • Ω)
  exact congrArg _ (Subtype.ext h.eig)

theorem ring_temple {g : Fin 64 → Fn (cube (Fin 64))} {c h : ℕ → ℕ → ℝ} {n ε : ℕ → ℝ} {β : ℝ} (hg : ∀ d i, shift d (g i) = g (i + d))
    (c0 : ∀ i, c 0 i = 1) (c1 : ∀ q i, c (q + 1) i = h q ((i + 1) % 8) - h q (i % 8)) {F : ℕ → Fn (cube (Fin 64))}
    (e : ∀ q, F q = ∑ i : Fin 64, c q i • g i) (hn : ∀ p < 7, 0 < n p ∧ ∑ q ∈ range 7, |⟪F p, F q⟫| ≤ n p)
    (hε : ∀ q < 7, 0 < ε q ∧ ε q ≤ -((-1) ^ (q / 4) * ⟪F q, hop.act (F q)⟫) / n q) (β0 : 0 ≤ β) (β1 : β ≤ lam 64)
    (hβ : period - lam 64 ^ 8 - ∑ q ∈ range 7, ε q ^ 8 ≤ β ^ 8) {f : (Fin 64 → ℝ) → ℝ} (hf : Bdd f) (inv : Invariant f) :
    lam 64 * (ip (cube _) f (TT f) - β * ip (cube _) f f) ≤ ip (cube _) (TT f) (TT f) - β * ip (cube _) f (TT f) := by
  have per (q) (d : Fin 64) (k : ∀ i : Fin 64, c q i = c q (i + d : Fin 64)) : shift d (F q) = F q := by
    rw [e, map_sum]
    --> ⊢ ∑ x, (shift d) (c q ↑x • g x) = ∑ i, c q ↑i • g i
    exact Fintype.sum_equiv (.addRight d) _ _ fun i => by rw [map_smul, hg, k]; /-> i : Fin 64  ⊢ c q ↑(i + d) • g (i + d) = c q ↑((Equiv.addRight d) i) • g ((Equiv.addRight d) i) -/ rfl
  obtain ⟨u, hu, u0, eu⟩ := exists_fixed (n := 64)
  --> u : Fn (cube (Fin 64));  hu : u ∈ fixed;  u0 : 0 < ⟪u, u⟫;  eu : (Fn.act hop) u = lam 64 • u
  have a : Apart (fun q : Fin 7 => F q) (n ·) := fun p => by simpa only [sum_range] using hn p p.2
  obtain ⟨ε0, ε1⟩ := hε 0 (by decide)
  --> ε0 : 0 < ε 0;  ε1 : ε 0 ≤ -((-1) ^ (0 / 4) * ⟪F 0, (Fn.act hop) (F 0)⟫) / n 0
  refine (budget.spend (e := fun q : Fin 6 => F q.succ) (n := (n ·.succ))
    (fun p => (a p.succ).imp_right (le_trans (by rw [Fin.sum_univ_succ (n := 6)]; /-> p : Fin 6  ⊢ ∑ j, |⟪(fun q => F ↑q.succ) p, (fun q => F ↑q.succ) j⟫| ≤ |⟪(fun q => F ↑q) p.succ, (fun q => F ↑q) 0⟫| + ∑ i, |⟪(fun q => F ↑q) p.succ, (fun q => F ↑q) i.succ⟫| -/ simp)))
    (fun q i => per _ _ fun j => ?_) fun f hf => ⟨fun _ => hf _, fun q => ?_⟩).temple (V := fixed) hop_symm ?_ ε0 β0 β1 hu u0 eu (a 0).1
    (fun d => per 0 d (by simp [c0])) (a.self 0) ((le_div_iff₀ (a 0).1).1 (by simpa using ε1)) (f := .mk _ f hf) fun d => Fn.ext (inv d)
  --> q : Fin 6;  i : Fin 8;  j : Fin 64  ⊢ c ↑q.succ ↑j = c ↑q.succ ↑(j + Fin.ofNat 64 (8 * ↑i))
  · simp only [Fin.val_succ, c1, Fin.val_add, Fin.val_ofNat]
    --> ⊢ h (↑q) ((↑j + 1) % 8) - h (↑q) (↑j % 8) = h (↑q) (((↑j + 8 * ↑i % 64) % 64 + 1) % 8) - h (↑q) ((↑j + 8 * ↑i % 64) % 64 % 8)
    clear * -
    congr 2 <;> omega
  --> hf✝ : Bdd f✝;  inv : Invariant f✝;  f : Fn (cube (Fin 64));  hf : f ∈ fixed;  q : Fin 6
  --> ⊢ ⟪F ↑q.succ, f⟫ = 0
  · have k (i) : ⟪g i, f⟫ = ⟪g 0, f⟫ := by rw [← inner_shift i (g 0), hg, hf, zero_add]
    simp only [e, sum_inner, real_inner_smul_left, Fin.val_succ, c1]
    --> ⊢ ∑ x, (h (↑q) ((↑x + 1) % 8) - h (↑q) (↑x % 8)) * ⟪g x, f⟫ = 0
    rw [sum_congr rfl fun i _ => congrArg _ (k i), ← sum_mul, ← sum_range fun i => h q ((i + 1) % 8) - h q (i % 8),
      sum_range_sub fun i => h q (i % 8)]
    --> ⊢ (h (↑q) (64 % 8) - h (↑q) (0 % 8)) * ⟪g 0, f⟫ = 0
    simp
  --> ⊢ period - ∑ i, (⟪F ↑i.succ, (Fn.act hop) (F ↑i.succ)⟫ / n ↑i.succ) ^ 8 - lam 64 ^ 8 ≤ ε 0 ^ 8 + β ^ 8
  rw [sum_range_succ', sum_range] at hβ
  --> hβ : period - lam 64 ^ 8 - (∑ i, ε (↑i + 1) ^ 8 + ε 0 ^ 8) ≤ β ^ 8
  linear_combination hβ + sum_le_sum fun (q : Fin 6) (_ : q ∈ univ) => show ε (q + 1) ^ 8 ≤ (⟪F q.succ, hop.act (F q.succ)⟫ / n q.succ) ^ 8 by
    obtain ⟨a, b⟩ := hε (q + 1) q.succ.2
    --> a : 0 < ε (↑q + 1)
    --> b : ε (↑q + 1) ≤ -((-1) ^ ((↑q + 1) / 4) * ⟪F (↑q + 1), (Fn.act hop) (F (↑q + 1))⟫) / n (↑q + 1)
    grw [b, neg_div, Even.neg_pow (by decide), mul_div_assoc, mul_pow, pow_right_comm]
    --> ⊢ ((-1) ^ 8) ^ ((↑q + 1) / 4) * (⟪F (↑q + 1), (Fn.act hop) (F (↑q + 1))⟫ / n (↑q + 1)) ^ 8 ≤ …
    norm_num

end
end Plus
end

section -- Plus.Box
/-! Integrals of monomials, and a trial function with one defect. -/
set_option maxHeartbeats 200000

namespace Plus
open Temple Exact MeasureTheory Finset RealInnerProductSpace
noncomputable section

variable {X : Type} [MeasurableSpace X] {x x' x'' t : ℝ} (a b c e : ℕ)

def down (t : ℝ) : ℝ := max (-1) (min 1 (1 - 2 * t))

@[fun_prop] theorem bdd_down {f : X → ℝ} (h : Measurable f) : Bdd fun x => down (f x) :=
  ⟨by unfold down; fun_prop, 1, by simp [down, abs_le]⟩

theorem down_flip : down (1 - t) = -down t := by unfold down; /-> ⊢ max (-1) (min 1 (1 - 2 * (1 - t))) = -max (-1) (min 1 (1 - 2 * t)) -/ grind

theorem down_neg (h : t ≤ 0) : down t = 1 := by unfold down; /-> ⊢ max (-1) (min 1 (1 - 2 * t)) = 1 -/ grind

def chi (x : ℝ) (e : ℕ) (s : ℝ) : ℝ := fit x s * down s ^ e

@[fun_prop] theorem bdd_chi : Bdd (chi x e) := by unfold chi; /-> ⊢ Bdd fun s => fit x s * down s ^ e -/ fun_prop

def dif (X a b : ℝ) : ℝ := (a - (-X) ^ (e + 1) * b) / (2 * e + 2)
def box1 (X : ℝ) := dif e X 1 1
def box2 (X : ℝ) := dif e X (box1 (e + 1) X) (box1 0 X)
def box3 (Y X : ℝ) := dif b Y (box2 (b + c + 1) X) (box2 c X)
def box4 (Z Y X : ℝ) := dif a Z (box3 (a + b + 1) c Y X) (box3 b c Y X)

theorem integral_chi : ∫ s, chi x e s ∂unit = box1 e (down x) := by
  rw [unit, integral_Icc_eq_integral_Ioc, setIntegral_congr_fun measurableSet_Ioc
      (g := Set.indicator {s | s ≤ (1 + down x) / 2} fun s => (1 - 2 * s) ^ e) fun s h => ?_,
    ← intervalIntegral.integral_of_le zero_le_one, intervalIntegral.integral_indicator (by unfold down; /-> ⊢ (1 + max (-1) (min 1 (1 - 2 * x))) / 2 ∈ Set.Icc 0 1 -/ grind),
    intervalIntegral.integral_comp_sub_mul (· ^ e) two_ne_zero, integral_pow, box1, dif, smul_eq_mul]
  --> ⊢ 2⁻¹ * (((1 - 2 * 0) ^ (e + 1) - (1 - 2 * ((1 + down x) / 2)) ^ (e + 1)) / (↑e + 1)) = (1 - (-down x) ^ (e + 1) * 1) / (2 * ↑e + 2)
  · field_simp; /-> ⊢ (1 - 2 * 0) ^ (e + 1) - (1 - (1 + down x)) ^ (e + 1) = 1 - (-down x) ^ (e + 1) -/ simp
  --> s : ℝ;  h : s ∈ Set.Ioc 0 1
  --> ⊢ chi x e s = {s | s ≤ (1 + down x) / 2}.indicator (fun s => (1 - 2 * s) ^ e) s
  simp [chi, fit, ind, Set.indicator, show s ≤ (1 + down x) / 2 ↔ x + s ≤ 1 by unfold down; /-> ⊢ s ≤ (1 + max (-1) (min 1 (1 - 2 * x))) / 2 ↔ x + s ≤ 1 -/ grind,
    show down s = 1 - 2 * s by unfold down; /-> ⊢ max (-1) (min 1 (1 - 2 * s)) = 1 - 2 * s -/ grind]

def kink (a e : ℕ) (T X : ℝ) := T ^ a * box1 e (-T) + (box1 (a + e) X - box1 (a + e) (-T))

theorem integral_kink (h : x + t ≤ 1) : ∫ s, down (max s t) ^ a * chi x e s ∂unit = kink a e (down t) (down x) := by
  simp (disch := fun_prop) only [kink, ← down_flip, ← integral_chi, ← integral_const_mul, ← Bdd.integral_sub, ← Bdd.integral_add]
  --> ⊢ … = ∫ (x_1 : ℝ), down t ^ a * chi (1 - t) e x_1 + (chi x (a + e) x_1 - chi (1 - t) (a + e) x_1) ∂unit
  refine congrArg (integral _) (funext fun s => ?_)
  --> s : ℝ
  --> ⊢ down (max s t) ^ a * chi x e s = down t ^ a * chi (1 - t) e s + (chi x (a + e) s - chi (1 - t) (a + e) s)
  simp only [chi, fit, show 1 - t + s ≤ 1 ↔ s ≤ t by grind, pow_add]
  --> ⊢ down (max s t) ^ a * (ind (x + s ≤ 1) * down s ^ e) = down t ^ a * (ind (s ≤ t) * down s ^ e) + (ind (x + s ≤ 1) * (down s ^ a * down s ^ e) - ind (s ≤ t) * (down s ^ a * down s ^ e))
  rcases le_or_gt s t with k | k
  --> k : s ≤ t
  · simp [k, show x + s ≤ 1 by linarith]
  --> k : t < s
  · simp [k.le, k.not_ge, mul_left_comm]

theorem integral_thin : ∫ s, down (max t s) ^ a * down s ^ e ∂unit = kink a e (down t) 1 := by
  rw [← down_neg (min_le_left 0 (1 - t)), ← integral_kink _ _ (by grind)]
  --> ⊢ … = ∫ (s : ℝ), down (max s t) ^ a * chi (min 0 (1 - t)) e s ∂unit
  exact setIntegral_congr_fun measurableSet_Icc fun s h => by simp [chi, fit, max_comm, show min 0 (1 - t) + s ≤ 1 by grind]

theorem chi_congr {u v : ℝ} (h : x' ≤ x) (k : x' + t ≤ 1 → u = v) : chi x e t * u = chi x e t * v := by
  by_cases l : x + t ≤ 1
  --> l : x + t ≤ 1
  · rw [k (by linarith)]
  --> l : ¬x + t ≤ 1
  · simp [chi, fit, l]

theorem integral_thick (h : x' ≤ x) : ∫ y, chi x b y.1 * (down (max y.2 y.1) ^ a * chi x' e y.2) ∂unit.prod unit =
    letI u := box1 (a + b + e + 1) (down x)
    (box1 (a + b) (down x) - u) / (2 * e + 2) + dif (a + e) (down x') u (box1 b (down x)) := by
  rw [integral_prod _ (Bdd.integrable (by fun_prop))]
  --> ⊢ ∫ (x_1 : ℝ), ∫ (y : ℝ), chi x b (x_1, y).1 * (down (max (x_1, y).2 (x_1, y).1) ^ a * chi x' e (x_1, y).2) ∂unit ∂unit = …
  simp only [integral_const_mul, chi_congr _ h (integral_kink _ _)]
  --> ⊢ ∫ (x_1 : ℝ), chi x b x_1 * kink a e (down x_1) (down x') ∂unit = …
  simp (disch := fun_prop) only [dif, ← integral_chi, ← integral_const_mul, ← Bdd.integral_sub, ← Bdd.integral_add, ← integral_div]
  --> ⊢ … = ∫ (x_1 : ℝ), (chi x (a + b) x_1 - chi x (a + b + e + 1) x_1) / (2 * ↑e + 2) + (chi x (a + b + e + 1) x_1 - (-down x') ^ (a + e + 1) * chi x b x_1) / (2 * ↑(a + e) + 2) ∂unit
  refine congrArg (integral _) (funext fun s => ?_)
  --> s : ℝ
  --> ⊢ chi x b s * kink a e (down s) (down x') = (chi x (a + b) s - chi x (a + b + e + 1) s) / (2 * ↑e + 2) + (chi x (a + b + e + 1) s - (-down x') ^ (a + e + 1) * chi x b s) / (2 * ↑(a + e) + 2)
  simp only [chi, kink, box1, dif, neg_neg]
  --> ⊢ fit x s * down s ^ b * (down s ^ a * ((1 - down s ^ (e + 1) * 1) / (2 * ↑e + 2)) + ((1 - (-down x') ^ (a + e + 1) * 1) / (2 * ↑(a + e) + 2) - (1 - down s ^ (a + e + 1) * 1) / (2 * ↑(a + e) + 2))) = (fit x s * down s ^ (a + b) - fit x s * down s ^ (a + b + e + 1)) / (2 * ↑e + 2) + (fit x s * down s ^ (a + b + e + 1) - (-down x') ^ (a + e + 1) * (fit x s * down s ^ b)) / (2 * ↑(a + e) + 2)
  ring

def climb (x : ℝ) (e : ℕ) (F : ℝ → ℝ) (t : ℝ) : ℝ := chi x e t * ∫ s, ind (t ≤ s) * F s ∂unit

theorem climb_chi (h : x' ≤ x) : climb x b (chi x' a) = fun t => dif a (down x') (chi x (a + b + 1) t) (chi x b t) := funext fun t => by
  --> ⊢ climb x b (chi x' a) t = dif a (down x') (chi x (a + b + 1) t) (chi x b t)
  refine (chi_congr _ h fun h => (integral_congr_ae ?_).trans ((bdd_chi (x := x') a).integral_sub (bdd_chi (x := 1 - t) a))).trans ?_
  --> h : x' + t ≤ 1
  --> ⊢ (fun s => ind (t ≤ s) * chi x' a s) =ᵐ[unit] fun a_1 => chi x' a a_1 - chi (1 - t) a a_1
  · refine ae_restrict_of_ae ((Measure.ae_ne _ t).mono fun s k => ?_)
    --> s : ℝ;  k : s ≠ t
    --> ⊢ (fun s => ind (t ≤ s) * chi x' a s) s = (fun a_1 => chi x' a a_1 - chi (1 - t) a a_1) s
    simp only [chi, ← mul_assoc, ← sub_mul, fit, ind]
    --> ⊢ ((if t ≤ s then 1 else 0) * if x' + s ≤ 1 then 1 else 0) * down s ^ a = ((if x' + s ≤ 1 then 1 else 0) - if 1 - t + s ≤ 1 then 1 else 0) * down s ^ a
    congr 1; /-> ⊢ … = (if x' + s ≤ 1 then 1 else 0) - if 1 - t + s ≤ 1 then 1 else 0 -/ grind
  --> ⊢ chi x b t * (∫ (x : ℝ), chi x' a x ∂unit - ∫ (x : ℝ), chi (1 - t) a x ∂unit) = …
  simp only [integral_chi]
  --> ⊢ chi x b t * (box1 a (down x') - box1 a (down (1 - t))) = dif a (down x') (chi x (a + b + 1) t) (chi x b t)
  simp only [chi, box1, dif, down_flip, neg_neg]
  --> ⊢ fit x t * down t ^ b * ((1 - (-down x') ^ (a + 1) * 1) / (2 * ↑a + 2) - (1 - down t ^ (a + 1) * 1) / (2 * ↑a + 2)) = (fit x t * down t ^ (a + b + 1) - (-down x') ^ (a + 1) * (fit x t * down t ^ b)) / (2 * ↑a + 2)
  ring

theorem integral_dif {F G : ℝ → ℝ} (hF : Bdd F) (hG : Bdd G) :
    ∫ s, dif a t (F s) (G s) ∂unit = dif a t (∫ s, F s ∂unit) (∫ s, G s ∂unit) := by
  simp only [dif, integral_div, hF.integral_sub (.mul (.const _) hG), integral_const_mul]

theorem climb_dif {F G : ℝ → ℝ} (hF : Bdd F) (hG : Bdd G) :
    climb x e (fun s => dif a t (F s) (G s)) = fun s => dif a t (climb x e F s) (climb x e G s) := funext fun s => by
  --> ⊢ climb x e (fun s => dif a t (F s) (G s)) s = dif a t (climb x e F s) (climb x e G s)
  have k (u v w) : u * dif a t v w = dif a t (u * v) (u * w) := by unfold dif; /-> ⊢ u * ((v - (-t) ^ (a + 1) * w) / (2 * ↑a + 2)) = (u * v - (-t) ^ (a + 1) * (u * w)) / (2 * ↑a + 2) -/ ring
  have b := bdd_ind ((measurable_const (a := s)).le' measurable_id')
  --> b : Bdd fun x => ind (s ≤ x)
  simp only [climb, k, integral_dif a (b.mul hF) (b.mul hG)]

def stair (x₀ x₁ x₂ x₃ : ℝ) (i j k : Fin 4) : ℝ := ∫ y, ind ((y 0 ≤ y 1 ∧ y 1 ≤ y 2 ∧ y 2 ≤ y 3) ∧
  x₀ + y 0 ≤ 1 ∧ x₁ + y 1 ≤ 1 ∧ x₂ + y 2 ≤ 1 ∧ x₃ + y 3 ≤ 1) * (down (y i) ^ a * down (y j) ^ b * down (y k) ^ c) ∂cube _

theorem stair_eq (h : x' ≤ x) (h' : x'' ≤ x') : stair a b c x x x' x'' 3 2 1 = box4 a b c (down x'') (down x') (down x) := by
  trans ∫ t, climb x 0 (climb x c (climb x' b (chi x'' a))) t ∂unit
  swap
  --> ⊢ ∫ (t : ℝ), climb x 0 (climb x c (climb x' b (chi x'' a))) t ∂unit = box4 a b c (down x'') (down x') (down x)
  · simp only [climb_chi, h, h', climb_dif, bdd_chi]
    --> ⊢ ∫ (t : ℝ), climb x 0 (fun s => dif a (down x'') (dif (a + b + 1) (down x') (chi x (a + b + 1 + c + 1) s) (chi x c s)) (dif b (down x') (chi x (b + c + 1) s) (chi x c s))) t ∂unit = …
    simp (disch := first | exact le_rfl | ((try unfold dif); fun_prop)) only [climb_dif, climb_chi, integral_dif, integral_chi]
    --> ⊢ dif a (down x'') (dif (a + b + 1) (down x') (dif (a + b + 1 + c + 1) (down x) (box1 (a + b + 1 + c + 1 + 0 + 1) (down x)) (box1 0 (down x))) (dif c (down x) (box1 (c + 0 + 1) (down x)) (box1 0 (down x)))) (dif b (down x') (dif (b + c + 1) (down x) (box1 (b + c + 1 + 0 + 1) (down x)) (box1 0 (down x))) (dif c (down x) (box1 (c + 0 + 1) (down x)) (box1 0 (down x)))) = …
    rfl
  --> ⊢ stair a b c x x x' x'' 3 2 1 = ∫ (t : ℝ), climb x 0 (climb x c (climb x' b (chi x'' a))) t ∂unit
  have k {n} {F : (Fin (n + 1) → ℝ) → ℝ} {G : ℝ → ℝ} (e : ∀ x, (Bdd fun z => F (Matrix.vecCons x z)) →
      ∫ z, F (Matrix.vecCons x z) ∂cube _ = G x) (h : Bdd F) : ∫ z, F z ∂cube _ = ∫ x, G x ∂unit :=
    (integral_cons h).trans (congrArg (integral _) (funext fun x => e x (h.comp (Continuous.measurable (by fun_prop)))))
  --> k : ∀ {n : ℕ} {F : (Fin (n + 1) → ℝ) → ℝ} {G : ℝ → ℝ}, (∀ (x : ℝ), (Bdd fun z => F (Matrix.vecCons x z)) → ∫ (z : Fin n → ℝ), F (Matrix.vecCons x z) ∂cube (Fin n) = G x) → Bdd F → ∫ (z : Fin (n + 1) → ℝ), F z ∂cube (Fin (n + 1)) = ∫ (x : ℝ), G x ∂unit
  simp only [climb, ← integral_const_mul]
  --> ⊢ stair a b c x x x' x'' 3 2 1 = ∫ (t : ℝ), ∫ (a_1 : ℝ), ∫ (a_2 : ℝ), ∫ (a_3 : ℝ), chi x 0 t * (ind (t ≤ a_1) * (chi x c a_1 * (ind (a_1 ≤ a_2) * (chi x' b a_2 * (ind (a_2 ≤ a_3) * chi x'' a a_3))))) ∂unit ∂unit ∂unit ∂unit
  refine k (fun p => k fun q => k fun r => k fun s _ => ?_) (by fun_prop)
  --> p q r s : ℝ  ⊢ (long)
  simp only [Matrix.cons_val, integral_const, probReal_univ, one_smul, ind_and, chi, fit]
  --> ⊢ ind (p ≤ q) * (ind (q ≤ r) * ind (r ≤ s)) * (ind (x + p ≤ 1) * (ind (x + q ≤ 1) * (ind (x' + r ≤ 1) * ind (x'' + s ≤ 1)))) * (down s ^ a * down r ^ b * down q ^ c) = ind (x + p ≤ 1) * down p ^ 0 * (ind (p ≤ q) * (ind (x + q ≤ 1) * down q ^ c * (ind (q ≤ r) * (ind (x' + r ≤ 1) * down r ^ b * (ind (r ≤ s) * (ind (x'' + s ≤ 1) * down s ^ a))))))
  ring

theorem stair_two : stair a b c x x x' x'' 3 2 2 = stair a (b + c) 0 x x x' x'' 3 2 1 := by
  simp only [stair, pow_add, pow_zero, mul_one, mul_assoc]

theorem integral_sorted {n : ℕ} {F : (Fin n → ℝ) → ℝ} (h : Bdd F) :
    ∫ y, F y ∂cube _ = ∑ σ : Equiv.Perm (Fin n), ∫ y, ind (Monotone y) * F (y ∘ σ.symm) ∂cube _ := by
  refine .trans ?_ (sum_congr rfl fun σ _ => (integral_reindex σ _).symm)
  --> ⊢ … = ∑ σ, ∫ (z : Fin n → ℝ), ind (Monotone fun i => z (σ i)) * F ((fun i => z (σ i)) ∘ ⇑(Equiv.symm σ)) ∂Measure.pi fun x => unit
  simp only [Function.comp_def, Equiv.apply_symm_apply]
  --> ⊢ … = ∑ x, ∫ (z : Fin n → ℝ), ind (Monotone fun i => z (x i)) * F fun x => z x ∂Measure.pi fun x => unit
  rw [← integral_finsetSum _ fun _ _ => Bdd.integrable (by unfold Monotone; /-> x✝¹ : Equiv.Perm (Fin n);  x✝ : x✝¹ ∈ univ  ⊢ Bdd fun z => ind (∀ ⦃a b : Fin n⦄, a ≤ b → (fun i => z (x✝¹ i)) a ≤ (fun i => z (x✝¹ i)) b) * F fun x => z x -/ fun_prop)]
  --> ⊢ … = ∫ (a : Fin n → ℝ), ∑ i, ind (Monotone fun i_1 => a (i i_1)) * F fun x => a x ∂Measure.pi fun x => unit
  have k : ∀ᵐ y ∂cube (Fin n), y.Injective := ae_all_iff.2 fun i => ae_all_iff.2 fun j => by
    --> i j : Fin n  ⊢ ∀ᵐ (a : Fin n → ℝ) ∂cube (Fin n), a i = a j → i = j
    by_cases e : i = j
    --> e : i = j
    · simp [e]
    --> e : ¬i = j
    rw [cube_eq]
    --> ⊢ ∀ᵐ (a : Fin n → ℝ) ∂volume.restrict (Set.Icc 0 1), a i = a j → i = j
    exact ae_restrict_of_ae ((measure_eq_zero_iff_ae_notMem.1 (Measure.addHaar_submodule volume
      (LinearMap.eqLocus (M₂ := ℝ) (τ₁₂ := .id ℝ) (.proj i) (.proj j)) fun k => by
        --> k : (LinearMap.proj i).eqLocus (LinearMap.proj j) = ⊤  ⊢ False
        simpa [e] using Submodule.eq_top_iff'.1 k (Pi.single j 1))).mono fun _ a b => by exact (a b).elim)
  refine integral_congr_ae (k.mono fun y k => ((Fintype.sum_eq_single (Tuple.sort y) fun σ e => ?_).trans ?_).symm)
  --> y : Fin n → ℝ;  k : Function.Injective y;  σ : Equiv.Perm (Fin n);  e : σ ≠ Tuple.sort y
  --> ⊢ (ind (Monotone fun i => y (σ i)) * F fun x => y x) = 0
  · exact mul_eq_zero_of_left (if_neg fun m => e (Equiv.coe_fn_injective (k.comp_left (Tuple.comp_sort_eq_comp_iff_monotone.2 m)))) _
  --> y : Fin n → ℝ;  k : Function.Injective y
  --> ⊢ (ind (Monotone fun i => y ((Tuple.sort y) i)) * F fun x => y x) = F y
  · exact (congrArg (· * _) (if_pos (Tuple.monotone_sort y))).trans (one_mul _)

section
variable {α : Type} [LinearOrder α] (y : Fin 4 → α)

def edge (i : Fin 4) : α := max (y (-i)) (y (-i + 1))

/-- The three values on the edges of a ring of four, in decreasing order. -/
def place (v : ℕ) : α := if v = 0 then max (edge y 0) (edge y 2) else
  (if v = 1 then max else min) (min (edge y 0) (edge y 2)) (min (edge y 1) (edge y 3))

theorem place_comp {s : α → ℝ} (h : Monotone s) (v : ℕ) : place (s ∘ y) v = s (place y v) := by
  unfold place
  --> ⊢ (if v = 0 then max (edge (s ∘ y) 0) (edge (s ∘ y) 2) else (if v = 1 then max else min) (min (edge (s ∘ y) 0) (edge (s ∘ y) 2)) (min (edge (s ∘ y) 1) (edge (s ∘ y) 3))) = s (if v = 0 then max (edge y 0) (edge y 2) else (if v = 1 then max else min) (min (edge y 0) (edge y 2)) (min (edge y 1) (edge y 3)))
  split_ifs <;> simp only [edge, h.map_max, h.map_min, Function.comp]

end

def kind (τ σ : Equiv.Perm (Fin 4)) :=
  letI b i := edge τ (σ i)
  (max (b 0) (max (b 1) (max (b 2) (b 3))), max (b 1) (max (b 2) (b 3)), max (b 2) (b 3), b 3, place σ.symm 2)

theorem kinds : ∀ τ : Equiv.Perm (Fin 4), place τ 0 = 3 ∧ place τ 1 = 2 ∧ place τ 2 ≤ 2 ∧ univ.val.map (kind τ) =
    letI k u v (l : Fin 4) : Multiset _ := {(place τ 0, place τ 0, place τ v, place τ u, l)}
    2 • (4 • k 0 0 1 + 2 • k 0 0 2 + ∑ u ∈ range 2, (k (u + 1) 0 1 + k (u + 1) 1 1 + k (u + 1) 0 2)) := by decide +kernel

theorem integral_four (x : Fin 4 → ℝ) : ∫ y, hop (x, y) * (down (place y 0) ^ a * down (place y 1) ^ b * down (place y 2) ^ c) ∂cube _ =
    letI k u v b c := box4 a b c (down (place x u)) (down (place x v)) (down (place x 0))
    2 * (4 * k 0 0 b c + 2 * k 0 0 (b + c) 0 + ∑ u ∈ range 2, (k (u + 1) 0 b c + k (u + 1) 1 b c + k (u + 1) 0 (b + c) 0)) := by
  obtain ⟨s, τ, h, rfl⟩ : ∃ s, ∃ τ : Equiv.Perm (Fin 4), Monotone s ∧ x = s ∘ τ :=
    ⟨_, (Tuple.sort x).symm, Tuple.monotone_sort x, by simp [Function.comp_def]⟩
  rw [integral_sorted (by simp only [place, edge, Nat.reduceEqDiff, if_true, if_false]; /-> ⊢ Bdd fun y => Fn.get hop (s ∘ ⇑τ, y) * (down (max (max (y (-0)) (y (-0 + 1))) (max (y (-2)) (y (-2 + 1)))) ^ a * down (max (min (max (y (-0)) (y (-0 + 1))) (max (y (-2)) (y (-2 + 1)))) (min (max (y (-1)) (y (-1 + 1))) (max (y (-3)) (y (-3 + 1))))) ^ b * down (min (min (max (y (-0)) (y (-0 + 1))) (max (y (-2)) (y (-2 + 1)))) (min (max (y (-1)) (y (-1 + 1))) (max (y (-3)) (y (-3 + 1))))) ^ c) -/ fun_prop)]
  trans ((univ.val.map (kind τ)).map fun p => stair a b c (s p.1) (s p.2.1) (s p.2.2.1) (s p.2.2.2.1) 3 2 p.2.2.2.2).sum
  --> ⊢ ∑ σ, ∫ (y : Fin 4 → ℝ), ind (Monotone y) * (Fn.get hop (s ∘ ⇑τ, y ∘ ⇑(Equiv.symm σ)) * (down (place (y ∘ ⇑(Equiv.symm σ)) 0) ^ a * down (place (y ∘ ⇑(Equiv.symm σ)) 1) ^ b * down (place (y ∘ ⇑(Equiv.symm σ)) 2) ^ c)) ∂cube (Fin 4) = (Multiset.map (fun p => stair a b c (s p.1) (s p.2.1) (s p.2.2.1) (s p.2.2.2.1) 3 2 p.2.2.2.2) (Multiset.map (kind τ) univ.val)).sum
  · rw [Multiset.map_map]
    --> ⊢ … = (Multiset.map (… ∘ kind τ) univ.val).sum
    refine sum_congr rfl fun σ _ => congrArg (integral _) (funext fun y => ?_)
    --> σ : Equiv.Perm (Fin 4);  x✝ : σ ∈ univ;  y : Fin 4 → ℝ
    --> ⊢ … = ind ((y 0 ≤ y 1 ∧ y 1 ≤ y 2 ∧ y 2 ≤ y 3) ∧ s (kind τ σ).1 + y 0 ≤ 1 ∧ s (kind τ σ).2.1 + y 1 ≤ 1 ∧ s (kind τ σ).2.2.1 + y 2 ≤ 1 ∧ s (kind τ σ).2.2.2.1 + y 3 ≤ 1) * (down (y 3) ^ a * down (y 2) ^ b * down (y (kind τ σ).2.2.2.2) ^ c)
    have e : y 0 ≤ y 1 ∧ y 1 ≤ y 2 ∧ y 2 ≤ y 3 ↔ Monotone y := by simp [Fin.monotone_iff_le_succ, Fin.forall_fin_succ]
    by_cases m : Monotone y
    swap
    --> m : ¬Monotone y
    · simp [e, m]
    --> m : Monotone y
    simp only [e, m, ind_true, one_mul, true_and, place_comp _ m, kinds]
    --> ⊢ … * (down (y 3) ^ a * down (y 2) ^ b * down (y (place (⇑(Equiv.symm σ)) 2)) ^ c) = ind (s (kind τ σ).1 + y 0 ≤ 1 ∧ …) * …
    refine congrArg₂ _ (.trans (b := ind (∀ i, s (edge τ (σ i)) + y i ≤ 1)) ?_ (congrArg ind ?_)) rfl
    --> ⊢ Fn.get hop (s ∘ ⇑τ, y ∘ ⇑(Equiv.symm σ)) = ind (∀ (i : Fin 4), s (edge (⇑τ) (σ i)) + y i ≤ 1)
    · exact congrArg ind (propext (forall_comm.trans (σ.surjective.forall.trans (by
        --> ⊢ (∀ (x a : Fin 4), sym 4 a (σ x) → (s ∘ ⇑τ, y ∘ ⇑(Equiv.symm σ)).1 a + (s ∘ ⇑τ, y ∘ ⇑(Equiv.symm σ)).2 (σ x) ≤ 1) ↔ ∀ (i : Fin 4), s (edge (⇑τ) (σ i)) + y i ≤ 1
        simp [Temple.sym, zig, edge, h.map_max, ← le_sub_iff_add_le]))))
    --> ⊢ (∀ (i : Fin 4), s (edge (⇑τ) (σ i)) + y i ≤ 1) = …
    replace e := e.2 m
    --> e : y 0 ≤ y 1 ∧ y 1 ≤ y 2 ∧ y 2 ≤ y 3
    simp [Fin.forall_fin_succ, kind, h.map_max, ← le_sub_iff_add_le]
    generalize s _ = p, s _ = q, s _ = r, s _ = t
    --> p q r t : ℝ
    --> ⊢ t ≤ 1 - y 0 ∧ r ≤ 1 - y 1 ∧ q ≤ 1 - y 2 ∧ p ≤ 1 - y 3 ↔ (t ≤ 1 - y 0 ∧ r ≤ 1 - y 0 ∧ q ≤ 1 - y 0 ∧ p ≤ 1 - y 0) ∧ (r ≤ 1 - y 1 ∧ q ≤ 1 - y 1 ∧ p ≤ 1 - y 1) ∧ (q ≤ 1 - y 2 ∧ p ≤ 1 - y 2) ∧ p ≤ 1 - y 3
    clear * - e
    grind
  obtain ⟨a0, a1, a2, k⟩ := kinds τ
  --> a0 : place (⇑τ) 0 = 3;  a1 : place (⇑τ) 1 = 2;  a2 : place (⇑τ) 2 ≤ 2  ⊢ (long)
  have l1 : s (place τ 1) ≤ s (place τ 0) := h (by simp [a0, a1])
  have l2 := h (a2.trans a1.ge)
  --> l2 : s (place (⇑τ) 2) ≤ s (place (⇑τ) 1)  ⊢ (long)
  simp only [k, sum_range_succ, sum_range_zero, zero_add, Multiset.map_nsmul, Multiset.map_add, Multiset.map_singleton, Multiset.sum_nsmul,
    Multiset.sum_add, Multiset.sum_singleton, stair_two, stair_eq, le_rfl, l1, l2, l2.trans l1, place_comp _ h, nsmul_eq_mul, Nat.cast_ofNat, Nat.reduceAdd]

variable (w : ℕ → Fn unit) {n : ℕ} [NeZero n]

def bond (t : ℕ) : Fn unit := .mk _ fun x => ∫ o, fit x o * (w 0 o * w t o) ∂unit

def trial (i : Fin n) : Fn (cube (Fin n)) := .mk _ fun x => ∏ p, bond w (spot i p) (max (x p) (x (p + 1)))

def thin (t : ℕ) : Ker unit := .mk _ fun p => bond w (t / 2) (max p.1 p.2) * bond w ((t + 1) / 2) (max p.1 p.2)

def thick (t : ℕ) : Ker (unit.prod unit) := .mk _ fun p => w 0 p.1.2 * fit (max p.1.2 p.1.1) p.2.1 * (fit p.1.1 p.2.2 * w t p.2.2)

theorem shift_trial (d i : Fin n) : shift d (trial w i) = trial w (i + d) :=
  Fn.ext fun x => Fintype.prod_equiv (.addRight d) _ _ (by simp [spot, turn, add_right_comm])

theorem flawed_thin (i j : Fin n) : flawed (thin w) i j = ⟪trial w i, trial w j⟫ :=
  congrArg (integral _) (funext fun x => (prod_congr rfl fun p _ => by
    --> ⊢ Fn.get ((fun p => thin w (spot i p + spot j p)) p) (x p, x (p + 1)) = (bond w (spot i p)).get (max (x p) (x (p + 1))) * (bond w (spot j p)).get (max (x p) (x (p + 1)))
    dsimp only [spot]; split_ifs <;> simp [thin, mul_comm]).trans prod_mul_distrib)

theorem fit_max : fit (max x x') t = fit x t * fit x' t := by simp only [fit, ← ind_and, ← le_sub_iff_add_le, max_le_iff]

theorem fit_comm (x t : ℝ) : fit x t = fit t x := by rw [fit, add_comm, fit]

theorem cyc_thick (τ : Fin n → ℕ) : cyc (fun p => thick w (τ p)) =
    ∫ z, (∏ p, fit (z p) (z (p + 1))) * ∏ p, bond w (τ p) (max (z p) (z (p + 1 + 1))) ∂cube _ := by
  refine (integral_copies_prod _ _ (by fun_prop)).trans (congrArg (integral _) (funext fun z => ?_))
  --> z : Fin n → ℝ
  --> ⊢ ∫ (b : Fin n → ℝ), ∏ i, Fn.get ((fun p => thick w (τ p)) i) ((fun i => (z i, b i)) i, (fun i => (z i, b i)) (i + 1)) ∂copies unit n = …
  simp only [bond, Fn.mk_apply]
  --> ⊢ ∫ (b : Fin n → ℝ), ∏ x, Fn.get (thick w (τ x)) ((z x, b x), z (x + 1), b (x + 1)) ∂copies unit n = (∏ p, fit (z p) (z (p + 1))) * ∏ p, ∫ (o : ℝ), fit (max (z p) (z (p + 1 + 1))) o * ((w 0).get o * (w (τ p)).get o) ∂unit
  rw [← integral_fintype_prod_eq_prod, ← integral_const_mul, eq_comm, integral_reindex (.addRight 1)]
  --> ⊢ (∫ (z_1 : Fin n → ℝ), (∏ p, fit (z p) (z (p + 1))) * ∏ i, fit (max (z i) (z (i + 1 + 1))) ((fun i => z_1 ((Equiv.addRight 1) i)) i) * ((w 0).get ((fun i => z_1 ((Equiv.addRight 1) i)) i) * (w (τ i)).get ((fun i => z_1 ((Equiv.addRight 1) i)) i)) ∂Measure.pi fun x => unit) = …
  refine congrArg (integral _) (funext fun o => ?_)
  --> o : Fin n → ℝ
  --> ⊢ (∏ p, fit (z p) (z (p + 1))) * ∏ i, fit (max (z i) (z (i + 1 + 1))) ((fun i => o ((Equiv.addRight 1) i)) i) * ((w 0).get ((fun i => o ((Equiv.addRight 1) i)) i) * (w (τ i)).get ((fun i => o ((Equiv.addRight 1) i)) i)) = ∏ x, Fn.get (thick w (τ x)) ((z x, o x), z (x + 1), o (x + 1))
  simp only [thick, Fn.mk_apply, fit_max, prod_mul_distrib, fit_comm (o _)]
  --> ⊢ (∏ p, fit (z p) (z (p + 1))) * (((∏ x, fit (z x) (o ((Equiv.addRight 1) x))) * ∏ x, fit (z (x + 1 + 1)) (o ((Equiv.addRight 1) x))) * ((∏ x, (w 0).get (o ((Equiv.addRight 1) x))) * ∏ x, (w (τ x)).get (o ((Equiv.addRight 1) x)))) = (∏ x, (w 0).get (o x)) * ((∏ x, fit (z (x + 1)) (o x)) * ∏ p, fit (z p) (z (p + 1))) * ((∏ x, fit (z x) (o (x + 1))) * ∏ x, (w (τ x)).get (o (x + 1)))
  rw [← Equiv.prod_comp (.addRight 1) fun p => w 0 (o p), ← Equiv.prod_comp (.addRight 1) fun p => fit (z (p + 1)) (o p)]
  --> ⊢ … = (∏ i, (w 0).get (o ((Equiv.addRight 1) i))) * ((∏ i, fit (z ((Equiv.addRight 1) i + 1)) (o ((Equiv.addRight 1) i))) * ∏ p, fit (z p) (z (p + 1))) * …
  simp only [Equiv.coe_addRight]
  --> ⊢ (∏ p, fit (z p) (z (p + 1))) * (((∏ x, fit (z x) (o (x + 1))) * ∏ x, fit (z (x + 1 + 1)) (o (x + 1))) * ((∏ x, (w 0).get (o (x + 1))) * ∏ x, (w (τ x)).get (o (x + 1)))) = (∏ x, (w 0).get (o (x + 1))) * ((∏ i, fit (z (i + 1 + 1)) (o (i + 1))) * ∏ p, fit (z p) (z (p + 1))) * …
  ring

def weave : Fin 64 ⊕ Fin 64 → Fin 128 := Sum.elim (fun i => .ofNat _ (2 * i)) fun j => .ofNat _ (129 - 2 * j)

theorem flawed_thick (i j : Fin 64) : flawed (thick w) (weave (.inr (j + 1))) (weave (.inl i)) = ⟪trial w i, hop.act (trial w j)⟫ := by
  have a : weave.Bijective := (Fintype.bijective_iff_injective_and_card _).2
    ⟨by rintro (i | i) (j | j) <;> simp [weave, Fin.ext_iff, -Fin.ofNat_eq_cast] <;> omega, by simp⟩
  have b : ∀ i, weave (.inl i) + 1 = weave (.inr (-i)) ∧ weave (.inr i) + 1 = weave (.inl (-i + 1)) := by decide +kernel
  generalize weave = e at a b
  --> e : Fin 64 ⊕ Fin 64 → Fin 128;  a : Function.Bijective e
  --> b : ∀ (i : Fin 64), e (Sum.inl i) + 1 = e (Sum.inr (-i)) ∧ e (Sum.inr i) + 1 = e (Sum.inl (-i + 1))
  --> ⊢ flawed (thick w) (e (Sum.inr (j + 1))) (e (Sum.inl i)) = ⟪trial w i, (Fn.act hop) (trial w j)⟫
  simp only [flawed, cyc_thick, Fn.inner_def, Fn.act_apply, Fn.row, Fn.mk_apply, ← integral_const_mul]
  --> ⊢ ∫ (z : Fin 128 → ℝ), (∏ p, fit (z p) (z (p + 1))) * ∏ p, (bond w (spot (e (Sum.inr (j + 1))) p + spot (e (Sum.inl i)) p)).get (max (z p) (z (p + 1 + 1))) ∂cube (Fin 128) = ∫ (x : Fin 64 → ℝ), ∫ (a : Fin 64 → ℝ), (trial w i).get x * (Fn.get hop (x, a) * (trial w j).get a) ∂cube (Fin 64) ∂cube (Fin 64)
  rw [integral_integral (Bdd.integrable (by unfold Function.uncurry; fun_prop)), eq_comm]
  --> ⊢ ∫ (z : (Fin 64 → ℝ) × (Fin 64 → ℝ)), (trial w i).get z.1 * (Fn.get hop (z.1, z.2) * (trial w j).get z.2) ∂(cube (Fin 64)).prod (cube (Fin 64)) = …
  refine (integral_comp_bdd ((measurePreserving_sumPiEquivProdPi fun _ => unit).comp (measurePreserving_inj a.1)) (by fun_prop)).trans
    (congrArg (integral _) (funext fun z => (mul_left_comm ..).trans (congrArg₂ _ ((rk_sym ..).trans ?_) ?_))) <;>
    rw [← a.prod_comp, Fintype.prod_sum_type]
  --> z : Fin 128 → ℝ  ⊢ (long)
  · simp only [b, prod_mul_distrib]
    exact congrArg _ (Fintype.prod_equiv (.neg _) _ _ fun p => by rw [fit_comm, Equiv.neg_apply, neg_neg]; /-> p : Fin 64  ⊢ fit (((⇑(MeasurableEquiv.sumPiEquivProdPi fun x => ℝ) ∘ fun x i => x (e i)) z).2 (-p)) (((⇑(MeasurableEquiv.sumPiEquivProdPi fun x => ℝ) ∘ fun x i => x (e i)) z).1 (p + 1)) = fit (z (e (Sum.inr (-p)))) (z (e (Sum.inl (p + 1)))) -/ rfl)
  --> z : Fin 128 → ℝ  ⊢ (long)
  simp only [b, spot, a.1.eq_iff, trial, Fn.mk_apply]
  refine congrArg₂ _ ?_ (Fintype.prod_equiv (.addRight 1) _ _ ?_) <;> simp [max_comm, MeasurableEquiv.sumPiEquivProdPi]

end
end Plus
end

section -- Plus.Run
/-! The meaning of h4/plus.txt. -/
set_option maxHeartbeats 200000

namespace Plus
open Temple Exact MeasureTheory Finset RealInnerProductSpace Numerics
noncomputable section

variable {k d t a b c e f n u v : ℕ} {S : Finset ℕ} {q X : ℕ → ℝ} {x : ℝ}

def dot (S : Finset ℕ) (q f : ℕ → ℝ) : ℝ := ∑ j ∈ S, f j * q j

theorem dot_add {f g : ℕ → ℝ} : dot S q (fun j => f j + g j) = dot S q f + dot S q g := by simp only [dot, add_mul, sum_add_distrib]
theorem dot_sub {f g : ℕ → ℝ} : dot S q (fun j => f j - g j) = dot S q f - dot S q g := by simp only [dot, sub_mul, sum_sub_distrib]
theorem dot_mul {f : ℕ → ℝ} : dot S q (x * f ·) = x * dot S q f := by simp only [dot, mul_assoc, mul_sum]
theorem dot_div {f : ℕ → ℝ} : dot S q (f · / x) = dot S q f / x := by simp only [div_eq_inv_mul, dot_mul]
theorem dot_sum {f : ℕ → ℕ → ℝ} : dot S q (∑ i ∈ range n, f i ·) = ∑ i ∈ range n, dot S q (f i) := by
  simp only [dot, sum_mul, sum_comm (s := S)]

def mono (X : ℕ → ℝ) (a b c : ℕ) : ℝ := X 0 ^ a * X 1 ^ b * X 2 ^ c

/-- `dot S q` evaluates polynomials of degree below `d` at `X`. -/
def Reads (k d : ℕ) (S : Finset ℕ) (q X : ℕ → ℝ) : Prop := ∀ ⦃a b c⦄, gDeg k a b c < d → dot S q (gMono k · a b c) = mono (-X ·) a b c

theorem mono_neg : mono (-X ·) a b c = (-1) ^ (a + b + c) * mono X a b c := by simp only [mono, neg_pow (X _)]; /-> ⊢ (-1) ^ a * X 0 ^ a * ((-1) ^ b * X 1 ^ b) * ((-1) ^ c * X 2 ^ c) = (-1) ^ (a + b + c) * (X 0 ^ a * X 1 ^ b * X 2 ^ c) -/ ring

theorem reads_sum (h : ∀ v, X v = 1) (k d : ℕ) : Reads k d {gSize k} 1 X := fun a b c _ => by
  --> ⊢ (dot {gSize k} 1 fun x => gMono k x a b c) = mono (fun x => -X x) a b c
  rw [mono_neg]; /-> ⊢ (dot {gSize k} 1 fun x => gMono k x a b c) = (-1) ^ (a + b + c) * mono X a b c -/ simp [dot, gMono, mono, h]

theorem Reads.one (h : Reads k d S q X) (l : gDeg k a b c + e + 1 < d) :
    dot S q (gOne k · e a b c) = mono (-X ·) a b c * box1 e (X 0) := by
  simp only [gOne, dot_div, dot_sub]
  --> ⊢ ((dot S q fun j => gMono k j a b c) - dot S q fun j => gMono k j (a + e + 1) b c) / ↑(2 * e + 2) = …
  rw [h (by omega), h (by unfold gDeg at *; /-> l : a + (if k < 1 then 99 else 1) * b + (if k < 2 then 99 else 1) * c + e + 1 < d  ⊢ a + e + 1 + (if k < 1 then 99 else 1) * b + (if k < 2 then 99 else 1) * c < d -/ omega)]
  --> ⊢ (mono (fun x => -X x) a b c - mono (fun x => -X x) (a + e + 1) b c) / ↑(2 * e + 2) = …
  push_cast [mono, box1, dif]
  --> ⊢ ((-X 0) ^ a * (-X 1) ^ b * (-X 2) ^ c - (-X 0) ^ (a + e + 1) * (-X 1) ^ b * (-X 2) ^ c) / (2 * ↑e + 2) = (-X 0) ^ a * (-X 1) ^ b * (-X 2) ^ c * ((1 - (-X 0) ^ (e + 1) * 1) / (2 * ↑e + 2))
  generalize -X 0 = x
  --> x : ℝ
  --> ⊢ (x ^ a * (-X 1) ^ b * (-X 2) ^ c - x ^ (a + e + 1) * (-X 1) ^ b * (-X 2) ^ c) / (2 * ↑e + 2) = x ^ a * (-X 1) ^ b * (-X 2) ^ c * ((1 - x ^ (e + 1) * 1) / (2 * ↑e + 2))
  ring

macro "low_degree" : tactic => `(tactic| (simp only [gDeg, Nat.reduceLT, if_true, if_false] at *; omega))

theorem Reads.two (h : Reads 2 d S q X) (l : a + b + c + e + 2 < d) : dot S q (gTwo · e a b c) = mono (-X ·) a b c * box2 e (X 0) := by
  simp only [gTwo, dot_div, dot_sub]
  --> ⊢ ((dot S q fun j => gOne 2 j (e + 1) a b c) - dot S q fun j => gOne 2 j 0 (a + e + 1) b c) / ↑(2 * e + 2) = …
  rw [h.one (by low_degree), h.one (by low_degree)]
  --> ⊢ (mono (fun x => -X x) a b c * box1 (e + 1) (X 0) - mono (fun x => -X x) (a + e + 1) b c * box1 0 (X 0)) / ↑(2 * e + 2) = …
  push_cast [mono, box2, dif]
  --> ⊢ ((-X 0) ^ a * (-X 1) ^ b * (-X 2) ^ c * box1 (e + 1) (X 0) - (-X 0) ^ (a + e + 1) * (-X 1) ^ b * (-X 2) ^ c * box1 0 (X 0)) / (2 * ↑e + 2) = (-X 0) ^ a * (-X 1) ^ b * (-X 2) ^ c * ((box1 (e + 1) (X 0) - (-X 0) ^ (e + 1) * box1 0 (X 0)) / (2 * ↑e + 2))
  generalize -X 0 = x
  --> x : ℝ
  --> ⊢ (x ^ a * (-X 1) ^ b * (-X 2) ^ c * box1 (e + 1) (X 0) - x ^ (a + e + 1) * (-X 1) ^ b * (-X 2) ^ c * box1 0 (X 0)) / (2 * ↑e + 2) = x ^ a * (-X 1) ^ b * (-X 2) ^ c * ((box1 (e + 1) (X 0) - x ^ (e + 1) * box1 0 (X 0)) / (2 * ↑e + 2))
  ring

theorem Reads.three (h : Reads 2 d S q X) (hv : v < 2) (l : a + b + c + e + f + 3 < d) :
    dot S q (gThree · v e f a b c) = mono (-X ·) a b c * box3 e f (X v) (X 0) := by
  simp only [gThree, dot_div, dot_sub, gAt]
  --> ⊢ ((dot S q fun j => gTwo j (e + f + 1) a b c) - dot S q fun j => gTwo j f (a + if v = 0 then e + 1 else 0) (b + if v = 1 then e + 1 else 0) c) / ↑(2 * e + 2) = …
  rw [h.two (by omega), h.two (by split_ifs <;> omega)]
  --> ⊢ (mono (fun x => -X x) a b c * box2 (e + f + 1) (X 0) - mono (fun x => -X x) (a + if v = 0 then e + 1 else 0) (b + if v = 1 then e + 1 else 0) c * box2 f (X 0)) / ↑(2 * e + 2) = …
  interval_cases v <;> push_cast [mono, box3, dif] <;> generalize -X 0 = x, -X 1 = y <;> ring

theorem Reads.four (h : Reads 2 d S q X) (l : a + b + c + 4 < d) (hu : u < 3) (hv : v < 2) :
    dot S q (gFour · u v a b c) = box4 a b c (X u) (X v) (X 0) := by
  simp only [gFour, dot_div, dot_sub, gAt]
  --> ⊢ ((dot S q fun j => gThree j v (a + b + 1) c 0 0 0) - dot S q fun j => gThree j v b c (if u = 0 then a + 1 else 0) (if u = 1 then a + 1 else 0) (if u = 2 then a + 1 else 0)) / ↑(2 * a + 2) = box4 a b c (X u) (X v) (X 0)
  rw [h.three hv (by omega), h.three hv (by split_ifs <;> omega)]
  --> ⊢ (mono (fun x => -X x) 0 0 0 * box3 (a + b + 1) c (X v) (X 0) - mono (fun x => -X x) (if u = 0 then a + 1 else 0) (if u = 1 then a + 1 else 0) (if u = 2 then a + 1 else 0) * box3 b c (X v) (X 0)) / ↑(2 * a + 2) = box4 a b c (X u) (X v) (X 0)
  interval_cases u <;> simp [mono, box4, dif]

theorem Reads.pow (h : Reads 0 d S q X) (l : n < d) : dot S q (gPow · n) = X 0 ^ n := by
  simp [gPow, dot_mul, h (a := n) (b := 0) (c := 0) l, mono, ← mul_pow]

theorem Reads.thin (h : Reads 0 d S q X) (l : n + a + 1 < d) : dot S q (gThin · n a) = kink n a (X 0) 1 := by
  simp (disch := omega) only [gThin, dot_div, dot_sub, dot_add, dot_mul, h.pow]
  --> ⊢ (X 0 ^ n - X 0 ^ (n + a + 1)) / ↑(2 * a + 2) + (X 0 ^ (n + a + 1) + (-1) ^ (n + a) * X 0 ^ 0) / ↑(2 * (n + a) + 2) = kink n a (X 0) 1
  push_cast [kink, box1, dif, neg_neg]
  --> ⊢ (X 0 ^ n - X 0 ^ (n + a + 1)) / (2 * ↑a + 2) + … / (2 * (↑n + ↑a) + 2) = X 0 ^ n * ((1 - X 0 ^ (a + 1) * 1) / (2 * ↑a + 2)) + ((1 - (-1) ^ (n + a + 1) * 1) / (2 * (↑n + ↑a) + 2) - (1 - X 0 ^ (n + a + 1) * 1) / (2 * (↑n + ↑a) + 2))
  ring

def pol (n : ℕ) (c : ℕ → ℝ) (x : ℝ) : ℝ := ∑ i ∈ range n, c i * down x ^ i

theorem pol_mul {f g : ℕ → ℝ} (n : ℕ) (h : 2 * d ≤ n + 1 := by decide) :
    pol d f x * pol d g x = pol n (fun n => ∑ i ∈ range d, ∑ j ∈ range d, if i + j = n then f i * g j else 0) x := by
  change _ = dot _ (down x ^ ·) _
  --> ⊢ pol d f x * pol d g x = dot (range n) (fun x_1 => down x ^ x_1) fun n => …
  simp only [dot_sum, pol, sum_mul_sum]
  --> ⊢ ∑ i ∈ range d, ∑ j ∈ range d, f i * down x ^ i * (g j * down x ^ j) = ∑ x_1 ∈ range d, ∑ i ∈ range d, dot (range n) (fun x_2 => down x ^ x_2) fun x => if x_1 + i = x then f x_1 * g i else 0
  refine sum_congr rfl fun i hi => sum_congr rfl fun j hj => ?_
  --> i : ℕ;  hi : i ∈ range d;  j : ℕ;  hj : j ∈ range d
  --> ⊢ … = dot (range n) (fun x_1 => down x ^ x_1) fun x => if i + j = x then f i * g j else 0
  simp [dot, show i + j < n by simp at hi hj; /-> hi : i < d;  hj : j < d -/ omega]
  --> ⊢ f i * down x ^ i * (g j * down x ^ j) = f i * g j * down x ^ (i + j)
  ring

def root (t : ℕ) : Fn unit := .mk _ (pol 5 (gRoot t)) (by unfold pol; /-> ⊢ Bdd fun x => ∑ i ∈ range 5, gRoot t i * down x ^ i -/ fun_prop)

theorem root_mul (h : t < 3) (x : ℝ) : root 0 x * root t x = pol 9 (gWeight t) x ∧ root t x * root t x = pol 9 (gWeight (t + 3)) x := by
  have k (t) : root (max t 3 - 3) x * root (t % 3) x = pol 9 (gWeight t) x := pol_mul 9
  simp [← k, h.le, Nat.mod_eq_of_lt h]

theorem bond_eq (h : t < 3) : bond root t x = pol 10 (gBond t) x := by
  simp only [bond, Fn.mk_apply, (root_mul h _).1, pol, mul_sum, mul_left_comm (fit _ _), ← chi.eq_1]
  --> ⊢ ∫ (o : ℝ), ∑ x_1 ∈ range 9, gWeight t x_1 * chi x x_1 o ∂unit = ∑ i ∈ range 10, gBond t i * down x ^ i
  rw [integral_finsetSum _ fun _ _ => Bdd.integrable (by fun_prop), sum_range_succ' _ 9]
  --> ⊢ ∑ i ∈ range 9, ∫ (a : ℝ), gWeight t i * chi x i a ∂unit = ∑ k ∈ range 9, gBond t (k + 1) * down x ^ (k + 1) + gBond t 0 * down x ^ 0
  simp [integral_const_mul, integral_chi, gBond, ← sum_add_distrib, box1, dif]
  --> ⊢ ∑ x_1 ∈ range 9, gWeight t x_1 * ((1 - (-down x) ^ (x_1 + 1)) / (2 * ↑x_1 + 2)) = ∑ x_1 ∈ range 9, ((-1) ^ x_1 * gWeight t x_1 / (2 * (↑x_1 + 1)) * down x ^ (x_1 + 1) + gWeight t x_1 / (2 * ↑x_1 + 2))
  exact sum_congr rfl fun _ _ => by ring

theorem thin_eq (h : t < 3) (p : ℝ × ℝ) : thin root t p = pol 37 (gQuad t) (max p.1 p.2) ∧
    thin root t p * thin root t p = pol 37 (gQuad (t + 3)) (max p.1 p.2) := by
  have k (n) (l : 20 ≤ n + 1) : thin root t p = pol n (gPair t) (max p.1 p.2) :=
    (congrArg₂ _ (bond_eq (by omega)) (bond_eq (by omega))).trans (pol_mul n l)
  unfold gQuad
  --> ⊢ Fn.get (thin root t) p = pol 37 (fun n => if t < 3 then gPair t n else ∑ i ∈ range 19, ∑ j ∈ range 19, if i + j = n then gPair (t - 3) i * gPair (t - 3) j else 0) (max p.1 p.2) ∧ … = pol 37 (fun n => if t + 3 < 3 then gPair (t + 3) n else ∑ i ∈ range 19, ∑ j ∈ range 19, if i + j = n then gPair (t + 3 - 3) i * gPair (t + 3 - 3) j else 0) (max p.1 p.2)
  simp only [h, if_true, not_lt_of_ge le_add_self, if_false]
  --> ⊢ Fn.get (thin root t) p = pol 37 (fun n => gPair t n) (max p.1 p.2) ∧ … = pol 37 (fun n => …) (max p.1 p.2)
  exact ⟨k 37 (by decide), by rw [k 19 le_rfl]; /-> ⊢ pol 19 (gPair t) (max p.1 p.2) * pol 19 (gPair t) (max p.1 p.2) = … -/ exact pol_mul 37⟩

structure Track {E : Type} [SeminormedAddCommGroup E] [InnerProductSpace ℝ E] (k : ℕ) (A : ℕ → E → E) (s : ℕ → ℝ) (w : ℕ → E) : Prop where
  pos : 0 < gRate k
  unit : ‖w 0‖ = 1
  dot : ∀ t < 3, ∀ a < 65, ⟪w 0, A t (w a)⟫ = gDot k t a
  miss : ∀ t < 3, ∀ a < 65, ∀ b, ‖(gRate k)⁻¹ • A t (w a) - w b‖ ^ 2 = gMiss k t a b
  square : ∀ t < 3, s t = gSquare k t

variable {Y : Type} [MeasurableSpace Y] {μ : Measure Y} [IsFiniteMeasure μ] {K : ℕ → Ker μ} {w : ℕ → Fn μ}

def Traced (k : ℕ) (K : ℕ → Ker μ) (w : ℕ → Fn μ) : Prop := Track k (fun t => (K t).act) (‖K ·‖ ^ 2) w

theorem traced (h : Facts) (hk : k < 3) (W : Y → ℝ) (P : Y → ℕ → ℝ) (bW : Bdd W) (bP : ∀ v, Bdd (P · v))
    (act : ∀ t < 3, ∀ {d S q} x, Reads k d S q (P x) → ∀ a b c, gDeg k a b c + gGrow k < d →
      ∫ y, K t (x, y) * (W y * mono (P y) a b c) ∂μ = W x * dot S q (gAct k t · a b c) ∧
      ∫ y, K t (x, y) * K t (x, y) * mono (P y) a b c ∂μ = W x * W x * dot S q (gAct k (t + 3) · a b c))
    (mass : ∀ a b c, ∫ y, W y * W y * mono (P y) a b c ∂μ = gMass k a b c) : ∃ w, Traced k K w := by
  obtain ⟨h0, h1, h2, h3, h4⟩ := (facts% h gIndex).1 k hk
  --> h0 : 0 < gNorm k;  h1 : 0 < gRate k;  h2 : gGrow k < gTop k
  --> h3 : ∀ a < gTop k, ∀ b < gTop k, ∀ c < gTop k, gTop k ≤ gDeg k a b c ∨ gIndex k a b c < gSize k ∧ gExp k (gIndex k a b c) 0 = a ∧ gExp k (gIndex k a b c) 1 = b ∧ gExp k (gIndex k a b c) 2 = c
  --> h4 : ∀ a < 65, ∀ j < gSize k, gVec k a j = 0 ∨ gDeg k (gExp k j 0) (gExp k j 1) (gExp k j 2) + gGrow k < gTop k
  let q x j := mono (P x) (gExp k j 0) (gExp k j 1) (gExp k j 2)
  have bq (j) : Bdd (q · j) := (((bP 0).pow _).mul ((bP 1).pow _)).mul ((bP 2).pow _)
  replace act (t ht x) := @act t ht (gTop k) (range (gSize k)) (q x) x fun a b c l => by
    --> t : ℕ;  ht : t < 3;  x : Y;  a b c : ℕ;  l : gDeg k a b c < gTop k
    --> ⊢ (dot (range (gSize k)) (q x) fun x => gMono k x a b c) = mono (fun x_1 => -P x x_1) a b c
    have : a < gTop k ∧ b < gTop k ∧ c < gTop k := by clear * - l; unfold gDeg at l; /-> l : a + (if k < 1 then 99 else 1) * b + (if k < 2 then 99 else 1) * c < gTop k -/ split_ifs at l <;> omega
    obtain ⟨i, e⟩ := (h3 a this.1 b this.2.1 c this.2.2).resolve_left l.not_ge
    --> i : gIndex k a b c < gSize k
    --> e : gExp k (gIndex k a b c) 0 = a ∧ gExp k (gIndex k a b c) 1 = b ∧ gExp k (gIndex k a b c) 2 = c
    rw [mono_neg, dot, sum_eq_single_of_mem _ (mem_range.2 i) fun j a b => by simp [gMono, b.symm, (mem_range.1 a).ne]]
    --> ⊢ gMono k (gIndex k a b c) a b c * q x (gIndex k a b c) = (-1) ^ (a + b + c) * mono (P x) a b c
    simp [gMono, q, e]
  --> act : ∀ t < 3, ∀ (x : Y) (a b c : ℕ), gDeg k a b c + gGrow k < gTop k → (… = W x * dot (range (gSize k)) (q x) fun x => gAct k t x a b c) ∧ … = W x * W x * dot (range (gSize k)) (q x) fun x => gAct k (t + 3) x a b c
  obtain ⟨V, hV⟩ : ∃ V : (ℕ → ℝ) → Fn μ, ∀ c, V c = (√(gNorm k))⁻¹ • ∑ j ∈ range (gSize k), c j • .mk μ _ (bW.mul (bq j)) :=
    ⟨_, fun _ => rfl⟩
  --> V : (ℕ → ℝ) → Fn μ
  --> hV : ∀ (c : ℕ → ℝ), V c = (√(gNorm k))⁻¹ • ∑ j ∈ range (gSize k), c j • Fn.mk μ (fun x => W x * q x j) ⋯
  have gram (c c') : ⟪V c, V c'⟫ = (∑ i ∈ range (gSize k), c i * ∑ j ∈ range (gSize k), c' j * gGram k i j) / gNorm k := by
    have e (i j) : ⟪Fn.mk μ _ (bW.mul (bq i)), .mk μ _ (bW.mul (bq j))⟫ = gGram k i j :=
      .trans (congrArg (integral _) (funext fun x => by simp only [Fn.mk_apply, q, mono]; ring)) (mass ..)
    --> e : ∀ (i j : ℕ), ⟪Fn.mk μ (fun x => W x * q x i) ⋯, Fn.mk μ (fun x => W x * q x j) ⋯⟫ = gGram k i j
    simp only [hV, real_inner_smul_left, inner_smul_right, sum_inner]
    --> ⊢ (√(gNorm k))⁻¹ * ((√(gNorm k))⁻¹ * ∑ x ∈ range (gSize k), c x * ⟪Fn.mk μ (fun x_1 => W x_1 * q x_1 x) ⋯, ∑ j ∈ range (gSize k), c' j • Fn.mk μ (fun x => W x * q x j) ⋯⟫) = …
    simp only [inner_sum, inner_smul_right, e, ← mul_assoc, ← mul_inv, Real.mul_self_sqrt h0.le, div_eq_inv_mul]
  have val (c x) : V c x = (√(gNorm k))⁻¹ * (W x * dot (range (gSize k)) (q x) c) := by
    simp only [hV, Fn.smul_apply, Fn.sum_apply, Fn.mk_apply, dot, mul_sum, mul_left_comm (c _)]
  have image (t) (ht : t < 3) (a) (ha : a < 65) : (K t).act (V (gVec k a)) = V (gImage k t a) := Fn.ext fun x => by
    --> t : ℕ;  ht : t < 3;  a : ℕ;  ha : a < 65;  x : Y
    --> ⊢ ((Fn.act (K t)) (V (gVec k a))).get x = (V (gImage k t a)).get x
    have e (j i) : gMat k t j i = gEntry k t j i := by simp +contextual [gMat, gMat0, gMat1, ite_eq_iff']
    unfold gImage
    --> ⊢ … = (V fun j => ∑ i ∈ range (gSize k), if gVec k a i = 0 then 0 else gVec k a i * gMat k t j i).get x
    rw [val, hV, map_smul, map_sum, Fn.smul_apply, Fn.sum_apply, dot_sum, mul_sum _ _ (W x)]
    --> ⊢ (√(gNorm k))⁻¹ * ∑ i ∈ range (gSize k), ((Fn.act (K t)) (gVec k a i • Fn.mk μ (fun x => W x * q x i) ⋯)).get x = (√(gNorm k))⁻¹ * ∑ i ∈ range (gSize k), W x * dot (range (gSize k)) (q x) fun j => …
    refine congrArg _ (sum_congr rfl fun i hi => ?_)
    --> i : ℕ;  hi : i ∈ range (gSize k)
    --> ⊢ ((Fn.act (K t)) (gVec k a i • Fn.mk μ (fun x => W x * q x i) ⋯)).get x = W x * dot (range (gSize k)) (q x) fun j => if gVec k a i = 0 then 0 else gVec k a i * gMat k t j i
    split_ifs with z
    --> z : gVec k a i = 0  ⊢ … = W x * dot (range (gSize k)) (q x) fun j => 0
    · simp [z, dot]; /-> ⊢ Fn.get 0 x = 0 -/ rfl
    --> z : ¬gVec k a i = 0  ⊢ … = W x * dot (range (gSize k)) (q x) fun j => gVec k a i * gMat k t j i
    simp only [e, dot_mul, map_smul, mul_left_comm (W x)]
    --> ⊢ (gVec k a i • (Fn.act (K t)) (Fn.mk μ (fun x => W x * q x i) ⋯)).get x = gVec k a i * (W x * dot (range (gSize k)) (q x) fun x => gEntry k t x i)
    exact congrArg _ (act t ht x _ _ _ ((h4 a ha i (mem_range.1 hi)).resolve_left z)).1
  refine ⟨fun a => V (gVec k a), h1, ?_, fun t ht a ha => ?_, fun t ht a ha b => ?_, fun t ht => ?_⟩
  --> ⊢ ‖V (gVec k 0)‖ = 1
  · rw [norm_eq_sqrt_real_inner, (gram ..).trans (div_self h0.ne'), Real.sqrt_one]
  --> t : ℕ;  ht : t < 3;  a : ℕ;  ha : a < 65
  --> ⊢ ⟪V (gVec k 0), (Fn.act (K t)) (V (gVec k a))⟫ = gDot k t a
  · rw [image t ht a ha, real_inner_comm]; /-> ⊢ ⟪V (gImage k t a), V (gVec k 0)⟫ = gDot k t a -/ exact gram ..
  --> t : ℕ;  ht : t < 3;  a : ℕ;  ha : a < 65;  b : ℕ
  --> ⊢ ‖(gRate k)⁻¹ • (Fn.act (K t)) (V (gVec k a)) - V (gVec k b)‖ ^ 2 = gMiss k t a b
  · rw [image t ht a ha, ← real_inner_self_eq_norm_sq, show _ - V _ = V fun j => gImage k t a j / gRate k - gVec k b j by
      ext; simp only [Fn.sub_apply, Fn.smul_apply, val, dot_sub, dot_div]; /-> x✝ : Y  ⊢ (gRate k)⁻¹ * ((√(gNorm k))⁻¹ * (W x✝ * dot (range (gSize k)) (q x✝) (gImage k t a))) - (√(gNorm k))⁻¹ * (W x✝ * dot (range (gSize k)) (q x✝) (gVec k b)) = (√(gNorm k))⁻¹ * (W x✝ * (dot (range (gSize k)) (q x✝) (gImage k t a) / gRate k - dot (range (gSize k)) (q x✝) (gVec k b))) -/ ring]
    --> ⊢ ⟪V fun j => gImage k t a j / gRate k - gVec k b j, V fun j => gImage k t a j / gRate k - gVec k b j⟫ = gMiss k t a b
    exact gram ..
  --> t : ℕ;  ht : t < 3  ⊢ ‖K t‖ ^ 2 = gSquare k t
  have e (x) := (act t ht x 0 0 0 (by simpa [gDeg] using h2)).2
  --> e : ∀ (x : Y), ∫ (y : Y), Fn.get (K t) (x, y) * Fn.get (K t) (x, y) * mono (P y) 0 0 0 ∂μ = W x * W x * dot (range (gSize k)) (q x) fun x => gAct k (t + 3) x 0 0 0
  simp only [mono, pow_zero, mul_one, dot, mul_sum, mul_left_comm _ (gAct ..)] at e
  --> e : ∀ (x : Y), ∫ (y : Y), … ∂μ = ∑ x_1 ∈ range (gSize k), gAct k (t + 3) x_1 0 0 0 * (W x * W x * q x x_1)
  rw [← real_inner_self_eq_norm_sq, Fn.inner_rows]
  --> ⊢ ∫ (x : Y), ⟪Fn.row (K t) x, Fn.row (K t) x⟫ ∂μ = gSquare k t
  refine (congrArg (integral _) (funext e)).trans ((integral_finsetSum _ fun j _ => ((bW.mul bW).mul (bq j)).integrable.const_mul _).trans ?_)
  --> ⊢ ∑ i ∈ range (gSize k), ∫ (a : Y), gAct k (t + 3) i 0 0 0 * (W a * W a * q a i) ∂μ = gSquare k t
  simp only [integral_const_mul, q, mass, gSquare]

theorem traced_thin (h : Facts) : ∃ w, Traced 0 (thin root) w := by
  refine traced h (by decide) (fun _ => 1) (fun x v => if v = 0 then down x else 1) (.const _) (fun v => by split_ifs <;> fun_prop)
    (fun t ht d S q x r a b c l => ?_) fun a b c => ?_
  --> t : ℕ;  ht : t < 3;  d : ℕ;  S : Finset ℕ;  q : ℕ → ℝ;  x : ℝ
  --> r : Reads 0 d S q fun v => if v = 0 then down x else 1;  a b c : ℕ;  l : gDeg 0 a b c + gGrow 0 < d
  --> ⊢ (∫ (y : ℝ), Fn.get (thin root t) (x, y) * (1 * mono (fun v => if v = 0 then down y else 1) a b c) ∂unit = 1 * dot S q fun x => gAct 0 t x a b c) ∧ ∫ (y : ℝ), Fn.get (thin root t) (x, y) * Fn.get (thin root t) (x, y) * mono (fun v => if v = 0 then down y else 1) a b c ∂unit = 1 * 1 * dot S q fun x => gAct 0 (t + 3) x a b c
  · have k (t) : ∫ y, pol 37 (gQuad t) (max x y) * down y ^ a ∂unit = dot S q (gAct 0 t · a b c) := by
      simp only [gAct, if_true, pol, sum_mul, dot_sum, dot_mul, mul_assoc]
      --> ⊢ ∫ (y : ℝ), ∑ x_1 ∈ range 37, gQuad t x_1 * (down (max x y) ^ x_1 * down y ^ a) ∂unit = ∑ x ∈ range 37, gQuad t x * dot S q fun x_1 => gThin x_1 x a
      refine (integral_finsetSum _ fun _ _ => Bdd.integrable (by fun_prop)).trans (sum_congr rfl fun n hn => ?_)
      --> n : ℕ;  hn : n ∈ range 37
      --> ⊢ ∫ (a_1 : ℝ), gQuad t n * (down (max x a_1) ^ n * down a_1 ^ a) ∂unit = gQuad t n * dot S q fun x => gThin x n a
      rw [integral_const_mul, integral_thin, r.thin (by simp [gGrow, gDeg] at l hn; omega), if_pos rfl]
    simp only [(thin_eq ht _).2]
    --> ⊢ … ∧ ∫ (y : ℝ), pol 37 (gQuad (t + 3)) (max x y) * … ∂unit = …
    simp [(thin_eq ht _).1, mono, k]
  --> a b c : ℕ
  --> ⊢ ∫ (y : ℝ), 1 * 1 * mono (fun v => if v = 0 then down y else 1) a b c ∂unit = gMass 0 a b c
  have k := (reads_sum (X := 1) (fun _ => rfl) 0 _).thin (n := 0) (a := a) (lt_add_one _)
  --> k : (dot {gSize 0} 1 fun x => gThin x 0 a) = kink 0 a (1 0) 1
  have e := integral_thin (t := 0) 0 a
  --> e : ∫ (s : ℝ), down (max 0 s) ^ 0 * down s ^ a ∂unit = kink 0 a (down 0) 1
  simp [dot, down_neg] at k e
  --> k : gThin (gSize 0) 0 a = kink 0 a 1 1;  e : ∫ (s : ℝ), down s ^ a ∂unit = kink 0 a 1 1
  simp [mono, gMass, k, e]

theorem ind_sq (p : Prop) : ind p * ind p = ind p := by simp [← ind_and]

theorem traced_thick (h : Facts) : ∃ w, Traced 1 (thick root) w := by
  let P (x : ℝ × ℝ) (v : ℕ) := if v = 0 then down (max x.2 x.1) else if v = 1 then down x.1 else 1
  have k {d S q x} (r : Reads 1 d S q (P x)) (a b c) (l : a + b + 10 < d) (t) : ∫ y, fit (max x.2 x.1) y.1 * fit x.1 y.2 *
      pol 9 (gWeight t) y.2 * mono (P y) a b c ∂unit.prod unit = dot S q (gAct 1 t · a b c) := by
    trans ∑ n ∈ range 9, ∫ y, gWeight t n * (chi (max x.2 x.1) b y.1 * (down (max y.2 y.1) ^ a * chi x.1 n y.2)) ∂unit.prod unit
    --> ⊢ … = ∑ n ∈ range 9, ∫ (y : ℝ × ℝ), gWeight t n * (chi (max x.2 x.1) b y.1 * (down (max y.2 y.1) ^ a * chi x.1 n y.2)) ∂unit.prod unit
    · rw [← integral_finsetSum _ fun _ _ => Bdd.integrable (by fun_prop)]
      --> ⊢ … = ∫ (a_1 : ℝ × ℝ), ∑ i ∈ range 9, gWeight t i * (chi (max x.2 x.1) b a_1.1 * (down (max a_1.2 a_1.1) ^ a * chi x.1 i a_1.2)) ∂unit.prod unit
      simp only [pol, mul_sum, sum_mul]
      --> ⊢ ∫ (y : ℝ × ℝ), ∑ i ∈ range 9, fit (max x.2 x.1) y.1 * fit x.1 y.2 * (gWeight t i * down y.2 ^ i) * mono (P y) a b c ∂unit.prod unit = …
      exact congrArg (integral _) (funext fun y => sum_congr rfl fun n _ => by simp [mono, P, chi]; /-> y : ℝ × ℝ;  n : ℕ;  x✝ : n ∈ range 9  ⊢ fit (max x.2 x.1) y.1 * fit x.1 y.2 * (gWeight t n * down y.2 ^ n) * (down (max y.2 y.1) ^ a * down y.1 ^ b) = gWeight t n * (fit (max x.2 x.1) y.1 * down y.1 ^ b * (down (max y.2 y.1) ^ a * (fit x.1 y.2 * down y.2 ^ n))) -/ ring)
    --> ⊢ ∑ n ∈ range 9, ∫ (y : ℝ × ℝ), gWeight t n * (chi (max x.2 x.1) b y.1 * (down (max y.2 y.1) ^ a * chi x.1 n y.2)) ∂unit.prod unit = dot S q fun x => gAct 1 t x a b c
    simp only [gAct, one_ne_zero, if_false, if_true, dot_sum, dot_mul, gThick, dot_add, dot_div, dot_sub]
    --> ⊢ … = ∑ x ∈ range 9, gWeight t x * (((dot S q fun j => gOne 1 j (a + b) 0 0 0) - dot S q fun j => gOne 1 j (a + b + x + 1) 0 0 0) / ↑(2 * x + 2) + ((dot S q fun j => gOne 1 j (a + b + x + 1) 0 0 0) - dot S q fun j => gOne 1 j b 0 (a + x + 1) 0) / ↑(2 * (a + x) + 2))
    refine sum_congr rfl fun n hn => ?_
    --> n : ℕ;  hn : n ∈ range 9
    --> ⊢ … = gWeight t n * ((… - dot S q fun j => gOne 1 j (a + b + n + 1) 0 0 0) / ↑(2 * n + 2) + ((dot S q fun j => gOne 1 j (a + b + n + 1) 0 0 0) - dot S q fun j => gOne 1 j b 0 (a + n + 1) 0) / ↑(2 * (a + n) + 2))
    rw [mem_range] at hn
    --> hn : n < 9
    rw [integral_const_mul, integral_thick _ _ _ (le_max_right ..), r.one, r.one, r.one]
    · simp [mono, P, dif]
    --> ⊢ gDeg 1 0 (a + n + 1) 0 + b + 1 < d
    all_goals clear * - l hn; low_degree
  refine traced h (by decide) (root 0 ·.2) P (by fun_prop) (fun v => by unfold P; /-> v : ℕ  ⊢ Bdd fun x => if v = 0 then down (max x.2 x.1) else if v = 1 then down x.1 else 1 -/ split_ifs <;> fun_prop)
    (fun t ht d S q x r a b c l => ?_) fun a b c => .trans (integral_congr_ae ?_) (k (x := 0) (reads_sum (by simp [P, down_neg]) 1 _)
      a b c (lt_add_one _) 0 |>.trans (by simp [dot, gMass, gMass1, gAct]))
  --> t : ℕ;  ht : t < 3;  d : ℕ;  S : Finset ℕ;  q : ℕ → ℝ;  x : ℝ × ℝ;  r : Reads 1 d S q (P x)
  --> a b c : ℕ;  l : gDeg 1 a b c + gGrow 1 < d
  --> ⊢ (∫ (y : ℝ × ℝ), Fn.get (thick root t) (x, y) * ((root 0).get y.2 * mono (P y) a b c) ∂unit.prod unit = (root 0).get x.2 * dot S q fun x => gAct 1 t x a b c) ∧ ∫ (y : ℝ × ℝ), Fn.get (thick root t) (x, y) * Fn.get (thick root t) (x, y) * mono (P y) a b c ∂unit.prod unit = (root 0).get x.2 * (root 0).get x.2 * dot S q fun x => gAct 1 (t + 3) x a b c
  · simp only [← k r a b c (by simp [gGrow, gDeg] at l; omega), ← integral_const_mul, ← (root_mul ht _).1, ← (root_mul ht _).2,
      thick, Fn.mk_apply, fit]
    constructor <;> refine congrArg (integral _) (funext fun y => ?_)
    --> y : ℝ × ℝ
    --> ⊢ (root 0).get x.2 * ind (max x.2 x.1 + y.1 ≤ 1) * (ind (x.1 + y.2 ≤ 1) * (root t).get y.2) * … = (root 0).get x.2 * (ind (max x.2 x.1 + y.1 ≤ 1) * ind (x.1 + y.2 ≤ 1) * ((root 0).get y.2 * (root t).get y.2) * mono (P y) a b c)
    · ring
    --> y : ℝ × ℝ
    --> ⊢ (root 0).get x.2 * ind (max x.2 x.1 + y.1 ≤ 1) * (ind (x.1 + y.2 ≤ 1) * (root t).get y.2) * ((root 0).get x.2 * ind (max x.2 x.1 + y.1 ≤ 1) * (ind (x.1 + y.2 ≤ 1) * (root t).get y.2)) * mono (P y) a b c = (root 0).get x.2 * (root 0).get x.2 * (ind (max x.2 x.1 + y.1 ≤ 1) * ind (x.1 + y.2 ≤ 1) * ((root t).get y.2 * (root t).get y.2) * mono (P y) a b c)
    · unfold ind; /-> ⊢ ((root 0).get x.2 * if max x.2 x.1 + y.1 ≤ 1 then 1 else 0) * ((if x.1 + y.2 ≤ 1 then 1 else 0) * (root t).get y.2) * (((root 0).get x.2 * if max x.2 x.1 + y.1 ≤ 1 then 1 else 0) * ((if x.1 + y.2 ≤ 1 then 1 else 0) * (root t).get y.2)) * mono (P y) a b c = (root 0).get x.2 * (root 0).get x.2 * (((if max x.2 x.1 + y.1 ≤ 1 then 1 else 0) * if x.1 + y.2 ≤ 1 then 1 else 0) * … * mono (P y) a b c) -/ split_ifs <;> ring
  --> a b c : ℕ
  --> ⊢ (fun y => (root 0).get y.2 * (root 0).get y.2 * mono (P y) a b c) =ᵐ[unit.prod unit] fun a_1 => fit (max 0.2 0.1) a_1.1 * fit 0.1 a_1.2 * pol 9 (gWeight 0) a_1.2 * mono (P a_1) a b c
  have e : ∀ᵐ t ∂unit, fit 0 t = 1 := ae_restrict_of_forall_mem measurableSet_Icc fun t h => by simp [fit, h.2]
  filter_upwards [Measure.quasiMeasurePreserving_fst.ae e, Measure.quasiMeasurePreserving_snd.ae e] with y a b
  --> y : ℝ × ℝ;  a : fit 0 y.1 = 1;  b : fit 0 y.2 = 1
  --> ⊢ (root 0).get y.2 * (root 0).get y.2 * mono (P y) a✝ b✝ c = fit (max 0.2 0.1) y.1 * fit 0.1 y.2 * pol 9 (gWeight 0) y.2 * mono (P y) a✝ b✝ c
  simp [a, b, (root_mul three_pos _).1]

theorem traced_four (h : Facts) : ∃ w, Traced 2 (fun _ => hop (n := 4)) w := by
  have k {d S q x} (r : Reads 2 d S q fun v => down (place x v)) (a b c) (l : a + b + c + 4 < d) :
      ∫ y, hop (x, y) * mono (fun v => down (place y v)) a b c ∂cube _ = dot S q (gRing · a b c) := by
    simp +decide only [mono, integral_four, gRing, sum_range_succ, sum_range_zero, zero_add, dot_mul, dot_add, r.four l, r.four (a := a) (b := b + c) (c := 0) (by omega)]
  --> k : ∀ {d : ℕ} {S : Finset ℕ} {q : ℕ → ℝ} {x : Fin 4 → ℝ}, (Reads 2 d S q fun v => down (place x v)) → ∀ (a b c : ℕ), a + b + c + 4 < d → ∫ (y : Fin 4 → ℝ), Fn.get hop (x, y) * mono (fun v => down (place y v)) a b c ∂cube (Fin 4) = dot S q fun x => gRing x a b c
  refine traced h (by decide) (fun _ => 1) (fun x v => down (place x v)) (.const _) (fun v => by unfold place edge; /-> v : ℕ  ⊢ Bdd fun x => down (if v = 0 then max (max (x (-0)) (x (-0 + 1))) (max (x (-2)) (x (-2 + 1))) else (if v = 1 then max else min) (min (max (x (-0)) (x (-0 + 1))) (max (x (-2)) (x (-2 + 1)))) (min (max (x (-1)) (x (-1 + 1))) (max (x (-3)) (x (-3 + 1))))) -/ split_ifs <;> fun_prop)
    (fun t ht d S q x r a b c l => ?_) fun a b c => .trans ?_ (k (x := 0) (reads_sum (fun v => down_neg
      (place_comp (0 : Fin 4 → ℕ) (monotone_const (c := 0)) v).le) 2 _) a b c (lt_add_one _) |>.trans (by simp [dot, gMass, gMass2]))
  --> t : ℕ;  ht : t < 3;  d : ℕ;  S : Finset ℕ;  q : ℕ → ℝ;  x : Fin 4 → ℝ
  --> r : Reads 2 d S q fun v => down (place x v);  a b c : ℕ;  l : gDeg 2 a b c + gGrow 2 < d
  --> ⊢ (∫ (y : Fin 4 → ℝ), Fn.get hop (x, y) * (1 * mono (fun v => down (place y v)) a b c) ∂cube (Fin 4) = 1 * dot S q fun x => gAct 2 t x a b c) ∧ ∫ (y : Fin 4 → ℝ), Fn.get hop (x, y) * Fn.get hop (x, y) * mono (fun v => down (place y v)) a b c ∂cube (Fin 4) = 1 * 1 * dot S q fun x => gAct 2 (t + 3) x a b c
  · simp [show ∀ y, hop (x, y) * hop (x, y) = hop (x, y) from fun _ => ind_sq _, gAct, k r a b c (by simpa [gGrow, gDeg] using l)]
  --> a b c : ℕ
  --> ⊢ ∫ (y : Fin 4 → ℝ), 1 * 1 * mono (fun v => down (place y v)) a b c ∂cube (Fin 4) = ∫ (y : Fin 4 → ℝ), Fn.get hop (0, y) * mono (fun v => down (place y v)) a b c ∂cube (Fin 4)
  refine integral_congr_ae ((ae_copies (ae_restrict_mem measurableSet_Icc)).mono fun y h => congrArg (· * _) ?_)
  --> y : Fin 4 → ℝ;  h : ∀ (i : Fin 4), y i ∈ Set.Icc 0 1  ⊢ 1 * 1 = Fn.get hop (0, y)
  exact (one_mul _).trans (if_pos fun i j _ => by simp [(h j).2]).symm

theorem lam_four (h : Facts) : lam 4 ≤ gLam := by
  obtain ⟨w, a, b, c, d, -⟩ := traced_four h
  --> w : ℕ → Fn (cube (Fin 4));  a : 0 < gRate 2;  b : ‖w 0‖ = 1
  --> c : ∀ t < 3, ∀ a < 65, ⟪w 0, (Fn.act ((fun x => hop) t)) (w a)⟫ = gDot 2 t a
  --> d : ∀ t < 3, ∀ a < 65, ∀ (b : ℕ), ‖(gRate 2)⁻¹ • (Fn.act ((fun x => hop) t)) (w a) - w b‖ ^ 2 = gMiss 2 t a b
  replace c : _ = gRate 2 := c 0 three_pos 0 (by decide)
  --> c : ⟪w 0, (Fn.act ((fun x => hop) 0)) (w 0)⟫ = gRate 2
  have k : 3 * lam 4 * ⟪w 0, hop.act (w 0)⟫ ≤ lam 4 ^ 2 * ⟪w 0, w 0⟫ + 2 * ⟪hop.act (w 0), hop.act (w 0)⟫ := ((perron 4).temple (w 0).2).1
  have l := (lam_double 2).trans (pow_le_pow_left₀ (perron 2).pos.le two_sites.2 2)
  --> l : lam (2 * 2) ≤ 0.343 ^ 2
  have p := sq_nonneg ‖hop.act (w 0) - gRate 2 • w 0‖
  --> p : 0 ≤ ‖(Fn.act hop) (w 0) - gRate 2 • w 0‖ ^ 2
  rw [gLam, ← d 0 three_pos 0 (by decide), mul_assoc, ← mul_pow, ← norm_smul_of_nonneg a.le, smul_sub, smul_inv_smul₀ a.ne']
  --> ⊢ lam 4 ≤ gRate 2 + 18 * ‖(Fn.act ((fun x => hop) 0)) (w 0) - gRate 2 • w 0‖ ^ 2
  simp only [norm_sub_sq_real, inner_smul_right, real_inner_comm (w 0), c, real_inner_self_eq_norm_sq, norm_smul_of_nonneg a.le, b] at k p ⊢
  --> k : 3 * lam 4 * gRate 2 ≤ lam 4 ^ 2 * 1 ^ 2 + 2 * ‖(Fn.act hop) (w 0)‖ ^ 2
  --> p : 0 ≤ ‖(Fn.act hop) (w 0)‖ ^ 2 - 2 * (gRate 2 * gRate 2) + (gRate 2 * 1) ^ 2
  --> ⊢ lam 4 ≤ gRate 2 + 18 * (‖(Fn.act hop) (w 0)‖ ^ 2 - 2 * (gRate 2 * gRate 2) + (gRate 2 * 1) ^ 2)
  rcases le_total (lam 4) (gRate 2) with e | e
  --> e : lam 4 ≤ gRate 2
  · linear_combination e + 18 * p
  --> e : gRate 2 ≤ lam 4
  · linear_combination 9 * (k + mul_le_mul_of_nonneg_left
      (show 1 / 9 ≤ 2 * gRate 2 - lam 4 by linear_combination l + 2 * (facts% h gNext).1.1) (sub_nonneg.2 e))

theorem Traced.form (T : Traced k K w) (h : Facts) (hk : k < 2) (symm : (K 0).Symm) {I J : Fin 64 → Fin 64 → Fin (64 * k + 64)}
    (e : ∀ i j, (J i j - I i j).val = gSep k i j) {f g : Fin 64 → Fn (cube (Fin 64))} (e' : ∀ i j, flawed K (I i j) (J i j) = ⟪f i, g j⟫)
    (p q : ℕ) (s : ℝ) : s * ⟪∑ i : Fin 64, gWave p i • f i, ∑ i : Fin 64, gWave q i • g i⟫ ≤ gForm k p q s := by
  obtain ⟨h0, h1, h2⟩ := (facts% h gSquare).1 k hk
  --> h0 : ∀ t < 3, gSquare k t / gRate k ^ 2 ≤ if t = 0 then 1 + (0.14 * ↑k + 0.4) ^ 2 else 1
  --> h1 : √(gMiss k 0 0 0) ≤ gTol k;  h2 : ∑ a ∈ range 64, √(gMiss k (1 - a) a (a + 1)) ≤ 100 * gTol k
  have r0 := T.pos
  --> r0 : 0 < gRate k
  have dot (t) (ht : t < 3) (a) (ha : a < 65) : ⟪w 0, ((gRate k)⁻¹ • K t).act (w a)⟫ = gDot k t a / gRate k := by
    rw [Fn.smul_act, inner_smul_right, T.dot t ht a ha, div_eq_inv_mul]
  have miss (t) (ht : t < 3) (a) (ha : a < 65) (b) : ‖((gRate k)⁻¹ • K t).act (w a) - w b‖ ≤ √(gMiss k t a b) := by simp [Fn.smul_act, ← T.miss t ht a ha]
  obtain ⟨θ, eθ, small, s1, s2⟩ : ∃ θ : ℝ, 0.14 * k + 0.4 = θ ∧ (0 ≤ θ ∧ θ ≤ 0.54 ∧ gTol k ≤ 1e-6) ∧ 1 + θ ^ 2 ≤ 1.3 ∧
      θ ^ ((64 * k + 64) / 2 - 3) ≤ gTol k := ⟨_, rfl, by clear * - hk; /-> ⊢ (0 ≤ 0.14 * ↑k + 0.4 ∧ 0.14 * ↑k + 0.4 ≤ 0.54 ∧ gTol k ≤ 1e-6) ∧ 1 + (0.14 * ↑k + 0.4) ^ 2 ≤ 1.3 ∧ (0.14 * ↑k + 0.4) ^ ((64 * k + 64) / 2 - 3) ≤ gTol k -/ interval_cases k <;> norm_num [gTol]⟩
  replace h0 (t) (ht : t < 3) : ‖(gRate k)⁻¹ • K t‖ ^ 2 ≤ if t = 0 then 1 + θ ^ 2 else 1 := by
    simpa [norm_smul, mul_pow, T.square t ht, eθ, div_eq_inv_mul] using h0 t ht
  replace symm : ((gRate k)⁻¹ • K 0).Symm := fun x y => congrArg (_ * ·) (symm x y)
  have o : Orbit (fun t => ((gRate k)⁻¹ • K t).act) w θ (gTol k) := ⟨symm.act, T.unit, small,
    Fn.deflate _ small.1 T.unit ((dot 0 three_pos 0 (by decide)).trans (div_self r0.ne')) (h0 0 three_pos),
    fun t ht v => by grw [Fn.norm_act, (sq_le_one_iff₀ (norm_nonneg _)).1 (h0 (t + 1) (Nat.succ_lt_succ ht)), one_mul],
    (miss 0 three_pos 0 (by decide) 0).trans h1, (sum_le_sum fun a ha => miss _ (by omega) a (Nat.lt_succ_of_lt (mem_range.1 ha)) _).trans h2⟩
  simp only [gForm, sum_range, sum_inner, mul_sum]
  --> ⊢ ∑ i, s * ⟪gWave p ↑i • f i, ∑ i, gWave q ↑i • g i⟫ ≤ ∑ x, ∑ i, gRate k ^ (64 * k + 64) * gTerm k (gSep k ↑x ↑i) (s * gWave p ↑x * gWave q ↑i)
  simp only [inner_sum, mul_sum]
  --> ⊢ ∑ x, ∑ i, s * ⟪gWave p ↑x • f x, gWave q ↑i • g i⟫ ≤ …
  refine sum_le_sum fun i _ => sum_le_sum fun j _ => ?_
  --> i : Fin 64;  x✝¹ : i ∈ univ;  j : Fin 64;  x✝ : j ∈ univ
  --> ⊢ s * ⟪gWave p ↑i • f i, gWave q ↑j • g j⟫ ≤ gRate k ^ (64 * k + 64) * gTerm k (gSep k ↑i ↑j) (s * gWave p ↑i * gWave q ↑j)
  have b := o.ring symm ((h0 0 three_pos).trans s1) (by omega) (by omega) s2 (I i j) (J i j) rfl
  --> b : |flawed (fun t => (gRate k)⁻¹ • K t) (I i j) (J i j) - ⟪w 0, (Fn.act ((gRate k)⁻¹ • K (1 - min (↑(J i j - I i j)) (64 * k + 64 - ↑(J i j - I i j)) + 1))) (w (min (↑(J i j - I i j)) (64 * k + 64 - ↑(J i j - I i j))))⟫| ≤ 320 * gTol k
  rw [dot _ (by omega) _ (by omega), flawed_smul, e', e, ← gCorr, inv_pow] at b
  --> b : |(gRate k ^ (64 * k + 64))⁻¹ * ⟪f i, g j⟫ - gCorr k (min (gSep k ↑i ↑j) (64 * k + 64 - gSep k ↑i ↑j))| ≤ 320 * gTol k
  grw [gTerm, ← b, ← abs_mul, ← le_abs_self, ← inv_mul_le_iff₀ (by positivity), real_inner_smul_left, inner_smul_right]
  --> ⊢ (gRate k ^ (64 * k + 64))⁻¹ * (s * (gWave p ↑i * (gWave q ↑j * ⟪f i, g j⟫))) ≤ s * gWave p ↑i * gWave q ↑j * gCorr k (min (gSep k ↑i ↑j) (64 * k + 64 - gSep k ↑i ↑j)) + s * gWave p ↑i * gWave q ↑j * ((gRate k ^ (64 * k + 64))⁻¹ * ⟪f i, g j⟫ - gCorr k (min (gSep k ↑i ↑j) (64 * k + 64 - gSep k ↑i ↑j)))
  exact le_of_eq (by ring)

theorem period_le (h : Facts) (u : value ≤ -0.53970299318) : period ≤ gTrace := by
  have a : lam 32 ≤ gWide := lam_halve 30 (Real.le_exp_of_log_le ((lam_le_value 5).trans (by linear_combination 64 * u)))
  have b (m) : tor (m + 1) 4 ≤ gLong m := tor_add (k := 0) (lam_four h) (two_sites.1 ▸ tor_double 2 1) m
  exact div_le_div_of_nonneg_right (add_le_add_three (b 63) (mul_le_mul_of_nonneg_left (tor_add (k := 3) a (b 31) 4) zero_le_three)
    (mul_le_mul_of_nonneg_left (tor_add (k := 3) (lam_halve 14 a) (b 15) 12) zero_le_four)) (by simp)

/-- **Temple's inequality** on 64 sites, for an invariant function. -/
theorem temple (h : Facts) (l : -0.53970299319 ≤ value) (u : value ≤ -0.53970299318) {f : (Fin 64 → ℝ) → ℝ} (hf : Bdd f)
    (inv : Invariant f) {A B C : ℝ} (hA : ip (cube _) f f ≤ A) (hB : B ≤ ip (cube _) f (TT f)) (hC : ip (cube _) (TT f) (TT f) ≤ C)
    (room : 0 < B - gNext * A) : value ≤ Real.log ((C - gNext * B) / (B - gNext * A)) / 64 := by
  obtain ⟨-, a, b⟩ := (facts% h gNext).1
  --> a : ∀ q < 7, 0 < gRow q ∧ 0 < gLevel q
  --> b : gNext ≤ Real.exp (64 * -0.53970299319) ∧ gTrace - Real.exp (64 * -0.53970299319) ^ 8 - ∑ q ∈ range 7, gLevel q ^ 8 ≤ gNext ^ 8
  obtain ⟨w₀, T₀⟩ := traced_thin h
  --> w₀ : ℕ → Fn unit;  T₀ : Traced 0 (thin root) w₀
  obtain ⟨w₁, T₁⟩ := traced_thick h
  --> w₁ : ℕ → Fn (unit.prod unit);  T₁ : Traced 1 (thick root) w₁
  have l0 := (perron 64).pos
  --> l0 : 0 < lam 64
  have l1 : Real.exp (64 * -0.53970299319) ≤ lam 64 := (Real.le_log_iff_exp_le l0).1 (by linear_combination value_le_lam 6 + 64 * l)
  have β0 : 0 ≤ gNext := by norm_num [gNext]
  have f₀ := T₀.form h two_pos (fun x y => by simp [thin, max_comm]) (I := fun i _ => i) (J := fun _ j => j) (fun _ _ => rfl) (flawed_thin root)
  --> f₀ : ∀ (p q : ℕ) (s : ℝ), s * ⟪∑ i, gWave p ↑i • trial root i, ∑ i, gWave q ↑i • trial root i⟫ ≤ gForm 0 p q s
  have f₁ := T₁.form h one_lt_two (fun x y => by simp only [thick, Fn.mk_apply, fit_max, fit_comm x.1, fit_comm x.2]; /-> x y : ℝ × ℝ  ⊢ (root 0).get x.2 * (fit y.1 x.2 * fit y.1 x.1) * (fit y.2 x.1 * (root 0).get y.2) = (root 0).get y.2 * (fit y.2 x.1 * fit y.1 x.1) * (fit y.1 x.2 * (root 0).get x.2) -/ ring)
    (fun i j => by clear * -; simp [gSep, weave, Fin.val_sub, Fin.val_add, -Fin.ofNat_eq_cast]; omega) (flawed_thick root)
  --> f₁ : ∀ (p q : ℕ) (s : ℝ), s * ⟪∑ i, gWave p ↑i • trial root i, ∑ i, gWave q ↑i • (Fn.act hop) (trial root i)⟫ ≤ gForm 1 p q s
  have k := ring_temple (c := gWave) (h := gCos) (n := gRow) (ε := gLevel) (shift_trial root) (fun _ => rfl) (fun _ _ => rfl) (fun _ => rfl)
    (fun p hp => ⟨(a p hp).1, sum_le_sum fun q _ => max_le_max ((one_mul _).ge.trans (f₀ p q 1)) ((neg_one_mul _).ge.trans (f₀ p q (-1)))⟩)
    (fun q hq => ⟨(a q hq).2, div_le_div_of_nonneg_right (neg_le_neg (by simpa only [map_sum, map_smul] using f₁ q q _)) (a q hq).1.le⟩)
    β0 (b.1.trans l1) (by grw [period_le h u, ← l1, b.2]) hf inv
  --> k : lam 64 * (ip (cube (Fin 64)) f (TT f) - gNext * ip (cube (Fin 64)) f f) ≤ ip (cube (Fin 64)) (TT f) (TT f) - gNext * ip (cube (Fin 64)) f (TT f)
  grw [hA, ← hB, hC, ← le_div_iff₀ room] at k
  --> k : lam 64 ≤ (C - gNext * B) / (B - gNext * A)
  linear_combination (value_le_lam 6 + Real.log_le_log l0 k) / 64

end
end Plus
end

section -- Temple.Demo
end

section -- Temple.Main
/-! Both bounds on `value` from nonnegative trial functions on a periodic diagonal. -/

namespace Temple
open MeasureTheory ENNReal Filter

variable {α β : Type} [Fintype α] [Fintype β]

/-- A trial function: measurable, and almost everywhere on the cube nonnegative and bounded. -/
def Trial (ψ : (α → ℝ) → ℝ) : Prop := Measurable ψ ∧ ∃ C, ∀ᵐ x ∂cube α, 0 ≤ ψ x ∧ ψ x ≤ C

theorem Trial.of_continuous {ψ : (α → ℝ) → ℝ} (h : Continuous ψ)
    (h0 : ∀ x, (∀ i, x i ∈ Set.Icc 0 1) → 0 ≤ ψ x) : Trial ψ := by
  obtain ⟨C, hC⟩ := (isCompact_Icc (a := 0) (b := 1)).bddAbove_image h.continuousOn
  --> C : ℝ;  hC : C ∈ upperBounds (ψ '' Set.Icc 0 1)
  exact ⟨h.measurable, C, cube_eq (α := α) ▸ ae_restrict_of_forall_mem measurableSet_Icc fun x hx =>
    ⟨h0 x fun i => ⟨hx.1 i, hx.2 i⟩, hC ⟨x, hx, rfl⟩⟩⟩

/-- `F` is a bounded version of `ψ` with values in `ℝ≥0∞`. -/
structure Lift (ψ : (α → ℝ) → ℝ) (F : (α → ℝ) → ℝ≥0∞) (C : ℝ) : Prop where
  meas : Measurable F
  le : ∀ x, F x ≤ .ofReal C
  eq : ∀ᵐ x ∂cube α, ψ x = (F x).toReal

theorem Trial.lift {ψ : (α → ℝ) → ℝ} (h : Trial ψ) : ∃ F C, Lift ψ F C := by
  obtain ⟨h, C, hC⟩ := h
  --> h : Measurable ψ;  C : ℝ;  hC : ∀ᵐ (x : α → ℝ) ∂cube α, 0 ≤ ψ x ∧ ψ x ≤ C
  exact ⟨fun x => .ofReal (min (ψ x) C), C, by fun_prop, by simp,
    hC.mono fun x hx => by simp [hx.1, hx.2]⟩

theorem Lift.ofTransfer {ψ : (β → ℝ) → ℝ} {F C} (h : Lift ψ F C) (adj : α → β → Prop) :
    Lift (transfer adj ψ) (lT adj F) C := by
  refine ⟨measurable_lT h.meas, lT_le h.le, .of_forall fun x => ?_⟩
  --> x : α → ℝ  ⊢ transfer adj ψ x = (lT adj F x).toReal
  rw [transfer, integral_congr_ae (ae_restrict_of_ae h.eq), integral_toReal h.meas.aemeasurable
    (.of_forall fun y => (h.le y).trans_lt ofReal_lt_top),
    ← lintegral_indicator (measurable_ok adj measurable_const measurable_id').setOf]
  --> ⊢ (∫⁻ (a : β → ℝ), {a | Ok adj x a}.indicator F a ∂cube β).toReal = (lT adj F x).toReal
  classical
  simp [lT, ker, Set.indicator_apply]

theorem Lift.inner {ψ φ : (α → ℝ) → ℝ} {F G C D} (h : Lift ψ F C) (k : Lift φ G D) :
    ∫⁻ x, F x * G x ∂cube α = .ofReal (∫ x, ψ x * φ x ∂cube α) := by
  have b := fun x => mul_le_mul' (h.le x) (k.le x)
  --> b : ∀ (x : α → ℝ), F x * G x ≤ ENNReal.ofReal C * ENNReal.ofReal D
  rw [integral_congr_ae (g := fun x => (F x * G x).toReal) (h.eq.mp (k.eq.mono (by simp +contextual))),
    integral_toReal (h.meas.fun_mul k.meas).aemeasurable
      (.of_forall fun x => (b x).trans_lt (by finiteness)),
    ofReal_toReal (ne_top_of_le_ne_top (by finiteness) (lintegral_le_const (.of_forall b)))]

/-- **Upper bound.** If, for infinitely many lengths, there are trial functions `ψ`, `φ` on two
neighbouring diagonals with per-site growth rates `|ψ|² ≲ a`, `|φ|² ≲ a'`, `|T* ψ|² ≲ b`,
`|T φ|² ≲ b'`, `⟨ψ, T φ⟩ ≳ z`, then `value ≤ 2 log (a a') + 5/2 log (b b') - 9 log z`. -/
theorem value_le {a a' b b' z C : ℝ} (ha : 0 < a) (ha' : 0 < a') (hb : 0 < b) (hb' : 0 < b')
    (hz : 0 < z) (hC : 0 < C)
    (h : ∃ᶠ n : ℕ in atTop, ∃ ψ φ : (Fin (n + 1) → ℝ) → ℝ, Trial ψ ∧ Trial φ ∧
      ∫ x, ψ x ^ 2 ∂cube _ ≤ C * a ^ (n + 1) ∧
      ∫ y, φ y ^ 2 ∂cube _ ≤ C * a' ^ (n + 1) ∧
      ∫ y, transfer (flip (zig (n + 1))) ψ y ^ 2 ∂cube _ ≤ C * b ^ (n + 1) ∧
      ∫ x, transfer (zig (n + 1)) φ x ^ 2 ∂cube _ ≤ C * b' ^ (n + 1) ∧
      z ^ (n + 1) ≤ C * ∫ x, ψ x * transfer (zig (n + 1)) φ x ∂cube _) :
    value ≤ 2 * (Real.log a + Real.log a') + 5 / 2 * (Real.log b + Real.log b') - 9 * Real.log z := by
  rw [← one_mul value]
  --> ⊢ 1 * value ≤ 2 * (Real.log a + Real.log a') + 5 / 2 * (Real.log b + Real.log b') - 9 * Real.log z
  refine value_of_logVol (C := 36 * Real.log C + 10) abs_one (h.mono ?_)
  rintro n ⟨ψ, φ, hψ, hφ, h0, h0', h2, h2', h1⟩
  --> n : ℕ;  ψ φ : (Fin (n + 1) → ℝ) → ℝ;  hψ : Trial ψ;  hφ : Trial φ
  --> h0 : ∫ (x : Fin (n + 1) → ℝ), ψ x ^ 2 ∂cube (Fin (n + 1)) ≤ C * a ^ (n + 1)
  --> h0' : ∫ (y : Fin (n + 1) → ℝ), φ y ^ 2 ∂cube (Fin (n + 1)) ≤ C * a' ^ (n + 1)
  --> h2 : ∫ (y : Fin (n + 1) → ℝ), transfer (flip (zig (n + 1))) ψ y ^ 2 ∂cube (Fin (n + 1)) ≤ C * b ^ (n + 1)
  --> h2' : ∫ (x : Fin (n + 1) → ℝ), transfer (zig (n + 1)) φ x ^ 2 ∂cube (Fin (n + 1)) ≤ C * b' ^ (n + 1)
  --> h1 : z ^ (n + 1) ≤ C * ∫ (x : Fin (n + 1) → ℝ), ψ x * transfer (zig (n + 1)) φ x ∂cube (Fin (n + 1))
  --> ⊢ ∃ K, ∀ (j : ℕ), 1 * logVol (zig (n + 1)) (2 ^ j) ≤ 2 ^ j * (2 * (↑n + 1) * (… - 9 * Real.log z) + (36 * Real.log C + 10)) + K
  obtain ⟨F, D, hF⟩ := hψ.lift
  --> F : (Fin (n + 1) → ℝ) → ℝ≥0∞;  D : ℝ;  hF : Lift ψ F D
  obtain ⟨G, E, hG⟩ := hφ.lift
  --> G : (Fin (n + 1) → ℝ) → ℝ≥0∞;  E : ℝ;  hG : Lift φ G E
  have hF' := hF.ofTransfer (flip (zig (n + 1)))
  --> hF' : Lift (transfer (flip (zig (n + 1))) ψ) (lT (flip (zig (n + 1))) F) D
  have hG' := hG.ofTransfer (zig (n + 1))
  --> hG' : Lift (transfer (zig (n + 1)) φ) (lT (zig (n + 1)) G) E
  have e : ∀ {a : ℝ}, 0 < a → C * a ^ (n + 1) = .exp (.log C + (n + 1 : ℕ) * .log a) := fun h => by
    --> h : 0 < a✝  ⊢ C * a✝ ^ (n + 1) = Real.exp (Real.log C + ↑(n + 1) * Real.log a✝)
    rw [Real.exp_add, Real.exp_nat_mul, Real.exp_log h, Real.exp_log hC]
  have lt : ∀ {x y : ℝ}, x ≤ .exp y → ENNReal.ofReal x < .ofReal (.exp (y + 1)) := fun h =>
    (ofReal_lt_ofReal_iff (by positivity)).2 (h.trans_lt (by simp))
  rw [e ‹_›] at h0 h0' h2 h2'
  --> h0 : ∫ (x : Fin (n + 1) → ℝ), ψ x ^ 2 ∂cube (Fin (n + 1)) ≤ Real.exp (Real.log C + ↑(n + 1) * Real.log a)
  --> h0' : ∫ (y : Fin (n + 1) → ℝ), φ y ^ 2 ∂cube (Fin (n + 1)) ≤ Real.exp (Real.log C + ↑(n + 1) * Real.log a')
  --> h2 : … ≤ Real.exp (Real.log C + ↑(n + 1) * Real.log b)
  --> h2' : … ≤ Real.exp (Real.log C + ↑(n + 1) * Real.log b')
  simp only [sq] at h0 h0' h2 h2'
  --> h0 : ∫ (x : Fin (n + 1) → ℝ), ψ x * ψ x ∂cube (Fin (n + 1)) ≤ Real.exp (Real.log C + ↑(n + 1) * Real.log a)
  --> h0' : ∫ (y : Fin (n + 1) → ℝ), φ y * φ y ∂cube (Fin (n + 1)) ≤ Real.exp (Real.log C + ↑(n + 1) * Real.log a')
  --> h2 : ∫ (y : Fin (n + 1) → ℝ), transfer (flip (zig (n + 1))) ψ y * transfer (flip (zig (n + 1))) ψ y ∂cube (Fin (n + 1)) ≤ …
  --> h2' : ∫ (x : Fin (n + 1) → ℝ), transfer (zig (n + 1)) φ x * transfer (zig (n + 1)) φ x ∂cube (Fin (n + 1)) ≤ …
  rw [← div_le_iff₀' hC, ← Real.exp_log hz, ← Real.exp_log hC, ← Real.exp_nat_mul,
    ← Real.exp_sub] at h1
  --> h1 : Real.exp (↑(n + 1) * Real.log z - Real.log C) ≤ …
  obtain ⟨K, hK⟩ := logVol_le (adj := zig (n + 1))
    (fun u => (Set.ncard_le_ncard (t := {u, u - 1}) (by rintro v (rfl | rfl) <;> simp)).trans
      (by simpa using Set.ncard_insert_le u {u - 1}))
    (fun v => (Set.ncard_insert_le v {v + 1}).trans (by simp))
    hF.meas hG.meas ofReal_ne_top ofReal_ne_top hF.le hG.le
    (hF.inner hG' ▸ ofReal_le_ofReal h1) (hF.inner hF ▸ ofReal_le_ofReal h0)
    (hG.inner hG ▸ ofReal_le_ofReal h0') (hF'.inner hF' ▸ lt h2) (hG'.inner hG' ▸ lt h2')
  --> K : ℝ
  --> hK : ∀ (j : ℕ), logVol (zig (n + 1)) (2 ^ j) ≤ 2 ^ j * (4 * (Real.log C + ↑(n + 1) * Real.log a + (Real.log C + ↑(n + 1) * Real.log a')) + 5 * (Real.log C + ↑(n + 1) * Real.log b + 1 + (Real.log C + ↑(n + 1) * Real.log b' + 1)) - 18 * (↑(n + 1) * Real.log z - Real.log C)) + K
  push_cast at hK
  --> hK : ∀ (j : ℕ), logVol (zig (n + 1)) (2 ^ j) ≤ 2 ^ j * (4 * (Real.log C + (↑n + 1) * Real.log a + (Real.log C + (↑n + 1) * Real.log a')) + 5 * (Real.log C + (↑n + 1) * Real.log b + 1 + (Real.log C + (↑n + 1) * Real.log b' + 1)) - 18 * ((↑n + 1) * Real.log z - Real.log C)) + K
  exact ⟨K, fun j => by linear_combination hK j⟩

/-- **Lower bound.** Take `ψ = T φ` to get `1/2 log (b' / a') ≤ value`. -/
theorem le_value {a a' z C : ℝ} (ha : 0 < a) (ha' : 0 < a') (hz : 0 < z) (hC : 0 < C)
    (h : ∃ᶠ n : ℕ in atTop, ∃ ψ φ : (Fin (n + 1) → ℝ) → ℝ, Trial ψ ∧ Trial φ ∧
      ∫ x, ψ x ^ 2 ∂cube _ ≤ C * a ^ (n + 1) ∧
      ∫ y, φ y ^ 2 ∂cube _ ≤ C * a' ^ (n + 1) ∧
      z ^ (n + 1) ≤ C * ∫ x, ψ x * transfer (zig (n + 1)) φ x ∂cube _) :
    Real.log z - (Real.log a + Real.log a') / 2 ≤ value := by
  rw [← neg_le_neg_iff, ← neg_one_mul value]
  --> ⊢ -1 * value ≤ -(Real.log z - (Real.log a + Real.log a') / 2)
  refine value_of_logVol (C := 4 * Real.log C) (by simp) (h.mono ?_)
  --> ⊢ ∀ (x : ℕ), (∃ ψ φ, Trial ψ ∧ Trial φ ∧ ∫ (x : Fin (x + 1) → ℝ), ψ x ^ 2 ∂cube (Fin (x + 1)) ≤ C * a ^ (x + 1) ∧ ∫ (y : Fin (x + 1) → ℝ), φ y ^ 2 ∂cube (Fin (x + 1)) ≤ C * a' ^ (x + 1) ∧ z ^ (x + 1) ≤ C * ∫ (x_1 : Fin (x + 1) → ℝ), ψ x_1 * transfer (zig (x + 1)) φ x_1 ∂cube (Fin (x + 1))) → ∃ K, ∀ (j : ℕ), -1 * logVol (zig (x + 1)) (2 ^ j) ≤ 2 ^ j * (2 * (↑x + 1) * … + 4 * Real.log C) + K
  rintro n ⟨ψ, φ, hψ, hφ, h0, h0', h1⟩
  --> n : ℕ;  ψ φ : (Fin (n + 1) → ℝ) → ℝ;  hψ : Trial ψ;  hφ : Trial φ
  --> h0 : ∫ (x : Fin (n + 1) → ℝ), ψ x ^ 2 ∂cube (Fin (n + 1)) ≤ C * a ^ (n + 1)
  --> h0' : ∫ (y : Fin (n + 1) → ℝ), φ y ^ 2 ∂cube (Fin (n + 1)) ≤ C * a' ^ (n + 1)
  --> h1 : z ^ (n + 1) ≤ C * ∫ (x : Fin (n + 1) → ℝ), ψ x * transfer (zig (n + 1)) φ x ∂cube (Fin (n + 1))
  --> ⊢ ∃ K, ∀ (j : ℕ), -1 * logVol (zig (n + 1)) (2 ^ j) ≤ 2 ^ j * (2 * (↑n + 1) * … + 4 * Real.log C) + K
  obtain ⟨F, D, hF⟩ := hψ.lift
  --> F : (Fin (n + 1) → ℝ) → ℝ≥0∞;  D : ℝ;  hF : Lift ψ F D
  obtain ⟨G, E, hG⟩ := hφ.lift
  --> G : (Fin (n + 1) → ℝ) → ℝ≥0∞;  E : ℝ;  hG : Lift φ G E
  have e : ∀ {a : ℝ}, 0 < a → C * a ^ (n + 1) = .exp (.log C + (n + 1 : ℕ) * .log a) := fun h => by
    --> h : 0 < a✝  ⊢ C * a✝ ^ (n + 1) = Real.exp (Real.log C + ↑(n + 1) * Real.log a✝)
    rw [Real.exp_add, Real.exp_nat_mul, Real.exp_log h, Real.exp_log hC]
  rw [e ‹_›] at h0 h0'
  --> h0 : ∫ (x : Fin (n + 1) → ℝ), ψ x ^ 2 ∂cube (Fin (n + 1)) ≤ Real.exp (Real.log C + ↑(n + 1) * Real.log a)
  --> h0' : ∫ (y : Fin (n + 1) → ℝ), φ y ^ 2 ∂cube (Fin (n + 1)) ≤ Real.exp (Real.log C + ↑(n + 1) * Real.log a')
  simp only [sq] at h0 h0'
  --> h0 : ∫ (x : Fin (n + 1) → ℝ), ψ x * ψ x ∂cube (Fin (n + 1)) ≤ Real.exp (Real.log C + ↑(n + 1) * Real.log a)
  --> h0' : ∫ (y : Fin (n + 1) → ℝ), φ y * φ y ∂cube (Fin (n + 1)) ≤ Real.exp (Real.log C + ↑(n + 1) * Real.log a')
  rw [← div_le_iff₀' hC, ← Real.exp_log hz, ← Real.exp_log hC, ← Real.exp_nat_mul,
    ← Real.exp_sub] at h1
  --> h1 : Real.exp (↑(n + 1) * Real.log z - Real.log C) ≤ …
  obtain ⟨K, hK⟩ := logVol_ge (adj := zig (n + 1)) hF.meas hG.meas ofReal_ne_top hG.le
    (hF.inner (hG.ofTransfer _) ▸ ofReal_le_ofReal h1) (hF.inner hF ▸ ofReal_le_ofReal h0)
    (hG.inner hG ▸ ofReal_le_ofReal h0')
  --> K : ℝ
  --> hK : ∀ (j : ℕ), 2 ^ j * (2 * (↑(n + 1) * Real.log z - Real.log C) - (Real.log C + ↑(n + 1) * Real.log a) - (Real.log C + ↑(n + 1) * Real.log a')) + K ≤ logVol (zig (n + 1)) (2 ^ j)
  push_cast at hK
  --> hK : ∀ (j : ℕ), 2 ^ j * (2 * ((↑n + 1) * Real.log z - Real.log C) - (Real.log C + (↑n + 1) * Real.log a) - (Real.log C + (↑n + 1) * Real.log a')) + K ≤ logVol (zig (n + 1)) (2 ^ j)
  exact ⟨-K, fun j => by linear_combination hK j⟩

end Temple
end

section -- Temple.Trans
/-! Two-sided estimates of `tr Eⁿ` for a transverse kernel `E`, from three moments of a trial vector
and `tr E²`. -/

namespace Temple
open MeasureTheory

variable {X : Type} [MeasurableSpace X] {μ : Measure X} [IsFiniteMeasure μ] {E : X → X → ℝ}
  {f r : X → ℝ}

/-- The square of the Hilbert-Schmidt norm. -/
noncomputable def hs (μ : Measure X) (E : X → X → ℝ) : ℝ := ∫ x, ip μ (E x) (E x) ∂μ

theorem hs_nonneg (μ : Measure X) [IsFiniteMeasure μ] (E : X → X → ℝ) : 0 ≤ hs μ E :=
  integral_nonneg fun _ => ip_self_nonneg _ _

theorem op_le_hs (hE : Bdd fun p : X × X => E p.1 p.2) (hf : Bdd f) :
    ip μ (op μ E f) (op μ E f) ≤ hs μ E * ip μ f f := by
  rw [hs, ← integral_mul_const]
  --> ⊢ ip μ (op μ E f) (op μ E f) ≤ ∫ (a : X), ip μ (E a) (E a) * ip μ f f ∂μ
  exact Bdd.integral_mono (by fun_prop) (by fun_prop) fun x =>
    (sq _).ge.trans (ip_cauchy (by fun_prop) hf)

namespace SymKer

theorem ring_two (hE : SymKer E) : ring μ E 2 = hs μ E := hE.ring_two_mul 0

theorem exists_top (hE : SymKer E) (μ : Measure X) [IsFiniteMeasure μ] [IsSeparable μ] :
    ∃ η : ℝ, (∀ f, Bdd f → ip μ (op μ E f) (op μ E f) ≤ η ^ 2 * ip μ f f) ∧
      (η ≠ 0 → ∃ u, Bdd u ∧ ip μ u u = 1 ∧ (op μ E u = fun x => η * u x) ∧
        (∀ f, Bdd f → ip μ u f = 0 → ip μ (op μ E f) (op μ E f) ≤ (hs μ E - η ^ 2) * ip μ f f) ∧
        ∀ n, η ^ (2 * (n + 1)) ≤ ring μ E (2 * (n + 1)) ∧
          ring μ E (2 * (n + 1)) ≤ η ^ (2 * (n + 1)) + (hs μ E - η ^ 2) ^ (n + 1)) := by
  obtain ⟨η, h1, h2⟩ := hE.exists_eigen μ
  --> η : ℝ;  h1 : ∀ (f : X → ℝ), Bdd f → ip μ (op μ E f) (op μ E f) ≤ η ^ 2 * ip μ f f
  --> h2 : η ≠ 0 → ∃ u, Bdd u ∧ ip μ u u = 1 ∧ op μ E u = fun x => η * u x
  refine ⟨η, h1, fun η0 => ?_⟩
  --> η0 : η ≠ 0
  --> ⊢ ∃ u, Bdd u ∧ ip μ u u = 1 ∧ (op μ E u = fun x => η * u x) ∧ (∀ (f : X → ℝ), Bdd f → ip μ u f = 0 → ip μ (op μ E f) (op μ E f) ≤ (hs μ E - η ^ 2) * ip μ f f) ∧ ∀ (n : ℕ), η ^ (2 * (n + 1)) ≤ ring μ E (2 * (n + 1)) ∧ ring μ E (2 * (n + 1)) ≤ η ^ (2 * (n + 1)) + (hs μ E - η ^ 2) ^ (n + 1)
  obtain ⟨u, hu, u1, eu⟩ := h2 η0
  --> u : X → ℝ;  hu : Bdd u;  u1 : ip μ u u = 1;  eu : op μ E u = fun x => η * u x
  have := hE.bdd
  --> this : Bdd fun p => E p.1 p.2
  obtain ⟨N, hN, e⟩ : ∃ N, SymKer N ∧ ∀ x, E x = fun y => N x y + η * u x * u y :=
    ⟨fun x y => E x y - η * u x * u y, ⟨by fun_prop, fun x y => by rw [hE.comm, mul_right_comm]⟩,
      by simp⟩
  have := hN.bdd
  --> this : Bdd fun p => N p.1 p.2
  have e1 : ∀ f, Bdd f → op μ E f = fun x => op μ N f x + η * u x * ip μ u f := fun f hf => by
    --> f : X → ℝ;  hf : Bdd f  ⊢ op μ E f = fun x => op μ N f x + η * u x * ip μ u f
    ext x; rw [op, e, op]; ip_expand
  have e2 : op μ N u = fun _ => 0 := by simpa [eu, u1, funext_iff] using e1 u hu
  --> e2 : op μ N u = fun x => 0
  have e3 : ∀ n x, ip μ u (kpow μ N n x) = 0 := by
    rintro (_ | n) x
    --> x : X  ⊢ ip μ u (kpow μ N 0 x) = 0
    · exact (ip_comm _ _).trans (congrFun e2 x)
    --> n : ℕ;  x : X  ⊢ ip μ u (kpow μ N (n + 1) x) = 0
    · rw [kpow_succ, hN.ip_op hu (hN.bdd_row _ _), e2]; /-> ⊢ ip μ (fun x => 0) (kpow μ N n x) = 0 -/ simp [ip]
  have e4 : ∀ n x, kpow μ E n x = fun y => kpow μ N n x y + η ^ (n + 1) * u x * u y := fun n x => by
    --> n : ℕ;  x : X  ⊢ kpow μ E n x = fun y => kpow μ N n x y + η ^ (n + 1) * u x * u y
    induction n with
    --> ⊢ kpow μ E 0 x = fun y => kpow μ N 0 x y + η ^ (0 + 1) * u x * u y
    | zero => simpa [kpow] using e x
    | succ n ih =>
      --> ih : kpow μ E n x = fun y => kpow μ N n x y + η ^ (n + 1) * u x * u y
      --> ⊢ kpow μ E (n + 1) x = fun y => kpow μ N (n + 1) x y + η ^ (n + 1 + 1) * u x * u y
      rw [kpow_succ, ih, op_add hE.bdd (hN.bdd_row _ _) (by fun_prop), op_mul, eu,
        e1 _ (hN.bdd_row _ _), e3, kpow_succ]
      --> ⊢ (fun y => (fun x_1 => op μ N (kpow μ N n x) x_1 + η * u x_1 * 0) y + (fun y => η ^ (n + 1) * u x * (fun x => η * u x) y) y) = fun y => op μ N (kpow μ N n x) y + η ^ (n + 1 + 1) * u x * u y
      ext y; /-> y : X  ⊢ (fun x_1 => op μ N (kpow μ N n x) x_1 + η * u x_1 * 0) y + (fun y => η ^ (n + 1) * u x * (fun x => η * u x) y) y = op μ N (kpow μ N n x) y + η ^ (n + 1 + 1) * u x * u y -/ ring
  have e5 : ∀ n, ring μ E (2 * (n + 1)) = η ^ (2 * (n + 1)) + hs μ (kpow μ N n) := fun n => by
    --> n : ℕ  ⊢ ring μ E (2 * (n + 1)) = η ^ (2 * (n + 1)) + hs μ (kpow μ N n)
    have hb := bdd_kpow (μ := μ) hN.bdd n
    --> hb : Bdd fun p => kpow μ N n p.1 p.2
    rw [hE.ring_two_mul, ← mul_one (η ^ _), ← u1, ip, ← integral_const_mul, hs,
      ← Bdd.integral_add (by fun_prop) (bdd_ip hb hb)]
    --> ⊢ ∫ (x : X), ip μ (kpow μ E n x) (kpow μ E n x) ∂μ = ∫ (x : X), η ^ (2 * (n + 1)) * (u x * u x) + ip μ (kpow μ N n x) (kpow μ N n x) ∂μ
    congr 1; ext x
    --> x : X
    --> ⊢ ip μ (kpow μ E n x) (kpow μ E n x) = η ^ (2 * (n + 1)) * (u x * u x) + ip μ (kpow μ N n x) (kpow μ N n x)
    have := hN.bdd_row (μ := μ) n x
    --> this : Bdd (kpow μ N n x)
    rw [e4]
    --> ⊢ (ip μ (fun y => kpow μ N n x y + η ^ (n + 1) * u x * u y) fun y => kpow μ N n x y + η ^ (n + 1) * u x * u y) = …
    ip_expand
    --> ⊢ ip μ (kpow μ N n x) (kpow μ N n x) + η ^ (n + 1) * u x * ip μ u (kpow μ N n x) + η ^ (n + 1) * u x * (ip μ (kpow μ N n x) u + η ^ (n + 1) * u x * ip μ u u) = …
    rw [ip_comm (kpow μ N n x) u, e3, u1]
    --> ⊢ ip μ (kpow μ N n x) (kpow μ N n x) + η ^ (n + 1) * u x * 0 + η ^ (n + 1) * u x * (0 + η ^ (n + 1) * u x * 1) = …
    ring
  rw [← hE.ring_two, show ring μ E 2 = η ^ 2 + hs μ N from e5 0, add_sub_cancel_left]
  --> ⊢ ∃ u, Bdd u ∧ ip μ u u = 1 ∧ (op μ E u = fun x => η * u x) ∧ (∀ (f : X → ℝ), Bdd f → ip μ u f = 0 → ip μ (op μ E f) (op μ E f) ≤ hs μ N * ip μ f f) ∧ ∀ (n : ℕ), … ∧ ring μ E (2 * (n + 1)) ≤ η ^ (2 * (n + 1)) + hs μ N ^ (n + 1)
  refine ⟨u, hu, u1, eu, fun f hf f0 => by simpa [e1 f hf, f0] using op_le_hs hN.bdd hf, fun n => ?_⟩
  --> n : ℕ
  simp only [e5, le_add_iff_nonneg_right, hs_nonneg, add_le_add_iff_left, true_and]
  --> ⊢ hs μ (kpow μ N n) ≤ hs μ N ^ (n + 1)
  induction n with
  --> ⊢ hs μ (kpow μ N 0) ≤ hs μ N ^ (0 + 1)
  | zero => exact (pow_one _).ge
  | succ n ih =>
    --> ih : hs μ (kpow μ N n) ≤ hs μ N ^ (n + 1)  ⊢ hs μ (kpow μ N (n + 1)) ≤ hs μ N ^ (n + 1 + 1)
    have hb := bdd_kpow (μ := μ) hN.bdd
    --> hb : ∀ (n : ℕ), Bdd fun p => kpow μ N n p.1 p.2
    have := hs_nonneg μ N
    --> this : 0 ≤ hs μ N
    grw [pow_succ', ← ih, hs.eq_1 _ (kpow μ N n), ← integral_const_mul]
    --> ⊢ hs μ (kpow μ N (n + 1)) ≤ ∫ (a : X), hs μ N * ip μ (kpow μ N n a) (kpow μ N n a) ∂μ
    exact Bdd.integral_mono (bdd_ip (hb _) (hb _)) (.mul (.const _) (bdd_ip (hb _) (hb _))) fun x => by
      --> x : X  ⊢ ip μ (kpow μ N (n + 1) x) (kpow μ N (n + 1) x) ≤ hs μ N * ip μ (kpow μ N n x) (kpow μ N n x)
      rw [kpow_succ]; /-> ⊢ ip μ (op μ N (kpow μ N n x)) (op μ N (kpow μ N n x)) ≤ hs μ N * ip μ (kpow μ N n x) (kpow μ N n x) -/ exact op_le_hs hN.bdd (hN.bdd_row _ _)

/-- **The transverse estimate.** `β` bounds the other eigenvalues. Take `β₀ = 0` if `E` is positive
semidefinite and `β₀ = β` otherwise. -/
theorem rate [IsSeparable μ] (hE : SymKer E) (hr : Bdd r) {m₀ m₁ m₂ lo hi β β₀ : ℝ}
    (e₀ : ip μ r r = m₀) (e₁ : ip μ r (op μ E r) = m₁) (e₂ : ip μ (op μ E r) (op μ E r) = m₂)
    (β0 : 0 < β) (β1 : β ≤ 0.9 * lo)
    (hβ₀ : β₀ = β ∨ β₀ = 0 ∧ ∀ f, Bdd f → 0 ≤ ip μ f (op μ E f))
    (h₁ : β * m₀ < m₁) (h₂ : ring μ E 2 * m₀ ≤ m₂ + β ^ 2 * m₀)
    (hlo : lo * (m₁ + β₀ * m₀) ≤ m₂ + β₀ * m₁) (hhi : m₂ - β * m₁ ≤ hi * (m₁ - β * m₀))
    (n : ℕ) [NeZero n] (hn : Even n) : Lo n (ring μ E n) lo ∧ Up n (ring μ E n) hi := by
  obtain ⟨η, k1, k2⟩ := hE.exists_top μ
  --> η : ℝ;  k1 : ∀ (f : X → ℝ), Bdd f → ip μ (op μ E f) (op μ E f) ≤ η ^ 2 * ip μ f f
  --> k2 : η ≠ 0 → ∃ u, Bdd u ∧ ip μ u u = 1 ∧ (op μ E u = fun x => η * u x) ∧ (∀ (f : X → ℝ), Bdd f → ip μ u f = 0 → ip μ (op μ E f) (op μ E f) ≤ (hs μ E - η ^ 2) * ip μ f f) ∧ ∀ (n : ℕ), η ^ (2 * (n + 1)) ≤ ring μ E (2 * (n + 1)) ∧ ring μ E (2 * (n + 1)) ≤ η ^ (2 * (n + 1)) + (hs μ E - η ^ 2) ^ (n + 1)
  have := hE.bdd
  --> this : Bdd fun p => E p.1 p.2
  have hg : Bdd (op μ E r) := by fun_prop
  have c1 := ip_cauchy (μ := μ) hr hg
  --> c1 : ip μ r (op μ E r) ^ 2 ≤ ip μ r r * ip μ (op μ E r) (op μ E r)
  have c2 := k1 r hr
  --> c2 : ip μ (op μ E r) (op μ E r) ≤ η ^ 2 * ip μ r r
  have m0 := ip_self_nonneg μ r
  --> m0 : 0 ≤ ip μ r r
  simp only [e₀, e₁, e₂] at c1 c2 m0
  --> c1 : m₁ ^ 2 ≤ m₀ * m₂;  c2 : m₂ ≤ η ^ 2 * m₀;  m0 : 0 ≤ m₀
  have m1 : 0 < m₁ := lt_of_le_of_lt (by positivity) h₁
  have m2 : 0 < m₂ := pos_of_mul_pos_right ((pow_pos m1 2).trans_le c1) m0
  replace m0 : 0 < m₀ := pos_of_mul_pos_left ((pow_pos m1 2).trans_le c1) m2.le
  obtain ⟨u, hu, u1, eu, k3, k4⟩ := k2 (by rintro rfl; /-> k1 : ∀ (f : X → ℝ), Bdd f → ip μ (op μ E f) (op μ E f) ≤ 0 ^ 2 * ip μ f f;  k2 : 0 ≠ 0 → ∃ u, Bdd u ∧ ip μ u u = 1 ∧ (op μ E u = fun x => 0 * u x) ∧ (∀ (f : X → ℝ), Bdd f → ip μ u f = 0 → ip μ (op μ E f) (op μ E f) ≤ (hs μ E - 0 ^ 2) * ip μ f f) ∧ ∀ (n : ℕ), 0 ^ (2 * (n + 1)) ≤ ring μ E (2 * (n + 1)) ∧ ring μ E (2 * (n + 1)) ≤ 0 ^ (2 * (n + 1)) + (hs μ E - 0 ^ 2) ^ (n + 1);  c2 : m₂ ≤ 0 ^ 2 * m₀  ⊢ False -/ linarith)
  --> u : X → ℝ;  hu : Bdd u;  u1 : ip μ u u = 1;  eu : op μ E u = fun x => η * u x
  --> k3 : ∀ (f : X → ℝ), Bdd f → ip μ u f = 0 → ip μ (op μ E f) (op μ E f) ≤ (hs μ E - η ^ 2) * ip μ f f
  --> k4 : ∀ (n : ℕ), η ^ (2 * (n + 1)) ≤ ring μ E (2 * (n + 1)) ∧ ring μ E (2 * (n + 1)) ≤ η ^ (2 * (n + 1)) + (hs μ E - η ^ 2) ^ (n + 1)
  rw [hE.ring_two] at h₂
  --> h₂ : hs μ E * m₀ ≤ m₂ + β ^ 2 * m₀
  have c3 : hs μ E - η ^ 2 ≤ β ^ 2 := le_of_mul_le_mul_right (by linarith) m0
  have c4 : ip μ u (op μ E r) = η * ip μ u r := by rw [hE.ip_op hu hr, eu, mul_ip]
  obtain ⟨f, hf, f0, a₀, a₁, a₂⟩ : ∃ f, Bdd f ∧ ip μ u f = 0 ∧ ip μ f f = m₀ - ip μ u r ^ 2 ∧
      ip μ f (op μ E f) = m₁ - η * ip μ u r ^ 2 ∧
      ip μ (op μ E f) (op μ E f) = m₂ - η ^ 2 * ip μ u r ^ 2 := by
    refine ⟨fun x => r x - ip μ u r * u x, by fun_prop, ?_⟩
    --> ⊢ (ip μ u fun x => r x - ip μ u r * u x) = 0 ∧ (ip μ (fun x => r x - ip μ u r * u x) fun x => r x - ip μ u r * u x) = m₀ - ip μ u r ^ 2 ∧ ip μ (fun x => r x - ip μ u r * u x) (op μ E fun x => r x - ip μ u r * u x) = m₁ - η * ip μ u r ^ 2 ∧ ip μ (op μ E fun x => r x - ip μ u r * u x) (op μ E fun x => r x - ip μ u r * u x) = m₂ - η ^ 2 * ip μ u r ^ 2
    ip_expand
    simp only [eu, ip_mul, mul_ip, ip_comm r u, ip_comm (op μ E r) u, c4, u1, e₀, e₁, e₂]
    --> ⊢ ip μ u r - ip μ u r * 1 = 0 ∧ m₀ - ip μ u r * ip μ u r - ip μ u r * (ip μ u r - ip μ u r * 1) = m₀ - ip μ u r ^ 2 ∧ m₁ - ip μ u r * (η * ip μ u r) - ip μ u r * (η * ip μ u r - ip μ u r * (η * 1)) = m₁ - η * ip μ u r ^ 2 ∧ m₂ - ip μ u r * (η * (η * ip μ u r)) - ip μ u r * (η * (η * ip μ u r) - ip μ u r * (η * (η * 1))) = m₂ - η ^ 2 * ip μ u r ^ 2
    and_intros <;> ring
  have g0 := ip_self_nonneg μ f
  --> g0 : 0 ≤ ip μ f f
  have g1 := (k3 f hf f0).trans (mul_le_mul_of_nonneg_right c3 g0)
  --> g1 : ip μ (op μ E f) (op μ E f) ≤ β ^ 2 * ip μ f f
  have g2 := fun c => ip_self_nonneg μ fun x => op μ E f x + c * f x
  --> g2 : ∀ (c : ℝ), 0 ≤ ip μ (fun x => op μ E f x + c * f x) fun x => op μ E f x + c * f x
  ip_expand at g2
  --> g2 : ∀ (c : ℝ), 0 ≤ ip μ (op μ E f) (op μ E f) + c * ip μ f (op μ E f) + c * (ip μ (op μ E f) f + c * ip μ f f)
  simp only [ip_comm (op μ E f) f, a₀, a₁, a₂] at g0 g1 g2
  --> g0 : 0 ≤ m₀ - ip μ u r ^ 2;  g1 : m₂ - η ^ 2 * ip μ u r ^ 2 ≤ β ^ 2 * (m₀ - ip μ u r ^ 2)
  --> g2 : ∀ (c : ℝ), 0 ≤ m₂ - η ^ 2 * ip μ u r ^ 2 + c * (m₁ - η * ip μ u r ^ 2) + c * (m₁ - η * ip μ u r ^ 2 + c * (m₀ - ip μ u r ^ 2))
  have g3 : m₁ - η * ip μ u r ^ 2 ≤ β * (m₀ - ip μ u r ^ 2) :=
    le_of_mul_le_mul_left (by linear_combination (g2 (-β) + g1) / 2) β0
  have g4 : -(m₁ - η * ip μ u r ^ 2) ≤ β * (m₀ - ip μ u r ^ 2) :=
    le_of_mul_le_mul_left (by linear_combination (g2 β + g1) / 2) β0
  have η0 : 0 < η - β := pos_of_mul_pos_left (by linarith) (sq_nonneg (ip μ u r))
  have up : η ≤ hi := le_of_mul_le_mul_right
    (by linear_combination hhi + g2 (-β) + (η - β) * g3) (sub_pos.2 h₁)
  have low : lo ≤ η := by
    rcases hβ₀ with rfl | ⟨rfl, hp⟩
    --> β0 : 0 < β₀;  β1 : β₀ ≤ 0.9 * lo;  h₁ : β₀ * m₀ < m₁;  h₂ : hs μ E * m₀ ≤ m₂ + β₀ ^ 2 * m₀
    --> hhi : m₂ - β₀ * m₁ ≤ hi * (m₁ - β₀ * m₀);  c3 : hs μ E - η ^ 2 ≤ β₀ ^ 2
    --> g1 : m₂ - η ^ 2 * ip μ u r ^ 2 ≤ β₀ ^ 2 * (m₀ - ip μ u r ^ 2)
    --> g3 : m₁ - η * ip μ u r ^ 2 ≤ β₀ * (m₀ - ip μ u r ^ 2)
    --> g4 : -(m₁ - η * ip μ u r ^ 2) ≤ β₀ * (m₀ - ip μ u r ^ 2);  η0 : 0 < η - β₀
    · exact le_of_mul_le_mul_right (a := m₁ + β₀ * m₀)
        (by linear_combination hlo + g1 + (η - β₀) * g4) (by positivity)
    --> hp : ∀ (f : X → ℝ), Bdd f → 0 ≤ ip μ f (op μ E f);  hlo : lo * (m₁ + 0 * m₀) ≤ m₂ + 0 * m₁
    have hh : Bdd (op μ E (op μ E r)) := by fun_prop
    have p1 := hp (fun x => η * r x - op μ E r x) (by fun_prop)
    --> p1 : 0 ≤ ip μ (fun x => η * r x - op μ E r x) (op μ E fun x => η * r x - op μ E r x)
    have p2 := ip_self_nonneg μ fun x => η * op μ E r x - op μ E (op μ E r) x
    --> p2 : 0 ≤ ip μ (fun x => η * op μ E r x - op μ E (op μ E r) x) fun x => η * op μ E r x - op μ E (op μ E r) x
    have p3 := k1 _ hg
    --> p3 : ip μ (op μ E (op μ E r)) (op μ E (op μ E r)) ≤ η ^ 2 * ip μ (op μ E r) (op μ E r)
    ip_expand at p1 p2
    --> p1 : 0 ≤ η * (η * ip μ r (op μ E r) - ip μ (op μ E r) (op μ E r)) - (η * ip μ r (op μ E (op μ E r)) - ip μ (op μ E r) (op μ E (op μ E r)))
    --> p2 : 0 ≤ η * (η * ip μ (op μ E r) (op μ E r) - ip μ (op μ E (op μ E r)) (op μ E r)) - (η * ip μ (op μ E r) (op μ E (op μ E r)) - ip μ (op μ E (op μ E r)) (op μ E (op μ E r)))
    simp only [hE.ip_op hr hg, ip_comm (op μ E (op μ E r)) (op μ E r), e₁, e₂] at p1 p2 p3
    --> p1 : 0 ≤ η * (η * m₁ - m₂) - (η * m₂ - ip μ (op μ E r) (op μ E (op μ E r)))
    --> p2 : 0 ≤ η * (η * m₂ - ip μ (op μ E r) (op μ E (op μ E r))) - …
    --> p3 : ip μ (op μ E (op μ E r)) (op μ E (op μ E r)) ≤ η ^ 2 * m₂
    have : 0 < η := by linarith
    exact le_of_mul_le_mul_right (a := m₁ * η ^ 2)
      (by linear_combination η ^ 2 * hlo + η * p1 + (p2 + p3) / 2) (by positivity)
  obtain ⟨n, rfl⟩ : ∃ k, n = 2 * (k + 1) := ⟨n / 2 - 1, by have := NeZero.ne n; /-> this : n ≠ 0  ⊢ n = 2 * (n / 2 - 1 + 1) -/ grind⟩
  --> ⊢ Lo (2 * (n + 1)) (ring μ E (2 * (n + 1))) lo ∧ Up (2 * (n + 1)) (ring μ E (2 * (n + 1))) hi
  have l0 : 0 < lo := by linarith
  have η1 : 0 < η := by linarith
  have c5 : 0 ≤ hs μ E - η ^ 2 := sub_nonneg.2 ((k4 0).1.trans_eq hE.ring_two)
  unfold Lo Up
  --> ⊢ lo ^ (2 * (n + 1)) * (1 - 0.9 ^ (2 * (n + 1))) ≤ ring μ E (2 * (n + 1)) ∧ ring μ E (2 * (n + 1)) ≤ hi ^ (2 * (n + 1)) * (1 + 0.9 ^ (2 * (n + 1)))
  constructor
  --> ⊢ lo ^ (2 * (n + 1)) * (1 - 0.9 ^ (2 * (n + 1))) ≤ ring μ E (2 * (n + 1))
  · grw [← (k4 n).1, ← low]
    --> ⊢ lo ^ (2 * (n + 1)) * (1 - 0.9 ^ (2 * (n + 1))) ≤ lo ^ (2 * (n + 1))
    exact mul_le_of_le_one_right (by positivity) (sub_le_self _ (by positivity))
  --> ⊢ ring μ E (2 * (n + 1)) ≤ hi ^ (2 * (n + 1)) * (1 + 0.9 ^ (2 * (n + 1)))
  · grw [(k4 n).2, c3, ← pow_mul, β1, low, up, mul_pow]
    --> ⊢ hi ^ (2 * (n + 1)) + 0.9 ^ (2 * (n + 1)) * hi ^ (2 * (n + 1)) ≤ hi ^ (2 * (n + 1)) * (1 + 0.9 ^ (2 * (n + 1)))
    linarith

end SymKer
end Temple
end
```
